# Area of the stable region of a kicked oscillator: bounds proved in Lean

## Problem

An area-preserving map of the plane first changes the momentum p to p − (2/5)(x − x²), and then adds the new momentum to the position x. Orbits near the origin circle it, and most orbits far from it escape to infinity. The number is the area of the set of points (x, p) whose forward orbit is bounded.

## Result

The exact value is between 0.749391145728684 and 0.74939115411608. The gap is 1.1e-8 of its size. This result is probabilistic: some of the numerical facts use random numbers, and the proof shows that the chance of a false bound passing is at most 10⁻⁹.

## The claim in Lean 4

```lean
import Mathlib

namespace Problem

noncomputable section

def kick (z : ℝ × ℝ) : ℝ × ℝ :=
  let p := z.2 - 2 / 5 * (z.1 - z.1 ^ 2)
  (z.1 + p, p)

/-- This set has finite area. -/
def trapped : Set (ℝ × ℝ) := {z | ∃ R : ℝ, ∀ n : ℕ, ‖kick^[n] z‖ ≤ R}

end

end Problem

noncomputable def value : ℝ :=
  (MeasureTheory.volume Problem.trapped).toReal

def Lower (b : ℝ) : Prop := b ≤ value

def Upper (b : ℝ) : Prop := value ≤ b
```

## Numerical facts for the lower bound

The proof assumes some finite numerical facts, as the proposition `Facts`, with their definitions in the namespace `Numerics`. They were checked in ball arithmetic by a generated program, which isn't shown.

Some assertions are random. `Passes d` says that those hold for a draw `d` of independent uniform numbers, whose law is `Chance.law`. Of them, `Facts` says only that they hold with probability above 10⁻⁹.

## Proof for the lower bound

Comments that start with `-->` or `/->` are Lean's own output: what is new in the first goal and its hypotheses before the next tactic, apart from very long entries. In them, … is a subterm that hasn't changed since that goal or hypothesis was last shown.

```lean
section -- L.Shapes


/-! Written by src/lmath/shapes.py. -/

namespace Hn.L.Fast
abbrev Unroll := (ℕ → ℕ) → ℕ → ℕ → ℕ
noncomputable def junk (e : ℕ) : ℕ := Numerics.gcc_stack 0 0 e e e e e e e e e e e e e e e e e e e e e e e e e e e e e e e e e e e e e e
def bootShape {α : Type} (f : ℕ → Unroll → ℕ → Unroll → ℕ → Unroll → ℕ → Unroll → ℕ → Unroll → α) : α := f
  2 (fun g s n => g (s + 0) + if 1 ≠ n then g (s + 1) else 0)
  8 (fun g s n => g (s + 0) + if 1 ≠ n then g (s + 1) + if 2 ≠ n then g (s + 2) + if 3 ≠ n then g (s + 3) + if 4 ≠ n then g (s + 4) + if 5 ≠ n then g (s + 5) + if 6 ≠ n then g (s + 6) + if 7 ≠ n then g (s + 7) else 0 else 0 else 0 else 0 else 0 else 0 else 0)
  2 (fun g s n => g (s + 0) + if 1 ≠ n then g (s + 1) else 0)
  2 (fun g s n => g (s + 0) + if 1 ≠ n then g (s + 1) else 0)
  4 (fun g s n => g (s + 0) + if 1 ≠ n then g (s + 1) + if 2 ≠ n then g (s + 2) + if 3 ≠ n then g (s + 3) else 0 else 0 else 0)
def memShape {α : Type} (f : ℕ → Unroll → ℕ → Unroll → ℕ → Unroll → ℕ → Unroll → ℕ → Unroll → α) : α := f
  32 (fun g s n => g (s + 0) + if 1 ≠ n then g (s + 1) + if 2 ≠ n then g (s + 2) + if 3 ≠ n then g (s + 3) + if 4 ≠ n then g (s + 4) + if 5 ≠ n then g (s + 5) + if 6 ≠ n then g (s + 6) + if 7 ≠ n then g (s + 7) + if 8 ≠ n then g (s + 8) + if 9 ≠ n then g (s + 9) + if 10 ≠ n then g (s + 10) + if 11 ≠ n then g (s + 11) + if 12 ≠ n then g (s + 12) + if 13 ≠ n then g (s + 13) + if 14 ≠ n then g (s + 14) + if 15 ≠ n then g (s + 15) + if 16 ≠ n then g (s + 16) + if 17 ≠ n then g (s + 17) + if 18 ≠ n then g (s + 18) + if 19 ≠ n then g (s + 19) + if 20 ≠ n then g (s + 20) + if 21 ≠ n then g (s + 21) + if 22 ≠ n then g (s + 22) + if 23 ≠ n then g (s + 23) + if 24 ≠ n then g (s + 24) + if 25 ≠ n then g (s + 25) + if 26 ≠ n then g (s + 26) + if 27 ≠ n then g (s + 27) + if 28 ≠ n then g (s + 28) + if 29 ≠ n then g (s + 29) + if 30 ≠ n then g (s + 30) + if 31 ≠ n then g (s + 31) else 0 else 0 else 0 else 0 else 0 else 0 else 0 else 0 else 0 else 0 else 0 else 0 else 0 else 0 else 0 else 0 else 0 else 0 else 0 else 0 else 0 else 0 else 0 else 0 else 0 else 0 else 0 else 0 else 0 else 0 else 0)
  16 (fun g s n => g (s + 0) + if 1 ≠ n then g (s + 1) + if 2 ≠ n then g (s + 2) + if 3 ≠ n then g (s + 3) + if 4 ≠ n then g (s + 4) + if 5 ≠ n then g (s + 5) + if 6 ≠ n then g (s + 6) + if 7 ≠ n then g (s + 7) + if 8 ≠ n then g (s + 8) + if 9 ≠ n then g (s + 9) + if 10 ≠ n then g (s + 10) + if 11 ≠ n then g (s + 11) + if 12 ≠ n then g (s + 12) + if 13 ≠ n then g (s + 13) + if 14 ≠ n then g (s + 14) + if 15 ≠ n then g (s + 15) else 0 else 0 else 0 else 0 else 0 else 0 else 0 else 0 else 0 else 0 else 0 else 0 else 0 else 0 else 0)
  4 (fun g s n => g (s + 0) + if 1 ≠ n then g (s + 1) + if 2 ≠ n then g (s + 2) + if 3 ≠ n then g (s + 3) else 0 else 0 else 0)
  1 (fun g s n => g s)
  8 (fun g s n => g (s + 0) + if 1 ≠ n then g (s + 1) + if 2 ≠ n then g (s + 2) + if 3 ≠ n then g (s + 3) + if 4 ≠ n then g (s + 4) + if 5 ≠ n then g (s + 5) + if 6 ≠ n then g (s + 6) + if 7 ≠ n then g (s + 7) else 0 else 0 else 0 else 0 else 0 else 0 else 0)
end Hn.L.Fast

end

section -- L.Hol


/-! Cauchy estimates, Montel's theorem and parametric integrals in several variables. -/

namespace Hn.L
open Set Filter Topology Metric

variable {E G X : Type*} [NormedAddCommGroup E] [NormedSpace ℂ E]
  [NormedAddCommGroup G] [NormedSpace ℂ G] [NormedAddCommGroup X] [NormedSpace ℂ X]
  {f g : E → G} {M M' R d : ℝ} {c v z : E}

/-- Holomorphic and bounded by `M` at `z`. -/
structure BH (f : E → G) (M : ℝ) (z : E) : Prop where
  diff : DifferentiableAt ℂ f z
  le : ‖f z‖ ≤ M

section
variable [CompleteSpace G]

theorem taylor1 {g : ℂ → G} (h : ∀ t ∈ closedBall 0 R, BH g M t) (hd : 0 ≤ d) (hR : d < R) :
    ‖deriv g 0‖ ≤ M / R ∧ ‖g d - g 0 - (d : ℂ) • deriv g 0‖ ≤ M * d ^ 2 / (R * (R - d)) := by
  have h0 : 0 < R := hd.trans_lt hR
  have hg : DifferentiableOn ℂ g (closedBall 0 R) := fun t ht => (h t ht).diff.differentiableWithinAt
  have hc n := Complex.norm_iteratedDeriv_le_of_forall_mem_sphere_norm_le n h0
    (hg.diffContOnCl_ball subset_rfl) fun t ht => (h t (sphere_subset_closedBall ht)).le
  --> hc : ∀ (n : ℕ), ‖iteratedDeriv n g 0‖ ≤ ↑n.factorial * M / R ^ n
  refine ⟨by simpa using hc 1, ?_⟩
  --> ⊢ ‖g ↑d - g 0 - ↑d • deriv g 0‖ ≤ M * d ^ 2 / (R * (R - d))
  have h1 := (hasSum_nat_add_iff' 2).2 (Complex.hasSum_taylorSeries_on_ball
    (hg.mono ball_subset_closedBall) (z := d) (by simpa [abs_of_nonneg hd]))
  --> h1 : HasSum (fun n => (↑(n + 2).factorial)⁻¹ • (↑d - 0) ^ (n + 2) • iteratedDeriv (n + 2) g 0) (g ↑d - ∑ i ∈ Finset.range 2, (↑i.factorial)⁻¹ • (↑d - 0) ^ i • iteratedDeriv i g 0)
  have h2 := (hasSum_geometric_of_lt_one (by positivity) ((div_lt_one h0).2 hR)).mul_left (M * (d / R) ^ 2)
  --> h2 : HasSum (fun i => M * (d / R) ^ 2 * (d / R) ^ i) (M * (d / R) ^ 2 * (1 - d / R)⁻¹)
  convert h1.norm_le_of_bounded h2 fun n => ?_ using 1
  --> ⊢ ‖g ↑d - g 0 - ↑d • deriv g 0‖ = ‖g ↑d - ∑ i ∈ Finset.range 2, (↑i.factorial)⁻¹ • (↑d - 0) ^ i • iteratedDeriv i g 0‖
  · simp [Finset.sum_range_succ, sub_sub]
  --> ⊢ M * d ^ 2 / (R * (R - d)) = M * (d / R) ^ 2 * (1 - d / R)⁻¹
  · field_simp
  --> n : ℕ
  --> ⊢ ‖(↑(n + 2).factorial)⁻¹ • (↑d - 0) ^ (n + 2) • iteratedDeriv (n + 2) g 0‖ ≤ M * (d / R) ^ 2 * (d / R) ^ n
  · rw [norm_smul, norm_smul]
    --> ⊢ ‖(↑(n + 2).factorial)⁻¹‖ * (‖(↑d - 0) ^ (n + 2)‖ * ‖iteratedDeriv (n + 2) g 0‖) ≤ M * (d / R) ^ 2 * (d / R) ^ n
    grw [hc]
    --> ⊢ ‖(↑(n + 2).factorial)⁻¹‖ * (‖(↑d - 0) ^ (n + 2)‖ * (↑(n + 2).factorial * M / R ^ (n + 2))) ≤ M * (d / R) ^ 2 * (d / R) ^ n
    simp only [norm_inv, norm_mul, Complex.norm_natCast, sub_zero, norm_pow, Complex.norm_of_nonneg hd, div_pow, pow_add]
    --> ⊢ (↑(n + 2).factorial)⁻¹ * (d ^ n * d ^ 2 * (↑(n + 2).factorial * M / (R ^ n * R ^ 2))) ≤ M * (d ^ 2 / R ^ 2) * (d ^ n / R ^ n)
    apply le_of_eq
    --> ⊢ (↑(n + 2).factorial)⁻¹ * (d ^ n * d ^ 2 * (↑(n + 2).factorial * M / (R ^ n * R ^ 2))) = M * (d ^ 2 / R ^ 2) * (d ^ n / R ^ n)
    field_simp

theorem cauchy (h : ∀ z ∈ closedBall c R, BH f M z) (hv : ‖v‖ ≤ d) (hR : d < R) :
    ‖fderiv ℂ f c v‖ ≤ d * (M / R) ∧ ‖f (c + v) - f c - fderiv ℂ f c v‖ ≤ M * d ^ 2 / (R * (R - d)) := by
  have hd := (norm_nonneg v).trans hv
  --> hd : 0 ≤ d
  obtain ⟨w, hw, rfl⟩ : ∃ w : E, ‖w‖ ≤ 1 ∧ v = (d : ℂ) • w := by
    rcases hd.eq_or_lt with rfl | hd
    --> hv : ‖v‖ ≤ 0;  hR : 0 < R;  hd : 0 ≤ 0  ⊢ ∃ w, ‖w‖ ≤ 1 ∧ v = ↑0 • w
    · exact ⟨0, by simp, by simpa using hv⟩
    --> hd : 0 < d
    · exact ⟨(d : ℂ)⁻¹ • v, by simpa [norm_smul, abs_of_pos hd, inv_mul_le_one₀ hd],
        (smul_inv_smul₀ (by simpa using hd.ne') v).symm⟩
  --> ⊢ ‖(fderiv ℂ f c) (↑d • w)‖ ≤ d * (M / R) ∧ ‖f (c + ↑d • w) - f c - (fderiv ℂ f c) (↑d • w)‖ ≤ M * d ^ 2 / (R * (R - d))
  have h1 := taylor1 (g := fun t => f (c + t • w)) (M := M) (fun t ht => by
    --> t : ℂ;  ht : t ∈ closedBall 0 R  ⊢ BH (fun t => f (c + t • w)) M t
    have := h (c + t • w) (by
      --> ⊢ c + t • w ∈ closedBall c R
      simpa [norm_smul] using (mul_le_of_le_one_right (norm_nonneg t) hw).trans (mem_closedBall_zero_iff.1 ht))
    --> this : BH f M (c + t • w)
    exact ⟨this.diff.comp t (by fun_prop), this.le⟩) hd hR
  --> h1 : ‖deriv (fun t => f (c + t • w)) 0‖ ≤ M / R ∧ ‖f (c + ↑d • w) - f (c + 0 • w) - ↑d • deriv (fun t => f (c + t • w)) 0‖ ≤ M * d ^ 2 / (R * (R - d))
  have h2 : deriv (fun t : ℂ => f (c + t • w)) 0 = fderiv ℂ f c w :=
    (h c (mem_closedBall_self (hd.trans hR.le))).diff.lineDeriv_eq_fderiv
  rw [h2, zero_smul, add_zero] at h1
  --> h1 : ‖(fderiv ℂ f c) w‖ ≤ M / R ∧ ‖f (c + ↑d • w) - f c - ↑d • (fderiv ℂ f c) w‖ ≤ M * d ^ 2 / (R * (R - d))
  rw [map_smul, norm_smul, Complex.norm_of_nonneg hd]
  --> ⊢ d * ‖(fderiv ℂ f c) w‖ ≤ d * (M / R) ∧ ‖f (c + ↑d • w) - f c - ↑d • (fderiv ℂ f c) w‖ ≤ M * d ^ 2 / (R * (R - d))
  exact ⟨by grw [h1.1], h1.2⟩

theorem cauchy_sub (h : ∀ z ∈ closedBall c R, BH f M z) (hv : ‖v‖ ≤ d) (hR : d < R) :
    ‖f (c + v) - f c‖ ≤ M * d / (R - d) := by
  have := (norm_nonneg v).trans hv |>.trans_lt hR
  --> this : 0 < R
  have := sub_pos.2 hR
  --> this : 0 < R - d
  obtain ⟨h1, h2⟩ := cauchy h hv hR
  --> h1 : ‖(fderiv ℂ f c) v‖ ≤ d * (M / R)
  --> h2 : ‖f (c + v) - f c - (fderiv ℂ f c) v‖ ≤ M * d ^ 2 / (R * (R - d))
  convert norm_add_le_of_le h1 h2 using 1
  --> ⊢ ‖f (c + v) - f c‖ = ‖(fderiv ℂ f c) v + (f (c + v) - f c - (fderiv ℂ f c) v)‖
  · simp
  --> ⊢ M * d / (R - d) = d * (M / R) + M * d ^ 2 / (R * (R - d))
  · field_simp; /-> ⊢ M * d * R = M * d * (R - d + d) -/ ring

theorem cauchy_fderiv (h : ∀ z ∈ closedBall c R, BH f M z) (hR : 0 < R) : ‖fderiv ℂ f c‖ ≤ M / R := by
  have := (norm_nonneg _).trans (h c (mem_closedBall_self hR.le)).le
  --> this : 0 ≤ M
  refine ContinuousLinearMap.opNorm_le_of_unit_norm (by positivity) fun v hv => ?_
  --> v : E;  hv : ‖v‖ = 1  ⊢ ‖(fderiv ℂ f c) v‖ ≤ M / R
  have h1 := (cauchy h (v := (R / 2 : ℂ) • v) (by simp [norm_smul, hv, abs_of_pos hR]) (half_lt_self hR)).1
  --> h1 : ‖(fderiv ℂ f c) ((↑R / 2) • v)‖ ≤ R / 2 * (M / R)
  simpa [norm_smul, abs_of_pos hR, hR] using h1

end

variable [FiniteDimensional ℂ E] [FiniteDimensional ℂ G]

theorem ultra_lim {ι Y : Type*} [NormedAddCommGroup Y] [ProperSpace Y] {l : Ultrafilter ι} {a : ι → Y}
    (h : ∀ᶠ n in l, ‖a n‖ ≤ M) : ∃ x, Tendsto a l (𝓝 x) :=
  ((isCompact_closedBall 0 M).ultrafilter_le_nhds' (l.map a)
    (h.mono fun _ => mem_closedBall_zero_iff.2)).imp fun _ h => h.2

/-- A pointwise limit of locally bounded holomorphic functions is holomorphic. -/
theorem bh_lim {ι : Type*} {l : Filter ι} [l.NeBot] {u : ι → E → G}
    (h : ∀ᶠ p in l ×ˢ 𝓝 c, BH (u p.1) M p.2) (hl : ∀ᶠ z in 𝓝 c, Tendsto (u · z) l (𝓝 (f z))) :
    BH f M c := by
  obtain ⟨p, hp, R, hR, h⟩ := (l.basis_sets.prod nhds_basis_closedBall).eventually_iff.1 h |>.elim
    fun ⟨p, R⟩ ⟨⟨a, b⟩, h⟩ => (⟨p, a, R, b, fun n hn z hz => h (x := (n, z)) ⟨hn, hz⟩⟩ :
      ∃ p ∈ l, ∃ R, 0 < R ∧ ∀ n ∈ p, ∀ z ∈ closedBall c R, BH (u n) M z)
  --> p : Set ι;  hp : p ∈ l;  R : ℝ;  hR : 0 < R;  h : ∀ n ∈ p, ∀ z ∈ closedBall c R, BH (u n) M z
  replace h := eventually_of_mem hp h
  --> h : ∀ᶠ (x : ι) in l, ∀ z ∈ closedBall c R, BH (u x) M z
  refine ⟨?_, le_of_tendsto hl.self_of_nhds.norm (h.mono fun n h => (h c (mem_closedBall_self hR.le)).le)⟩
  --> ⊢ DifferentiableAt ℂ f c
  have le := Ultrafilter.of_le l
  --> le : ↑(Ultrafilter.of l) ≤ l
  replace h := h.filter_mono le
  --> h : ∀ᶠ (x : ι) in ↑(Ultrafilter.of l), ∀ z ∈ closedBall c R, BH (u x) M z
  obtain ⟨L, hL⟩ := ultra_lim (h.mono fun n h => cauchy_fderiv h hR)
  --> L : E →L[ℂ] G;  hL : Tendsto (fun n => fderiv ℂ (u n) c) (↑(Ultrafilter.of l)) (𝓝 L)
  refine ⟨L, hasFDerivAt_iff_isLittleO_nhds_zero.2 <| Asymptotics.IsBigO.trans_isLittleO
    (.of_bound (|M| / (R * (R - R / 2))) ?_) (Asymptotics.isLittleO_norm_pow_id one_lt_two)⟩
  --> ⊢ ∀ᶠ (x : E) in 𝓝 0, ‖f (c + x) - f c - L x‖ ≤ |M| / (R * (R - R / 2)) * ‖‖x‖ ^ 2‖
  filter_upwards [((continuous_const_add c).tendsto' 0 c (by simp)).eventually hl,
    ball_mem_nhds 0 (half_pos hR)] with v hv h2
  --> v : E;  hv : Tendsto (fun x => u x (c + v)) l (𝓝 (f (c + v)));  h2 : v ∈ ball 0 (R / 2)
  --> ⊢ ‖f (c + v) - f c - L v‖ ≤ |M| / (R * (R - R / 2)) * ‖‖v‖ ^ 2‖
  rw [mem_ball_zero_iff] at h2
  --> h2 : ‖v‖ < R / 2
  refine le_of_tendsto (((hv.sub hl.self_of_nhds).mono_left le).sub (hL.eval_const v)).norm (h.mono fun n h => ?_)
  --> n : ι;  h : ∀ z ∈ closedBall c R, BH (u n) M z
  --> ⊢ ‖u n (c + v) - u n c - (fderiv ℂ (u n) c) v‖ ≤ |M| / (R * (R - R / 2)) * ‖‖v‖ ^ 2‖
  have : 0 < R - R / 2 := by linarith
  refine (cauchy h le_rfl (by linarith)).2.trans ?_
  --> ⊢ M * ‖v‖ ^ 2 / (R * (R - ‖v‖)) ≤ |M| / (R * (R - R / 2)) * ‖‖v‖ ^ 2‖
  rw [div_mul_eq_mul_div, norm_pow, norm_norm]
  --> ⊢ M * ‖v‖ ^ 2 / (R * (R - ‖v‖)) ≤ |M| * ‖v‖ ^ 2 / (R * (R - R / 2))
  gcongr
  --> ⊢ M ≤ |M|
  exact le_abs_self M

theorem ev_bh (h : ∀ᶠ z in 𝓝 c, DifferentiableAt ℂ f z) : ∀ᶠ z in 𝓝 c, BH f (‖f c‖ + 1) z := by
  filter_upwards [h, h.self_of_nhds.continuousAt.norm.eventually (eventually_le_nhds (lt_add_one _))]
    with z a b using ⟨a, b⟩

theorem diff_fderiv (h : ∀ᶠ z in 𝓝 c, DifferentiableAt ℂ f z) (v : E) :
    DifferentiableAt ℂ (fun z => fderiv ℂ f z v) c := by
  obtain ⟨R, hR, hb⟩ := nhds_basis_closedBall.eventually_iff.1 (ev_bh h)
  --> R : ℝ;  hR : 0 < R;  hb : ∀ ⦃x : E⦄, x ∈ closedBall c R → BH f (‖f c‖ + 1) x
  refine (bh_lim (l := 𝓝[≠] (0 : ℂ)) (M := (‖f c‖ + 1) * ‖v‖ / (R / 2 - R / 4))
    (u := fun t z => t⁻¹ • (f (z + t • v) - f z)) ?_
    (h.mono fun z h => (h.hasFDerivAt.hasLineDerivAt v).tendsto_slope_zero)).diff
  --> ⊢ ∀ᶠ (p : ℂ × E) in 𝓝[≠] 0 ×ˢ 𝓝 c, BH (fun z => p.1⁻¹ • (f (z + p.1 • v) - f z)) ((‖f c‖ + 1) * ‖v‖ / (R / 2 - R / 4)) p.2
  have h1 : ∀ᶠ t : ℂ in 𝓝[≠] 0, ‖t • v‖ < R / 4 :=
    nhdsWithin_le_nhds (ContinuousAt.eventually_lt (by fun_prop) (by fun_prop) (by simpa))
  refine ((h1.and self_mem_nhdsWithin).prod_mk (ball_mem_nhds c (half_pos hR))).mono ?_
  --> ⊢ ∀ (x : ℂ × E), (‖x.1 • v‖ < R / 4 ∧ x.1 ∉ {0}) ∧ dist x.2 c < R / 2 → BH (fun z => x.1⁻¹ • (f (z + x.1 • v) - f z)) … x.2
  rintro ⟨t, z⟩ ⟨⟨ht, t0 : t ≠ 0⟩, hz : dist z c < _⟩
  --> t : ℂ;  z : E;  hz : dist z c < R / 2;  ht : ‖(t, z).1 • v‖ < R / 4;  t0 : t ≠ 0
  --> ⊢ BH (fun z_1 => (t, z).1⁻¹ • (f (z_1 + (t, z).1 • v) - f z_1)) ((‖f c‖ + 1) * ‖v‖ / (R / 2 - R / 4)) (t, z).2
  have h2 : ∀ w ∈ closedBall z (R / 2), BH f _ w := fun w hw =>
    hb (closedBall_subset_closedBall' (by linarith) hw)
  --> h2 : ∀ w ∈ closedBall z (R / 2), BH f (‖f c‖ + 1) w
  have := (h2 z (by simp; linarith)).diff
  --> this : DifferentiableAt ℂ f z
  have := (h2 (z + t • v) (by simp; linarith)).diff
  --> this : DifferentiableAt ℂ f (z + t • v)
  refine ⟨by fun_prop, ?_⟩
  --> ⊢ ‖(t, z).1⁻¹ • (f ((t, z).2 + (t, z).1 • v) - f (t, z).2)‖ ≤ (‖f c‖ + 1) * ‖v‖ / (R / 2 - R / 4)
  grw [norm_smul, cauchy_sub h2 le_rfl (by linarith)]
  --> ⊢ ‖(t, z).1⁻¹‖ * ((‖f c‖ + 1) * ‖(t, z).1 • v‖ / (R / 2 - ‖(t, z).1 • v‖)) ≤ (‖f c‖ + 1) * ‖v‖ / (R / 2 - R / 4)
  have : 0 < R / 2 - R / 4 := by linarith
  rw [← mul_div_assoc]
  --> ⊢ ‖(t, z).1⁻¹‖ * ((‖f c‖ + 1) * ‖(t, z).1 • v‖) / (R / 2 - ‖(t, z).1 • v‖) ≤ (‖f c‖ + 1) * ‖v‖ / (R / 2 - R / 4)
  gcongr ?_ / (_ - ?_)
  --> ⊢ ‖(t, z).1⁻¹‖ * ((‖f c‖ + 1) * ‖(t, z).1 • v‖) ≤ (‖f c‖ + 1) * ‖v‖
  rw [norm_smul, norm_inv]
  --> ⊢ ‖(t, z).1‖⁻¹ * ((‖f c‖ + 1) * (‖(t, z).1‖ * ‖v‖)) ≤ (‖f c‖ + 1) * ‖v‖
  field_simp
  --> ⊢ ‖v‖ ≤ ‖v‖
  rfl

theorem contDiffAt_of_diff (h : ∀ᶠ z in 𝓝 c, DifferentiableAt ℂ f z) (n : ℕ) : ContDiffAt ℂ n f c := by
  obtain ⟨U, h1, hU, hc⟩ := _root_.eventually_nhds_iff.1 h
  --> U : Set E;  h1 : ∀ y ∈ U, DifferentiableAt ℂ f y
  --> hU : IsOpen[PseudoMetricSpace.toUniformSpace.toTopologicalSpace] U;  hc : c ∈ U
  refine ContDiffOn.contDiffAt ?_ (hU.mem_nhds hc)
  --> ⊢ ContDiffOn ℂ (↑n) f U
  clear h
  induction n generalizing f with
  --> ⊢ ContDiffOn ℂ (↑0) f U
  | zero => exact contDiffOn_zero.2 fun z hz => (h1 z hz).continuousAt.continuousWithinAt
  | succ n ih =>
    --> ih : ∀ {f : E → G}, (∀ y ∈ U, DifferentiableAt ℂ f y) → ContDiffOn ℂ (↑n) f U
    --> ⊢ ContDiffOn ℂ (↑(n + 1)) f U
    refine contDiffOn_succ_of_fderiv_apply (n := n) (fun z hz => (h1 z hz).differentiableWithinAt) (by simp) fun v => ?_
    --> v : E  ⊢ ContDiffOn ℂ (↑n) (fun x => (fderivWithin ℂ f U x) v) U
    exact (ih fun z hz => diff_fderiv (eventually_of_mem (hU.mem_nhds hz) h1) v).congr
      fun z hz => by rw [fderivWithin_of_isOpen hU hz]

theorem diff_integral {u : E × ℂ → ℂ} {a b : ℝ}
    (h : ∀ t ∈ uIcc a b, ∀ᶠ p in 𝓝 (c, (t : ℂ)), DifferentiableAt ℂ u p) :
    DifferentiableAt ℂ (fun z => ∫ t in a..b, u (z, t)) c := by
  let D (z : E) (t : ℝ) := (fderiv ℂ u (z, t)).comp (.inl ℂ E ℂ)
  have hc : Continuous fun p : E × ℝ => (p.1, (p.2 : ℂ)) := by fun_prop
  have h1 (t) (ht : t ∈ uIcc a b) : ContinuousAt (fun p : E × ℝ => D p.1 p.2) (c, t) := by
    have := (contDiffAt_of_diff (h t ht) 1).continuousAt_fderiv (by simp)
    --> this : ContinuousAt (fderiv ℂ u) (c, ↑t)
    fun_prop
  have h2 : ContinuousOn (D c) (uIcc a b) := fun t ht =>
    ((h1 t ht).comp (f := Prod.mk c) (by fun_prop)).continuousWithinAt
  obtain ⟨M, hM⟩ := isCompact_uIcc.exists_bound_of_continuousOn h2
  --> M : ℝ;  hM : ∀ x ∈ uIcc a b, ‖D c x‖ ≤ M
  have h3 := isCompact_uIcc.eventually_forall_of_forall_eventually
    (P := fun z (t : ℝ) => DifferentiableAt ℂ u (z, t) ∧ ‖D z t‖ ≤ M + 1) fun t ht =>
    ((hc.tendsto (c, t)).eventually (h t ht)).and
      ((h1 t ht).norm.eventually (eventually_le_nhds ((hM t ht).trans_lt (lt_add_one M))))
  --> h3 : ∀ᶠ (x : E) in 𝓝 c, ∀ y ∈ uIcc a b, DifferentiableAt ℂ u (x, ↑y) ∧ ‖D x y‖ ≤ M + 1
  have h4 : ∀ᶠ z in 𝓝 c, ContinuousOn (fun t : ℝ => u (z, t)) (uIcc a b) := h3.mono fun z h t ht =>
    ((h t ht).1.continuousAt.comp (f := fun t : ℝ => (z, (t : ℂ))) (by fun_prop)).continuousWithinAt
  exact (intervalIntegral.hasFDerivAt_integral_of_dominated_of_fderiv_le (F' := D) h3
    (h4.mono fun z h => h.intervalIntegrable.def'.1) h4.self_of_nhds.intervalIntegrable
    h2.intervalIntegrable.def'.1 (.of_forall fun t ht z hz => (hz t (uIoc_subset_uIcc ht)).2)
    intervalIntegrable_const (.of_forall fun t ht z hz =>
      (hz t (uIoc_subset_uIcc ht)).1.hasFDerivAt.comp z (hasFDerivAt_prodMk_left z (t : ℂ)))).differentiableAt

end Hn.L

namespace Hn.L
open Set Filter Topology Metric

instance prodStar {A B : Type*} [NormedAddCommGroup A] [NormedAddCommGroup B] [StarAddMonoid A] [StarAddMonoid B]
    [NormedStarGroup A] [NormedStarGroup B] : NormedStarGroup (A × B) := ⟨fun z => by simp [Prod.norm_def]⟩

variable {E G X : Type*} [NormedAddCommGroup E] [NormedSpace ℂ E] [StarAddMonoid E]
  [NormedAddCommGroup G] [NormedSpace ℂ G] [StarAddMonoid G]
  [NormedAddCommGroup X] [NormedSpace ℂ X] [StarAddMonoid X]
  {f g : E → G} {a b : E → ℂ} {M M' : ℝ} {z : E}

/-- Holomorphic and real at `z`. -/
structure RD (f : E → G) (z : E) : Prop where
  diff : DifferentiableAt ℂ f z
  real : f (star z) = star (f z)

/-- Holomorphic, real and bounded by `M` at `z`. -/
structure RH (f : E → G) (M : ℝ) (z : E) : Prop where
  rd : RD f z
  le : ‖f z‖ ≤ M

theorem RH.bh (h : RH f M z) : BH f M z := ⟨h.rd.diff, h.le⟩
theorem RH.mono (h : RH f M z) (hM : M ≤ M') : RH f M' z := ⟨h.rd, h.le.trans hM⟩

namespace RD
theorem id : RD (fun z => z) z := ⟨differentiableAt_id, rfl⟩
theorem const {c : G} (h : star c = c := by simp) : RD (fun _ => c) z := ⟨by fun_prop, h.symm⟩
theorem comp {g : G → X} (hg : RD g (f z)) (hf : RD f z) : RD (fun z => g (f z)) z :=
  ⟨hg.1.comp z hf.1, by rw [hf.2, hg.2]⟩
theorem «then» {g : G → X} (hf : RD f z) (hg : RD g (f z)) : RD (fun z => g (f z)) z := hg.comp hf
theorem add (hf : RD f z) (hg : RD g z) : RD (fun z => f z + g z) z := ⟨hf.1.add hg.1, by simp [hf.2, hg.2]⟩
theorem sub (hf : RD f z) (hg : RD g z) : RD (fun z => f z - g z) z := ⟨hf.1.sub hg.1, by simp [hf.2, hg.2]⟩
theorem neg (hf : RD f z) : RD (fun z => -f z) z := ⟨hf.1.neg, by simp [hf.2]⟩
theorem mul (hf : RD a z) (hg : RD b z) : RD (fun z => a z * b z) z := ⟨hf.1.mul hg.1, by simp [hf.2, hg.2]⟩
theorem pow (hf : RD a z) (n : ℕ) : RD (fun z => a z ^ n) z := ⟨hf.1.pow n, by simp [hf.2]⟩
theorem inv (hf : RD a z) (h : a z ≠ 0) : RD (fun z => (a z)⁻¹) z := ⟨hf.1.inv h, by simp [hf.2]⟩
theorem div (hf : RD a z) (hg : RD b z) (h : b z ≠ 0) : RD (fun z => a z / b z) z := hf.mul (hg.inv h)
theorem pair {g : E → X} (hf : RD f z) (hg : RD g z) : RD (fun z => (f z, g z)) z :=
  ⟨hf.1.prodMk hg.1, Prod.ext hf.2 hg.2⟩
theorem fst {f : E → G × X} (hf : RD f z) : RD (fun z => (f z).1) z := ⟨hf.1.fst, by simp [hf.2]⟩
theorem snd {f : E → G × X} (hf : RD f z) : RD (fun z => (f z).2) z := ⟨hf.1.snd, by simp [hf.2]⟩
theorem fst0 {z : E × G} : RD Prod.fst z := id.fst
theorem snd0 {z : E × G} : RD Prod.snd z := id.snd
theorem add' {c : E} (h : RD (fun _ => c) z) : RD (HAdd.hAdd c) z := h.add id
theorem sub' {c : E} (h : RD (fun _ => c) z) : RD (HSub.hSub c) z := h.sub id
theorem mul' {c z : ℂ} (h : RD (fun _ => c) z) : RD (HMul.hMul c) z := h.mul id
end RD

theorem RH.add (hf : RH f M z) (hg : RH g M' z) : RH (fun z => f z + g z) (M + M') z :=
  ⟨hf.1.add hg.1, norm_add_le_of_le hf.2 hg.2⟩
theorem RH.sub (hf : RH f M z) (hg : RH g M' z) : RH (fun z => f z - g z) (M + M') z :=
  ⟨hf.1.sub hg.1, norm_sub_le_of_le hf.2 hg.2⟩
theorem RH.mul (hf : RH a M z) (hg : RH b M' z) : RH (fun z => a z * b z) (M * M') z :=
  ⟨hf.1.mul hg.1, norm_mul_le_of_le hf.2 hg.2⟩

open Lean Elab Tactic Meta in
elab "rd1" : tactic => withMainContext do
  let t := (← instantiateMVars (← getMainTarget)).cleanupAnnotations
  guard (t.isAppOf ``RD)
  let .lam _ _ b _ := t.appFn!.appArg!.eta
    | evalTactic (← `(tactic| with_reducible_and_instances first | exact RD.fst0 | exact RD.snd0 | apply RD.add' | apply RD.sub' | apply RD.mul'))
  let b := b.headBeta.cleanupAnnotations
  if b.isBVar then return ← evalTactic (← `(tactic| exact RD.id))
  if !b.hasLooseBVars then return ← evalTactic (← `(tactic| (refine RD.const ?_; simp [Prod.ext_iff])))
  let some n := [(``HAdd.hAdd, ``RD.add), (``HSub.hSub, ``RD.sub), (``HMul.hMul, ``RD.mul), (``HDiv.hDiv, ``RD.div),
    (``Neg.neg, ``RD.neg), (``Prod.mk, ``RD.pair), (``Prod.fst, ``RD.fst), (``Prod.snd, ``RD.snd),
    (``HPow.hPow, ``RD.pow)].lookup b.getAppFn.constName | failure
  evalTactic (← `(tactic| with_reducible_and_instances apply $(mkIdent n)))

/-- Proves `RD` of an arithmetic expression, leaving the atoms that are not hypotheses. -/
macro "rd" : tactic => `(tactic| focus repeat' first | with_reducible assumption | rd1)

/-- The real part of a function. -/
noncomputable def sym (f : E → G) (z : E) : G := (2⁻¹ : ℂ) • (f z + star (f (star z)))

variable [StarModule ℂ G] [NormedStarGroup G]

theorem rh_sym [StarModule ℂ E] [NormedStarGroup E] (h : BH f M z) (h' : BH f M (star z)) : RH (sym f) M z := by
  refine ⟨⟨(h.1.add (by simpa [Function.comp_def] using h'.1.star_star)).const_smul (2⁻¹ : ℂ),
    by simp [sym, add_comm]⟩, ?_⟩
  --> ⊢ ‖sym f z‖ ≤ M
  grw [sym, norm_smul, norm_add_le, norm_star, h.2, h'.2]
  --> ⊢ ‖2⁻¹‖ * (M + M) ≤ M
  norm_num
  --> ⊢ 1 / 2 * (M + M) ≤ M
  linarith

/-- A subsequential limit. -/
noncomputable def ulim (u : ℕ → E → G) (z : E) : G := limUnder (hyperfilter ℕ) (u · z)

theorem montel [FiniteDimensional ℂ E] [FiniteDimensional ℂ G] {u : ℕ → E → G}
    (h : ∀ᶠ p in atTop ×ˢ 𝓝 z, RH (u p.1) M p.2) :
    RH (ulim u) M z ∧ Tendsto (u · z) (hyperfilter ℕ) (𝓝 (ulim u z)) := by
  replace h := h.filter_mono (Filter.prod_mono_left _ Nat.hyperfilter_le_atTop)
  --> h : ∀ᶠ (x : ℕ × E) in ↑(hyperfilter ℕ) ×ˢ 𝓝 z, RH (u x.1) M x.2
  have h1 : ∀ᶠ w in 𝓝 z, ∀ᶠ n in hyperfilter ℕ, RH (u n) M w := (eventually_swap_iff.1 h).curry
  have h2 : ∀ᶠ w in 𝓝 z, Tendsto (u · w) (hyperfilter ℕ) (𝓝 (ulim u w)) :=
    h1.mono fun w h => tendsto_nhds_limUnder (ultra_lim (h.mono fun n h => h.le))
  have h3 := bh_lim (h.mono fun p h => h.bh) h2
  --> h3 : BH (ulim u) M z
  exact ⟨⟨⟨h3.1, (h2.self_of_nhds.star.congr' (h1.self_of_nhds.mono fun n h => h.1.2.symm)).limUnder_eq⟩,
    h3.2⟩, h2.self_of_nhds⟩

theorem montel' [FiniteDimensional ℂ E] [FiniteDimensional ℂ G] {u : ℕ → E → G} {U : Set E} (hU : IsOpen U)
    (h : ∀ n, ∀ z ∈ U, RH (u n) M z) (z : E) (hz : z ∈ U) :
    RH (ulim u) M z ∧ Tendsto (u · z) (hyperfilter ℕ) (𝓝 (ulim u z)) :=
  montel <| ((hU.eventually_mem hz).prod_inr _).mono fun p hp => h _ _ hp

theorem eq_zero_of_geom {Y : Type*} [NormedAddCommGroup Y] {a : ℕ → Y} {x : Y} {θ : ℝ} (h0 : 0 ≤ θ) (h1 : θ < 1)
    (h : ∀ n, ‖a n‖ ≤ M * θ ^ n) (hx : Tendsto a (hyperfilter ℕ) (𝓝 x)) : x = 0 :=
  tendsto_nhds_unique hx <| (squeeze_zero_norm h
    (by simpa using (tendsto_pow_atTop_nhds_zero_of_lt_one h0 h1).const_mul M)).mono_left Nat.hyperfilter_le_atTop

/-- The fixed point of a contraction depends holomorphically on parameters. -/
theorem implicit [FiniteDimensional ℂ E] [FiniteDimensional ℂ G] (T : E × G → G) {U : Set E} (hU : IsOpen U)
    {θ : ℝ} (hM : 0 ≤ M) (h0 : 0 ≤ θ) (h1 : θ < 1) (hT : ∀ z ∈ U, ∀ e, ‖e‖ ≤ M → RH T M (z, e))
    (hL : ∀ z ∈ U, ∀ e e', ‖e‖ ≤ M → ‖e'‖ ≤ M → ‖T (z, e) - T (z, e')‖ ≤ θ * ‖e - e'‖) :
    ∃ f : E → G, ∀ z ∈ U, RH f M z ∧ T (z, f z) = f z ∧ ∀ e, ‖e‖ ≤ M → T (z, e) = e → e = f z := by
  let u : ℕ → E → G := Nat.rec (fun _ => 0) fun _ f z => T (z, f z)
  have hu (n z) (hz : z ∈ U) : RH (u n) M z := by
    induction n with
    --> ⊢ RH (u 0) M z
    | zero => exact ⟨.const, by simpa [u]⟩
    --> ih : RH (u n) M z  ⊢ RH (u (n + 1)) M z
    | succ n ih => exact ⟨(RD.id.pair ih.1).then (hT z hz _ ih.2).1, (hT z hz _ ih.2).2⟩
  refine ⟨ulim u, fun z hz => ?_⟩
  --> z : E;  hz : z ∈ U
  --> ⊢ RH (ulim u) M z ∧ T (z, ulim u z) = ulim u z ∧ ∀ (e : G), ‖e‖ ≤ M → T (z, e) = e → e = ulim u z
  obtain ⟨h2, h3⟩ := montel' hU hu z hz
  --> h2 : RH (ulim u) M z;  h3 : Tendsto (fun x => u x z) (↑(hyperfilter ℕ)) (𝓝 (ulim u z))
  have h4 : T (z, ulim u z) = ulim u z := by
    refine sub_eq_zero.1 (eq_zero_of_geom (M := M) h0 h1 (fun n => ?_)
      (((hT z hz _ h2.2).1.1.continuousAt.tendsto.comp (tendsto_const_nhds.prodMk_nhds h3)).sub h3))
    --> n : ℕ  ⊢ ‖(T ∘ fun c => (z, u c z)) n - u n z‖ ≤ M * θ ^ n
    induction n with
    --> ⊢ ‖(T ∘ fun c => (z, u c z)) 0 - u 0 z‖ ≤ M * θ ^ 0
    | zero => simpa [u] using (hu 1 z hz).2
    | succ n ih =>
      --> ih : ‖(T ∘ fun c => (z, u c z)) n - u n z‖ ≤ M * θ ^ n
      --> ⊢ ‖(T ∘ fun c => (z, u c z)) (n + 1) - u (n + 1) z‖ ≤ M * θ ^ (n + 1)
      refine (hL z hz _ _ (hu (n + 1) z hz).2 (hu n z hz).2).trans ((mul_le_mul_of_nonneg_left ih h0).trans_eq ?_)
      --> ⊢ θ * (M * θ ^ n) = M * θ ^ (n + 1)
      ring
  refine ⟨h2, h4, fun e he h => ?_⟩
  --> e : G;  he : ‖e‖ ≤ M;  h : T (z, e) = e
  have := hL z hz _ _ he h2.2
  --> this : ‖T (z, e) - T (z, ulim u z)‖ ≤ θ * ‖e - ulim u z‖
  rw [h, h4] at this
  --> this : ‖e - ulim u z‖ ≤ θ * ‖e - ulim u z‖
  exact sub_eq_zero.1 (norm_le_zero_iff.1 (by nlinarith))

end Hn.L

end

section -- L.Box


/-! Boxes in `ℂ²`, and a tactic for linear arithmetic about them. -/

namespace Hn.L
open Set Complex

def Rect (h : ℝ) : Set ℂ := {t | |t.re| ≤ 4⁻¹ ∧ |t.im| ≤ h}

def Bx (a b h Z : ℝ) : Set (ℂ × ℂ) := {z | a < z.1.re ∧ z.1.re < b ∧ |z.1.im| < h ∧ ‖z.2‖ < Z}

variable {a b h Z : ℝ} {z : ℂ × ℂ}

@[simp] theorem mem_Bx : z ∈ Bx a b h Z ↔ a < z.1.re ∧ z.1.re < b ∧ |z.1.im| < h ∧ ‖z.2‖ < Z := .rfl

theorem isOpen_Bx : IsOpen (Bx a b h Z) := by
  refine .and ?_ (.and ?_ (.and ?_ ?_)) <;> exact isOpen_lt (by fun_prop) (by fun_prop)

theorem abs_eq_lin : |a| = b ↔ 0 ≤ b ∧ (a = b ∨ a = -b) := by grind
theorem neg_abs_lin : -|a| ≤ b ↔ -a ≤ b ∨ a ≤ b := by grind
theorem ne_lin : ¬a = b ↔ a < b ∨ b < a := ne_iff_lt_or_gt

open Lean Elab Tactic Meta in
elab "clear_forall" : tactic => liftMetaTactic1 fun g => do
  g.tryClearMany (← (← getPropHyps).filterM fun h => do
    let t := (← instantiateMVars (← h.getType)).cleanupAnnotations
    return t.isForall || t.eq?.any fun e => !e.1.isConstOf ``Real)

syntax "lin_split" : tactic
macro_rules | `(tactic| lin_split) => `(tactic| ((try cases_type* And); first | linarith | (cases_type Or <;> lin_split) | done))

/-- Linear arithmetic with absolute values, boxes, and real and imaginary parts. -/
macro "lin" : tactic => `(tactic| focus (
  intros
  clear_forall
  try simp only [mem_Bx, Rect, mem_ofPred_eq, mem_Icc, mem_Ico, mem_Ioo, mem_Ioc, ne_eq, abs_le, abs_lt, le_abs, lt_abs,
    abs_eq_lin, or_true, true_or, neg_abs_lin, not_le, not_lt, not_and_or, not_or, ne_lin, Complex.ext_iff, add_re, add_im, sub_re, sub_im, neg_re, neg_im,
    mul_re, mul_im, ofReal_re, ofReal_im, I_re, I_im, one_re, one_im, zero_re, zero_im, re_ofNat, im_ofNat,
    Prod.fst_add, Prod.snd_add, Prod.fst_sub, Prod.snd_sub, add_zero, sub_zero, Real.norm_eq_abs] at *
  all_goals and_intros <;> first
    | with_reducible first | assumption | exact trivial
    | linarith
    | (by_contra h; (try simp only [not_or, not_and_or, not_le, not_lt, ne_lin] at h); lin_split)))

end Hn.L

end

section -- L.Word


set_option maxHeartbeats 400000

/-! Logarithms, and arithmetic on three-word numbers. -/

namespace Hn.L
open Numerics Finset

scoped notation "H₁" => 134217728
scoped notation "B₁" => 18014398509481984
scoped notation "B₂" => 36028797018963968
scoped notation "B₄" => 72057594037927936
scoped notation "BIAS" => 72057594037927944
scoped notation "ONE" => 1048576
scoped notation "PC" => 4294967296

variable {x y : ℝ} {a b k l n : ℕ}

theorem ex2_pos : 0 < ex2 x := Real.exp_pos _
theorem ex2_mul : ex2 x * ex2 y = ex2 (x + y) := by simp only [ex2, add_mul, add_div, Real.exp_add]
theorem ex2_div : ex2 x / ex2 y = ex2 (x - y) := by simp only [ex2, sub_mul, sub_div, Real.exp_sub]
theorem ex2_pow : ex2 x ^ n = ex2 (n * x) := by simp only [ex2, ← Real.exp_nat_mul]; /-> ⊢ Real.exp (↑n * (x * Real.log 2 / 1024)) = Real.exp (↑n * x * Real.log 2 / 1024) -/ ring_nf
theorem ex2_le : ex2 x ≤ ex2 y ↔ x ≤ y := by simp [ex2, mul_div_assoc, Real.log_pos]
theorem ex2_two (n : ℕ) (h : x = n * 1024 := by norm_num) : ex2 x = 2 ^ n := by simp [h, ← ex2_pow]; /-> ⊢ ex2 1024 ^ n = 2 ^ n -/ simp [ex2, Real.exp_log]
theorem ex2_zero : ex2 0 = 1 := by simp [ex2]

theorem two_eq : two n = ex2 (n * 1024 - ONE) := by
  rw [two, twotab, ite_self, ← ex2_div, ex2_two n, ex2_two 1024]
theorem lval_eq : lval l = ex2 (l - ONE) := by
  rw [lval, ex2tab, two_eq, ex2_mul, add_sub]
  --> ⊢ ex2 (↑(l % 1024) + ↑(l / 1024) * 1024 - 1048576) = ex2 (↑l - 1048576)
  congr 2
  --> ⊢ ↑(l % 1024) + ↑(l / 1024) * 1024 = ↑l
  exact_mod_cast l.mod_add_div' 1024
theorem rpow_eq : rpow n = ex2 (-64 * n) := by simp [rpow]
theorem two_pos' : 0 < two n := by rw [two_eq]; /-> ⊢ 0 < ex2 (↑n * 1024 - 1048576) -/ exact ex2_pos
theorem lval_pos : 0 < lval n := by rw [lval_eq]; /-> ⊢ 0 < ex2 (↑n - 1048576) -/ exact ex2_pos
theorem rpow_pos : 0 < rpow n := ex2_pos

/-- Compares two products of powers of two. -/
macro "logs" : tactic => `(tactic| (
  simp only [two_eq, lval_eq, rpow_eq, ex2_pow, ex2_mul, ex2_div, ex2_le]
  try with_reducible refine congrArg ex2 ?_
  push_cast; linarith))

theorem rpow_mul : rpow (n * a) = rpow a ^ n := by logs
theorem rpow_add : rpow (a + b) = rpow a * rpow b := by logs
theorem rpow_le : rpow n ≤ 1 := by rw [← ex2_zero, rpow_eq, ex2_le]; /-> ⊢ -64 * ↑n ≤ 0 -/ simp
theorem two_sub (n : ℕ) (h : a + n = b := by omega) : two a = two b / 2 ^ n := by rw [← h, ← ex2_two n rfl]; /-> ⊢ two a = two (a + n) / ex2 (↑n * 1024) -/ logs
theorem two_one : two 1024 = 1 := by norm_num [two_eq, ex2_zero]

/-- `l` is an upper bound on the logarithm of `x`, with offset `k`. -/
structure Lg (x : ℝ) (l : ℕ) (k : ℝ) : Prop where
  nn : 0 ≤ x
  le' : x ≤ ex2 (l - k)

def Logs : Prop := ∀ i < 4096, B₁ * rpow i ≤ geo i ∧ ↑(i + 1) ≤ ex2 (lgtab i) ∧ 1 + ex2 (-↑(4 * i)) ≤ ex2 (addtab i)

namespace Lg
variable {k k' : ℝ}
theorem rfl : Lg (lval l) l ONE := ⟨lval_pos.le, lval_eq.le⟩
theorem le (h : Lg x a k) (e : l = a) (hk : k = ONE := by norm_num) : x ≤ lval l := by rw [lval_eq, e, ← hk]; /-> ⊢ x ≤ ex2 (↑a - k) -/ exact h.2
theorem mul (h : Lg x a k) (g : Lg y b k') : Lg (x * y) (a + b) (k + k') :=
  ⟨mul_nonneg h.1 g.1, (mul_le_mul h.2 g.2 g.1 ex2_pos.le).trans (by logs)⟩
theorem div (h : Lg x a k) (k') (g : y = ex2 (b - k')) : Lg (x / y) (a - b) (k - k') := by
  have : a ≤ a - b + b := by omega
  rify at this
  --> this : ↑a ≤ ↑(a - b) + ↑b
  rw [g]
  --> ⊢ Lg (x / ex2 (↑b - k')) (a - b) (k - k')
  exact ⟨div_nonneg h.1 ex2_pos.le, (div_le_div_of_nonneg_right h.2 ex2_pos.le).trans (by logs)⟩
theorem sub (h : Lg x a k) : Lg x (a - b) (k - b) := by simpa using h.div (y := 1) (b := b) b (by simp [ex2_zero])
theorem shift (h : Lg x a k) : Lg x (a + b) (k + b) := ⟨h.1, by simpa using h.2⟩
theorem pow (n : ℕ) (h : x = 2 ^ n ∧ l = n * 1024 := by norm_num) : Lg x l 0 := ⟨by simp [h], by rw [h.1, h.2, ex2_two n]⟩
theorem sqrt : Lg 1.4 512 0 := ⟨by norm_num, le_of_sq_le_sq (by rw [ex2_pow, ex2_two 1]; norm_num) ex2_pos.le⟩
theorem margin : Lg (1 / 0.98) 30 0 := ⟨by norm_num, by
  --> ⊢ 1 / 0.98 ≤ ex2 (↑30 - 0)
  grw [ex2, ← Real.log_two_gt_d9, ← Real.quadratic_le_exp_of_nonneg] <;> norm_num⟩

theorem add (L : Logs) (h : Lg x a k) (g : Lg y b k') (e : k' = k := by norm_num) : Lg (x + y) (ladd a b) k := by
  refine ⟨add_nonneg h.1 g.1, ?_⟩
  --> ⊢ x + y ≤ ex2 (↑(ladd a b) - k)
  grw [h.2, g.2, e, ladd, Nat.cast_add, add_sub_right_comm, ← ex2_mul, ← (L _ (by omega)).2.2, mul_one_add]
  swap; /-> ⊢ 0 ≤ ex2 (↑(max a b) - k) -/ exact ex2_pos.le
  --> ⊢ ex2 (↑a - k) + ex2 (↑b - k) ≤ ex2 (↑(max a b) - k) + ex2 (↑(max a b) - k) * ex2 (-↑(4 * min ((max a b - min a b) / 4) 4095))
  have : 4 * min ((max a b - min a b) / 4) 4095 + min a b ≤ max a b := by omega
  generalize min _ 4095 = i at this
  --> i : ℕ;  this : 4 * i + min a b ≤ max a b
  --> ⊢ ex2 (↑a - k) + ex2 (↑b - k) ≤ ex2 (↑(max a b) - k) + ex2 (↑(max a b) - k) * ex2 (-↑(4 * i))
  rcases le_total a b with h | h <;> simp only [max_eq_left, max_eq_right, min_eq_left, min_eq_right, h] at this ⊢ <;> rify at this
  --> h : a ≤ b;  this : 4 * ↑i + ↑a ≤ ↑b
  --> ⊢ ex2 (↑a - k) + ex2 (↑b - k) ≤ ex2 (↑b - k) + ex2 (↑b - k) * ex2 (-↑(4 * i))
  · rw [add_comm, add_le_add_iff_left]; /-> ⊢ ex2 (↑a - k) ≤ ex2 (↑b - k) * ex2 (-↑(4 * i)) -/ logs
  --> h : b ≤ a;  this : 4 * ↑i + ↑b ≤ ↑a
  --> ⊢ ex2 (↑a - k) + ex2 (↑b - k) ≤ ex2 (↑a - k) + ex2 (↑a - k) * ex2 (-↑(4 * i))
  · rw [add_le_add_iff_left]; /-> ⊢ ex2 (↑b - k) ≤ ex2 (↑a - k) * ex2 (-↑(4 * i)) -/ logs

theorem lg (L : Logs) : Lg (n + 1) (lg n) 0 := by
  refine ⟨by positivity, ?_⟩
  --> ⊢ ↑n + 1 ≤ ex2 (↑(Numerics.lg n) - 0)
  simp only [Numerics.lg, sub_zero]
  --> ⊢ ↑n + 1 ≤ ex2 ↑(if n / pw2 (bitlen n - 12) < 4096 then lgtab (n / pw2 (bitlen n - 12)) + 1024 * (bitlen n - 12) else 1024 * n)
  generalize bitlen n - 12 = s
  --> s : ℕ  ⊢ ↑n + 1 ≤ ex2 ↑(if n / pw2 s < 4096 then lgtab (n / pw2 s) + 1024 * s else 1024 * n)
  split_ifs with h
  --> h : n / pw2 s < 4096  ⊢ ↑n + 1 ≤ ex2 ↑(lgtab (n / pw2 s) + 1024 * s)
  · grw [Nat.cast_add, ← ex2_mul, ex2_two (x := ↑(1024 * s)) s (by simp [mul_comm]), ← (L _ h).2.1, mul_comm]
    --> ⊢ ↑n + 1 ≤ 2 ^ s * ↑(n / pw2 s + 1)
    exact_mod_cast Nat.lt_mul_div_succ n s.two_pow_pos
  --> h : ¬n / pw2 s < 4096  ⊢ ↑n + 1 ≤ ex2 ↑(1024 * n)
  · rw [ex2_two n (by simp [mul_comm])]
    --> ⊢ ↑n + 1 ≤ 2 ^ n
    exact_mod_cast n.lt_two_pow_self
end Lg

variable (x0 x1 x2 y0 y1 y2 : ℕ)

theorem num_eq : num x0 x1 x2 = ((↑(x2 % B₁) / B₁ + ↑(x1 % B₁)) / B₁ + ↑(x0 % B₄)) / B₁ - 2 := by
  rw [num, two_sub 54 (b := 1024), two_one]; /-> ⊢ ((↑(x2 % 18014398509481984) * (1 / 2 ^ 54) + ↑(x1 % 18014398509481984)) * (1 / 2 ^ 54) + ↑(x0 % 72057594037927936)) * (1 / 2 ^ 54) - 2 = … -/ ring

theorem low_lt : (0 : ℝ) ≤ ↑(x0 % B₁) ∧ ↑(x0 % B₁) + 1 ≤ (B₁ : ℝ) := by norm_cast; /-> ⊢ 0 ≤ x0 % 18014398509481984 ∧ x0 % 18014398509481984 + 1 ≤ 18014398509481984 -/ omega

theorem num_mag : |num x0 x1 x2| ≤ (mag x0 + 1) / B₁ := by
  have : (↑(x0 % B₄) : ℝ) ≤ B₂ + mag x0 ∧ (B₂ : ℝ) ≤ ↑(x0 % B₄) + mag x0 := by norm_cast; unfold mag; /-> ⊢ x0 % 72057594037927936 ≤ 36028797018963968 + (max (x0 % 72057594037927936) 36028797018963968 - min (x0 % 72057594037927936) 36028797018963968) ∧ 36028797018963968 ≤ x0 % 72057594037927936 + (max (x0 % 72057594037927936) 36028797018963968 - min (x0 % 72057594037927936) 36028797018963968) -/ omega
  have := low_lt x1; have := low_lt x2
  --> this✝ : 0 ≤ ↑(x1 % 18014398509481984) ∧ ↑(x1 % 18014398509481984) + 1 ≤ 18014398509481984
  --> this : 0 ≤ ↑(x2 % 18014398509481984) ∧ ↑(x2 % 18014398509481984) + 1 ≤ 18014398509481984
  rw [num_eq]; /-> ⊢ |((↑(x2 % 18014398509481984) / 18014398509481984 + ↑(x1 % 18014398509481984)) / 18014398509481984 + ↑(x0 % 72057594037927936)) / 18014398509481984 - 2| ≤ (↑(mag x0) + 1) / 18014398509481984 -/ lin

theorem div_H : (↑(x0 % H₁) : ℝ) = x0 - H₁ * ↑(x0 / H₁) ∧ H₁ * ↑(x0 / H₁) ≤ (x0 : ℝ) ∧ (x0 : ℝ) < H₁ * ↑(x0 / H₁) + H₁ := by
  rw [eq_sub_iff_add_eq]; norm_cast; /-> ⊢ x0 % 134217728 + 134217728 * (x0 / 134217728) = x0 ∧ 134217728 * (x0 / 134217728) ≤ x0 ∧ x0 < 134217728 * (x0 / 134217728) + 134217728 -/ omega

theorem high_le (x y : ℕ) : x * y ≤ B₁ * (x / H₁ * (y / H₁) + (x / H₁ * (y % H₁) + x % H₁ * (y / H₁)) / H₁ + 2) := by
  linarith [congr($(x.div_add_mod H₁) * $(y.div_add_mod H₁)), show x % H₁ * (y % H₁) ≤ H₁ * H₁ by gcongr <;> omega,
    Nat.lt_mul_div_succ (x / H₁ * (y % H₁) + x % H₁ * (y / H₁)) (b := H₁) (by simp)]

theorem prodabs_le : (mag x0 + 1) * (mag y0 + 1) ≤ B₁ * prodabs x0 y0 := by
  have this (x) : mag x ≤ B₂ := by unfold mag; /-> ⊢ max (x % 72057594037927936) 36028797018963968 - min (x % 72057594037927936) 36028797018963968 ≤ 36028797018963968 -/ omega
  simp only [prodabs]
  --> ⊢ (mag x0 + 1) * (mag y0 + 1) ≤ 18014398509481984 * (mag x0 / 134217728 * (mag y0 / 134217728) + (mag x0 / 134217728 * (mag y0 % 134217728) + mag x0 % 134217728 * (mag y0 / 134217728)) / 134217728 + 7)
  linarith [this x0, this y0, high_le (mag x0) (mag y0)]

theorem limbs : ∃ a b c d e f : ℕ, (x0 % B₄ / H₁ = a ∧ x0 % H₁ = b ∧ x0 % B₄ % H₁ = b ∧ x1 % B₁ / H₁ = c ∧ x1 % H₁ = d ∧ x2 % B₁ / H₁ = e ∧ x2 % H₁ = f) ∧
    (x0 % B₄ = H₁ * a + b ∧ x1 % B₁ = H₁ * c + d ∧ x2 % B₁ = H₁ * e + f) ∧
    ∀ p ∈ [(a, 2, 2), (b, 0, 1), (c, 0, 1), (d, 0, 1), (e, 0, 1), (f, 0, 1)], |(↑(p.1 : ℕ) : ℝ) - (p.2.1 : ℕ) * H₁| ≤ (p.2.2 : ℕ) * H₁ := by
  refine ⟨_, _, _, _, _, _, ⟨rfl, rfl, by omega, rfl, rfl, rfl, rfl⟩, by omega, ?_⟩
  --> ⊢ ∀ p ∈ [(x0 % 72057594037927936 / 134217728, 2, 2), (x0 % 134217728, 0, 1), (x1 % 18014398509481984 / 134217728, 0, 1), (x1 % 134217728, 0, 1), (x2 % 18014398509481984 / 134217728, 0, 1), (x2 % 134217728, 0, 1)], …
  simp only [abs_sub_le_iff, sub_le_iff_le_add]
  --> ⊢ ∀ p ∈ …, ↑p.1 ≤ ↑p.2.2 * 134217728 + ↑p.2.1 * 134217728 ∧ ↑p.2.1 * 134217728 ≤ ↑p.2.2 * 134217728 + ↑p.1
  norm_cast
  --> ⊢ ∀ p ∈ …, p.1 ≤ p.2.2 * 134217728 + p.2.1 * 134217728 ∧ p.2.1 * 134217728 ≤ p.2.2 * 134217728 + p.1
  simp only [List.forall_mem_cons, List.not_mem_nil, false_imp_iff, implies_true, and_true]
  and_intros <;> omega

/-- `a, b, c` are the digits of a sum `z` of `n` products. -/
def Digits (n z a b c : ℝ) : Prop := let u := B₁ * z - a + n * BIAS; let v := B₁ * (u + 5 * n) - b
  5 * n ≤ b ∧ |u| ≤ 9 * n ∧ |v| ≤ 9 * n ∧ |B₁ * (v + 5 * n) - c| ≤ 9 * n

theorem prod_spec : Digits 1 (num x0 x1 x2 * num y0 y1 y2) (prod0 x0 y0) (prod1 x0 x1 y0 y1) (prod2 x0 x1 x2 y0 y1 y2) := by
  refine ⟨by norm_cast; exact le_add_of_le_right (by omega), ?_⟩
  simp only [num_eq, prod0, prod1, prod2, Nat.cast_add]
  rw [Nat.cast_sub, Nat.cast_sub (by omega), Nat.cast_sub (by omega)]
  swap
  --> ⊢ 2 * (x0 % 72057594037927936 + y0 % 72057594037927936) ≤ x0 % 72057594037927936 / 134217728 * (y0 % 72057594037927936 / 134217728) + (x0 % 72057594037927936 / 134217728 * (y0 % 72057594037927936 % 134217728) + x0 % 72057594037927936 % 134217728 * (y0 % 72057594037927936 / 134217728)) / 134217728 + 144115188075855880
  · have this (x) : x % B₄ ≤ B₄ := by omega
    linarith [high_le (x0 % B₄) (y0 % B₄), mul_add_mul_le_mul_add_mul (this x0) (this y0), (x0 % B₄ * (y0 % B₄)).zero_le]
  obtain ⟨a0, a1, a2, a3, a4, a5, e, e', ha⟩ := limbs x0 x1 x2
  --> a0 a1 a2 a3 a4 a5 : ℕ
  --> e : x0 % 72057594037927936 / 134217728 = a0 ∧ x0 % 134217728 = a1 ∧ x0 % 72057594037927936 % 134217728 = a1 ∧ x1 % 18014398509481984 / 134217728 = a2 ∧ x1 % 134217728 = a3 ∧ x2 % 18014398509481984 / 134217728 = a4 ∧ x2 % 134217728 = a5
  --> e' : x0 % 72057594037927936 = 134217728 * a0 + a1 ∧ x1 % 18014398509481984 = 134217728 * a2 + a3 ∧ x2 % 18014398509481984 = 134217728 * a4 + a5
  --> ha : ∀ p ∈ [(a0, 2, 2), (a1, 0, 1), (a2, 0, 1), (a3, 0, 1), (a4, 0, 1), (a5, 0, 1)], |↑p.1 - ↑p.2.1 * 134217728| ≤ ↑p.2.2 * 134217728
  --> ⊢ (long)
  obtain ⟨b0, b1, b2, b3, b4, b5, f, f', hb⟩ := limbs y0 y1 y2
  --> b0 b1 b2 b3 b4 b5 : ℕ
  --> f : y0 % 72057594037927936 / 134217728 = b0 ∧ y0 % 134217728 = b1 ∧ y0 % 72057594037927936 % 134217728 = b1 ∧ y1 % 18014398509481984 / 134217728 = b2 ∧ y1 % 134217728 = b3 ∧ y2 % 18014398509481984 / 134217728 = b4 ∧ y2 % 134217728 = b5
  --> f' : y0 % 72057594037927936 = 134217728 * b0 + b1 ∧ y1 % 18014398509481984 = 134217728 * b2 + b3 ∧ y2 % 18014398509481984 = 134217728 * b4 + b5
  --> hb : ∀ p ∈ [(b0, 2, 2), (b1, 0, 1), (b2, 0, 1), (b3, 0, 1), (b4, 0, 1), (b5, 0, 1)], |↑p.1 - ↑p.2.1 * 134217728| ≤ ↑p.2.2 * 134217728
  --> ⊢ (long)
  simp only [e, f]
  simp only [e', f']
  have h := fun p hp q hq => abs_le.1 (norm_mul_le_of_le (α := ℝ) (ha p hp) (hb q hq))
  --> h : ∀ p ∈ [(a0, 2, 2), (a1, 0, 1), (a2, 0, 1), (a3, 0, 1), (a4, 0, 1), (a5, 0, 1)], ∀ q ∈ [(b0, 2, 2), (b1, 0, 1), (b2, 0, 1), (b3, 0, 1), (b4, 0, 1), (b5, 0, 1)], -(↑p.2.2 * 134217728 * (↑q.2.2 * 134217728)) ≤ (↑p.1 - ↑p.2.1 * 134217728) * (↑q.1 - ↑q.2.1 * 134217728) ∧ (↑p.1 - ↑p.2.1 * 134217728) * (↑q.1 - ↑q.2.1 * 134217728) ≤ ↑p.2.2 * 134217728 * (↑q.2.2 * 134217728)
  --> ⊢ (long)
  simp only [List.forall_mem_cons, List.not_mem_nil, false_imp_iff, implies_true, and_true] at h
  have c1 := (div_H (a0 * b1 + a1 * b0)).2
  --> c1 : 134217728 * ↑((a0 * b1 + a1 * b0) / 134217728) ≤ ↑(a0 * b1 + a1 * b0) ∧ ↑(a0 * b1 + a1 * b0) < 134217728 * ↑((a0 * b1 + a1 * b0) / 134217728) + 134217728
  --> ⊢ (long)
  have c3 := (div_H (a0 * b3 + a1 * b2 + a2 * b1 + a3 * b0)).2
  --> c3 : 134217728 * ↑((a0 * b3 + a1 * b2 + a2 * b1 + a3 * b0) / 134217728) ≤ ↑(a0 * b3 + a1 * b2 + a2 * b1 + a3 * b0) ∧ ↑(a0 * b3 + a1 * b2 + a2 * b1 + a3 * b0) < 134217728 * ↑((a0 * b3 + a1 * b2 + a2 * b1 + a3 * b0) / 134217728) + 134217728
  --> ⊢ (long)
  have c5 := (div_H (a0 * b5 + a1 * b4 + a2 * b3 + a3 * b2 + a4 * b1 + a5 * b0)).2
  --> c5 : 134217728 * ↑((a0 * b5 + a1 * b4 + a2 * b3 + a3 * b2 + a4 * b1 + a5 * b0) / 134217728) ≤ ↑(a0 * b5 + a1 * b4 + a2 * b3 + a3 * b2 + a4 * b1 + a5 * b0) ∧ ↑(a0 * b5 + a1 * b4 + a2 * b3 + a3 * b2 + a4 * b1 + a5 * b0) < 134217728 * ↑((a0 * b5 + a1 * b4 + a2 * b3 + a3 * b2 + a4 * b1 + a5 * b0) / 134217728) + 134217728
  --> ⊢ (long)
  push_cast [fun x => (div_H x).1, abs_le] at h c1 c3 c5 ⊢
  --> c1 : … ≤ ↑a0 * ↑b1 + ↑a1 * ↑b0 ∧ ↑a0 * ↑b1 + ↑a1 * ↑b0 < …
  --> c3 : … ≤ ↑a0 * ↑b3 + ↑a1 * ↑b2 + ↑a2 * ↑b1 + ↑a3 * ↑b0 ∧ ↑a0 * ↑b3 + ↑a1 * ↑b2 + ↑a2 * ↑b1 + ↑a3 * ↑b0 < …
  --> c5 : … ≤ ↑a0 * ↑b5 + ↑a1 * ↑b4 + ↑a2 * ↑b3 + ↑a3 * ↑b2 + ↑a4 * ↑b1 + ↑a5 * ↑b0 ∧ ↑a0 * ↑b5 + ↑a1 * ↑b4 + ↑a2 * ↑b3 + ↑a3 * ↑b2 + ↑a4 * ↑b1 + ↑a5 * ↑b0 < …
  --> ⊢ (long)
  and_intros <;> linarith only [h, c1, c3, c5]

theorem Digits.sum {z a b c : ℕ → ℝ} (h : ∀ m, Digits 1 (z m) (a m) (b m) (c m)) (n : ℕ) :
    Digits n (∑ m ∈ range n, z m) (∑ m ∈ range n, a m) (∑ m ∈ range n, b m) (∑ m ∈ range n, c m) := by
  induction n with
  --> ⊢ Digits (↑0) (∑ m ∈ range 0, z m) (∑ m ∈ range 0, a m) (∑ m ∈ range 0, b m) (∑ m ∈ range 0, c m)
  | zero => simp [Digits]
  --> ih : Digits (↑n) (∑ m ∈ range n, z m) (∑ m ∈ range n, a m) (∑ m ∈ range n, b m) (∑ m ∈ range n, c m)
  --> ⊢ Digits (↑(n + 1)) (∑ m ∈ range (n + 1), z m) (∑ m ∈ range (n + 1), a m) (∑ m ∈ range (n + 1), b m) (∑ m ∈ range (n + 1), c m)
  | succ n ih => specialize h n; simp only [Digits, sum_range_succ, Nat.cast_succ] at *; /-> h : 5 * 1 ≤ b n ∧ |18014398509481984 * z n - a n + 1 * 72057594037927944| ≤ 9 * 1 ∧ |18014398509481984 * (18014398509481984 * z n - a n + 1 * 72057594037927944 + 5 * 1) - b n| ≤ 9 * 1 ∧ |18014398509481984 * (18014398509481984 * (18014398509481984 * z n - a n + 1 * 72057594037927944 + 5 * 1) - b n + 5 * 1) - c n| ≤ 9 * 1  ⊢ (long) -/ lin

def carried (w low n v : ℕ) : ℕ := if w = 0 then v else v + low / B₁ - 5 * n

theorem Digits.carry {z : ℝ} {c w : ℕ} (h : Digits n z a b c) (hw : 0 < w ∧ w ≤ 3) (ok : x0 ≠ 0 ∧ x0 < B₄)
    (h0 : x0 = carried (w - 1) x1 n (a + B₂) - n * BIAS) (h1 : 1 < w → x1 = carried (w - 1 - 1) x2 n b) (h2 : 2 < w → x2 = c) :
    |z - num x0 x1 x2| ≤ 9 * (n + 1) / B₁ ^ w := by
  have : 5 * n ≤ b := by exact_mod_cast h.1
  have := low_lt x1; have := low_lt x2
  --> this✝ : 0 ≤ ↑(x1 % 18014398509481984) ∧ ↑(x1 % 18014398509481984) + 1 ≤ 18014398509481984
  --> this : 0 ≤ ↑(x2 % 18014398509481984) ∧ ↑(x2 % 18014398509481984) + 1 ≤ 18014398509481984
  simp only [Digits, num_eq] at h ⊢
  --> h : 5 * ↑n ≤ ↑b ∧ |18014398509481984 * z - ↑a + ↑n * 72057594037927944| ≤ 9 * ↑n ∧ |18014398509481984 * (18014398509481984 * z - ↑a + ↑n * 72057594037927944 + 5 * ↑n) - ↑b| ≤ 9 * ↑n ∧ |18014398509481984 * (18014398509481984 * (18014398509481984 * z - ↑a + ↑n * 72057594037927944 + 5 * ↑n) - ↑b + 5 * ↑n) - ↑c| ≤ 9 * ↑n
  --> ⊢ |z - (((↑(x2 % 18014398509481984) / 18014398509481984 + ↑(x1 % 18014398509481984)) / 18014398509481984 + ↑(x0 % 72057594037927936)) / 18014398509481984 - 2)| ≤ …
  obtain rfl | rfl | rfl : w = 1 ∨ w = 2 ∨ w = 3 := by omega
  --> ⊢ … ≤ 9 * (↑n + 1) / 18014398509481984 ^ 1
  all_goals simp [carried] at h0 h1 h2
  --> h0 : x0 = a + 36028797018963968 - n * 72057594037927944;  h1 h2 : True
  · have : (↑(x0 % B₄) : ℝ) + n * BIAS = a + B₂ := by norm_cast; /-> ⊢ x0 % 72057594037927936 + n * 72057594037927944 = a + 36028797018963968 -/ omega
    lin
  --> hw : 0 < 2 ∧ 2 ≤ 3
  --> h0 : x0 = a + 36028797018963968 + x1 / 18014398509481984 - 5 * n - n * 72057594037927944;  h1 : x1 = b
  --> h2 : True  ⊢ … ≤ 9 * (↑n + 1) / 18014398509481984 ^ 2
  · have : (↑(x0 % B₄) : ℝ) + n * BIAS + 5 * n = a + B₂ + ↑(x1 / B₁) ∧ (↑(x1 % B₁) : ℝ) + B₁ * ↑(x1 / B₁) = b := by norm_cast; /-> ⊢ x0 % 72057594037927936 + n * 72057594037927944 + 5 * n = a + 36028797018963968 + x1 / 18014398509481984 ∧ x1 % 18014398509481984 + 18014398509481984 * (x1 / 18014398509481984) = b -/ omega
    lin
  --> hw : 0 < 3 ∧ 3 ≤ 3
  --> h0 : x0 = a + 36028797018963968 + x1 / 18014398509481984 - 5 * n - n * 72057594037927944
  --> h1 : x1 = b + x2 / 18014398509481984 - 5 * n;  h2 : x2 = c
  --> ⊢ … ≤ 9 * (↑n + 1) / 18014398509481984 ^ 3
  · have : (↑(x0 % B₄) : ℝ) + n * BIAS + 5 * n = a + B₂ + ↑(x1 / B₁) ∧ (↑(x1 % B₁) : ℝ) + B₁ * ↑(x1 / B₁) + 5 * n = b + ↑(x2 / B₁) ∧
      (↑(x2 % B₁) : ℝ) + B₁ * ↑(x2 / B₁) = c := by norm_cast; /-> ⊢ x0 % 72057594037927936 + n * 72057594037927944 + 5 * n = a + 36028797018963968 + x1 / 18014398509481984 ∧ x1 % 18014398509481984 + 18014398509481984 * (x1 / 18014398509481984) + 5 * n = b + x2 / 18014398509481984 ∧ x2 % 18014398509481984 + 18014398509481984 * (x2 / 18014398509481984) = c -/ omega
    lin

theorem window_eq {N : ℤ} (h : N = B₁ * (B₁ * (B₁ * (↑(x0 % B₄) - B₂) + ↑(x1 % B₁)) + ↑(x2 % B₁))) (s : ℕ) :
    window x0 x1 x2 s = N / 2 ^ s % B₁ := by
  have d (i) : digit x0 x1 x2 i = N / B₁ ^ i % B₁ := by
    rcases i with _ | _ | _ | _ | _ | i <;> simp only [digit, Nat.add_eq_zero_iff, one_ne_zero, and_false, ↓reduceIte, zero_add, Nat.reduceAdd, Nat.reduceEqDiff, Int.reducePow]
    --> ⊢ ↑(0 % 18014398509481984) = N / 1 % 18014398509481984
    iterate 5 omega
    --> ⊢ ↑((x0 % 72057594037927936 / 36028797018963968 + (18014398509481984 - 1)) % 18014398509481984) = N / 18014398509481984 ^ (i + 1 + 1 + 1 + 1 + 1) % 18014398509481984
    have : (B₁ : ℤ) ^ 5 ≤ B₁ ^ (i + 1 + 1 + 1 + 1 + 1) := by gcongr <;> omega
    generalize (B₁ : ℤ) ^ (i + 1 + 1 + 1 + 1 + 1) = K at *
    --> K : ℤ;  this : 18014398509481984 ^ 5 ≤ K  ⊢ … = N / K % 18014398509481984
    rcases lt_or_ge N 0 with e | e
    --> e : N < 0
    · rw [Int.ediv_eq_neg_one_of_neg_of_le e (by omega)]; /-> ⊢ … = -1 % 18014398509481984 -/ omega
    --> e : 0 ≤ N
    · rw [Int.ediv_eq_zero_of_lt e (by omega)]; /-> ⊢ … = 0 % 18014398509481984 -/ omega
  have e : (2 : ℤ) ^ s = B₁ ^ (s / 54) * 2 ^ (s % 54) := by rw [show (B₁ : ℤ) = 2 ^ 54 by norm_num, ← pow_mul, ← pow_add, s.div_add_mod]
  push_cast [window, pw2, d]
  --> ⊢ N / 18014398509481984 ^ (s / 54) % 18014398509481984 / 2 ^ (s % 54) + N / 18014398509481984 ^ (s / 54 + 1) % 18014398509481984 % 2 ^ (s % 54) * 2 ^ (54 - s % 54) = N / 2 ^ s % 18014398509481984
  rw [e, pow_succ, ← Int.ediv_ediv_of_nonneg (by positivity), ← Int.ediv_ediv_of_nonneg (by positivity)]
  --> ⊢ … + N / 18014398509481984 ^ (s / 54) / 18014398509481984 % 18014398509481984 % 2 ^ (s % 54) * 2 ^ (54 - s % 54) = N / 18014398509481984 ^ (s / 54) / 2 ^ (s % 54) % 18014398509481984
  generalize N / _ = Y
  --> Y : ℤ
  --> ⊢ Y % 18014398509481984 / 2 ^ (s % 54) + Y / 18014398509481984 % 18014398509481984 % 2 ^ (s % 54) * 2 ^ (54 - s % 54) = Y / 2 ^ (s % 54) % 18014398509481984
  rw [show (B₁ : ℤ) = 2 ^ (s % 54) * 2 ^ (54 - s % 54) by rw [pow_mul_pow_sub _ (by omega)]; /-> ⊢ 18014398509481984 = 2 ^ 54 -/ norm_num]
  --> ⊢ Y % (2 ^ (s % 54) * 2 ^ (54 - s % 54)) / 2 ^ (s % 54) + Y / (2 ^ (s % 54) * 2 ^ (54 - s % 54)) % (2 ^ (s % 54) * 2 ^ (54 - s % 54)) % 2 ^ (s % 54) * 2 ^ (54 - s % 54) = Y / 2 ^ (s % 54) % (2 ^ (s % 54) * 2 ^ (54 - s % 54))
  have p0 : (0 : ℤ) < 2 ^ (s % 54) := by positivity
  have q0 : (0 : ℤ) < 2 ^ (54 - s % 54) := by positivity
  generalize (2 : ℤ) ^ (s % 54) = p, (2 : ℤ) ^ (54 - s % 54) = q at p0 q0
  --> p q : ℤ;  p0 : 0 < p;  q0 : 0 < q
  --> ⊢ Y % (p * q) / p + Y / (p * q) % (p * q) % p * q = Y / p % (p * q)
  rw [Int.emod_emod_of_dvd _ (dvd_mul_right ..), Int.emod_def, Int.emod_def, Int.emod_def, mul_assoc, Int.sub_mul_ediv_left _ _ p0.ne',
    Int.ediv_ediv_of_nonneg p0.le, Int.ediv_ediv_of_nonneg (by positivity)]
  --> ⊢ Y / p - q * (Y / (p * q)) + (Y / (p * q) - p * (Y / (p * q * p))) * q = Y / p - p * q * (Y / (p * (p * q)))
  ring_nf

theorem shifted_spec {s w : ℕ} {o : ℕ → ℕ} (hw : 0 < w ∧ w ≤ 3) (ok : o 0 ≠ 0) (h : ∀ k < w, o k = shifted x0 x1 x2 s k) :
    2 < s ∧ |num x0 x1 x2 / 2 ^ s * B₁ - num (o 0) (o 1) (o 2)| ≤ 9 / B₁ ^ w := by
  obtain ⟨N, hN⟩ : ∃ N : ℤ, N = B₁ * (B₁ * (B₁ * (↑(x0 % B₄) - B₂) + ↑(x1 % B₁)) + ↑(x2 % B₁)) := exists_eq
  have W (i) := window_eq _ _ _ hN (s + i)
  --> W : ∀ (i : ℕ), ↑(window x0 x1 x2 (s + i)) = N / 2 ^ (s + i) % 18014398509481984
  simp only [pow_add, ← Int.ediv_ediv_of_nonneg (pow_nonneg zero_le_two s)] at W
  --> W : ∀ (i : ℕ), ↑(window x0 x1 x2 (s + i)) = N / 2 ^ s / 2 ^ i % 18014398509481984
  obtain ⟨c, s2⟩ := (ite_ne_right_iff.1 (h 0 hw.1 ▸ ok)).1
  --> c : (if 0 > 0 then 1 else (window x0 x1 x2 (s + 162) + 2) % 18014398509481984) < 4;  s2 : s > 2
  rw [if_neg (by simp)] at c
  --> c : (window x0 x1 x2 (s + 162) + 2) % 18014398509481984 < 4
  have e : num x0 x1 x2 / 2 ^ s * B₁ ^ 4 = N / (2 ^ s : ℕ) := by rw [num_eq, hN]; push_cast [-Int.natCast_emod, -Int.natCast_mod]; /-> ⊢ (((↑(x2 % 18014398509481984) / 18014398509481984 + ↑(x1 % 18014398509481984)) / 18014398509481984 + ↑(x0 % 72057594037927936)) / 18014398509481984 - 2) / 2 ^ s * 18014398509481984 ^ 4 = 18014398509481984 * (18014398509481984 * (18014398509481984 * (↑(x0 % 72057594037927936) - 36028797018963968) + ↑(x1 % 18014398509481984)) + ↑(x2 % 18014398509481984)) / 2 ^ s -/ ring
  have f := Int.floor_eq_iff.1 (Int.floor_div_natCast (N : ℝ) (2 ^ s))
  --> f : ↑(⌊↑N⌋ / ↑(2 ^ s)) ≤ ↑N / ↑(2 ^ s) ∧ ↑N / ↑(2 ^ s) < ↑(⌊↑N⌋ / ↑(2 ^ s)) + 1
  rw [← e, Int.floor_intCast] at f
  --> f : ↑(N / ↑(2 ^ s)) ≤ num x0 x1 x2 / 2 ^ s * 18014398509481984 ^ 4 ∧ num x0 x1 x2 / 2 ^ s * 18014398509481984 ^ 4 < ↑(N / ↑(2 ^ s)) + 1
  push_cast at f
  --> f : ↑(N / 2 ^ s) ≤ … ∧ … < ↑(N / 2 ^ s) + 1
  generalize N / 2 ^ s = Y at f W
  --> Y : ℤ
  --> f : ↑Y ≤ num x0 x1 x2 / 2 ^ s * 18014398509481984 ^ 4 ∧ num x0 x1 x2 / 2 ^ s * 18014398509481984 ^ 4 < ↑Y + 1
  --> W : ∀ (i : ℕ), ↑(window x0 x1 x2 (s + i)) = Y / 2 ^ i % 18014398509481984
  have : |num x0 x1 x2 / 2 ^ s| ≤ 3 / 2 ^ 2 := by
    grw [abs_div, abs_pow, abs_two, ← s2.le, num_mag, show mag x0 ≤ B₂ by unfold mag; omega] <;> norm_num
  replace : |Y| + 2 < B₁ ^ 4 - 2 * B₁ ^ 3 := by rify; rw [← lt_sub_iff_add_lt]; /-> ⊢ |↑Y| < 18014398509481984 ^ 4 - 2 * 18014398509481984 ^ 3 - 2 -/ lin
  rw [← lt_sub_iff_add_lt, abs_lt] at this
  --> this : -(… - 2) < Y ∧ Y < 18014398509481984 ^ 4 - 2 * 18014398509481984 ^ 3 - 2
  have h0 := h 0; have h1 := h 1; have h2 := h 2
  --> h0 : 0 < w → o 0 = shifted x0 x1 x2 s 0;  h1 : 1 < w → o 1 = shifted x0 x1 x2 s 1
  --> h2 : 2 < w → o 2 = shifted x0 x1 x2 s 2
  simp [shifted, c, s2] at h0 h1 h2
  --> h0 : 0 < w → o 0 = window x0 x1 x2 (s + 108) + (window x0 x1 x2 (s + 162) + 2) % 18014398509481984 * 18014398509481984
  --> h1 : 1 < w → o 1 = window x0 x1 x2 (s + 54) + 18014398509481984
  --> h2 : 2 < w → o 2 = window x0 x1 x2 s + 18014398509481984
  have W3 : ((window x0 x1 x2 (s + 162) + 2) % B₁ : ℕ) = Y / 2 ^ 108 / B₁ + 2 := by
    replace c := Int.ofNat_lt.2 c
    --> c : ↑((window x0 x1 x2 (s + 162) + 2) % 18014398509481984) < ↑4
    push_cast [W, Int.emod_add_emod] at c ⊢
    --> c : (Y / 5846006549323611672814739330865132078623730171904 + 2) % 18014398509481984 < 4
    --> ⊢ (Y / 5846006549323611672814739330865132078623730171904 + 2) % 18014398509481984 = Y / 324518553658426726783156020576256 / 18014398509481984 + 2
    clear * - this c
    omega
  have k0 : (↑(o 0 % B₄) : ℝ) = (Y / B₁ / B₁ : ℤ) + B₂ := by
    have := W 108; replace h0 := h0 hw.1
    --> this : ↑(window x0 x1 x2 (s + 108)) = Y / 2 ^ 108 % 18014398509481984
    --> h0 : o 0 = window x0 x1 x2 (s + 108) + (window x0 x1 x2 (s + 162) + 2) % 18014398509481984 * 18014398509481984
    generalize (window x0 x1 x2 (s + 162) + 2) % B₁ = t at *
    --> t : ℕ;  c : t < 4;  W3 : ↑t = Y / 2 ^ 108 / 18014398509481984 + 2
    --> h0 : o 0 = window x0 x1 x2 (s + 108) + t * 18014398509481984
    rw [show Y / B₁ / B₁ = Y / 2 ^ 108 by norm_num [Int.ediv_ediv_of_nonneg]]
    --> ⊢ ↑(o 0 % 72057594037927936) = ↑(Y / 2 ^ 108) + 36028797018963968
    generalize Y / 2 ^ 108 = Z at this W3
    --> Z : ℤ;  this : ↑(window x0 x1 x2 (s + 108)) = Z % 18014398509481984
    --> W3 : ↑t = Z / 18014398509481984 + 2  ⊢ ↑(o 0 % 72057594037927936) = ↑Z + 36028797018963968
    clear * - this h0 W3 c
    rw [Nat.mod_eq_of_lt (by omega)]
    --> ⊢ ↑(o 0) = ↑Z + 36028797018963968
    norm_cast; /-> ⊢ ↑(o 0) = Z + 36028797018963968 -/ omega
  have k1 (h : 1 < w) : (↑(o 1 % B₁) : ℝ) = (Y / B₁ % B₁ : ℤ) := by rw [← Int.cast_natCast, Int.cast_inj]; push_cast [h1 h, W]; /-> ⊢ (Y / 18014398509481984 % 18014398509481984 + 18014398509481984) % 18014398509481984 = Y / 18014398509481984 % 18014398509481984 -/ simp
  have k2 (h : 2 < w) : (↑(o 2 % B₁) : ℝ) = (Y % B₁ : ℤ) := by rw [← Int.cast_natCast, Int.cast_inj]; push_cast [h2 h, show (window x0 x1 x2 s : ℤ) = _ from W 0]; /-> ⊢ (Y / 1 % 18014398509481984 + 18014398509481984) % 18014398509481984 = Y % 18014398509481984 -/ simp
  have k (Y : ℤ) : B₁ * (Y / B₁ : ℤ) + (Y % B₁ : ℤ) = (Y : ℝ) ∧ (0 : ℝ) ≤ (Y % B₁ : ℤ) ∧ (Y % B₁ : ℤ) ≤ (B₁ : ℝ) := by clear * -; norm_cast; /-> ⊢ 18014398509481984 * (Y / 18014398509481984) + Y % 18014398509481984 = Y ∧ 0 ≤ Y % 18014398509481984 ∧ Y % 18014398509481984 ≤ 18014398509481984 -/ omega
  refine ⟨s2, ?_⟩
  --> ⊢ |num x0 x1 x2 / 2 ^ s * 18014398509481984 - num (o 0) (o 1) (o 2)| ≤ 9 / 18014398509481984 ^ w
  rw [num_eq (o 0)]
  --> ⊢ |… - (((↑(o 2 % 18014398509481984) / 18014398509481984 + ↑(o 1 % 18014398509481984)) / 18014398509481984 + ↑(o 0 % 72057594037927936)) / 18014398509481984 - 2)| ≤ 9 / 18014398509481984 ^ w
  clear * - k0 k1 k2 k f hw
  have := low_lt (o 1); have := low_lt (o 2); have := k Y; have := k (Y / B₁)
  --> this✝² : 0 ≤ ↑(o 1 % 18014398509481984) ∧ ↑(o 1 % 18014398509481984) + 1 ≤ 18014398509481984
  --> this✝¹ : 0 ≤ ↑(o 2 % 18014398509481984) ∧ ↑(o 2 % 18014398509481984) + 1 ≤ 18014398509481984
  --> this✝ : 18014398509481984 * ↑(Y / 18014398509481984) + ↑(Y % 18014398509481984) = ↑Y ∧ 0 ≤ ↑(Y % 18014398509481984) ∧ ↑(Y % 18014398509481984) ≤ 18014398509481984
  --> this : 18014398509481984 * ↑(Y / 18014398509481984 / 18014398509481984) + ↑(Y / 18014398509481984 % 18014398509481984) = ↑(Y / 18014398509481984) ∧ 0 ≤ ↑(Y / 18014398509481984 % 18014398509481984) ∧ ↑(Y / 18014398509481984 % 18014398509481984) ≤ 18014398509481984
  obtain rfl | rfl | rfl : w = 1 ∨ w = 2 ∨ w = 3 := by omega
  --> ⊢ … ≤ 9 / 18014398509481984 ^ 1
  all_goals (try simp only [k1, k2, Nat.reduceLT]); lin

end Hn.L

end

section -- L.Mirror


/-! Written by src/lmath/mirror.py. -/

namespace Hn.L
noncomputable section
def V.load («M» : ℕ → ℕ) («h» : ℕ) («q» : ℕ) («a» : ℕ) («b» : ℕ) («k» : ℕ) : ℕ := (if (((Numerics.«pos» («M» ((«M» ((«h» % (4294967296 : ℕ)) + (if («q» < (4 : ℕ)) then (13 : ℕ) else (12 : ℕ)))) + (1 : ℕ))) (Numerics.«item» ((69 : ℕ) + ((«q» - (1 : ℕ)) % (3 : ℕ))) «a» «b»)) = (0 : ℕ)) ∨ … (the rest restates the numerics in Lean)
def V.x («back» : ℕ → ℕ) («below» : ℕ) («s» : ℕ) («m» : ℕ) («j» : ℕ) : ℕ := («back» ((((Numerics.«terms» («s» + «m»)) % (65536 : ℕ)) + «below») + «j»))
def V.y («back» : ℕ → ℕ) («below» : ℕ) («s» : ℕ) («m» : ℕ) («j» : ℕ) : ℕ := («back» ((((Numerics.«terms» («s» + «m»)) / (281474976710656 : ℕ)) + «below») + «j»))
def V.carried («back» : ℕ → ℕ) («below» : ℕ) («n» : ℕ) («v» : ℕ) : ℕ := (if («below» = (0 : ℕ)) then «v» else ((«v» + ((«back» (0 : ℕ)) / (18014398509481984 : ℕ))) - ((5 : ℕ) * «n»)))
def V.top («v» : ℕ) : ℕ := (if («v» < (72057594037927936 : ℕ)) then «v» else (0 : ℕ))

-- Left out here: 19 repetitive declarations (execute, post, valid, …, field).
def V.control : ℕ := (0 : ℕ)

-- Left out here: 20 repetitive declarations (det, inv, bend, …, certify).
end
end Hn.L
namespace Hn.L.Fast
open Numerics Finset
noncomputable section

def steps (g : ℕ → ℕ) (n : ℕ) : ℕ → ℕ → ℕ
  | 0, k => g k
  | m + 1, k => g k + if k + 1 ≠ n then steps g n m (k + 1) else 0

def Unrolls (size : ℕ) (U : Unroll) : Prop := 0 < size ∧ U = fun g s n => steps (fun k => g (s + k)) n (size - 1) 0

def serial (f : ℕ → ℕ) (n : ℕ) : ℕ := ∑ a ∈ range ((n + 6) / 7), ∑ b ∈ range (min (n - 7 * a) 7), f (7 * a + b)

def calls (chunk : ℕ → ℕ) (size a n n' : ℕ) : ℕ :=
  let next a rest := if a < n then chunk a + rest else 0
  let d := a + size + size + size
  next a <| next (a + size) <| next (a + size + size) <| if d < n then serial (fun j => chunk (d + size * j)) ((n' + (size - 1) - d) / size) else 0

def called (i prev u size a : ℕ) (U : ℕ → ℕ → ℕ) : ℕ :=
  calls (fun a => if i ≥ 131072 then U (u / 1 / 65536 + a % 512) (u / 1 / 256 % 256 - a) + prev * 0 else 0) size a (u / 256 % 256) (u / 1 / 256 % 256)

def high (x y : ℕ) : ℕ := x / H₁ * (y / H₁) + (x / H₁ * (y % H₁) + x % H₁ * (y / H₁)) / H₁
def extra (x y : ℕ) : ℕ := high (x % B₄) (y % B₄) + (4 * B₄ - 2 * (x % B₄ + y % B₄))
def magF (x : ℕ) : ℕ := (max (x % B₄) (B₄ - x % B₄) + (9223372036854775808 - B₂)) % 9223372036854775808
def excess : ℕ := 2 * B₄ - 8
def top (v last : ℕ) : ℕ := if v < B₄ ∧ last > 0 then v else 0
def carry (prev below n v : ℕ) : ℕ := v + min (below + 0) 1 * (prev / B₁) - min (below + 0) 1 * (5 * n)
def fetch (back : ℕ → ℕ) (u : ℕ) (f : (ℕ → ℕ) → (ℕ → ℕ) → ℕ) (a : ℕ) : ℕ :=
  f (fun j => back (termsR a % 65536 + (u / 32 % 4 + j))) fun j => back (termsR a / 281474976710656 + (u / 32 % 4 + j))

def load (M : ℕ → ℕ) (p q a b k : ℕ) : ℕ :=
  let c := (q - 1) % 3
  let z := M (p + if q < 4 then 13 else 12)
  let g := p + if q < 4 then 5 else 3
  let o := layoutR (36864 * M (z + 1) + (512 * (69 + c) + 32 * b + a)) % 65536
  if o = 0 ∨ 512 * q + 32 * b + a = 3072 then B₂ else shiftedF (M (z + o)) (M (z + o - 1)) (M (z + o - 2))
    (54 + M (p + if q < 4 then 9 - c else 5 + c) + a * M (z + 3) + b * M (z + 3 + 1) - (M (z + 9 - c) + a * M g + b * M (g + 1))) k

def kernel (n0 : ℕ) (U0 : Unroll) (n1 : ℕ) (U1 : Unroll) (n2 : ℕ) (U2 : Unroll) (n3 : ℕ) (U3 : Unroll) (n4 : ℕ) (U4 : Unroll)
    (T look M : ℕ → ℕ) (probe : ℝ → ℝ → ℝ → ℝ → ℕ) (t i ctl : ℕ) : ℕ :=
  let back e := if i ≥ 131072 then T (i - 1 - e) else junk e
  let h := if i % 64 > 0 then back (i % 64 - 1) else 0
  let u := if h / PC < ONE then 0 else ucodeR (h / PC - ONE + i % 64)
  let n := u / 256 % 256
  let s := u / 65536
  let sum := called i (back 0) u
  if i < 131072 then 0 else
  if u % 32 = 1 then top (carry (back 0) (u / 32 % 4) n (sum n1 n0 (fun s n => U1 (fetch back (u / 1) fun x y => extra (x 0) (y 0)) s n - min n n1 * excess) +
    ((if 0 ≠ n then U0 (fetch back u fun x y => extra (x 0) (y 0)) s n else 0) - min n n0 * excess) + B₂) - n * BIAS) (back 0) else
  if u % 8 = 0 then ctl else
  if u % 8 > 4 then V.field M probe t (h % PC / 1) (u / 8 / 1) else
  if back 0 = 0 then 0 else
  if u % 32 = 9 then carry (back 0) (u / 32 % 4) n (sum n2 0 (U2 (fetch back (u / 1) fun x y => prod1 (x 0) (x 1) (y 0) (y 1)))) else
  if u % 8 = 3 then load look (h % PC / 1) (s / 1 / 512) (s / 1 % 32) (s / 1 / 32 % 16) (u / 8 % 4 / 1) else
  if u % 8 = 2 then top (sum n4 0 (U4 (fetch back (u / 1) fun x y => high (magF (x 0)) (magF (y 0)) + 7)) + B₂) 1 else
  if u % 8 = 1 then sum n3 0 (U3 (fetch back (u / 1) fun x y => prod2 (x 0) (x 1) (x 2) (y 0) (y 1) (y 2))) else
  if u / 8 % 4 > 0 then B₁ else top (const (M (h % PC / 1 + 1)) (M (h % PC / 1 + 2)) (M (h % PC / 1 + 10)) (s / 1 % 32) (s / 1 / 32) + B₂) 1

variable {a b i k m n q s u v x y size : ℕ} {f g back : ℕ → ℕ} {U : Unroll}

theorem junk_eq : junk x = 0 := by simp [junk, gcc_stack]
theorem readers : termsR = terms ∧ ucodeR = ucode ∧ layoutR = layout ∧ pw2R = pw2 ∧ bootR = boot := ⟨rfl, rfl, rfl, rfl, rfl⟩
theorem magF_eq : magF = mag := by
  ext x
  --> x : ℕ  ⊢ magF x = mag x
  rw [show magF = _ by delta magF; /-> ⊢ (fun x => (max (x % 72057594037927936) (72057594037927936 - x % 72057594037927936) + (9223372036854775808 - 36028797018963968)) % 9223372036854775808) = ?m.11 -/ with_reducible rfl]
  --> ⊢ (max (x % 72057594037927936) (72057594037927936 - x % 72057594037927936) + (9223372036854775808 - 36028797018963968)) % 9223372036854775808 = mag x
  rw [Nat.add_comm, mag]
  --> ⊢ (9223372036854775808 - 36028797018963968 + …) % 9223372036854775808 = max (x % 72057594037927936) 36028797018963968 - min (x % 72057594037927936) 36028797018963968
  omega

theorem extra_eq : extra x y = prod0 x y + excess := by
  have this (x) : x % B₄ ≤ B₄ := by omega
  have : 2 * (x % B₄ + y % B₄) ≤ 2 * B₄ + 8 + high (x % B₄) (y % B₄) := by
    unfold high
    --> ⊢ … ≤ 2 * 72057594037927936 + 8 + (x % 72057594037927936 / 134217728 * (y % 72057594037927936 / 134217728) + (x % 72057594037927936 / 134217728 * (y % 72057594037927936 % 134217728) + x % 72057594037927936 % 134217728 * (y % 72057594037927936 / 134217728)) / 134217728)
    linarith [high_le (x % B₄) (y % B₄), mul_add_mul_le_mul_add_mul (this x) (this y), (x % B₄ * (y % B₄)).zero_le]
  simp only [extra, prod0, excess, high] at this ⊢
  --> this : … ≤ 2 * 72057594037927936 + 8 + (x % 72057594037927936 / 134217728 * (y % 72057594037927936 / 134217728) + (x % 72057594037927936 / 134217728 * (y % 72057594037927936 % 134217728) + x % 72057594037927936 % 134217728 * (y % 72057594037927936 / 134217728)) / 134217728)
  --> ⊢ (long)
  omega

theorem top_eq : top v x = if x = 0 then 0 else V.top v := by unfold top V.top; /-> ⊢ (if v < 72057594037927936 ∧ x > 0 then v else 0) = if x = 0 then 0 else if v < 72057594037927936 then v else 0 -/ split_ifs <;> omega

theorem carry_eq : carry (back 0) b n v = V.carried back b n v := by cases b <;> simp [carry, V.carried]

theorem shiftedF_eq : shiftedF = shifted := by
  ext a b c s k
  --> a b c s k : ℕ  ⊢ shiftedF a b c s k = shifted a b c s k
  simp only [shiftedF, readers]
  by_cases h : k > 2
  --> h : k > 2  ⊢ (long)
  · rw [if_pos h]
  --> h : ¬k > 2  ⊢ (long)
  have e : (s + 162) / 54 = s / 54 + 3 ∧ (s + 162) % 54 = s % 54 ∧ (s + 108 - 54 * k) / 54 = s / 54 + 2 - k ∧ (s + 108 - 54 * k) % 54 = s % 54 ∧
    s / 54 + 2 - k + 1 = s / 54 + 3 - k ∧ s / 54 + 3 + 1 = s / 54 + 4 := by omega
  simp only [if_neg h, shifted, window, e]
  delta digit
  obtain rfl | (h : k > 0) := k.eq_zero_or_pos
  --> h : ¬0 > 2
  --> e : (s + 162) / 54 = s / 54 + 3 ∧ (s + 162) % 54 = s % 54 ∧ (s + 108 - 54 * 0) / 54 = s / 54 + 2 - 0 ∧ (s + 108 - 54 * 0) % 54 = s % 54 ∧ s / 54 + 2 - 0 + 1 = s / 54 + 3 - 0 ∧ s / 54 + 3 + 1 = s / 54 + 4
  --> ⊢ (long)
  · rw [Nat.sub_zero, Nat.sub_zero]
  --> h : k > 0  ⊢ (long)
  · rw [if_pos h, if_pos h]

theorem load_eq : load f (x % PC) q a b k = V.load f x q a b k := by
  delta load V.load pos item
  rw [shiftedF_eq, readers.2.2.1]

theorem steps_eq (h : k < n) : steps g n m k = ∑ j ∈ Ico k (min n (k + m + 1)), g j := by
  induction m generalizing k with
  --> ⊢ steps g n 0 k = ∑ j ∈ Ico k (min n (k + 0 + 1)), g j
  | zero => simp [steps, h]
  | succ m ih =>
    --> ih : ∀ {k : ℕ}, k < n → steps g n m k = ∑ j ∈ Ico k (min n (k + m + 1)), g j
    --> ⊢ steps g n (m + 1) k = ∑ j ∈ Ico k (min n (k + (m + 1) + 1)), g j
    rw [steps, sum_eq_sum_Ico_succ_bot (by omega)]
    --> ⊢ (g k + if k + 1 ≠ n then steps g n m (k + 1) else 0) = g k + ∑ k ∈ Ico (k + 1) (min n (k + (m + 1) + 1)), g k
    split_ifs
    --> h✝ : k + 1 ≠ n  ⊢ g k + steps g n m (k + 1) = g k + ∑ k ∈ Ico (k + 1) (min n (k + (m + 1) + 1)), g k
    · rw [ih (by omega)]; /-> ⊢ g k + ∑ j ∈ Ico (k + 1) (min n (k + 1 + m + 1)), g j = g k + ∑ k ∈ Ico (k + 1) (min n (k + (m + 1) + 1)), g k -/ ring_nf
    --> h✝ : ¬k + 1 ≠ n  ⊢ g k + 0 = g k + ∑ k ∈ Ico (k + 1) (min n (k + (m + 1) + 1)), g k
    · rw [Ico_eq_empty (by omega), sum_empty]

theorem Unrolls.sum (h : Unrolls size U) (s n) (n0 : 0 < n) : U g s n = ∑ j ∈ range (min n size), g (s + j) := by
  simp [h.2, steps_eq n0, Nat.sub_add_cancel h.1]

theorem Unrolls.less (h : Unrolls size U) (s n) (n0 : 0 < n) :
    U (fetch back u fun x y => extra (x 0) (y 0)) s n - min n size * excess = ∑ j ∈ range (min n size), fetch back u (fun x y => prod0 (x 0) (y 0)) (s + j) := by
  simp [h.sum s n n0, fetch, extra_eq, sum_add_distrib]

theorem serial_eq : serial f n = ∑ j ∈ range n, f j := by
  conv_rhs => rw [show n = min n (7 * ((n + 6) / 7)) by omega]
  --> ⊢ serial f n = ∑ j ∈ range (min n (7 * ((n + 6) / 7))), f j
  unfold serial
  --> ⊢ ∑ a ∈ range ((n + 6) / 7), ∑ b ∈ range (min (n - 7 * a) 7), f (7 * a + b) = …
  induction (n + 6) / 7 with
  --> ⊢ ∑ a ∈ range 0, ∑ b ∈ range (min (n - 7 * a) 7), f (7 * a + b) = ∑ j ∈ range (min n (7 * 0)), f j
  | zero => simp
  | succ m ih =>
    --> m : ℕ
    --> ih : ∑ a ∈ range m, ∑ b ∈ range (min (n - 7 * a) 7), f (7 * a + b) = ∑ j ∈ range (min n (7 * m)), f j
    --> ⊢ ∑ a ∈ range (m + 1), ∑ b ∈ range (min (n - 7 * a) 7), f (7 * a + b) = ∑ j ∈ range (min n (7 * (m + 1))), f j
    rw [sum_range_succ, ih, show min n (7 * (m + 1)) = min n (7 * m) + min (n - 7 * m) 7 by omega, sum_range_add]
    --> ⊢ ∑ j ∈ range (min n (7 * m)), f j + ∑ b ∈ range (min (n - 7 * m) 7), f (7 * m + b) = ∑ x ∈ range (min n (7 * m)), f x + ∑ x ∈ range (min (n - 7 * m) 7), f (min n (7 * m) + x)
    exact congrArg _ (sum_congr rfl fun _ h => congrArg f (by rw [mem_range] at h; /-> h : x✝ < min (n - 7 * m) 7  ⊢ 7 * m + x✝ = min n (7 * m) + x✝ -/ omega))

theorem calls_eq (s0 : 0 < size) (h : ∀ a < n, g a = ∑ j ∈ range (min (n - a) size), f (a + j)) : calls g size a n n = ∑ j ∈ Ico a n, f j := by
  have k (a) : (if a < n then g a + ∑ j ∈ Ico (a + size) n, f j else 0) = ∑ j ∈ Ico a n, f j := by
    split_ifs with l
    --> l : a < n  ⊢ g a + ∑ j ∈ Ico (a + size) n, f j = ∑ j ∈ Ico a n, f j
    · rw [h a l, show min (n - a) size = min n (a + size) - a by omega, ← sum_Ico_eq_sum_range, ← sum_union (by simp [disjoint_left]; /-> ⊢ ∀ ⦃a_1 : ℕ⦄, a ≤ a_1 → a_1 < n → a_1 < a + size → a + size ≤ a_1 → n ≤ a_1 -/ omega)]
      --> ⊢ ∑ x ∈ Ico a (min n (a + size)) ∪ Ico (a + size) n, f x = ∑ j ∈ Ico a n, f j
      congr 1; ext; simp; /-> ⊢ a ≤ a✝ ∧ a✝ < n ∧ a✝ < a + size ∨ a + size ≤ a✝ ∧ a✝ < n ↔ a ≤ a✝ ∧ a✝ < n -/ omega
    --> l : ¬a < n  ⊢ 0 = ∑ j ∈ Ico a n, f j
    · rw [Ico_eq_empty l, sum_empty]
  have l (m a) (e : (n + (size - 1) - a) / size = m) : ∑ j ∈ range m, g (a + size * j) = ∑ j ∈ Ico a n, f j := by
    rw [Nat.div_eq_iff s0] at e
    --> e : m * size ≤ n + (size - 1) - a ∧ n + (size - 1) - a ≤ m * size + size - 1
    induction m generalizing a with
    --> e : 0 * size ≤ n + (size - 1) - a ∧ n + (size - 1) - a ≤ 0 * size + size - 1
    --> ⊢ ∑ j ∈ range 0, g (a + size * j) = ∑ j ∈ Ico a n, f j
    | zero => rw [Ico_eq_empty (by omega)]; /-> ⊢ ∑ j ∈ range 0, g (a + size * j) = ∑ j ∈ ∅, f j -/ rfl
    --> ih : ∀ (a : ℕ), m * size ≤ n + (size - 1) - a ∧ n + (size - 1) - a ≤ m * size + size - 1 → ∑ j ∈ range m, g (a + size * j) = ∑ j ∈ Ico a n, f j
    --> e : (m + 1) * size ≤ n + (size - 1) - a ∧ n + (size - 1) - a ≤ (m + 1) * size + size - 1
    --> ⊢ ∑ j ∈ range (m + 1), g (a + size * j) = ∑ j ∈ Ico a n, f j
    | succ m ih => rw [Nat.succ_mul] at e; rw [← k, if_pos (by omega), ← ih _ (by omega), sum_range_succ']; /-> e : m * size + size ≤ n + (size - 1) - a ∧ n + (size - 1) - a ≤ m * size + size + size - 1  ⊢ ∑ k ∈ range m, g (a + size * (k + 1)) + g (a + size * 0) = g a + ∑ j ∈ range m, g (a + size + size * j) -/ ring_nf
  simp only [calls, serial_eq, l _ _ rfl]
  --> ⊢ (if a < n then g a + if a + size < n then g (a + size) + if a + size + size < n then g (a + size + size) + if a + size + size + size < n then ∑ j ∈ Ico (a + size + size + size) n, f j else 0 else 0 else 0 else 0) = ∑ j ∈ Ico a n, f j
  have this (a) : (if a < n then ∑ j ∈ Ico a n, f j else 0) = ∑ j ∈ Ico a n, f j := by simp +contextual
  rw [this, k, k, k]

theorem called_eq {U} (hi : i ≥ 131072) (s0 : 0 < size) (h : ∀ s n, 0 < n → U s n = ∑ j ∈ range (min n size), f (s + j)) :
    called i x u size a U = ∑ j ∈ Ico a (u / 256 % 256), f (u / 65536 + j) := by
  rw [called, Nat.div_one]
  --> ⊢ calls (fun a => if i ≥ 131072 then U (u / 65536 + a % 512) (u / 256 % 256 - a) + x * 0 else 0) size a (u / 256 % 256) (u / 256 % 256) = …
  exact calls_eq s0 fun a l => by simp [hi, h, l, show a % 512 = a by omega, add_assoc]

theorem Unrolls.first (h : Unrolls size U) : ∑ j ∈ Ico size n, fetch back u (fun x y => prod0 (x 0) (y 0)) (s + j) +
    ((if 0 ≠ n then U (fetch back u fun x y => extra (x 0) (y 0)) s n else 0) - min n size * excess) =
    ∑ j ∈ range n, fetch back u (fun x y => prod0 (x 0) (y 0)) (s + j) := by
  rcases n.eq_zero_or_pos with rfl | n0
  --> ⊢ ∑ j ∈ Ico size 0, … + ((if 0 ≠ 0 then U … s 0 else 0) - min 0 size * excess) = ∑ j ∈ range 0, …
  · simp
  --> n0 : n > 0
  rw [if_pos n0.ne, h.less s n n0, ← sum_union (by simp [disjoint_left]; /-> ⊢ ∀ ⦃a : ℕ⦄, size ≤ a → a < n → size ≤ a -/ omega)]
  --> ⊢ ∑ x ∈ Ico size n ∪ range (min n size), fetch back u (fun x y => prod0 (x 0) (y 0)) (s + x) = …
  congr 1; ext; simp; /-> ⊢ size ≤ a✝ ∧ a✝ < n ∨ a✝ < n ∧ a✝ < size ↔ a✝ < n -/ omega

def Runs (T M : ℕ → ℕ) (probe : ℝ → ℝ → ℝ → ℝ → ℕ) (t i : ℕ) : Prop := (i < 131072 → T i = 0) ∧
  ∀ h u, i ≥ 131072 → T (i - 1 - (i % 64 - 1)) = h → ucode (h / PC - ONE + i % 64) = u → 0 < i % 64 ∧ ONE ≤ h / PC ∧ u % 8 ≠ 0 →
    T i = if u % 8 > 4 then V.field M probe t (h % PC) (u / 8) else if T (i - 1 - 0) = 0 then 0 else
      V.execute M (fun n => T (i - 1 - n)) h u (u / 8 % 4) (u / 32 % 4) (u / 256 % 256) (u / 65536)

theorem runs {n0 U0 n1 U1 n2 U2 n3 U3 n4 U4 T look M probe t ctl} (e : T i = kernel n0 U0 n1 U1 n2 U2 n3 U3 n4 U4 T look M probe t i ctl)
    (hU : Unrolls n0 U0 ∧ Unrolls n1 U1 ∧ Unrolls n2 U2 ∧ Unrolls n3 U3 ∧ Unrolls n4 U4) (hl : look = M) : Runs T M probe t i := by
  obtain ⟨h0, h1, h2, h3, h4⟩ := hU
  --> h0 : Unrolls n0 U0;  h1 : Unrolls n1 U1;  h2 : Unrolls n2 U2;  h3 : Unrolls n3 U3;  h4 : Unrolls n4 U4
  refine ⟨fun h => e.trans (if_pos h), fun h u hi hh hu k => ?_⟩
  --> h u : ℕ;  hi : i ≥ 131072;  hh : T (i - 1 - (i % 64 - 1)) = h
  --> hu : ucode (h / 4294967296 - 1048576 + i % 64) = u
  --> k : 0 < i % 64 ∧ 1048576 ≤ h / 4294967296 ∧ u % 8 ≠ 0
  --> ⊢ T i = if u % 8 > 4 then V.field M probe t (h % 4294967296) (u / 8) else if T (i - 1 - 0) = 0 then 0 else V.execute M (fun n => T (i - 1 - n)) h u (u / 8 % 4) (u / 32 % 4) (u / 256 % 256) (u / 65536)
  rw [e, hl]
  --> ⊢ kernel n0 U0 n1 U1 n2 U2 n3 U3 n4 U4 T M M probe t i ctl = …
  delta kernel
  extract_lets +onlyGivenNames back h' u'
  --> back : ℕ → ℕ;  h' u' : ℕ  ⊢ (long)
  have hb (n) : T (i - 1 - n) = back n := (if_pos hi).symm
  replace hh : h' = h := (if_pos k.1).trans (hb _ ▸ hh)
  replace hu : u' = u := by unfold u'; /-> ⊢ (if h' / 4294967296 < 1048576 then 0 else ucodeR (h' / 4294967296 - 1048576 + i % 64)) = u -/ rwa [hh, if_neg k.2.1.not_gt, readers.2.1]
  clear_value u' h' back
  simp only [hh, hu, hb, Nat.div_one, called_eq hi h1.1 h1.less, called_eq hi h2.1 h2.sum, called_eq hi h3.1 h3.sum, called_eq hi h4.1 h4.sum,
    h0.first, carry_eq, top_eq, load_eq, magF_eq, ← range_eq_Ico]
  simp only [V.execute, V.x, V.y, fetch, readers, add_assoc _ (u / 32 % 4), show ∀ x y, high (mag x) (mag y) + 7 = prodabs x y from fun _ _ => rfl]
  rw [show u % 32 = 8 * (u / 8 % 4) + u % 8 by omega]
  replace k : u % 8 ≠ 0 ∧ u % 8 < 8 := by omega
  rw [if_neg hi.not_gt]
  clear * - k
  generalize u % 8 = a, u / 8 % 4 = b, V.top _ = x at k
  --> a b x : ℕ;  k : a ≠ 0 ∧ a < 8  ⊢ (long)
  generalize V.top _ = y
  --> y : ℕ  ⊢ (long)
  generalize V.top _ = z
  --> z : ℕ  ⊢ (long)
  obtain h | h | h | h | ⟨h, l | l | l⟩ : a > 4 ∨ a = 2 ∨ a = 3 ∨ a = 4 ∨ a = 1 ∧ (b = 0 ∨ b = 1 ∨ b > 1) := by omega
  all_goals simp (disch := omega) only [↓if_pos, ↓if_neg]

end
end Hn.L.Fast

end

section -- Common.Basic


/-! The map in the team's coordinates `(a, b) = (y_{n-1}, y_n)`, `y = 2/5 x + 4/5`,
and its compact invariant set `K`. -/

namespace Hn
open MeasureTheory Set

/-- The map, over `ℝ` or `ℂ`. -/
def F {R : Type*} [Field R] (z : R × R) : R × R := (z.2, z.2 ^ 2 + 24 / 25 - z.1)

/-- Its inverse. -/
def Finv {R : Type*} [Field R] (z : R × R) : R × R := (z.1 ^ 2 + 24 / 25 - z.2, z.1)

/-- The points whose whole two-sided orbit has `y ≤ 6/5`. -/
def K : Set (ℝ × ℝ) := {z | ∀ n : ℕ, (F^[n] z).2 ≤ 6 / 5 ∧ (F^[n] z.swap).2 ≤ 6 / 5}

section
variable {R : Type*} [Field R]

@[simp] theorem Finv_F (z : R × R) : Finv (F z) = z := by simp [F, Finv]

@[simp] theorem F_Finv (z : R × R) : F (Finv z) = z := by simp [F, Finv]

theorem F_swap (z : R × R) : F z.swap = (Finv z).swap := rfl

theorem F_swap_F (z : R × R) : F (F z).swap = z.swap := by rw [F_swap, Finv_F]

theorem iterate_F_swap (n : ℕ) (z : R × R) : F^[n] z.swap = (Finv^[n] z).swap := by
  induction n generalizing z with
  --> ⊢ F^[0] z.swap = (Finv^[0] z).swap
  | zero => rfl
  --> ih : ∀ (z : R × R), F^[n] z.swap = (Finv^[n] z).swap  ⊢ F^[n + 1] z.swap = (Finv^[n + 1] z).swap
  | succ n ih => simp only [Function.iterate_succ_apply, F_swap, ih]

theorem F_injective : Function.Injective (F : R × R → R × R) :=
  Function.LeftInverse.injective Finv_F

end

theorem iterate_F_ofReal (n : ℕ) (z : ℝ × ℝ) :
    F^[n] ((z.1 : ℂ), (z.2 : ℂ)) = (((F^[n] z).1 : ℂ), ((F^[n] z).2 : ℂ)) := by
  induction n with
  --> ⊢ F^[0] (↑z.1, ↑z.2) = (↑(F^[0] z).1, ↑(F^[0] z).2)
  | zero => rfl
  --> ih : F^[n] (↑z.1, ↑z.2) = (↑(F^[n] z).1, ↑(F^[n] z).2)
  --> ⊢ F^[n + 1] (↑z.1, ↑z.2) = (↑(F^[n + 1] z).1, ↑(F^[n + 1] z).2)
  | succ n ih => simp [Function.iterate_succ_apply', ih, F]

@[fun_prop] theorem continuous_F : Continuous (F : ℝ × ℝ → ℝ × ℝ) := by unfold F; /-> ⊢ Continuous fun z => (z.2, z.2 ^ 2 + 24 / 25 - z.1) -/ fun_prop

@[fun_prop] theorem continuous_Finv : Continuous (Finv : ℝ × ℝ → ℝ × ℝ) := by unfold Finv; /-> ⊢ Continuous fun z => (z.1 ^ 2 + 24 / 25 - z.2, z.1) -/ fun_prop

@[fun_prop] theorem differentiable_F : Differentiable ℂ (F : ℂ × ℂ → ℂ × ℂ) := by unfold F; /-> ⊢ Differentiable ℂ fun z => (z.2, z.2 ^ 2 + 24 / 25 - z.1) -/ fun_prop

/-- `F` as a homeomorphism. -/
noncomputable def Fh : ℝ × ℝ ≃ₜ ℝ × ℝ where
  toFun := F
  invFun := Finv
  left_inv := Finv_F
  right_inv := F_Finv
  continuous_toFun := continuous_F
  continuous_invFun := continuous_Finv

theorem measurePreserving_F : MeasurePreserving (F : ℝ × ℝ → ℝ × ℝ) := by
  have h : MeasurePreserving (fun z : ℝ × ℝ => (id z.1, z.1 ^ 2 + 24 / 25 - z.2)) :=
    (MeasurePreserving.id volume).skew_product (g := fun a b : ℝ => a ^ 2 + 24 / 25 - b)
      (by fun_prop) (.of_forall fun a => (Measure.measurePreserving_sub_left volume _).map_eq)
  exact h.comp Measure.measurePreserving_swap

theorem measurePreserving_Finv : MeasurePreserving (Finv : ℝ × ℝ → ℝ × ℝ) :=
  MeasurePreserving.symm Fh.toMeasurableEquiv measurePreserving_F

theorem volume_preimage_F (n : ℕ) (A : Set (ℝ × ℝ)) : volume (F^[n] ⁻¹' A) = volume A := by
  induction n with
  --> ⊢ volume (F^[0] ⁻¹' A) = volume A
  | zero => rfl
  | succ n ih =>
    --> ih : volume (F^[n] ⁻¹' A) = volume A  ⊢ volume (F^[n + 1] ⁻¹' A) = volume A
    rw [← ih, Function.iterate_succ, preimage_comp]
    --> ⊢ volume (F ⁻¹' F^[n] ⁻¹' A) = volume (F^[n] ⁻¹' A)
    exact MeasurePreserving.measure_preimage_equiv (f := Fh.toMeasurableEquiv) measurePreserving_F _

theorem volume_preimage_Finv (n : ℕ) (A : Set (ℝ × ℝ)) : volume (Finv^[n] ⁻¹' A) = volume A := by
  rw [← volume_preimage_F n, ← preimage_comp, (Function.LeftInverse.iterate Finv_F n).comp_eq_id]
  --> ⊢ volume (id ⁻¹' A) = volume A
  rfl

theorem swap_mem_K {z : ℝ × ℝ} : z.swap ∈ K ↔ z ∈ K := by simp [K, and_comm]

theorem F_mem_K {z : ℝ × ℝ} : F z ∈ K ↔ z ∈ K := by
  have key : ∀ z ∈ K, F z ∈ K := fun z h n => ⟨(h (n + 1)).1, by
    --> h : z ∈ K;  n : ℕ  ⊢ (F^[n] (F z).swap).2 ≤ 6 / 5
    cases n with
    --> ⊢ (F^[0] (F z).swap).2 ≤ 6 / 5
    | zero => exact (h 0).1
    --> ⊢ (F^[n + 1] (F z).swap).2 ≤ 6 / 5
    | succ n => rw [Function.iterate_succ_apply, F_swap_F]; /-> ⊢ (F^[n] z.swap).2 ≤ 6 / 5 -/ exact (h n).2⟩
  refine ⟨fun h => ?_, key z⟩
  --> h : F z ∈ K  ⊢ z ∈ K
  rw [← swap_mem_K, ← F_swap_F]
  --> ⊢ F (F z).swap ∈ K
  exact key _ (swap_mem_K.2 h)

theorem iterate_mem_K {z : ℝ × ℝ} (n : ℕ) : F^[n] z ∈ K ↔ z ∈ K := by
  induction n with
  --> ⊢ F^[0] z ∈ K ↔ z ∈ K
  | zero => rfl
  --> ih : F^[n] z ∈ K ↔ z ∈ K  ⊢ F^[n + 1] z ∈ K ↔ z ∈ K
  | succ n ih => rw [Function.iterate_succ_apply', F_mem_K, ih]

theorem K_bounds {z : ℝ × ℝ} (h : z ∈ K) : z.1 ∈ Icc (-6 / 25) (6 / 5) ∧ z.2 ∈ Icc (-6 / 25) (6 / 5) := by
  obtain ⟨h1 : z.2 ≤ _, h2 : z.1 ≤ _⟩ := h 0
  --> h1 : z.2 ≤ 6 / 5;  h2 : z.1 ≤ 6 / 5
  obtain ⟨h3 : z.2 ^ 2 + 24 / 25 - z.1 ≤ _, h4 : z.1 ^ 2 + 24 / 25 - z.2 ≤ _⟩ := h 1
  --> h3 : z.2 ^ 2 + 24 / 25 - z.1 ≤ 6 / 5;  h4 : z.1 ^ 2 + 24 / 25 - z.2 ≤ 6 / 5
  exact ⟨⟨by linarith [sq_nonneg z.2], h2⟩, by linarith [sq_nonneg z.1], h1⟩

theorem isClosed_K : IsClosed K := by
  simp only [K, ofPred_forall]
  --> ⊢ IsClosed (⋂ i, {x | (F^[i] x).2 ≤ 6 / 5 ∧ (F^[i] x.swap).2 ≤ 6 / 5})
  exact isClosed_iInter fun n => (isClosed_le (continuous_F.iterate n).snd continuous_const).inter
    (isClosed_le ((continuous_F.iterate n).comp continuous_swap).snd continuous_const)

theorem isCompact_K : IsCompact K :=
  (isCompact_Icc.prod isCompact_Icc).of_isClosed_subset isClosed_K fun _ => K_bounds

theorem volume_K_ne_top : volume K ≠ ⊤ := isCompact_K.measure_ne_top

/-- The points whose forward orbit is bounded above. -/
def Kplus : Set (ℝ × ℝ) := {z | ∃ R : ℝ, ∀ n : ℕ, (F^[n] z).2 ≤ R}

theorem iterate_mem_Kplus {z : ℝ × ℝ} (h : z ∈ Kplus) (k : ℕ) : F^[k] z ∈ Kplus :=
  h.imp fun R h n => by rw [← Function.iterate_add_apply]; /-> ⊢ (F^[n + k] z).2 ≤ R -/ exact h _

theorem lt_of_mem_Kplus {z : ℝ × ℝ} (h : z ∈ Kplus) (hb : 6 / 5 < z.2) : z.2 < z.1 := by
  by_contra! ha
  --> ha : z.1 ≤ z.2  ⊢ False
  obtain ⟨R, h⟩ := h
  --> R : ℝ;  h : ∀ (n : ℕ), (F^[n] z).2 ≤ R
  have he : 0 < (z.2 - 6 / 5) * (2 / 5) := by linarith
  have key (n : ℕ) : (F^[n] z).1 ≤ (F^[n] z).2 ∧ z.2 + n * ((z.2 - 6 / 5) * (2 / 5)) ≤ (F^[n] z).2 := by
    induction n with
    --> ⊢ (F^[0] z).1 ≤ (F^[0] z).2 ∧ z.2 + ↑0 * ((z.2 - 6 / 5) * (2 / 5)) ≤ (F^[0] z).2
    | zero => simpa using ha
    | succ n ih =>
      --> ih : (F^[n] z).1 ≤ (F^[n] z).2 ∧ z.2 + ↑n * ((z.2 - 6 / 5) * (2 / 5)) ≤ (F^[n] z).2
      --> ⊢ (F^[n + 1] z).1 ≤ (F^[n + 1] z).2 ∧ z.2 + ↑(n + 1) * ((z.2 - 6 / 5) * (2 / 5)) ≤ (F^[n + 1] z).2
      rw [Function.iterate_succ_apply']
      --> ⊢ (F (F^[n] z)).1 ≤ (F (F^[n] z)).2 ∧ z.2 + ↑(n + 1) * ((z.2 - 6 / 5) * (2 / 5)) ≤ (F (F^[n] z)).2
      generalize F^[n] z = w at ih ⊢
      --> w : ℝ × ℝ;  ih : w.1 ≤ w.2 ∧ z.2 + ↑n * ((z.2 - 6 / 5) * (2 / 5)) ≤ w.2
      --> ⊢ (F w).1 ≤ (F w).2 ∧ z.2 + ↑(n + 1) * ((z.2 - 6 / 5) * (2 / 5)) ≤ (F w).2
      have := mul_nonneg n.cast_nonneg he.le
      --> this : 0 ≤ ↑n * ((z.2 - 6 / 5) * (2 / 5))
      simp only [F, Nat.cast_succ]
      --> ⊢ w.2 ≤ w.2 ^ 2 + 24 / 25 - w.1 ∧ z.2 + (↑n + 1) * ((z.2 - 6 / 5) * (2 / 5)) ≤ w.2 ^ 2 + 24 / 25 - w.1
      constructor <;> linarith [sq_nonneg (w.2 - 6 / 5), ih.1, ih.2]
  obtain ⟨n, hn⟩ := exists_nat_gt (R / ((z.2 - 6 / 5) * (2 / 5)))
  --> n : ℕ;  hn : R / ((z.2 - 6 / 5) * (2 / 5)) < ↑n
  rw [div_lt_iff₀ he] at hn
  --> hn : R < ↑n * ((z.2 - 6 / 5) * (2 / 5))
  linarith [(key n).2, h n]

theorem subset_K {A : Set (ℝ × ℝ)} (hF : MapsTo F A A) (hG : MapsTo Finv A A) {R : ℝ}
    (hR : ∀ z ∈ A, z.2 ≤ R) : A ⊆ K := by
  have key (z) (hz : z ∈ A) : z.2 ≤ 6 / 5 := by
    by_contra! h
    --> h : 6 / 5 < z.2  ⊢ False
    have h1 := lt_of_mem_Kplus ⟨R, fun n => hR _ (hF.iterate n hz)⟩ h
    --> h1 : z.2 < z.1
    refine h1.not_gt (lt_of_mem_Kplus (z := z.swap) ⟨R, fun n => ?_⟩ (h.trans h1))
    --> n : ℕ  ⊢ (F^[n] z.swap).2 ≤ R
    rw [iterate_F_swap]
    --> ⊢ (Finv^[n] z).swap.2 ≤ R
    exact hR (Finv _) (hG (hG.iterate n hz))
  refine fun z hz n => ⟨key _ (hF.iterate n hz), ?_⟩
  --> z : ℝ × ℝ;  hz : z ∈ A;  n : ℕ  ⊢ (F^[n] z.swap).2 ≤ 6 / 5
  rw [iterate_F_swap]
  --> ⊢ (Finv^[n] z).swap.2 ≤ 6 / 5
  exact key (Finv _) (hG (hG.iterate n hz))

theorem volume_Kplus_le : volume Kplus ≤ volume K := by
  let B : Set (ℝ × ℝ) := {z | ∀ n : ℕ, (F^[n] z).1 ≤ 2}
  have hB : MapsTo F B B := fun z h n => h (n + 1)
  have hc : IsClosed B := by
    simp only [B, ofPred_forall]
    --> ⊢ IsClosed (⋂ i, {x | (F^[i] x).1 ≤ 2})
    exact isClosed_iInter fun n => isClosed_le (continuous_F.iterate n).fst continuous_const
  have hfin : IsCompact B := by
    refine (isCompact_Icc (a := ((-2, -2) : ℝ × ℝ)) (b := (2, 2))).of_isClosed_subset hc fun z h => ?_
    --> z : ℝ × ℝ;  h : z ∈ B  ⊢ z ∈ Icc (-2, -2) (2, 2)
    have h2 : z.2 ^ 2 + 24 / 25 - z.1 ≤ 2 := h 2
    have h3 : (F z).2 ^ 2 + 24 / 25 - z.2 ≤ 2 := h 3
    exact ⟨⟨by linarith [sq_nonneg z.2], by linarith [sq_nonneg (F z).2]⟩, h 0, h 1⟩
  have h1 : Kplus ⊆ ⋃ n, F^[n] ⁻¹' B := fun z hz => by
    --> z : ℝ × ℝ;  hz : z ∈ Kplus  ⊢ z ∈ ⋃ n, F^[n] ⁻¹' B
    have key (n : ℕ) : (F^[n] z).1 ≤ 2 ∨ (F^[n] z).1 ≤ z.1 - n / 2 := by
      induction n with
      --> ⊢ (F^[0] z).1 ≤ 2 ∨ (F^[0] z).1 ≤ z.1 - ↑0 / 2
      | zero => simp
      | succ n ih =>
        --> ih : (F^[n] z).1 ≤ 2 ∨ (F^[n] z).1 ≤ z.1 - ↑n / 2
        --> ⊢ (F^[n + 1] z).1 ≤ 2 ∨ (F^[n + 1] z).1 ≤ z.1 - ↑(n + 1) / 2
        have h := lt_of_mem_Kplus (iterate_mem_Kplus hz (n + 1))
        --> h : 6 / 5 < (F^[n + 1] z).2 → (F^[n + 1] z).2 < (F^[n + 1] z).1
        rw [Function.iterate_succ_apply'] at h ⊢
        --> h : 6 / 5 < (F (F^[n] z)).2 → (F (F^[n] z)).2 < (F (F^[n] z)).1
        --> ⊢ (F (F^[n] z)).1 ≤ 2 ∨ (F (F^[n] z)).1 ≤ z.1 - ↑(n + 1) / 2
        generalize F^[n] z = w at ih h ⊢
        --> w : ℝ × ℝ;  ih : w.1 ≤ 2 ∨ w.1 ≤ z.1 - ↑n / 2;  h : 6 / 5 < (F w).2 → (F w).2 < (F w).1
        --> ⊢ (F w).1 ≤ 2 ∨ (F w).1 ≤ z.1 - ↑(n + 1) / 2
        simp only [F, Nat.cast_succ] at h ⊢
        --> h : 6 / 5 < w.2 ^ 2 + 24 / 25 - w.1 → w.2 ^ 2 + 24 / 25 - w.1 < w.2
        --> ⊢ w.2 ≤ 2 ∨ w.2 ≤ z.1 - (↑n + 1) / 2
        refine (le_or_gt w.2 2).imp_right fun h2 => ?_
        --> h2 : 2 < w.2  ⊢ w.2 ≤ z.1 - (↑n + 1) / 2
        have : w.2 ^ 2 + 24 / 25 - w.1 < w.2 := by
          by_contra! h3
          --> h3 : w.2 ≤ w.2 ^ 2 + 24 / 25 - w.1  ⊢ False
          linarith [h (by linarith)]
        rcases ih with ih | ih <;> linarith [sq_nonneg (w.2 - 2)]
    obtain ⟨n, hn⟩ := exists_nat_gt (2 * z.1)
    --> n : ℕ;  hn : 2 * z.1 < ↑n
    refine mem_iUnion.2 ⟨n, fun k => ?_⟩
    --> k : ℕ  ⊢ (F^[k] (F^[n] z)).1 ≤ 2
    rw [← Function.iterate_add_apply]
    --> ⊢ (F^[k + n] z).1 ≤ 2
    refine (key (k + n)).elim id fun h => ?_
    --> h : (F^[k + n] z).1 ≤ z.1 - ↑(k + n) / 2
    push_cast at h
    --> h : (F^[k + n] z).1 ≤ z.1 - (↑k + ↑n) / 2
    linarith [k.cast_nonneg (α := ℝ)]
  have mono : Monotone fun n => F^[n] ⁻¹' B := monotone_nat_of_le_succ fun n z hz => by
    --> n : ℕ;  z : ℝ × ℝ;  hz : z ∈ F^[n] ⁻¹' B  ⊢ z ∈ F^[n + 1] ⁻¹' B
    rw [mem_preimage, Function.iterate_succ_apply']
    --> ⊢ F (F^[n] z) ∈ B
    exact hB hz
  have anti : Antitone fun n => Finv^[n] ⁻¹' B := antitone_nat_of_succ_le fun n z hz => by
    --> n : ℕ;  z : ℝ × ℝ;  hz : z ∈ Finv^[n + 1] ⁻¹' B  ⊢ z ∈ Finv^[n] ⁻¹' B
    rw [mem_preimage, Function.iterate_succ_apply'] at hz
    --> hz : Finv (Finv^[n] z) ∈ B
    simpa using hB hz
  have h2 : ⋂ n, Finv^[n] ⁻¹' B ⊆ K := by
    refine subset_K (R := 2) (fun z hz => mem_iInter.2 fun n => anti n.le_succ ?_)
      (fun z hz => mem_iInter.2 fun n => mem_iInter.1 hz (n + 1)) fun z hz => mem_iInter.1 hz 0 1
    --> z : ℝ × ℝ;  hz : z ∈ ⋂ n, Finv^[n] ⁻¹' B;  n : ℕ  ⊢ F z ∈ (fun n => Finv^[n] ⁻¹' B) n.succ
    simpa using mem_iInter.1 hz n
  refine (measure_mono h1).trans (le_trans ?_ (measure_mono h2))
  --> ⊢ volume (⋃ n, F^[n] ⁻¹' B) ≤ volume (⋂ n, Finv^[n] ⁻¹' B)
  rw [mono.measure_iUnion, anti.measure_iInter
    (fun n => (hc.preimage (continuous_Finv.iterate n)).nullMeasurableSet) ⟨0, hfin.measure_ne_top⟩]
  --> ⊢ ⨆ i, volume (F^[i] ⁻¹' B) ≤ ⨅ i, volume (Finv^[i] ⁻¹' B)
  simp only [volume_preimage_F, volume_preimage_Finv, ciSup_const, ciInf_const, le_refl]

/-- A forward invariant set that is bounded above is no larger than `K`. -/
theorem volume_le_K {A : Set (ℝ × ℝ)} (hF : MapsTo F A A) {R : ℝ} (hR : ∀ z ∈ A, z.2 ≤ R) :
    volume A ≤ volume K :=
  (measure_mono (t := Kplus) fun _ hz => ⟨R, fun n => hR _ (hF.iterate n hz)⟩).trans volume_Kplus_le

theorem value_eq : value = 25 / 4 * volume.real K := by
  let L := Matrix.toLin (Module.Basis.finTwoProd ℝ) (Module.Basis.finTwoProd ℝ) !![2 / 5, -(2 / 5); 2 / 5, 0]
  let e (z : ℝ × ℝ) : ℝ × ℝ := L z + (4 / 5, 4 / 5)
  have he (z : ℝ × ℝ) : e z = (2 / 5 * (z.1 - z.2) + 4 / 5, 2 / 5 * z.1 + 4 / 5) := by
    simp [e, L, Matrix.toLin_finTwoProd_apply]; /-> ⊢ 2 / 5 * z.1 + -(2 / 5 * z.2) = 2 / 5 * (z.1 - z.2) -/ ring
  have hd : LinearMap.det L = 4 / 25 := by norm_num [L, LinearMap.det_toLin]
  have hv (A : Set (ℝ × ℝ)) : volume (e ⁻¹' A) = ENNReal.ofReal (25 / 4) * volume A := by
    change volume (L ⁻¹' ((· + (4 / 5, 4 / 5)) ⁻¹' A)) = _
    --> ⊢ volume (⇑L ⁻¹' (fun x => x + (4 / 5, 4 / 5)) ⁻¹' A) = ENNReal.ofReal (25 / 4) * volume A
    rw [Measure.addHaar_preimage_linearMap _ (by norm_num [hd]), measure_preimage_add_right, hd]
    --> ⊢ ENNReal.ofReal |(4 / 25)⁻¹| * volume A = ENNReal.ofReal (25 / 4) * volume A
    norm_num
  have hs : Function.Semiconj e Problem.kick F := fun z => by
    --> z : ℝ × ℝ  ⊢ e (Problem.kick z) = F (e z)
    simp only [he, F, Problem.kick, Prod.mk.injEq]
    --> ⊢ 2 / 5 * (z.1 + (z.2 - 2 / 5 * (z.1 - z.1 ^ 2)) - (z.2 - 2 / 5 * (z.1 - z.1 ^ 2))) + 4 / 5 = 2 / 5 * z.1 + 4 / 5 ∧ 2 / 5 * (z.1 + (z.2 - 2 / 5 * (z.1 - z.1 ^ 2))) + 4 / 5 = (2 / 5 * z.1 + 4 / 5) ^ 2 + 24 / 25 - (2 / 5 * (z.1 - z.2) + 4 / 5)
    constructor <;> ring
  have h1 : Problem.trapped ⊆ e ⁻¹' Kplus := fun z ⟨R, h⟩ => ⟨2 / 5 * R + 4 / 5, fun n => by
    --> z : ℝ × ℝ;  x✝ : z ∈ Problem.trapped;  R : ℝ;  h : ∀ (n : ℕ), ‖Problem.kick^[n] z‖ ≤ R;  n : ℕ
    --> ⊢ (F^[n] (e z)).2 ≤ 2 / 5 * R + 4 / 5
    rw [← hs.iterate_right n, he]
    --> ⊢ (2 / 5 * ((Problem.kick^[n] z).1 - (Problem.kick^[n] z).2) + 4 / 5, 2 / 5 * (Problem.kick^[n] z).1 + 4 / 5).2 ≤ 2 / 5 * R + 4 / 5
    linarith [(Real.le_norm_self _).trans ((norm_fst_le _).trans (h n))]⟩
  have h2 : e ⁻¹' K ⊆ Problem.trapped := fun z hz => ⟨10, fun n => by
    --> z : ℝ × ℝ;  hz : z ∈ e ⁻¹' K;  n : ℕ  ⊢ ‖Problem.kick^[n] z‖ ≤ 10
    have := K_bounds ((iterate_mem_K n).2 hz)
    --> this : (F^[n] (e z)).1 ∈ Icc (-6 / 25) (6 / 5) ∧ (F^[n] (e z)).2 ∈ Icc (-6 / 25) (6 / 5)
    rw [← hs.iterate_right n, he] at this
    --> this : (2 / 5 * ((Problem.kick^[n] z).1 - (Problem.kick^[n] z).2) + 4 / 5, 2 / 5 * (Problem.kick^[n] z).1 + 4 / 5).1 ∈ Icc (-6 / 25) (6 / 5) ∧ (2 / 5 * ((Problem.kick^[n] z).1 - (Problem.kick^[n] z).2) + 4 / 5, 2 / 5 * (Problem.kick^[n] z).1 + 4 / 5).2 ∈ Icc (-6 / 25) (6 / 5)
    obtain ⟨⟨a, b⟩, c, d⟩ := this
    --> a : -6 / 25 ≤ (2 / 5 * ((Problem.kick^[n] z).1 - (Problem.kick^[n] z).2) + 4 / 5, 2 / 5 * (Problem.kick^[n] z).1 + 4 / 5).1
    --> b : (2 / 5 * ((Problem.kick^[n] z).1 - (Problem.kick^[n] z).2) + 4 / 5, 2 / 5 * (Problem.kick^[n] z).1 + 4 / 5).1 ≤ 6 / 5
    --> c : -6 / 25 ≤ (2 / 5 * ((Problem.kick^[n] z).1 - (Problem.kick^[n] z).2) + 4 / 5, 2 / 5 * (Problem.kick^[n] z).1 + 4 / 5).2
    --> d : (2 / 5 * ((Problem.kick^[n] z).1 - (Problem.kick^[n] z).2) + 4 / 5, 2 / 5 * (Problem.kick^[n] z).1 + 4 / 5).2 ≤ 6 / 5
    simp only [Prod.norm_def, max_le_iff, Real.norm_eq_abs, abs_le] at *
    --> a : -6 / 25 ≤ 2 / 5 * ((Problem.kick^[n] z).1 - (Problem.kick^[n] z).2) + 4 / 5
    --> b : 2 / 5 * ((Problem.kick^[n] z).1 - (Problem.kick^[n] z).2) + 4 / 5 ≤ 6 / 5
    --> c : -6 / 25 ≤ 2 / 5 * (Problem.kick^[n] z).1 + 4 / 5
    --> d : 2 / 5 * (Problem.kick^[n] z).1 + 4 / 5 ≤ 6 / 5
    --> ⊢ (-10 ≤ (Problem.kick^[n] z).1 ∧ (Problem.kick^[n] z).1 ≤ 10) ∧ -10 ≤ (Problem.kick^[n] z).2 ∧ (Problem.kick^[n] z).2 ≤ 10
    refine ⟨⟨?_, ?_⟩, ?_, ?_⟩ <;> linarith⟩
  have : volume Problem.trapped = ENNReal.ofReal (25 / 4) * volume K :=
    le_antisymm ((measure_mono h1).trans (by rw [hv]; /-> ⊢ ENNReal.ofReal (25 / 4) * volume Kplus ≤ ENNReal.ofReal (25 / 4) * volume K -/ exact mul_le_mul_right volume_Kplus_le _))
      (hv K ▸ measure_mono h2)
  rw [value, this, ENNReal.toReal_mul, ENNReal.toReal_ofReal (by norm_num)]
  --> ⊢ 25 / 4 * (volume K).toReal = 25 / 4 * volume.real K
  rfl

end Hn

end

section -- L.Golden


/-! The golden rotation number and its small divisors. -/

namespace Hn.L
open Real Finset

/-- `-0.618…` -/
noncomputable def gm : ℝ := (1 - √5) / 2

theorem gm_sq : gm ^ 2 = gm + 1 := goldenConj_sq
theorem gm_irr : Irrational gm := goldenConj_irrational
theorem gm_neg : gm < 0 := goldenConj_neg
theorem gm_lt : gm < -0.61803398874989 := by nlinarith [gm_sq, gm_neg]
theorem gm_gt : -0.6180339887499 < gm := by nlinarith [gm_sq, gm_neg]

/-- `S` bounds the inverse of the difference operator when the strip shrinks by `δ`. -/
structure SD (δ S : ℝ) : Prop where
  pos : 0 < δ
  nn : 0 ≤ S
  le : ∀ N, ∑ k ∈ range N, (exp (-(2 * π * (k + 1) * δ)) / |sin (π * ((k + 1) * gm))|) ^ 2 ≤ S ^ 2

theorem abs_sin_round (x : ℝ) : |sin (π * x)| = sin (π * |x - round x|) := by
  have h : |sin (π * x)| = |sin (π * (x - round x))| := by
    rw [mul_sub, mul_comm π (round x : ℝ), sin_sub_int_mul_pi]; /-> ⊢ |sin (π * x)| = |(-1) ^ round x * sin (π * x)| -/ simp
  rw [h, abs_sin_eq_sin_abs_of_abs_le_pi] <;> rw [abs_mul, abs_of_pos pi_pos]
  --> ⊢ π * |x - ↑(round x)| ≤ π
  nlinarith [abs_sub_round x, pi_pos]

theorem sin_gm (k : ℕ) : 1 ≤ 5 / 4 * ((k + 1) * (k + 2)) * |sin (π * ((k + 1) * gm))| ^ 2 := by
  rw [abs_sin_round]
  --> ⊢ 1 ≤ 5 / 4 * ((↑k + 1) * (↑k + 2)) * sin (π * |(↑k + 1) * gm - ↑(round ((↑k + 1) * gm))|) ^ 2
  have h1 := abs_sub_round ((k + 1) * gm)
  --> h1 : |(↑k + 1) * gm - ↑(round ((↑k + 1) * gm))| ≤ 1 / 2
  generalize round ((k + 1) * gm) = p at *
  --> p : ℤ;  h1 : |(↑k + 1) * gm - ↑p| ≤ 1 / 2
  --> ⊢ 1 ≤ 5 / 4 * ((↑k + 1) * (↑k + 2)) * sin (π * |(↑k + 1) * gm - ↑p|) ^ 2
  have h2 : ((p ^ 2 - p * (k + 1) - (k + 1) ^ 2 : ℤ) : ℝ) =
      ((k + 1) * gm - p) * ((k + 1) * gm - p + (k + 1) * (1 - 2 * gm)) := by
    push_cast; /-> ⊢ ↑p ^ 2 - ↑p * (↑k + 1) - (↑k + 1) ^ 2 = ((↑k + 1) * gm - ↑p) * ((↑k + 1) * gm - ↑p + (↑k + 1) * (1 - 2 * gm)) -/ linear_combination (k + 1) ^ 2 * gm_sq
  have irr := (gm_irr.natCast_mul k.succ_ne_zero).ne_int
  --> irr : ∀ (m : ℤ), ↑k.succ * gm ≠ ↑m
  have h3 : (1 : ℝ) ≤ |((p ^ 2 - p * (k + 1) - (k + 1) ^ 2 : ℤ) : ℝ)| := by
    rw [← Int.cast_abs]
    --> ⊢ 1 ≤ ↑|p ^ 2 - p * (↑k + 1) - (↑k + 1) ^ 2|
    refine Int.cast_one_le_of_pos (abs_pos.2 ((Int.cast_ne_zero (α := ℝ)).1 ?_))
    --> ⊢ ↑(p ^ 2 - p * (↑k + 1) - (↑k + 1) ^ 2) ≠ 0
    rw [h2]
    --> ⊢ ((↑k + 1) * gm - ↑p) * ((↑k + 1) * gm - ↑p + (↑k + 1) * (1 - 2 * gm)) ≠ 0
    exact mul_ne_zero (fun h => irr p (by push_cast; linarith)) fun h => irr (k + 1 - p) (by push_cast; /-> h : (↑k + 1) * gm - ↑p + (↑k + 1) * (1 - 2 * gm) = 0  ⊢ (↑k + 1) * gm = ↑k + 1 - ↑p -/ linarith)
  have h4 : |1 - 2 * gm| = √5 := by rw [← abs_of_nonneg (sqrt_nonneg 5), gm]; congr 1; /-> ⊢ 1 - 2 * ((1 - √5) / 2) = √5 -/ ring
  grw [h2, abs_mul, abs_add_le, abs_mul, h4, abs_of_pos (k.cast_add_one_pos (α := ℝ))] at h3
  --> h3 : 1 ≤ |(↑k + 1) * gm - ↑p| * (|(↑k + 1) * gm - ↑p| + (↑k + 1) * √5)
  have h0 := abs_nonneg ((k + 1) * gm - p)
  --> h0 : 0 ≤ |(↑k + 1) * gm - ↑p|
  generalize |(k + 1) * gm - p| = d at *
  --> d : ℝ;  h1 : d ≤ 1 / 2;  h3 : 1 ≤ d * (d + (↑k + 1) * √5);  h0 : 0 ≤ d
  --> ⊢ 1 ≤ 5 / 4 * ((↑k + 1) * (↑k + 2)) * sin (π * d) ^ 2
  have h5 : 2 * d ≤ sin (π * d) :=
    le_trans (by field_simp; rfl) (mul_le_sin (by positivity) (by nlinarith [pi_pos]))
  nth_grw 2 [h1] at h3
  --> h3 : 1 ≤ d * (1 / 2 + (↑k + 1) * √5)
  grw [← h5]
  --> ⊢ 1 ≤ 5 / 4 * ((↑k + 1) * (↑k + 2)) * (2 * d) ^ 2
  refine (one_le_pow₀ h3 (n := 2)).trans ?_
  --> ⊢ (d * (1 / 2 + (↑k + 1) * √5)) ^ 2 ≤ 5 / 4 * ((↑k + 1) * (↑k + 2)) * (2 * d) ^ 2
  have h6 : √5 ^ 2 = 5 := by simp
  have h7 : √5 ≤ 3 := by nlinarith
  have : (1 / 2 + (k + 1) * √5) ^ 2 ≤ 5 * ((k + 1) * (k + 2)) := by
    linear_combination (k + 1) ^ 2 * h6 + (k + 1) * h7 + 2 * k.cast_nonneg (α := ℝ)
  linear_combination d ^ 2 * this

def sinLo (k : ℕ) : ℚ :=
  let x : ℚ := (k + 1) * -0.618034
  let y := 3.14 * max 0 (|x - round x| - (k + 1) * 1e-6)
  y - y ^ 3 / 6

theorem sinLo_le (k : ℕ) : sinLo k ≤ |sin (π * ((k + 1) * gm))| := by
  rw [abs_sin_round, sinLo]
  --> ⊢ ↑(3.14 * max 0 (|(↑k + 1) * -0.618034 - ↑(round ((↑k + 1) * -0.618034))| - (↑k + 1) * 1e-6) - (3.14 * max 0 (|(↑k + 1) * -0.618034 - ↑(round ((↑k + 1) * -0.618034))| - (↑k + 1) * 1e-6)) ^ 3 / 6) ≤ sin (π * |(↑k + 1) * gm - ↑(round ((↑k + 1) * gm))|)
  push_cast [← Rat.round_cast (α := ℝ)]
  --> ⊢ 3.14 * max 0 (|(↑k + 1) * -0.618034 - ↑(round ((↑k + 1) * -0.618034))| - (↑k + 1) * 1e-6) - (3.14 * max 0 (|(↑k + 1) * -0.618034 - ↑(round ((↑k + 1) * -0.618034))| - (↑k + 1) * 1e-6)) ^ 3 / 6 ≤ sin (π * |(↑k + 1) * gm - ↑(round ((↑k + 1) * gm))|)
  refine (sin_ge_sub_cube (by positivity)).trans (sin_le_sin_of_le_of_le_pi_div_two
    ((neg_nonpos.2 (by positivity)).trans (by positivity))
    (by nlinarith [abs_sub_round ((k + 1) * gm), pi_pos]) ?_)
  --> ⊢ 3.14 * max 0 (|(↑k + 1) * -0.618034 - ↑(round ((↑k + 1) * -0.618034))| - (↑k + 1) * 1e-6) ≤ π * |(↑k + 1) * gm - ↑(round ((↑k + 1) * gm))|
  gcongr
  --> ⊢ 3.14 ≤ π
  · exact pi_gt_d2.le
  --> ⊢ max 0 (|(↑k + 1) * -0.618034 - ↑(round ((↑k + 1) * -0.618034))| - (↑k + 1) * 1e-6) ≤ |(↑k + 1) * gm - ↑(round ((↑k + 1) * gm))|
  refine max_le (abs_nonneg _) ?_
  --> ⊢ … - (↑k + 1) * 1e-6 ≤ …
  have : |-0.618034 - gm| ≤ 1e-6 := abs_le.2 ⟨by linarith [gm_lt], by linarith [gm_gt]⟩
  grw [round_le _ (round ((k + 1) * gm)), abs_sub_le _ ((k + 1) * gm), ← mul_sub, abs_mul, this,
    abs_of_pos (k.cast_add_one_pos (α := ℝ))]
  --> ⊢ (↑k + 1) * 1e-6 + … - (↑k + 1) * 1e-6 ≤ |(↑k + 1) * gm - ↑(round ((↑k + 1) * gm))|
  linarith

theorem sd_of {δ x S : ℝ} {K : ℕ} (hK : K ≤ 33) (hδ : 0 < δ) (hS : 0 ≤ S) (hx : exp (-(4 * π * δ)) ≤ x) (h1 : x < 1)
    (h : 5 / 2 * x / (1 - x) ^ 3 - ∑ k ∈ range K,
      x ^ (k + 1) * (5 / 4 * ((k + 1) * (k + 2)) - (sinLo k : ℝ)⁻¹ ^ 2) ≤ S ^ 2) : SD δ S := by
  refine ⟨hδ, hS, fun N => le_trans ?_ h⟩
  --> N : ℕ
  --> ⊢ ∑ k ∈ range N, (rexp (-(2 * π * (↑k + 1) * δ)) / |sin (π * ((↑k + 1) * gm))|) ^ 2 ≤ 5 / 2 * x / (1 - x) ^ 3 - ∑ k ∈ range K, x ^ (k + 1) * (5 / 4 * ((↑k + 1) * (↑k + 2)) - (↑(sinLo k))⁻¹ ^ 2)
  have h0 := (exp_pos _).trans_le hx
  --> h0 : 0 < x
  have hs := sum_le_hasSum (range (K + N)) (fun _ _ => by positivity)
    ((hasSum_choose_mul_geometric_of_norm_lt_one 2 (r := x) (by rwa [norm_of_nonneg h0.le])).mul_left (5 / 2 * x))
  --> hs : ∑ i ∈ range (K + N), 5 / 2 * x * (↑((i + 2).choose 2) * x ^ i) ≤ 5 / 2 * x * (1 / (1 - x) ^ (2 + 1))
  have he (k : ℕ) (s : ℝ) : (exp (-(2 * π * (k + 1) * δ)) / s) ^ 2 ≤ x ^ (k + 1) * s⁻¹ ^ 2 := by
    grw [← hx, div_eq_mul_inv, mul_pow, ← exp_nat_mul, ← exp_nat_mul]
    --> ⊢ rexp (↑2 * -(2 * π * (↑k + 1) * δ)) * s⁻¹ ^ 2 ≤ rexp (↑(k + 1) * -(4 * π * δ)) * s⁻¹ ^ 2
    push_cast; ring_nf; /-> ⊢ rexp (-(π * ↑k * δ * 4) - π * δ * 4) * s⁻¹ ^ 2 ≤ rexp (-(π * ↑k * δ * 4) - π * δ * 4) * s⁻¹ ^ 2 -/ rfl
  have hc (k : ℕ) : 5 / 2 * x * ((k + 2).choose 2 * x ^ k) = x ^ (k + 1) * (5 / 4 * ((k + 1) * (k + 2))) := by
    rw [Nat.cast_choose_two]; push_cast; /-> ⊢ 5 / 2 * x * ((↑k + 2) * (↑k + 2 - 1) / 2 * x ^ k) = x ^ (k + 1) * (5 / 4 * ((↑k + 1) * (↑k + 2))) -/ ring
  simp only [hc, mul_one_div] at hs
  --> hs : ∑ x_1 ∈ range (K + N), x ^ (x_1 + 1) * (5 / 4 * ((↑x_1 + 1) * (↑x_1 + 2))) ≤ 5 / 2 * x / (1 - x) ^ (2 + 1)
  refine (sum_le_sum_of_subset_of_nonneg (range_mono (N.le_add_left K)) fun _ _ _ => sq_nonneg _).trans ?_
  --> ⊢ ∑ i ∈ range (K + N), (rexp (-(2 * π * (↑i + 1) * δ)) / |sin (π * ((↑i + 1) * gm))|) ^ 2 ≤ …
  grw [← hs, sum_range_add, sum_range_add, add_sub_right_comm, ← sum_sub_distrib]
  --> ⊢ ∑ x ∈ range K, (rexp (-(2 * π * (↑x + 1) * δ)) / |sin (π * ((↑x + 1) * gm))|) ^ 2 + ∑ x ∈ range N, (rexp (-(2 * π * (↑(K + x) + 1) * δ)) / |sin (π * ((↑(K + x) + 1) * gm))|) ^ 2 ≤ ∑ x_1 ∈ range K, (x ^ (x_1 + 1) * (5 / 4 * ((↑x_1 + 1) * (↑x_1 + 2))) - x ^ (x_1 + 1) * (5 / 4 * ((↑x_1 + 1) * (↑x_1 + 2)) - (↑(sinLo x_1))⁻¹ ^ 2)) + ∑ x_1 ∈ range N, x ^ (K + x_1 + 1) * (5 / 4 * ((↑(K + x_1) + 1) * (↑(K + x_1) + 2)))
  gcongr with k hk k <;> grw [he]
  --> k : ℕ;  hk : k ∈ range K
  --> ⊢ x ^ (k + 1) * |sin (π * ((↑k + 1) * gm))|⁻¹ ^ 2 ≤ x ^ (k + 1) * (5 / 4 * ((↑k + 1) * (↑k + 2))) - x ^ (k + 1) * (5 / 4 * ((↑k + 1) * (↑k + 2)) - (↑(sinLo k))⁻¹ ^ 2)
  · have : (0 : ℝ) < sinLo k := Rat.cast_pos.2 ((by decide +kernel : ∀ k < 33, 0 < sinLo k) k (by grind))
    grw [← sinLo_le]
    --> ⊢ x ^ (k + 1) * (↑(sinLo k))⁻¹ ^ 2 ≤ …
    linarith
  --> k : ℕ;  a✝ : k ∈ range N
  --> ⊢ x ^ (K + k + 1) * |sin (π * ((↑(K + k) + 1) * gm))|⁻¹ ^ 2 ≤ x ^ (K + k + 1) * (5 / 4 * ((↑(K + k) + 1) * (↑(K + k) + 2)))
  · gcongr
    --> ⊢ |sin (π * ((↑(K + k) + 1) * gm))|⁻¹ ^ 2 ≤ 5 / 4 * ((↑(K + k) + 1) * (↑(K + k) + 2))
    rw [inv_pow, ← one_div]
    --> ⊢ 1 / |sin (π * ((↑(K + k) + 1) * gm))| ^ 2 ≤ 5 / 4 * ((↑(K + k) + 1) * (↑(K + k) + 2))
    exact div_le_of_le_mul₀ (by positivity) (by positivity) (sin_gm _)

def SDq (δ x S : ℚ) : Prop := 0 < δ ∧ 0 ≤ S ∧ ((1 + 12.56 * δ / 256) ^ 256)⁻¹ ≤ x ∧ x < 1 ∧
  5 / 2 * x / (1 - x) ^ 3 - ∑ k ∈ range 33, x ^ (k + 1) * (5 / 4 * ((k + 1) * (k + 2)) - (sinLo k)⁻¹ ^ 2) ≤ S ^ 2
deriving Decidable

theorem SDq.sd {δ x S : ℚ} (h : SDq δ x S) : SD δ S := by
  simp only [SDq, ← Rat.cast_le (K := ℝ), ← Rat.cast_lt (K := ℝ)] at h
  --> h : ↑0 < ↑δ ∧ ↑0 ≤ ↑S ∧ ↑((1 + 12.56 * δ / 256) ^ 256)⁻¹ ≤ ↑x ∧ ↑x < ↑1 ∧ ↑(5 / 2 * x / (1 - x) ^ 3 - ∑ k ∈ range 33, x ^ (k + 1) * (5 / 4 * ((↑k + 1) * (↑k + 2)) - (sinLo k)⁻¹ ^ 2)) ≤ ↑(S ^ 2)
  push_cast at h
  --> h : 0 < ↑δ ∧ 0 ≤ ↑S ∧ ((1 + 12.56 * ↑δ / 256) ^ 256)⁻¹ ≤ ↑x ∧ ↑x < 1 ∧ 5 / 2 * ↑x / (1 - ↑x) ^ 3 - ∑ x_1 ∈ range 33, ↑x ^ (x_1 + 1) * (5 / 4 * ((↑x_1 + 1) * (↑x_1 + 2)) - (↑(sinLo x_1))⁻¹ ^ 2) ≤ ↑S ^ 2
  obtain ⟨a, b, c, d, e⟩ := h
  --> a : 0 < ↑δ;  b : 0 ≤ ↑S;  c : ((1 + 12.56 * ↑δ / 256) ^ 256)⁻¹ ≤ ↑x;  d : ↑x < 1
  --> e : 5 / 2 * ↑x / (1 - ↑x) ^ 3 - ∑ x_1 ∈ range 33, ↑x ^ (x_1 + 1) * (5 / 4 * ((↑x_1 + 1) * (↑x_1 + 2)) - (↑(sinLo x_1))⁻¹ ^ 2) ≤ ↑S ^ 2
  refine sd_of le_rfl a b (le_trans ?_ c) d e
  --> ⊢ rexp (-(4 * π * ↑δ)) ≤ ((1 + 12.56 * ↑δ / 256) ^ 256)⁻¹
  rw [exp_neg, add_comm]
  --> ⊢ (rexp (4 * π * ↑δ))⁻¹ ≤ ((12.56 * ↑δ / 256 + 1) ^ 256)⁻¹
  gcongr
  --> ⊢ (12.56 * ↑δ / 256 + 1) ^ 256 ≤ rexp (4 * π * ↑δ)
  grw [add_one_le_exp, ← exp_nat_mul]
  --> ⊢ rexp (↑256 * (12.56 * ↑δ / 256)) ≤ rexp (4 * π * ↑δ)
  gcongr exp ?_
  --> ⊢ ↑256 * (12.56 * ↑δ / 256) ≤ 4 * π * ↑δ
  push_cast
  --> ⊢ 256 * (12.56 * ↑δ / 256) ≤ 4 * π * ↑δ
  nlinarith [pi_gt_d2]

theorem sd_crude {t : ℝ} (h0 : 0 < t) (h1 : t ≤ 1) : SD t (t⁻¹ ^ 2) := by
  refine sd_of (x := (12 * t + 1)⁻¹) (K := 0) (by simp) h0 (by positivity) ?_ (inv_lt_one_of_one_lt₀ (by linarith)) ?_
  --> ⊢ rexp (-(4 * π * t)) ≤ (12 * t + 1)⁻¹
  · rw [exp_neg]
    --> ⊢ (rexp (4 * π * t))⁻¹ ≤ (12 * t + 1)⁻¹
    gcongr
    --> ⊢ 12 * t + 1 ≤ rexp (4 * π * t)
    nlinarith [add_one_le_exp (4 * π * t), pi_gt_three]
  --> ⊢ 5 / 2 * (12 * t + 1)⁻¹ / (1 - (12 * t + 1)⁻¹) ^ 3 - ∑ k ∈ range 0, (12 * t + 1)⁻¹ ^ (k + 1) * (5 / 4 * ((↑k + 1) * (↑k + 2)) - (↑(sinLo k))⁻¹ ^ 2) ≤ (t⁻¹ ^ 2) ^ 2
  · rw [sum_range_zero, sub_zero, show 1 - (12 * t + 1)⁻¹ = 12 * t / (12 * t + 1) by field]
    --> ⊢ 5 / 2 * (12 * t + 1)⁻¹ / (12 * t / (12 * t + 1)) ^ 3 ≤ (t⁻¹ ^ 2) ^ 2
    field_simp
    --> ⊢ 5 * t * (12 * t + 1) ^ 2 ≤ 2 * 12 ^ 3
    nlinarith

end Hn.L

end

section -- L.Cert




/-! The certificate for one chain of invariant curves. `L.Chain` proves `Cert.claim`. -/

namespace Hn.L
open Set MeasureTheory
noncomputable section

abbrev R2 := ℝ × ℝ
abbrev C2 := ℂ × ℂ

def cx (z : R2) : C2 := (z.1, z.2)

def om {R : Type*} [Field R] (u v : R × R) : R := u.1 * v.2 - u.2 * v.1

/-- `(Fⁿ)^* λ - λ = d (act n)` for `λ = om z dz / 2`. -/
def act {R : Type*} [Field R] (n : ℕ) (z : R × R) : R :=
  ∑ j ∈ .range n, ((F^[j] z).2 ^ 3 / 6 - 12 / 25 * (F^[j] z).2)

def bidisc (c r r' : ℝ) : Set C2 := {z | ‖z.1 - c‖ ≤ r ∧ ‖z.2‖ ≤ r'}

/-- A real automorphism `f` with `f^* λ = d • λ + dG`. -/
structure Chart where
  (f inv : C2 → C2) (G : C2 → ℂ) (d : ℝ)
  rd : ∀ z, RD f z
  inv_rd : ∀ z, RD inv z
  inv_f : ∀ z, inv (f z) = z
  f_inv : ∀ z, f (inv z) = z
  dG : ∀ (c : ℂ → C2) v w t, HasDerivAt c v t → HasDerivAt (fun t => f (c t)) w t →
    HasDerivAt (fun t => G (c t)) ((om (f (c t)) w - d * om (c t) v) / 2) t

def Chart.map (φ : Chart) (n : ℕ) (w : C2) : C2 := φ.inv (F^[n] (φ.f w))

/-- The normalising map. -/
structure Normal where
  (f : C2 → C2) (θ₁₁ θ₁₂ θ₂₁ θ₂₂ : ℝ)
  rd : ∀ z, RD f z
  nn : 0 ≤ θ₁₁ ∧ 0 ≤ θ₁₂ ∧ 0 ≤ θ₂₁ ∧ 0 ≤ θ₂₂
  lip : ∀ z ∈ bidisc 0 1.6 0.23, ∀ w ∈ bidisc 0 1.6 0.23,
    ‖(f z - f w - (z - w)).1‖ ≤ θ₁₁ * ‖(z - w).1‖ + θ₁₂ * ‖(z - w).2‖ ∧
    ‖(f z - f w - (z - w)).2‖ ≤ θ₂₁ * ‖(z - w).1‖ + θ₂₂ * ‖(z - w).2‖
  small : ∀ z ∈ bidisc 0 0.53 0.03, ‖f z‖ ≤ 1

/-- `Φ⁻¹ A Φ` is within `ε` of the shear `(s + w + τ ζ, ζ)` on the bidisc about `(c, 0)`. -/
def Near (Φ : Normal) (A : C2 → C2) (c w τ ε : ℝ) : Prop := ∃ e₁ e₂ r₁ r₂ : ℝ,
  0 < e₁ ∧ 0 < e₂ ∧ e₁ + 0.7 * e₂ ≤ ε ∧ 1.11 * e₂ ≤ ε ∧
  r₁ + Φ.θ₁₁ * e₁ + Φ.θ₁₂ * e₂ < e₁ ∧ r₂ + Φ.θ₂₁ * e₁ + Φ.θ₂₂ * e₂ < e₂ ∧
  ∀ z ∈ bidisc c 1.25 0.23, ‖(A (Φ.f z) - Φ.f (z.1 + w + τ * z.2, z.2)).1‖ ≤ r₁ ∧
    ‖(A (Φ.f z) - Φ.f (z.1 + w + τ * z.2, z.2)).2‖ ≤ r₂

def rbox (a b : ℝ) : Set R2 := {x | a ≤ x.1 ∧ x.1 ≤ b ∧ |x.2| ≤ 0.03}

/-- Over the real box, the `n` steps miss the other markers `O`, all but the first miss our own marker `N`,
and the reduced action is `W ± w`. -/
structure Tower (φ : Chart) (Φ : Normal) (N O : Set R2) (n : ℕ) (a b W w : ℝ) : Prop where
  pos : 0 < n
  miss : ∀ x ∈ rbox a b, ∀ j < n, ∀ y, F^[j] (φ.f (Φ.f (cx x))) = cx y → y ∉ O ∧ (0 < j → y ∉ N)
  act : ∀ x ∈ rbox a b, ‖act n (φ.f (Φ.f (cx x))) + φ.G (Φ.f (cx x)) - φ.G (φ.map n (Φ.f (cx x))) - W‖ ≤ w

structure Cert (N O : Set R2) where
  (φ : Chart) (Φ : Normal) (q q' : ℕ) (τ εA εB WA wA WB wB : ℝ)
  hτ : 0 ≤ τ ∧ τ ≤ 1 / 2
  hε : εA ≤ 0.00041 ∧ 4.33 * εA + εB ≤ 0.00239
  A : Near Φ (φ.map q) (-13 / 32) 1 τ εA
  B : Near Φ (φ.map q') (13 / 32) gm (1 + gm * τ) εB
  towerA : Tower φ Φ N O q (-0.84) (-0.16) WA wA
  towerB : Tower φ Φ N O q' (-0.22) 0.84 WB wB
  meets : ∀ m : ℝ → R2, ContinuousOn m (Icc (-0.8) 0.8) → (∀ s ∈ Icc (-0.8) 0.8, ‖m s - (s, 0)‖ ≤ 0.03) →
    ∃ s ∈ Icc (-0.8) 0.8, ∃ y ∈ N, φ.f (Φ.f (cx (m s))) = cx y

def Cert.area {N O : Set R2} (c : Cert N O) : ℝ :=
  |c.q' * c.WA - c.q * c.WB| - c.q' * c.wA - c.q * c.wB - (c.q + c.q') * |c.φ.d| * (2.5 * (2 + c.Φ.θ₁₂ + c.Φ.θ₂₁))

end
end Hn.L

end

section -- L.Poly

set_option maxHeartbeats 400000

/-! Polynomials on a bidisc, and the composition of models with backward errors. -/

namespace Hn.L
open Filter Topology Finset
noncomputable section

def In (a b : ℝ) (z : C2) : Prop := ‖z.1‖ ≤ a ∧ ‖z.2‖ ≤ b
def grad (f : C2 → ℂ) (z : C2) : C2 := (fderiv ℂ f z (1, 0), fderiv ℂ f z (0, 1))

variable {a b a' b' α β e e' : ℝ} {z w : C2} {f g : C2 → ℂ}

theorem nle {E : Type*} [Norm E] {x y : E} (h : ‖y‖ ≤ a) (e : x = y := by ring) (l : a ≤ b := by linarith) : ‖x‖ ≤ b := e ▸ h.trans l

namespace In
theorem mono (h : In a b z) (ha : a ≤ a' := by linarith) (hb : b ≤ b' := by linarith) : In a' b' z := ⟨h.1.trans ha, h.2.trans hb⟩
theorem add (h : In a b z) (k : In a' b' w) : In (a + a') (b + b') (z + w) := ⟨norm_add_le_of_le h.1 k.1, norm_add_le_of_le h.2 k.2⟩
theorem near (h : In a b z) (k : In a' b' (w - z)) : In (a + a') (b + b') w := by simpa using h.add k
theorem rev (h : In a b (z - w)) : In a b (w - z) := h.imp (norm_sub_rev ..).trans_le (norm_sub_rev ..).trans_le
theorem smul (h : In a b z) (he : 0 ≤ e) : In (e * a) (e * b) (e • z) := by
  refine h.imp ?_ ?_ <;> exact fun h => (norm_smul_of_nonneg he _).trans_le (by gcongr)
theorem om (h : In a b z) (k : In a' b' w) : ‖om z w‖ ≤ a * b' + b * a' :=
  norm_sub_le_of_le (norm_mul_le_of_le h.1 k.2) (norm_mul_le_of_le h.2 k.1)
theorem div (ha : 0 < α) (hb : 0 < β) (h : In (α * a) (β * b) z) : In a b (z.1 / α, z.2 / β) := by
  simpa [In, abs_of_pos, ha, hb, div_le_iff₀'] using h
end In

theorem fderiv_grad : fderiv ℂ f z w = w.1 * (grad f z).1 + w.2 * (grad f z).2 := by
  conv_lhs => rw [show w = w.1 • (1, 0) + w.2 • (0, 1) by simp, map_add, map_smul, map_smul]
  --> ⊢ w.1 • (fderiv ℂ f z) (1, 0) + w.2 • (fderiv ℂ f z) (0, 1) = w.1 * (grad f z).1 + w.2 * (grad f z).2
  rfl

theorem lip_grad (hf : Differentiable ℂ f) (h : ∀ z, In a b z → In α β (grad f z)) (hz : In a b z) (hw : In a b w)
    (he : In e e' (w - z)) : ‖f w - f z‖ ≤ e * α + e' * β := by
  have c : Convex ℝ {z | In a b z} := by
    convert (convex_closedBall (0 : ℂ) a).prod (convex_closedBall (0 : ℂ) b)
    --> ⊢ {z | In a b z} = Metric.closedBall 0 a ×ˢ Metric.closedBall 0 b
    ext; /-> ⊢ x✝ ∈ {z | In a b z} ↔ x✝ ∈ Metric.closedBall 0 a ×ˢ Metric.closedBall 0 b -/ simp [In]
  simpa using norm_image_sub_le_of_norm_deriv_le_segment_01' (C := e * α + e' * β) (fun t _ =>
    (((hf _).hasFDerivAt.restrictScalars ℝ).comp_hasDerivAt t (((hasDerivAt_id' t).smul_const (w - z)).const_add z)).hasDerivWithinAt)
    fun t ht => by
      --> t : ℝ;  ht : t ∈ Set.Ico 0 1
      --> ⊢ ‖(ContinuousLinearMap.restrictScalars ℝ (fderiv ℂ f (z + t • (w - z)))) (1 • (w - z))‖ ≤ e * α + e' * β
      replace h := h _ (c.add_smul_sub_mem hz hw ⟨ht.1, ht.2.le⟩)
      --> h : In α β (grad f (z + t • (w - z)))
      rw [one_smul, ContinuousLinearMap.coe_restrictScalars', fderiv_grad]
      --> ⊢ ‖(w - z).1 * (grad f (z + t • (w - z))).1 + (w - z).2 * (grad f (z + t • (w - z))).2‖ ≤ e * α + e' * β
      exact norm_add_le_of_le (norm_mul_le_of_le he.1 h.1) (norm_mul_le_of_le he.2 h.2)

theorem cauchy_grad (hf : Differentiable ℂ f) (ha : 0 < a) (hb : 0 < b) (h : ∀ z, In a b z → ‖f z‖ ≤ e)
    (hz : In (63 / 64 * a) (63 / 64 * b) z) : In (64 * e / a) (64 * e / b) (grad f z) := by
  have key {r : ℝ} {v : C2} (hr : 0 < r) (hv : ∀ t : ℂ, ‖t‖ ≤ r / 64 → In (a / 64) (b / 64) (t • v)) : ‖fderiv ℂ f z v‖ ≤ 64 * e / r := by
    rw [← (hf z).lineDeriv_eq_fderiv]
    --> ⊢ ‖lineDeriv ℂ f z v‖ ≤ 64 * e / r
    exact (taylor1 (R := r / 64) (g := fun t => f (z + t • v))
      (fun t ht => ⟨by fun_prop, h _ (hz.add (hv t (by simpa using ht))).mono⟩) le_rfl (by positivity)).1.trans_eq (by field)
  refine ⟨key ha fun t ht => ?_, key hb fun t ht => ?_⟩ <;> simp [In, ht] <;> positivity

theorem descent {y : ℂ} {t k : ℝ} (hf : Differentiable ℂ f) (hv : fderiv ℂ f z w = k • t⁻¹ • (y - f z)) (h : ‖y - f z‖ ≤ t * α)
    (hα : 0 < α) (ht : 0 < t) (hk : 1 < k) : ∀ᶠ τ : ℝ in 𝓝[>] 0, ‖y - f (z + τ • w)‖ ≤ (t - τ) * α := by
  filter_upwards [Metric.tendsto_nhds.1 (((hf z).hasFDerivAt.restrictScalars ℝ).hasLineDerivAt w).tendsto_slope_zero_right _
    (mul_pos (sub_pos.2 hk) hα), Ioo_mem_nhdsGT (by positivity : 0 < 1 / (k / t))] with τ e ⟨h0, h1⟩
  --> τ : ℝ
  --> e : dist (τ⁻¹ • (f (z + τ • w) - f z)) ((ContinuousLinearMap.restrictScalars ℝ (fderiv ℂ f z)) w) < (k - 1) * α
  --> h0 : 0 < τ;  h1 : τ < 1 / (k / t)
  rw [ContinuousLinearMap.coe_restrictScalars', hv, dist_eq_norm] at e
  --> e : ‖τ⁻¹ • (f (z + τ • w) - f z) - k • t⁻¹ • (y - f z)‖ < (k - 1) * α
  rw [lt_div_iff₀ (by positivity), ← sub_pos] at h1
  --> h1 : 0 < 1 - τ * (k / t)
  rw [show y - f (z + τ • w) = (1 - τ * (k / t)) • (y - f z) - τ • (τ⁻¹ • (f (z + τ • w) - f z) - k • t⁻¹ • (y - f z)) by
    rw [smul_sub τ, smul_inv_smul₀ h0.ne']; /-> ⊢ y - f (z + τ • w) = (1 - τ * (k / t)) • (y - f z) - (f (z + τ • w) - f z - τ • k • t⁻¹ • (y - f z)) -/ module]
  --> ⊢ ‖(1 - τ * (k / t)) • (y - f z) - τ • (τ⁻¹ • (f (z + τ • w) - f z) - k • t⁻¹ • (y - f z))‖ ≤ (t - τ) * α
  refine (norm_sub_le ..).trans ?_
  --> ⊢ ‖(1 - τ * (k / t)) • (y - f z)‖ + ‖τ • (τ⁻¹ • (f (z + τ • w) - f z) - k • t⁻¹ • (y - f z))‖ ≤ (t - τ) * α
  rw [norm_smul_of_nonneg h0.le, norm_smul_of_nonneg h1.le]
  --> ⊢ (1 - τ * (k / t)) * ‖y - f z‖ + τ * ‖τ⁻¹ • (f (z + τ • w) - f z) - k • t⁻¹ • (y - f z)‖ ≤ (t - τ) * α
  grw [e, h]
  --> ⊢ (1 - τ * (k / t)) * (t * α) + τ * ((k - 1) * α) ≤ (t - τ) * α
  exact le_of_eq (by field)

theorem preimage_of_solve {y : C2} {k : ℝ} (hf : Differentiable ℂ f) (hg : Differentiable ℂ g) (hα : 0 < α) (hβ : 0 < β) (ha : 0 ≤ a) (hb : 0 ≤ b)
    (hk : 1 < k) (hy : In α β (y - (f z, g z)))
    (h : ∀ x, In a b (x - z) → ∀ u, In (k * α) (k * β) u → ∃ v, In a b v ∧ fderiv ℂ f x v = u.1 ∧ fderiv ℂ g x v = u.2) :
    ∃ w, In a b (w - z) ∧ y = (f w, g w) := by
  have := hf.continuous; have := hg.continuous
  --> this✝ : Continuous f;  this : Continuous g
  let K := {p : ℝ × C2 | (0 ≤ p.1 ∧ p.1 ≤ 1) ∧ In (a - p.1 * a) (b - p.1 * b) (p.2 - z) ∧ In (p.1 * α) (p.1 * β) (y - (f p.2, g p.2))}
  have sub {p} (h : p ∈ K) : In a b (p.2 - z) := h.2.1.mono (sub_le_self _ (mul_nonneg h.1.1 ha)) (sub_le_self _ (mul_nonneg h.1.1 hb))
  have cp : IsCompact K := (isCompact_Icc.prod (isCompact_closedBall z (max a b))).of_isClosed_subset
    (by refine .and (.and ?_ ?_) (.and (.and ?_ ?_) (.and ?_ ?_)) <;> exact isClosed_le (by fun_prop) (by fun_prop))
    fun p h => ⟨h.1, mem_closedBall_iff_norm.2 (max_le_max (sub h).1 (sub h).2)⟩
  obtain ⟨⟨t, x⟩, hx, m⟩ := cp.exists_isMinOn ⟨(1, z), by simp, by simp [In], by simpa⟩ continuousOn_fst
  --> t : ℝ;  x : C2;  hx : (t, x) ∈ K;  m : IsMinOn Prod.fst K (t, x)
  refine ⟨x, sub hx, ?_⟩
  --> ⊢ y = (f x, g x)
  obtain (rfl : 0 = t) | (ht : 0 < t) := hx.1.1.eq_or_lt
  --> hx : (0, x) ∈ K;  m : IsMinOn Prod.fst K (0, x)
  · simpa [In, sub_eq_zero, Prod.ext_iff] using hx.2.2
  --> ht : 0 < t
  obtain ⟨v, hv, v1, v2⟩ := h x (sub hx) (k • t⁻¹ • (y - (f x, g x)))
    (.smul (by simpa [ht.ne'] using hx.2.2.smul (inv_nonneg.2 ht.le)) (by positivity))
  --> v : C2;  hv : In a b v;  v1 : (fderiv ℂ f x) v = (k • t⁻¹ • (y - (f x, g x))).1
  --> v2 : (fderiv ℂ g x) v = (k • t⁻¹ • (y - (f x, g x))).2
  obtain ⟨τ, d, τ0, τ1⟩ := (((descent hf v1 hx.2.2.1 hα ht hk).and (descent hg v2 hx.2.2.2 hβ ht hk)).and (Ioo_mem_nhdsGT ht)).exists
  --> τ : ℝ;  d : ‖y.1 - f (x + τ • v)‖ ≤ (t - τ) * α ∧ ‖y.2 - g (x + τ • v)‖ ≤ (t - τ) * β;  τ0 : 0 < τ
  --> τ1 : τ < t
  refine ((sub_lt_self t τ0).not_ge (@m (t - τ, x + τ • v) ⟨by constructor <;> linarith [hx.1], ?_, d⟩)).elim
  --> ⊢ In (a - (t - τ, x + τ • v).1 * a) (b - (t - τ, x + τ • v).1 * b) ((t - τ, x + τ • v).2 - z)
  rw [add_sub_right_comm]
  --> ⊢ In (a - (t - τ, x + τ • v).1 * a) (b - (t - τ, x + τ • v).1 * b) (x - z + τ • v)
  exact (hx.2.1.add (hv.smul τ0.le)).mono

theorem cramer {m A B A' B' : ℝ} (hf : In A B (grad f z)) (hg : In A' B' (grad g z)) (m0 : 0 < m) (hm : m ≤ ‖om (grad f z) (grad g z)‖)
    (hw : In α β w) : ∃ v, In ((α * B' + β * B) / m) ((β * A + α * A') / m) v ∧ fderiv ℂ f z v = w.1 ∧ fderiv ℂ g z v = w.2 := by
  have key {x : ℂ} {a} (ha : ‖x‖ ≤ a) := (norm_div ..).trans_le (div_le_div₀ ((norm_nonneg _).trans ha) ha m0 hm)
  --> key : ∀ {x : ℂ} {a : ℝ}, ‖x‖ ≤ a → ‖x / om (grad f z) (grad g z)‖ ≤ a / m
  refine ⟨(_, _), ⟨key (norm_sub_le_of_le (norm_mul_le_of_le hw.1 hg.2) (norm_mul_le_of_le hw.2 hf.2)),
    key (norm_sub_le_of_le (norm_mul_le_of_le hw.2 hf.1) (norm_mul_le_of_le hw.1 hg.1))⟩, ?_⟩
  --> ⊢ (fderiv ℂ f z) ((w.1 * (grad g z).2 - w.2 * (grad f z).2) / om (grad f z) (grad g z), (w.2 * (grad f z).1 - w.1 * (grad g z).1) / om (grad f z) (grad g z)) = w.1 ∧ (fderiv ℂ g z) ((w.1 * (grad g z).2 - w.2 * (grad f z).2) / om (grad f z) (grad g z), (w.2 * (grad f z).1 - w.1 * (grad g z).1) / om (grad f z) (grad g z)) = w.2
  simp only [fderiv_grad, div_mul_eq_mul_div, ← add_div, div_eq_iff (norm_pos_iff.1 (m0.trans_le hm))]
  --> ⊢ … * (grad f z).1 + … * (grad f z).2 = w.1 * om (grad f z) (grad g z) ∧ … * (grad g z).1 + … * (grad g z).2 = w.2 * om (grad f z) (grad g z)
  unfold om; /-> ⊢ … = w.1 * ((grad f z).1 * (grad g z).2 - (grad f z).2 * (grad g z).1) ∧ … = w.2 * ((grad f z).1 * (grad g z).2 - (grad f z).2 * (grad g z).1) -/ constructor <;> ring

theorem grad_comp {P : C2 → ℂ} (hP : Differentiable ℂ P) (hf : Differentiable ℂ f) (hg : Differentiable ℂ g) :
    grad (fun z => P (f z, g z)) z = (grad P (f z, g z)).1 • grad f z + (grad P (f z, g z)).2 • grad g z := by
  rw [grad, fderiv_fun_comp z (hP _) ((hf z).prodMk (hg z)), (hf z).fderiv_prodMk (hg z)]
  --> ⊢ ((fderiv ℂ P (f z, g z) ∘SL (fderiv ℂ f z).prod (fderiv ℂ g z)) (1, 0), (fderiv ℂ P (f z, g z) ∘SL (fderiv ℂ f z).prod (fderiv ℂ g z)) (0, 1)) = …
  ext <;> exact (fderiv_grad (f := P)).trans (by simp [grad, mul_comm])

/-- The map `G` and the action `S` are `P` at a nearby point, and `P` is near `Q`. The bounds `l` are numbered like a record's fields. -/
structure Model (G : C2 → C2) (S : C2 → ℂ) (Q : ℕ → C2 → ℂ) (a b : ℝ) (l : ℕ → ℝ) (P : ℕ → C2 → ℂ) : Prop where
  diff : ∀ c, Differentiable ℂ (P c)
  near : ∀ c < 3, ∀ z, In a b z → ‖P c z - Q c z‖ ≤ l c
  jac : ∀ z, In (63 / 64 * a) (63 / 64 * b) z → 1 - l 12 ≤ ‖om (grad (P 0) z) (grad (P 1) z)‖
  back : ∀ z, In (0.98 * a) (0.98 * b) z → ∃ w, In a b w ∧ In (l 15 * a) (l 16 * b) (w - z) ∧ G z = (P 0 w, P 1 w) ∧ ‖S z - P 2 w‖ ≤ l 17

theorem Model.comp {Gi Si Qi li Pi Go So Qo lo Po} (I : Model Gi Si Qi a b li Pi) (O : Model Go So Qo a' b' lo Po)
    {X Q : ℕ → C2 → ℂ} {K : ℂ} {l : ℕ → ℝ} (dX : ∀ c, Differentiable ℂ (X c)) (pos : 0 < a ∧ 0 < b ∧ 0 < a' ∧ 0 < b' ∧ 0 < li 12 ∧ 0 < lo 12)
    (lp : ∀ k, 0 < l k) (hu : ∀ c < 3, ∀ z, In a b z → ‖Pi c z - (if c = 2 then K else 0) - X c z‖ ≤ l (3 + c))
    (hL : ∀ c < 3, ∀ z, In a b z → In ((l (6 + 2 * c) - 64 * l (3 + c)) / a) ((l (7 + 2 * c) - 64 * l (3 + c)) / b) (grad (X c) z))
    (hX : ∀ z, In a b z → In (0.98 * a' - l 3) (0.98 * b' - l 4) (X 0 z, X 1 z))
    (hQ : ∀ c < 3, ∀ z, In a b z → ‖Qo c (X 0 z, X 1 z) + (if c = 2 then X 2 z else 0) - Q c z‖ ≤ l c - lo c)
    (hκ : li 12 + lo 12 + ((l 9 * l 3 + l 7 * l 4) / (a * b) + (l 8 * l 3 + l 6 * l 4) / (a * b)) * 64 ≤ l 12)
    (hδ : ∀ v < 2, (l (9 - v) * (l 3 + lo 15 * a') + l (7 - v) * (l 4 + lo 16 * b')) / (a * b) * (1 + l 12 * 1.4) ≤ l (13 + v))
    (he : ∀ v < 2, li (15 + v) + l (13 + v) ≤ l (15 + v) ∧ l (15 + v) * 256 ≤ 1 ∧ l 12 * 4 ≤ 1)
    (hs : li 17 + lo 17 + l 5 + (l 10 * l 13 + l 11 * l 14) ≤ l 17) :
    Model (fun z => Go (Gi z)) (fun z => Si z + So (Gi z) - K) Q a b l fun c z => Po c (X 0 z, X 1 z) + if c = 2 then X 2 z else 0 := by
  obtain ⟨a0, b0, a1, b1, k0, k1⟩ := pos
  --> a0 : 0 < a;  b0 : 0 < b;  a1 : 0 < a';  b1 : 0 < b';  k0 : 0 < li 12;  k1 : 0 < lo 12
  have l3 := lp 3; have l4 := lp 4; have l12 := lp 12
  --> l3 : 0 < l 3;  l4 : 0 < l 4;  l12 : 0 < l 12
  obtain ⟨e0, e1, k2⟩ := he 0 (by simp)
  --> e0 : li (15 + 0) + l (13 + 0) ≤ l (15 + 0);  e1 : l (15 + 0) * 256 ≤ 1;  k2 : l 12 * 4 ≤ 1
  obtain ⟨e2, e3, -⟩ := he 1 (by simp)
  --> e2 : li (15 + 1) + l (13 + 1) ≤ l (15 + 1);  e3 : l (15 + 1) * 256 ≤ 1
  have hu' (c) (hc : c < 2) (z hz) := hu c (by omega) z hz
  --> hu' : ∀ c < 2, ∀ (z : C2), In a b z → ‖(Pi c z - if c = 2 then K else 0) - X c z‖ ≤ l (3 + c)
  simp +contextual only [ne_of_lt, if_false, sub_zero] at hu'
  --> hu' : ∀ c < 2, ∀ (z : C2), In a b z → ‖Pi c z - X c z‖ ≤ l (3 + c)
  have LX (c) (hc : c < 3) (z) (hz : In a b z) : In (l (6 + 2 * c) / a) (l (7 + 2 * c) / b) (grad (X c) z) := by
    refine (hL c hc z hz).mono ?_ ?_ <;> gcongr <;> linarith [lp (3 + c)]
  have J {z} (hz : In (63 / 64 * a) (63 / 64 * b) z) : 1 - l 12 + lo 12 ≤ ‖om (grad (X 0) z) (grad (X 1) z)‖ := by
    have C (c) (hc : c < 2) : In (64 * l (3 + c) / a) (64 * l (3 + c) / b) (grad (Pi c) z - grad (X c) z) := by
      convert! cauchy_grad ((I.1 c).sub (dX c)) a0 b0 (hu' c hc) hz using 1
      --> ⊢ grad (Pi c) z - grad (X c) z = grad (Pi c - X c) z
      simp [grad, fderiv_sub (I.1 c z) (dX c z)]
    have := norm_add_le_of_le ((C 0 (by simp)).om ((hL 1 (by simp) z hz.mono).near (C 1 (by simp)))) ((LX 0 (by simp) z hz.mono).om (C 1 (by simp)))
    --> this : ‖om (grad (Pi 0) z - grad (X 0) z) (grad (Pi 1) z) + om (grad (X 0) z) (grad (Pi 1) z - grad (X 1) z)‖ ≤ 64 * l (3 + 0) / a * ((l (7 + 2 * 1) - 64 * l (3 + 1)) / b + 64 * l (3 + 1) / b) + 64 * l (3 + 0) / b * ((l (6 + 2 * 1) - 64 * l (3 + 1)) / a + 64 * l (3 + 1) / a) + (l (6 + 2 * 0) / a * (64 * l (3 + 1) / b) + l (7 + 2 * 0) / b * (64 * l (3 + 1) / a))
    replace : ‖om (grad (Pi 0) z) (grad (Pi 1) z) - om (grad (X 0) z) (grad (X 1) z)‖ ≤ l 12 - li 12 - lo 12 :=
      le_trans (le_of_eq (congrArg _ (by simp [om]; ring))) (this.trans (by linear_combination hκ))
    linarith [I.jac z hz, (norm_sub_norm_le _ _).trans this]
  refine ⟨fun c => ((O.1 c).comp ((dX 0).prodMk (dX 1))).add (by split_ifs <;> fun_prop), fun c hc z hz => ?_, fun z hz => ?_, fun z hz => ?_⟩
  --> c : ℕ;  hc : c < 3;  z : C2;  hz : In a b z
  --> ⊢ ‖(Po c (X 0 z, X 1 z) + if c = 2 then X 2 z else 0) - Q c z‖ ≤ l c
  · exact nle (norm_add_le_of_le (O.near c hc _ (hX z hz).mono) (hQ c hc z hz))
  --> z : C2;  hz : In (63 / 64 * a) (63 / 64 * b) z
  --> ⊢ 1 - l 12 ≤ ‖om (grad (fun z => Po 0 (X 0 z, X 1 z) + if 0 = 2 then X 2 z else 0) z) (grad (fun z => Po 1 (X 0 z, X 1 z) + if 1 = 2 then X 2 z else 0) z)‖
  · have : lo 12 ≤ l 12 := by grw [← hκ, ← lp 6, ← lp 7, ← lp 8, ← lp 9, ← k0]; /-> ⊢ lo 12 ≤ 0 + lo 12 + ((0 * l 3 + 0 * l 4) / (a * b) + (0 * l 3 + 0 * l 4) / (a * b)) * 64 -/ simp
    refine le_trans (by nlinarith) ((mul_le_mul (O.jac _ (hX z hz.mono).mono) (J hz) (by linarith) (norm_nonneg _)).trans_eq ?_)
    --> ⊢ ‖om (grad (Po 0) (X 0 z, X 1 z)) (grad (Po 1) (X 0 z, X 1 z))‖ * ‖om (grad (X 0) z) (grad (X 1) z)‖ = …
    rw [← norm_mul]
    --> ⊢ ‖… * om (grad (X 0) z) (grad (X 1) z)‖ = …
    congr 1
    --> ⊢ om (grad (Po 0) (X 0 z, X 1 z)) (grad (Po 1) (X 0 z, X 1 z)) * om (grad (X 0) z) (grad (X 1) z) = om (grad (fun z => Po 0 (X 0 z, X 1 z) + if 0 = 2 then X 2 z else 0) z) (grad (fun z => Po 1 (X 0 z, X 1 z) + if 1 = 2 then X 2 z else 0) z)
    simp [grad_comp (O.1 _) (dX 0) (dX 1), om]; ring
  --> z : C2;  hz : In (0.98 * a) (0.98 * b) z
  --> ⊢ ∃ w, In a b w ∧ In (l 15 * a) (l 16 * b) (w - z) ∧ Go (Gi z) = (Po 0 (X 0 w, X 1 w) + if 0 = 2 then X 2 w else 0, Po 1 (X 0 w, X 1 w) + if 1 = 2 then X 2 w else 0) ∧ ‖Si z + So (Gi z) - K - (Po 2 (X 0 w, X 1 w) + if 2 = 2 then X 2 w else 0)‖ ≤ l 17
  obtain ⟨w, w1, w2, w3, w4⟩ := I.back z hz
  --> w : C2;  w1 : In a b w;  w2 : In (li 15 * a) (li 16 * b) (w - z);  w3 : Gi z = (Pi 0 w, Pi 1 w)
  --> w4 : ‖Si z - Pi 2 w‖ ≤ li 17
  have u : In (l 3) (l 4) (Gi z - (X 0 w, X 1 w)) := w3 ▸ ⟨hu' 0 (by simp) w w1, hu' 1 (by simp) w w1⟩
  obtain ⟨y, -, y2, y3, y4⟩ := O.back _ ((hX w w1).near u).mono
  --> y : C2;  y2 : In (lo 15 * a') (lo 16 * b') (y - Gi z);  y3 : Go (Gi z) = (Po 0 y, Po 1 y)
  --> y4 : ‖So (Gi z) - Po 2 y‖ ≤ lo 17
  have mem {x} (hx : In (l 13 * a) (l 14 * b) (x - w)) : In (l 15 * a) (l 16 * b) (x - z) ∧ In (63 / 64 * a) (63 / 64 * b) x := by
    have : In (l 15 * a) (l 16 * b) (x - z) := sub_add_sub_cancel x w z ▸ (hx.add w2).mono (by linear_combination a * e0) (by linear_combination b * e2)
    exact ⟨this, (hz.near this).mono (by linarith [mul_le_mul_of_nonneg_right e1 a0.le]) (by linarith [mul_le_mul_of_nonneg_right e3 b0.le])⟩
  have m0 : 0 < 1 - l 12 := by linarith
  obtain ⟨x, hx, rfl⟩ := preimage_of_solve (k := (1 - l 12) * (1 + l 12 * 1.4)) (dX 0) (dX 1) (add_pos_of_pos_of_nonneg l3 ((norm_nonneg _).trans y2.1))
    (add_pos_of_pos_of_nonneg l4 ((norm_nonneg _).trans y2.2)) (mul_pos (lp 13) a0).le (mul_pos (lp 14) b0).le
    (by linarith [mul_le_mul_of_nonneg_right k2 l12.le]) (sub_add_sub_cancel' _ _ y ▸ u.add y2) fun x hx u hu => by
      --> x : C2;  hx : In (l 13 * a) (l 14 * b) (x - w);  u : C2
      --> hu : In ((1 - l 12) * (1 + l 12 * 1.4) * (l 3 + lo 15 * a')) ((1 - l 12) * (1 + l 12 * 1.4) * (l 4 + lo 16 * b')) u
      --> ⊢ ∃ v, In (l 13 * a) (l 14 * b) v ∧ (fderiv ℂ (X 0) x) v = u.1 ∧ (fderiv ℂ (X 1) x) v = u.2
      refine (cramer (LX 0 (by simp) x (mem hx).2.mono) (LX 1 (by simp) x (mem hx).2.mono) m0 (by linarith [J (mem hx).2]) hu).imp
        fun v => And.imp_left fun h => h.mono ?_ ?_
      --> v : C2
      --> h : In (((1 - l 12) * (1 + l 12 * 1.4) * (l 3 + lo 15 * a') * (l (7 + 2 * 1) / b) + (1 - l 12) * (1 + l 12 * 1.4) * (l 4 + lo 16 * b') * (l (7 + 2 * 0) / b)) / (1 - l 12)) (((1 - l 12) * (1 + l 12 * 1.4) * (l 4 + lo 16 * b') * (l (6 + 2 * 0) / a) + (1 - l 12) * (1 + l 12 * 1.4) * (l 3 + lo 15 * a') * (l (6 + 2 * 1) / a)) / (1 - l 12)) v
      --> ⊢ ((1 - l 12) * (1 + l 12 * 1.4) * (l 3 + lo 15 * a') * (l (7 + 2 * 1) / b) + (1 - l 12) * (1 + l 12 * 1.4) * (l 4 + lo 16 * b') * (l (7 + 2 * 0) / b)) / (1 - l 12) ≤ l 13 * a
      · grw [← hδ 0 (by simp)]; /-> ⊢ … ≤ (l (9 - 0) * (l 3 + lo 15 * a') + l (7 - 0) * (l 4 + lo 16 * b')) / (a * b) * (1 + l 12 * 1.4) * a -/ exact le_of_eq (by field)
      --> v : C2
      --> h : In (((1 - l 12) * (1 + l 12 * 1.4) * (l 3 + lo 15 * a') * (l (7 + 2 * 1) / b) + (1 - l 12) * (1 + l 12 * 1.4) * (l 4 + lo 16 * b') * (l (7 + 2 * 0) / b)) / (1 - l 12)) (((1 - l 12) * (1 + l 12 * 1.4) * (l 4 + lo 16 * b') * (l (6 + 2 * 0) / a) + (1 - l 12) * (1 + l 12 * 1.4) * (l 3 + lo 15 * a') * (l (6 + 2 * 1) / a)) / (1 - l 12)) v
      --> ⊢ ((1 - l 12) * (1 + l 12 * 1.4) * (l 4 + lo 16 * b') * (l (6 + 2 * 0) / a) + (1 - l 12) * (1 + l 12 * 1.4) * (l 3 + lo 15 * a') * (l (6 + 2 * 1) / a)) / (1 - l 12) ≤ l 14 * b
      · grw [← hδ 1 (by simp)]; /-> ⊢ … ≤ (l (9 - 1) * (l 3 + lo 15 * a') + l (7 - 1) * (l 4 + lo 16 * b')) / (a * b) * (1 + l 12 * 1.4) * b -/ exact le_of_eq (by field)
  --> x : C2;  hx : In (l 13 * a) (l 14 * b) (x - w)
  --> y2 : In (lo 15 * a') (lo 16 * b') ((X 0 x, X 1 x) - Gi z)
  --> y3 : Go (Gi z) = (Po 0 (X 0 x, X 1 x), Po 1 (X 0 x, X 1 x))
  --> y4 : ‖So (Gi z) - Po 2 (X 0 x, X 1 x)‖ ≤ lo 17
  refine ⟨x, (mem hx).2.mono, (mem hx).1, by simpa using y3, le_trans (le_of_eq (congrArg _ ?_)) ((norm_sub_le_of_le (norm_add_le_of_le
    (norm_add_le_of_le w4 y4) (hu 2 (by simp) w w1)) (lip_grad (dX 2) (LX 2 (by simp)) w1 (mem hx).2.mono hx)).trans (le_of_eq_of_le ?_ hs))⟩
  --> ⊢ Si z + So (Gi z) - K - (Po 2 (X 0 x, X 1 x) + if 2 = 2 then X 2 x else 0) = Si z - Pi 2 w + (So (Gi z) - Po 2 (X 0 x, X 1 x)) + ((Pi 2 w - if 2 = 2 then K else 0) - X 2 w) - (X 2 x - X 2 w)
  · simp; /-> ⊢ Si z + So (Gi z) - K - (Po 2 (X 0 x, X 1 x) + X 2 x) = … + (Pi 2 w - K - X 2 w) - (X 2 x - X 2 w) -/ ring
  --> ⊢ li 17 + lo 17 + l (3 + 2) + (l 13 * a * (l (6 + 2 * 2) / a) + l 14 * b * (l (7 + 2 * 2) / b)) = li 17 + lo 17 + l 5 + (l 10 * l 13 + l 11 * l 14)
  · field

/-! Polynomials. -/

def reg (J : ℕ) (len : ℕ → ℕ) : Finset (ℕ × ℕ) := (range J).biUnion fun b => range (len b) ×ˢ {b}

@[simp] theorem mem_reg {J len m} : m ∈ reg J len ↔ m.2 < J ∧ m.1 < len m.2 := by simp [reg, -product_singleton]

theorem sum_reg {A : Type*} [AddCommMonoid A] (J len) (f : ℕ × ℕ → A) : ∑ m ∈ reg J len, f m = ∑ b ∈ range J, ∑ a ∈ range (len b), f (a, b) :=
  sum_finset_product_right _ _ _ (by simp)

def tri (n : ℕ) := reg n fun b => n - 2 * b

@[simp] theorem mem_tri {n m} : m ∈ tri n ↔ m.1 + 2 * m.2 < n := by simp [tri]; /-> ⊢ m.2 < n ∧ m.1 < n - 2 * m.2 ↔ m.1 + 2 * m.2 < n -/ omega

def mon (z : C2) (m : ℕ × ℕ) : ℂ := z.1 ^ m.1 * z.2 ^ m.2
def ev (s : Finset (ℕ × ℕ)) (c : ℕ → ℕ → ℝ) (z : C2) : ℂ := ∑ m ∈ s, c m.1 m.2 * mon z m
def maj (s : Finset (ℕ × ℕ)) (c : ℕ → ℕ → ℝ) (a b e α β : ℝ) : ℝ := ∑ m ∈ s, |c m.1 m.2| * a ^ m.1 * b ^ m.2 * (e + m.1 * α + m.2 * β)

variable {s s' : Finset (ℕ × ℕ)} {c c' : ℕ → ℕ → ℝ}

@[fun_prop] theorem ev_diff : Differentiable ℂ (ev s c) := by unfold ev mon; /-> ⊢ Differentiable ℂ fun z => ∑ m ∈ s, ↑(c m.1 m.2) * (z.1 ^ m.1 * z.2 ^ m.2) -/ fun_prop

theorem ev_le (h : In a b z) : ‖ev s c z‖ ≤ maj s c a b 1 0 0 := norm_sum_le_of_le _ fun m _ => by
  --> ⊢ ‖↑(c m.1 m.2) * mon z m‖ ≤ |c m.1 m.2| * a ^ m.1 * b ^ m.2 * (1 + ↑m.1 * 0 + ↑m.2 * 0)
  simp [mon, mul_assoc]
  --> ⊢ |c m.1 m.2| * (‖z.1‖ ^ m.1 * ‖z.2‖ ^ m.2) ≤ |c m.1 m.2| * (a ^ m.1 * b ^ m.2)
  have := (norm_nonneg _).trans h.1
  --> this : 0 ≤ a
  gcongr
  --> ⊢ ‖z.1‖ ≤ a
  exacts [h.1, h.2]

theorem ev_grad (ha : 0 < a) (hb : 0 < b) (z) (h : In a b z) : In (maj s c a b 0 1 0 / a) (maj s c a b 0 0 1 / b) (grad (ev s c) z) := by
  have d : HasFDerivAt (ev s c) _ z := .fun_sum fun m _ => (((hasFDerivAt_fst (𝕜 := ℂ)).pow m.1).mul (hasFDerivAt_snd.pow m.2)).const_mul _
  --> d : HasFDerivAt (ev s c) (∑ i ∈ s, ↑(c i.1 i.2) • (z.1 ^ i.1 • (i.2 • z.2 ^ (i.2 - 1)) • ContinuousLinearMap.snd ℂ ℂ ℂ + z.2 ^ i.2 • (i.1 • z.1 ^ (i.1 - 1)) • ContinuousLinearMap.fst ℂ ℂ ℂ)) z
  have k {x : ℂ} {a : ℝ} (ha : 0 < a) (h : ‖x‖ ≤ a) (n : ℕ) : n * ‖x‖ ^ (n - 1) ≤ n * a ^ n / a := by
    grw [h]; /-> ⊢ ↑n * a ^ (n - 1) ≤ ↑n * a ^ n / a -/ cases n <;> simp [pow_succ, mul_div_assoc, ha.ne']
  simp only [grad, d.fderiv, ContinuousLinearMap.sum_apply, maj, sum_div]
  refine ⟨norm_sum_le_of_le _ fun m _ => ?_, norm_sum_le_of_le _ fun m _ => ?_⟩ <;> simp
  --> m : ℕ × ℕ;  x✝ : m ∈ s
  --> ⊢ |c m.1 m.2| * (‖z.2‖ ^ m.2 * (↑m.1 * ‖z.1‖ ^ (m.1 - 1))) ≤ |c m.1 m.2| * a ^ m.1 * b ^ m.2 * ↑m.1 / a
  · grw [k ha h.1, h.2]; /-> ⊢ |c m.1 m.2| * (b ^ m.2 * (↑m.1 * a ^ m.1 / a)) ≤ |c m.1 m.2| * a ^ m.1 * b ^ m.2 * ↑m.1 / a -/ exact le_of_eq (by ring)
  --> m : ℕ × ℕ;  x✝ : m ∈ s
  --> ⊢ |c m.1 m.2| * (‖z.1‖ ^ m.1 * (↑m.2 * ‖z.2‖ ^ (m.2 - 1))) ≤ |c m.1 m.2| * a ^ m.1 * b ^ m.2 * ↑m.2 / b
  · grw [k hb h.2, h.1]; /-> ⊢ |c m.1 m.2| * (a ^ m.1 * (↑m.2 * b ^ m.2 / b)) ≤ |c m.1 m.2| * a ^ m.1 * b ^ m.2 * ↑m.2 / b -/ exact le_of_eq (by ring)

theorem ev_lip (ha : 0 < a) (hb : 0 < b) (hz : In a b z) (hw : In a b w) (h : In (α * a) (β * b) (w - z)) :
    ‖ev s c w - ev s c z‖ ≤ maj s c a b 0 α β := (lip_grad ev_diff (ev_grad ha hb) hz hw h).trans_eq <| by
  --> ⊢ α * a * (maj s c a b 0 1 0 / a) + β * b * (maj s c a b 0 0 1 / b) = maj s c a b 0 α β
  simp only [maj, sum_div, mul_sum, ← sum_add_distrib]
  --> ⊢ ∑ x ∈ s, (α * a * (|c x.1 x.2| * a ^ x.1 * b ^ x.2 * (0 + ↑x.1 * 1 + ↑x.2 * 0) / a) + β * b * (|c x.1 x.2| * a ^ x.1 * b ^ x.2 * (0 + ↑x.1 * 0 + ↑x.2 * 1) / b)) = ∑ m ∈ s, |c m.1 m.2| * a ^ m.1 * b ^ m.2 * (0 + ↑m.1 * α + ↑m.2 * β)
  exact sum_congr rfl fun _ _ => by field

theorem ev_sub : ev s c z - ev s c' z = ev s (fun a b => c a b - c' a b) z := by simp [ev, sub_mul]

theorem ev_supp (h : ∀ a b, c a b ≠ 0 → ((a, b) ∈ s ↔ (a, b) ∈ s')) : ev s c z = ev s' c z := by
  apply sum_congr_of_eq_on_inter <;> simp <;> grind

theorem ev_scale : ev s (fun i j => c i j * e / (a ^ i * b ^ j)) z = e * ev s c (z.1 / a, z.2 / b) := by
  simp only [ev, mul_sum, mon]
  --> ⊢ ∑ m ∈ s, ↑(c m.1 m.2 * e / (a ^ m.1 * b ^ m.2)) * (z.1 ^ m.1 * z.2 ^ m.2) = ∑ i ∈ s, ↑e * (↑(c i.1 i.2) * ((z.1 / ↑a) ^ i.1 * (z.2 / ↑b) ^ i.2))
  exact sum_congr rfl fun _ _ => by push_cast; /-> x✝¹ : ℕ × ℕ;  x✝ : x✝¹ ∈ s  ⊢ ↑(c x✝¹.1 x✝¹.2) * ↑e / (↑a ^ x✝¹.1 * ↑b ^ x✝¹.2) * (z.1 ^ x✝¹.1 * z.2 ^ x✝¹.2) = ↑e * (↑(c x✝¹.1 x✝¹.2) * ((z.1 / ↑a) ^ x✝¹.1 * (z.2 / ↑b) ^ x✝¹.2)) -/ ring

end
end Hn.L

end

section -- L.Reg


set_option maxHeartbeats 400000

/-! The registers of a record hold a truncated composition, with bounds on its tails. -/

namespace Hn.L
open Numerics Finset
noncomputable section

def Mono : Prop := ∀ n < 25, ∀ b < n / 2 + 1, mono ((n + 1) * (n + 1) / 4 + b) = 30 * b + n

structure WordOk (f q a b p w n s : ℕ) : Prop where
  bounds : w ≤ p % 64 ∧ 14 + w ≤ p + 1 ∧ p + 26 < fsize f ∧ n < 256
  code : ∀ k < w, ucode (fpc f + p - k) = kind q b + 8 * k + 32 * (w - 1 - k) + 256 * n + 65536 * s
  terms : ∀ m < n, terms (s + m) % 65536 + w + pos f (term f q a b m % 65536) = p ∧
    terms (s + m) / 281474976710656 + w + pos f (term f q a b m / 65536) = p
  nterms : b = 15 ∨ q = 0 ∨ q = 7 ∨ ((a + 2 * b) / 2 + 1) * (n + 1) ≤ nterms f (level f q a b)

structure Fmt (f : ℕ) : Prop where
  bounds : fout f ≤ 24 ∧ 0 < frows f ∧ 2 * frows f ≤ fout f + 1 ∧ 2 ≤ rowdeg f 0 ∧ rowdeg f 0 ≤ fdeg f ∧ fdeg f ≤ 24
  row : ∀ j < 12, rowdeg f (j + 1) ≤ rowdeg f j ∧ rowdeg f j ≤ rowdeg f (j + 1) + 2
  dig : ∀ n < 64, 0 < digits f n ∧ digits f n ≤ 3
  all : ∀ q < 72, ∀ b < 16, ∀ a < 32, if words f q a b = 0 then pos f (item q a b) = 0 else wordok f q a b = 1
  kinds : ∀ i < fsize f - 14 - 26, (ucode (fpc f + 14 + i) + 7) % 8 < 4
  sum : ∀ ρ < 144, B₂ ≤ eta f ρ ∨
    ∑ n ∈ range 25, ↑(9 * nterms f n) * two (1078 - 54 * digits f n) * rpow (n * ρ) ≤ eta f ρ * rpow ((fdeg f + 1) * ρ)

theorem of_ite {p : Prop} [Decidable p] (h : (if p then 1 else 0) = 1) : p := by simpa using h

variable {f q a b c n i j ρ y : ℕ} {v A : ℕ → ℝ} {ld : ℕ → ℕ → ℕ → ℝ} {z : C2}

theorem Fmt.of (h : fmtok f = 1) : Fmt f :=
  have ⟨a, b, c, d, e, f, g, h, i, j, k⟩ := of_ite h
  ⟨⟨a, b, c, d, e, f⟩, g, h, i, j, k⟩

theorem Fmt.word (F : Fmt f) (h : q < 72 ∧ b < 16 ∧ a < 32 ∧ words f q a b ≠ 0) :
    ∃ s, WordOk f q a b (pos f (item q a b)) (words f q a b) (count f q a b) s ∧ (kind q b > 2 → s = item q a b) :=
  have ⟨a, b, c, d, e, f, g⟩ := of_ite ((if_neg h.2.2.2).mp (F.all q h.1 b h.2.1 a h.2.2.1))
  ⟨_, ⟨⟨a, b, c, d⟩, e, f, g⟩, (if_pos ·)⟩

theorem Fmt.rowdeg_le (F : Fmt f) (h : j ≤ 12) : rowdeg f j ≤ fdeg f := by
  induction j with
  --> h : 0 ≤ 12  ⊢ rowdeg f 0 ≤ fdeg f
  | zero => exact F.bounds.2.2.2.2.1
  --> ih : j ≤ 12 → rowdeg f j ≤ fdeg f;  h : j + 1 ≤ 12  ⊢ rowdeg f (j + 1) ≤ fdeg f
  | succ j ih => have := F.row j; /-> this : j < 12 → rowdeg f (j + 1) ≤ rowdeg f j ∧ rowdeg f j ≤ rowdeg f (j + 1) + 2 -/ omega

theorem Fmt.rdeg_le (F : Fmt f) (q : ℕ) : rdeg f q ≤ fdeg f := by
  have := F.rowdeg_le (j := 23 - q / 3)
  --> this : 23 - q / 3 ≤ 12 → rowdeg f (23 - q / 3) ≤ fdeg f
  unfold rdeg; /-> ⊢ (if q < 36 then fdeg f else rowdeg f (23 - q / 3)) ≤ fdeg f -/ split_ifs <;> omega

section
variable {α : Type*} [AddCommMonoid α] (g : ℕ × ℕ → α)

theorem tri_succ : ∑ m ∈ tri (n + 1), g m = ∑ m ∈ tri n, g m + ∑ b ∈ range (n / 2 + 1), g (n - 2 * b, b) := by
  rw [← sum_image (f := g) (g := fun b => (n - 2 * b, b)) fun _ _ _ _ h => congrArg Prod.snd h, ← sum_union (by simp [disjoint_right]; /-> ⊢ ∀ a ≤ n / 2, n ≤ n - 2 * a + 2 * a -/ omega)]
  --> ⊢ ∑ m ∈ tri (n + 1), g m = ∑ x ∈ tri n ∪ image (fun b => (n - 2 * b, b)) (range (n / 2 + 1)), g x
  congr 1; ext ⟨a, b⟩; simp; /-> a b : ℕ  ⊢ a + 2 * b ≤ n ↔ a + 2 * b < n ∨ b ≤ n / 2 ∧ n - 2 * b = a -/ omega

theorem Mono.sum (M : Mono) (h : n ≤ 24) : ∑ m ∈ range (nmono n), g (mono m % 32, mono m / 32) = ∑ m ∈ tri (n + 1), g m := by
  suffices ∀ n ≤ 25, ∑ m ∈ range ((n + 1) * (n + 1) / 4), g (mono m % 32, mono m / 32) = ∑ m ∈ tri n, g m from this (n + 1) (by omega)
  intro n h
  --> h✝ : n✝ ≤ 24;  h : n ≤ 25
  induction n with
  --> h : 0 ≤ 25  ⊢ ∑ m ∈ range ((0 + 1) * (0 + 1) / 4), g (mono m % 32, mono m / 32) = ∑ m ∈ tri 0, g m
  | zero => rfl
  | succ n ih =>
    --> ih : n ≤ 25 → ∑ m ∈ range ((n + 1) * (n + 1) / 4), g (mono m % 32, mono m / 32) = ∑ m ∈ tri n, g m
    --> h : n + 1 ≤ 25
    --> ⊢ ∑ m ∈ range ((n + 1 + 1) * (n + 1 + 1) / 4), g (mono m % 32, mono m / 32) = ∑ m ∈ tri (n + 1), g m
    rw [(by decide : ∀ n < 25, (n + 1 + 1) * (n + 1 + 1) / 4 = (n + 1) * (n + 1) / 4 + (n / 2 + 1)) n h, sum_range_add, ih (by omega), tri_succ]
    --> ⊢ ∑ m ∈ tri n, g m + ∑ x ∈ range (n / 2 + 1), g (mono ((n + 1) * (n + 1) / 4 + x) % 32, mono ((n + 1) * (n + 1) / 4 + x) / 32) = ∑ m ∈ tri n, g m + ∑ b ∈ range (n / 2 + 1), g (n - 2 * b, b)
    refine congrArg _ (sum_congr rfl fun b hb => ?_)
    --> b : ℕ;  hb : b ∈ range (n / 2 + 1)
    --> ⊢ g (mono ((n + 1) * (n + 1) / 4 + b) % 32, mono ((n + 1) * (n + 1) / 4 + b) / 32) = g (n - 2 * b, b)
    rw [mem_range] at hb
    --> hb : b < n / 2 + 1
    rw [M n h b hb]
    --> ⊢ g ((30 * b + n) % 32, (30 * b + n) / 32) = g (n - 2 * b, b)
    congr 2 <;> omega

theorem sum_grid (i j : ℕ) : ∑ m ∈ range (i * j), g (m % i, m / i) = ∑ m ∈ reg j fun _ => i, g m := by
  rw [sum_reg]
  --> ⊢ ∑ m ∈ range (i * j), g (m % i, m / i) = ∑ b ∈ range j, ∑ a ∈ range i, g (a, b)
  induction j with
  --> ⊢ ∑ m ∈ range (i * 0), g (m % i, m / i) = ∑ b ∈ range 0, ∑ a ∈ range i, g (a, b)
  | zero => rfl
  | succ j ih =>
    --> ih : ∑ m ∈ range (i * j), g (m % i, m / i) = ∑ b ∈ range j, ∑ a ∈ range i, g (a, b)
    --> ⊢ ∑ m ∈ range (i * (j + 1)), g (m % i, m / i) = ∑ b ∈ range (j + 1), ∑ a ∈ range i, g (a, b)
    rw [Nat.mul_succ, sum_range_add, sum_range_succ, ih]
    --> ⊢ ∑ b ∈ range j, ∑ a ∈ range i, g (a, b) + ∑ x ∈ range i, g ((i * j + x) % i, (i * j + x) / i) = ∑ x ∈ range j, ∑ a ∈ range i, g (a, x) + ∑ a ∈ range i, g (a, j)
    refine congrArg _ (sum_congr rfl fun a ha => ?_)
    --> a : ℕ;  ha : a ∈ range i  ⊢ g ((i * j + a) % i, (i * j + a) / i) = g (a, j)
    rw [mem_range] at ha
    --> ha : a < i
    simp [Nat.mul_add_div ha.pos, Nat.mod_eq_of_lt ha, Nat.div_eq_of_lt ha]
end

theorem ev_shift (u : ℕ → ℕ → ℝ) (m : ℕ × ℕ) :
    ev (tri n) (fun a b => if m.1 ≤ a ∧ m.2 ≤ b then u (a - m.1) (b - m.2) else 0) z = ev (tri (n - (m.1 + 2 * m.2))) u z * mon z m := by
  rw [ev, ev, sum_mul]
  --> ⊢ ∑ m_1 ∈ tri n, ↑(if m.1 ≤ m_1.1 ∧ m.2 ≤ m_1.2 then u (m_1.1 - m.1) (m_1.2 - m.2) else 0) * mon z m_1 = ∑ i ∈ tri (n - (m.1 + 2 * m.2)), ↑(u i.1 i.2) * mon z i * mon z m
  refine (sum_of_injOn (· + m) (add_left_injective m).injOn (fun x => by simp; omega) (fun x hx h => ?_) fun x _ => by simp [mon]; ring).symm
  --> x : ℕ × ℕ;  hx : x ∈ tri n;  h : x ∉ (fun x => x + m) '' ↑(tri (n - (m.1 + 2 * m.2)))
  --> ⊢ ↑(if m.1 ≤ x.1 ∧ m.2 ≤ x.2 then u (x.1 - m.1) (x.2 - m.2) else 0) * mon z x = 0
  rw [if_neg fun k => h ⟨x - m, by simp [Prod.ext_iff] at hx ⊢; /-> k : m.1 ≤ x.1 ∧ m.2 ≤ x.2;  hx : x.1 + 2 * x.2 < n  ⊢ x.1 - m.1 + 2 * (x.2 - m.2) < n - (m.1 + 2 * m.2) ∧ x.1 - m.1 + m.1 = x.1 ∧ x.2 - m.2 + m.2 = x.2 -/ omega⟩]
  --> ⊢ ↑0 * mon z x = 0
  simp

theorem mon_le {r : ℝ} (h : In r (r ^ 2) z) (m) : ‖mon z m‖ ≤ r ^ (m.1 + 2 * m.2) := by
  have := (norm_nonneg _).trans h.1
  --> this : 0 ≤ r
  grw [mon, norm_mul, norm_pow, norm_pow, h.1, h.2, pow_add r m.1, pow_mul]

def pv (v : ℕ → ℝ) (t : ℕ) : ℝ := v (t % 65536) * v (t / 65536)
def dot (v : ℕ → ℝ) (f q a b : ℕ) : ℝ := ∑ m ∈ range (count f q a b), pv v (term f q a b m)
def cf (v : ℕ → ℝ) (q a b : ℕ) : ℝ := v (item q a b)

theorem pv_pair (h : i < 65536) : pv v (pair i j) = v i * v j := by unfold pv pair; /-> ⊢ v ((i + 65536 * j) % 65536) * v ((i + 65536 * j) / 65536) = v i * v j -/ congr 2 <;> omega

/-- `v` is the value of an item, `A` its magnitude, and `ld` what it should have loaded. -/
structure Regs (f ρ y : ℕ) (v A : ℕ → ℝ) (ld : ℕ → ℕ → ℕ → ℝ) : Prop extends Fmt f where
  L : Logs
  M : Mono
  par : ρ < 144 ∧ y ≤ 1024
  abs : ∀ i, |v i| ≤ A i
  exec : ∀ q a b, q < 72 ∧ b < 16 ∧ a < 32 ∧ words f q a b ≠ 0 →
    (kind q b = 1 → |dot v f q a b - cf v q a b| ≤ 9 * (count f q a b + 1) / B₁ ^ words f q a b) ∧
    (kind q b = 2 → dot A f q a b ≤ A (item q a b)) ∧
    (kind q b = 3 → item q a b ≠ 3072 → |ld q a b - cf v q a b| ≤ 9 / B₁ ^ words f q a b) ∧
    (kind q b = 4 → const f ρ y a b < B₂ ∧ const f ρ y a b / B₁ ≤ A (item q a b) ∧ (words f q a b = 3 → v (item q a b) = const f ρ y a b / B₁))

def ins (f c : ℕ) := if c = 2 then (tri (fdeg f + 1)).erase (0, 0) else tri (fdeg f + 1)
def outs (f : ℕ) := reg (frows f + 1) fun b => if b < frows f then fout f - 2 * b + 1 else 1
def regX (f : ℕ) (v : ℕ → ℝ) (c : ℕ) : C2 → ℂ := ev (ins f c) (cf v (4 + c))


theorem ev_cut : ev (tri (n + 1)) (fun a b => v (if n < a + 2 * b then 96 else item q a b)) z = ev (tri (n + 1)) (cf v q) z :=
  sum_congr rfl fun m hm => by simp only [if_neg (Nat.le_of_lt_succ (mem_tri.1 hm)).not_gt, cf]
theorem ev_ins {u} : ev (ins f c) u z = ev (tri (fdeg f + 1)) u z - if c = 2 then (u 0 0 : ℂ) else 0 := by
  unfold ins; /-> ⊢ ev (if c = 2 then (tri (fdeg f + 1)).erase (0, 0) else tri (fdeg f + 1)) u z = … -/ split_ifs <;> simp [ev, mon]

def Tail (f ρ : ℕ) (v A : ℕ → ℝ) (z : C2) (q : ℕ) (E : ℂ) : Prop :=
  ∀ a n, a + n = fdeg f + 1 → ‖E - ev (tri n) (cf v q) z‖ ≤ A (item q a 15) * rpow ρ ^ n

namespace Regs
variable (R : Regs f ρ y v A ld)
include R

theorem nn (i) : 0 ≤ A i := (abs_nonneg _).trans (R.abs i)
theorem norm (i) : ‖(v i : ℂ)‖ ≤ A i := by simpa using R.abs i
theorem v96 : v 96 = 0 := by simpa [item, const] using ((R.exec 0 0 3 (by simp [words])).2.2.2 rfl).2.2 (by simp [words])
theorem v97 : v 97 = 1 := by simpa [item, const] using ((R.exec 0 1 3 (by simp [words])).2.2.2 rfl).2.2 (by simp [words])
theorem A97 (i) : A i ≤ pv A (pair 97 i) := by
  rw [pv_pair (by simp)]
  --> ⊢ A i ≤ A 97 * A i
  exact le_mul_of_one_le_left (R.nn i) (by simpa [R.v97] using R.abs 97)

theorem geo (a b k i : ℕ) (h : (b < 16 ∧ a < 32 ∧ words f 0 a b ≠ 0) ∧ const f ρ y a b = k * geo i ∧ i < 4096) : k * rpow i ≤ A (item 0 a b) := by
  grw [← ((R.exec 0 a b ⟨by simp, h.1⟩).2.2.2 rfl).2.1, h.2.1, Nat.cast_mul, ← (R.L i h.2.2).1]
  --> ⊢ ↑k * rpow i ≤ ↑k * (18014398509481984 * rpow i) / 18014398509481984
  linarith

theorem eta : ∑ n ∈ range 25, 9 * nterms f n / B₁ ^ digits f n * rpow ρ ^ n ≤ A 0 * rpow ρ ^ (fdeg f + 1) := by
  obtain ⟨a : Numerics.eta f ρ < _, b : Numerics.eta f ρ / B₁ ≤ A 0, -⟩ := (R.exec 0 0 0 (by simp [words])).2.2.2 rfl
  --> a : Numerics.eta f ρ < 36028797018963968;  b : ↑(Numerics.eta f ρ) / 18014398509481984 ≤ A 0
  have := @rpow_pos ρ
  --> this : 0 < rpow ρ
  grw [← b, ← rpow_mul, div_mul_eq_mul_div, ← (R.sum ρ R.par.1).resolve_left a.not_ge, sum_div]
  --> ⊢ … ≤ ∑ i ∈ range 25, ↑(9 * nterms f i) * two (1078 - 54 * digits f i) * rpow (i * ρ) / 18014398509481984
  refine (sum_congr rfl fun n hn => ?_).le
  --> n : ℕ;  hn : n ∈ range 25
  --> ⊢ … = ↑(9 * nterms f n) * two (1078 - 54 * digits f n) * rpow (n * ρ) / 18014398509481984
  have := R.dig n ((mem_range.1 hn).trans (by simp))
  --> this : 0 < digits f n ∧ digits f n ≤ 3
  rw [rpow_mul, two_sub (54 * digits f n) (b := 1078), two_eq, ex2_two 54, pow_mul]
  --> ⊢ … = ↑(9 * nterms f n) * (2 ^ 54 / (2 ^ 54) ^ digits f n) * rpow ρ ^ n / 18014398509481984
  norm_num; /-> ⊢ … = 9 * ↑(nterms f n) * (18014398509481984 / 18014398509481984 ^ digits f n) * rpow ρ ^ n / 18014398509481984 -/ ring

theorem round {s} (hz : In (rpow ρ) (rpow ρ ^ 2) z) (hq : q < 72 ∧ q ≠ 0 ∧ q ≠ 7)
    (h : ∀ m ∈ s, level f q m.1 m.2 < 25 ∧ item q m.1 m.2 ≠ 3072 ∧ words f q m.1 m.2 = digits f (level f q m.1 m.2)) :
    ‖ev s (if q < 7 then ld q else dot v f q) z - ev s (cf v q) z‖ ≤ A 0 * rpow ρ ^ (rdeg f q + 1) := by
  obtain ⟨k, hk⟩ := Nat.exists_eq_add_of_le (R.rdeg_le q)
  --> k : ℕ;  hk : fdeg f = rdeg f q + k
  have r0 := @rpow_pos ρ
  --> r0 : 0 < rpow ρ
  have lv (a b) : level f q a b = k + (a + 2 * b) := by unfold level; /-> ⊢ a + 2 * b + (fdeg f - rdeg f q) = k + (a + 2 * b) -/ omega
  let u (n) : ℝ := 9 * nterms f (k + n) / B₁ ^ digits f (k + n)
  have e (N) : ∑ m ∈ tri N, u (m.1 + 2 * m.2) / ((m.1 + 2 * m.2) / 2 + 1 : ℕ) * rpow ρ ^ (m.1 + 2 * m.2) = ∑ n ∈ range N, u n * rpow ρ ^ n := by
    induction N with
    --> ⊢ ∑ m ∈ tri 0, … = ∑ n ∈ range 0, u n * rpow ρ ^ n
    | zero => rfl
    | succ n ih =>
      --> n : ℕ
      --> ih : ∑ m ∈ tri n, u (m.1 + 2 * m.2) / ↑((m.1 + 2 * m.2) / 2 + 1) * rpow ρ ^ (m.1 + 2 * m.2) = ∑ n ∈ range n, u n * rpow ρ ^ n
      --> ⊢ ∑ m ∈ tri (n + 1), … = ∑ n ∈ range (n + 1), u n * rpow ρ ^ n
      rw [tri_succ, ih, sum_range_succ _ n, add_right_inj, sum_congr rfl fun b hb => by rw [Nat.sub_add_cancel (by simp at hb; /-> b : ℕ;  hb : b ≤ n / 2  ⊢ 2 * b ≤ n -/ omega)]]
      --> ⊢ ∑ b ∈ range (n / 2 + 1), u n / ↑(n / 2 + 1) * rpow ρ ^ n = u n * rpow ρ ^ n
      simp; /-> ⊢ (↑(n / 2) + 1) * (u n / (↑(n / 2) + 1) * rpow ρ ^ n) = u n * rpow ρ ^ n -/ field
  rw [ev_sub]
  --> ⊢ ‖ev s (fun a b => (if q < 7 then ld q else dot v f q) a b - cf v q a b) z‖ ≤ A 0 * rpow ρ ^ (rdeg f q + 1)
  refine (norm_sum_le_of_le _ fun m hm => norm_mul_le_of_le ?_ (mon_le hz m)).trans <| (sum_le_sum_of_subset_of_nonneg
    (fun m hm => by have := lv _ _ ▸ (h m hm).1; simp; omega) fun _ _ _ => ?_).trans ((e (25 - k)).trans_le ?_)
  --> m : ℕ × ℕ;  hm : m ∈ s  ⊢ ‖↑(… m.1 m.2)‖ ≤ u (m.1 + 2 * m.2) / ↑((m.1 + 2 * m.2) / 2 + 1)
  · obtain ⟨h1, h2, h3⟩ := h m hm
    --> h1 : level f q m.1 m.2 < 25;  h2 : item q m.1 m.2 ≠ 3072
    --> h3 : words f q m.1 m.2 = digits f (level f q m.1 m.2)
    have := R.dig _ (h1.trans (by simp))
    --> this : 0 < digits f (level f q m.1 m.2) ∧ digits f (level f q m.1 m.2) ≤ 3
    simp only [lv] at h1 h3 this
    --> h1 : k + (m.1 + 2 * m.2) < 25;  h3 : words f q m.1 m.2 = digits f (k + (m.1 + 2 * m.2))
    --> this : 0 < digits f (k + (m.1 + 2 * m.2)) ∧ digits f (k + (m.1 + 2 * m.2)) ≤ 3
    have b : m.2 ≠ 15 := by omega
    obtain ⟨x, -, y, -⟩ := R.exec q m.1 m.2 (by omega)
    --> R : Regs f ρ y✝ v A ld
    --> x : kind q m.2 = 1 → |dot v f q m.1 m.2 - cf v q m.1 m.2| ≤ 9 * (↑(count f q m.1 m.2) + 1) / 18014398509481984 ^ words f q m.1 m.2
    --> y : kind q m.2 = 3 → item q m.1 m.2 ≠ 3072 → |ld q m.1 m.2 - cf v q m.1 m.2| ≤ 9 / 18014398509481984 ^ words f q m.1 m.2
    obtain ⟨_, ⟨-, -, -, w⟩, -⟩ := R.word (q := q) (a := m.1) (b := m.2) (by omega)
    --> w : m.2 = 15 ∨ q = 0 ∨ q = 7 ∨ ((m.1 + 2 * m.2) / 2 + 1) * (count f q m.1 m.2 + 1) ≤ nterms f (level f q m.1 m.2)
    simp only [b, hq, false_or, lv] at w
    --> w : ((m.1 + 2 * m.2) / 2 + 1) * (count f q m.1 m.2 + 1) ≤ nterms f (k + (m.1 + 2 * m.2))
    refine le_trans (b := 9 * (count f q m.1 m.2 + 1 : ℝ) / B₁ ^ words f q m.1 m.2) ?_ ?_
    --> ⊢ … ≤ 9 * (↑(count f q m.1 m.2) + 1) / 18014398509481984 ^ words f q m.1 m.2
    · rw [Complex.norm_real]
      --> ⊢ ‖… m.1 m.2‖ ≤ …
      split_ifs with c
      --> c : q < 7  ⊢ ‖(fun a b => ld q a b - cf v q a b) m.1 m.2‖ ≤ …
      · exact (y (by simp [kind, b, hq, c]) h2).trans (by gcongr; /-> ⊢ 9 ≤ 9 * (↑(count f q m.1 m.2) + 1) -/ simp)
      --> c : ¬q < 7  ⊢ ‖(fun a b => dot v f q a b - cf v q a b) m.1 m.2‖ ≤ …
      · exact x (by simp [kind, b, hq, c])
    --> ⊢ 9 * (↑(count f q m.1 m.2) + 1) / 18014398509481984 ^ words f q m.1 m.2 ≤ …
    unfold u
    --> ⊢ … ≤ 9 * ↑(nterms f (k + (m.1 + 2 * m.2))) / 18014398509481984 ^ digits f (k + (m.1 + 2 * m.2)) / ↑((m.1 + 2 * m.2) / 2 + 1)
    grw [← w, h3]
    --> ⊢ 9 * (↑(count f q m.1 m.2) + 1) / … ≤ 9 * ↑(((m.1 + 2 * m.2) / 2 + 1) * (count f q m.1 m.2 + 1)) / 18014398509481984 ^ digits f (k + (m.1 + 2 * m.2)) / ↑((m.1 + 2 * m.2) / 2 + 1)
    exact le_of_eq (by push_cast; /-> ⊢ … = 9 * ((↑((m.1 + 2 * m.2) / 2) + 1) * (↑(count f q m.1 m.2) + 1)) / … / (↑((m.1 + 2 * m.2) / 2) + 1) -/ field)
  --> x✝² : ℕ × ℕ;  x✝¹ : x✝² ∈ tri (25 - k);  x✝ : x✝² ∉ s
  --> ⊢ 0 ≤ u (x✝².1 + 2 * x✝².2) / ↑((x✝².1 + 2 * x✝².2) / 2 + 1) * rpow ρ ^ (x✝².1 + 2 * x✝².2)
  · positivity
  --> ⊢ ∑ n ∈ range (25 - k), u n * rpow ρ ^ n ≤ A 0 * rpow ρ ^ (rdeg f q + 1)
  have := R.eta
  --> this : ∑ n ∈ range 25, 9 * ↑(nterms f n) / 18014398509481984 ^ digits f n * rpow ρ ^ n ≤ A 0 * rpow ρ ^ (fdeg f + 1)
  rw [show 25 = k + (25 - k) by have := R.bounds; omega, sum_range_add] at this
  --> this : ∑ x ∈ range k, 9 * ↑(nterms f x) / 18014398509481984 ^ digits f x * rpow ρ ^ x + ∑ x ∈ range (25 - k), 9 * ↑(nterms f (k + x)) / 18014398509481984 ^ digits f (k + x) * rpow ρ ^ (k + x) ≤ A 0 * rpow ρ ^ (fdeg f + 1)
  rw [← mul_le_mul_iff_left₀ (pow_pos r0 k), sum_mul]
  --> ⊢ ∑ i ∈ range (25 - k), u i * rpow ρ ^ i * rpow ρ ^ k ≤ A 0 * rpow ρ ^ (rdeg f q + 1) * rpow ρ ^ k
  convert le_of_add_le_of_nonneg_right this (by positivity) using 1
  --> ⊢ … = ∑ x ∈ range (25 - k), 9 * ↑(nterms f (k + x)) / 18014398509481984 ^ digits f (k + x) * rpow ρ ^ (k + x)
  exacts [sum_congr rfl fun _ _ => by ring, by rw [hk]; /-> ⊢ A 0 * rpow ρ ^ (rdeg f q + 1) * rpow ρ ^ k = A 0 * rpow ρ ^ (rdeg f q + k + 1) -/ ring]

theorem lip (hc : c < 3) (hb : b < 2) : maj (ins f c) (cf v (4 + c)) (rpow ρ) (rpow ρ ^ 2) 0 (1 - b) b ≤ A (item 7 c b) * rpow ρ ^ (b + 1) := by
  have := R.bounds; have r0 := @rpow_pos ρ
  --> this : fout f ≤ 24 ∧ 0 < frows f ∧ 2 * frows f ≤ fout f + 1 ∧ 2 ≤ rowdeg f 0 ∧ rowdeg f 0 ≤ fdeg f ∧ fdeg f ≤ 24
  --> r0 : 0 < rpow ρ
  grw [← (R.exec 7 c b (by simp [words]; omega)).2.1 (by simp [kind])]
  --> ⊢ maj (ins f c) (cf v (4 + c)) (rpow ρ) (rpow ρ ^ 2) 0 (1 - ↑b) ↑b ≤ dot A f 7 c b * rpow ρ ^ (b + 1)
  rw [show dot A f 7 c b = _ from Eq.trans (by simp [dot, count, kind, term]) (R.M.sum (n := fdeg f)
    (fun m => pv A (pair (if (if b = 0 then m.1 else m.2) = 0 then 96 else item 0 (m.1 + 2 * m.2) (b + 1)) (item (4 + c) m.1 m.2))) (by omega)), sum_mul]
  --> ⊢ … ≤ ∑ i ∈ tri (fdeg f + 1), pv A (pair (if (if b = 0 then i.1 else i.2) = 0 then 96 else item 0 (i.1 + 2 * i.2) (b + 1)) (item (4 + c) i.1 i.2)) * rpow ρ ^ (b + 1)
  refine (sum_le_sum_of_subset_of_nonneg (t := tri (fdeg f + 1)) (by unfold ins; /-> ⊢ (if c = 2 then (tri (fdeg f + 1)).erase (0, 0) else tri (fdeg f + 1)) ⊆ tri (fdeg f + 1) -/ split_ifs <;> simp [erase_subset])
    fun _ _ _ => by interval_cases b <;> simp <;> positivity).trans (sum_le_sum fun ⟨i, j⟩ h => ?_)
  --> x✝ : ℕ × ℕ;  i j : ℕ;  h : (i, j) ∈ tri (fdeg f + 1)
  --> ⊢ |cf v (4 + c) (i, j).1 (i, j).2| * rpow ρ ^ (i, j).1 * (rpow ρ ^ 2) ^ (i, j).2 * (0 + ↑(i, j).1 * (1 - ↑b) + ↑(i, j).2 * ↑b) ≤ pv A (pair (if (if b = 0 then (i, j).1 else (i, j).2) = 0 then 96 else item 0 ((i, j).1 + 2 * (i, j).2) (b + 1)) (item (4 + c) (i, j).1 (i, j).2)) * rpow ρ ^ (b + 1)
  simp only [mem_tri] at h ⊢
  --> h : i + 2 * j < fdeg f + 1
  --> ⊢ |cf v (4 + c) i j| * rpow ρ ^ i * (rpow ρ ^ 2) ^ j * (0 + ↑i * (1 - ↑b) + ↑j * ↑b) ≤ pv A (pair (if (if b = 0 then i else j) = 0 then 96 else item 0 (i + 2 * j) (b + 1)) (item (4 + c) i j)) * rpow ρ ^ (b + 1)
  obtain ⟨k, e, l, e'⟩ : ∃ k, (if b = 0 then i else j) = k ∧ k ≤ (i + 2 * j) / (b + 1) ∧ (0 + i * (1 - b) + j * b : ℝ) = k :=
    ⟨_, rfl, by interval_cases b <;> simp <;> omega⟩
  rw [e, e', pv_pair (by unfold item; /-> ⊢ (if k = 0 then 96 else 512 * 0 + 32 * (b + 1) + (i + 2 * j)) < 65536 -/ split_ifs <;> omega)]
  --> ⊢ … * ↑k ≤ A (if k = 0 then 96 else item 0 (i + 2 * j) (b + 1)) * A (item (4 + c) i j) * rpow ρ ^ (b + 1)
  have := R.nn (item (4 + c) i j); have := R.nn 96
  --> this✝ : 0 ≤ A (item (4 + c) i j);  this : 0 ≤ A 96
  split_ifs with k0
  --> k0 : k = 0
  --> ⊢ |cf v (4 + c) i j| * rpow ρ ^ i * (rpow ρ ^ 2) ^ j * ↑k ≤ A 96 * A (item (4 + c) i j) * rpow ρ ^ (b + 1)
  · simp [k0]; /-> ⊢ 0 ≤ A 96 * A (item (4 + c) i j) * rpow ρ ^ (b + 1) -/ positivity
  --> k0 : ¬k = 0  ⊢ … ≤ A (item 0 (i + 2 * j) (b + 1)) * A (item (4 + c) i j) * rpow ρ ^ (b + 1)
  have p : b + 1 ≤ i + 2 * j := by interval_cases b <;> omega
  grw [cf, R.abs, l, ← R.geo (i + 2 * j) (b + 1) ((i + 2 * j) / (b + 1)) ((i + 2 * j - (b + 1)) * ρ) ⟨by simp [words, show b + 1 < 3 ∧ i + 2 * j ≤ fdeg f by omega]; omega, by simp [const, show b + 1 < 3 by omega],
    by grw [R.par.1.le]; /-> ⊢ (i + 2 * j - (b + 1)) * 144 < 4096 -/ omega⟩]
  --> ⊢ A (item (4 + c) i j) * rpow ρ ^ i * (rpow ρ ^ 2) ^ j * ↑((i + 2 * j) / (b + 1)) ≤ ↑((i + 2 * j) / (b + 1)) * rpow ((i + 2 * j - (b + 1)) * ρ) * A (item (4 + c) i j) * rpow ρ ^ (b + 1)
  rw [rpow_mul, pow_sub₀ _ r0.ne' p]
  --> ⊢ … ≤ ↑((i + 2 * j) / (b + 1)) * (rpow ρ ^ (i + 2 * j) * (rpow ρ ^ (b + 1))⁻¹) * A (item (4 + c) i j) * rpow ρ ^ (b + 1)
  exact le_of_eq (by field)

variable (hz : In (rpow ρ) (rpow ρ ^ 2) z)
include hz

theorem tail {E} (hq : 4 ≤ q ∧ q ≠ 7 ∧ q ≤ 6 + fout f) (h : ‖E - ev (tri (fdeg f + 1)) (cf v q) z‖ ≤ A (item q 0 15) * rpow ρ ^ (fdeg f + 1)) :
    Tail f ρ v A z q E := by
  have := R.bounds; have r0 := @rpow_pos ρ
  --> this : fout f ≤ 24 ∧ 0 < frows f ∧ 2 * frows f ≤ fout f + 1 ∧ 2 ≤ rowdeg f 0 ∧ rowdeg f 0 ≤ fdeg f ∧ fdeg f ≤ 24
  --> r0 : 0 < rpow ρ
  have hq' : q ≠ 0 ∧ ¬q < 4 ∧ q < 36 := by omega
  intro a
  --> a : ℕ  ⊢ ∀ (n : ℕ), a + n = fdeg f + 1 → ‖E - ev (tri n) (cf v q) z‖ ≤ A (item q a 15) * rpow ρ ^ n
  induction a with
  --> ⊢ ∀ (n : ℕ), 0 + n = fdeg f + 1 → ‖E - ev (tri n) (cf v q) z‖ ≤ A (item q 0 15) * rpow ρ ^ n
  | zero => simpa
  | succ a ih =>
    --> ih : ∀ (n : ℕ), a + n = fdeg f + 1 → ‖E - ev (tri n) (cf v q) z‖ ≤ A (item q a 15) * rpow ρ ^ n
    --> ⊢ ∀ (n : ℕ), a + 1 + n = fdeg f + 1 → ‖E - ev (tri n) (cf v q) z‖ ≤ A (item q (a + 1) 15) * rpow ρ ^ n
    intro n hn
    --> n : ℕ;  hn : a + 1 + n = fdeg f + 1
    grw [← (R.exec q (a + 1) 15 (by simp [words, hq, hq']; omega)).2.1 (by simp [kind, hq'])]
    --> ⊢ ‖E - ev (tri n) (cf v q) z‖ ≤ dot A f q (a + 1) 15 * rpow ρ ^ n
    rw [dot, show count f q (a + 1) 15 = n / 2 + 1 + 1 by simp [count, kind, hq, hq']; omega, sum_range_succ', add_mul, sum_mul]
    --> ⊢ ‖E - ev (tri n) (cf v q) z‖ ≤ ∑ i ∈ range (n / 2 + 1), pv A (term f q (a + 1) 15 (i + 1)) * rpow ρ ^ n + pv A (term f q (a + 1) 15 0) * rpow ρ ^ n
    refine nle (norm_add_le_of_le (norm_sum_le_of_le (f := fun b => cf v q (n - 2 * b) b * mon z (n - 2 * b, b)) _ fun b hb => ?_)
      ((ih (n + 1) (by omega)).trans ?_)) (by simp only [ev, tri_succ]; ring) le_rfl
    --> b : ℕ;  hb : b ∈ range (n / 2 + 1)
    --> ⊢ ‖↑(cf v q (n - 2 * b) b) * mon z (n - 2 * b, b)‖ ≤ pv A (term f q (a + 1) 15 (b + 1)) * rpow ρ ^ n
    · rw [mem_range] at hb
      --> hb : b < n / 2 + 1
      convert! norm_mul_le_of_le ((R.norm _).trans (R.A97 _)) (mon_le hz _) using 3
      --> ⊢ term f q (a + 1) 15 (b + 1) = pair 97 (item q (n - 2 * b) b)
      · simp [term, hq]; congr 2; /-> ⊢ fdeg f + 2 - a - 2 * (b + 1) = n - 2 * b -/ omega
      --> ⊢ n = (n - 2 * b, b).1 + 2 * (n - 2 * b, b).2
      · simp; /-> ⊢ n = n - 2 * b + 2 * b -/ omega
    --> ⊢ A (item q a 15) * rpow ρ ^ (n + 1) ≤ pv A (term f q (a + 1) 15 0) * rpow ρ ^ n
    have g : rpow ρ ≤ A 1 := by simpa [item] using R.geo 1 0 1 ρ (by simp [words, const]; /-> ⊢ ρ < 4096 -/ linarith [R.par])
    have := R.nn (item q a 15)
    --> this : 0 ≤ A (item q a 15)
    simp [term, hq, pv_pair]
    --> ⊢ A (item q a 15) * rpow ρ ^ (n + 1) ≤ A 1 * A (item q a 15) * rpow ρ ^ n
    grw [← g]
    --> ⊢ A (item q a 15) * rpow ρ ^ (n + 1) ≤ rpow ρ * A (item q a 15) * rpow ρ ^ n
    exact le_of_eq (by ring)

theorem tailX (hc : c < 3) : Tail f ρ v A z (4 + c) (ev (tri (fdeg f + 1)) (cf v (4 + c)) z) :=
  R.tail hz (by omega) (by simpa using mul_nonneg (R.nn _) (pow_pos rpow_pos _).le)

omit hz in
theorem dot_coef (hq : 8 ≤ q ∧ q < 72) (h : a + 2 * b < 25) : dot v f q a b =
    ∑ m ∈ range (rowlen f q), cf v (1 + q % 3) (m + 1) (23 - q / 3) * cf v (xpow (m + 1)) a b +
    ((if (a, b) = (0, 0) then (if q < 36 then 0 else cf v (1 + q % 3) 0 (23 - q / 3)) - if q = 71 then cf v 6 0 0 else 0 else 0) +
      (if q = 71 then cf v 6 a b else 0)) +
    ∑ m ∈ tri (vdeg f q + 1), (if m.1 ≤ a ∧ m.2 ≤ b then cf v (ureg q) (a - m.1) (b - m.2) else 0) * v (vitem f q m.1 m.2) := by
  have k : q ≠ 0 ∧ q ≠ 7 ∧ ¬q < 7 ∧ b ≠ 15 ∧ b < 15 := by omega
  have : rowlen f q ≤ 24 := by have := R.bounds; unfold rowlen; /-> this : fout f ≤ 24 ∧ 0 < frows f ∧ 2 * frows f ≤ fout f + 1 ∧ 2 ≤ rowdeg f 0 ∧ rowdeg f 0 ≤ fdeg f ∧ fdeg f ≤ 24  ⊢ (if q < 36 then 0 else fout f - 2 * (23 - q / 3)) ≤ 24 -/ split_ifs <;> omega
  rw [dot, show count f q a b = rowlen f q + min (addend q a b) 1 + (min a (vdeg f q) + 1) * (min b (vdeg f q / 2) + 1) by
    simp [count, kind, k]; ring, sum_range_add, sum_range_add]
  --> ⊢ ∑ x ∈ range (rowlen f q), pv v (term f q a b x) + ∑ x ∈ range (min (addend q a b) 1), pv v (term f q a b (rowlen f q + x)) + ∑ x ∈ range ((min a (vdeg f q) + 1) * (min b (vdeg f q / 2) + 1)), pv v (term f q a b (rowlen f q + min (addend q a b) 1 + x)) = …
  simp only [term, k, ↓reduceIte, coefterm]
  congr 1
  congr 1
  · exact sum_congr rfl fun m hm => by rw [mem_range] at hm; rw [if_pos hm, pv_pair (by unfold item; omega)]; /-> m : ℕ;  hm : m < rowlen f q  ⊢ v (item (1 + q % 3) (m + 1) (23 - q / 3)) * v (item (xpow (m + 1)) a b) = … -/ rfl
  · simp only [apply_ite (pv v)]
    rw [sum_ite_of_false (by simp), sum_ite_of_true fun m hm => by rw [mem_range] at hm; /-> m : ℕ;  hm : m < min (addend q a b) 1  ⊢ rowlen f q + m < rowlen f q + min (addend q a b) 1 -/ omega]
    --> ⊢ ∑ x ∈ range (min (addend q a b) 1), pv v (pair 97 (addend q a b)) = … + if q = 71 then cf v 6 a b else 0
    have e (q a b) (h : 0 < q) : min (item q a b) 1 = 1 := by unfold item; /-> ⊢ min (512 * q + 32 * b + a) 1 = 1 -/ omega
    simp only [sum_const, card_range, addend, Prod.mk.injEq, Nat.add_eq_zero_iff]
    --> ⊢ min (if q < 36 then 0 else if a = 0 ∧ b = 0 then item (1 + q % 3) 0 (23 - q / 3) else if q = 71 then item 6 a b else 0) 1 • pv v (pair 97 (if q < 36 then 0 else if a = 0 ∧ b = 0 then item (1 + q % 3) 0 (23 - q / 3) else if q = 71 then item 6 a b else 0)) = (if a = 0 ∧ b = 0 then … else 0) + if q = 71 then cf v 6 a b else 0
    split_ifs <;> first | omega | simp [*, cf, pv_pair, R.v97]
  simp only [Nat.add_sub_cancel_left, if_neg (Nat.le_add_right ..).not_gt, if_neg (le_add_right (Nat.le_add_right ..)).not_gt]
  --> ⊢ ∑ x ∈ …, pv v (pair (item (ureg q) (a - x % (min a (vdeg f q) + 1)) (b - x / (min a (vdeg f q) + 1))) (vitem f q (x % (min a (vdeg f q) + 1)) (x / (min a (vdeg f q) + 1)))) = …
  rw [sum_grid fun m => pv v (pair (item (ureg q) (a - m.1) (b - m.2)) (vitem f q m.1 m.2))]
  --> ⊢ ∑ m ∈ reg (min b (vdeg f q / 2) + 1) fun x => min a (vdeg f q) + 1, pv v (pair (item (ureg q) (a - m.1) (b - m.2)) (vitem f q m.1 m.2)) = …
  simp (disch := unfold item ureg; split_ifs <;> omega) only [pv_pair]
  --> ⊢ ∑ x ∈ …, v (item (ureg q) (a - x.1) (b - x.2)) * v (vitem f q x.1 x.2) = …
  refine sum_congr_of_eq_on_inter (fun m x y => ?_) (fun m x y => ?_) fun m x y => ?_ <;> simp only [mem_reg, mem_tri] at x y
  --> R : Regs f ρ y✝ v A ld;  m : ℕ × ℕ;  x : m.2 < min b (vdeg f q / 2) + 1 ∧ m.1 < min a (vdeg f q) + 1
  --> y : ¬m.1 + 2 * m.2 < vdeg f q + 1
  --> ⊢ v (item (ureg q) (a - m.1) (b - m.2)) * v (vitem f q m.1 m.2) = 0
  · rw [vitem, if_pos (by omega), R.v96, mul_zero]
  --> R : Regs f ρ y✝ v A ld;  m : ℕ × ℕ;  x : m.1 + 2 * m.2 < vdeg f q + 1
  --> y : ¬(m.2 < min b (vdeg f q / 2) + 1 ∧ m.1 < min a (vdeg f q) + 1)
  --> ⊢ (if m.1 ≤ a ∧ m.2 ≤ b then cf v (ureg q) (a - m.1) (b - m.2) else 0) * v (vitem f q m.1 m.2) = 0
  · rw [if_neg (by omega), zero_mul]
  --> R : Regs f ρ y✝ v A ld;  m : ℕ × ℕ;  x : m.2 < min b (vdeg f q / 2) + 1 ∧ m.1 < min a (vdeg f q) + 1
  --> y : m.1 + 2 * m.2 < vdeg f q + 1  ⊢ v (item (ureg q) (a - m.1) (b - m.2)) * v (vitem f q m.1 m.2) = …
  · rw [if_pos (by omega), cf]

theorem step {X U V : ℂ} (hq : 8 ≤ q ∧ q < 72) (live : ¬(q < 36 ∧ 6 + fout f < q ∨ 36 ≤ q ∧ frows f ≤ 23 - q / 3)) (hd : vdeg f q ≤ rdeg f q)
    (hu : Tail f ρ v A z (ureg q) U) (hx : ∀ m < rowlen f q, Tail f ρ v A z (xpow (m + 1)) (X ^ (m + 1)))
    (hv : ‖U * (V - ev (tri (vdeg f q + 1)) (fun a b => v (vitem f q a b)) z)‖ ≤ pv A (errterm f q (rowlen f q + 2)) * rpow ρ ^ (rdeg f q + 1)) :
    ‖U * V + (∑ m ∈ range (rowlen f q), cf v (1 + q % 3) (m + 1) (23 - q / 3) * X ^ (m + 1) + ↑(if q < 36 then 0 else cf v (1 + q % 3) 0 (23 - q / 3))) +
      (if q = 71 then regX f v 2 z else 0) - ev (tri (rdeg f q + 1)) (cf v q) z‖ ≤ A (item q 0 15) * rpow ρ ^ (rdeg f q + 1) := by
  have := R.bounds; have := R.rdeg_le q; have r0 := @rpow_pos ρ
  --> this✝ : fout f ≤ 24 ∧ 0 < frows f ∧ 2 * frows f ≤ fout f + 1 ∧ 2 ≤ rowdeg f 0 ∧ rowdeg f 0 ≤ fdeg f ∧ fdeg f ≤ 24
  --> this : rdeg f q ≤ fdeg f;  r0 : 0 < rpow ρ
  have k : q ≠ 0 ∧ q ≠ 7 ∧ ¬q < 7 ∧ ¬q < 4 := by omega
  have : rowlen f q ≤ 24 := by unfold rowlen; /-> ⊢ (if q < 36 then 0 else fout f - 2 * (23 - q / 3)) ≤ 24 -/ split_ifs <;> omega
  have r := R.round hz (q := q) (s := tri (rdeg f q + 1)) (by omega) fun m hm => by
    --> m : ℕ × ℕ;  hm : m ∈ tri (rdeg f q + 1)
    --> ⊢ level f q m.1 m.2 < 25 ∧ item q m.1 m.2 ≠ 3072 ∧ words f q m.1 m.2 = digits f (level f q m.1 m.2)
    rw [mem_tri] at hm
    --> hm : m.1 + 2 * m.2 < rdeg f q + 1
    simp only [words, k, live, ↓reduceIte, level, item]
    --> ⊢ m.1 + 2 * m.2 + (fdeg f - rdeg f q) < 25 ∧ 512 * q + 32 * m.2 + m.1 ≠ 3072 ∧ (if m.2 = 15 then if m.1 = 0 ∨ q < 36 ∧ m.1 ≤ fdeg f + 1 then 1 else 0 else if m.1 + 2 * m.2 ≤ rdeg f q then digits f (m.1 + 2 * m.2 + (fdeg f - rdeg f q)) else 0) = digits f (m.1 + 2 * m.2 + (fdeg f - rdeg f q))
    rw [if_neg (by omega), if_pos (by omega)]
    --> ⊢ … ∧ 512 * q + 32 * m.2 + m.1 ≠ 3072 ∧ … = …
    omega
  --> r : ‖ev (tri (rdeg f q + 1)) (if q < 7 then ld q else dot v f q) z - ev (tri (rdeg f q + 1)) (cf v q) z‖ ≤ A 0 * rpow ρ ^ (rdeg f q + 1)
  rw [if_neg k.2.2.1] at r
  --> r : ‖ev (tri (rdeg f q + 1)) (dot v f q) z - ev (tri (rdeg f q + 1)) (cf v q) z‖ ≤ A 0 * rpow ρ ^ (rdeg f q + 1)
  have t1 (m) (hm : m ∈ range (rowlen f q)) : ‖cf v (1 + q % 3) (m + 1) (23 - q / 3) * (X ^ (m + 1) - ev (tri (rdeg f q + 1)) (cf v (xpow (m + 1))) z)‖ ≤
      pv A (errterm f q m) * rpow ρ ^ (rdeg f q + 1) := by
    rw [mem_range] at hm
    --> hm : m < rowlen f q
    rw [errterm, if_pos hm, pv_pair (by unfold item; omega), mul_assoc]
    --> ⊢ … ≤ A (item (1 + q % 3) (m + 1) (23 - q / 3)) * (A (item (xpow (m + 1)) (level f q 0 0) 15) * rpow ρ ^ (rdeg f q + 1))
    exact norm_mul_le_of_le (R.norm _) (hx m hm _ _ (by unfold level; /-> ⊢ 0 + 2 * 0 + (fdeg f - rdeg f q) + (rdeg f q + 1) = fdeg f + 1 -/ omega))
  have t2 : ‖if q = 71 then ev (tri (fdeg f + 1)) (cf v 6) z - ev (tri (rdeg f q + 1)) (cf v 6) z else 0‖ ≤
      pv A (errterm f q (rowlen f q + 1)) * rpow ρ ^ (rdeg f q + 1) := by
    simp [errterm]
    --> ⊢ … ≤ pv A (pair 97 (if q = 71 then item 6 (level f q 0 0) 15 else 96)) * rpow ρ ^ (rdeg f q + 1)
    grw [← R.A97]
    --> ⊢ … ≤ A … * rpow ρ ^ (rdeg f q + 1)
    split_ifs
    --> h✝ : q = 71  ⊢ ‖…‖ ≤ A (item 6 (level f q 0 0) 15) * rpow ρ ^ (rdeg f q + 1)
    exacts [R.tailX hz (c := 2) (by simp) _ _ (by unfold level; omega), by simp [r0, R.nn]]
  have t3 (m) (hm : m ∈ tri (vdeg f q + 1)) : ‖(U - ev (tri (rdeg f q + 1 - (m.1 + 2 * m.2))) (cf v (ureg q)) z) * (v (vitem f q m.1 m.2) * mon z m)‖ ≤
      pv A (pair (item (ureg q) (level f q m.1 m.2) 15) (vitem f q m.1 m.2)) * rpow ρ ^ (rdeg f q + 1) := by
    rw [mem_tri] at hm
    --> hm : m.1 + 2 * m.2 < vdeg f q + 1
    refine (norm_mul_le_of_le (hu (level f q m.1 m.2) _ (by unfold level; omega)) (norm_mul_le_of_le (R.norm _) (mon_le hz m))).trans_eq ?_
    --> ⊢ A … * rpow ρ ^ (rdeg f q + 1 - (m.1 + 2 * m.2)) * (A (vitem f q m.1 m.2) * rpow ρ ^ (m.1 + 2 * m.2)) = pv A (pair (item (ureg q) (level f q m.1 m.2) 15) (vitem f q m.1 m.2)) * rpow ρ ^ (rdeg f q + 1)
    rw [pv_pair (by unfold item ureg level; split_ifs <;> omega), pow_sub₀ _ r0.ne' (by omega)]
    --> ⊢ … * (rpow ρ ^ (rdeg f q + 1) * (rpow ρ ^ (m.1 + 2 * m.2))⁻¹) * … = A … * A (vitem f q m.1 m.2) * rpow ρ ^ (rdeg f q + 1)
    field
  grw [← (R.exec q 0 15 (by simp [words, k, live, hq])).2.1 (by simp [kind, k])]
  --> ⊢ … ≤ dot A f q 0 15 * rpow ρ ^ (rdeg f q + 1)
  grw [R.A97 0] at r
  --> r : … ≤ pv A (pair 97 0) * rpow ρ ^ (rdeg f q + 1)
  refine nle (norm_add_le_of_le (norm_add_le_of_le (norm_add_le_of_le (norm_add_le_of_le (norm_sum_le_of_le _ t1) r) t2) hv)
    (norm_sum_le_of_le _ t3)) ?_ (le_of_eq ?_)
  · have e : ev (tri (rdeg f q + 1)) (dot v f q) z = _ := sum_congr rfl fun m hm => by rw [R.dot_coef hq (by rw [mem_tri] at hm; /-> m : ℕ × ℕ;  hm : m.1 + 2 * m.2 < rdeg f q + 1  ⊢ m.1 + 2 * m.2 < 25 -/ omega)]
    have s (m : ℕ × ℕ) := congr($(ev_shift (n := rdeg f q + 1) (z := z) (cf v (ureg q)) m) * v (vitem f q m.1 m.2))
    --> s : ∀ (m : ℕ × ℕ), ev (tri (rdeg f q + 1)) (fun a b => if m.1 ≤ a ∧ m.2 ≤ b then cf v (ureg q) (a - m.1) (b - m.2) else 0) z * ↑(v (vitem f q m.1 m.2)) = ev (tri (rdeg f q + 1 - (m.1 + 2 * m.2))) (cf v (ureg q)) z * mon z m * ↑(v (vitem f q m.1 m.2))
    --> ⊢ (long)
    conv at s => intro m; rw [ev, sum_mul]; simp only [mul_right_comm _ (mon _ _)]
    --> s : ∀ (m : ℕ × ℕ), ∑ x ∈ tri (rdeg f q + 1), ↑(if m.1 ≤ x.1 ∧ m.2 ≤ x.2 then cf v (ureg q) (x.1 - m.1) (x.2 - m.2) else 0) * ↑(v (vitem f q m.1 m.2)) * mon z x = … * ↑(v (vitem f q m.1 m.2)) * mon z m
    --> ⊢ (long)
    simp only [Complex.ofReal_add, Complex.ofReal_sum, Complex.ofReal_mul, add_mul, sum_add_distrib, sum_mul] at e
    rw [sum_comm, sum_comm (s := tri (rdeg f q + 1))] at e
    simp only [s] at e
    simp only [e, regX, ev_ins, mul_sub, sub_mul, sum_sub_distrib, ← mul_sum, mul_assoc]
    rcases Classical.propComplete (q = 71) with h | h <;> simp only [h] <;> simp [ev, apply_ite Complex.ofReal, -Prod.mk.injEq, mon] <;> ring
  --> ⊢ ∑ b ∈ range (rowlen f q), pv A (errterm f q b) * rpow ρ ^ (rdeg f q + 1) + pv A (pair 97 0) * rpow ρ ^ (rdeg f q + 1) + pv A (errterm f q (rowlen f q + 1)) * rpow ρ ^ (rdeg f q + 1) + pv A (errterm f q (rowlen f q + 2)) * rpow ρ ^ (rdeg f q + 1) + ∑ b ∈ tri (vdeg f q + 1), pv A (pair (item (ureg q) (level f q b.1 b.2) 15) (vitem f q b.1 b.2)) * rpow ρ ^ (rdeg f q + 1) = …
  rw [dot, show count f q 0 15 = rowlen f q + 3 + nmono (vdeg f q) by simp [count, kind, k]; ring, sum_mul, sum_range_add, ← R.M.sum _ (by omega)]
  --> ⊢ … + ∑ m ∈ range (nmono (vdeg f q)), pv A (pair (item (ureg q) (level f q (mono m % 32, mono m / 32).1 (mono m % 32, mono m / 32).2) 15) (vitem f q (mono m % 32, mono m / 32).1 (mono m % 32, mono m / 32).2)) * rpow ρ ^ (rdeg f q + 1) = ∑ x ∈ range (rowlen f q + 3), pv A (term f q 0 15 x) * rpow ρ ^ (rdeg f q + 1) + ∑ x ∈ range (nmono (vdeg f q)), pv A (term f q 0 15 (rowlen f q + 3 + x)) * rpow ρ ^ (rdeg f q + 1)
  simp only [term, k, ↓reduceIte, lt_irrefl, sum_range_succ]
  congr 1
  --> ⊢ … = ∑ x ∈ range (rowlen f q), pv A (errterm f q x) * rpow ρ ^ (rdeg f q + 1) + pv A (errterm f q (rowlen f q)) * rpow ρ ^ (rdeg f q + 1) + pv A (errterm f q (rowlen f q + 1)) * rpow ρ ^ (rdeg f q + 1) + pv A (errterm f q (rowlen f q + 2)) * rpow ρ ^ (rdeg f q + 1)
  · simp [errterm]
  --> ⊢ ∑ x ∈ range (nmono (vdeg f q)), pv A (pair (item (ureg q) (level f q (mono x % 32) (mono x / 32)) 15) (vitem f q (mono x % 32) (mono x / 32))) * rpow ρ ^ (rdeg f q + 1) = ∑ x ∈ range (nmono (vdeg f q)), pv A (errterm f q (rowlen f q + 3 + x)) * rpow ρ ^ (rdeg f q + 1)
  refine sum_congr rfl fun m _ => ?_
  --> m : ℕ;  x✝ : m ∈ range (nmono (vdeg f q))
  --> ⊢ pv A (pair (item (ureg q) (level f q (mono m % 32) (mono m / 32)) 15) (vitem f q (mono m % 32) (mono m / 32))) * rpow ρ ^ (rdeg f q + 1) = pv A (errterm f q (rowlen f q + 3 + m)) * rpow ρ ^ (rdeg f q + 1)
  rw [errterm, if_neg (by omega), if_neg (by omega), if_neg (by omega), if_neg (by omega), Nat.sub_sub, Nat.add_sub_cancel_left]

theorem bound (hc : c < 2) : ‖regX f v c z‖ ≤ A (item (4 + c) (fdeg f + 1) 15) ∧
    ‖regX f v c z - cf v (4 + c) 0 0‖ ≤ A (item (4 + c) (fdeg f) 15) * rpow ρ := by
  have := R.tailX hz (c := c) (by omega)
  --> this : Tail f ρ v A z (4 + c) (ev (tri (fdeg f + 1)) (cf v (4 + c)) z)
  rw [regX, ins, if_neg hc.ne]
  --> ⊢ ‖ev (tri (fdeg f + 1)) (cf v (4 + c)) z‖ ≤ A (item (4 + c) (fdeg f + 1) 15) ∧ ‖ev (tri (fdeg f + 1)) (cf v (4 + c)) z - ↑(cf v (4 + c) 0 0)‖ ≤ …
  exact ⟨by simpa [ev, show tri 0 = ∅ from rfl] using this _ 0 rfl, by simpa [ev, mon, show tri 1 = {(0, 0)} from rfl] using this _ 1 rfl⟩

theorem power (h : n < fout f) : Tail f ρ v A z (xpow (n + 1)) (regX f v 0 z ^ (n + 1)) := by
  have := R.bounds
  --> this : fout f ≤ 24 ∧ 0 < frows f ∧ 2 * frows f ≤ fout f + 1 ∧ 2 ≤ rowdeg f 0 ∧ rowdeg f 0 ≤ fdeg f ∧ fdeg f ≤ 24
  have t : Tail f ρ v A z 4 (regX f v 0 z) := R.tailX hz (c := 0) (by simp)
  induction n with
  --> h : 0 < fout f  ⊢ Tail f ρ v A z (xpow (0 + 1)) (regX f v 0 z ^ (0 + 1))
  | zero => simpa
  | succ n ih =>
    --> ih : n < fout f → Tail f ρ v A z (xpow (n + 1)) (regX f v 0 z ^ (n + 1));  h : n + 1 < fout f
    --> ⊢ Tail f ρ v A z (xpow (n + 1 + 1)) (regX f v 0 z ^ (n + 1 + 1))
    have k : 8 + n < 36 ∧ 8 + n ≠ 71 ∧ 8 + n - 7 = n + 1 ∧ xpow (n + 1) ≠ 0 ∧ xpow (n + 1) < 36 ∧ xpow (n + 1 + 1) = 8 + n := by
      unfold xpow; /-> ⊢ 8 + n < 36 ∧ 8 + n ≠ 71 ∧ 8 + n - 7 = n + 1 ∧ (if n + 1 = 1 then 4 else 6 + (n + 1)) ≠ 0 ∧ (if n + 1 = 1 then 4 else 6 + (n + 1)) < 36 ∧ (if n + 1 + 1 = 1 then 4 else 6 + (n + 1 + 1)) = 8 + n -/ split_ifs <;> omega
    rw [k.2.2.2.2.2]
    --> ⊢ Tail f ρ v A z (8 + n) (regX f v 0 z ^ (n + 1 + 1))
    refine R.tail hz (by omega) ?_
    --> ⊢ ‖regX f v 0 z ^ (n + 1 + 1) - ev (tri (fdeg f + 1)) (cf v (8 + n)) z‖ ≤ A (item (8 + n) 0 15) * rpow ρ ^ (fdeg f + 1)
    simpa [rowlen, rdeg, k, pow_succ' _ (n + 1)] using R.step hz (q := 8 + n) (X := 0) (U := regX f v 0 z) (V := regX f v 0 z ^ (n + 1)) (by omega) (by omega)
      (by simp [vdeg, vreg, rdeg, k]) (by simpa [ureg, k]) (by simp [rowlen, k]) <| by
      --> ⊢ ‖regX f v 0 z * (regX f v 0 z ^ (n + 1) - ev (tri (vdeg f (8 + n) + 1)) (fun a b => v (vitem f (8 + n) a b)) z)‖ ≤ pv A (errterm f (8 + n) (rowlen f (8 + n) + 2)) * rpow ρ ^ (rdeg f (8 + n) + 1)
      refine nle (norm_mul_le_of_le (R.bound hz (c := 0) (by simp)).1 (ih (by omega) 0 _ (zero_add _))) ?_ ?_
      --> ⊢ … = regX f v 0 z * (regX f v 0 z ^ (n + 1) - ev (tri (fdeg f + 1)) (cf v (xpow (n + 1))) z)
      · simp [vitem, vdeg, vreg, rdeg, k, ev_cut]
      --> ⊢ A (item (4 + 0) (fdeg f + 1) 15) * (A (item (xpow (n + 1)) 0 15) * rpow ρ ^ (fdeg f + 1)) ≤ …
      · simp [errterm, vreg, rdeg, k]
        --> ⊢ A (item 4 (fdeg f + 1) 15) * … ≤ pv A (pair (item 4 (fdeg f + 1) 15) (item (xpow (n + 1)) 0 15)) * rpow ρ ^ (fdeg f + 1)
        rw [pv_pair (by unfold item; omega), mul_assoc]

variable (hX : In (rpow ρ) (rpow y * rpow ρ ^ 2) (regX f v 0 z, regX f v 1 z))
include hX

theorem rows (hc : c < 3) (n j : ℕ) (h : j + (n + 1) = frows f) :
    ‖∑ b ∈ range (n + 2), ∑ a ∈ range (if j + b < frows f then fout f - 2 * (j + b) + 1 else 1), cf v (1 + c) a (j + b) * mon (regX f v 0 z, regX f v 1 z) (a, b) +
      (if 69 - 3 * j + c = 71 then regX f v 2 z else 0) - ev (tri (rowdeg f j + 1)) (cf v (69 - 3 * j + c)) z‖ ≤
      A (item (69 - 3 * j + c) 0 15) * rpow ρ ^ (rowdeg f j + 1) := by
  induction n using Nat.strong_induction_on generalizing j with | _ n ih
  --> ih : ∀ m < n, ∀ (j : ℕ), j + (m + 1) = frows f → ‖(∑ b ∈ range (m + 2), ∑ a ∈ range (if j + b < frows f then fout f - 2 * (j + b) + 1 else 1), ↑(cf v (1 + c) a (j + b)) * mon (regX f v 0 z, regX f v 1 z) (a, b) + if 69 - 3 * j + c = 71 then regX f v 2 z else 0) - ev (tri (rowdeg f j + 1)) (cf v (69 - 3 * j + c)) z‖ ≤ A (item (69 - 3 * j + c) 0 15) * rpow ρ ^ (rowdeg f j + 1)
  have := R.bounds; have := R.row j (by omega); have := R.par; have r0 := @rpow_pos ρ
  --> this✝¹ : fout f ≤ 24 ∧ 0 < frows f ∧ 2 * frows f ≤ fout f + 1 ∧ 2 ≤ rowdeg f 0 ∧ rowdeg f 0 ≤ fdeg f ∧ fdeg f ≤ 24
  --> this✝ : rowdeg f (j + 1) ≤ rowdeg f j ∧ rowdeg f j ≤ rowdeg f (j + 1) + 2;  this : ρ < 144 ∧ y ≤ 1024
  --> r0 : 0 < rpow ρ
  generalize hq : 69 - 3 * j + c = q
  --> q : ℕ;  hq : 69 - 3 * j + c = q
  --> ⊢ ‖(… + if q = 71 then regX f v 2 z else 0) - ev (tri (rowdeg f j + 1)) (cf v q) z‖ ≤ A (item q 0 15) * rpow ρ ^ (rowdeg f j + 1)
  have k : ¬q < 36 ∧ q % 3 = c ∧ 23 - q / 3 = j ∧ 24 - q / 3 = j + 1 := by omega
  let V := ∑ b ∈ range (n + 1), ∑ a ∈ range (if j + 1 + b < frows f then fout f - 2 * (j + 1 + b) + 1 else 1),
    cf v (1 + c) a (j + 1 + b) * mon (regX f v 0 z, regX f v 1 z) (a, b)
  have S hd := R.step hz (q := q) (U := regX f v 1 z) (V := V) (by omega) (by omega) hd (by rw [ureg, if_neg k.1]; /-> hd : vdeg f q ≤ rdeg f q  ⊢ Tail f ρ v A z 5 (regX f v 1 z) -/ exact R.tailX hz (c := 1) (by simp))
    fun m hm => R.power hz (by rw [rowlen, if_neg k.1] at hm; /-> hd : vdeg f q ≤ rdeg f q;  m : ℕ;  hm : m < fout f - 2 * (23 - q / 3)  ⊢ m < fout f -/ omega)
  simp [errterm, rdeg, rowlen, k, -Complex.norm_mul, -norm_mul] at S
  refine nle (and_imp.2 S ?_) ?_ le_rfl
  swap
  --> ⊢ … = (regX f v 1 z * V + (∑ x ∈ range (fout f - 2 * j), ↑(cf v (1 + c) (x + 1) j) * regX f v 0 z ^ (x + 1) + ↑(cf v (1 + c) 0 j)) + if q = 71 then regX f v 2 z else 0) - ev (tri (rowdeg f j + 1)) (cf v q) z
  · rw [sum_range_succ', if_pos (by omega), sum_range_succ' _ (fout f - _)]
    --> ⊢ (∑ k ∈ range (n + 1), ∑ a ∈ range (if j + (k + 1) < frows f then fout f - 2 * (j + (k + 1)) + 1 else 1), ↑(cf v (1 + c) a (j + (k + 1))) * mon (regX f v 0 z, regX f v 1 z) (a, k + 1) + (∑ k ∈ range (fout f - 2 * (j + 0)), ↑(cf v (1 + c) (k + 1) (j + 0)) * mon (regX f v 0 z, regX f v 1 z) (k + 1, 0) + ↑(cf v (1 + c) 0 (j + 0)) * mon (regX f v 0 z, regX f v 1 z) (0, 0)) + if q = 71 then regX f v 2 z else 0) - … = …
    simp only [V, mul_sum, add_assoc j 1, add_comm 1 (_ : ℕ)]
    congr 3
    --> ⊢ ∑ x ∈ range (n + 1), ∑ x_1 ∈ range (if j + (x + 1) < frows f then fout f - 2 * (j + (x + 1)) + 1 else 1), ↑(cf v (c + 1) x_1 (j + (x + 1))) * mon (regX f v 0 z, regX f v 1 z) (x_1, x + 1) = ∑ x ∈ range (n + 1), ∑ i ∈ range (if j + (x + 1) < frows f then fout f - 2 * (j + (x + 1)) + 1 else 1), regX f v 1 z * (↑(cf v (c + 1) i (j + (x + 1))) * mon (regX f v 0 z, regX f v 1 z) (i, x))
    · exact sum_congr rfl fun _ _ => sum_congr rfl fun _ _ => by simp only [mon]; /-> x✝² : x✝³ ∈ range (n + 1);  x✝ : x✝¹ ∈ range (if j + (x✝³ + 1) < frows f then fout f - 2 * (j + (x✝³ + 1)) + 1 else 1)  ⊢ ↑(cf v (c + 1) x✝¹ (j + (x✝³ + 1))) * (regX f v 0 z ^ x✝¹ * regX f v 1 z ^ (x✝³ + 1)) = regX f v 1 z * (↑(cf v (c + 1) x✝¹ (j + (x✝³ + 1))) * (regX f v 0 z ^ x✝¹ * regX f v 1 z ^ x✝³)) -/ ring
    --> ⊢ ∑ x ∈ range (fout f - 2 * (j + 0)), ↑(cf v (c + 1) (x + 1) (j + 0)) * mon (regX f v 0 z, regX f v 1 z) (x + 1, 0) + ↑(cf v (c + 1) 0 (j + 0)) * … = ∑ x ∈ range (fout f - 2 * j), ↑(cf v (c + 1) (x + 1) j) * regX f v 0 z ^ (x + 1) + ↑(cf v (c + 1) 0 j)
    · simp [mon]
  --> ⊢ vdeg f q ≤ rowdeg f j ∧ ‖regX f v 1 z * (V - ev (tri (vdeg f q + 1)) (fun a b => v (vitem f q a b)) z)‖ ≤ pv A (if vreg f q = 0 then pair 96 96 else pair (4 + vdeg f q - rowdeg f j) (item (vreg f q) 0 15)) * rpow ρ ^ (rowdeg f j + 1)
  rcases n with _ | n
  --> ih : ∀ m < 0, ∀ (j : ℕ), j + (m + 1) = frows f → ‖(∑ b ∈ range (m + 2), ∑ a ∈ range (if j + b < frows f then fout f - 2 * (j + b) + 1 else 1), ↑(cf v (1 + c) a (j + b)) * mon (regX f v 0 z, regX f v 1 z) (a, b) + if 69 - 3 * j + c = 71 then regX f v 2 z else 0) - ev (tri (rowdeg f j + 1)) (cf v (69 - 3 * j + c)) z‖ ≤ A (item (69 - 3 * j + c) 0 15) * rpow ρ ^ (rowdeg f j + 1)
  --> h : j + (0 + 1) = frows f
  · simp at h
    --> h : j + 1 = frows f
    simp [vdeg, vreg, k, h, V, ev, show tri 1 = {(0, 0)} from rfl, vitem, mon, cf, pv_pair, r0, mul_self_nonneg]
  --> ih : ∀ m < n + 1, …;  h : j + (n + 1 + 1) = frows f
  have l : j + 1 < frows f ∧ q - 3 ≠ 0 ∧ q - 3 ≠ 71 ∧ ¬q - 3 < 36 ∧ 23 - (q - 3) / 3 = j + 1 ∧ 69 - 3 * (j + 1) + c = q - 3 := by omega
  replace ih := ih n (by simp) (j + 1) (by omega)
  --> ih : ‖(∑ b ∈ range (n + 2), ∑ a ∈ range (if j + 1 + b < frows f then fout f - 2 * (j + 1 + b) + 1 else 1), ↑(cf v (1 + c) a (j + 1 + b)) * … + if 69 - 3 * (j + 1) + c = 71 then regX f v 2 z else 0) - ev (tri (rowdeg f (j + 1) + 1)) (cf v (69 - 3 * (j + 1) + c)) z‖ ≤ A (item (69 - 3 * (j + 1) + c) 0 15) * rpow ρ ^ (rowdeg f (j + 1) + 1)
  simp only [vitem, vdeg, vreg, rdeg, k, l, ↓reduceIte, add_zero] at ih ⊢
  --> ih : ‖… - ev (tri (rowdeg f (j + 1) + 1)) (cf v (q - 3)) z‖ ≤ A (item (q - 3) 0 15) * rpow ρ ^ (rowdeg f (j + 1) + 1)
  --> ⊢ rowdeg f (j + 1) ≤ rowdeg f j ∧ ‖regX f v 1 z * (V - ev (tri (rowdeg f (j + 1) + 1)) (fun a b => v (if a + 2 * b > rowdeg f (j + 1) then 96 else item (q - 3) a b)) z)‖ ≤ pv A (pair (4 + rowdeg f (j + 1) - rowdeg f j) (item (q - 3) 0 15)) * rpow ρ ^ (rowdeg f j + 1)
  refine ⟨by omega, nle (norm_mul_le_of_le hX.2 ih) (by rw [ev_cut]) ?_⟩
  --> ⊢ rpow y * rpow ρ ^ 2 * (A (item (q - 3) 0 15) * rpow ρ ^ (rowdeg f (j + 1) + 1)) ≤ …
  obtain ⟨s, hs⟩ : ∃ s, rowdeg f (j + 1) + 2 = rowdeg f j + s := Nat.exists_eq_add_of_le (by omega)
  have := R.nn (item (q - 3) 0 15)
  --> this : 0 ≤ A (item (q - 3) 0 15)
  rw [pv_pair (by omega), show 4 + rowdeg f (j + 1) - rowdeg f j = item 0 (s + 2) 0 by unfold item; /-> ⊢ 4 + rowdeg f (j + 1) - rowdeg f j = 512 * 0 + 32 * 0 + (s + 2) -/ omega]
  --> ⊢ … ≤ A (item 0 (s + 2) 0) * A (item (q - 3) 0 15) * rpow ρ ^ (rowdeg f j + 1)
  grw [← R.geo (s + 2) 0 1 (y + s * ρ) ⟨by simp [words]; omega, by simp [const], by grw [show s ≤ 2 by omega]; /-> ⊢ y + 2 * ρ < 4096 -/ omega⟩]
  --> ⊢ … ≤ ↑1 * rpow (y + s * ρ) * A (item (q - 3) 0 15) * rpow ρ ^ (rowdeg f j + 1)
  rw [rpow_add, rpow_mul, Nat.cast_one]
  --> ⊢ … ≤ 1 * (rpow y * rpow ρ ^ s) * A (item (q - 3) 0 15) * rpow ρ ^ (rowdeg f j + 1)
  linear_combination (rpow y * A (item (q - 3) 0 15) * rpow ρ) * congr(rpow ρ ^ $hs)

theorem result (hc : c < 3) : ‖ev (outs f) (ld (1 + c)) (regX f v 0 z, regX f v 1 z) + (if c = 2 then regX f v 2 z else 0) -
    ev (tri (rowdeg f 0 + 1)) (cf v (69 + c)) z‖ ≤ A (item (69 + c) 0 15) * rpow ρ ^ (rowdeg f 0 + 1) + A 0 * rpow ρ ^ (fdeg f + 1) := by
  have := R.bounds
  --> this : fout f ≤ 24 ∧ 0 < frows f ∧ 2 * frows f ≤ fout f + 1 ∧ 2 ≤ rowdeg f 0 ∧ rowdeg f 0 ≤ fdeg f ∧ fdeg f ≤ 24
  have k : 1 + c < 36 ∧ 1 + c < 7 ∧ 1 + c < 4 ∧ frows f - 1 + 2 = frows f + 1 ∧ (69 + c = 71 ↔ c = 2) := by omega
  refine nle (norm_add_le_of_le (R.rows hz hX hc (frows f - 1) 0 (by omega))
    (R.round (q := 1 + c) (s := outs f) (hX.mono le_rfl (mul_le_of_le_one_left (sq_nonneg _) rpow_le)) (by omega) fun m hm => ?_)) ?_ (by simp [rdeg, k])
  --> m : ℕ × ℕ;  hm : m ∈ outs f
  --> ⊢ level f (1 + c) m.1 m.2 < 25 ∧ item (1 + c) m.1 m.2 ≠ 3072 ∧ words f (1 + c) m.1 m.2 = digits f (level f (1 + c) m.1 m.2)
  · simp only [outs, mem_reg] at hm
    --> hm : m.2 < frows f + 1 ∧ m.1 < if m.2 < frows f then fout f - 2 * m.2 + 1 else 1
    simp [level, rdeg, words, k, item, has]
    --> ⊢ m.1 + 2 * m.2 < 25 ∧ ¬512 * (1 + c) + 32 * m.2 + m.1 = 3072 ∧ (if m.2 < frows f then if m.1 + 2 * m.2 ≤ fout f then digits f (m.1 + 2 * m.2) else 0 else if m.1 = 0 ∧ m.2 = frows f then digits f (m.1 + 2 * m.2) else 0) = digits f (m.1 + 2 * m.2)
    split_ifs at hm ⊢ <;> omega
  simp only [k, ↓reduceIte, zero_add, mul_zero, Nat.sub_zero, ev, outs, sum_reg]
  ring

omit hX in
theorem inner (hc : c < 3) : ‖ev (ins f c) (ld (4 + c)) z - regX f v c z‖ ≤ A 0 * rpow ρ ^ (fdeg f + 1) := by
  have := R.bounds
  --> this : fout f ≤ 24 ∧ 0 < frows f ∧ 2 * frows f ≤ fout f + 1 ∧ 2 ≤ rowdeg f 0 ∧ rowdeg f 0 ≤ fdeg f ∧ fdeg f ≤ 24
  have k : 4 + c < 36 ∧ 4 + c < 7 ∧ 4 + c ≠ 7 := by omega
  simpa [k, rdeg, regX] using R.round (q := 4 + c) (s := ins f c) hz (by omega) fun m hm => by
    --> m : ℕ × ℕ;  hm : m ∈ ins f c
    --> ⊢ level f (4 + c) m.1 m.2 < 25 ∧ item (4 + c) m.1 m.2 ≠ 3072 ∧ words f (4 + c) m.1 m.2 = digits f (level f (4 + c) m.1 m.2)
    have : m.1 + 2 * m.2 ≤ fdeg f ∧ (c = 2 → m.1 + m.2 ≠ 0) := by unfold ins at hm; /-> hm : m ∈ if c = 2 then (tri (fdeg f + 1)).erase (0, 0) else tri (fdeg f + 1) -/ split_ifs at hm <;> simp [Prod.ext_iff] at hm <;> omega
    simp [level, rdeg, words, k, item]
    --> ⊢ m.1 + 2 * m.2 < 25 ∧ ¬512 * (4 + c) + 32 * m.2 + m.1 = 3072 ∧ (if 6 + fout f < 4 + c ∨ 36 ≤ 4 + c ∧ frows f ≤ 23 - (4 + c) / 3 then 0 else if m.2 = 15 then if m.1 = 0 ∨ m.1 ≤ fdeg f + 1 then 1 else 0 else if m.1 + 2 * m.2 ≤ fdeg f then digits f (m.1 + 2 * m.2) else 0) = digits f (m.1 + 2 * m.2)
    split_ifs <;> omega

end Regs
end
end Hn.L

end

section -- L.Cousin

set_option maxHeartbeats 400000

/-! A bounded solution of `v (s + 1) - v s = j s` on a rectangle. -/

namespace Hn.L
open Set Filter Topology Metric Complex ComplexConjugate intervalIntegral
open scoped Real

variable {h M c x : ℝ} {f g k : ℂ → ℂ} {s t : ℂ}

noncomputable def rect (h : ℝ) (f : ℂ → ℂ) : ℂ :=
  (∫ x : ℝ in -4⁻¹..4⁻¹, f (x + (-h : ℝ) * I)) - (∫ x : ℝ in -4⁻¹..4⁻¹, f (x + h * I))
  + I * (∫ y : ℝ in -h..h, f ((4⁻¹ : ℝ) + y * I)) - I * ∫ y : ℝ in -h..h, f ((-4⁻¹ : ℝ) + y * I)

theorem mem_sym (hh : 0 < h) : x ∈ uIcc (-h) h ↔ |x| ≤ h := by rw [uIcc_of_le (by linarith), abs_le]; /-> ⊢ x ∈ Icc (-h) h ↔ -h ≤ x ∧ x ≤ h -/ rfl

theorem rect_zero (hh : 0 < h) (hf : DifferentiableOn ℂ f (Rect h)) : rect h f = 0 :=
  integral_boundary_rect_eq_zero_of_differentiableOn f ⟨-4⁻¹, -h⟩ ⟨4⁻¹, h⟩ <|
    hf.mono fun _ a => ⟨(mem_sym (by norm_num)).1 a.1, (mem_sym hh).1 a.2⟩

theorem rect_lin (hs : |s.im| < h) (h4 : |s.re| ≠ 4⁻¹) (c : ℂ)
    (H : ∀ t ∈ Rect h, t ≠ s → ContinuousAt f t ∧ ContinuousAt g t ∧ k t = f t + c * g t) :
    rect h k = rect h f + c * rect h g := by
  have hh : 0 < h := by lin
  have key (p : ℝ → ℂ) (a : ℝ) (hp : Continuous p) (h : ∀ x ∈ uIcc (-a) a, p x ∈ Rect h ∧ p x ≠ s) :
      ∫ x in -a..a, k (p x) = (∫ x in -a..a, f (p x)) + c * ∫ x in -a..a, g (p x) := by
    replace h x hx := H _ (h x hx).1 (h x hx).2
    --> h : ∀ x ∈ uIcc (-a) a, ContinuousAt f (p x) ∧ ContinuousAt g (p x) ∧ k (p x) = f (p x) + c * g (p x)
    rw [integral_congr fun x hx => (h x hx).2.2, integral_add, integral_const_mul]
    --> ⊢ IntervalIntegrable (fun x => f (p x)) MeasureTheory.volume (-a) a
    all_goals
      refine (continuousOn_of_forall_continuousAt fun x hx => ?_).intervalIntegrable
      obtain ⟨_, _, -⟩ := h x hx
      fun_prop
  unfold rect
  rw [key, key, key, key]
  · ring
  --> ⊢ Continuous fun y => ↑(-4⁻¹) + ↑y * I
  all_goals first | fun_prop | intro x hx; rw [mem_sym (by positivity)] at hx; lin

theorem integral_inv_line (a b : ℝ) (p : ℝ → ℂ) (v σ : ℂ) (hp : ∀ x, HasDerivAt p v x)
    (h : ∀ x, σ * p x ∈ slitPlane) : v * ∫ x in a..b, (p x)⁻¹ = log (σ * p b) - log (σ * p a) := by
  have ne x := mul_ne_zero_iff.1 (slitPlane_ne_zero (h x))
  --> ne : ∀ (x : ℝ), σ ≠ 0 ∧ p x ≠ 0
  rw [← integral_const_mul]
  --> ⊢ ∫ (x : ℝ) in a..b, v * (p x)⁻¹ = log (σ * p b) - log (σ * p a)
  exact integral_eq_sub_of_hasDerivAt (fun x _ => (((hp x).const_mul σ).clog_real (h x)).congr_deriv (by
    --> x : ℝ;  x✝ : x ∈ uIcc a b  ⊢ σ * v / (σ * p x) = v * (p x)⁻¹
    field [(ne x).1])) ((((continuous_iff_continuousAt.2 fun x => (hp x).continuousAt).inv₀
    fun x => (ne x).2).const_mul v).intervalIntegrable _ _)

theorem log_neg_of_im_pos (h : 0 < t.im) : log (-1 * t) = log (1 * t) - π * I := by
  simp [log, arg_neg_eq_arg_sub_pi_of_im_pos h]; /-> ⊢ ↑(Real.log ‖t‖) + (↑t.arg - ↑π) * I = ↑(Real.log ‖t‖) + ↑t.arg * I - ↑π * I -/ ring

theorem rect_inv (hs : |s.im| < h) (h4 : |s.re| < 4⁻¹) : rect h (fun t => (t - s)⁻¹) = 2 * π * I := by
  have d (x : ℝ) := (hasDerivAt_id (x : ℂ)).comp_ofReal
  --> d : ∀ (x : ℝ), HasDerivAt (fun y => id ↑y) 1 x
  have H (y : ℝ) := integral_inv_line (-4⁻¹) 4⁻¹ (fun x => x + y * I - s) 1 1 fun x => ((d x).add_const _).sub_const _
  --> H : ∀ (y : ℝ), (∀ (x : ℝ), 1 * (↑x + ↑y * I - s) ∈ slitPlane) → 1 * ∫ (x : ℝ) in -4⁻¹..4⁻¹, (↑x + ↑y * I - s)⁻¹ = log (1 * (↑4⁻¹ + ↑y * I - s)) - log (1 * (↑(-4⁻¹) + ↑y * I - s))
  have V (x : ℝ) (σ) := integral_inv_line (-h) h (fun y => x + y * I - s) (1 * I) σ
    fun x => (((d x).mul_const _).const_add _).sub_const _
  --> V : ∀ (x : ℝ) (σ : ℂ), (∀ (x_1 : ℝ), σ * (↑x + ↑x_1 * I - s) ∈ slitPlane) → 1 * I * ∫ (x_1 : ℝ) in -h..h, (↑x + ↑x_1 * I - s)⁻¹ = log (σ * (↑x + ↑h * I - s)) - log (σ * (↑x + ↑(-h) * I - s))
  have a := log_neg_of_im_pos (t := (-4⁻¹ : ℝ) + h * I - s) (by lin)
  --> a : log (-1 * (↑(-4⁻¹) + ↑h * I - s)) = log (1 * (↑(-4⁻¹) + ↑h * I - s)) - ↑π * I
  have b := log_neg_of_im_pos (t := -1 * ((-4⁻¹ : ℝ) + (-h : ℝ) * I - s)) (by lin)
  --> b : log (-1 * (-1 * (↑(-4⁻¹) + ↑(-h) * I - s))) = log (1 * (-1 * (↑(-4⁻¹) + ↑(-h) * I - s))) - ↑π * I
  simp only [one_mul, neg_one_mul, neg_neg, slitPlane] at H V a b
  --> H : ∀ (y : ℝ), (∀ (x : ℝ), ↑x + ↑y * I - s ∈ {z | 0 < z.re ∨ z.im ≠ 0}) → … = log (↑4⁻¹ + ↑y * I - s) - log (↑(-4⁻¹) + ↑y * I - s)
  --> V : ∀ (x : ℝ) (σ : ℂ), (∀ (x_1 : ℝ), σ * (↑x + ↑x_1 * I - s) ∈ {z | 0 < z.re ∨ z.im ≠ 0}) → I * … = …
  --> a : log (-(↑(-4⁻¹) + ↑h * I - s)) = log (↑(-4⁻¹) + ↑h * I - s) - ↑π * I
  --> b : log (↑(-4⁻¹) + ↑(-h) * I - s) = log (-(↑(-4⁻¹) + ↑(-h) * I - s)) - ↑π * I
  rw [rect, H _ (by lin), H _ (by lin), V _ 1 (by lin), V _ (-1) (by lin)]
  --> ⊢ log (↑4⁻¹ + ↑(-h) * I - s) - log (↑(-4⁻¹) + ↑(-h) * I - s) - (log (↑4⁻¹ + ↑h * I - s) - log (↑(-4⁻¹) + ↑h * I - s)) + (log (1 * (↑4⁻¹ + ↑h * I - s)) - log (1 * (↑4⁻¹ + ↑(-h) * I - s))) - (log (-1 * (↑(-4⁻¹) + ↑h * I - s)) - log (-1 * (↑(-4⁻¹) + ↑(-h) * I - s))) = 2 * ↑π * I
  simp only [one_mul, neg_one_mul]
  --> ⊢ … + (log (↑4⁻¹ + ↑h * I - s) - log (↑4⁻¹ + ↑(-h) * I - s)) - (log (-(↑(-4⁻¹) + ↑h * I - s)) - log (-(↑(-4⁻¹) + ↑(-h) * I - s))) = 2 * ↑π * I
  linear_combination -a - b

theorem sin_ne (h : t ≠ 0) (h1 : |t.re| < 1) : sin (π * t) ≠ 0 := by
  refine sin_ne_zero_iff.2 fun k hk => ?_
  --> k : ℤ;  hk : ↑π * t = ↑k * ↑π  ⊢ False
  obtain rfl : t = k := by simpa using hk.trans (mul_comm _ _)
  simp at h h1
  --> h1 : |↑k| < 1;  h : ¬k = 0
  norm_cast at h1
  --> h1 : |k| < 1
  grind

theorem sin_ne' (ht : t ∈ Rect h) (hs : |s.re| < 3 / 4) (ne : t ≠ s) : sin (π * (t - s)) ≠ 0 :=
  sin_ne (sub_ne_zero.2 ne) (by lin)

noncomputable def kern (f : ℂ → ℂ) (s t : ℂ) : ℂ := f t * (cos (π * (t - s)) / sin (π * (t - s)))

noncomputable def JJ (h : ℝ) (f : ℂ → ℂ) (c : ℝ) (s : ℂ) : ℂ := -I * rect h fun t => (t.re - c : ℝ) * kern f s t

theorem norm_cot (h : |t.re| ≤ 3 / 4) : (‖cos (π * t) / sin (π * t)‖ ^ 2 - 1) * (9 * (t.re ^ 2 + t.im ^ 2)) ≤ 1 ∧
    (4⁻¹ ≤ |t.re| → ‖cos (π * t) / sin (π * t)‖ ≤ 1) := by
  have e (z : ℂ) : ‖sin z‖ ^ 2 = 1 - Real.cos |z.re| ^ 2 + Real.sinh |z.im| ^ 2 ∧
      ‖cos z‖ ^ 2 = Real.cos |z.re| ^ 2 + Real.sinh |z.im| ^ 2 := by
    rw [sin_eq z, cos_eq z, ← Real.abs_sinh]
    --> ⊢ ‖sin ↑z.re * cosh ↑z.im + cos ↑z.re * sinh ↑z.im * I‖ ^ 2 = 1 - Real.cos |z.re| ^ 2 + |Real.sinh z.im| ^ 2 ∧ ‖cos ↑z.re * cosh ↑z.im - sin ↑z.re * sinh ↑z.im * I‖ ^ 2 = Real.cos |z.re| ^ 2 + |Real.sinh z.im| ^ 2
    simp only [← ofReal_sin, ← ofReal_cos, ← ofReal_sinh, ← ofReal_cosh, ← ofReal_mul, sub_eq_add_neg, ← neg_mul,
      ← ofReal_neg, Complex.sq_norm, normSq_add_mul_I, mul_pow, neg_sq, sq_abs, Real.cos_abs, Real.cosh_sq, Real.sin_sq]
    --> ⊢ (1 + -Real.cos z.re ^ 2) * (Real.sinh z.im ^ 2 + 1) + Real.cos z.re ^ 2 * Real.sinh z.im ^ 2 = 1 + -Real.cos z.re ^ 2 + Real.sinh z.im ^ 2 ∧ Real.cos z.re ^ 2 * (Real.sinh z.im ^ 2 + 1) + (1 + -Real.cos z.re ^ 2) * Real.sinh z.im ^ 2 = Real.cos z.re ^ 2 + Real.sinh z.im ^ 2
    constructor <;> ring
  obtain ⟨e1, e2⟩ := e (π * t)
  --> e1 : ‖sin (↑π * t)‖ ^ 2 = 1 - Real.cos |(↑π * t).re| ^ 2 + Real.sinh |(↑π * t).im| ^ 2
  --> e2 : ‖cos (↑π * t)‖ ^ 2 = Real.cos |(↑π * t).re| ^ 2 + Real.sinh |(↑π * t).im| ^ 2
  have p := Real.pi_pos
  --> p : 0 < π
  simp only [re_ofReal_mul, im_ofReal_mul, abs_mul, abs_of_pos p] at e1 e2
  --> e1 : ‖sin (↑π * t)‖ ^ 2 = 1 - Real.cos (π * |t.re|) ^ 2 + Real.sinh (π * |t.im|) ^ 2
  --> e2 : ‖cos (↑π * t)‖ ^ 2 = Real.cos (π * |t.re|) ^ 2 + Real.sinh (π * |t.im|) ^ 2
  rw [norm_div]
  --> ⊢ ((‖cos (↑π * t)‖ / ‖sin (↑π * t)‖) ^ 2 - 1) * (9 * (t.re ^ 2 + t.im ^ 2)) ≤ 1 ∧ (4⁻¹ ≤ |t.re| → ‖cos (↑π * t)‖ / ‖sin (↑π * t)‖ ≤ 1)
  have big (h4 : 4⁻¹ ≤ |t.re|) : ‖cos (π * t)‖ / ‖sin (π * t)‖ ≤ 1 :=
    div_le_one_of_le₀ (le_of_sq_le_sq (by linarith [Real.cos_sq (π * |t.re|),
      Real.cos_nonpos_of_pi_div_two_le_of_le (x := 2 * (π * |t.re|)) (by nlinarith) (by nlinarith)]) (by simp)) (by simp)
  refine ⟨?_, big⟩
  --> ⊢ ((‖cos (↑π * t)‖ / ‖sin (↑π * t)‖) ^ 2 - 1) * (9 * (t.re ^ 2 + t.im ^ 2)) ≤ 1
  rcases le_or_gt (‖cos (π * t)‖ / ‖sin (π * t)‖) 1 with a | a
  --> a : ‖cos (↑π * t)‖ / ‖sin (↑π * t)‖ ≤ 1
  · grw [a]; /-> ⊢ (1 ^ 2 - 1) * (9 * (t.re ^ 2 + t.im ^ 2)) ≤ 1 -/ simp
  --> a : 1 < ‖cos (↑π * t)‖ / ‖sin (↑π * t)‖
  have b : π * |t.re| < π / 2 := by nlinarith [not_le.1 (mt big a.not_ge)]
  have c := Real.le_tan (by positivity) b
  --> c : π * |t.re| ≤ Real.tan (π * |t.re|)
  have c0 := Real.cos_pos_of_mem_Ioo ⟨by nlinarith [abs_nonneg t.re], b⟩
  --> c0 : 0 < Real.cos (π * |t.re|)
  rw [Real.tan_eq_sin_div_cos, le_div_iff₀ c0] at c
  --> c : π * |t.re| * Real.cos (π * |t.re|) ≤ Real.sin (π * |t.re|)
  have s0 : 0 < ‖sin (π * t)‖ := (norm_nonneg _).lt_of_ne fun h => by norm_num [← h] at a
  rw [div_pow, div_sub_one (by positivity), div_mul_eq_mul_div, div_le_one (by positivity)]
  --> ⊢ (‖cos (↑π * t)‖ ^ 2 - ‖sin (↑π * t)‖ ^ 2) * (9 * (t.re ^ 2 + t.im ^ 2)) ≤ ‖sin (↑π * t)‖ ^ 2
  calc _ ≤ Real.cos (π * |t.re|) ^ 2 * (π ^ 2 * (t.re ^ 2 + t.im ^ 2)) := by
        gcongr
        --> ⊢ ‖cos (↑π * t)‖ ^ 2 - ‖sin (↑π * t)‖ ^ 2 ≤ Real.cos (π * |t.re|) ^ 2
        exacts [by linarith [Real.cos_sq_le_one (π * |t.re|)], by nlinarith [Real.pi_gt_three]]
    _ = (π * |t.re| * Real.cos (π * |t.re|)) ^ 2 + Real.cos (π * |t.re|) ^ 2 * (π * |t.im|) ^ 2 := by
        simp only [mul_pow, sq_abs]; /-> ⊢ … = π ^ 2 * t.re ^ 2 * Real.cos (π * |t.re|) ^ 2 + Real.cos (π * |t.re|) ^ 2 * (π ^ 2 * t.im ^ 2) -/ ring
    _ ≤ _ := by
        grw [c, Real.cos_sq_le_one, e1, ← Real.sin_sq, ← Real.self_le_sinh_iff.2 (by positivity), one_mul]

section
variable (hf : ∀ t ∈ Rect h, BH f M t) (hs : |s.im| < h)
include hf hs

theorem kern_diff (ht : t ∈ Rect h) (h4 : |s.re| < 3 / 4) (ne : t ≠ s) : DifferentiableAt ℂ (kern f s) t :=
  (hf t ht).1.mul (.div (by fun_prop) (by fun_prop) (sin_ne' ht h4 ne))

theorem rect_kern (h4 : |s.re| < 4⁻¹) : rect h (kern f s) = 2 * I * f s := by
  let d := dslope (fun t => sin (π * (t - s))) s
  have d0 : d s = π := by simpa [d] using (((hasDerivAt_id s).sub_const s).const_mul (π : ℂ)).csin.deriv
  have d1 (t) (ne : t ≠ s) : d t = (t - s)⁻¹ * sin (π * (t - s)) := by simp [d, dslope_of_ne _ ne, slope]
  let g t := f t * cos (π * (t - s)) / d t
  have hg (t) (ht : t ∈ Rect h) : DifferentiableAt ℂ g t := by
    refine ((hf t ht).1.mul (by fun_prop)).div (differentiableOn_univ.1 ((differentiableOn_dslope univ_mem).2 (by fun_prop)) t) ?_
    --> ⊢ d t ≠ 0
    rcases eq_or_ne t s with rfl | ne
    --> hs : |t.im| < h;  h4 : |t.re| < 4⁻¹;  d0 : d t = ↑π
    --> d1 : ∀ (t_1 : ℂ), t_1 ≠ t → d t_1 = (t_1 - t)⁻¹ * sin (↑π * (t_1 - t))
    · simp [d0]
    --> ne : t ≠ s
    · simp [d1 t ne, sub_eq_zero, ne, sin_ne' ht (by linarith) ne]
  rw [rect_lin (f := dslope g s) (g := fun t => (t - s)⁻¹) hs h4.ne (g s), rect_inv hs h4, rect_zero (by lin)]
  --> ⊢ 0 + g s * (2 * ↑π * I) = 2 * I * f s
  · simp [g, d0]; /-> ⊢ f s / ↑π * (2 * ↑π * I) = 2 * I * f s -/ field
  --> ⊢ DifferentiableOn ℂ (dslope g s) (Rect h)
  · exact (differentiableOn_dslope (((continuous_re.abs.tendsto s).eventually_le_const h4).and
      ((continuous_im.abs.tendsto s).eventually_le_const hs))).2 fun t ht => (hg t ht).differentiableWithinAt
  --> ⊢ ∀ t ∈ Rect h, t ≠ s → ContinuousAt (dslope g s) t ∧ ContinuousAt (fun t => (t - s)⁻¹) t ∧ kern f s t = dslope g s t + g s * (t - s)⁻¹
  intro t ht ne
  --> t : ℂ;  ht : t ∈ Rect h;  ne : t ≠ s
  have := sub_ne_zero.2 ne
  --> this : t - s ≠ 0
  refine ⟨(continuousAt_dslope_of_ne ne).2 (hg t ht).continuousAt, by fun_prop (disch := assumption), ?_⟩
  --> ⊢ kern f s t = dslope g s t + g s * (t - s)⁻¹
  simp only [dslope_of_ne _ ne, slope_def_field, kern, g, d1 t ne]
  --> ⊢ f t * (cos (↑π * (t - s)) / sin (↑π * (t - s))) = (f t * cos (↑π * (t - s)) / ((t - s)⁻¹ * sin (↑π * (t - s))) - f s * cos (↑π * (s - s)) / d s) / (t - s) + f s * cos (↑π * (s - s)) / d s * (t - s)⁻¹
  field

theorem JJ_sub (c c' : ℝ) (h3 : |s.re| < 3 / 4) (h4 : |s.re| ≠ 4⁻¹) :
    JJ h f c s = JJ h f c' s + (c' - c : ℝ) * if |s.re| < 4⁻¹ then 2 * f s else 0 := by
  rw [JJ, rect_lin (f := fun t => (t.re - c' : ℝ) * kern f s t) (g := kern f s) hs h4 (c' - c : ℝ), JJ]
  --> ⊢ -I * ((rect h fun t => ↑(t.re - c') * kern f s t) + ↑(c' - c) * rect h (kern f s)) = (-I * rect h fun t => ↑(t.re - c') * kern f s t) + …
  · split_ifs with a
    --> a : |s.re| < 4⁻¹  ⊢ … = … + ↑(c' - c) * (2 * f s)
    · rw [rect_kern hf hs a]; /-> ⊢ -I * (… + ↑(c' - c) * (2 * I * f s)) = … -/ grind [I_sq]
    --> a : ¬|s.re| < 4⁻¹  ⊢ … = … + ↑(c' - c) * 0
    · rw [rect_zero (by lin) fun t ht => (kern_diff hf hs ht h3 (by lin)).differentiableWithinAt]; /-> ⊢ -I * (… + ↑(c' - c) * 0) = … -/ simp
  --> ⊢ ∀ t ∈ Rect h, t ≠ s → ContinuousAt (fun t => ↑(t.re - c') * kern f s t) t ∧ ContinuousAt (kern f s) t ∧ ↑(t.re - c) * kern f s t = ↑(t.re - c') * kern f s t + ↑(c' - c) * kern f s t
  intro t ht ne
  --> t : ℂ;  ht : t ∈ Rect h;  ne : t ≠ s
  have := (kern_diff hf hs ht h3 ne).continuousAt
  --> this : ContinuousAt (kern f s) t
  exact ⟨by fun_prop, this, by push_cast; /-> ⊢ (↑t.re - ↑c) * kern f s t = (↑t.re - ↑c') * kern f s t + (↑c' - ↑c) * kern f s t -/ ring⟩

theorem JJ_le0 (hc : |c| ≤ 4⁻¹) (h2 : |s.re| ≤ 2⁻¹) (H : ∀ x, |x| ≤ 4⁻¹ → |x - c| ≤ |x - s.re|) :
    ‖JJ h f c s‖ ≤ (h + 0.7) * M := by
  have hh : 0 < h := by lin
  have M0 := (norm_nonneg _).trans (hf 0 (by simp [Rect, hh.le])).2
  --> M0 : 0 ≤ M
  have key (x y : ℝ) (hx : |x| ≤ 4⁻¹) (hy : |y| ≤ h) : ∃ k ≥ 0,
      ‖((x + y * I).re - c : ℝ) * kern f s (x + y * I)‖ ≤ M * (|x - c| * k) ∧
      (k ^ 2 - 1) * (9 * (|x - c| ^ 2 + (y - s.im) ^ 2)) ≤ 1 ∧ (4⁻¹ ≤ |x - c| → k ≤ 1) := by
    have := norm_cot (t := x + y * I - s) (by lin)
    --> this : (‖cos (↑π * (↑x + ↑y * I - s)) / sin (↑π * (↑x + ↑y * I - s))‖ ^ 2 - 1) * (9 * ((↑x + ↑y * I - s).re ^ 2 + (↑x + ↑y * I - s).im ^ 2)) ≤ 1 ∧ (4⁻¹ ≤ |(↑x + ↑y * I - s).re| → ‖cos (↑π * (↑x + ↑y * I - s)) / sin (↑π * (↑x + ↑y * I - s))‖ ≤ 1)
    grw [kern, norm_mul, norm_mul, norm_real, (hf _ (by simp [Rect, hx, hy])).2]
    --> ⊢ ∃ k ≥ 0, ‖(↑x + ↑y * I).re - c‖ * (M * ‖cos (↑π * (↑x + ↑y * I - s)) / sin (↑π * (↑x + ↑y * I - s))‖) ≤ M * (|x - c| * k) ∧ …
    have k0 := norm_nonneg (cos (π * (x + y * I - s)) / sin (π * (x + y * I - s)))
    --> k0 : 0 ≤ ‖cos (↑π * (↑x + ↑y * I - s)) / sin (↑π * (↑x + ↑y * I - s))‖
    generalize ‖cos _ / sin _‖ = k at *
    --> k : ℝ;  this : (k ^ 2 - 1) * … ≤ 1 ∧ (4⁻¹ ≤ |(↑x + ↑y * I - s).re| → k ≤ 1);  k0 : 0 ≤ k
    --> ⊢ ∃ k_1 ≥ 0, ‖(↑x + ↑y * I).re - c‖ * (M * k) ≤ M * (|x - c| * k_1) ∧ (k_1 ^ 2 - 1) * … ≤ 1 ∧ (4⁻¹ ≤ |x - c| → k_1 ≤ 1)
    simp at this
    --> this : (k ^ 2 - 1) * (9 * ((x - s.re) ^ 2 + (y - s.im) ^ 2)) ≤ 1 ∧ (4⁻¹ ≤ |x - s.re| → k ≤ 1)
    refine ⟨k, k0, by simp; linarith, ?_, fun a => this.2 (a.trans (H x hx))⟩
    --> ⊢ (k ^ 2 - 1) * (9 * (|x - c| ^ 2 + (y - s.im) ^ 2)) ≤ 1
    rcases le_total (k ^ 2 - 1) 0 with a | a
    --> a : k ^ 2 - 1 ≤ 0
    · grw [a]; /-> ⊢ 0 * (9 * (|x - c| ^ 2 + (y - s.im) ^ 2)) ≤ 1 -/ simp
    --> a : 0 ≤ k ^ 2 - 1
    · grw [H x hx, sq_abs, this.1]
  have hor (y : ℝ) (hy : |y| ≤ h) :
      ‖∫ x : ℝ in -4⁻¹..4⁻¹, ((x + y * I).re - c : ℝ) * kern f s (x + y * I)‖ ≤ M / 4 := by
    refine (norm_integral_le_of_norm_le_const (C := M * 2⁻¹) fun x hx => ?_).trans (by norm_num; /-> ⊢ M * (1 / 2) * (1 / 2) ≤ M / 4 -/ linarith)
    --> x : ℝ;  hx : x ∈ uIoc (-4⁻¹) 4⁻¹  ⊢ ‖↑((↑x + ↑y * I).re - c) * kern f s (↑x + ↑y * I)‖ ≤ M * 2⁻¹
    replace hx := (mem_sym (by norm_num)).1 (uIoc_subset_uIcc hx)
    --> hx : |x| ≤ 4⁻¹
    obtain ⟨k, k0, a, b, d⟩ := key x y hx hy
    --> k : ℝ;  k0 : k ≥ 0;  a : ‖↑((↑x + ↑y * I).re - c) * kern f s (↑x + ↑y * I)‖ ≤ M * (|x - c| * k)
    --> b : (k ^ 2 - 1) * (9 * (|x - c| ^ 2 + (y - s.im) ^ 2)) ≤ 1;  d : 4⁻¹ ≤ |x - c| → k ≤ 1
    refine a.trans (mul_le_mul_of_nonneg_left ?_ M0)
    --> ⊢ |x - c| * k ≤ 2⁻¹
    rcases le_or_gt k 1 with e | e
    --> e : k ≤ 1
    · grw [e, abs_sub, hx, hc]; /-> ⊢ (4⁻¹ + 4⁻¹) * 1 ≤ 2⁻¹ -/ norm_num
    --> e : 1 < k
    refine le_of_sq_le_sq ?_ (by norm_num)
    --> ⊢ (|x - c| * k) ^ 2 ≤ 2⁻¹ ^ 2
    linarith [pow_le_pow_left₀ (abs_nonneg _) (not_le.1 (mt d e.not_ge)).le 2,
      mul_nonneg (sub_nonneg.2 (one_le_pow₀ e.le (n := 2))) (sq_nonneg (y - s.im))]
  have ver (x : ℝ) (hx : |x| ≤ 4⁻¹) : ‖∫ y : ℝ in -h..h, ((x + y * I).re - c : ℝ) * kern f s (x + y * I)‖ ≤
      M * (|x - c| * (h + h) + if 4⁻¹ ≤ |x - c| then 0 else 0.2) := by
    replace key y (hy : y ∈ uIoc (-h) h) := key x y hx ((mem_sym hh).1 (uIoc_subset_uIcc hy))
    --> key : ∀ y ∈ uIoc (-h) h, …
    rcases eq_or_ne x c with rfl | ne
    --> hc : |x| ≤ 4⁻¹;  H : ∀ (x_1 : ℝ), |x_1| ≤ 4⁻¹ → |x_1 - x| ≤ |x_1 - s.re|
    --> hor : ∀ (y : ℝ), |y| ≤ h → ‖∫ (x_1 : ℝ) in -4⁻¹..4⁻¹, ↑((↑x_1 + ↑y * I).re - x) * kern f s (↑x_1 + ↑y * I)‖ ≤ M / 4
    --> key : ∀ y ∈ uIoc (-h) h, ∃ k ≥ 0, ‖↑((↑x + ↑y * I).re - x) * kern f s (↑x + ↑y * I)‖ ≤ M * (|x - x| * k) ∧ (k ^ 2 - 1) * (9 * (|x - x| ^ 2 + (y - s.im) ^ 2)) ≤ 1 ∧ (4⁻¹ ≤ |x - x| → k ≤ 1)
    --> ⊢ ‖∫ (y : ℝ) in -h..h, ↑((↑x + ↑y * I).re - x) * kern f s (↑x + ↑y * I)‖ ≤ M * (|x - x| * (h + h) + if 4⁻¹ ≤ |x - x| then 0 else 0.2)
    · simp; /-> ⊢ 0 ≤ if 4 ≤ 0 then 0 else M * 0.2 -/ positivity
    --> ne : x ≠ c
    have := abs_sub_pos.2 ne
    --> this : 0 < |x - c|
    generalize |x - c| = X at *
    --> X : ℝ
    --> key : ∀ y ∈ uIoc (-h) h, ∃ k ≥ 0, … ≤ M * (X * k) ∧ (k ^ 2 - 1) * (9 * (X ^ 2 + (y - s.im) ^ 2)) ≤ 1 ∧ (4⁻¹ ≤ X → k ≤ 1)
    --> this : 0 < X  ⊢ … ≤ M * (X * (h + h) + if 4⁻¹ ≤ X then 0 else 0.2)
    split_ifs with e
    --> e : 4⁻¹ ≤ X
    --> ⊢ ‖∫ (y : ℝ) in -h..h, ↑((↑x + ↑y * I).re - c) * kern f s (↑x + ↑y * I)‖ ≤ M * (X * (h + h) + 0)
    · refine (norm_integral_le_of_norm_le_const (C := M * (X * 1)) fun y hy => ?_).trans (by simp [abs_of_pos, hh, mul_assoc])
      --> y : ℝ;  hy : y ∈ uIoc (-h) h  ⊢ ‖↑((↑x + ↑y * I).re - c) * kern f s (↑x + ↑y * I)‖ ≤ M * (X * 1)
      obtain ⟨k, k0, a, b, d⟩ := key y hy
      --> k : ℝ;  k0 : k ≥ 0;  a : ‖↑((↑x + ↑y * I).re - c) * kern f s (↑x + ↑y * I)‖ ≤ M * (X * k)
      --> b : (k ^ 2 - 1) * (9 * (X ^ 2 + (y - s.im) ^ 2)) ≤ 1;  d : 4⁻¹ ≤ X → k ≤ 1
      grw [a, d e]
    --> e : ¬4⁻¹ ≤ X
    --> ⊢ ‖∫ (y : ℝ) in -h..h, ↑((↑x + ↑y * I).re - c) * kern f s (↑x + ↑y * I)‖ ≤ M * (X * (h + h) + 0.2)
    have int := (Continuous.intervalIntegrable (μ := MeasureTheory.volume)
      (u := fun y => M * (X * 1 + 1 / (1 + ((y - s.im) / X) ^ 2) * (1 / X) / 18))
      (by fun_prop (disch := intro; positivity)) (-h) h)
    --> int : IntervalIntegrable (fun y => M * (X * 1 + 1 / (1 + ((y - s.im) / X) ^ 2) * (1 / X) / 18)) MeasureTheory.volume (-h) h
    refine (norm_integral_le_of_norm_le (by linarith) (.of_forall fun y hy => ?_) int).trans ?_
    --> y : ℝ;  hy : y ∈ Ioc (-h) h  ⊢ ‖…‖ ≤ M * (X * 1 + 1 / (1 + ((y - s.im) / X) ^ 2) * (1 / X) / 18)
    · obtain ⟨k, k0, a, b, -⟩ := key y (Ioc_subset_uIoc hy)
      --> k : ℝ;  k0 : k ≥ 0;  a : ‖↑((↑x + ↑y * I).re - c) * kern f s (↑x + ↑y * I)‖ ≤ M * (X * k)
      --> b : (k ^ 2 - 1) * (9 * (X ^ 2 + (y - s.im) ^ 2)) ≤ 1
      refine a.trans (mul_le_mul_of_nonneg_left ?_ M0)
      --> ⊢ X * k ≤ X * 1 + 1 / (1 + ((y - s.im) / X) ^ 2) * (1 / X) / 18
      field_simp
      --> ⊢ k * (X ^ 2 + (y - s.im) ^ 2) * 18 ≤ (X ^ 2 + (y - s.im) ^ 2) * 18 + 1
      linarith [show 0 ≤ (k - 1) ^ 2 * (X ^ 2 + (y - s.im) ^ 2) by positivity]
    --> ⊢ ∫ (t : ℝ) in -h..h, M * (X * 1 + 1 / (1 + ((t - s.im) / X) ^ 2) * (1 / X) / 18) ≤ M * (X * (h + h) + 0.2)
    · rw [integral_eq_sub_of_hasDerivAt (fun y _ => (((hasDerivAt_id' y).const_mul X).fun_add
        ((((hasDerivAt_id' y).sub_const s.im).div_const X).arctan.div_const 18)).const_mul M) int, ← mul_sub]
      --> ⊢ M * (X * h + Real.arctan ((h - s.im) / X) / 18 - (X * -h + Real.arctan ((-h - s.im) / X) / 18)) ≤ M * (X * (h + h) + 0.2)
      gcongr
      --> ⊢ X * h + Real.arctan ((h - s.im) / X) / 18 - (X * -h + Real.arctan ((-h - s.im) / X) / 18) ≤ X * (h + h) + 0.2
      linarith [Real.arctan_lt_pi_div_two ((h - s.im) / X), Real.neg_pi_div_two_lt_arctan ((-h - s.im) / X), Real.pi_lt_d2]
  rw [JJ, norm_mul, norm_neg, norm_I, one_mul, rect]
  --> ⊢ ‖(((∫ (x : ℝ) in -4⁻¹..4⁻¹, ↑((↑x + ↑(-h) * I).re - c) * kern f s (↑x + ↑(-h) * I)) - ∫ (x : ℝ) in -4⁻¹..4⁻¹, ↑((↑x + ↑h * I).re - c) * kern f s (↑x + ↑h * I)) + I * ∫ (y : ℝ) in -h..h, ↑((↑4⁻¹ + ↑y * I).re - c) * kern f s (↑4⁻¹ + ↑y * I)) - I * ∫ (y : ℝ) in -h..h, ↑((↑(-4⁻¹) + ↑y * I).re - c) * kern f s (↑(-4⁻¹) + ↑y * I)‖ ≤ (h + 0.7) * M
  refine (norm_sub_le_of_le (norm_add_le_of_le (norm_sub_le_of_le (hor (-h) (by lin)) (hor h (by lin)))
    (norm_mul_le_of_le norm_I.le (ver 4⁻¹ (by lin)))) (norm_mul_le_of_le norm_I.le (ver (-4⁻¹) (by lin)))).trans ?_
  --> ⊢ M / 4 + M / 4 + 1 * (M * (|4⁻¹ - c| * (h + h) + if 4⁻¹ ≤ |4⁻¹ - c| then 0 else 0.2)) + 1 * (M * (|-4⁻¹ - c| * (h + h) + if 4⁻¹ ≤ |-4⁻¹ - c| then 0 else 0.2)) ≤ (h + 0.7) * M
  rw [abs_of_nonneg (by lin), abs_of_nonpos (by lin)]
  --> ⊢ M / 4 + M / 4 + 1 * (M * ((4⁻¹ - c) * (h + h) + if 4⁻¹ ≤ 4⁻¹ - c then 0 else 0.2)) + 1 * (M * (-(-4⁻¹ - c) * (h + h) + if 4⁻¹ ≤ -(-4⁻¹ - c) then 0 else 0.2)) ≤ (h + 0.7) * M
  split_ifs <;> linarith

theorem JJ_le (hc : |c| = 4⁻¹) (h2 : |s.re - c| < 2⁻¹) :
    ‖JJ h f c s‖ ≤ (h + 1.7) * M ∧ (4⁻¹ ≤ |s.re| → ‖JJ h f c s‖ ≤ (h + 0.7) * M) := by
  have M0 := (norm_nonneg _).trans (hf 0 (by lin)).2
  --> M0 : 0 ≤ M
  rcases lt_or_ge |s.re| 4⁻¹ with a | a
  --> a : |s.re| < 4⁻¹
  · refine ⟨?_, by lin⟩
    --> ⊢ ‖JJ h f c s‖ ≤ (h + 1.7) * M
    grw [JJ_sub hf hs c s.re (by lin) a.ne, if_pos a, norm_add_le, JJ_le0 hf hs a.le (by lin) fun _ _ => le_rfl,
      norm_mul, norm_mul, norm_real, Real.norm_eq_abs, h2, (hf s ⟨a.le, hs.le⟩).2]
    --> ⊢ (h + 0.7) * M + 2⁻¹ * (‖2‖ * M) ≤ (h + 1.7) * M
    simp; /-> ⊢ (h + 0.7) * M + M ≤ (h + 1.7) * M -/ linarith
  --> a : 4⁻¹ ≤ |s.re|
  suffices ‖JJ h f c s‖ ≤ (h + 0.7) * M from ⟨by linarith, fun _ => this⟩
  --> ⊢ ‖JJ h f c s‖ ≤ (h + 0.7) * M
  rcases le_total |s.re| 2⁻¹ with b | b
  --> b : |s.re| ≤ 2⁻¹
  · exact JJ_le0 hf hs hc.le b (by lin)
  --> b : 2⁻¹ ≤ |s.re|
  rw [JJ_sub hf hs c (-c) (by lin) (by lin), if_neg a.not_gt]
  --> ⊢ ‖JJ h f (-c) s + ↑(-c - c) * 0‖ ≤ (h + 0.7) * M
  refine le_trans ?_ (JJ_le0 (s := s - 4 * c) (c := -c) hf (by simpa) (by lin) (by lin) (by lin))
  --> ⊢ ‖JJ h f (-c) s + ↑(-c - c) * 0‖ ≤ ‖JJ h f (-c) (s - 4 * ↑c)‖
  rcases eq_or_eq_neg_of_abs_eq hc with rfl | rfl <;>
    simp [JJ, kern, ← sub_add, ← sub_sub, mul_add, mul_sub (π : ℂ) _ 1, cos_sub_pi, sin_sub_pi, cos_add_pi, sin_add_pi]

end

variable {a b w H Z : ℝ} {z : ℂ × ℂ} {j : ℂ × ℂ → ℂ}

theorem BH.back {v : ℂ × ℂ} (h : BH j M (z - v)) : BH (fun z => j (z - v)) M z := ⟨h.1.comp z (by fun_prop), h.2⟩

theorem JJ_diff (hj : ∀ z ∈ Bx (-w) w H Z, BH j M z) (hw : 4⁻¹ < w) (hH : h < H) (hc : |c| = 4⁻¹)
    (hz : z ∈ Bx (c - 2⁻¹) (c + 2⁻¹) h Z) : DifferentiableAt ℂ (fun z : ℂ × ℂ => JJ h (fun t => j (t, z.2)) c z.1) z := by
  have key (p k : ℂ → ℂ) (a : ℝ) (ha : 0 < a) (hp : Differentiable ℂ p) (hk : Differentiable ℂ k)
      (h : ∀ x : ℝ, |x| ≤ a → p x ∈ Rect h ∧ p x ≠ z.1) :
      DifferentiableAt ℂ (fun z : ℂ × ℂ => ∫ x in -a..a, k x * kern (fun t => j (t, z.2)) z.1 (p x)) z := by
    refine diff_integral (u := fun q : (ℂ × ℂ) × ℂ => k q.2 * kern (fun t => j (t, q.1.2)) q.1.1 (p q.2)) fun x hx => ?_
    --> x : ℝ;  hx : x ∈ uIcc (-a) a
    --> ⊢ ∀ᶠ (p_1 : (ℂ × ℂ) × ℂ) in 𝓝 (z, ↑x), DifferentiableAt ℂ (fun q => k q.2 * kern (fun t => j (t, q.1.2)) q.1.1 (p q.2)) p_1
    obtain ⟨h1, h2⟩ := h x ((mem_sym ha).1 hx)
    --> h1 : p ↑x ∈ Rect h✝;  h2 : p ↑x ≠ z.1
    have := hp.continuous
    --> this : Continuous p
    filter_upwards [ContinuousAt.eventually_ne (g := fun q : (ℂ × ℂ) × ℂ => sin (π * (p q.2 - q.1.1))) (x := (z, x))
      (by fun_prop) (sin_ne' h1 (by lin) h2), ContinuousAt.eventually_mem (f := fun q : (ℂ × ℂ) × ℂ => (p q.2, q.1.2))
      (x := (z, x)) (by fun_prop) (isOpen_Bx.mem_nhds (show _ ∈ Bx (-w) w H Z by lin))] with q a b
    --> ha : 0 < a✝;  h : ∀ (x : ℝ), |x| ≤ a✝ → p ↑x ∈ Rect h✝ ∧ p ↑x ≠ z.1;  hx : x ∈ uIcc (-a✝) a✝
    --> q : (ℂ × ℂ) × ℂ;  a : sin (↑π * (p q.2 - q.1.1)) ≠ 0;  b : (p q.2, q.1.2) ∈ Bx (-w) w H Z
    --> ⊢ DifferentiableAt ℂ (fun q => k q.2 * kern (fun t => j (t, q.1.2)) q.1.1 (p q.2)) q
    have := (hj _ b).1
    --> this : DifferentiableAt ℂ j (p q.2, q.1.2)
    simp only [kern, div_eq_mul_inv]
    --> ⊢ DifferentiableAt ℂ (fun q => k q.2 * (j (p q.2, q.1.2) * (cos (↑π * (p q.2 - q.1.1)) * (sin (↑π * (p q.2 - q.1.1)))⁻¹))) q
    fun_prop (disch := assumption)
  have hor (y : ℝ) (hy : |y| = h) := key (· + y * I) (· - c) 4⁻¹ (by norm_num) (by fun_prop) (by fun_prop)
    (by lin)
  --> hor : ∀ (y : ℝ), |y| = h → DifferentiableAt ℂ (fun z => ∫ (x : ℝ) in -4⁻¹..4⁻¹, (↑x - ↑c) * kern (fun t => j (t, z.2)) z.1 (↑x + ↑y * I)) z
  have ver (x : ℝ) (hx : |x| = 4⁻¹) : DifferentiableAt ℂ (fun z : ℂ × ℂ =>
      ∫ y : ℝ in -h..h, ((x + y * I).re - c : ℝ) * kern (fun t => j (t, z.2)) z.1 (x + y * I)) z := by
    rcases eq_or_ne x c with rfl | ne
    --> hc : |x| = 4⁻¹;  hz : z ∈ Bx (x - 2⁻¹) (x + 2⁻¹) h Z
    --> hor : ∀ (y : ℝ), |y| = h → DifferentiableAt ℂ (fun z => ∫ (x_1 : ℝ) in -4⁻¹..4⁻¹, (↑x_1 - ↑x) * kern (fun t => j (t, z.2)) z.1 (↑x_1 + ↑y * I)) z
    --> ⊢ DifferentiableAt ℂ (fun z => ∫ (y : ℝ) in -h..h, ↑((↑x + ↑y * I).re - x) * …) z
    · simp
    --> ne : x ≠ c
    simpa using key (x + · * I) (fun _ => x - c) h (by lin) (by fun_prop) (by fun_prop)
      (by lin)
  exact (((DifferentiableAt.fun_sub (by simpa using hor (-h) (by lin)) (by simpa using hor h (by lin))).fun_add
    ((ver _ (by lin)).const_mul I)).fun_sub ((ver _ (by lin)).const_mul I)).const_mul _

theorem paste {f g : ℂ × ℂ → ℂ} {a' b' : ℝ} (hab : a' < b) (hf : ∀ z ∈ Bx a b h Z, BH f M z)
    (hg : ∀ z ∈ Bx a' b' h Z, BH g M z) (he : ∀ z ∈ Bx a' b h Z, f z = g z) :
    ∀ z ∈ Bx a b' h Z, BH (fun z => if z.1.re < b then f z else g z) M z := by
  intro z hz
  --> z : ℂ × ℂ;  hz : z ∈ Bx a b' h Z
  have key {f g : ℂ × ℂ → ℂ} {a b} (hf : ∀ z ∈ Bx a b h Z, BH f M z) (hz : z ∈ Bx a b h Z)
      (e : ∀ z ∈ Bx a b h Z, g z = f z) : BH g M z :=
    ⟨(hf z hz).1.congr_of_eventuallyEq (eventually_of_mem (isOpen_Bx.mem_nhds hz) e), e z hz ▸ (hf z hz).2⟩
  by_cases a : z.1.re < b
  --> hf : ∀ z ∈ Bx a✝ b h Z, BH f M z;  hz : z ∈ Bx a✝ b' h Z;  a : z.1.re < b
  exacts [key hf (by lin) fun z hz => if_pos hz.2.1, key hg (by lin) fun z hz => ite_eq_right_iff.2 fun _ => he z (by lin)]

theorem cousin0 (hj : ∀ z ∈ Bx (-w) w H Z, BH j M z) (hw : 4⁻¹ < w) (hw' : w ≤ 2⁻¹) (hH : h < H) :
    ∃ v : ℂ × ℂ → ℂ, (∀ z ∈ Bx (-w) (1 + w) h Z, BH v ((h + 1.7) * M) z) ∧
      ∀ z ∈ Bx (-w) w h Z, v (z + (1, 0)) = v z + j z := by
  obtain ⟨J, h1, h2, h3⟩ : ∃ J : ℝ → ℂ × ℂ → ℂ, (∀ c z, |c| = 4⁻¹ ∧ z ∈ Bx (c - 2⁻¹) (c + 2⁻¹) h Z →
      BH (J c) ((h + 1.7) * M) z ∧ (4⁻¹ ≤ |z.1.re| → ‖J c z‖ ≤ (h + 0.7) * M)) ∧
      (∀ z ∈ Bx (-4⁻¹) 4⁻¹ h Z, J (-4⁻¹) z = J 4⁻¹ z + j z) ∧
      ∀ z ∈ Bx 4⁻¹ (3 / 4) h Z, J 4⁻¹ z = J (-4⁻¹) (z - (1, 0)) := by
    have hf {a b z} (hz : z ∈ Bx a b h Z) (t) (ht : t ∈ Rect h) : BH (fun t => j (t, z.2)) M t :=
      have ⟨a, b⟩ := hj (t, z.2) (by lin); ⟨by fun_prop, b⟩
    refine ⟨fun c z => JJ h (fun t => j (t, z.2)) c z.1, fun c z ⟨hc, hz⟩ => ?_, fun z hz => ?_, fun z hz => ?_⟩
    --> c : ℝ;  z : ℂ × ℂ;  x✝ : |c| = 4⁻¹ ∧ z ∈ Bx (c - 2⁻¹) (c + 2⁻¹) h Z;  hc : |c| = 4⁻¹
    --> hz : z ∈ Bx (c - 2⁻¹) (c + 2⁻¹) h Z
    --> ⊢ BH ((fun c z => JJ h (fun t => j (t, z.2)) c z.1) c) ((h + 1.7) * M) z ∧ (4⁻¹ ≤ |z.1.re| → ‖(fun c z => JJ h (fun t => j (t, z.2)) c z.1) c z‖ ≤ (h + 0.7) * M)
    · exact (JJ_le (hf hz) hz.2.2.1 hc (by lin)).imp_left (⟨JJ_diff hj hw hH hc hz, ·⟩)
    --> z : ℂ × ℂ;  hz : z ∈ Bx (-4⁻¹) 4⁻¹ h Z
    --> ⊢ (fun c z => JJ h (fun t => j (t, z.2)) c z.1) (-4⁻¹) z = (fun c z => JJ h (fun t => j (t, z.2)) c z.1) 4⁻¹ z + j z
    · refine (JJ_sub (hf hz) hz.2.2.1 _ 4⁻¹ (by lin) (by lin)).trans ?_
      --> ⊢ (JJ h (fun t => j (t, z.2)) 4⁻¹ z.1 + ↑(4⁻¹ - -4⁻¹) * if |z.1.re| < 4⁻¹ then 2 * j (z.1, z.2) else 0) = …
      rw [if_pos (by lin)]; push_cast; /-> ⊢ JJ h (fun t => j (t, z.2)) 4⁻¹ z.1 + (4⁻¹ - -4⁻¹) * (2 * j (z.1, z.2)) = JJ h (fun t => j (t, z.2)) 4⁻¹ z.1 + j z -/ ring
    --> z : ℂ × ℂ;  hz : z ∈ Bx 4⁻¹ (3 / 4) h Z
    --> ⊢ (fun c z => JJ h (fun t => j (t, z.2)) c z.1) 4⁻¹ z = (fun c z => JJ h (fun t => j (t, z.2)) c z.1) (-4⁻¹) (z - (1, 0))
    · refine (JJ_sub (hf hz) hz.2.2.1 _ (-4⁻¹) (by lin) (by lin)).trans ?_
      --> ⊢ (JJ h (fun t => j (t, z.2)) (-4⁻¹) z.1 + ↑(-4⁻¹ - 4⁻¹) * if |z.1.re| < 4⁻¹ then 2 * j (z.1, z.2) else 0) = …
      rw [if_neg (by lin)]; /-> ⊢ … + ↑(-4⁻¹ - 4⁻¹) * 0 = … -/ simp [JJ, kern, ← sub_add, mul_add, cos_add_pi, sin_add_pi]
  have A := paste (a := -w) (a' := -4⁻¹) (b := 4⁻¹) (b' := 3 / 4) (h := h) (Z := Z) (f := fun z => J (-4⁻¹) z - j z)
    (by norm_num) (fun z hz => by
      --> z : ℂ × ℂ;  hz : z ∈ Bx (-w) 4⁻¹ h Z  ⊢ BH (fun z => J (-4⁻¹) z - j z) ((h + 1.7) * M) z
      obtain ⟨a, b⟩ := h1 (-4⁻¹) z (by lin)
      --> a : BH (J (-4⁻¹)) ((h + 1.7) * M) z;  b : 4⁻¹ ≤ |z.1.re| → ‖J (-4⁻¹) z‖ ≤ (h + 0.7) * M
      obtain ⟨c, d⟩ := hj z (by lin)
      --> c : DifferentiableAt ℂ j z;  d : ‖j z‖ ≤ M
      refine ⟨a.1.sub c, (le_or_gt 4⁻¹ |z.1.re|).elim (fun e => by grw [norm_sub_le]; linarith [b e]) fun e => ?_⟩
      --> e : |z.1.re| < 4⁻¹  ⊢ ‖J (-4⁻¹) z - j z‖ ≤ (h + 1.7) * M
      simpa [h2 z (by lin)] using (h1 4⁻¹ z (by lin)).1.2)
    (fun z hz => (h1 4⁻¹ z (by lin)).1) fun z hz => by simp [h2 z hz]
  --> A : ∀ z ∈ Bx (-w) (3 / 4) h Z, BH (fun z => if z.1.re < 4⁻¹ then J (-4⁻¹) z - j z else J 4⁻¹ z) ((h + 1.7) * M) z
  have B := paste (a := -3 / 4) (b' := w) (by norm_num) (fun z hz => (h1 (-4⁻¹) z (by lin)).1) (fun z hz => by
      --> z : ℂ × ℂ;  hz : z ∈ Bx (-4⁻¹) w h Z  ⊢ BH (fun z => J 4⁻¹ z + j z) ((h + 1.7) * M) z
      obtain ⟨a, b⟩ := h1 4⁻¹ z (by lin)
      --> a : BH (J 4⁻¹) ((h + 1.7) * M) z;  b : 4⁻¹ ≤ |z.1.re| → ‖J 4⁻¹ z‖ ≤ (h + 0.7) * M
      obtain ⟨c, d⟩ := hj z (by lin)
      --> c : DifferentiableAt ℂ j z;  d : ‖j z‖ ≤ M
      refine ⟨a.1.add c, (le_or_gt 4⁻¹ |z.1.re|).elim (fun e => by grw [norm_add_le]; linarith [b e]) fun e => ?_⟩
      --> e : |z.1.re| < 4⁻¹  ⊢ ‖J 4⁻¹ z + j z‖ ≤ (h + 1.7) * M
      simpa [h2 z (by lin)] using (h1 (-4⁻¹) z (by lin)).1.2) h2
  --> B : ∀ z ∈ Bx (-3 / 4) w h Z, BH (fun z => if z.1.re < 4⁻¹ then J (-4⁻¹) z else J 4⁻¹ z + j z) ((h + 1.7) * M) z
  refine ⟨_, paste (a' := 4⁻¹) (by norm_num) A (fun z hz => (B (z - (1, 0)) (by lin)).back) fun z hz => ?_, fun z hz => ?_⟩
  --> z : ℂ × ℂ;  hz : z ∈ Bx 4⁻¹ (3 / 4) h Z
  --> ⊢ (if z.1.re < 4⁻¹ then J (-4⁻¹) z - j z else J 4⁻¹ z) = if (z - (1, 0)).1.re < 4⁻¹ then J (-4⁻¹) (z - (1, 0)) else J 4⁻¹ (z - (1, 0)) + j (z - (1, 0))
  · rw [if_neg (by lin), if_pos (by lin), h3 z hz]
  --> z : ℂ × ℂ;  hz : z ∈ Bx (-w) w h Z  ⊢ (long)
  simp only [add_sub_cancel_right]
  --> ⊢ (if (z + (1, 0)).1.re < 3 / 4 then if (z + (1, 0)).1.re < 4⁻¹ then J (-4⁻¹) (z + (1, 0)) - j (z + (1, 0)) else J 4⁻¹ (z + (1, 0)) else if z.1.re < 4⁻¹ then J (-4⁻¹) z else J 4⁻¹ z + j z) = (if z.1.re < 3 / 4 then if z.1.re < 4⁻¹ then J (-4⁻¹) z - j z else J 4⁻¹ z else if (z - (1, 0)).1.re < 4⁻¹ then J (-4⁻¹) (z - (1, 0)) else J 4⁻¹ (z - (1, 0)) + j (z - (1, 0))) + j z
  split_ifs
  --> h✝³ : (z + (1, 0)).1.re < 3 / 4;  h✝² : (z + (1, 0)).1.re < 4⁻¹;  h✝¹ : z.1.re < 3 / 4
  --> h✝ : z.1.re < 4⁻¹  ⊢ J (-4⁻¹) (z + (1, 0)) - j (z + (1, 0)) = J (-4⁻¹) z - j z + j z
  all_goals first | (simp; done) | (exfalso; lin) | simp [h3 (z + (1, 0)) (by lin)]

theorem cousin1 (hj : ∀ z ∈ Bx (-w) w H Z, RH j M z) (hw : 4⁻¹ < w) (hw' : w ≤ 2⁻¹) (hM : 0 ≤ M) :
    ∃ v : ℂ × ℂ → ℂ, (∀ z ∈ Bx (-w) (1 + w) H Z, RH v ((H + 1.7) * M) z) ∧
      ∀ z ∈ Bx (-w) w H Z, v (z + (1, 0)) = v z + j z := by
  obtain ⟨h, -, h1, h2⟩ := exists_seq_strictMono_tendsto H
  --> h : ℕ → ℝ;  h1 : ∀ (n : ℕ), h n < H;  h2 : Tendsto h atTop (𝓝 H)
  choose v hv he using fun n => cousin0 (fun z hz => (hj z hz).bh) hw hw' (h1 n)
  --> v : ℕ → ℂ × ℂ → ℂ;  hv : ∀ (n : ℕ), ∀ z ∈ Bx (-w) (1 + w) (h n) Z, BH (v n) ((h n + 1.7) * M) z
  --> he : ∀ (n : ℕ), ∀ z ∈ Bx (-w) w (h n) Z, v n (z + (1, 0)) = v n z + j z
  have ev {a b z} (hz : z ∈ Bx a b H Z) : ∀ᶠ p in atTop ×ˢ 𝓝 z, p.2 ∈ Bx a b (h p.1) Z := by
    filter_upwards [(isOpen_Bx.eventually_mem hz).prod_inr _,
      ((continuous_im.abs.fst'.tendsto z).comp tendsto_snd).eventually_lt (h2.comp tendsto_fst) hz.2.2.1]
      with p a b using ⟨a.1, a.2.1, b, a.2.2.2⟩
  have m (z) (hz : z ∈ Bx (-w) (1 + w) H Z) := montel (u := fun n => sym (v n)) (M := (H + 1.7) * M) <|
    (ev hz).mono fun p hp => (rh_sym (hv _ _ hp) (hv _ _ (by simpa using hp))).mono (by grw [h1])
  --> m : ∀ z ∈ Bx (-w) (1 + w) H Z, RH (ulim fun n => sym (v n)) ((H + 1.7) * M) z ∧ Tendsto (fun x => sym (v x) z) (↑(hyperfilter ℕ)) (𝓝 (ulim (fun n => sym (v n)) z))
  refine ⟨_, fun z hz => (m z hz).1, fun z hz => (((m z (by lin)).2.add_const _).congr' ?_).limUnder_eq⟩
  --> z : ℂ × ℂ;  hz : z ∈ Bx (-w) w H Z
  --> ⊢ (fun x => sym (v x) z + j z) =ᶠ[↑(hyperfilter ℕ)] fun x => (fun n => sym (v n)) x (z + (1, 0))
  filter_upwards [Nat.hyperfilter_le_atTop (ev hz).curry] with n hn
  --> n : ℕ;  hn : ∀ᶠ (y : ℂ × ℂ) in 𝓝 z, y ∈ Bx (-w) w (h n) Z
  --> ⊢ sym (v n) z + j z = sym (v n) (z + (1, 0))
  replace hn := hn.self_of_nhds
  --> hn : z ∈ Bx (-w) w (h n) Z
  have : star ((1, 0) : ℂ × ℂ) = (1, 0) := by ext <;> simp
  simp [sym, this, he n z hn, he n (star z) (by simpa using hn), (hj z hz).1.2]
  --> ⊢ 2⁻¹ * (v n z + (starRingEnd ℂ) (v n (star z))) + j z = 2⁻¹ * (v n z + j z + ((starRingEnd ℂ) (v n (star z)) + j z))
  ring

theorem RH.fst {E : Type*} [NormedAddCommGroup E] [NormedSpace ℂ E] [StarAddMonoid E] {z : E} {j : E → ℂ × ℂ}
    (h : RH j M z) : RH (fun z => (j z).1) M z := ⟨h.1.fst, (norm_fst_le _).trans h.2⟩
theorem RH.snd {E : Type*} [NormedAddCommGroup E] [NormedSpace ℂ E] [StarAddMonoid E] {z : E} {j : E → ℂ × ℂ}
    (h : RH j M z) : RH (fun z => (j z).2) M z := ⟨h.1.snd, (norm_snd_le _).trans h.2⟩
theorem RH.pair {E : Type*} [NormedAddCommGroup E] [NormedSpace ℂ E] [StarAddMonoid E] {f g : E → ℂ} {z : E}
    (a : RH f M z) (b : RH g M z) : RH (fun z => (f z, g z)) M z := ⟨a.1.pair b.1, max_le a.2 b.2⟩

theorem cousin {j : ℂ × ℂ → ℂ × ℂ} (hj : ∀ z ∈ Bx (-w) w H Z, RH j M z) (hw : 4⁻¹ < w) (hw' : w ≤ 2⁻¹) (hM : 0 ≤ M) :
    ∃ v : ℂ × ℂ → ℂ × ℂ, (∀ z ∈ Bx (-w) (1 + w) H Z, RH v ((H + 1.7) * M) z) ∧
      ∀ z ∈ Bx (-w) w H Z, v (z + (1, 0)) = v z + j z :=
  have ⟨_, a, b⟩ := cousin1 (fun z hz => (hj z hz).fst) hw hw' hM
  have ⟨_, c, d⟩ := cousin1 (fun z hz => (hj z hz).snd) hw hw' hM
  ⟨_, fun z hz => (a z hz).pair (c z hz), fun z hz => Prod.ext (b z hz) (d z hz)⟩

end Hn.L

end

section -- L.Cohom



/-! Periodic functions on a strip, and the cohomological equation. -/

namespace Hn.L
open Set Filter Topology Metric Complex ComplexConjugate
open scoped Real

/-- Real, holomorphic, periodic and bounded by `M` on the strip `|Im s| < h`. -/
structure Per (h M : ℝ) (f : ℂ → ℂ) : Prop where
  per : ∀ s, f (s + 1) = f s
  rh : ∀ s : ℂ, |s.im| < h → RH f M s

variable {h h' M M' δ S κ : ℝ} {e f g : ℂ → ℂ} {s t : ℂ}

theorem isOpen_strip : IsOpen {s : ℂ | |s.im| < h} := isOpen_lt (by fun_prop) (by fun_prop)

theorem ev_strip (hs : |s.im| < h) : ∀ᶠ t : ℂ in 𝓝 s, |t.im| < h := isOpen_strip.mem_nhds hs

theorem convex_strip : Convex ℝ {s : ℂ | |s.im| < h} := by
  simp only [abs_lt]
  --> ⊢ Convex ℝ {s | -h < s.im ∧ s.im < h}
  exact (convex_halfSpace_im_gt _).inter (convex_halfSpace_im_lt _)

theorem im_le_of_dist (h : ‖t - s‖ ≤ δ) : |t.im| ≤ |s.im| + δ := by
  have := abs_im_le_norm (t - s)
  --> this : |(t - s).im| ≤ ‖t - s‖
  rw [sub_im] at this
  --> this : |t.im - s.im| ≤ ‖t - s‖
  linarith [abs_sub_abs_le_abs_sub t.im s.im]

namespace Per
theorem mono (hf : Per h M f) (hh : h' ≤ h) (hM : M ≤ M') : Per h' M' f :=
  ⟨hf.1, fun s hs => (hf.2 s (hs.trans_le hh)).mono hM⟩
theorem thin (hf : Per h M f) (h' : ℝ) (hh : h' ≤ h := by linarith) : Per h' M f := hf.mono hh le_rfl
theorem le (hf : Per h M f) (hM : M ≤ M') : Per h M' f := hf.mono le_rfl hM
theorem nn (hf : Per h M f) (hh : 0 < h) : 0 ≤ M := (norm_nonneg _).trans (hf.2 0 (by simpa)).2
theorem const {c : ℂ} (hc : conj c = c) (hM : ‖c‖ ≤ M) : Per h M fun _ => c :=
  ⟨fun _ => rfl, fun _ _ => ⟨.const hc, hM⟩⟩
theorem add (hf : Per h M f) (hg : Per h M' g) : Per h (M + M') fun s => f s + g s :=
  ⟨by simp [hf.1, hg.1], fun s hs => (hf.2 s hs).add (hg.2 s hs)⟩
theorem sub (hf : Per h M f) (hg : Per h M' g) : Per h (M + M') fun s => f s - g s :=
  ⟨by simp [hf.1, hg.1], fun s hs => (hf.2 s hs).sub (hg.2 s hs)⟩
theorem mul (hf : Per h M f) (hg : Per h M' g) : Per h (M * M') fun s => f s * g s :=
  ⟨by simp [hf.1, hg.1], fun s hs => (hf.2 s hs).mul (hg.2 s hs)⟩
theorem neg (hf : Per h M f) : Per h M fun s => -f s := by
  simpa using (const (c := 0) (by simp) le_rfl).sub hf
theorem one_add (hf : Per h M f) : Per h (1 + M) fun s => 1 + f s := (const (by simp) (by simp)).add hf
theorem shift (hf : Per h M f) (x : ℝ) : Per h M fun s => f (s + x) :=
  ⟨fun s => by rw [add_right_comm, hf.1], fun s hs =>
    have := hf.2 (s + x) (by simpa); ⟨(RD.id.add .const).then this.1, this.2⟩⟩
theorem back (hf : Per h M f) (x : ℝ) : Per h M fun s => f (s - x) := by
  simpa [sub_eq_add_neg] using hf.shift (-x)
theorem comp (hf : Per h M f) (hg : ∀ z, ‖z‖ ≤ M → RH g M' z) : Per h M' fun s => g (f s) :=
  ⟨by simp [hf.1], fun s hs => have := hg _ (hf.2 s hs).2; ⟨(hf.2 s hs).1.then this.1, this.2⟩⟩
theorem exp (hf : Per h M f) : Per h (rexp M) fun s => cexp (f s) :=
  hf.comp fun z hz => ⟨⟨by fun_prop, exp_conj z⟩, by grw [norm_exp_le_exp_norm, hz]⟩
theorem ne (hf : Per h M f) (hM : M < 1) (hs : |s.im| < h) : 1 + f s ≠ 0 :=
  slitPlane_ne_zero (mem_slitPlane_of_norm_lt_one ((hf.2 s hs).2.trans_lt hM))
theorem inv (hf : Per h M f) (hM : M < 1) : Per h (1 - M)⁻¹ fun s => (1 + f s)⁻¹ := by
  refine hf.comp (g := fun z => (1 + z)⁻¹) fun z hz => ?_
  --> z : ℂ;  hz : ‖z‖ ≤ M  ⊢ RH (fun z => (1 + z)⁻¹) (1 - M)⁻¹ z
  have : 1 - M ≤ ‖1 + z‖ := by grw [← hz, ← norm_sub_le_norm_add, norm_one]
  exact ⟨.inv (by rd) (norm_pos_iff.1 (by linarith)), by rw [norm_inv]; /-> ⊢ ‖1 + z‖⁻¹ ≤ (1 - M)⁻¹ -/ gcongr⟩

theorem deriv (hf : Per h M f) (hδ : 0 < δ) : Per (h - δ) (M / δ) (deriv f) := by
  refine ⟨fun s => by simp [← deriv_comp_add_const, hf.1], fun s hs => ?_⟩
  --> s : ℂ;  hs : |s.im| < h - δ  ⊢ RH (_root_.deriv f) (M / δ) s
  have ev := ev_strip (s := s) (h := h) (by linarith)
  --> ev : ∀ᶠ (t : ℂ) in 𝓝 s, |t.im| < h
  refine ⟨⟨diff_fderiv (ev.mono fun t ht => (hf.2 t ht).1.1) 1, ?_⟩, ?_⟩
  --> ⊢ _root_.deriv f (star s) = star (_root_.deriv f s)
  · have : conj ∘ f ∘ conj =ᶠ[𝓝 s] f := ev.mono fun t ht => by simpa using congr(conj $((hf.2 t ht).1.2))
    simp [← this.deriv_eq]
  --> ⊢ ‖_root_.deriv f s‖ ≤ M / δ
  · rw [norm_deriv_eq_norm_fderiv]
    --> ⊢ ‖fderiv ℂ f s‖ ≤ M / δ
    exact cauchy_fderiv (fun t ht => (hf.2 t (by linarith [im_le_of_dist (mem_closedBall_iff_norm.1 ht)])).bh) hδ

theorem cont (hf : Per h M f) (hs : |s.im| < h) : Continuous fun x : ℝ => f (s + x) :=
  continuous_iff_continuousAt.2 fun x => by
    --> ⊢ ContinuousAt (fun x => f (s + ↑x)) x
    have := (hf.2 (s + x) (by simpa)).1.1.continuousAt
    --> this : ContinuousAt f (s + ↑x)
    fun_prop

theorem cont0 (hf : Per h M f) (hh : 0 < h) : Continuous fun x : ℝ => f x := by
  simpa using hf.cont (s := 0) (by simpa)

theorem re (hf : Per h M f) (hh : 0 < h) (x : ℝ) : (f x).re = f x :=
  conj_eq_iff_re.1 (by simpa using (hf.2 x (by simpa)).1.2.symm)
end Per

noncomputable def coef (e : ℂ → ℂ) (k : ℤ) (s : ℂ) : ℂ := ∫ x in (0 : ℝ)..1, cexp (-(2 * π * I * k * x)) * e (s + x)

noncomputable def mean (e : ℂ → ℂ) : ℝ := ∫ x in (0 : ℝ)..1, (e x).re

theorem coef_shift (he : Per h M e) (k : ℤ) (hs : |s.im| < h) (ht : |t.im| < h) :
    coef e k t = cexp (2 * π * I * k * (t - s)) * coef e k s := by
  let f (z : ℂ) := cexp (-(2 * π * I * k * z)) * e z
  obtain ⟨G, hG⟩ := convex_strip.exists_forall_hasDerivWithinAt (f := f) fun z hz =>
    (DifferentiableAt.mul (by fun_prop) (he.2 z hz).1.1).differentiableWithinAt
  --> G : ℂ → ℂ;  hG : ∀ a ∈ {s | |s.im| < h}, HasDerivWithinAt G (f a) {s | |s.im| < h} a
  replace hG (z : ℂ) (hz : |z.im| < h) := (hG z hz).hasDerivAt (ev_strip hz)
  --> hG : ∀ (z : ℂ), |z.im| < h → HasDerivAt G (f z) z
  have h1 (z : ℂ) (hz : |z.im| < h) : HasDerivAt (fun z => G (z + 1) - G z) 0 z := by
    refine (((hG (z + 1) (by simpa)).comp_add_const z 1).sub (hG z hz)).congr_deriv ?_
    --> ⊢ f (z + 1) - f z = 0
    simp [f, he.1, mul_add, exp_neg, exp_add, mul_comm _ (k : ℂ)]
  have h2 (z : ℂ) (hz : |z.im| < h) : coef e k z = cexp (2 * π * I * k * z) * (G (z + 1) - G z) := by
    rw [coef, intervalIntegral.integral_eq_sub_of_hasDerivAt (f := fun x : ℝ => cexp (2 * π * I * k * z) * G (z + x))]
    --> ⊢ cexp (2 * ↑π * I * ↑k * z) * G (z + ↑1) - cexp (2 * ↑π * I * ↑k * z) * G (z + ↑0) = …
    · simp [mul_sub]
    --> ⊢ ∀ x ∈ uIcc 0 1, HasDerivAt (fun x => cexp (2 * ↑π * I * ↑k * z) * G (z + ↑x)) (cexp (-(2 * ↑π * I * ↑k * ↑x)) * e (z + ↑x)) x
    · refine fun x _ => (((hG (z + x) (by simpa)).comp_const_add z x).const_mul _).comp_ofReal.congr_deriv ?_
      --> x : ℝ;  x✝ : x ∈ uIcc 0 1
      --> ⊢ cexp (2 * ↑π * I * ↑k * z) * f (z + ↑x) = cexp (-(2 * ↑π * I * ↑k * ↑x)) * e (z + ↑x)
      simp only [f, ← mul_assoc, ← exp_add]
      --> ⊢ cexp (2 * ↑π * I * ↑k * z + -(2 * ↑π * I * ↑k * (z + ↑x))) * e (z + ↑x) = …
      ring_nf
    --> ⊢ IntervalIntegrable (fun x => cexp (-(2 * ↑π * I * ↑k * ↑x)) * e (z + ↑x)) MeasureTheory.volume 0 1
    · exact (Continuous.mul (by fun_prop) (he.cont hz)).intervalIntegrable _ _
  rw [h2 s hs, h2 t ht, isOpen_strip.is_const_of_deriv_eq_zero convex_strip.isPreconnected
    (fun z hz => (h1 z hz).differentiableAt.differentiableWithinAt) (fun z hz => (h1 z hz).deriv) hs ht,
    ← mul_assoc, ← exp_add]
  --> ⊢ cexp (2 * ↑π * I * ↑k * t) * (G (t + 1) - G t) = cexp (2 * ↑π * I * ↑k * (t - s) + 2 * ↑π * I * ↑k * s) * (G (t + 1) - G t)
  ring_nf

theorem bessel (he : Per h M e) (hs : |s.im| < h) (N : ℕ) : ∑ k ∈ .range N, ‖coef e ((k : ℕ) + 1) s‖ ^ 2 ≤ M ^ 2 := by
  have hb (x : ℝ) := (he.2 (s + x) (by simpa)).2
  --> hb : ∀ (x : ℝ), ‖e (s + ↑x)‖ ≤ M
  have h1 := sum_le_hasSum ((Finset.range N).image fun k : ℕ => (k + 1 : ℤ)) (fun _ _ => sq_nonneg _)
    (hasSum_sq_fourierCoeffOn zero_lt_one (.of_bound (he.cont hs).aestronglyMeasurable M (.of_forall hb)))
  --> h1 : ∑ i ∈ Finset.image (fun k => ↑k + 1) (Finset.range N), ‖fourierCoeffOn ⋯ (fun x => e (s + ↑x)) i‖ ^ 2 ≤ (1 - 0)⁻¹ • ∫ (x : ℝ) in 0..1, ‖e (s + ↑x)‖ ^ 2
  rw [Finset.sum_image (by simp [InjOn])] at h1
  --> h1 : ∑ x ∈ Finset.range N, ‖fourierCoeffOn ⋯ (fun x => e (s + ↑x)) (↑x + 1)‖ ^ 2 ≤ …
  simp only [fourierCoeffOn_eq_integral, fourier_coe_apply] at h1
  --> h1 : ∑ x ∈ Finset.range N, ‖(1 / (1 - 0)) • ∫ (x_1 : ℝ) in 0..1, cexp (2 * ↑π * I * ↑(-(↑x + 1)) * ↑x_1 / ↑(1 - 0)) • e (s + ↑x_1)‖ ^ 2 ≤ …
  refine le_trans (by simp [coef, -neg_add_rev]) (h1.trans ?_)
  --> ⊢ (1 - 0)⁻¹ • ∫ (x : ℝ) in 0..1, ‖e (s + ↑x)‖ ^ 2 ≤ M ^ 2
  simpa using (Real.le_norm_self _).trans (intervalIntegral.norm_integral_le_of_norm_le_const
    (a := 0) (b := 1) (C := M ^ 2) (f := fun x : ℝ => ‖e (s + x)‖ ^ 2) fun x _ => by grw [norm_pow, norm_norm, hb])

theorem russmann (he : Per h M e) (hS : SD δ S) (hs : |s.im| < h - δ) (N : ℕ) :
    ∑ k ∈ .range N, ‖coef e ((k : ℕ) + 1) s‖ / |Real.sin (π * ((k + 1) * gm))| ≤ S * M := by
  have := hS.pos
  --> this : 0 < δ
  have h1 : |(s - δ * I).im| < h := by simp; /-> ⊢ |s.im - δ| < h -/ grind
  refine le_of_sq_le_sq ?_ (mul_nonneg hS.nn (he.nn (by grind)))
  --> ⊢ (∑ k ∈ Finset.range N, ‖coef e (↑k + 1) s‖ / |Real.sin (π * ((↑k + 1) * gm))|) ^ 2 ≤ (S * M) ^ 2
  grw [mul_pow, ← hS.le N, ← bessel he h1 N, ← Finset.sum_mul_sq_le_sq_mul_sq]
  --> ⊢ … ≤ (∑ i ∈ Finset.range N, rexp (-(2 * π * (↑i + 1) * δ)) / |Real.sin (π * ((↑i + 1) * gm))| * ‖coef e (↑i + 1) (s - ↑δ * I)‖) ^ 2
  simp [coef_shift he _ h1 (t := s) (by linarith), norm_exp, div_mul_eq_mul_div]

theorem inversion (he : Per h M e) (hs : |s.im| < h) {a b : ℂ} (ha : HasSum (fun k : ℕ => coef e (k + 1) s) a)
    (hb : HasSum (fun k : ℕ => coef e (k + 1) (star s)) b) : e s = a + mean e + star b := by
  have hh : 0 < h := by grind
  have hp : Function.Periodic (fun x : ℝ => e (s + x)) 1 := fun x => by simp [← add_assoc, he.1]
  let f : C(UnitAddCircle, ℂ) := ⟨hp.lift, continuous_coinduced_dom.2 (he.cont hs)⟩
  have h1 : fourierCoeff f = (coef e · s) := funext fun k => by
    --> k : ℤ  ⊢ fourierCoeff (⇑f) k = coef e k s
    simp only [fourierCoeff_eq_intervalIntegral _ _ 0, fourier_coe_apply]
    --> ⊢ (1 / 1) • ∫ (x : ℝ) in 0..0 + 1, cexp (2 * ↑π * I * ↑(-k) * ↑x / ↑1) • f ↑x = coef e k s
    simp [coef, f]
  have h2 : HasSum (coef e · s) (a + coef e 0 s + star b) := ha.of_add_one_of_neg_add_one (f := (coef e · s)) <| by
    --> ⊢ HasSum (fun n => coef e (-(↑n + 1)) s) (star b)
    convert hb.star with k
    --> k : ℕ  ⊢ coef e (-(↑k + 1)) s = star (coef e (↑k + 1) (star s))
    rw [coef, coef, star_def, ← intervalIntegral.intervalIntegral_conj]
    --> ⊢ ∫ (x : ℝ) in 0..1, cexp (-(2 * ↑π * I * ↑(-(↑k + 1)) * ↑x)) * e (s + ↑x) = ∫ (x : ℝ) in 0..1, (starRingEnd ℂ) (cexp (-(2 * ↑π * I * ↑(↑k + 1) * ↑x)) * e ((starRingEnd ℂ) s + ↑x))
    congr with x
    --> x : ℝ
    --> ⊢ cexp (-(2 * ↑π * I * ↑(-(↑k + 1)) * ↑x)) * e (s + ↑x) = (starRingEnd ℂ) (cexp (-(2 * ↑π * I * ↑(↑k + 1) * ↑x)) * e ((starRingEnd ℂ) s + ↑x))
    have := (he.2 (conj s + x) (by simpa)).1.2
    --> this : e (star ((starRingEnd ℂ) s + ↑x)) = star (e ((starRingEnd ℂ) s + ↑x))
    simp at this
    --> this : e (s + ↑x) = (starRingEnd ℂ) (e ((starRingEnd ℂ) s + ↑x))
    simp [← this, ← exp_conj, map_ofNat]
    --> ⊢ cexp (-(2 * ↑π * I * (-1 + -↑k) * ↑x)) = cexp (2 * ↑π * I * (↑k + 1) * ↑x) ∨ e (s + ↑x) = 0
    left; /-> ⊢ cexp (-(2 * ↑π * I * (-1 + -↑k) * ↑x)) = cexp (2 * ↑π * I * (↑k + 1) * ↑x) -/ ring_nf
  have h3 := has_pointwise_sum_fourier_series_of_summable (f := f) (h1 ▸ h2.summable) (0 : ℝ)
  --> h3 : HasSum (fun i => fourierCoeff (⇑f) i • (fourier i) ↑0) (f ↑0)
  simp only [h1, fourier_coe_apply] at h3
  --> h3 : HasSum (fun i => coef e i s • cexp (2 * ↑π * I * ↑i * ↑0 / ↑1)) (f ↑0)
  simp only [f, ContinuousMap.coe_mk, hp.lift_coe] at h3
  --> h3 : HasSum (fun i => coef e i s • cexp (2 * ↑π * I * ↑i * ↑0 / ↑1)) (e (s + ↑0))
  simp at h3
  --> h3 : HasSum (fun i => coef e i s) (e s)
  rw [h3.unique h2, coef_shift he 0 (s := 0) (by simpa) hs]
  --> ⊢ a + cexp (2 * ↑π * I * ↑0 * (s - 0)) * coef e 0 0 + star b = a + ↑(mean e) + star b
  simp [coef, mean, ← intervalIntegral.integral_ofReal, he.re hh]

theorem divisor (hκ : 0 ≤ κ) (x : ℝ) : (1 + κ) * |Real.sin x| ≤ ‖1 - κ * cexp ((-(2 * x) : ℝ) * I)‖ := by
  refine le_of_sq_le_sq ?_ (norm_nonneg _)
  --> ⊢ ((1 + κ) * |Real.sin x|) ^ 2 ≤ ‖1 - ↑κ * cexp (↑(-(2 * x)) * I)‖ ^ 2
  simp only [Complex.sq_norm, normSq_apply, sub_re, sub_im, re_ofReal_mul, im_ofReal_mul, exp_ofReal_mul_I_re,
    exp_ofReal_mul_I_im, mul_pow, sq_abs, one_re, one_im, Real.cos_neg, Real.sin_neg]
  --> ⊢ (1 + κ) ^ 2 * Real.sin x ^ 2 ≤ (1 - κ * Real.cos (2 * x)) * (1 - κ * Real.cos (2 * x)) + (0 - κ * -Real.sin (2 * x)) * (0 - κ * -Real.sin (2 * x))
  linear_combination (1 - κ) ^ 2 * Real.sin_sq_le_one x - κ ^ 2 * Real.sin_sq_add_cos_sq (2 * x)
    + 4 * κ * Real.sin_sq_eq_half_sub x

theorem solve (he : Per h M e) (hκ : 0 ≤ κ) : ∃ v, ∀ {δ S}, SD δ S →
    Per (h - δ) (2 / (1 + κ) * (S * M)) v ∧ ∀ s : ℂ, |s.im| < h - δ → v s - κ * v (s - gm) = e s - mean e := by
  let d (k : ℕ) := 1 - κ * cexp ((-(2 * (π * ((k + 1) * gm))) : ℝ) * I)
  let u (k : ℕ) (s : ℂ) := 2 * coef e (k + 1) s / d k
  have hp (k : ℕ) : 0 < |Real.sin (π * ((k + 1) * gm))| :=
    (abs_nonneg _).lt_of_ne fun h => by have := sin_gm k; /-> he : Per h✝ M e;  k : ℕ;  h : 0 = |Real.sin (π * ((↑k + 1) * gm))|;  this : 1 ≤ 5 / 4 * ((↑k + 1) * (↑k + 2)) * |Real.sin (π * ((↑k + 1) * gm))| ^ 2  ⊢ False -/ norm_num [← h] at this
  have hd (k) : d k ≠ 0 := norm_pos_iff.1 ((mul_pos (by linarith) (hp k)).trans_le (divisor hκ _))
  refine ⟨sym fun s => ∑' k, u k s, fun {δ S} hS => ?_⟩
  --> δ S : ℝ;  hS : SD δ S
  --> ⊢ Per (h - δ) (2 / (1 + κ) * (S * M)) (sym fun s => ∑' (k : ℕ), u k s) ∧ ∀ (s : ℂ), |s.im| < h - δ → sym (fun s => ∑' (k : ℕ), u k s) s - ↑κ * sym (fun s => ∑' (k : ℕ), u k s) (s - ↑gm) = e s - ↑(mean e)
  have := hS.pos
  --> this : 0 < δ
  have h1 (s : ℂ) (hs : |s.im| < h - δ) (N) : ∑ k ∈ .range N, ‖u k s‖ ≤ 2 / (1 + κ) * (S * M) := by
    grw [← russmann he hS hs N, Finset.mul_sum]
    --> ⊢ ∑ k ∈ Finset.range N, ‖u k s‖ ≤ ∑ i ∈ Finset.range N, 2 / (1 + κ) * (‖coef e (↑i + 1) s‖ / |Real.sin (π * ((↑i + 1) * gm))|)
    gcongr with k
    --> k : ℕ;  a✝ : k ∈ Finset.range N
    --> ⊢ ‖u k s‖ ≤ 2 / (1 + κ) * (‖coef e (↑k + 1) s‖ / |Real.sin (π * ((↑k + 1) * gm))|)
    have := hp k
    --> this : 0 < |Real.sin (π * ((↑k + 1) * gm))|
    simp only [u, d, norm_div, norm_mul, norm_ofNat]
    --> ⊢ 2 * ‖coef e (↑k + 1) s‖ / ‖1 - ↑κ * cexp (↑(-(2 * (π * ((↑k + 1) * gm)))) * I)‖ ≤ …
    grw [← divisor hκ, mul_div_mul_comm]
  have h2 (s hs) := (summable_of_sum_range_le (fun _ => norm_nonneg _) (h1 s hs)).of_norm.hasSum
  --> h2 : ∀ (s : ℂ), |s.im| < h - δ → HasSum (fun x => u x s) (∑' (b : ℕ), u b s)
  have h3 (s : ℂ) (hs : |s.im| < h - δ) : BH (fun s => ∑' k, u k s) (2 / (1 + κ) * (S * M)) s := by
    refine bh_lim (((ev_strip hs).prod_inr _).mono fun p hs => ⟨.fun_sum fun k _ => ?_,
      (norm_sum_le _ _).trans (h1 _ hs _)⟩) ((ev_strip hs).mono fun s hs => (h2 s hs).tendsto_sum_nat)
    --> p : ℕ × ℂ;  hs : |p.2.im| < h - δ;  k : ℕ;  x✝ : k ∈ Finset.range p.1  ⊢ DifferentiableAt ℂ (u k) p.2
    refine ((diff_integral (u := fun p => cexp (-(2 * π * I * (k + 1 : ℤ) * p.2)) * e (p.1 + p.2))
      fun t _ => ?_).const_mul 2).div_const _
    --> t : ℝ;  x✝ : t ∈ uIcc 0 1
    --> ⊢ ∀ᶠ (p : ℂ × ℂ) in 𝓝 (p.2, ↑t), DifferentiableAt ℂ (fun p => cexp (-(2 * ↑π * I * ↑(↑k + 1) * p.2)) * e (p.1 + p.2)) p
    filter_upwards [(continuous_add.tendsto (p.2, (t : ℂ))).eventually (ev_strip (h := h) (by simp; linarith))] with p hp
    --> hs : |p✝.2.im| < h - δ;  x✝¹ : k ∈ Finset.range p✝.1;  p : ℂ × ℂ;  hp : |(p.1 + p.2).im| < h
    have := (he.2 _ hp).1.1
    --> this : DifferentiableAt ℂ e (p.1 + p.2)
    fun_prop
  have h4 (s : ℂ) (hs : |s.im| < h - δ) :
      HasSum (fun k : ℕ => coef e (k + 1) s) ((∑' k, u k s - κ * ∑' k, u k (s - gm)) / 2) := by
    refine (((h2 s hs).sub ((h2 (s - gm) (by simpa)).mul_left (κ : ℂ))).div_const 2).congr_fun fun k => ?_
    --> k : ℕ  ⊢ coef e (↑k + 1) s = (u k s - ↑κ * u k (s - ↑gm)) / 2
    simp only [u, coef_shift he _ (s := s) (t := s - gm) (by linarith) (by simp; /-> ⊢ |s.im| < h -/ linarith)]
    --> ⊢ coef e (↑k + 1) s = (2 * coef e (↑k + 1) s / d k - ↑κ * (2 * (cexp (2 * ↑π * I * ↑(↑k + 1) * (s - ↑gm - s)) * coef e (↑k + 1) s) / d k)) / 2
    field_simp [hd k]
    --> ⊢ coef e (↑k + 1) s * d k = coef e (↑k + 1) s * (1 - ↑κ * cexp (2 * ↑π * I * ↑(↑k + 1) * (s - ↑gm - s)))
    simp only [d]
    --> ⊢ coef e (↑k + 1) s * (1 - ↑κ * cexp (↑(-(2 * (π * ((↑k + 1) * gm)))) * I)) = …
    push_cast
    --> ⊢ coef e (↑k + 1) s * (1 - ↑κ * cexp (-(2 * (↑π * ((↑k + 1) * ↑gm))) * I)) = coef e (↑k + 1) s * (1 - ↑κ * cexp (2 * ↑π * I * (↑k + 1) * (s - ↑gm - s)))
    ring_nf
  refine ⟨⟨fun s => by simp [sym, u, coef, add_right_comm _ (1 : ℂ), he.1],
    fun s hs => rh_sym (h3 s hs) (h3 _ (by simpa))⟩, fun s hs => ?_⟩
  --> s : ℂ;  hs : |s.im| < h - δ
  rw [inversion he (by linarith) (h4 s hs) (h4 _ (by simpa))]
  --> ⊢ … = (∑' (k : ℕ), u k s - ↑κ * ∑' (k : ℕ), u k (s - ↑gm)) / 2 + ↑(mean e) + star ((∑' (k : ℕ), u k (star s) - ↑κ * ∑' (k : ℕ), u k (star s - ↑gm)) / 2) - ↑(mean e)
  simp [sym]
  --> ⊢ 2⁻¹ * (∑' (k : ℕ), u k s + (starRingEnd ℂ) (∑' (k : ℕ), u k ((starRingEnd ℂ) s))) - ↑κ * (2⁻¹ * (∑' (k : ℕ), u k (s - ↑gm) + (starRingEnd ℂ) (∑' (k : ℕ), u k ((starRingEnd ℂ) s - ↑gm)))) = … + ((starRingEnd ℂ) (∑' (k : ℕ), u k ((starRingEnd ℂ) s)) - ↑κ * (starRingEnd ℂ) (∑' (k : ℕ), u k ((starRingEnd ℂ) s - ↑gm))) / 2 - ↑(mean e)
  ring

end Hn.L

end

section -- L.Twist


/-! One Newton step for the recurrence `x⁺ - x + p(x, x⁺) = x - x⁻ + q(x⁻, x)`. -/

namespace Hn.L
open Set Filter Topology Metric Complex ComplexConjugate
open scoped Real ComplexOrder

/-- Real, holomorphic, periodic and bounded near the diagonal. -/
structure Per2 (H R M : ℝ) (p : ℂ × ℂ → ℂ) : Prop where
  per : ∀ z, p (z + (1, 1)) = p z
  rh : ∀ s : ℂ, |s.im| < H → ∀ z ∈ closedBall (s, s) R, RH p M z

variable {h H R R₁ M U L d ρ ε α β : ℝ} {p q : ℂ × ℂ → ℂ} {u v : ℂ → ℂ} {s : ℂ}

noncomputable def pt (u : ℂ → ℂ) (s : ℂ) : ℂ × ℂ := (s + u s, s + u (s + gm))

theorem pt_add : pt (u + v) s = pt u s + (v s, v (s + gm)) := by simp [pt, add_assoc]

theorem Per.pair (hu : Per h U u) (hs : |s.im| < h) : ‖(u s, u (s + gm))‖ ≤ U :=
  max_le (hu.2 s hs).2 ((hu.shift gm).2 s hs).2

theorem Per.pt (hu : Per h U u) (hs : |s.im| < h) : dist (pt u s) (s, s) ≤ U := by
  simpa [Hn.L.pt, dist_eq_norm] using hu.pair hs

theorem Per.rd_pt (hu : Per h U u) (hs : |s.im| < h) : RD (Hn.L.pt u) s :=
  (RD.id.add (hu.2 s hs).1).pair (RD.id.add ((hu.shift gm).2 s hs).1)

namespace Per2
theorem thin (hp : Per2 H R M p) (h : ℝ) (hh : h ≤ H := by linarith) : Per2 h R M p :=
  ⟨hp.1, fun s hs => hp.2 s (hs.trans_le hh)⟩

theorem on (hp : Per2 h R M p) (hu : Per h U u) (hU : U ≤ R) : Per h M fun s => p (pt u s) := by
  refine ⟨fun s => ?_, fun s hs => ?_⟩
  --> s : ℂ  ⊢ p (pt u (s + 1)) = p (pt u s)
  · rw [← hp.1 (pt u s)]
    --> ⊢ p (pt u (s + 1)) = p (pt u s + (1, 1))
    simp [pt, add_right_comm _ (1 : ℂ), hu.1]
  --> s : ℂ;  hs : |s.im| < h  ⊢ RH (fun s => p (pt u s)) M s
  · have := hp.2 s hs _ ((hu.pt hs).trans hU)
    --> this : RH p M (pt u s)
    exact ⟨(hu.rd_pt hs).then this.1, this.2⟩

theorem ball (hp : Per2 h R M p) (hs : |s.im| < h) {c : ℂ × ℂ} (hc : dist c (s, s) ≤ U) :
    ∀ z ∈ closedBall c (R - U), BH p M z :=
  fun z hz => (hp.2 s hs z (closedBall_subset_closedBall' (by linarith) hz)).bh

theorem fderiv (hp : Per2 H R M p) (hR : R₁ < R) (hα : M / (R - R₁) ≤ α) (v : ℂ × ℂ) (h1 : ‖v‖ = 1) (h2 : star v = v) :
    Per2 H R₁ α (fderiv ℂ p · v) := by
  refine ⟨fun z => by simp [← fderiv_comp_add_right, hp.1], fun s hs z hz => ?_⟩
  --> s : ℂ;  hs : |s.im| < H;  z : ℂ × ℂ;  hz : z ∈ closedBall (s, s) R₁
  --> ⊢ RH (fun x => (_root_.fderiv ℂ p x) v) α z
  have ev : ∀ᶠ w in 𝓝 z, RH p M w :=
    eventually_of_mem (closedBall_mem_nhds_of_mem (closedBall_subset_ball hR hz)) (hp.2 s hs)
  refine ⟨⟨diff_fderiv (ev.mono fun _ h => h.1.1) v, ?_⟩, ?_⟩
  --> ⊢ (_root_.fderiv ℂ p (star z)) v = star ((_root_.fderiv ℂ p z) v)
  · rw [(ev.self_of_nhds.1.1.hasFDerivAt.star_star.congr_of_eventuallyEq (f₁ := p) ?_).fderiv]
    --> ⊢ (↑(starL ℂ) ∘SL _root_.fderiv ℂ p z ∘SL ↑(starL ℂ)) v = star ((_root_.fderiv ℂ p z) v)
    · simp [h2]
    --> ⊢ p =ᶠ[𝓝 (star z)] star ∘ p ∘ star
    · exact ((continuous_star.tendsto' _ _ (star_star z)).eventually ev).mono fun w h => by simpa using h.1.2
  --> ⊢ ‖(_root_.fderiv ℂ p z) v‖ ≤ α
  · grw [ContinuousLinearMap.le_opNorm, h1, mul_one, cauchy_fderiv (hp.ball hs hz) (by linarith), hα]

theorem log (hp : Per2 H R α p) (hα : α < 1) (hβ : α ^ 2 * (1 - α)⁻¹ / 2 + α ≤ β) :
    Per2 H R β fun z => log (1 + p z) := by
  refine ⟨by simp [hp.1], fun s hs z hz => ?_⟩
  --> s : ℂ;  hs : |s.im| < H;  z : ℂ × ℂ;  hz : z ∈ closedBall (s, s) R
  --> ⊢ RH (fun z => Complex.log (1 + p z)) β z
  obtain ⟨h1, h2⟩ := hp.2 s hs z hz
  --> h1 : RD p z;  h2 : ‖p z‖ ≤ α
  have h3 := mem_slitPlane_of_norm_lt_one (h2.trans_lt hα)
  --> h3 : 1 + p z ∈ slitPlane
  refine ⟨RD.then (by rd) ⟨differentiableAt_log h3, log_conj _ (slitPlane_arg_ne_pi h3)⟩, ?_⟩
  --> ⊢ ‖Complex.log (1 + p z)‖ ≤ β
  have : 0 < 1 - ‖p z‖ := by linarith
  have : 0 < 1 - α := by linarith
  grw [norm_log_one_add_le (by linarith), ← hβ]
  --> ⊢ ‖p z‖ ^ 2 * (1 - ‖p z‖)⁻¹ / 2 + ‖p z‖ ≤ α ^ 2 * (1 - α)⁻¹ / 2 + α
  gcongr

theorem sub (hp : Per2 h R M p) (hu : Per h U u) (hv : Per h d v) (hU : U + d < R) :
    Per h (M * d / (R - U - d)) fun s => p (pt (u + v) s) - p (pt u s) := by
  refine ⟨fun s => ?_, fun s hs => ⟨?_, pt_add ▸ cauchy_sub (hp.ball hs (hu.pt hs)) (hv.pair hs) (by linarith)⟩⟩
  --> s : ℂ  ⊢ p (pt (u + v) (s + 1)) - p (pt u (s + 1)) = p (pt (u + v) s) - p (pt u s)
  · rw [← hp.1 (pt u s), ← hp.1 (pt (u + v) s)]
    --> ⊢ p (pt (u + v) (s + 1)) - p (pt u (s + 1)) = p (pt (u + v) s + (1, 1)) - p (pt u s + (1, 1))
    simp [pt, add_right_comm _ (1 : ℂ), hu.1, hv.1]
  --> s : ℂ;  hs : |s.im| < h  ⊢ RD (fun s => p (pt (u + v) s) - p (pt u s)) s
  · have := (norm_nonneg _).trans (hv.pair hs)
    --> this : 0 ≤ d
    exact (((hp.on (hu.add hv) hU.le).sub (hp.on hu (by linarith))).2 s hs).1

/-- The change of `p` along a correction `(1 + u') w`. -/
theorem taylor {w : ℂ → ℂ} (hp : Per2 h R M p) (hu : Per h U u) (hv : Per h d fun s => (1 + deriv u s) * w s)
    (hU : U + d < R) (hs : |s.im| < h) : ∃ a b r : ℂ, ‖r‖ ≤ M * d ^ 2 / ((R - U) * (R - U - d)) ∧
    _root_.fderiv ℂ p (pt u s) (-1, 0) = a ∧ _root_.fderiv ℂ p (pt u s) (0, 1) = b ∧
    HasDerivAt (fun s => p (pt u s)) (b * (1 + deriv u (s + gm)) - a * (1 + deriv u s)) s ∧
    p (pt (u + fun s => (1 + deriv u s) * w s) s) =
      p (pt u s) + b * ((1 + deriv u (s + gm)) * w (s + gm)) - a * ((1 + deriv u s) * w s) + r := by
  have key (T : ℂ × ℂ →L[ℂ] ℂ) (x y : ℂ) : T (x, y) = T (0, 1) * y - T (-1, 0) * x := by
    rw [show (x, y) = y • (0, 1) - x • (-1, 0) by simp, map_sub, map_smul, map_smul]
    --> ⊢ y • T (0, 1) - x • T (-1, 0) = T (0, 1) * y - T (-1, 0) * x
    simp [mul_comm]
  have := (norm_nonneg _).trans (hv.pair hs)
  --> this : 0 ≤ d
  refine ⟨_, _, _, (cauchy (hp.ball hs (hu.pt hs)) (hv.pair hs) (by linarith)).2, rfl, rfl, ?_, ?_⟩
  --> ⊢ HasDerivAt (fun s => p (pt u s)) ((_root_.fderiv ℂ p (pt u s)) (0, 1) * (1 + deriv u (s + ↑gm)) - … * (1 + deriv u s)) s
  · rw [← key]
    --> ⊢ HasDerivAt (fun s => p (pt u s)) ((_root_.fderiv ℂ p (pt u s)) (1 + deriv u s, 1 + deriv u (s + ↑gm))) s
    exact (hp.2 s hs _ ((hu.pt hs).trans (by linarith))).1.1.hasFDerivAt.comp_hasDerivAt s <|
      ((hasDerivAt_id s).add (hu.2 s hs).1.1.hasDerivAt).prodMk
      ((hasDerivAt_id s).add ((hu.2 (s + gm) (by simpa)).1.1.hasDerivAt.comp_add_const s gm))
  --> ⊢ … = p (pt u s) + (_root_.fderiv ℂ p (pt u s)) (0, 1) * … - (_root_.fderiv ℂ p (pt u s)) (-1, 0) * ((1 + deriv u s) * w s) + (p (pt u s + ((1 + deriv u s) * w s, (1 + deriv u (s + ↑gm)) * w (s + ↑gm))) - p (pt u s) - (_root_.fderiv ℂ p (pt u s)) ((1 + deriv u s) * w s, (1 + deriv u (s + ↑gm)) * w (s + ↑gm)))
  · rw [pt_add, key _ (_ * _)]
    --> ⊢ … = p (pt u s) + (_root_.fderiv ℂ p (pt u s)) (0, 1) * ((1 + deriv u (s + ↑gm)) * w (s + ↑gm)) - (_root_.fderiv ℂ p (pt u s)) (-1, 0) * ((1 + deriv u s) * w s) + (p (pt u s + …) - p (pt u s) - ((_root_.fderiv ℂ p (pt u s)) (0, 1) * ((1 + deriv u (s + ↑gm)) * w (s + ↑gm)) - (_root_.fderiv ℂ p (pt u s)) (-1, 0) * ((1 + deriv u s) * w s)))
    ring
end Per2

theorem Per.pos (hu : Per h L u) (hh : 0 < h) (hL : L < 1) (x : ℝ) : 0 < 1 + u x := by
  rw [← hu.re hh]
  --> ⊢ 0 < 1 + ↑(u ↑x).re
  norm_cast
  --> ⊢ 0 < 1 + (u ↑x).re
  linarith [(hu.2 x (by simpa)).2, abs_re_le_norm (u x), neg_abs_le (u x).re]

theorem solve2 {r m : ℂ → ℂ} {P κ δ₀ δ₁ δ₂ S₀ S₁ S₂ : ℝ} (hr : Per h M r) (hm : Per h P m) (hp : ∀ x : ℝ, 0 < m x)
    (hκ : 0 ≤ κ) (h0 : SD δ₀ S₀) (h1 : SD δ₁ S₁) (h2 : SD δ₂ S₂) (hh : 0 < h - δ₀) :
    ∃ (w V : ℂ → ℂ) (μ : ℂ), Per (h - δ₁ - δ₂) (2 / (1 + κ) * ((S₁ + S₀) * S₂ * M * P)) w ∧
      ∀ s : ℂ, |s.im| < h - δ₁ - δ₂ → w (s + gm) - w s = V s * m s ∧ V s - κ * V (s - gm) = r s - μ := by
  obtain ⟨v, hv⟩ := solve hr hκ
  --> v : ℂ → ℂ
  --> hv : ∀ {δ S : ℝ}, SD δ S → Per (h - δ) (2 / (1 + κ) * (S * M)) v ∧ ∀ (s : ℂ), |s.im| < h - δ → v s - ↑κ * v (s - ↑gm) = r s - ↑(mean r)
  have := h1.pos
  --> this : 0 < δ₁
  have hh' : 0 < h := by linarith [h0.pos]
  have c1 := continuous_re.comp' ((hv h0).1.cont0 hh)
  --> c1 : Continuous fun x => (v ↑x).re
  have c2 := continuous_re.comp' (hm.cont0 hh')
  --> c2 : Continuous fun x => (m ↑x).re
  obtain ⟨x, -, hx⟩ := exists_eq_const_mul_intervalIntegral_of_nonneg (a := 0) (b := 1) (μ := MeasureTheory.volume)
    c1.continuousOn (c2.intervalIntegrable _ _) fun x _ => (hp x).1.le
  --> x : ℝ;  hx : ∫ (x : ℝ) in 0..1, (v ↑x).re * (m ↑x).re = (v ↑x).re * ∫ (x : ℝ) in 0..1, (m ↑x).re
  obtain ⟨w, hw⟩ := solve (((hv h1).1.sub (.const (c := (v x).re) (M := 2 / (1 + κ) * (S₀ * M)) (by simp)
    (by rw [(hv h0).1.re hh]; exact ((hv h0).1.2 x (by simpa using hh)).2))).mul (hm.thin (h - δ₁))) zero_le_one
  --> w : ℂ → ℂ
  --> hw : ∀ {δ S : ℝ}, SD δ S → Per (h - δ₁ - δ) (2 / (1 + 1) * (S * ((2 / (1 + κ) * (S₁ * M) + 2 / (1 + κ) * (S₀ * M)) * P))) w ∧ ∀ (s : ℂ), |s.im| < h - δ₁ - δ → w s - ↑1 * w (s - ↑gm) = (v s - ↑(v ↑x).re) * m s - ↑(mean fun s => (v s - ↑(v ↑x).re) * m s)
  refine ⟨_, fun s => v s - (v x).re, mean r + (1 - κ) * (v x).re, ((hw h2).1.back gm).le (by linarith),
    fun s hs => ⟨?_, by linear_combination (hv h1).2 s (by linarith [h2.pos])⟩⟩
  --> s : ℂ;  hs : |s.im| < h - δ₁ - δ₂
  --> ⊢ w (s + ↑gm - ↑gm) - w (s - ↑gm) = (fun s => v s - ↑(v ↑x).re) s * m s
  have : mean (fun s => (v s - (v x).re) * m s) = 0 := by
    simp only [mean, mul_re, ← (hp _).2, zero_im, mul_zero, sub_zero, sub_re, ofReal_re, sub_mul]
    --> ⊢ ∫ (x_1 : ℝ) in 0..1, (v ↑x_1).re * (m ↑x_1).re - (v ↑x).re * (m ↑x_1).re = 0
    rw [intervalIntegral.integral_sub, hx]
    --> ⊢ ((v ↑x).re * ∫ (x : ℝ) in 0..1, (m ↑x).re) - ∫ (x_1 : ℝ) in 0..1, (v ↑x).re * (m ↑x_1).re = 0
    · simp
    --> ⊢ IntervalIntegrable (fun x => (v ↑x).re * (m ↑x).re) MeasureTheory.volume 0 1
    exacts [(c1.mul c2).intervalIntegrable _ _, (c2.const_mul _).intervalIntegrable _ _]
  simpa [this] using (hw h2).2 s hs

noncomputable def err (p q : ℂ × ℂ → ℂ) (u : ℂ → ℂ) (s : ℂ) : ℂ :=
  (u (s + gm) - u s + p (pt u s)) - (u s - u (s - gm) + q (pt u (s - gm)))

/-- The hypotheses of the twist theorem. -/
structure Twist (H R R₁ ε α β : ℝ) (p q : ℂ × ℂ → ℂ) : Prop where
  hp : Per2 H R ε p
  hq : Per2 H R ε q
  hR : R₁ < R
  hα : ε / (R - R₁) ≤ α
  α1 : α < 1
  hβ : α ^ 2 * (1 - α)⁻¹ / 2 + α ≤ β
  β1 : β < 1
  inter : ∀ h L u, 0 < h → h ≤ H → Per h R₁ u → Per h L (deriv u) → L < 1 → ∃ x : ℝ, err p q u x = 0

noncomputable def lam (p q : ℂ × ℂ → ℂ) (u : ℂ → ℂ) (s : ℂ) : ℂ :=
  log (1 + fderiv ℂ p (pt u s) (0, 1)) - log (1 + fderiv ℂ q (pt u (s - gm)) (-1, 0))

def Approx (p q : ℂ × ℂ → ℂ) (h U L G E : ℝ) : Prop := ∃ (u g : ℂ → ℂ) (c : ℝ), Per h U u ∧ Per h L (deriv u) ∧
  Per h G g ∧ Per h E (err p q u) ∧ ∀ s : ℂ, |s.im| < h → g s - g (s - gm) = lam p q u s - c

theorem Approx.mono {G E h' U' L' G' E' : ℝ} (a : Approx p q h U L G E)
    (b : h' ≤ h ∧ U ≤ U' ∧ L ≤ L' ∧ G ≤ G' ∧ E ≤ E') : Approx p q h' U' L' G' E' :=
  let ⟨u, g, c, hu, hl, hg, he, hc⟩ := a
  let ⟨b0, b1, b2, b3, b4⟩ := b
  ⟨u, g, c, hu.mono b0 b1, hl.mono b0 b2, hg.mono b0 b3, he.mono b0 b4, fun s hs => hc s (hs.trans_le b0)⟩

namespace Twist
theorem thin (T : Twist H R R₁ ε α β p q) (h : ℝ) (hh : h ≤ H := by linarith) : Twist h R R₁ ε α β p q :=
  { T with hp := T.hp.thin h, hq := T.hq.thin h, inter := fun _ L u a b => T.inter _ L u a (b.trans hh) }

variable (T : Twist h R R₁ ε α β p q)
include T

theorem ha : Per2 h R₁ α (fderiv ℂ p · (0, 1)) := T.hp.fderiv T.hR T.hα _ (by simp) (by ext <;> simp)
theorem hb : Per2 h R₁ α (fderiv ℂ q · (-1, 0)) := T.hq.fderiv T.hR T.hα _ (by simp) (by ext <;> simp)

theorem per_lam (hu : Per h U u) (hU : U ≤ R₁) : Per h (β + β) (lam p q u) :=
  ((T.ha.log T.α1 T.hβ).on hu hU).sub (((T.hb.log T.α1 T.hβ).on hu hU).back gm)

theorem per_err (hu : Per h U u) (hU : U ≤ R) : Per h (U + U + ε + (U + U + ε)) (err p q u) :=
  (((hu.shift gm).sub hu).add (T.hp.on hu hU)).sub ((hu.sub (hu.back gm)).add ((T.hq.on hu hU).back gm))

theorem start {δ S : ℝ} (hS : SD δ S) (hR : 0 ≤ R₁) : Approx p q (h - δ) 0 0 (2 * β * S) (2 * ε) := by
  have h0 {h} : Per h 0 fun _ => 0 := .const (by simp) (by simp)
  --> h0 : ∀ {h : ℝ}, Per h 0 fun x => 0
  have := hS.pos
  --> this : 0 < δ
  obtain ⟨g, hg⟩ := solve (T.per_lam h0 hR) zero_le_one
  --> g : ℂ → ℂ
  --> hg : ∀ {δ S : ℝ}, SD δ S → Per (h - δ) (2 / (1 + 1) * (S * (β + β))) g ∧ ∀ (s : ℂ), |s.im| < h - δ → g s - ↑1 * g (s - ↑gm) = lam p q (fun x => 0) s - ↑(mean (lam p q fun x => 0))
  exact ⟨_, g, mean (lam p q fun _ => 0), h0, by simpa using h0, (hg hS).1.le (by linarith),
    (T.per_err h0 (hR.trans T.hR.le)).mono (by linarith) (by linarith), by simpa using (hg hS).2⟩

theorem taylor {w : ℂ → ℂ} (hu : Per h U u) (hv : Per h d fun s => (1 + deriv u s) * w s)
    (hU : U + d < R) (hs : |s.im| < h) :
    ‖err p q (u + fun s => (1 + deriv u s) * w s) s - (err p q u s
      + (1 + fderiv ℂ p (pt u s) (0, 1)) * (1 + deriv u (s + gm)) * (w (s + gm) - w s)
      - (1 + fderiv ℂ q (pt u (s - gm)) (-1, 0)) * (1 + deriv u (s - gm)) * (w (s - gm + gm) - w (s - gm)))‖
      ≤ ‖w s * deriv (err p q u) s‖ + 2 * (ε * d ^ 2 / ((R - U) * (R - U - d))) := by
  obtain ⟨a, b, r, h1, -, h2, h3, h4⟩ := T.hp.taylor hu hv hU hs
  --> a b r : ℂ;  h1 : ‖r‖ ≤ ε * d ^ 2 / ((R - U) * (R - U - d));  h2 : (fderiv ℂ p (pt u s)) (0, 1) = b
  --> h3 : HasDerivAt (fun s => p (pt u s)) (b * (1 + deriv u (s + ↑gm)) - a * (1 + deriv u s)) s
  --> h4 : p (pt (u + fun s => (1 + deriv u s) * w s) s) = p (pt u s) + b * ((1 + deriv u (s + ↑gm)) * w (s + ↑gm)) - a * ((1 + deriv u s) * w s) + r
  obtain ⟨a', b', r', k1, k2, -, k3, k4⟩ := T.hq.taylor (s := s - gm) hu hv hU (by simpa)
  --> a' b' r' : ℂ;  k1 : ‖r'‖ ≤ ε * d ^ 2 / ((R - U) * (R - U - d))
  --> k2 : (fderiv ℂ q (pt u (s - ↑gm))) (-1, 0) = a'
  --> k3 : HasDerivAt (fun s => q (pt u s)) (b' * (1 + deriv u (s - ↑gm + ↑gm)) - a' * (1 + deriv u (s - ↑gm))) (s - ↑gm)
  --> k4 : q (pt (u + fun s => (1 + deriv u s) * w s) (s - ↑gm)) = q (pt u (s - ↑gm)) + b' * ((1 + deriv u (s - ↑gm + ↑gm)) * w (s - ↑gm + ↑gm)) - a' * ((1 + deriv u (s - ↑gm)) * w (s - ↑gm)) + r'
  have du (s hs) := (hu.2 s hs).1.1.hasDerivAt
  --> du : ∀ (s : ℂ), |s.im| < h → HasDerivAt u (deriv u s) s
  have : HasDerivAt (err p q u) _ s := ((((du (s + gm) (by simpa)).comp_add_const s gm).sub (du s hs)).add h3).sub
    (((du s hs).sub ((du (s - gm) (by simpa)).comp_sub_const s gm)).add (k3.comp_sub_const s gm))
  --> this : HasDerivAt (err p q u) (deriv u (s + ↑gm) - deriv u s + (b * (1 + deriv u (s + ↑gm)) - a * (1 + deriv u s)) - (deriv u s - deriv u (s - ↑gm) + (b' * (1 + deriv u (s - ↑gm + ↑gm)) - a' * (1 + deriv u (s - ↑gm))))) s
  rw [two_mul]
  --> ⊢ … ≤ ‖w s * deriv (err p q u) s‖ + (ε * d ^ 2 / ((R - U) * (R - U - d)) + ε * d ^ 2 / ((R - U) * (R - U - d)))
  convert! norm_add_le_of_le le_rfl (norm_sub_le_of_le h1 k1) using 2
  --> ⊢ … = w s * deriv (err p q u) s + (r - r')
  simp only [this.deriv, h2, k2, err, h4, k4, Pi.add_apply, sub_add_cancel]
  ring

theorem step {G E X W δ₀ δ₁ δ₂ δ₃ S₀ S₁ S₂ S₃ : ℝ} (A : Approx p q h U L G E)
    (h0 : SD δ₀ S₀) (h1 : SD δ₁ S₁) (h2 : SD δ₂ S₂) (h3 : SD δ₃ S₃) (hh0 : 0 < h - δ₀) (hh3 : 0 < h - δ₁ - δ₂ - δ₃)
    (hX : rexp G ≤ X) (hW : (S₁ + S₀) * S₂ * (X * (1 + L) * (1 - α)⁻¹ * E) * (X * (1 - L)⁻¹ * (1 - L)⁻¹) / (1 - β) ≤ W)
    (hd : (1 + L) * W ≤ d) (hU : U + d < R₁) (hL : L + d / δ₃ < 1) :
    Approx p q (h - δ₁ - δ₂ - δ₃) (U + d) (L + d / δ₃) (G + 2 * S₃ * (β * d / (R₁ - U - d)))
      ((W * (E / (δ₁ + δ₂)) + 2 * (ε * d ^ 2 / ((R - U) * (R - U - d)))) *
        (1 + X * (1 + L) * (1 - α)⁻¹ * (X * (1 - L)⁻¹ * (1 + α)))) := by
  obtain ⟨u, g, c, hu, hl, hg, he, hc⟩ := A
  --> u g : ℂ → ℂ;  c : ℝ;  hu : Per h U u;  hl : Per h L (deriv u);  hg : Per h G g
  --> he : Per h E (err p q u);  hc : ∀ (s : ℂ), |s.im| < h → g s - g (s - ↑gm) = lam p q u s - ↑c
  have := h1.pos; have := h2.pos; have := h3.pos; have := T.hR; have := T.β1
  --> this✝³ : 0 < δ₁;  this✝² : 0 < δ₂;  this✝¹ : 0 < δ₃;  this✝ : R₁ < R;  this : β < 1
  have hh : 0 < h := by linarith
  have d0 : 0 ≤ d := by
    have := hl.nn hh; have := he.nn hh; have := h0.nn; have := h1.nn; have := h2.nn
    --> this✝³ : 0 ≤ L;  this✝² : 0 ≤ E;  this✝¹ : 0 ≤ S₀;  this✝ : 0 ≤ S₁;  this : 0 ≤ S₂
    have := sub_pos.2 T.α1; have := sub_pos.2 T.β1; have := (Real.exp_pos G).trans_le hX
    --> this✝¹ : 0 < 1 - α;  this✝ : 0 < 1 - β;  this : 0 < X
    grw [← hd, ← hW, mul_assoc X (1 - L)⁻¹, ← sq]
    --> ⊢ 0 ≤ (1 + L) * ((S₁ + S₀) * S₂ * (X * (1 + L) * (1 - α)⁻¹ * E) * (X * (1 - L)⁻¹ ^ 2) / (1 - β))
    positivity
  have L1 : L < 1 := by linarith [div_nonneg d0 h3.pos.le]
  have U1 : U ≤ R₁ := by linarith
  have ha := T.ha.on hu U1
  --> ha : Per h α fun s => (fderiv ℂ p (pt u s)) (0, 1)
  have hb := (T.hb.on hu U1).back gm
  --> hb : Per h α fun s => (fderiv ℂ q (pt u (s - ↑gm))) (-1, 0)
  have hm := ((hg.exp.le hX).mul hl.one_add).mul (ha.inv T.α1)
  --> hm : Per h (X * (1 + L) * (1 - α)⁻¹) fun s => cexp (g s) * (1 + deriv u s) * (1 + (fderiv ℂ p (pt u s)) (0, 1))⁻¹
  have hn := (hg.neg.exp.le hX).mul (hl.inv L1)
  --> hn : Per h (X * (1 - L)⁻¹) fun s => cexp (-g s) * (1 + deriv u s)⁻¹
  have hcβ : 2 / (1 + rexp (-c)) ≤ (1 - β)⁻¹ := by
    have hp : Function.Periodic (fun x : ℝ => (g x).re) 1 := fun x => by simp [hg.1]
    obtain ⟨_, ⟨x, rfl⟩, hx⟩ := (hp.compact_of_continuous one_ne_zero
      (continuous_re.comp (hg.cont0 hh))).exists_isGreatest (range_nonempty _)
    --> x : ℝ;  hx : (fun x => (g ↑x).re) x ∈ upperBounds (range fun x => (g ↑x).re)
    have a := hx ⟨x - gm, rfl⟩
    --> a : (fun x => (g ↑x).re) (x - gm) ≤ (fun x => (g ↑x).re) x
    have b := congr(re $(hc x (by simpa)))
    --> b : (g ↑x - g (↑x - ↑gm)).re = (lam p q u ↑x - ↑c).re
    simp at a b
    --> b : (g ↑x).re - (g (↑x - ↑gm)).re = (lam p q u ↑x).re - c;  a : (g (↑x - ↑gm)).re ≤ (g ↑x).re
    rw [← one_div, div_le_div_iff₀ (by positivity) (by linarith)]
    --> ⊢ 2 * (1 - β) ≤ 1 * (1 + rexp (-c))
    linarith [Real.add_one_le_exp (-c), (re_le_norm _).trans ((T.per_lam hu U1).2 x (by simpa)).2]
  obtain ⟨w, V, μ, hw, hV⟩ := solve2 (hm.mul he).neg (hn.mul ((hl.shift gm).inv L1)) (fun x => by
    --> x : ℝ  ⊢ 0 < cexp (-g ↑x) * (1 + deriv u ↑x)⁻¹ * (1 + deriv u (↑x + ↑gm))⁻¹
    have := hl.pos hh L1 x; have := (hl.shift gm).pos hh L1 x
    --> this✝ : 0 < 1 + deriv u ↑x;  this : 0 < 1 + deriv u (↑x + ↑gm)
    have : 0 < cexp (-g x) := by rw [← hg.re hh]; norm_cast; /-> ⊢ 0 < rexp (-(g ↑x).re) -/ positivity
    positivity) (Real.exp_pos (-c)).le h0 h1 h2 hh0
  --> w V : ℂ → ℂ;  μ : ℂ
  --> hw : Per (h - δ₁ - δ₂) (2 / (1 + rexp (-c)) * ((S₁ + S₀) * S₂ * (X * (1 + L) * (1 - α)⁻¹ * E) * (X * (1 - L)⁻¹ * (1 - L)⁻¹))) w
  --> hV : ∀ (s : ℂ), |s.im| < h - δ₁ - δ₂ → w (s + ↑gm) - w s = V s * (cexp (-g s) * (1 + deriv u s)⁻¹ * (1 + deriv u (s + ↑gm))⁻¹) ∧ V s - ↑(rexp (-c)) * V (s - ↑gm) = -(cexp (g s) * (1 + deriv u s) * (1 + (fderiv ℂ p (pt u s)) (0, 1))⁻¹ * err p q u s) - μ
  replace hw : Per (h - δ₁ - δ₂) W w := hw.le <| by
    --> ⊢ 2 / (1 + rexp (-c)) * ((S₁ + S₀) * S₂ * (X * (1 + L) * (1 - α)⁻¹ * E) * (X * (1 - L)⁻¹ * (1 - L)⁻¹)) ≤ W
    have := nonneg_of_mul_nonneg_right (hw.nn (by linarith)) (by positivity)
    --> this : 0 ≤ (S₁ + S₀) * S₂ * (X * (1 + L) * (1 - α)⁻¹ * E) * (X * (1 - L)⁻¹ * (1 - L)⁻¹)
    grw [hcβ, inv_mul_eq_div, hW]
  have T2 := T.thin (h - δ₁ - δ₂)
  --> T2 : Twist (h - δ₁ - δ₂) R R₁ ε α β p q
  have hu2 := hu.thin (h - δ₁ - δ₂)
  --> hu2 : Per (h - δ₁ - δ₂) U u
  have hv := ((hl.thin (h - δ₁ - δ₂)).one_add.mul hw).le hd
  --> hv : Per (h - δ₁ - δ₂) d fun s => (1 + deriv u s) * w s
  have key (s : ℂ) (hs : |s.im| < h - δ₁ - δ₂) : ‖err p q (u + fun s => (1 + deriv u s) * w s) s +
      μ * (cexp (-g s) * (1 + deriv u s)⁻¹ * (1 + fderiv ℂ p (pt u s) (0, 1)))‖
      ≤ W * (E / (δ₁ + δ₂)) + 2 * (ε * d ^ 2 / ((R - U) * (R - U - d))) := by
    grw [← ((hw.mul ((he.deriv (add_pos h1.pos h2.pos)).thin _ (sub_sub ..).le)).2 s hs).2,
      ← T2.taylor hu2 hv (by linarith) hs]
    --> ⊢ … ≤ ‖err p q (u + fun s => (1 + deriv u s) * w s) s - (err p q u s + (1 + (fderiv ℂ p (pt u s)) (0, 1)) * (1 + deriv u (s + ↑gm)) * (w (s + ↑gm) - w s) - (1 + (fderiv ℂ q (pt u (s - ↑gm))) (-1, 0)) * (1 + deriv u (s - ↑gm)) * (w (s - ↑gm + ↑gm) - w (s - ↑gm)))‖
    refine le_of_eq (congrArg _ ?_)
    --> ⊢ err p q (u + fun s => (1 + deriv u s) * w s) s + μ * (cexp (-g s) * (1 + deriv u s)⁻¹ * (1 + (fderiv ℂ p (pt u s)) (0, 1))) = err p q (u + fun s => (1 + deriv u s) * w s) s - (err p q u s + (1 + (fderiv ℂ p (pt u s)) (0, 1)) * (1 + deriv u (s + ↑gm)) * (w (s + ↑gm) - w s) - (1 + (fderiv ℂ q (pt u (s - ↑gm))) (-1, 0)) * (1 + deriv u (s - ↑gm)) * (w (s - ↑gm + ↑gm) - w (s - ↑gm)))
    have hs0 : |s.im| < h := by linarith
    have n1 := ha.ne T.α1 hs0; have n2 := hb.ne T.α1 hs0
    --> n1 : 1 + (fderiv ℂ p (pt u s)) (0, 1) ≠ 0;  n2 : 1 + (fderiv ℂ q (pt u (s - ↑gm))) (-1, 0) ≠ 0
    have := hl.ne L1 hs0; have := (hl.shift gm).ne L1 hs0; have := (hl.back gm).ne L1 hs0
    --> this✝¹ : 1 + deriv u s ≠ 0;  this✝ : 1 + deriv u (s + ↑gm) ≠ 0;  this : 1 + deriv u (s - ↑gm) ≠ 0
    have e : (-c : ℂ) = g s - g (s - gm) - lam p q u s := by rw [hc s hs0]; /-> ⊢ -↑c = lam p q u s - ↑c - lam p q u s -/ ring
    rw [(hV s hs).1, (hV (s - gm) (by simpa)).1, eq_add_of_sub_eq (hV s hs).2, ofReal_exp, ofReal_neg, e]
    --> ⊢ … = … - (err p q u s + … * ((-(cexp (g s) * (1 + deriv u s) * (1 + (fderiv ℂ p (pt u s)) (0, 1))⁻¹ * err p q u s) - μ + cexp (g s - g (s - ↑gm) - lam p q u s) * V (s - ↑gm)) * (cexp (-g s) * (1 + deriv u s)⁻¹ * (1 + deriv u (s + ↑gm))⁻¹)) - … * (V (s - ↑gm) * (cexp (-g (s - ↑gm)) * (1 + deriv u (s - ↑gm))⁻¹ * (1 + deriv u (s - ↑gm + ↑gm))⁻¹)))
    simp only [lam, exp_sub, exp_neg, exp_log n1, exp_log n2, sub_add_cancel]
    field
  generalize W * (E / (δ₁ + δ₂)) + 2 * (ε * d ^ 2 / ((R - U) * (R - U - d))) = Q at *
  --> Q : ℝ;  key : ∀ (s : ℂ), |s.im| < h - δ₁ - δ₂ → … ≤ Q
  --> ⊢ Approx p q (h - δ₁ - δ₂ - δ₃) (U + d) (L + d / δ₃) … (Q * …)
  generalize (fun s => (1 + deriv u s) * w s) = v at *
  --> v : ℂ → ℂ;  hv : Per (h - δ₁ - δ₂) d v
  --> key : ∀ (s : ℂ), |s.im| < h - δ₁ - δ₂ → ‖err p q (u + v) s + …‖ ≤ Q
  have hu' : Per _ _ (u + v) := hu2.add hv
  --> hu' : Per (h - δ₁ - δ₂) (U + d) (u + v)
  have hl' : Per (h - δ₁ - δ₂ - δ₃) (L + d / δ₃) (deriv (u + v)) := by
    refine ⟨(hu'.deriv h3.pos).1, fun s hs => ⟨((hu'.deriv h3.pos).2 s hs).1, ?_⟩⟩
    --> s : ℂ;  hs : |s.im| < h - δ₁ - δ₂ - δ₃  ⊢ ‖deriv (u + v) s‖ ≤ L + d / δ₃
    rw [deriv_add (hu.2 s (by linarith)).1.1 (hv.2 s (by linarith)).1.1]
    --> ⊢ ‖deriv u s + deriv v s‖ ≤ L + d / δ₃
    exact norm_add_le_of_le (hl.2 s (by linarith)).2 ((hv.deriv h3.pos).2 s hs).2
  have hΛ : Per (h - δ₁ - δ₂) (2 * (β * d / (R₁ - U - d))) fun s => lam p q (u + v) s - lam p q u s := by
    simp only [lam, two_mul, sub_sub_sub_comm (log (1 + fderiv ℂ p _ _)) (log (1 + fderiv ℂ q _ _))]
    --> ⊢ Per (h - δ₁ - δ₂) (β * d / (R₁ - U - d) + β * d / (R₁ - U - d)) fun s => log (1 + (fderiv ℂ p (pt (u + v) s)) (0, 1)) - log (1 + (fderiv ℂ p (pt u s)) (0, 1)) - (log (1 + (fderiv ℂ q (pt (u + v) (s - ↑gm))) (-1, 0)) - log (1 + (fderiv ℂ q (pt u (s - ↑gm))) (-1, 0)))
    exact ((T2.ha.log T.α1 T.hβ).sub hu2 hv hU).sub (((T2.hb.log T.α1 T.hβ).sub hu2 hv hU).back gm)
  obtain ⟨g', hg'⟩ := solve hΛ zero_le_one
  --> g' : ℂ → ℂ
  --> hg' : ∀ {δ S : ℝ}, SD δ S → Per (h - δ₁ - δ₂ - δ) (2 / (1 + 1) * (S * (2 * (β * d / (R₁ - U - d))))) g' ∧ ∀ (s : ℂ), |s.im| < h - δ₁ - δ₂ - δ → g' s - ↑1 * g' (s - ↑gm) = lam p q (u + v) s - lam p q u s - ↑(mean fun s => lam p q (u + v) s - lam p q u s)
  replace hg' := hg' h3
  --> hg' : Per (h - δ₁ - δ₂ - δ₃) (2 / (1 + 1) * (S₃ * (2 * (β * d / (R₁ - U - d))))) g' ∧ ∀ (s : ℂ), |s.im| < h - δ₁ - δ₂ - δ₃ → …
  have he' := T2.per_err hu' (by linarith)
  --> he' : Per (h - δ₁ - δ₂) (U + d + (U + d) + ε + (U + d + (U + d) + ε)) (err p q (u + v))
  refine ⟨u + v, g + g', c + mean fun s => lam p q (u + v) s - lam p q u s, hu'.thin _, hl',
    ((hg.thin _).add hg'.1).le (by linarith), ⟨he'.1, fun s hs => ⟨(he'.2 s (by linarith)).1, ?_⟩⟩, fun s hs => ?_⟩
  --> s : ℂ;  hs : |s.im| < h - δ₁ - δ₂ - δ₃
  --> ⊢ ‖err p q (u + v) s‖ ≤ Q * (1 + X * (1 + L) * (1 - α)⁻¹ * (X * (1 - L)⁻¹ * (1 + α)))
  · obtain ⟨x, hx⟩ := T.inter _ _ _ hh3 (by linarith) (hu'.mono (by linarith) hU.le) hl' hL
    --> x : ℝ;  hx : err p q (u + v) ↑x = 0
    have x0 : |(x : ℂ).im| < h := by simpa
    have hμ : ‖μ‖ ≤ Q * (X * (1 + L) * (1 - α)⁻¹) := by
      convert! norm_mul_le_of_le (key x (by simp; linarith)) (hm.2 x x0).2 using 2
      --> ⊢ μ = (err p q (u + v) ↑x + μ * (cexp (-g ↑x) * (1 + deriv u ↑x)⁻¹ * (1 + (fderiv ℂ p (pt u ↑x)) (0, 1)))) * (cexp (g ↑x) * (1 + deriv u ↑x) * (1 + (fderiv ℂ p (pt u ↑x)) (0, 1))⁻¹)
      have := ha.ne T.α1 x0; have := hl.ne L1 x0
      --> this✝ : 1 + (fderiv ℂ p (pt u ↑x)) (0, 1) ≠ 0;  this : 1 + deriv u ↑x ≠ 0
      rw [hx, exp_neg]
      --> ⊢ μ = (0 + μ * ((cexp (g ↑x))⁻¹ * (1 + deriv u ↑x)⁻¹ * (1 + (fderiv ℂ p (pt u ↑x)) (0, 1)))) * …
      field
    have := norm_sub_le_of_le (key s (by linarith)) (norm_mul_le_of_le hμ ((hn.mul ha.one_add).2 s (by linarith)).2)
    --> this : ‖err p q (u + v) s + μ * (cexp (-g s) * (1 + deriv u s)⁻¹ * (1 + (fderiv ℂ p (pt u s)) (0, 1))) - μ * (cexp (-g s) * (1 + deriv u s)⁻¹ * (1 + (fderiv ℂ p (pt u s)) (0, 1)))‖ ≤ Q + Q * (X * (1 + L) * (1 - α)⁻¹) * (X * (1 - L)⁻¹ * (1 + α))
    rw [add_sub_cancel_right] at this
    --> this : ‖err p q (u + v) s‖ ≤ Q + Q * (X * (1 + L) * (1 - α)⁻¹) * (X * (1 - L)⁻¹ * (1 + α))
    linarith
  --> s : ℂ;  hs : |s.im| < h - δ₁ - δ₂ - δ₃
  --> ⊢ (g + g') s - (g + g') (s - ↑gm) = lam p q (u + v) s - ↑(c + mean fun s => lam p q (u + v) s - lam p q u s)
  · simp only [Pi.add_apply]
    --> ⊢ g s + g' s - (g (s - ↑gm) + g' (s - ↑gm)) = …
    linear_combination (norm := (push_cast; ring)) hc s (by linarith) + hg'.2 s hs

theorem limit {E θ : ℝ} (h0 : 0 ≤ θ) (h1 : θ < 1) (A : ∀ n : ℕ, ∃ u, Per h R₁ u ∧ Per h (E * θ ^ n) (err p q u)) :
    ∃ u, Per h R₁ u ∧ ∀ s : ℂ, |s.im| < h → err p q u s = 0 := by
  choose u hu he using A
  --> u : ℕ → ℂ → ℂ;  hu : ∀ (n : ℕ), Per h R₁ (u n);  he : ∀ (n : ℕ), Per h (E * θ ^ n) (err p q (u n))
  have m := montel' (isOpen_strip (h := h)) fun n => (hu n).2
  --> m : ∀ z ∈ {s | |s.im| < h}, RH (ulim u) R₁ z ∧ Tendsto (fun x => u x z) (↑(hyperfilter ℕ)) (𝓝 (ulim u z))
  have hv : Per h R₁ (ulim u) := ⟨fun s => by simp [ulim, (hu _).1], fun s hs => (m s hs).1⟩
  have key {p} (hp : Per2 h R ε p) (s : ℂ) (hs : |s.im| < h) :=
    (hp.2 s hs _ ((hv.pt hs).trans T.hR.le)).1.1.continuousAt.tendsto.comp
      (((m s hs).2.const_add s).prodMk_nhds ((m (s + gm) (by simpa)).2.const_add s))
  --> key : ∀ {p : ℂ × ℂ → ℂ}, Per2 h R ε p → ∀ (s : ℂ), |s.im| < h → Tendsto (p ∘ fun c => (s + u c s, s + u c (s + ↑gm))) (↑(hyperfilter ℕ)) (𝓝 (p (pt (ulim u) s)))
  exact ⟨_, hv, fun s hs => eq_zero_of_geom h0 h1 (fun n => ((he n).2 s hs).2) <|
    (((m (s + gm) (by simpa)).2.sub (m s hs).2).add (key T.hp s hs)).sub
      (((m s hs).2.sub (m (s - gm) (by simpa)).2).add (key T.hq (s - gm) (by simpa)))⟩

end Twist
end Hn.L

end

section -- L.Glue



set_option maxHeartbeats 400000

/-! A chart in which `A` is exactly the unit translation, and `B` is given by two periodic functions. -/

namespace Hn.L
open Set Filter Topology Metric Function

variable {f g : C2 → C2} {z t : C2} {M R r : ℝ}

theorem cauchy_lip (h : ∀ v, ‖v‖ ≤ R → BH f M (z + v)) (hr : r < R) {v w : C2} (hv : ‖v‖ ≤ r) (hw : ‖w‖ ≤ r) :
    ‖f (z + v) - f (z + w)‖ ≤ M / (R - r) * ‖v - w‖ := by
  have key (x) (hx : x ∈ closedBall z r) (y) (hy : y ∈ closedBall x (R - r)) : BH f M y := by
    simpa using h (y - z) (mem_closedBall_iff_norm.1 (closedBall_subset_closedBall' (by linarith [mem_closedBall.1 hx]) hy))
  simpa using (convex_closedBall z r).norm_image_sub_le_of_norm_fderiv_le (x := z + w) (y := z + v)
    (fun x hx => (key x hx x (by simp [hr.le])).1) (fun x hx => cauchy_fderiv (key x hx) (by linarith)) (by simpa) (by simpa)

theorem norm_le_of_parts {s : ℂ} (a b : ℝ) (h : |s.re| ≤ a ∧ |s.im| ≤ b) (hr : 0 ≤ r ∧ a ^ 2 + b ^ 2 ≤ r ^ 2 := by norm_num) :
    ‖s‖ ≤ r := by
  refine le_of_sq_le_sq ?_ hr.1
  --> ⊢ ‖s‖ ^ 2 ≤ r ^ 2
  grw [← hr.2, ← h.1, ← h.2, Complex.sq_norm]
  --> ⊢ Complex.normSq s ≤ |s.re| ^ 2 + |s.im| ^ 2
  simp [Complex.normSq_apply, sq]

/-- A real holomorphic immersion at `z`. -/
structure RI (f : C2 → C2) (z : C2) : Prop where
  rd : RD f z
  inj : Injective (fderiv ℂ f z)

namespace RI
theorem comp (hg : RI g (f z)) (hf : RI f z) : RI (fun z => g (f z)) z :=
  ⟨hg.1.comp hf.1, fderiv_fun_comp z hg.1.1 hf.1.1 ▸ hg.2.comp hf.2⟩

theorem of_le (hf : RD f z) (hM : 0 < M) (h : ∀ᶠ v in 𝓝 0, M * ‖v‖ ≤ ‖f (z + v) - f z‖) : RI f z := by
  refine ⟨hf, (injective_iff_map_eq_zero _).2 fun v hv => ?_⟩
  --> v : C2;  hv : (fderiv ℂ f z) v = 0  ⊢ v = 0
  have : M * ‖v‖ ≤ _ := ge_of_tendsto (hf.1.hasFDerivAt.hasLineDerivAt v).tendsto_slope_zero.norm <| by
    --> ⊢ ∀ᶠ (c : ℂ) in 𝓝[≠] 0, M * ‖v‖ ≤ ‖c⁻¹ • (f (z + c • v) - f z)‖
    filter_upwards [nhdsWithin_le_nhds (((continuous_id.smul continuous_const).tendsto' _ _ (zero_smul ℂ v)).eventually h),
      self_mem_nhdsWithin] with t (a : M * ‖t • v‖ ≤ ‖f (z + t • v) - f z‖) (b : t ≠ 0)
    --> t : ℂ;  a : M * ‖t • v‖ ≤ ‖f (z + t • v) - f z‖;  b : t ≠ 0
    --> ⊢ M * ‖v‖ ≤ ‖t⁻¹ • (f (z + t • v) - f z)‖
    grw [norm_smul, ← a, norm_smul, norm_inv]
    --> ⊢ M * ‖v‖ ≤ ‖t‖⁻¹ * (M * (‖t‖ * ‖v‖))
    exact le_of_eq (by field)
  --> this : M * ‖v‖ ≤ ‖(fderiv ℂ f z) v‖
  rw [hv, norm_zero] at this
  --> this : M * ‖v‖ ≤ 0
  exact norm_le_zero_iff.1 (by nlinarith)

theorem of_inv (hf : RD f z) (hg : RD g (f z)) (h : ∀ᶠ w in 𝓝 z, g (f w) = w) : RI f z :=
  ⟨hf, LeftInverse.injective (g := fderiv ℂ g (f z)) fun v =>
    congr($((hg.1.hasFDerivAt.comp z hf.1.hasFDerivAt).unique ((hasFDerivAt_id z).congr_of_eventuallyEq h)) v)⟩

theorem shift (ht : star t = t) : RI (· + t) z :=
  of_inv (g := (· - t)) (RD.id.add (.const ht)) (RD.id.sub (.const ht)) (by simp)
end RI

theorem RD.congr {U : Set C2} (hf : RD f z) (hU : IsOpen U) (h : EqOn g f U) (h1 : z ∈ U) (h2 : star z ∈ U) : RD g z :=
  ⟨hf.1.congr_of_eventuallyEq (h.eventuallyEq_of_mem (hU.mem_nhds h1)), by rw [h h1, h h2, hf.2]⟩

theorem extend (A : Equiv.Perm C2) (f : C2 → C2) (t : C2) (ht : t.1 = 1) (a : ℝ) :
    ∃ g : C2 → C2, (∀ z, g (z + t) = A (g z)) ∧ ∀ z : C2, z.1.re ∈ Ioc a (a + 1) → g z = f z := by
  let n (z : C2) := toIocDiv zero_lt_one a z.1.re
  refine ⟨fun z => (A ^ n z) (f (z - n z • t)), fun z => ?_, fun z hz => ?_⟩
  --> z : C2
  --> ⊢ (fun z => (A ^ n z) (f (z - n z • t))) (z + t) = A ((fun z => (A ^ n z) (f (z - n z • t))) z)
  · have : n (z + t) = 1 + n z := by simp [n, ht, add_comm (1 : ℤ)]
    simp only [this, zpow_one_add, Equiv.Perm.mul_apply]
    --> ⊢ A ((A ^ n z) (f (z + t - (1 + n z) • t))) = A ((A ^ n z) (f (z - n z • t)))
    congr 3
    --> ⊢ z + t - (1 + n z) • t = z - n z • t
    module
  --> z : C2;  hz : z.1.re ∈ Ioc a (a + 1)  ⊢ (fun z => (A ^ n z) (f (z - n z • t))) z = f z
  · simp [show n z = 0 from toIocDiv_eq_of_sub_zsmul_mem_Ioc _ (by simpa)]

theorem shift_ind (t : C2) (ht : t.1 = 1) (a : ℝ) {P : C2 → Prop} (h : ∀ z, P (z + t) ↔ P z)
    (h0 : ∀ z : C2, z.1.re ∈ Ioc a (a + 1) → P z) (z : C2) : P z :=
  Periodic.sub_zsmul_eq (f := P) (fun z => propext (h z)) (toIocDiv zero_lt_one a z.1.re) ▸
    h0 _ (by simpa [ht] using sub_toIocDiv_zsmul_mem_Ioc zero_lt_one a z.1.re)

variable {εa εb : ℝ} {a b ψ χ : C2 → C2}

theorem picard (h0 : 0 ≤ εa) (h1 : εa ≤ 0.00046)
    (ha : ∀ z ∈ Bx (-0.406) 0.406 0.938 0.188, ∀ v, ‖v‖ ≤ 0.016 → RH a εa (z + v)) :
    ∃ ψ : C2 → C2, (∀ z ∈ Bx (-0.406) (1 + 0.406) 0.938 0.188, RH ψ (2.88 * εa) z) ∧
      ∀ z ∈ Bx (-0.406) 0.406 0.938 0.188, ψ z + a (z + ψ z) = ψ (z + (1, 0)) := by
  have pos (n : ℕ) : 0 ≤ εa * 12⁻¹ ^ n := by positivity
  have key (n : ℕ) : ∃ ψ : C2 → C2, (∀ z ∈ Bx (-0.406) (1 + 0.406) 0.938 0.188, RH ψ (2.88 * (εa - εa * 12⁻¹ ^ n)) z) ∧
      ∀ z ∈ Bx (-0.406) 0.406 0.938 0.188, ‖ψ z + a (z + ψ z) - ψ (z + (1, 0))‖ ≤ εa * 12⁻¹ ^ n := by
    induction n with
    --> ⊢ ∃ ψ, (∀ z ∈ Bx (-0.406) (1 + 0.406) 0.938 0.188, RH ψ (2.88 * (εa - εa * 12⁻¹ ^ 0)) z) ∧ ∀ z ∈ Bx (-0.406) 0.406 0.938 0.188, … ≤ εa * 12⁻¹ ^ 0
    | zero => exact ⟨fun _ => 0, fun z _ => ⟨.const, by simp⟩, fun z hz => by simpa using (ha z hz 0 (by norm_num)).2⟩
    | succ n ih =>
      --> ih : ∃ ψ, (∀ z ∈ Bx (-0.406) (1 + 0.406) 0.938 0.188, RH ψ (2.88 * (εa - εa * 12⁻¹ ^ n)) z) ∧ ∀ z ∈ Bx (-0.406) 0.406 0.938 0.188, ‖ψ z + a (z + ψ z) - ψ (z + (1, 0))‖ ≤ εa * 12⁻¹ ^ n
      --> ⊢ ∃ ψ, (∀ z ∈ Bx (-0.406) (1 + 0.406) 0.938 0.188, RH ψ (2.88 * (εa - εa * 12⁻¹ ^ (n + 1))) z) ∧ ∀ z ∈ Bx (-0.406) 0.406 0.938 0.188, … ≤ εa * 12⁻¹ ^ (n + 1)
      obtain ⟨ψ, h2, h3⟩ := ih
      --> ψ : C2 → C2;  h2 : ∀ z ∈ Bx (-0.406) (1 + 0.406) 0.938 0.188, RH ψ (2.88 * (εa - εa * 12⁻¹ ^ n)) z
      --> h3 : ∀ z ∈ Bx (-0.406) 0.406 0.938 0.188, ‖ψ z + a (z + ψ z) - ψ (z + (1, 0))‖ ≤ εa * 12⁻¹ ^ n
      have := pos n
      --> this : 0 ≤ εa * 12⁻¹ ^ n
      rw [pow_succ]
      --> ⊢ ∃ ψ, (∀ z ∈ Bx (-0.406) (1 + 0.406) 0.938 0.188, RH ψ (2.88 * (εa - εa * (12⁻¹ ^ n * 12⁻¹))) z) ∧ ∀ z ∈ Bx (-0.406) 0.406 0.938 0.188, … ≤ εa * (12⁻¹ ^ n * 12⁻¹)
      obtain ⟨v, h4, h5⟩ := cousin (fun z hz => ⟨((h2 z (by lin)).1.add ((RD.id.add (h2 z (by lin)).1).then
        (ha z hz _ (by linarith [(h2 z (by lin)).2])).1)).sub
        (RD.then (f := (· + (1, 0))) (by rd) (h2 _ (by lin)).1), h3 z hz⟩) (by norm_num) (by norm_num) this
      --> v : ℂ × ℂ → ℂ × ℂ
      --> h4 : ∀ z ∈ Bx (-0.406) (1 + 0.406) 0.938 0.188, RH v ((0.938 + 1.7) * (εa * 12⁻¹ ^ n)) z
      --> h5 : ∀ z ∈ Bx (-0.406) 0.406 0.938 0.188, v (z + (1, 0)) = v z + (ψ z + a (z + ψ z) - ψ (z + (1, 0)))
      refine ⟨_, fun z hz => ((h2 z hz).add (h4 z hz)).mono (by linarith), fun z hz => ?_⟩
      --> z : ℂ × ℂ;  hz : z ∈ Bx (-0.406) 0.406 0.938 0.188
      --> ⊢ ‖ψ z + v z + a (z + (ψ z + v z)) - (ψ (z + (1, 0)) + v (z + (1, 0)))‖ ≤ εa * (12⁻¹ ^ n * 12⁻¹)
      have k1 := (h2 z (by lin)).2
      --> k1 : ‖ψ z‖ ≤ 2.88 * (εa - εa * 12⁻¹ ^ n)
      have k2 := (h4 z (by lin)).2
      --> k2 : ‖v z‖ ≤ (0.938 + 1.7) * (εa * 12⁻¹ ^ n)
      refine le_trans (le_of_eq (congrArg _ ?_)) ((cauchy_lip (r := 0.0014) (v := ψ z + v z) (w := ψ z)
        (fun v hv => (ha z hz v hv).bh) (by norm_num) (by linarith [norm_add_le_of_le k1 k2]) (by linarith)).trans ?_)
      --> ⊢ ψ z + v z + a (z + (ψ z + v z)) - (ψ (z + (1, 0)) + v (z + (1, 0))) = a (z + (ψ z + v z)) - a (z + ψ z)
      · rw [h5 z hz]; /-> ⊢ ψ z + v z + a (z + (ψ z + v z)) - (ψ (z + (1, 0)) + (v z + (ψ z + a (z + ψ z) - ψ (z + (1, 0))))) = a (z + (ψ z + v z)) - a (z + ψ z) -/ ring
      --> ⊢ εa / (16e-3 - 14e-4) * ‖ψ z + v z - ψ z‖ ≤ εa * (12⁻¹ ^ n * 12⁻¹)
      · grw [add_sub_cancel_left, k2]
        --> ⊢ εa / (16e-3 - 14e-4) * ((0.938 + 1.7) * (εa * 12⁻¹ ^ n)) ≤ εa * (12⁻¹ ^ n * 12⁻¹)
        norm_num1; /-> ⊢ εa / (73 / 5000) * (1319 / 500 * (εa * (1 / 12) ^ n)) ≤ εa * ((1 / 12) ^ n * (1 / 12)) -/ linarith [mul_le_mul_of_nonneg_right h1 this]
  choose u hu he using key
  --> u : ℕ → C2 → C2
  --> hu : ∀ (n : ℕ), ∀ z ∈ Bx (-0.406) (1 + 0.406) 0.938 0.188, RH (u n) (2.88 * (εa - εa * 12⁻¹ ^ n)) z
  --> he : ∀ (n : ℕ), ∀ z ∈ Bx (-0.406) 0.406 0.938 0.188, ‖u n z + a (z + u n z) - u n (z + (1, 0))‖ ≤ εa * 12⁻¹ ^ n
  have m := montel' (M := 2.88 * εa) isOpen_Bx fun n z hz => (hu n z hz).mono (by linarith [pos n])
  --> m : ∀ z ∈ Bx (-0.406) (1 + 0.406) 0.938 0.188, RH (ulim u) (2.88 * εa) z ∧ Tendsto (fun x => u x z) (↑(hyperfilter ℕ)) (𝓝 (ulim u z))
  refine ⟨_, fun z hz => (m z hz).1, fun z hz => sub_eq_zero.1 ?_⟩
  --> z : ℂ × ℂ;  hz : z ∈ Bx (-0.406) 0.406 0.938 0.188
  --> ⊢ ulim u z + a (z + ulim u z) - ulim u (z + (1, 0)) = 0
  obtain ⟨k1, k2⟩ := m z (by lin)
  --> k1 : RH (ulim u) (2.88 * εa) z;  k2 : Tendsto (fun x => u x z) (↑(hyperfilter ℕ)) (𝓝 (ulim u z))
  exact eq_zero_of_geom (by norm_num) (by norm_num) (he · z hz) <|
    (k2.add ((ha z hz _ (by linarith [k1.2])).1.1.continuousAt.tendsto.comp (k2.const_add z))).sub (m _ (by lin)).2

noncomputable def sh (z : C2) : C2 := (z.1 + gm + z.2, z.2)
def src (z e : C2) : C2 := (z.1, z.2 - z.1 + e.1)
noncomputable def dst (z e : C2) : C2 := (z.2 + gm, z.2 - z.1 + e.2)

def Dg : Set C2 := {z | |z.1.im| < 0.938 ∧ |z.2.im| < 0.938 ∧ ‖z.2 - z.1‖ < 0.177}
def Dg' : Set C2 := {z | 0.405 < z.1.re ∧ z.1.re < 1.406 ∧ z ∈ Dg}

theorem isOpen_Dg' : IsOpen Dg' := by
  refine .and ?_ (.and ?_ (.and ?_ (.and ?_ ?_))) <;> exact isOpen_lt (by fun_prop) (by fun_prop)

theorem Dg_add : z + (1, 1) ∈ Dg ↔ z ∈ Dg := by simp [Dg]
theorem src_add {e} : src (z + (1, 1)) e = src z e + (1, 0) := by simp [src]
theorem dst_add {e} : dst (z + (1, 1)) e = dst z e + (1, 0) := by simp [dst, add_right_comm]

theorem src_mem {e : C2} (hz : z ∈ Dg') (hr : z.1.re < r) (he : ‖e‖ ≤ 0.011) :
    src z e ∈ Bx 0.405 r 0.938 0.188 ∧ dst z e ∈ Bx (-0.406) r 0.938 0.188 := by
  obtain ⟨_, -, _, _, h⟩ := hz
  --> left✝² : 0.405 < z.1.re;  left✝¹ : |z.1.im| < 0.938;  left✝ : |z.2.im| < 0.938
  --> h : ‖z.2 - z.1‖ < 0.177
  have := norm_add_le_of_le (le_refl ‖z.2 - z.1‖) ((norm_fst_le e).trans he)
  --> this : ‖z.2 - z.1 + e.1‖ ≤ ‖z.2 - z.1‖ + 11e-3
  have := norm_add_le_of_le (le_refl ‖z.2 - z.1‖) ((norm_snd_le e).trans he)
  --> this : ‖z.2 - z.1 + e.2‖ ≤ ‖z.2 - z.1‖ + 11e-3
  have := Complex.abs_re_le_norm (z.2 - z.1)
  --> this : |(z.2 - z.1).re| ≤ ‖z.2 - z.1‖
  have := gm_gt; have := gm_lt
  --> this✝ : -0.6180339887499 < gm;  this : gm < -0.61803398874989
  unfold src dst
  --> ⊢ (z.1, z.2 - z.1 + e.1) ∈ Bx 0.405 r 0.938 0.188 ∧ (z.2 + ↑gm, z.2 - z.1 + e.2) ∈ Bx (-0.406) r 0.938 0.188
  lin

theorem generate (h0 : 0 ≤ εb) (h1 : 8.64 * εa + 2 * εb ≤ 0.0053)
    (hψ : ∀ z ∈ Bx (-0.406) (1 + 0.406) 0.938 0.188, RH ψ (2.88 * εa) z)
    (hb : ∀ z ∈ Bx 0.405 1.406 0.938 0.188, ∀ v, ‖v‖ ≤ 0.016 → RH b εb (z + v)) :
    ∃ f : C2 → C2, ∀ z ∈ Dg', RH f 0.0053 z ∧ ∀ e, ‖e‖ ≤ 0.0053 →
      (sh (src z e + ψ (src z e)) + b (src z e + ψ (src z e)) = dst z e + ψ (dst z e) ↔ e = f z) := by
  let T (p : C2 × C2) : C2 :=
    let u := ψ (src p.1 p.2); let v := ψ (dst p.1 p.2); let c := b (src p.1 p.2 + u)
    (v.1 - u.1 - c.1 - u.2, v.1 - u.1 - c.1 - v.2 + c.2)
  have key (z) (hz : z ∈ Dg') (e : C2) (he : ‖e‖ ≤ 0.011) : RH T 0.0053 (z, e) := by
    obtain ⟨m1, m2⟩ := src_mem hz hz.2.1 he
    --> m1 : src z e ∈ Bx 0.405 1.406 0.938 0.188;  m2 : dst z e ∈ Bx (-0.406) 1.406 0.938 0.188
    have comp {f : C2 × C2 → C2} {g : C2 → C2} {M} (a : RD f (z, e)) (b : RH g M (f (z, e))) :
      RH (fun p => g (f p)) M (z, e) := ⟨a.then b.1, b.2⟩
    have u := comp (f := fun p => src p.1 p.2) (by unfold src; rd) (hψ _ (by lin))
    --> u : RH (fun p => ψ (src p.1 p.2)) (2.88 * εa) (z, e)
    have v := comp (f := fun p => dst p.1 p.2) (by unfold dst; rd) (hψ _ (by lin))
    --> v : RH (fun p => ψ (dst p.1 p.2)) (2.88 * εa) (z, e)
    have c := comp (.add (f := fun p => src p.1 p.2) (by unfold src; rd) u.1) (hb _ m1 _ (by linarith [u.2]))
    --> c : RH (fun p => b (src p.1 p.2 + ψ (src p.1 p.2))) εb (z, e)
    have w := (v.fst.sub u.fst).sub c.fst
    --> w : RH (fun z => (ψ (dst z.1 z.2)).1 - (ψ (src z.1 z.2)).1 - (b (src z.1 z.2 + ψ (src z.1 z.2))).1) (2.88 * εa + 2.88 * εa + εb) (z, e)
    exact .pair ((w.sub u.snd).mono (by linarith)) (((w.sub v.snd).add c.snd).mono (by linarith))
  obtain ⟨f, hf⟩ := implicit T isOpen_Dg' (θ := 0.0053 / (0.011 - 0.0053)) (by norm_num) (by norm_num) (by norm_num)
    (fun z hz e he => key z hz e (by linarith)) fun z hz e e' he he' => by
      --> z : C2;  hz : z ∈ Dg';  e e' : C2;  he : ‖e‖ ≤ 53e-4;  he' : ‖e'‖ ≤ 53e-4
      --> ⊢ ‖T (z, e) - T (z, e')‖ ≤ 53e-4 / (11e-3 - 53e-4) * ‖e - e'‖
      simpa using cauchy_lip (f := fun e => T (z, e)) (z := 0) (fun v hv => by
        --> v : C2;  hv : ‖v‖ ≤ 11e-3  ⊢ BH (fun e => T (z, e)) 53e-4 (0 + v)
        obtain ⟨a, b⟩ := (key z hz v hv).bh
        --> hb : ∀ z ∈ Bx 0.405 1.406 0.938 0.188, ∀ (v : C2), ‖v‖ ≤ 16e-3 → RH b✝ εb (z + v)
        --> a : DifferentiableAt ℂ T (z, v);  b : ‖T (z, v)‖ ≤ 53e-4
        rw [zero_add]
        --> ⊢ BH (fun e => T (z, e)) 53e-4 v
        exact ⟨by fun_prop, b⟩) (by norm_num) he he' (M := 0.0053) (R := 0.011)
  --> f : C2 → C2
  --> hf : ∀ z ∈ Dg', RH f 53e-4 z ∧ T (z, f z) = f z ∧ ∀ (e : C2), ‖e‖ ≤ 53e-4 → T (z, e) = e → e = f z
  refine ⟨f, fun z hz => ⟨(hf z hz).1, fun e he => Iff.trans ?_ ⟨(hf z hz).2.2 e he, (· ▸ (hf z hz).2.1)⟩⟩⟩
  --> z : C2;  hz : z ∈ Dg';  e : C2;  he : ‖e‖ ≤ 53e-4
  --> ⊢ sh (src z e + ψ (src z e)) + b (src z e + ψ (src z e)) = dst z e + ψ (dst z e) ↔ T (z, e) = e
  clear hf key hψ hb
  simp only [T]
  --> ⊢ … ↔ ((ψ (dst z e)).1 - (ψ (src z e)).1 - (b (src z e + ψ (src z e))).1 - (ψ (src z e)).2, (ψ (dst z e)).1 - (ψ (src z e)).1 - (b (src z e + ψ (src z e))).1 - (ψ (dst z e)).2 + (b (src z e + ψ (src z e))).2) = e
  generalize b _ = c, ψ (src z e) = u, ψ (dst z e) = v
  --> c u v : C2
  --> ⊢ sh (src z e + u) + b (src z e + u) = dst z e + v ↔ (v.1 - u.1 - (b (src z e + u)).1 - u.2, v.1 - u.1 - (b (src z e + u)).1 - v.2 + (b (src z e + u)).2) = e
  simp only [sh, src, dst, Prod.ext_iff, Prod.fst_add, Prod.snd_add]
  --> ⊢ z.1 + u.1 + ↑gm + (z.2 - z.1 + e.1 + u.2) + (b ((z.1, z.2 - z.1 + e.1) + u)).1 = z.2 + ↑gm + v.1 ∧ z.2 - z.1 + e.1 + u.2 + (b ((z.1, z.2 - z.1 + e.1) + u)).2 = z.2 - z.1 + e.2 + v.2 ↔ v.1 - u.1 - (b ((z.1, z.2 - z.1 + e.1) + u)).1 - u.2 = e.1 ∧ v.1 - u.1 - (b ((z.1, z.2 - z.1 + e.1) + u)).1 - v.2 + (b ((z.1, z.2 - z.1 + e.1) + u)).2 = e.2
  constructor <;> exact fun ⟨a, b⟩ => ⟨by linear_combination -a, by linear_combination b - a⟩

/-- `A` and `B` in the chart `χ`. -/
structure Pair (A : Equiv.Perm C2) (B χ a b : C2 → C2) (εa εb : ℝ) : Prop where
  ε : 0 ≤ εa ∧ εa ≤ 0.00046 ∧ 0 ≤ εb ∧ 8.64 * εa + 2 * εb ≤ 0.0053
  hA : ∀ z, RD A z
  hA' : ∀ z, RD A.symm z
  comm : ∀ z, B (A z) = A (B z)
  inj : InjOn χ (bidisc 0.5 1.43 0.205)
  imm : ∀ z ∈ bidisc 0.5 1.4 0.204, RI χ z
  ha : ∀ z ∈ Bx (-0.406) 0.406 0.938 0.188, ∀ v, ‖v‖ ≤ 0.016 →
    RH a εa (z + v) ∧ A (χ (z + v)) = χ (z + v + (1, 0) + a (z + v))
  hb : ∀ z ∈ Bx 0.405 1.406 0.938 0.188, ∀ v, ‖v‖ ≤ 0.016 →
    RH b εb (z + v) ∧ B (χ (z + v)) = χ (sh (z + v) + b (z + v)) ∧ sh (z + v) ∈ bidisc 0.5 1.4 0.204

structure Glued (A B χ Ξ ψ f : C2 → C2) : Prop where
  per : ∀ z, f (z + (1, 1)) = f z
  hA : ∀ z, Ξ (z + (1, 0)) = A (Ξ z)
  hB : ∀ z ∈ Dg, RH f 0.0053 z ∧ B (Ξ (src z (f z))) = Ξ (dst z (f z))
  imm : ∀ z : C2, |z.1.im| < 0.1 → ‖z.2‖ < 0.1 → RI Ξ z
  inj : InjOn Ξ (Bx (-0.39) 1.39 0.1 0.1)
  loc : ∀ z ∈ Bx (-0.39) 1.39 0.1 0.1, RH ψ 0.0014 z ∧ Ξ z = χ (z + ψ z)

theorem bidisc_add {c r' R' : ℝ} (h : z ∈ bidisc c r r') (ht : ‖t‖ ≤ M) (h1 : r + M ≤ R := by linarith)
    (h2 : r' + M ≤ R' := by linarith) : z + t ∈ bidisc c R R' :=
  ⟨add_sub_right_comm z.1 t.1 c ▸ (norm_add_le_of_le h.1 ((norm_fst_le t).trans ht)).trans h1,
    (norm_add_le_of_le h.2 ((norm_snd_le t).trans ht)).trans h2⟩

theorem Bx_bidisc (h : z ∈ Bx (-0.406) (1 + 0.406) 0.938 0.188) : z ∈ bidisc 0.5 1.31 0.188 :=
  ⟨norm_le_of_parts 0.906 0.938 (by lin), h.2.2.2.le⟩

theorem Pair.glue {A B} (P : Pair A B χ a b εa εb) : ∃ Ξ ψ f, Glued A B χ Ξ ψ f := by
  obtain ⟨e0, e1, e2, e3⟩ := P.ε
  --> e0 : 0 ≤ εa;  e1 : εa ≤ 46e-5;  e2 : 0 ≤ εb;  e3 : 8.64 * εa + 2 * εb ≤ 53e-4
  obtain ⟨ψ, h1, h2⟩ := picard e0 e1 fun z hz v hv => (P.ha z hz v hv).1
  --> ψ : C2 → C2;  h1 : ∀ z ∈ Bx (-0.406) (1 + 0.406) 0.938 0.188, RH ψ (2.88 * εa) z
  --> h2 : ∀ z ∈ Bx (-0.406) 0.406 0.938 0.188, ψ z + a (z + ψ z) = ψ (z + (1, 0))
  obtain ⟨f, hf⟩ := generate e2 e3 h1 fun z hz v hv => (P.hb z hz v hv).1
  --> f : C2 → C2
  --> hf : ∀ z ∈ Dg', RH f 53e-4 z ∧ ∀ (e : C2), ‖e‖ ≤ 53e-4 → (sh (src z e + ψ (src z e)) + b (src z e + ψ (src z e)) = dst z e + ψ (dst z e) ↔ e = f z)
  replace h1 z hz : RH ψ 0.0014 z := (h1 z hz).mono (by linarith)
  clear e0 e1
  obtain ⟨Ξ, X1, X2⟩ := extend A (fun z => χ (z + ψ z)) (1, 0) rfl (-0.406)
  --> Ξ : C2 → C2;  X1 : ∀ (z : C2), Ξ (z + (1, 0)) = A (Ξ z)
  --> X2 : ∀ (z : C2), z.1.re ∈ Ioc (-0.406) (-0.406 + 1) → Ξ z = χ (z + ψ z)
  replace X2 : ∀ z ∈ Bx (-0.406) (1 + 0.406) 0.938 0.188, Ξ z = χ (z + ψ z) := fun z hz => by
    --> z : ℂ × ℂ;  hz : z ∈ Bx (-0.406) (1 + 0.406) 0.938 0.188  ⊢ Ξ z = χ (z + ψ z)
    refine (le_or_gt z.1.re _).elim (fun h => X2 z ⟨hz.1, h⟩) fun h => ?_
    --> h : -0.406 + 1 < z.1.re
    obtain ⟨z, rfl⟩ := add_right_surjective (1, 0) z
    --> hz : (fun x => x + (1, 0)) z ∈ Bx (-0.406) (1 + 0.406) 0.938 0.188
    --> h : -0.406 + 1 < ((fun x => x + (1, 0)) z).1.re
    --> ⊢ Ξ ((fun x => x + (1, 0)) z) = χ ((fun x => x + (1, 0)) z + ψ ((fun x => x + (1, 0)) z))
    rw [X1, X2 z (by lin), (P.ha z (by lin) _ (by linarith [(h1 z (by lin)).2])).2, ← h2 z (by lin)]
    --> ⊢ χ (z + ψ z + (1, 0) + a (z + ψ z)) = χ ((fun x => x + (1, 0)) z + (ψ z + a (z + ψ z)))
    congr 1; /-> ⊢ z + ψ z + (1, 0) + a (z + ψ z) = (fun x => x + (1, 0)) z + (ψ z + a (z + ψ z)) -/ ring
  have hB (z) (hz : z ∈ Dg') (e) (he : ‖e‖ ≤ 0.0053) : B (Ξ (src z e)) = Ξ (dst z e) ↔ e = f z := by
    obtain ⟨m1, m2⟩ := src_mem (e := e) hz hz.2.1 (by linarith)
    --> m1 : src z e ∈ Bx 0.405 1.406 0.938 0.188;  m2 : dst z e ∈ Bx (-0.406) 1.406 0.938 0.188
    have k := (h1 (src z e) (by lin)).2
    --> k : ‖ψ (src z e)‖ ≤ 14e-4
    obtain ⟨k1, k2, k3⟩ := P.hb _ m1 _ (k.trans (by norm_num))
    --> k1 : RH b εb (src z e + ψ (src z e))
    --> k2 : B (χ (src z e + ψ (src z e))) = χ (sh (src z e + ψ (src z e)) + b (src z e + ψ (src z e)))
    --> k3 : sh (src z e + ψ (src z e)) ∈ bidisc 0.5 1.4 0.204
    rw [← (hf z hz).2 e he, X2 _ (by lin), X2 _ (by lin), k2]
    --> ⊢ χ (sh (src z e + ψ (src z e)) + b (src z e + ψ (src z e))) = χ (dst z e + ψ (dst z e)) ↔ sh (src z e + ψ (src z e)) + b (src z e + ψ (src z e)) = dst z e + ψ (dst z e)
    have := P.ε.1
    --> this : 0 ≤ εa
    exact P.inj.eq_iff (bidisc_add ⟨k3.1, norm_add_le_of_le m1.2.2.2.le ((norm_snd_le _).trans k)⟩ k1.2)
      (bidisc_add (Bx_bidisc (by lin)) (h1 _ (by lin)).2)
  clear e2 e3
  obtain ⟨g, g1, g2⟩ := extend 1 f (1, 1) rfl 0.405
  --> g : C2 → C2;  g1 : ∀ (z : C2), g (z + (1, 1)) = 1 (g z)
  --> g2 : ∀ (z : C2), z.1.re ∈ Ioc 0.405 (0.405 + 1) → g z = f z
  simp only [Equiv.Perm.one_apply] at g1
  --> g1 : ∀ (z : C2), g (z + (1, 1)) = g z
  replace g2 : EqOn g f Dg' := fun z hz => by
    --> z : C2;  hz : z ∈ Dg'  ⊢ g z = f z
    refine (le_or_gt z.1.re _).elim (fun h => g2 z ⟨hz.1, h⟩) fun h => ?_
    --> h : 0.405 + 1 < z.1.re
    obtain ⟨z, rfl⟩ := add_right_surjective (1, 1) z
    --> z : ℂ × ℂ;  hz : (fun x => x + (1, 1)) z ∈ Dg';  h : 0.405 + 1 < ((fun x => x + (1, 1)) z).1.re
    --> ⊢ g ((fun x => x + (1, 1)) z) = f ((fun x => x + (1, 1)) z)
    have := hz.2.1
    --> this : ((fun x => x + (1, 1)) z).1.re < 1.406
    have k : z ∈ Dg' := ⟨by lin, by lin, Dg_add.1 hz.2.2⟩
    have k1 := (hf z k).1.2
    --> k1 : ‖f z‖ ≤ 53e-4
    rw [g1, g2 z (by lin), ← hB _ hz _ k1, src_add, dst_add, X1, X1, P.comm, (hB z k _ k1).2 rfl]
  have lip (z) (hz : z ∈ Bx (-0.39) 1.39 0.1 0.1) (v) (hv : ‖v‖ ≤ 0.003) :
      0.5 * ‖v‖ ≤ ‖z + v + ψ (z + v) - (z + ψ z)‖ := by
    have := cauchy_lip (z := z) (R := 0.01) (w := 0) (fun v hv => (h1 _ (by
      --> hv✝ : ‖v✝‖ ≤ 3e-3;  hv : ‖v‖ ≤ 1e-2  ⊢ z + v ∈ Bx (-0.406) (1 + 0.406) 0.938 0.188
      have := Complex.abs_re_le_norm v.1; have := Complex.abs_im_le_norm v.1; have := norm_add_le z.2 v.2
      --> this✝¹ : |v.1.re| ≤ ‖v.1‖;  this✝ : |v.1.im| ≤ ‖v.1‖;  this : ‖z.2 + v.2‖ ≤ ‖z.2‖ + ‖v.2‖
      rw [norm_prod_le_iff] at hv
      --> hv : ‖v.1‖ ≤ 1e-2 ∧ ‖v.2‖ ≤ 1e-2
      lin)).bh) (by norm_num) hv (by norm_num)
    --> this : ‖ψ (z + v) - ψ (z + 0)‖ ≤ 14e-4 / (1e-2 - 3e-3) * ‖v - 0‖
    rw [add_zero, sub_zero] at this
    --> this : ‖ψ (z + v) - ψ z‖ ≤ 14e-4 / (1e-2 - 3e-3) * ‖v‖
    grw [add_sub_add_comm, add_sub_cancel_left, ← norm_sub_le_norm_add]
    --> ⊢ 0.5 * ‖v‖ ≤ ‖v‖ - ‖ψ (z + v) - ψ z‖
    linarith [norm_nonneg v]
  refine ⟨Ξ, ψ, g, g1, X1, shift_ind (1, 1) rfl 0.405 (fun z => ?_) fun z h hz => ?_,
    shift_ind (1, 0) rfl 0 (fun z => ?_) fun z _ _ _ => ?_, fun z hz w hw h => ?_, fun z hz => ⟨h1 z (by lin), X2 z (by lin)⟩⟩
  --> z : C2
  --> ⊢ z + (1, 1) ∈ Dg → RH g 53e-4 (z + (1, 1)) ∧ B (Ξ (src (z + (1, 1)) (g (z + (1, 1))))) = Ξ (dst (z + (1, 1)) (g (z + (1, 1)))) ↔ z ∈ Dg → RH g 53e-4 z ∧ B (Ξ (src z (g z))) = Ξ (dst z (g z))
  · rw [Dg_add, g1, src_add, dst_add, X1, X1, P.comm, A.apply_eq_iff_eq]
    --> ⊢ z ∈ Dg → RH g 53e-4 (z + (1, 1)) ∧ … ↔ z ∈ Dg → RH g 53e-4 z ∧ B (Ξ (src z (g z))) = Ξ (dst z (g z))
    suffices RH g 0.0053 (z + (1, 1)) ↔ RH g 0.0053 z by rw [this]
    have d := differentiableAt_comp_add_right (𝕜 := ℂ) (f := g) (x := z) (1, 1)
    --> d : DifferentiableAt ℂ (fun x => g (x + (1, 1))) z ↔ DifferentiableAt ℂ g (z + (1, 1))
    have s : star ((1, 1) : C2) = (1, 1) := by ext <;> simp
    simp only [g1] at d
    --> d : DifferentiableAt ℂ (fun x => g x) z ↔ DifferentiableAt ℂ g (z + (1, 1))
    constructor <;> exact fun ⟨⟨a, b⟩, c⟩ => ⟨⟨by simpa [d] using a, by simpa [s, g1] using b⟩, by simpa [g1] using c⟩
  --> z : C2;  h : z.1.re ∈ Ioc 0.405 (0.405 + 1);  hz : z ∈ Dg
  --> ⊢ RH g 53e-4 z ∧ B (Ξ (src z (g z))) = Ξ (dst z (g z))
  · have k : z ∈ Dg' := ⟨h.1, by lin, hz⟩
    obtain ⟨a, b⟩ := (hf z k).1
    --> P : Pair A B χ a✝ b✝ εa εb
    --> h2 : ∀ z ∈ Bx (-0.406) 0.406 0.938 0.188, ψ z + a✝ (z + ψ z) = ψ (z + (1, 0))
    --> hf : ∀ z ∈ Dg', RH f 53e-4 z ∧ ∀ (e : C2), ‖e‖ ≤ 53e-4 → (sh (src z e + ψ (src z e)) + b✝ (src z e + ψ (src z e)) = dst z e + ψ (dst z e) ↔ e = f z)
    --> a : RD f z;  b : ‖f z‖ ≤ 53e-4
    exact ⟨⟨a.congr isOpen_Dg' g2 k (by simpa [Dg', Dg, ← map_sub] using k), g2 k ▸ b⟩, g2 k ▸ (hB z k _ b).2 rfl⟩
  --> z : C2
  --> ⊢ |(z + (1, 0)).1.im| < 0.1 → ‖(z + (1, 0)).2‖ < 0.1 → RI Ξ (z + (1, 0)) ↔ |z.1.im| < 0.1 → ‖z.2‖ < 0.1 → RI Ξ z
  · suffices RI Ξ (z + (1, 0)) ↔ RI Ξ z by simp [this]
    have s : star ((1, 0) : C2) = (1, 0) := by ext <;> simp
    constructor <;> intro h
    --> h : RI Ξ (z + (1, 0))  ⊢ RI Ξ z
    · simpa [X1] using (RI.of_inv (P.hA' _) (P.hA _) (by simp)).comp (RI.comp (f := (· + (1, 0))) h (.shift s))
    --> h : RI Ξ z  ⊢ RI Ξ (z + (1, 0))
    · simpa only [← X1, neg_add_cancel_right] using (RI.of_inv (P.hA _) (P.hA' _) (by simp)).comp
        (RI.comp (g := Ξ) (z := z + (1, 0)) (by rwa [add_neg_cancel_right]) (.shift (t := -(1, 0)) (by rw [star_neg, s])))
  --> z : C2;  x✝² : z.1.re ∈ Ioc 0 (0 + 1);  x✝¹ : |z.1.im| < 0.1;  x✝ : ‖z.2‖ < 0.1  ⊢ RI Ξ z
  · have k : z ∈ Bx (-0.406) (1 + 0.406) 0.938 0.188 := by lin
    obtain ⟨a, b⟩ := RI.comp (f := fun z => z + ψ z) (P.imm _ (bidisc_add (Bx_bidisc k) (h1 z k).2))
      (.of_le (M := 0.5) (RD.id.add (h1 z k).1) (by norm_num)
      ((tendsto_norm_zero.eventually_le_const (by norm_num)).mono (lip z (by lin))))
    --> P : Pair A B χ a✝ b✝ εa εb
    --> h2 : ∀ z ∈ Bx (-0.406) 0.406 0.938 0.188, ψ z + a✝ (z + ψ z) = ψ (z + (1, 0))
    --> hf : ∀ z ∈ Dg', RH f 53e-4 z ∧ ∀ (e : C2), ‖e‖ ≤ 53e-4 → (sh (src z e + ψ (src z e)) + b✝ (src z e + ψ (src z e)) = dst z e + ψ (dst z e) ↔ e = f z)
    --> a : RD (fun z => χ (z + ψ z)) z;  b : Injective ⇑(fderiv ℂ (fun z => χ (z + ψ z)) z)
    exact ⟨a.congr isOpen_Bx X2 k (by simpa using k),
      (EqOn.eventuallyEq_of_mem X2 (isOpen_Bx.mem_nhds k)).fderiv_eq (𝕜 := ℂ) ▸ b⟩
  --> z : C2;  hz : z ∈ Bx (-0.39) 1.39 0.1 0.1;  w : C2;  hw : w ∈ Bx (-0.39) 1.39 0.1 0.1;  h : Ξ z = Ξ w
  --> ⊢ z = w
  · have k1 := (h1 z (by lin)).2
    --> k1 : ‖ψ z‖ ≤ 14e-4
    have k2 := (h1 w (by lin)).2
    --> k2 : ‖ψ w‖ ≤ 14e-4
    rw [X2 z (by lin), X2 w (by lin)] at h
    --> h : χ (z + ψ z) = χ (w + ψ w)
    replace h := P.inj (bidisc_add (Bx_bidisc (by lin)) k1) (bidisc_add (Bx_bidisc (by lin)) k2) h
    --> h : z + ψ z = w + ψ w
    have := lip z hz (w - z) (by
      --> ⊢ ‖w - z‖ ≤ 3e-3
      rw [show w - z = ψ z - ψ w by linear_combination -h]
      --> ⊢ ‖ψ z - ψ w‖ ≤ 3e-3
      linarith [norm_sub_le_of_le k1 k2])
    --> this : 0.5 * ‖w - z‖ ≤ ‖z + (w - z) + ψ (z + (w - z)) - (z + ψ z)‖
    rw [add_sub_cancel, h, sub_self, norm_zero] at this
    --> this : 0.5 * ‖w - z‖ ≤ 0
    exact (eq_of_norm_sub_le_zero (by linarith)).symm

end Hn.L

end

section -- L.Adapt

set_option maxHeartbeats 400000

/-! From the certificate to a `Pair`: invert `Φ`, and remove the twist of `A` by a projective map. -/

namespace Hn.L
open Set Filter Topology Metric Function

theorem rd_iter {f : C2 → C2} (h : ∀ z, RD f z) (n : ℕ) (z : C2) : RD f^[n] z := by
  induction n generalizing z with
  --> ⊢ RD f^[0] z
  | zero => exact .id
  --> ih : ∀ (z : C2), RD f^[n] z  ⊢ RD f^[n + 1] z
  | succ n ih => exact (ih _).comp (h z)

theorem rd_F (z : C2) : RD F z := by unfold F; /-> ⊢ RD (fun z => (z.2, z.2 ^ 2 + 24 / 25 - z.1)) z -/ rd
theorem rd_Finv (z : C2) : RD Finv z := by unfold Finv; /-> ⊢ RD (fun z => (z.1 ^ 2 + 24 / 25 - z.2, z.1)) z -/ rd

variable {Φ : Normal} {A : C2 → C2} {c w t τ ε r r' R R' : ℝ} {z : C2}

theorem Near.weights (h : Near Φ A c w t ε) : ∃ e₁ e₂ θ : ℝ, 0 < e₁ ∧ 0 < e₂ ∧ 0 ≤ θ ∧ θ < 1 ∧
    (e₁ + 0.7 * e₂ ≤ ε ∧ 1.11 * e₂ ≤ ε) ∧ ∃ κ₁ ≤ θ, ∃ κ₂ ≤ θ,
    (∀ z ∈ bidisc 0 1.6 0.23, ∀ w ∈ bidisc 0 1.6 0.23, ∀ m, ‖(z - w).1‖ ≤ e₁ * m ∧ ‖(z - w).2‖ ≤ e₂ * m →
      ‖(Φ.f z - Φ.f w - (z - w)).1‖ ≤ κ₁ * m * e₁ ∧ ‖(Φ.f z - Φ.f w - (z - w)).2‖ ≤ κ₂ * m * e₂) ∧
    ∀ z ∈ bidisc c 1.25 0.23, ‖(A (Φ.f z) - Φ.f (z.1 + w + t * z.2, z.2)).1‖ ≤ e₁ - κ₁ * e₁ ∧
      ‖(A (Φ.f z) - Φ.f (z.1 + w + t * z.2, z.2)).2‖ ≤ e₂ - κ₂ * e₂ := by
  obtain ⟨e₁, e₂, r₁, r₂, p1, p2, b1, b2, s1, s2, h⟩ := h
  --> e₁ e₂ r₁ r₂ : ℝ;  p1 : 0 < e₁;  p2 : 0 < e₂;  b1 : e₁ + 0.7 * e₂ ≤ ε;  b2 : 1.11 * e₂ ≤ ε
  --> s1 : r₁ + Φ.θ₁₁ * e₁ + Φ.θ₁₂ * e₂ < e₁;  s2 : r₂ + Φ.θ₂₁ * e₁ + Φ.θ₂₂ * e₂ < e₂
  --> h : ∀ z ∈ bidisc c 1.25 0.23, ‖(A (Φ.f z) - Φ.f (z.1 + ↑w + ↑t * z.2, z.2)).1‖ ≤ r₁ ∧ ‖(A (Φ.f z) - Φ.f (z.1 + ↑w + ↑t * z.2, z.2)).2‖ ≤ r₂
  obtain ⟨_, _, _, _⟩ := Φ.nn
  --> left✝² : 0 ≤ Φ.θ₁₁;  left✝¹ : 0 ≤ Φ.θ₁₂;  left✝ : 0 ≤ Φ.θ₂₁;  right✝ : 0 ≤ Φ.θ₂₂
  obtain ⟨n1, n2⟩ := (h (c, 0) (by norm_num [bidisc])).imp (norm_nonneg _).trans (norm_nonneg _).trans
  --> n1 : 0 ≤ r₁;  n2 : 0 ≤ r₂
  refine ⟨e₁, e₂, max ((Φ.θ₁₁ * e₁ + Φ.θ₁₂ * e₂) / e₁) ((Φ.θ₂₁ * e₁ + Φ.θ₂₂ * e₂) / e₂), p1, p2, by positivity,
    max_lt ((div_lt_one p1).2 (by linarith)) ((div_lt_one p2).2 (by linarith)), ⟨b1, b2⟩,
    _, le_max_left .., _, le_max_right .., fun z hz w hw m ⟨a, b⟩ => ?_, fun z hz => ?_⟩
  --> h : ∀ z ∈ bidisc c 1.25 0.23, ‖(A (Φ.f z) - Φ.f (z.1 + ↑w✝ + ↑t * z.2, z.2)).1‖ ≤ r₁ ∧ ‖(A (Φ.f z) - Φ.f (z.1 + ↑w✝ + ↑t * z.2, z.2)).2‖ ≤ r₂
  --> z : C2;  hz : z ∈ bidisc 0 1.6 0.23;  w : C2;  hw : w ∈ bidisc 0 1.6 0.23;  m : ℝ
  --> x✝ : ‖(z - w).1‖ ≤ e₁ * m ∧ ‖(z - w).2‖ ≤ e₂ * m;  a : ‖(z - w).1‖ ≤ e₁ * m;  b : ‖(z - w).2‖ ≤ e₂ * m
  --> ⊢ ‖(Φ.f z - Φ.f w - (z - w)).1‖ ≤ (Φ.θ₁₁ * e₁ + Φ.θ₁₂ * e₂) / e₁ * m * e₁ ∧ ‖(Φ.f z - Φ.f w - (z - w)).2‖ ≤ (Φ.θ₂₁ * e₁ + Φ.θ₂₂ * e₂) / e₂ * m * e₂
  · grw [(Φ.lip z hz w hw).1, (Φ.lip z hz w hw).2]
    --> ⊢ Φ.θ₁₁ * ‖(z - w).1‖ + Φ.θ₁₂ * ‖(z - w).2‖ ≤ … ∧ Φ.θ₂₁ * ‖(z - w).1‖ + Φ.θ₂₂ * ‖(z - w).2‖ ≤ …
    constructor <;> grw [a, b] <;> exact le_of_eq (by field)
  --> z : C2;  hz : z ∈ bidisc c 1.25 0.23
  --> ⊢ … ≤ e₁ - (Φ.θ₁₁ * e₁ + Φ.θ₁₂ * e₂) / e₁ * e₁ ∧ … ≤ e₂ - (Φ.θ₂₁ * e₁ + Φ.θ₂₂ * e₂) / e₂ * e₂
  · rw [div_mul_cancel₀ _ p1.ne', div_mul_cancel₀ _ p2.ne']
    --> ⊢ … ≤ e₁ - (Φ.θ₁₁ * e₁ + Φ.θ₁₂ * e₂) ∧ … ≤ e₂ - (Φ.θ₂₁ * e₁ + Φ.θ₂₂ * e₂)
    constructor <;> linarith [h z hz]

theorem Near.anti (h : Near Φ A c w t ε) (hε : ε ≤ 1) :
    ∃ M > 0, ∀ z ∈ bidisc 0 1.6 0.23, ∀ w ∈ bidisc 0 1.6 0.23, M * ‖z - w‖ ≤ ‖Φ.f z - Φ.f w‖ := by
  obtain ⟨e₁, e₂, θ, p1, p2, -, t1, b, κ₁, k1, κ₂, k2, L, -⟩ := h.weights
  --> e₁ e₂ θ : ℝ;  p1 : 0 < e₁;  p2 : 0 < e₂;  t1 : θ < 1;  b : e₁ + 0.7 * e₂ ≤ ε ∧ 1.11 * e₂ ≤ ε;  κ₁ : ℝ
  --> k1 : κ₁ ≤ θ;  κ₂ : ℝ;  k2 : κ₂ ≤ θ
  --> L : ∀ z ∈ bidisc 0 1.6 0.23, ∀ w ∈ bidisc 0 1.6 0.23, ∀ (m : ℝ), ‖(z - w).1‖ ≤ e₁ * m ∧ ‖(z - w).2‖ ≤ e₂ * m → ‖(Φ.f z - Φ.f w - (z - w)).1‖ ≤ κ₁ * m * e₁ ∧ ‖(Φ.f z - Φ.f w - (z - w)).2‖ ≤ κ₂ * m * e₂
  replace t1 := sub_pos.2 t1
  --> t1 : 0 < 1 - θ
  have b1 : e₁ ≤ 1 := by linarith
  have b2 : e₂ ≤ 1 := by linarith
  refine ⟨(1 - θ) * e₁ * e₂, by positivity, fun z hz w hw => ?_⟩
  --> h : Near Φ A c w✝ t ε;  z : C2;  hz : z ∈ bidisc 0 1.6 0.23;  w : C2;  hw : w ∈ bidisc 0 1.6 0.23
  --> ⊢ (1 - θ) * e₁ * e₂ * ‖z - w‖ ≤ ‖Φ.f z - Φ.f w‖
  replace L := L z hz w hw
  --> L : ∀ (m : ℝ), ‖(z - w).1‖ ≤ e₁ * m ∧ ‖(z - w).2‖ ≤ e₂ * m → ‖(Φ.f z - Φ.f w - (z - w)).1‖ ≤ κ₁ * m * e₁ ∧ ‖(Φ.f z - Φ.f w - (z - w)).2‖ ≤ κ₂ * m * e₂
  generalize z - w = v, Φ.f z - Φ.f w = u at L ⊢
  --> v u : C2
  --> L : ∀ (m : ℝ), ‖v.1‖ ≤ e₁ * m ∧ ‖v.2‖ ≤ e₂ * m → ‖(u - v).1‖ ≤ κ₁ * m * e₁ ∧ ‖(u - v).2‖ ≤ κ₂ * m * e₂
  --> ⊢ (1 - θ) * e₁ * e₂ * ‖v‖ ≤ ‖u‖
  obtain ⟨m, m0, a1, a2, a⟩ : ∃ m ≥ 0, ‖v.1‖ / e₁ ≤ m ∧ ‖v.2‖ / e₂ ≤ m ∧ (m = ‖v.1‖ / e₁ ∨ m = ‖v.2‖ / e₂) :=
    ⟨max (‖v.1‖ / e₁) (‖v.2‖ / e₂), by positivity, le_max_left .., le_max_right .., max_choice ..⟩
  rw [div_le_iff₀' (by positivity)] at a1 a2
  --> a1 : ‖v.1‖ ≤ e₁ * m;  a2 : ‖v.2‖ ≤ e₂ * m
  rw [eq_div_iff p1.ne', eq_div_iff p2.ne'] at a
  --> a : m * e₁ = ‖v.1‖ ∨ m * e₂ = ‖v.2‖
  obtain ⟨c1, c2⟩ := L m ⟨a1, a2⟩
  --> c1 : ‖(u - v).1‖ ≤ κ₁ * m * e₁;  c2 : ‖(u - v).2‖ ≤ κ₂ * m * e₂
  grw [k1, Prod.fst_sub] at c1
  --> c1 : ‖u.1 - v.1‖ ≤ θ * m * e₁
  grw [k2, Prod.snd_sub] at c2
  --> c2 : ‖u.2 - v.2‖ ≤ θ * m * e₂
  grw [show ‖v‖ ≤ 1 * m from max_le (by grw [a1, b1]) (by grw [a2, b2])]
  --> ⊢ (1 - θ) * e₁ * e₂ * (1 * m) ≤ ‖u‖
  rcases a with a | a
  --> a : m * e₁ = ‖v.1‖
  · grw [b2]; /-> ⊢ (1 - θ) * e₁ * 1 * (1 * m) ≤ ‖u‖ -/ linarith [norm_le_insert u.1 v.1, norm_fst_le u]
  --> a : m * e₂ = ‖v.2‖
  · grw [b1]; /-> ⊢ (1 - θ) * 1 * e₂ * (1 * m) ≤ ‖u‖ -/ linarith [norm_le_insert u.2 v.2, norm_snd_le u]

theorem Near.invert (h : Near Φ A c w t ε) (hε : ε ≤ 0.0024) (hA : ∀ z, RD A z) {U : Set C2} (hU : IsOpen U)
    (X Y : C2 → C2) (H : ∀ z ∈ U, RD X z ∧ RD Y z ∧ X z ∈ bidisc c 1.25 0.23 ∧ Y z ∈ bidisc 0 1.59 0.2275 ∧
      ((X z).1 + w + t * (X z).2, (X z).2) = Y z) :
    ∃ e : C2 → C2, ∀ z ∈ U, RD e z ∧ (‖(e z).1‖ + 0.7 * ‖(e z).2‖ ≤ ε ∧ 1.11 * ‖(e z).2‖ ≤ ε) ∧
      A (Φ.f (X z)) = Φ.f (Y z + e z) := by
  obtain ⟨e₁, e₂, θ, p1, p2, t0, t1, b, κ₁, k1, κ₂, k2, L, E⟩ := h.weights
  --> e₁ e₂ θ : ℝ;  p1 : 0 < e₁;  p2 : 0 < e₂;  t0 : 0 ≤ θ;  t1 : θ < 1
  --> b : e₁ + 0.7 * e₂ ≤ ε ∧ 1.11 * e₂ ≤ ε;  κ₁ : ℝ;  k1 : κ₁ ≤ θ;  κ₂ : ℝ;  k2 : κ₂ ≤ θ
  --> L : ∀ z ∈ bidisc 0 1.6 0.23, ∀ w ∈ bidisc 0 1.6 0.23, ∀ (m : ℝ), ‖(z - w).1‖ ≤ e₁ * m ∧ ‖(z - w).2‖ ≤ e₂ * m → ‖(Φ.f z - Φ.f w - (z - w)).1‖ ≤ κ₁ * m * e₁ ∧ ‖(Φ.f z - Φ.f w - (z - w)).2‖ ≤ κ₂ * m * e₂
  --> E : ∀ z ∈ bidisc c 1.25 0.23, ‖(A (Φ.f z) - Φ.f (z.1 + ↑w + ↑t * z.2, z.2)).1‖ ≤ e₁ - κ₁ * e₁ ∧ ‖(A (Φ.f z) - Φ.f (z.1 + ↑w + ↑t * z.2, z.2)).2‖ ≤ e₂ - κ₂ * e₂
  let D (v : C2) : C2 := (e₁ * v.1, e₂ * v.2)
  let J (v : C2) : C2 := (v.1 / e₁, v.2 / e₂)
  have n1 := Complex.ofReal_ne_zero.2 p1.ne'
  --> n1 : ↑e₁ ≠ 0
  have n2 := Complex.ofReal_ne_zero.2 p2.ne'
  --> n2 : ↑e₂ ≠ 0
  have rD (v) : RD D v := by unfold D; /-> ⊢ RD (fun v => (↑e₁ * v.1, ↑e₂ * v.2)) v -/ rd
  have hD {v m} (h : ‖v‖ ≤ m) : ‖(D v).1‖ ≤ e₁ * m ∧ ‖(D v).2‖ ≤ e₂ * m := by
    simpa [D, abs_of_pos, p1, p2] using norm_prod_le_iff.1 h
  have hJ {v : C2} {m} (h : ‖v.1‖ ≤ m * e₁ ∧ ‖v.2‖ ≤ m * e₂) : ‖J v‖ ≤ m := by
    simpa [J, abs_of_pos, p1, p2, div_le_iff₀] using h
  have mem (z) (hz : z ∈ U) {v} (hv : ‖v‖ ≤ 1) : Y z + D v ∈ bidisc 0 1.6 0.23 :=
    bidisc_add (M := ε) (H z hz).2.2.2.1 (max_le (by linarith [hD hv]) (by linarith [hD hv]))
  have L' (z hz) {v v'} (hv : ‖v‖ ≤ 1) (hv' : ‖v'‖ ≤ 1) := L _ (mem z hz hv) _ (mem z hz hv')
  --> L' : ∀ z ∈ U, ∀ {v v' : C2}, ‖v‖ ≤ 1 → ‖v'‖ ≤ 1 → ∀ (m : ℝ), ‖(Y z + D v - (Y z + D v')).1‖ ≤ e₁ * m ∧ ‖(Y z + D v - (Y z + D v')).2‖ ≤ e₂ * m → ‖(Φ.f (Y z + D v) - Φ.f (Y z + D v') - (Y z + D v - (Y z + D v'))).1‖ ≤ κ₁ * m * e₁ ∧ ‖(Φ.f (Y z + D v) - Φ.f (Y z + D v') - (Y z + D v - (Y z + D v'))).2‖ ≤ κ₂ * m * e₂
  simp only [add_sub_add_left_eq_sub, show ∀ v v', D v - D v' = D (v - v') by simp [D, mul_sub]] at L'
  --> L' : ∀ z ∈ U, ∀ {v v' : C2}, ‖v‖ ≤ 1 → ‖v'‖ ≤ 1 → ∀ (m : ℝ), ‖(D (v - v')).1‖ ≤ e₁ * m ∧ ‖(D (v - v')).2‖ ≤ e₂ * m → ‖(Φ.f (Y z + D v) - Φ.f (Y z + D v') - D (v - v')).1‖ ≤ κ₁ * m * e₁ ∧ ‖(Φ.f (Y z + D v) - Φ.f (Y z + D v') - D (v - v')).2‖ ≤ κ₂ * m * e₂
  refine (implicit (M := 1) (fun p => J (A (Φ.f (X p.1)) - Φ.f (Y p.1 + D p.2) + D p.2)) hU zero_le_one t0 t1
    (fun z hz v hv => ?_) fun z hz v v' hv hv' => ?_).elim fun f hf => ⟨fun z => D (f z), fun z hz => ?_⟩
  --> z : C2;  hz : z ∈ U;  v : C2;  hv : ‖v‖ ≤ 1
  --> ⊢ RH (fun p => J (A (Φ.f (X p.1)) - Φ.f (Y p.1 + D p.2) + D p.2)) 1 (z, v)
  · obtain ⟨a1, a2, a3, -, a4⟩ := H z hz
    --> a1 : RD X z;  a2 : RD Y z;  a3 : X z ∈ bidisc c 1.25 0.23
    --> a4 : ((X z).1 + ↑w + ↑t * (X z).2, (X z).2) = Y z
    have d : RD (fun p : C2 × C2 => D p.2) (z, v) := RD.id.snd.then (rD _)
    refine ⟨RD.then ((((RD.id.fst.then (by exact a1)).then (Φ.rd _)).then (hA _)).sub
      (((RD.id.fst.then (by exact a2)).add d).then (Φ.rd _)) |>.add d) (by unfold J; rd), hJ ?_⟩
    --> ⊢ ‖(A (Φ.f (X (z, v).1)) - Φ.f (Y (z, v).1 + D (z, v).2) + D (z, v).2).1‖ ≤ 1 * e₁ ∧ ‖(A (Φ.f (X (z, v).1)) - Φ.f (Y (z, v).1 + D (z, v).2) + D (z, v).2).2‖ ≤ 1 * e₂
    have a := a4 ▸ E _ a3
    --> a : ‖(A (Φ.f (X z)) - Φ.f (Y z)).1‖ ≤ e₁ - κ₁ * e₁ ∧ ‖(A (Φ.f (X z)) - Φ.f (Y z)).2‖ ≤ e₂ - κ₂ * e₂
    have b := L' z hz hv (v' := 0) (by simp) 1 (hD (by simpa))
    --> b : ‖(Φ.f (Y z + D v) - Φ.f (Y z + D 0) - D (v - 0)).1‖ ≤ κ₁ * 1 * e₁ ∧ ‖(Φ.f (Y z + D v) - Φ.f (Y z + D 0) - D (v - 0)).2‖ ≤ κ₂ * 1 * e₂
    rw [show D 0 = 0 by simp [D], add_zero, sub_zero] at b
    --> b : ‖(Φ.f (Y z + D v) - Φ.f (Y z) - D v).1‖ ≤ κ₁ * 1 * e₁ ∧ ‖(Φ.f (Y z + D v) - Φ.f (Y z) - D v).2‖ ≤ κ₂ * 1 * e₂
    rw [sub_add, ← sub_sub_sub_cancel_right _ _ (Φ.f (Y z)), sub_right_comm _ (D v)]
    --> ⊢ ‖(A (Φ.f (X (z, v).1)) - Φ.f (Y z) - (Φ.f (Y (z, v).1 + D (z, v).2) - Φ.f (Y z) - D v)).1‖ ≤ 1 * e₁ ∧ ‖(A (Φ.f (X (z, v).1)) - Φ.f (Y z) - (Φ.f (Y (z, v).1 + D (z, v).2) - Φ.f (Y z) - D v)).2‖ ≤ 1 * e₂
    exact ⟨(norm_sub_le_of_le a.1 b.1).trans (by simp), (norm_sub_le_of_le a.2 b.2).trans (by simp)⟩
  --> z : C2;  hz : z ∈ U;  v v' : C2;  hv : ‖v‖ ≤ 1;  hv' : ‖v'‖ ≤ 1
  --> ⊢ ‖J (A (Φ.f (X (z, v).1)) - Φ.f (Y (z, v).1 + D (z, v).2) + D (z, v).2) - J (A (Φ.f (X (z, v').1)) - Φ.f (Y (z, v').1 + D (z, v').2) + D (z, v').2)‖ ≤ θ * ‖v - v'‖
  · have a := L' z hz hv' hv _ (hD (norm_sub_rev ..).le)
    --> a : ‖(Φ.f (Y z + D v') - Φ.f (Y z + D v) - D (v' - v)).1‖ ≤ κ₁ * ‖v - v'‖ * e₁ ∧ ‖(Φ.f (Y z + D v') - Φ.f (Y z + D v) - D (v' - v)).2‖ ≤ κ₂ * ‖v - v'‖ * e₂
    grw [k1, k2] at a
    --> a : … ≤ θ * ‖v - v'‖ * e₁ ∧ … ≤ θ * ‖v - v'‖ * e₂
    refine le_trans (le_of_eq (congrArg _ ?_)) (hJ a)
    --> ⊢ … = J (Φ.f (Y z + D v') - Φ.f (Y z + D v) - D (v' - v))
    ext <;> simp [J, D] <;> ring
  --> f : C2 → C2
  --> hf : ∀ z ∈ U, RH f 1 z ∧ J (A (Φ.f (X (z, f z).1)) - Φ.f (Y (z, f z).1 + D (z, f z).2) + D (z, f z).2) = f z ∧ ∀ (e : C2), ‖e‖ ≤ 1 → J (A (Φ.f (X (z, e).1)) - Φ.f (Y (z, e).1 + D (z, e).2) + D (z, e).2) = e → e = f z
  --> z : C2;  hz : z ∈ U
  --> ⊢ RD (fun z => D (f z)) z ∧ (‖((fun z => D (f z)) z).1‖ + 0.7 * ‖((fun z => D (f z)) z).2‖ ≤ ε ∧ 1.11 * ‖((fun z => D (f z)) z).2‖ ≤ ε) ∧ A (Φ.f (X z)) = Φ.f (Y z + (fun z => D (f z)) z)
  · obtain ⟨a, e, -⟩ := hf z hz
    --> a : RH f 1 z;  e : J (A (Φ.f (X (z, f z).1)) - Φ.f (Y (z, f z).1 + D (z, f z).2) + D (z, f z).2) = f z
    refine ⟨a.1.then (rD _), by constructor <;> linarith [hD a.2], ?_⟩
    --> ⊢ A (Φ.f (X z)) = Φ.f (Y z + (fun z => D (f z)) z)
    simpa [J, D, Prod.ext_iff, add_div, n1, n2, sub_eq_zero] using e

noncomputable def Pr (τ : ℝ) (z : C2) : C2 := ((z.1 - (0.5 : ℝ)) / (1 - τ * z.2), z.2 / (1 - τ * z.2))
noncomputable def Pr' (τ : ℝ) (z : C2) : C2 := (z.1 / (1 + τ * z.2) + (0.5 : ℝ), z.2 / (1 + τ * z.2))

theorem rd_Pr (h : 1 - τ * z.2 ≠ 0) : RD (Pr τ) z := by unfold Pr; generalize (0.5 : ℝ) = a; /-> a : ℝ  ⊢ RD (fun z => ((z.1 - ↑a) / (1 - ↑τ * z.2), z.2 / (1 - ↑τ * z.2))) z -/ rd
theorem rd_Pr' (h : 1 + τ * z.2 ≠ 0) : RD (Pr' τ) z := by unfold Pr'; generalize (0.5 : ℝ) = a; /-> a : ℝ  ⊢ RD (fun z => (z.1 / (1 + ↑τ * z.2) + ↑a, z.2 / (1 + ↑τ * z.2))) z -/ rd
theorem Pr_den (h : 1 - τ * z.2 ≠ 0) : 1 + τ * (Pr τ z).2 = (1 - τ * z.2)⁻¹ := by simp only [Pr]; /-> ⊢ 1 + ↑τ * (z.2 / (1 - ↑τ * z.2)) = (1 - ↑τ * z.2)⁻¹ -/ field
theorem Pr'_Pr (h : 1 - τ * z.2 ≠ 0) : Pr' τ (Pr τ z) = z := by rw [Pr', Pr_den h]; /-> ⊢ ((Pr τ z).1 / (1 - ↑τ * z.2)⁻¹ + ↑0.5, (Pr τ z).2 / (1 - ↑τ * z.2)⁻¹) = z -/ simp [Pr, h]
theorem Pr_Pr' (h : 1 + τ * z.2 ≠ 0) : Pr τ (Pr' τ z) = z := by
  rw [Pr, show 1 - τ * (Pr' τ z).2 = (1 + τ * z.2)⁻¹ by simp only [Pr']; field]; /-> ⊢ (((Pr' τ z).1 - ↑0.5) / (1 + ↑τ * z.2)⁻¹, (Pr' τ z).2 / (1 + ↑τ * z.2)⁻¹) = z -/ simp [Pr', h]

section
variable (hτ : ‖(τ : ℂ)‖ ≤ 1 / 2)
include hτ

theorem den_ge (h : ‖z.2‖ ≤ r') : 1 - 1 / 2 * r' ≤ ‖1 - τ * z.2‖ := by
  grw [← norm_sub_norm_le, norm_one, norm_mul_le_of_le hτ h]

theorem den_ne (h : ‖z.2‖ ≤ r') (hr : r' < 2 := by norm_num) : 1 - τ * z.2 ≠ 0 :=
  norm_pos_iff.1 (by linarith [den_ge hτ h])

theorem Pr_le {s : ℂ} (h : ‖z.1 - (0.5 : ℝ) - s‖ ≤ r ∧ ‖z.2‖ ≤ r') (hs : ‖s‖ ≤ c)
    (H : 0 < 1 - 1 / 2 * r' ∧ (r + c * (1 / 2 * r')) / (1 - 1 / 2 * r') ≤ R ∧ r' / (1 - 1 / 2 * r') ≤ R' := by norm_num) :
    ‖(Pr τ z).1 - s‖ ≤ R ∧ ‖(Pr τ z).2‖ ≤ R' := by
  have key {x : ℂ} {a} (ha : ‖x‖ ≤ a) := (norm_div ..).trans_le (div_le_div₀ ((norm_nonneg _).trans ha) ha H.1 (den_ge hτ h.2))
  --> key : ∀ {x : ℂ} {a : ℝ}, ‖x‖ ≤ a → ‖x / (1 - ↑τ * z.2)‖ ≤ a / (1 - 1 / 2 * r')
  refine ⟨le_trans (le_of_eq (congrArg _ ?_))
    ((key (norm_add_le_of_le h.1 (norm_mul_le_of_le hs (norm_mul_le_of_le hτ h.2)))).trans H.2.1), (key h.2).trans H.2.2⟩
  --> ⊢ (Pr τ z).1 - s = (z.1 - ↑0.5 - s + s * (↑τ * z.2)) / (1 - ↑τ * z.2)
  rw [Pr, div_sub' (den_ne hτ h.2 (by linarith))]
  --> ⊢ (z.1 - ↑0.5 - (1 - ↑τ * z.2) * s) / (1 - ↑τ * z.2) = (z.1 - ↑0.5 - s + s * (↑τ * z.2)) / (1 - ↑τ * z.2)
  ring

theorem Pr_mem (h : z ∈ bidisc 0.5 r r') (R R' : ℝ)
    (H : 0 < 1 - 1 / 2 * r' ∧ r / (1 - 1 / 2 * r') ≤ R ∧ r' / (1 - 1 / 2 * r') ≤ R' := by norm_num) : Pr τ z ∈ bidisc 0 R R' :=
  Pr_le hτ (c := 0) (r := r) ⟨by simpa using h.1, h.2⟩ (by simp) (by simpa using H)

theorem Pr_err {e : C2} (h : z ∈ bidisc 0.5 1.4 0.204) (hε : ε ≤ 0.0024) (he : ‖e.1‖ + 0.7 * ‖e.2‖ ≤ ε ∧ 1.11 * ‖e.2‖ ≤ ε) :
    1 + τ * (Pr τ z + e).2 ≠ 0 ∧ ‖Pr' τ (Pr τ z + e) - z‖ ≤ 1.104 * ε := by
  have n := den_ne hτ h.2
  --> n : 1 - ↑τ * z.2 ≠ 0
  have a : ‖1 - τ * z.2‖ ≤ 1.102 := (norm_sub_le_of_le norm_one.le (norm_mul_le_of_le hτ h.2)).trans (by norm_num)
  simp only [Pr', Prod.snd_add, Prod.fst_add, mul_add, ← add_assoc, Pr_den n]
  --> ⊢ (1 - ↑τ * z.2)⁻¹ + ↑τ * e.2 ≠ 0 ∧ ‖(((Pr τ z).1 + e.1) / ((1 - ↑τ * z.2)⁻¹ + ↑τ * e.2) + ↑0.5, ((Pr τ z).2 + e.2) / ((1 - ↑τ * z.2)⁻¹ + ↑τ * e.2)) - z‖ ≤ 1.104 * ε
  simp only [Pr]
  --> ⊢ (1 - ↑τ * z.2)⁻¹ + ↑τ * e.2 ≠ 0 ∧ ‖(((z.1 - ↑0.5) / (1 - ↑τ * z.2) + e.1) / ((1 - ↑τ * z.2)⁻¹ + ↑τ * e.2) + ↑0.5, (z.2 / (1 - ↑τ * z.2) + e.2) / ((1 - ↑τ * z.2)⁻¹ + ↑τ * e.2)) - z‖ ≤ 1.104 * ε
  generalize hD : 1 - τ * z.2 = D at *
  --> D : ℂ;  hD : 1 - ↑τ * z.2 = D;  n : D ≠ 0;  a : ‖D‖ ≤ 1.102
  --> ⊢ D⁻¹ + ↑τ * e.2 ≠ 0 ∧ ‖(((z.1 - ↑0.5) / D + e.1) / (D⁻¹ + ↑τ * e.2) + ↑0.5, (z.2 / D + e.2) / (D⁻¹ + ↑τ * e.2)) - z‖ ≤ 1.104 * ε
  have b : 0.9985 ≤ ‖1 + D * τ * e.2‖ := by
    grw [← norm_sub_le_norm_add, norm_one, norm_mul, norm_mul, a, hτ]; /-> ⊢ 0.9985 ≤ 1 - 1.102 * (1 / 2) * ‖e.2‖ -/ linarith
  have n' : 1 + D * τ * e.2 ≠ 0 := norm_pos_iff.1 (by linarith)
  rw [show D⁻¹ + τ * e.2 = (1 + D * τ * e.2) / D by field]
  --> ⊢ (1 + D * ↑τ * e.2) / D ≠ 0 ∧ ‖(((z.1 - ↑0.5) / D + e.1) / ((1 + D * ↑τ * e.2) / D) + ↑0.5, (z.2 / D + e.2) / ((1 + D * ↑τ * e.2) / D)) - z‖ ≤ 1.104 * ε
  refine ⟨div_ne_zero n' n, le_trans (b := ‖(D / (1 + D * τ * e.2)) • (e.1 - τ * (z.1 - (0.5 : ℝ)) * e.2, D * e.2)‖)
    (le_of_eq (congrArg _ ?_)) ?_⟩
  --> ⊢ … = (D / (1 + D * ↑τ * e.2)) • (e.1 - ↑τ * (z.1 - ↑0.5) * e.2, D * e.2)
  · generalize hE : 1 + D * τ * e.2 = E at n'
    --> E : ℂ;  hE : 1 + D * ↑τ * e.2 = E;  n' : E ≠ 0
    --> ⊢ (((z.1 - ↑0.5) / D + e.1) / (E / D) + ↑0.5, (z.2 / D + e.2) / (E / D)) - z = (D / E) • …
    ext <;> simp only [Prod.fst_sub, Prod.snd_sub, Prod.smul_mk, smul_eq_mul] <;> field_simp <;> subst hD hE <;> ring
  --> ⊢ ‖(D / (1 + D * ↑τ * e.2)) • (e.1 - ↑τ * (z.1 - ↑0.5) * e.2, D * e.2)‖ ≤ 1.104 * ε
  rw [norm_smul]
  --> ⊢ ‖D / (1 + D * ↑τ * e.2)‖ * ‖(e.1 - ↑τ * (z.1 - ↑0.5) * e.2, D * e.2)‖ ≤ 1.104 * ε
  gcongr
  --> ⊢ ‖D / (1 + D * ↑τ * e.2)‖ ≤ 1.104
  · grw [norm_div, a, ← b]; /-> ⊢ 1.102 / 0.9985 ≤ 1.104 -/ norm_num
  --> ⊢ ‖(e.1 - ↑τ * (z.1 - ↑0.5) * e.2, D * e.2)‖ ≤ ε
  refine max_le ?_ ?_
  --> ⊢ ‖(e.1 - ↑τ * (z.1 - ↑0.5) * e.2, D * e.2).1‖ ≤ ε
  · exact (norm_sub_le_of_le le_rfl (norm_mul_le_of_le (norm_mul_le_of_le hτ h.1) le_rfl)).trans (by linarith)
  --> ⊢ ‖(e.1 - ↑τ * (z.1 - ↑0.5) * e.2, D * e.2).2‖ ≤ ε
  · exact (norm_mul_le_of_le a le_rfl).trans (by linarith [norm_nonneg e.2])

theorem Near.chart (h : Near Φ A c w (t + w * τ) ε) (hc : |c| ≤ 13 / 32) (hε : ε ≤ 0.0024) (hA : ∀ z, RD A z)
    (S : C2 → C2) (hS : ∀ z, S z = (z.1 + w + t * z.2, z.2)) : ∃ a : C2 → C2,
    ∀ z : C2, ‖z.1 - (0.5 : ℝ) - c‖ < 1.081 ∧ ‖(S z).1 - (0.5 : ℝ)‖ < 1.4 ∧ ‖z.2‖ < 0.204 →
      RH a (1.104 * ε) z ∧ A (Φ.f (Pr τ z)) = Φ.f (Pr τ (S z + a z)) := by
  have cS : Continuous S := by rw [funext hS]; /-> ⊢ Continuous fun x => (x.1 + ↑w + ↑t * x.2, x.2) -/ fun_prop
  have rS (z) : RD S z := by rw [funext hS]; /-> ⊢ RD (fun x => (x.1 + ↑w + ↑t * x.2, x.2)) z -/ rd
  let U := {z : C2 | ‖z.1 - (0.5 : ℝ) - c‖ < 1.081 ∧ ‖(S z).1 - (0.5 : ℝ)‖ < 1.4 ∧ ‖z.2‖ < 0.204}
  have m {z} (hz : z ∈ U) : S z ∈ bidisc 0.5 1.4 0.204 := ⟨hz.2.1.le, hS z ▸ hz.2.2.le⟩
  have rY {z} (hz : z ∈ U) := (rS z).then (rd_Pr (den_ne hτ (m hz).2))
  --> rY : ∀ {z : C2}, z ∈ U → RD (fun z => Pr τ (S z)) z
  obtain ⟨e, he⟩ := h.invert hε hA (U := U) (by refine .and ?_ (.and ?_ ?_) <;> exact isOpen_lt (by fun_prop) (by fun_prop))
    (Pr τ) (fun z => Pr τ (S z)) fun z hz => by
      --> z : C2;  hz : z ∈ U
      --> ⊢ RD (Pr τ) z ∧ RD (fun z => Pr τ (S z)) z ∧ Pr τ z ∈ bidisc c 1.25 0.23 ∧ Pr τ (S z) ∈ bidisc 0 1.59 0.2275 ∧ ((Pr τ z).1 + ↑w + ↑(t + w * τ) * (Pr τ z).2, (Pr τ z).2) = Pr τ (S z)
      have n := den_ne hτ hz.2.2.le
      --> n : 1 - ↑τ * z.2 ≠ 0
      refine ⟨rd_Pr n, rY hz, Pr_le hτ (c := 13 / 32) ⟨hz.1.le, hz.2.2.le⟩ (by simpa), Pr_mem hτ (m hz) _ _, ?_⟩
      --> ⊢ ((Pr τ z).1 + ↑w + ↑(t + w * τ) * (Pr τ z).2, (Pr τ z).2) = Pr τ (S z)
      simp only [hS, Pr, Prod.mk.injEq, and_true, eq_div_iff n, add_mul, mul_assoc, div_mul_cancel₀ _ n]
      --> ⊢ z.1 - ↑0.5 + ↑w * (1 - ↑τ * z.2) + ↑(t + w * τ) * z.2 = z.1 + ↑w + ↑t * z.2 - ↑0.5
      push_cast; /-> ⊢ z.1 - 0.5 + ↑w * (1 - ↑τ * z.2) + (↑t + ↑w * ↑τ) * z.2 = z.1 + ↑w + ↑t * z.2 - 0.5 -/ ring
  --> e : C2 → C2
  --> he : ∀ z ∈ U, RD e z ∧ (‖(e z).1‖ + 0.7 * ‖(e z).2‖ ≤ ε ∧ 1.11 * ‖(e z).2‖ ≤ ε) ∧ A (Φ.f (Pr τ z)) = Φ.f (Pr τ (S z) + e z)
  refine ⟨fun z => Pr' τ (Pr τ (S z) + e z) - S z, fun z hz => ?_⟩
  --> z : C2;  hz : ‖z.1 - ↑0.5 - ↑c‖ < 1.081 ∧ ‖(S z).1 - ↑0.5‖ < 1.4 ∧ ‖z.2‖ < 0.204
  --> ⊢ RH (fun z => Pr' τ (Pr τ (S z) + e z) - S z) (1.104 * ε) z ∧ A (Φ.f (Pr τ z)) = Φ.f (Pr τ (S z + (fun z => Pr' τ (Pr τ (S z) + e z) - S z) z))
  obtain ⟨a, b, c⟩ := he z hz
  --> h : Near Φ A c✝ w (t + w * τ) ε;  hc : |c✝| ≤ 13 / 32
  --> hz : ‖z.1 - ↑0.5 - ↑c✝‖ < 1.081 ∧ ‖(S z).1 - ↑0.5‖ < 1.4 ∧ ‖z.2‖ < 0.204;  a : RD e z
  --> b : ‖(e z).1‖ + 0.7 * ‖(e z).2‖ ≤ ε ∧ 1.11 * ‖(e z).2‖ ≤ ε
  --> c : A (Φ.f (Pr τ z)) = Φ.f (Pr τ (S z) + e z)
  obtain ⟨n, d⟩ := Pr_err hτ (m hz) hε b
  --> n : 1 + ↑τ * (Pr τ (S z) + e z).2 ≠ 0;  d : ‖Pr' τ (Pr τ (S z) + e z) - S z‖ ≤ 1.104 * ε
  exact ⟨⟨(((rY hz).add a).then (rd_Pr' n)).sub (rS z), d⟩, by rw [add_sub_cancel, Pr_Pr' n, c]⟩
end

theorem Cert.glued {N O} (C : Cert N O) : ∃ Ξ ψ f, Glued F^[C.q] F^[C.q'] (fun z => C.φ.f (C.Φ.f (Pr C.τ z))) Ξ ψ f := by
  obtain ⟨φ, Φ, q, q', τ, εA, εB, _, _, _, _, hτ, hε, A, B, _, _, _⟩ := C
  --> φ : Chart;  Φ : Normal;  q q' : ℕ;  τ εA εB WA✝ wA✝ WB✝ wB✝ : ℝ;  hτ : 0 ≤ τ ∧ τ ≤ 1 / 2
  --> hε : εA ≤ 41e-5 ∧ 4.33 * εA + εB ≤ 239e-5;  A : Near Φ (φ.map q) (-13 / 32) 1 τ εA
  --> B : Near Φ (φ.map q') (13 / 32) gm (1 + gm * τ) εB;  towerA✝ : Tower φ Φ N O q (-0.84) (-0.16) WA✝ wA✝
  --> towerB✝ : Tower φ Φ N O q' (-0.22) 0.84 WB✝ wB✝
  --> meets✝ : ∀ (m : ℝ → R2), ContinuousOn m (Icc (-0.8) 0.8) → (∀ s ∈ Icc (-0.8) 0.8, ‖m s - (s, 0)‖ ≤ 3e-2) → ∃ s ∈ Icc (-0.8) 0.8, ∃ y ∈ N, φ.f (Φ.f (cx (m s))) = cx y
  --> ⊢ (long)
  dsimp only
  --> ⊢ ∃ Ξ ψ f, Glued F^[q] F^[q'] (fun z => φ.f (Φ.f (Pr τ z))) Ξ ψ f
  replace hτ : ‖(τ : ℂ)‖ ≤ 1 / 2 := (Complex.norm_of_nonneg hτ.1).trans_le hτ.2
  have pos {A c w t ε} (h : Near Φ A c w t ε) : 0 < ε := by obtain ⟨_, _, _, _, _, _, _, -⟩ := h; /-> left✝² : 0 < w✝³;  left✝¹ : 0 < w✝²;  left✝ : w✝³ + 0.7 * w✝² ≤ ε -/ linarith
  have := pos A; have := pos B
  --> this✝ : 0 < εA;  this : 0 < εB
  have r (n z) : RD (φ.map n) z := ((φ.rd z).then (rd_iter rd_F n _)).then (φ.inv_rd _)
  obtain ⟨a, ha⟩ := Near.chart hτ (t := 0) (w := 1) (by rwa [zero_add, one_mul]) (by norm_num) (by linarith) (r q)
    (· + (1, 0)) (by simp)
  --> a : C2 → C2
  --> ha : ∀ (z : C2), ‖z.1 - ↑0.5 - ↑(-13 / 32)‖ < 1.081 ∧ ‖(z + (1, 0)).1 - ↑0.5‖ < 1.4 ∧ ‖z.2‖ < 0.204 → RH a (1.104 * εA) z ∧ φ.map q (Φ.f (Pr τ z)) = Φ.f (Pr τ (z + (1, 0) + a z))
  obtain ⟨b, hb⟩ := B.chart hτ (by norm_num) (by linarith) (r q') sh (by simp [sh])
  --> b : C2 → C2
  --> hb : ∀ (z : C2), ‖z.1 - ↑0.5 - ↑(13 / 32)‖ < 1.081 ∧ ‖(sh z).1 - ↑0.5‖ < 1.4 ∧ ‖z.2‖ < 0.204 → RH b (1.104 * εB) z ∧ φ.map q' (Φ.f (Pr τ z)) = Φ.f (Pr τ (sh z + b z))
  obtain ⟨M, M0, hM⟩ := A.anti (by linarith)
  --> M : ℝ;  M0 : M > 0
  --> hM : ∀ z ∈ bidisc 0 1.6 0.23, ∀ w ∈ bidisc 0 1.6 0.23, M * ‖z - w‖ ≤ ‖Φ.f z - Φ.f w‖
  have tri {z v : C2} {r : ℝ} (hv : ‖v‖ ≤ 0.016) (c : ℂ) (h : ‖z.1 - (0.5 : ℝ) - c‖ ≤ r) :
      ‖(z + v).1 - (0.5 : ℝ) - c‖ ≤ r + 0.016 :=
    le_trans (le_of_eq (congrArg _ (by rw [Prod.fst_add]; ring))) (norm_add_le_of_le h ((norm_fst_le v).trans hv))
  have tri2 {z v : C2} (hv : ‖v‖ ≤ 0.016) (h : ‖z.2‖ < 0.188) : ‖(z + v).2‖ < 0.204 :=
    (norm_add_le ..).trans_lt (by linarith [norm_snd_le v])
  refine Pair.glue (A := ⟨F^[q], Finv^[q], LeftInverse.iterate Finv_F q, LeftInverse.iterate F_Finv q⟩)
    (a := a) (b := b) (εa := 1.104 * εA) (εb := 1.104 * εB) ⟨by and_intros <;> linarith, rd_iter rd_F q, rd_iter rd_Finv q,
    Function.Commute.iterate_iterate_self F q' q, fun z hz w hw h => ?_, fun z hz => ?_, fun z hz v hv => ?_, fun z hz v hv => ?_⟩
  --> z : C2;  hz : z ∈ bidisc 0.5 1.43 0.205;  w : C2;  hw : w ∈ bidisc 0.5 1.43 0.205
  --> h : φ.f (Φ.f (Pr τ z)) = φ.f (Φ.f (Pr τ w))  ⊢ z = w
  · have := hM _ (Pr_mem hτ hz _ _) _ (Pr_mem hτ hw _ _)
    --> this : M * ‖Pr τ z - Pr τ w‖ ≤ ‖Φ.f (Pr τ z) - Φ.f (Pr τ w)‖
    rw [LeftInverse.injective φ.inv_f h, sub_self, norm_zero] at this
    --> this : M * ‖Pr τ z - Pr τ w‖ ≤ 0
    rw [← Pr'_Pr (den_ne hτ hz.2), eq_of_norm_sub_le_zero (nonpos_of_mul_nonpos_right this M0), Pr'_Pr (den_ne hτ hw.2)]
  --> z : C2;  hz : z ∈ bidisc 0.5 1.4 0.204  ⊢ RI (fun z => φ.f (Φ.f (Pr τ z))) z
  · have n := den_ne hτ hz.2
    --> n : 1 - ↑τ * z.2 ≠ 0
    refine (RI.of_inv (φ.rd _) (φ.inv_rd _) (.of_forall φ.inv_f)).comp <| (RI.of_le (Φ.rd _) M0 ?_).comp <|
      .of_inv (rd_Pr n) (rd_Pr' (Pr_den n ▸ inv_ne_zero n))
      ((ContinuousAt.eventually_ne (g := fun z : C2 => 1 - τ * z.2) (by fun_prop) n).mono fun _ => Pr'_Pr)
    --> ⊢ ∀ᶠ (v : C2) in 𝓝 0, M * ‖v‖ ≤ ‖Φ.f (Pr τ z + v) - Φ.f (Pr τ z)‖
    filter_upwards [tendsto_norm_zero.eventually_le_const (u := 0.002) (by norm_num)] with v hv
    --> v : C2;  hv : ‖v‖ ≤ 2e-3
    simpa using hM _ (bidisc_add (Pr_mem hτ hz 1.59 0.2275) hv) _ (Pr_mem hτ hz _ _)
  --> z : ℂ × ℂ;  hz : z ∈ Bx (-0.406) 0.406 0.938 0.188;  v : C2;  hv : ‖v‖ ≤ 16e-3
  --> ⊢ RH a (1.104 * εA) (z + v) ∧ { toFun := F^[q], invFun := Finv^[q], left_inv := ⋯, right_inv := ⋯ } (φ.f (Φ.f (Pr τ (z + v)))) = φ.f (Φ.f (Pr τ (z + v + (1, 0) + a (z + v))))
  · obtain ⟨h1, h2⟩ := ha (z + v) ⟨(tri hv _ (norm_le_of_parts (r := 1.064) 0.5013 0.938 (by lin))).trans_lt (by norm_num),
      lt_of_le_of_lt (le_trans (by simp [add_sub_right_comm _ (1 : ℂ)])
        (tri hv (-1) (norm_le_of_parts (r := 1.31) (s := z.1 - _ - _) 0.906 0.938 (by lin)))) (by norm_num), tri2 hv hz.2.2.2⟩
    --> h1 : RH a (1.104 * εA) (z + v)
    --> h2 : φ.map q (Φ.f (Pr τ (z + v))) = Φ.f (Pr τ (z + v + (1, 0) + a (z + v)))
    exact ⟨h1, h2 ▸ (φ.f_inv _).symm⟩
  --> z : ℂ × ℂ;  hz : z ∈ Bx 0.405 1.406 0.938 0.188;  v : C2;  hv : ‖v‖ ≤ 16e-3
  --> ⊢ RH b (1.104 * εB) (z + v) ∧ F^[q'] (φ.f (Φ.f (Pr τ (z + v)))) = φ.f (Φ.f (Pr τ (sh (z + v) + b (z + v)))) ∧ sh (z + v) ∈ bidisc 0.5 1.4 0.204
  · have := gm_gt; have := gm_lt
    --> this✝ : -0.6180339887499 < gm;  this : gm < -0.61803398874989
    have k := tri2 hv hz.2.2.2
    --> k : ‖(z + v).2‖ < 0.204
    have k' : ‖(sh (z + v)).1 - (0.5 : ℝ)‖ < 1.4 := lt_of_le_of_lt (le_trans (le_of_eq (congrArg _ (by simp only [sh]; /-> ⊢ (z + v).1 + ↑gm + (z + v).2 - ↑0.5 = (z + v).1 - ↑0.5 - -↑gm + (z + v).2 -/ ring)))
      (norm_add_le_of_le (tri hv (-gm) (norm_le_of_parts (r := 1.179) (s := z.1 - _ - _) 0.7131 0.938 (by lin))) k.le)) (by norm_num)
    obtain ⟨h1, h2⟩ := hb (z + v) ⟨(tri hv _ (norm_le_of_parts (r := 1.064) 0.5013 0.938 (by lin))).trans_lt (by norm_num), k', k⟩
    --> h1 : RH b (1.104 * εB) (z + v)
    --> h2 : φ.map q' (Φ.f (Pr τ (z + v))) = Φ.f (Pr τ (sh (z + v) + b (z + v)))
    exact ⟨h1, h2 ▸ (φ.f_inv _).symm, k'.le, k.le⟩

end Hn.L

end

section -- L.Flux

set_option maxHeartbeats 400000

/-! Line integrals and actions: a closed curve and its image cannot bound an annulus. -/

namespace Hn.L
open Set Filter Topology Function intervalIntegral

theorem act_add {R : Type*} [Field R] (m n : ℕ) (z : R × R) : act (m + n) z = act m z + act n (F^[m] z) := by
  simp only [act, Finset.sum_range_add, ← iterate_add_apply, add_comm _ m]

theorem contDiff_iter (n : ℕ) : ContDiff ℝ 1 (F^[n] : R2 → R2) := by
  induction n with
  --> ⊢ ContDiff ℝ 1 F^[0]
  | zero => exact contDiff_id
  --> ih : ContDiff ℝ 1 F^[n]  ⊢ ContDiff ℝ 1 F^[n + 1]
  | succ n ih => exact ih.comp (f := F) (by unfold F; /-> ⊢ ContDiff ℝ 1 fun z => (z.2, z.2 ^ 2 + 24 / 25 - z.1) -/ fun_prop)

noncomputable def li (k : ℝ → R2) (a b : ℝ) : ℝ := ∫ s in a..b, om (k s) (deriv k s) / 2

theorem hd_fst {𝕜 : Type*} [NontriviallyNormedField 𝕜] {k : 𝕜 → 𝕜 × 𝕜} {v s} (h : HasDerivAt k v s) :
    HasDerivAt (fun s => (k s).1) v.1 s := by simpa using h.hasFDerivAt.fst.hasDerivAt
theorem hd_snd {𝕜 : Type*} [NontriviallyNormedField 𝕜] {k : 𝕜 → 𝕜 × 𝕜} {v s} (h : HasDerivAt k v s) :
    HasDerivAt (fun s => (k s).2) v.2 s := by simpa using h.hasFDerivAt.snd.hasDerivAt

variable {k : ℝ → R2}

theorem li_shift (k : ℝ → R2) (a b c : ℝ) : li (fun s => k (s + c)) a b = li k (a + c) (b + c) := by
  simp only [li, deriv_comp_add_const, ← integral_comp_add_right]

theorem li_int (hk : ContDiff ℝ 1 k) (a b : ℝ) :
    IntervalIntegrable (fun s => om (k s) (deriv k s) / 2) MeasureTheory.volume a b := by
  have := hk.continuous; have := hk.continuous_deriv_one
  --> this✝ : Continuous k;  this : Continuous (deriv k)
  exact Continuous.intervalIntegrable (by unfold om; fun_prop) _ _

theorem li_add (hk : ContDiff ℝ 1 k) (a b c : ℝ) : li k a b + li k b c = li k a c :=
  integral_add_adjacent_intervals (li_int hk _ _) (li_int hk _ _)

theorem li_F (hk : ContDiff ℝ 1 k) (n : ℕ) (a b : ℝ) :
    li (fun s => F^[n] (k s)) a b - li k a b = act n (k b) - act n (k a) := by
  have one {k} (hk : ContDiff ℝ 1 k) : li (F^[1] ∘ k) a b - li k a b = act 1 (k b) - act 1 (k a) := by
    have i1 := li_int ((contDiff_iter 1).comp hk) a b
    --> i1 : IntervalIntegrable (fun s => om ((F^[1] ∘ k) s) (deriv (F^[1] ∘ k) s) / 2) MeasureTheory.volume a b
    rw [li, li, ← integral_sub i1 (li_int hk _ _)]
    --> ⊢ ∫ (x : ℝ) in a..b, om ((F^[1] ∘ k) x) (deriv (F^[1] ∘ k) x) / 2 - om (k x) (deriv k x) / 2 = act 1 (k b) - act 1 (k a)
    refine integral_eq_sub_of_hasDerivAt (f := fun s => act 1 (k s)) (fun s _ => ?_) (i1.sub (li_int hk _ _))
    --> s : ℝ;  x✝ : s ∈ uIcc a b
    --> ⊢ HasDerivAt (fun s => act 1 (k s)) (om ((F^[1] ∘ k) s) (deriv (F^[1] ∘ k) s) / 2 - om (k s) (deriv k s) / 2) s
    have d := (hk.differentiable_one s).hasDerivAt
    --> d : HasDerivAt k (deriv k s) s
    have e : HasDerivAt (F^[1] ∘ k) _ s := (hd_snd d).prodMk ((((hd_snd d).fun_pow 2).add_const _).sub (hd_fst d))
    --> e : HasDerivAt (F^[1] ∘ k) ((deriv k s).2, ↑2 * (k s).2 ^ (2 - 1) * (deriv k s).2 - (deriv k s).1) s
    simp only [e.deriv, act, Finset.sum_range_one]
    --> ⊢ HasDerivAt (fun s => (F^[0] (k s)).2 ^ 3 / 6 - 12 / 25 * (F^[0] (k s)).2) (om ((F^[1] ∘ k) s) ((deriv k s).2, ↑2 * (k s).2 ^ (2 - 1) * (deriv k s).2 - (deriv k s).1) / 2 - om (k s) (deriv k s) / 2) s
    refine ((((hd_snd d).fun_pow 3).div_const _).sub ((hd_snd d).const_mul _)).congr_deriv ?_
    --> ⊢ ↑3 * (k s).2 ^ (3 - 1) * (deriv k s).2 / 6 - 12 / 25 * (deriv k s).2 = … - om (k s) (deriv k s) / 2
    simp [om, F]; /-> ⊢ 3 * (k s).2 ^ 2 * (deriv k s).2 / 6 - 12 / 25 * (deriv k s).2 = ((k s).2 * (2 * (k s).2 * (deriv k s).2 - (deriv k s).1) - ((k s).2 ^ 2 + 24 / 25 - (k s).1) * (deriv k s).2) / 2 - ((k s).1 * (deriv k s).2 - (k s).2 * (deriv k s).1) / 2 -/ ring
  induction n with
  --> ⊢ li (fun s => F^[0] (k s)) a b - li k a b = act 0 (k b) - act 0 (k a)
  | zero => simp [act]
  | succ n ih =>
    --> ih : li (fun s => F^[n] (k s)) a b - li k a b = act n (k b) - act n (k a)
    --> ⊢ li (fun s => F^[n + 1] (k s)) a b - li k a b = act (n + 1) (k b) - act (n + 1) (k a)
    have := one ((contDiff_iter n).comp hk)
    --> this : li (F^[1] ∘ F^[n] ∘ k) a b - li (F^[n] ∘ k) a b = act 1 ((F^[n] ∘ k) b) - act 1 ((F^[n] ∘ k) a)
    simp only [act_add n, iterate_succ_apply', comp_def, iterate_zero_apply] at this ⊢
    --> this : li (fun x => F (F^[n] (k x))) a b - li (fun x => F^[n] (k x)) a b = act 1 (F^[n] (k b)) - act 1 (F^[n] (k a))
    --> ⊢ li (fun s => F (F^[n] (k s))) a b - li k a b = act n (k b) + act 1 (F^[n] (k b)) - (act n (k a) + act 1 (F^[n] (k a)))
    linarith

theorem li_step (hk : ContDiff ℝ 1 k) {n : ℕ} {w : ℝ} (h : ∀ s, F^[n] (k s) = k (s + w)) (a b : ℝ) :
    li k a (a + w) - act n (k a) = li k b (b + w) - act n (k b) := by
  have := li_F hk n a b
  --> this : li (fun s => F^[n] (k s)) a b - li k a b = act n (k b) - act n (k a)
  simp only [h, li_shift] at this
  --> this : li k (a + w) (b + w) - li k a b = act n (k b) - act n (k a)
  linarith [li_add hk a b (b + w), li_add hk a (a + w) (b + w)]

theorem flux {K : R2 → R2} (hK : ContDiff ℝ 2 K) {q q' : ℕ} {w : ℝ} (hA : ∀ t s, F^[q] (K (s, t)) = K (s + 1, t))
    (hB : ∀ s, F^[q'] (K (s, 1)) = K (s + w, 0)) : ∃ x, ¬Injective (fderiv ℝ K x) := by
  have h1 : ContDiff ℝ 1 K := hK.of_le (by simp)
  have h2 : ContDiff ℝ 1 (fderiv ℝ K) := hK.fderiv_right le_rfl
  let f (v x : R2) := om (K x) (fderiv ℝ K x v) / 2
  have hf (v) : ContDiff ℝ 1 (f v) := by simp only [f, om]; /-> ⊢ ContDiff ℝ 1 fun x => ((K x).1 * ((fderiv ℝ K x) v).2 - (K x).2 * ((fderiv ℝ K x) v).1) / 2 -/ fun_prop
  have df (v u x) : fderiv ℝ (f v) x u =
      (om (fderiv ℝ K x u) (fderiv ℝ K x v) + om (K x) (fderiv ℝ (fderiv ℝ K) x u v)) / 2 := by
    have a := (h1.differentiable_one x).hasFDerivAt
    --> a : HasFDerivAt K (fderiv ℝ K x) x
    have b := (h2.differentiable_one x).hasFDerivAt.clm_apply (hasFDerivAt_const v x)
    --> b : HasFDerivAt (fun y => (fderiv ℝ K y) v) (fderiv ℝ K x ∘SL 0 + (fderiv ℝ (fderiv ℝ K) x).flip v) x
    have c : HasFDerivAt (f v) _ x := ((a.fst.mul b.snd).sub (a.snd.mul b.fst)).mul_const 2⁻¹
    --> c : HasFDerivAt (f v) (2⁻¹ • ((K x).1 • ContinuousLinearMap.snd ℝ ℝ ℝ ∘SL (fderiv ℝ K x ∘SL 0 + (fderiv ℝ (fderiv ℝ K) x).flip v) + ((fderiv ℝ K x) v).2 • ContinuousLinearMap.fst ℝ ℝ ℝ ∘SL fderiv ℝ K x - ((K x).2 • ContinuousLinearMap.fst ℝ ℝ ℝ ∘SL (fderiv ℝ K x ∘SL 0 + (fderiv ℝ (fderiv ℝ K) x).flip v) + ((fderiv ℝ K x) v).1 • ContinuousLinearMap.snd ℝ ℝ ℝ ∘SL fderiv ℝ K x))) x
    simp [c.fderiv, om]; /-> ⊢ 2⁻¹ * ((K x).1 * (((fderiv ℝ (fderiv ℝ K) x) u) v).2 + ((fderiv ℝ K x) v).2 * ((fderiv ℝ K x) u).1 - ((K x).2 * (((fderiv ℝ (fderiv ℝ K) x) u) v).1 + ((fderiv ℝ K x) v).1 * ((fderiv ℝ K x) u).2)) = (((fderiv ℝ K x) u).1 * ((fderiv ℝ K x) v).2 - ((fderiv ℝ K x) u).2 * ((fderiv ℝ K x) v).1 + ((K x).1 * (((fderiv ℝ (fderiv ℝ K) x) u) v).2 - (K x).2 * (((fderiv ℝ (fderiv ℝ K) x) u) v).1)) / 2 -/ ring
  have G := MeasureTheory.integral_divergence_prod_Icc_of_hasFDerivAt_of_le _ _ _ _ (0, 0) (1, 1) (by simp)
    (hf (0, 1)).continuous.continuousOn (hf (1, 0)).neg.continuous.continuousOn
    (fun x _ => ((hf _).differentiable_one x).hasFDerivAt) (fun x _ => ((hf _).differentiable_one x).hasFDerivAt.neg)
  have J (x) : fderiv ℝ (f (0, 1)) x (1, 0) + (-fderiv ℝ (f (1, 0)) x) (0, 1) =
      om (fderiv ℝ K x (1, 0)) (fderiv ℝ K x (0, 1)) := by
    simp [df, (hK.contDiffAt.isSymmSndFDerivAt (by simp)).eq (0, 1), om]; ring
  have cJ : Continuous fun x => om (fderiv ℝ K x (1, 0)) (fderiv ℝ K x (0, 1)) := by
    have := h2.continuous; unfold om; /-> this : Continuous (fderiv ℝ K)  ⊢ Continuous fun x => ((fderiv ℝ K x) (1, 0)).1 * ((fderiv ℝ K x) (0, 1)).2 - ((fderiv ℝ K x) (1, 0)).2 * ((fderiv ℝ K x) (0, 1)).1 -/ fun_prop
  have hor (t) : ∫ s in 0..1, f (1, 0) (s, t) = li (fun s => K (s, t)) 0 1 := integral_congr fun s _ =>
    congr(om _ $(((h1.differentiable_one _).hasFDerivAt.comp_hasDerivAt s
      ((hasDerivAt_id' s).prodMk (hasDerivAt_const s t))).deriv.symm) / 2)
  have ver (s) : ∫ t in 0..1, f (0, 1) (s, t) = li (fun t => K (s, t)) 0 1 := integral_congr fun t _ =>
    congr(om _ $(((h1.differentiable_one _).hasFDerivAt.comp_hasDerivAt t
      ((hasDerivAt_const t s).prodMk (hasDerivAt_id' t))).deriv.symm) / 2)
  simp only [J, integral_neg, hor, ver] at G
  --> G : MeasureTheory.IntegrableOn (fun x => om ((fderiv ℝ K x) (1, 0)) ((fderiv ℝ K x) (0, 1))) (Icc (0, 0) (1, 1)) MeasureTheory.volume → ∫ (x : ℝ × ℝ) in Icc (0, 0) (1, 1), om ((fderiv ℝ K x) (1, 0)) ((fderiv ℝ K x) (0, 1)) = -li (fun s => K (s, 1)) 0 1 - -li (fun s => K (s, 0)) 0 1 + li (fun t => K (1, t)) 0 1 - li (fun t => K (0, t)) 0 1
  replace G := (G cJ.integrableOn_Icc).trans (c := 0) <| by
    --> ⊢ -li (fun s => K (s, 1)) 0 1 - -li (fun s => K (s, 0)) 0 1 + li (fun t => K (1, t)) 0 1 - li (fun t => K (0, t)) 0 1 = 0
    have a := li_F (k := fun t => K (0, t)) (by fun_prop) q 0 1
    --> a : li (fun s => F^[q] (K (0, s))) 0 1 - li (fun t => K (0, t)) 0 1 = act q (K (0, 1)) - act q (K (0, 0))
    have b := li_F (k := fun s => K (s, 1)) (by fun_prop) q' 0 1
    --> b : li (fun s => F^[q'] (K (s, 1))) 0 1 - li (fun s => K (s, 1)) 0 1 = act q' (K (1, 1)) - act q' (K (0, 1))
    have c := li_step (k := fun s => K (s, 0)) (by fun_prop) (hA 0) 0 w
    --> c : li (fun s => K (s, 0)) 0 (0 + 1) - act q (K (0, 0)) = li (fun s => K (s, 0)) w (w + 1) - act q (K (w, 0))
    have d := add_comm q q' ▸ act_add q q' (K (0, 1))
    --> d : act (q' + q) (K (0, 1)) = act q (K (0, 1)) + act q' (F^[q] (K (0, 1)))
    simp only [hA, hB, act_add, li_shift fun s => K (s, 0), zero_add, add_comm 1 w] at a b c d
    --> a : li (fun s => K (1, s)) 0 1 - li (fun t => K (0, t)) 0 1 = act q (K (0, 1)) - act q (K (0, 0))
    --> b : li (fun s => K (s, 0)) w (w + 1) - li (fun s => K (s, 1)) 0 1 = act q' (K (1, 1)) - act q' (K (0, 1))
    --> c : li (fun s => K (s, 0)) 0 1 - act q (K (0, 0)) = li (fun s => K (s, 0)) w (w + 1) - act q (K (w, 0))
    --> d : act q' (K (0, 1)) + act q (K (w, 0)) = act q (K (0, 1)) + act q' (K (1, 1))
    linarith
  --> G : ∫ (x : ℝ × ℝ) in Icc (0, 0) (1, 1), om ((fderiv ℝ K x) (1, 0)) ((fderiv ℝ K x) (0, 1)) = 0
  obtain ⟨x, -, hx⟩ := MeasureTheory.exists_eq_setAverage (μ := MeasureTheory.volume)
    ((convex_Icc ((0, 0) : R2) (1, 1)).isConnected (by simp)) cJ.continuousOn cJ.integrableOn_Icc
    isCompact_Icc.measure_ne_top (by rw [← Icc_prod_Icc, MeasureTheory.Measure.volume_eq_prod, MeasureTheory.Measure.prod_prod]; /-> ⊢ MeasureTheory.volume (Icc 0 1) * MeasureTheory.volume (Icc 0 1) ≠ 0 -/ simp)
  --> x : ℝ × ℝ
  --> hx : om ((fderiv ℝ K x) (1, 0)) ((fderiv ℝ K x) (0, 1)) = ⨍ (x : ℝ × ℝ) in Icc (0, 0) (1, 1), om ((fderiv ℝ K x) (1, 0)) ((fderiv ℝ K x) (0, 1))
  rw [MeasureTheory.setAverage_eq, G, smul_zero] at hx
  --> hx : om ((fderiv ℝ K x) (1, 0)) ((fderiv ℝ K x) (0, 1)) = 0
  refine ⟨x, fun h => (LinearEquiv.ofInjectiveEndo (fderiv ℝ K x).toLinearMap h).isUnit_det'.ne_zero ?_⟩
  --> h : Injective ⇑(fderiv ℝ K x)  ⊢ LinearMap.det ↑(LinearEquiv.ofInjectiveEndo (↑(fderiv ℝ K x)) h) = 0
  rw [← LinearMap.det_toMatrix (.finTwoProd ℝ), Matrix.det_fin_two, ← hx]
  simp [LinearMap.toMatrix_apply, om, mul_comm]

noncomputable def cxL : R2 →L[ℝ] C2 := Complex.ofRealCLM.prodMap Complex.ofRealCLM
noncomputable def reL : C2 →L[ℝ] R2 := Complex.reCLM.prodMap Complex.reCLM

theorem cx_inj : Injective cx := LeftInverse.injective (g := reL) fun _ => rfl
@[simp] theorem star_cx (x : R2) : star (cx x) = cx x := by ext <;> simp [cx]
@[simp] theorem norm_cx (x : R2) : ‖cx x‖ = ‖x‖ := by simp [cx, Prod.norm_def]
theorem cx_sub (x y : R2) : cx (x - y) = cx x - cx y := cxL.map_sub x y
theorem cx_F (n : ℕ) (x : R2) : cx (F^[n] x) = F^[n] (cx x) := (iterate_F_ofReal n x).symm
theorem cx_act (n : ℕ) (x : R2) : act n (cx x) = (act n x : ℝ) := by simp only [act, ← cx_F]; /-> ⊢ ∑ x_1 ∈ Finset.range n, ((cx (F^[x_1] x)).2 ^ 3 / 6 - 12 / 25 * (cx (F^[x_1] x)).2) = ↑(∑ j ∈ Finset.range n, ((F^[j] x).2 ^ 3 / 6 - 12 / 25 * (F^[j] x).2)) -/ simp [cx]
theorem cx_re {z : C2} (h : z = star z) : cx (reL z) = z :=
  Prod.ext (Complex.conj_eq_iff_re.1 congr($h.1).symm) (Complex.conj_eq_iff_re.1 congr($h.2).symm)

theorem realify {f : C2 → C2} (h : ∀ x, ∀ᶠ z in 𝓝 (cx x), RD f z) : ∃ K : R2 → R2, ContDiff ℝ 2 K ∧
    (∀ x, cx (K x) = f (cx x)) ∧ ∀ x v, cx (fderiv ℝ K x v) = fderiv ℂ f (cx x) (cx v) := by
  have a : ContDiff ℝ 2 (reL ∘ f ∘ cxL) := reL.contDiff.comp <| contDiff_iff_contDiffAt.2 fun x =>
    ((contDiffAt_of_diff ((h x).mono fun _ h => h.1) 2).restrict_scalars ℝ).comp x cxL.contDiff.contDiffAt
  have b (x) : cx ((reL ∘ f ∘ cxL) x) = f (cx x) := cx_re (z := f (cx x)) (by simpa using (h x).self_of_nhds.2)
  exact ⟨_, a, b, fun x v => congr($((cxL.hasFDerivAt.comp x (a.differentiable (by simp) x).hasFDerivAt).unique
    ((((h x).self_of_nhds.1.hasFDerivAt.restrictScalars ℝ).comp x cxL.hasFDerivAt).congr_of_eventuallyEq (.of_forall b))) v)⟩

end Hn.L

end

section -- L.Charts


set_option maxHeartbeats 400000

/-! The charts that the program uses. -/

namespace Hn.L
noncomputable section
namespace Chart

@[simps] def of (f inv : C2 → C2) (G : C2 → ℂ) (d : ℝ) (e : ∀ z, inv (f z) = z ∧ f (inv z) = z)
    (rd : ∀ z, RD f z ∧ RD inv z := by intro; constructor <;> rd)
    (dG : ∀ (x y : ℂ → ℂ) t, DifferentiableAt ℂ x t → DifferentiableAt ℂ y t → DifferentiableAt ℂ (fun t => G (x t, y t)) t ∧
      deriv (fun t => G (x t, y t)) t = (om (f (x t, y t)) (deriv (fun t => (f (x t, y t)).1) t, deriv (fun t => (f (x t, y t)).2) t) -
        d * om (x t, y t) (deriv x t, deriv y t)) / 2 := by intros; refine ⟨by fun_prop, ?_⟩; simp (disch := fun_prop) [om]; ring) : Chart :=
  ⟨f, inv, G, d, fun z => (rd z).1, fun z => (rd z).2, fun z => (e z).1, fun z => (e z).2, fun c v w t h k => by
    --> ⊢ HasDerivAt (fun t => G (c t)) ((om (f (c t)) w - ↑d * om (c t) v) / 2) t
    obtain ⟨a, b⟩ := dG _ _ t h.differentiableAt.fst h.differentiableAt.snd
    --> a : DifferentiableAt ℂ (fun t => G ((c t).1, (c t).2)) t
    --> b : deriv (fun t => G ((c t).1, (c t).2)) t = (om (f ((c t).1, (c t).2)) (deriv (fun t => (f ((c t).1, (c t).2)).1) t, deriv (fun t => (f ((c t).1, (c t).2)).2) t) - ↑d * om ((c t).1, (c t).2) (deriv (fun x => (c x).1) t, deriv (fun x => (c x).2) t)) / 2
    rw [(hd_fst h).deriv, (hd_snd h).deriv, (hd_fst k).deriv, (hd_snd k).deriv] at b
    --> b : … = (om (f ((c t).1, (c t).2)) (w.1, w.2) - ↑d * om ((c t).1, (c t).2) (v.1, v.2)) / 2
    exact a.hasDerivAt.congr_deriv b⟩

@[simps] def comp (φ ψ : Chart) : Chart where
  f z := φ.f (ψ.f z)
  inv z := ψ.inv (φ.inv z)
  G z := φ.G (ψ.f z) + φ.d * ψ.G z
  d := φ.d * ψ.d
  rd z := (φ.rd _).comp (ψ.rd z)
  inv_rd z := (ψ.inv_rd _).comp (φ.inv_rd z)
  inv_f := by simp [inv_f]
  f_inv := by simp [f_inv]
  dG c v w t h k := by
    --> ⊢ HasDerivAt (fun t => φ.G (ψ.f (c t)) + ↑φ.d * ψ.G (c t)) ((om (φ.f (ψ.f (c t))) w - ↑(φ.d * ψ.d) * om (c t) v) / 2) t
    have := (ψ.rd _).1.hasFDerivAt.comp_hasDerivAt t h
    --> this : HasDerivAt (ψ.f ∘ c) ((fderiv ℂ ψ.f (c t)) v) t
    exact ((φ.dG _ _ _ _ this k).add ((ψ.dG _ _ _ _ h this).const_mul _)).congr_deriv (by simp; /-> ⊢ (om (φ.f (ψ.f (c t))) w - ↑φ.d * om (ψ.f (c t)) ((fderiv ℂ ψ.f (c t)) v)) / 2 + ↑φ.d * ((om (ψ.f (c t)) ((fderiv ℂ ψ.f (c t)) v) - ↑ψ.d * om (c t) v) / 2) = (om (φ.f (ψ.f (c t))) w - ↑φ.d * ↑ψ.d * om (c t) v) / 2 -/ ring)

@[simps!] def root : Chart := of (fun z => (6 / 5 - z.1 + z.2, 6 / 5 - z.1)) (fun z => (6 / 5 - z.2, z.1 - z.2)) (fun z => -3 / 5 * z.2) 1 (by simp)

@[simps!] def up (c s p q k : ℝ) : Chart :=
  of (fun z => letI y := z.2 + p + q * z.1 + k * z.1 ^ 2; (z.1 + c + s * y, y)) (fun z => letI u := z.1 - c - s * z.2; (u, z.2 - p - q * u - k * u ^ 2))
    (fun z => ((c * q - p) * z.1 + c * k * z.1 ^ 2 + k / 3 * z.1 ^ 3 + c * z.2) / 2) 1 fun z => by constructor <;> ext <;> dsimp only <;> ring

@[simps!] def linear (a b c d : ℝ) (h : a * d - b * c ≠ 0) : Chart :=
  of (fun z => (a * z.1 + b * z.2, c * z.1 + d * z.2)) (fun z => letI e := (a * d - b * c)⁻¹; (e * (d * z.1 - b * z.2), e * (a * z.2 - c * z.1)))
    (fun _ => 0) (a * d - b * c) fun z => by
      have (x : ℂ) := inv_mul_cancel_left₀ (Complex.ofReal_ne_zero.2 h) x
      --> this : ∀ (x : ℂ), (↑(a * d - b * c))⁻¹ * (↑(a * d - b * c) * x) = x  ⊢ (long)
      constructor <;> ext <;> exact .trans (by push_cast; ring) (this _)

def move (φ ψ : Chart) (n : ℕ) (z : C2) : C2 := ψ.inv (F^[n] (φ.f z))
def cost (φ ψ : Chart) (n : ℕ) (z : C2) : ℂ := 2 * (act n (φ.f z) + φ.G z - ψ.G (φ.move ψ n z)) + 72 / 125 * n

variable {φ ψ χ : Chart} {m n : ℕ} {z : C2}

theorem iter_move : F^[n] (ψ.f (φ.move ψ m z)) = F^[m + n] (φ.f z) := by rw [move, f_inv, add_comm, Function.iterate_add_apply]

theorem move_add : ψ.move χ n (φ.move ψ m z) = φ.move χ (m + n) z := congrArg χ.inv iter_move

theorem cost_add (ψ : Chart) : φ.cost χ (m + n) z = φ.cost ψ m z + ψ.cost χ n (φ.move ψ m z) := by
  simp only [cost, move_add, act_add]
  --> ⊢ 2 * (act m (φ.f z) + act n (F^[m] (φ.f z)) + φ.G z - χ.G (φ.move χ (m + n) z)) + 72 / 125 * ↑(m + n) = 2 * (act m (φ.f z) + φ.G z - ψ.G (φ.move ψ m z)) + 72 / 125 * ↑m + (2 * (act n (ψ.f (φ.move ψ m z)) + ψ.G (φ.move ψ m z) - χ.G (φ.move χ (m + n) z)) + 72 / 125 * ↑n)
  simp [move, f_inv]; /-> ⊢ 2 * (… - χ.G (χ.inv (F^[m + n] (φ.f z)))) + 72 / 125 * (↑m + ↑n) = 2 * (act m (φ.f z) + φ.G z - ψ.G (ψ.inv (F^[m] (φ.f z)))) + 72 / 125 * ↑m + (2 * (act n (F^[m] (φ.f z)) + ψ.G (ψ.inv (F^[m] (φ.f z))) - χ.G (χ.inv (F^[m + n] (φ.f z)))) + 72 / 125 * ↑n) -/ ring

end Chart
end
end Hn.L

end

section -- L.Kernel



set_option maxHeartbeats 400000

/-! What the microcode writes in the pages of a record. -/

namespace Hn.L
open Numerics Finset
noncomputable section

structure Tables : Prop where
  L : Logs
  mono : Mono
  F : ∀ f < nfmt, fsize f % 64 = 0 ∧ 0 < fsize f ∧ fsize f ≤ 65536 ∧ (∀ k < 26, ucode (fpc f + fsize f - 26 + k) = 5 + 8 * k) ∧
    if f > 1 then fmtok f = 1 else ∀ c < 3, ∀ b < 15, ∀ a < 32, pos f (item (69 + c) a b) + 26 < fsize f ∧
      min (pos f (item (69 + c) a b)) 1 = if b = 0 ∧ a ≤ 1 + 2 * f ∨ a + b = 1 then 1 else 0

def Sound (st : C2 → ℕ) (probe : ℝ → ℝ → ℝ → ℝ → ℕ) : Prop := ∀ (x dx p dp : ℝ) z, In dx dp (z - cx (x, p)) → st (Chart.root.f z) ≤ probe x dx p dp

/-- `st` is the status of a point, `M` the memory, and `W` the action constants. -/
structure Machine (st : C2 → ℕ) (M : ℕ → ℕ) (W : ℕ → ℝ) : Prop extends Tables where
  le : ∀ z, st z ≤ 2
  step : ∀ t h u, M (t - t % 64) = h → ucode (h / PC - ONE + t % 64) = u → 0 < t % 64 ∧ ONE ≤ h / PC ∧ u % 8 ≠ 0 →
    ∃ m back probe, (∀ a < t, m a = M a) ∧ (∀ n < 131072, back n = M (t - 1 - n)) ∧ Sound st probe ∧
      M t = if u % 8 > 4 then V.field m probe t (h % PC) (u / 8) else if back 0 = 0 then 0 else V.execute m back h u (u / 8 % 4) (u / 32 % 4) (u / 256 % 256) (u / 65536)
  act : ∀ p, p % 64 = 0 → ∃ m, ∃ old : ℕ → ℝ, (∀ a < p + 64, m a = M a) ∧ (∀ a < p, old a = W a) ∧
    W p = if m p / PC ≥ ONE ∧ m p % PC = p ∧ m (p + 1) > 1 then
      old (m (p + 12)) + old (m (p + 13)) + V.val m (m (p + 12)) (item 71 0 0) * two (m (m (p + 12) + 9 - 2)) else 0

variable {st : C2 → ℕ} {M m : ℕ → ℕ} {W : ℕ → ℝ} {f q a b c i k p z e : ℕ}

/-- Rewrites once, bottom up, checking that addresses are in range. -/
macro "reads" "[" l:Lean.Parser.Tactic.simpLemma,* "]" : tactic =>
  `(tactic| conv_lhs => simp +singlePass (disch := ((try with_reducible have := mem_range.1 ‹_ ∈ range _›);
                                                      (try with_reducible refine (item.eq_1 ..).trans_lt ?_); omega)) only [$l,*])

def Supp (f a b : ℕ) : Prop := f < 2 ∧ (b = 0 ∧ a ≤ 1 + 2 * f ∨ a + b = 1) ∨ 1 < f ∧ a + 2 * b ≤ rowdeg f 0

namespace Tables
variable (T : Tables)
include T

theorem fmt (h : f < nfmt) (k : 1 < f) : Fmt f := .of ((if_pos k).mp (T.F f h).2.2.2.2)

theorem pos_lt (h : f < nfmt ∧ i < 36864 ∧ (f < 2 → 35328 ≤ i ∧ i % 512 < 480)) : pos f i + 26 < fsize f := by
  obtain ⟨_, _, -, -, l⟩ := T.F f h.1
  --> left✝¹ : fsize f % 64 = 0;  left✝ : 0 < fsize f
  --> l : if f > 1 then fmtok f = 1 else ∀ c < 3, ∀ b < 15, ∀ a < 32, pos f (item (69 + c) a b) + 26 < fsize f ∧ min (pos f (item (69 + c) a b)) 1 = if b = 0 ∧ a ≤ 1 + 2 * f ∨ a + b = 1 then 1 else 0
  have e : item (i / 512) (i % 32) (i / 32 % 16) = i := by unfold item; /-> ⊢ 512 * (i / 512) + 32 * (i / 32 % 16) + i % 32 = i -/ omega
  split_ifs at l with k
  --> k : f > 1;  l : fmtok f = 1
  · have := (T.fmt h.1 k).all (i / 512) (by omega) (i / 32 % 16) (by omega) (i % 32) (by omega)
    --> this : if words f (i / 512) (i % 32) (i / 32 % 16) = 0 then pos f (item (i / 512) (i % 32) (i / 32 % 16)) = 0 else wordok f (i / 512) (i % 32) (i / 32 % 16) = 1
    rw [← e]
    --> ⊢ pos f (item (i / 512) (i % 32) (i / 32 % 16)) + 26 < fsize f
    split_ifs at this
    --> h✝ : words f (i / 512) (i % 32) (i / 32 % 16) = 0
    --> this : pos f (item (i / 512) (i % 32) (i / 32 % 16)) = 0
    exacts [by omega, (of_ite this).2.2.1]
  --> k : ¬f > 1
  --> l : ∀ c < 3, ∀ b < 15, ∀ a < 32, pos f (item (69 + c) a b) + 26 < fsize f ∧ min (pos f (item (69 + c) a b)) 1 = if b = 0 ∧ a ≤ 1 + 2 * f ∨ a + b = 1 then 1 else 0
  have := (l (i / 512 - 69) (by omega) (i / 32 % 16) (by omega) (i % 32) (by omega)).1
  --> this : pos f (item (69 + (i / 512 - 69)) (i % 32) (i / 32 % 16)) + 26 < fsize f
  rwa [Nat.add_sub_cancel' (by omega), e] at this

theorem supp (h : f < nfmt) (hc : c < 3) (hab : a + 2 * b < 25) : pos f (item (69 + c) a b) = 0 ↔ ¬Supp f a b := by
  have l := (T.F f h).2.2.2.2
  --> l : if f > 1 then fmtok f = 1 else ∀ c < 3, ∀ b < 15, ∀ a < 32, pos f (item (69 + c) a b) + 26 < fsize f ∧ min (pos f (item (69 + c) a b)) 1 = if b = 0 ∧ a ≤ 1 + 2 * f ∨ a + b = 1 then 1 else 0
  unfold Supp
  --> ⊢ pos f (item (69 + c) a b) = 0 ↔ ¬(f < 2 ∧ (b = 0 ∧ a ≤ 1 + 2 * f ∨ a + b = 1) ∨ 1 < f ∧ a + 2 * b ≤ rowdeg f 0)
  split_ifs at l with k
  --> k : f > 1;  l : fmtok f = 1
  · have F := T.fmt h k
    --> F : Fmt f
    have := F.bounds
    --> this : fout f ≤ 24 ∧ 0 < frows f ∧ 2 * frows f ≤ fout f + 1 ∧ 2 ≤ rowdeg f 0 ∧ rowdeg f 0 ≤ fdeg f ∧ fdeg f ≤ 24
    have e : words f (69 + c) a b = if a + 2 * b ≤ rowdeg f 0 then digits f (a + 2 * b + (fdeg f - rowdeg f 0)) else 0 := by
      interval_cases c <;> simp [words, level, rdeg, this.2.1.ne', show b ≠ 15 by omega]
    split_ifs at e
    --> h✝ : a + 2 * b ≤ rowdeg f 0;  e : words f (69 + c) a b = digits f (a + 2 * b + (fdeg f - rowdeg f 0))
    · have := F.dig (a + 2 * b + (fdeg f - rowdeg f 0)) (by omega)
      --> this : 0 < digits f (a + 2 * b + (fdeg f - rowdeg f 0)) ∧ digits f (a + 2 * b + (fdeg f - rowdeg f 0)) ≤ 3
      obtain ⟨_, ⟨_⟩, -⟩ := F.word (q := 69 + c) (a := a) (b := b) (by omega)
      --> bounds✝ : words f (69 + c) a b ≤ pos f (item (69 + c) a b) % 64 ∧ 14 + words f (69 + c) a b ≤ pos f (item (69 + c) a b) + 1 ∧ pos f (item (69 + c) a b) + 26 < fsize f ∧ count f (69 + c) a b < 256
      --> code✝ : ∀ k < words f (69 + c) a b, ucode (fpc f + pos f (item (69 + c) a b) - k) = kind (69 + c) b + 8 * k + 32 * (words f (69 + c) a b - 1 - k) + 256 * count f (69 + c) a b + 65536 * w✝
      --> terms✝ : ∀ m < count f (69 + c) a b, terms (w✝ + m) % 65536 + words f (69 + c) a b + pos f (term f (69 + c) a b m % 65536) = pos f (item (69 + c) a b) ∧ terms (w✝ + m) / 281474976710656 + words f (69 + c) a b + pos f (term f (69 + c) a b m / 65536) = pos f (item (69 + c) a b)
      --> nterms✝ : b = 15 ∨ 69 + c = 0 ∨ 69 + c = 7 ∨ ((a + 2 * b) / 2 + 1) * (count f (69 + c) a b + 1) ≤ nterms f (level f (69 + c) a b)
      omega
    --> h✝ : ¬a + 2 * b ≤ rowdeg f 0;  e : words f (69 + c) a b = 0
    have := (if_pos e).mp (F.all _ (by omega) b (by omega) a (by omega))
    --> this : pos f (item (69 + c) a b) = 0
    omega
  --> k : ¬f > 1
  --> l : ∀ c < 3, ∀ b < 15, ∀ a < 32, pos f (item (69 + c) a b) + 26 < fsize f ∧ min (pos f (item (69 + c) a b)) 1 = if b = 0 ∧ a ≤ 1 + 2 * f ∨ a + b = 1 then 1 else 0
  have := (l c hc b (by omega) a (by omega)).2
  --> this : min (pos f (item (69 + c) a b)) 1 = if b = 0 ∧ a ≤ 1 + 2 * f ∨ a + b = 1 then 1 else 0
  split_ifs at this <;> omega

theorem valid (h : V.valid M z e = 1) : M (z + 1) < nfmt ∧ z + fsize (M (z + 1)) ≤ e ∧ 64 ≤ fsize (M (z + 1)) ∧ V.post M z + 26 = z + fsize (M (z + 1)) := by
  obtain ⟨⟨-, -, h, _, -⟩, -⟩ := ite_ne_right_iff.1 (ne_zero_of_eq_one h)
  --> h : M (z + 1) < nfmt;  left✝ : z + fsize (M (z + 1)) ≤ e
  obtain ⟨_, _, -⟩ := T.F _ h
  --> left✝¹ : fsize (M (z + 1)) % 64 = 0;  left✝ : 0 < fsize (M (z + 1))
  unfold V.post; /-> ⊢ M (z + 1) < nfmt ∧ z + fsize (M (z + 1)) ≤ e ∧ 64 ≤ fsize (M (z + 1)) ∧ z + fsize (M (z + 1)) - 26 + 26 = z + fsize (M (z + 1)) -/ omega

theorem valid_congr (hm : ∀ a < p, m a = M a) (z) : V.valid m z p = 1 ↔ V.valid M z p = 1 := by
  suffices ∀ m M : ℕ → ℕ, (∀ a < p, m a = M a) → V.valid M z p = 1 → V.valid m z p = 1 from ⟨this _ _ fun a h => (hm a h).symm, this _ _ hm⟩
  --> ⊢ ∀ (m M : ℕ → ℕ), (∀ a < p, m a = M a) → V.valid M z p = 1 → V.valid m z p = 1
  intro m M hm h
  --> hm✝ : ∀ a < p, m✝ a = M✝ a;  h : V.valid M z p = 1
  have := T.valid h
  --> this : M (z + 1) < nfmt ∧ z + fsize (M (z + 1)) ≤ p ∧ 64 ≤ fsize (M (z + 1)) ∧ V.post M z + 26 = z + fsize (M (z + 1))
  rw [← h]
  --> ⊢ V.valid m z p = V.valid M z p
  simp (disch := omega) only [V.valid, V.post, hm]

theorem literal_congr (hm : ∀ a < V.post M p, m a = M a) (v : V.valid M p e = 1) (hk : k = 25 ∨ a ≤ p) : V.literal m p k a b = V.literal M p k a b := by
  have := T.valid v
  --> this : M (p + 1) < nfmt ∧ p + fsize (M (p + 1)) ≤ e ∧ 64 ≤ fsize (M (p + 1)) ∧ V.post M p + 26 = p + fsize (M (p + 1))
  have w (c s y q w) : V.wrong m p b c s y q w = V.wrong M p b c s y q w := sum_congr rfl fun j hj => sum_congr rfl fun i hi => by
    --> c s y q w : ℝ;  j : ℕ;  hj : j ∈ range 3;  i : ℕ;  hi : i ∈ range 5  ⊢ (long)
    rw [mem_range] at hi hj
    --> hj : j < 3;  hi : i < 5  ⊢ (long)
    have := T.pos_lt (i := item (69 + j) (i % 4) (i / 4)) ⟨this.1, by unfold item; /-> ⊢ 512 * (69 + j) + 32 * (i / 4) + i % 4 < 36864 ∧ (M (p + 1) < 2 → 35328 ≤ 512 * (69 + j) + 32 * (i / 4) + i % 4 ∧ (512 * (69 + j) + 32 * (i / 4) + i % 4) % 512 < 480) -/ omega⟩
    --> this : pos (M (p + 1)) (item (69 + j) (i % 4) (i / 4)) + 26 < fsize (M (p + 1))  ⊢ (long)
    delta V.val
    reads [hm]
  delta V.literal
  by_cases h : a + 10 < p <;> [skip; simp only [h, false_and, and_false, if_false]] <;> reads [hm, w]

theorem compose_congr {probe} (hm : ∀ a < V.post M p + k, m a = M a) (v : V.valid M p e = 1) (hf : 1 < M (p + 1)) (vi : V.valid M a p = 1) (vo : V.valid M b p = 1) :
    V.compose m probe (V.post M p + k) p k a b = V.compose M probe (V.post M p + k) p k a b := by
  have := T.valid v
  --> this : M (p + 1) < nfmt ∧ p + fsize (M (p + 1)) ≤ e ∧ 64 ≤ fsize (M (p + 1)) ∧ V.post M p + 26 = p + fsize (M (p + 1))
  have d := (T.fmt this.1 hf).bounds.2.2.2.2.2
  --> d : fdeg (M (p + 1)) ≤ 24
  have vc := T.valid_congr (p := p) fun a h => hm a (by omega)
  --> vc : ∀ (z : ℕ), V.valid m z p = 1 ↔ V.valid M z p = 1
  have old {z} (h : V.valid M z p = 1) : V.post m z = V.post M z ∧ m (z + 1) = M (z + 1) ∧ V.rad m z 0 = V.rad M z 0 ∧ V.rad m z 1 = V.rad M z 1 ∧
      ∀ n < 26, m (V.post M z + n) = M (V.post M z + n) := by
    have := T.valid h
    --> this : M (z + 1) < nfmt ∧ z + fsize (M (z + 1)) ≤ p ∧ 64 ≤ fsize (M (z + 1)) ∧ V.post M z + 26 = z + fsize (M (z + 1))
    refine ⟨?_, ?_, ?_, ?_, fun _ _ => ?_⟩ <;> simp (disch := omega) only [V.post, V.rad, hm]
  have it (i) (h : i < 36864) : V.val m p i = V.val M p i ∧ ∀ e n, V.size m p i e n = V.size M p i e n := by
    have := T.pos_lt ⟨this.1, h, by omega⟩
    --> this : pos (M (p + 1)) i + 26 < fsize (M (p + 1))
    refine ⟨?_, fun _ _ => ?_⟩ <;> [delta V.val; delta V.size] <;> reads [hm]
  have r (v) (h : v < 2) : V.rad m p v = V.rad M p v := by simp (disch := omega) only [V.rad, hm]
  have w (w) (h : k = 22) : V.witness m (V.post M p + k) p k w = V.witness M (V.post M p + k) p k w := by
    by_cases h : V.valid M w p = 1
    --> h : V.valid M w p = 1
    · delta V.witness V.own; reads [vc, old h, hm, r]
    --> h : ¬V.valid M w p = 1
    · simp [V.witness, vc, h]
  delta V.compose V.verdict V.unfit V.adj V.move V.spread V.inner V.outer V.own
  replace this := this.2.2; replace vi := And.intro (old vi) (((vc _).2 vi).trans vi.symm); replace vo := And.intro (old vo) (((vc _).2 vo).trans vo.symm)
  --> this : 64 ≤ fsize (M (p + 1)) ∧ V.post M p + 26 = p + fsize (M (p + 1))
  --> vi : (V.post m a = V.post M a ∧ m (a + 1) = M (a + 1) ∧ V.rad m a 0 = V.rad M a 0 ∧ V.rad m a 1 = V.rad M a 1 ∧ ∀ n < 26, m (V.post M a + n) = M (V.post M a + n)) ∧ V.valid m a p = V.valid M a p
  --> vo : (V.post m b = V.post M b ∧ m (b + 1) = M (b + 1) ∧ V.rad m b 0 = V.rad M b 0 ∧ V.rad m b 1 = V.rad M b 1 ∧ ∀ n < 26, m (V.post M b + n) = M (V.post M b + n)) ∧ V.valid m b p = V.valid M b p
  --> ⊢ (long)
  clear v hf
  reads [vi, vo, it, r, w, hm]

end Tables

def Head (M : ℕ → ℕ) (p o : ℕ) : Prop := M (p + o) % PC = p ∧ M (p + o) / PC = ONE + (fpc (M (p + 1)) + o)

def Pages (M : ℕ → ℕ) (p : ℕ) : Prop := p % 64 = 0 ∧ ∀ j < fsize (M (p + 1)) / 64, Head M p (64 * j) ∧ M (p + min (64 * j + 63) (fsize (M (p + 1)) - 26 - 1)) > 0

def wd (M : ℕ → ℕ) (p i k : ℕ) : ℕ := M (p + pos (M (p + 1)) i - k)
def magn (M : ℕ → ℕ) (p i : ℕ) : ℝ := (mag (wd M p i 0) + 1) / B₁
def ld (M : ℕ → ℕ) (p q a b : ℕ) : ℝ := letI g := p + if q < 4 then 5 else 3
  Z.co M (M (p + if q < 4 then 13 else 12)) ((q - 1) % 3) a b * (two (M g) ^ a * two (M (g + 1)) ^ b) / two (M (p + if q < 4 then 9 - (q - 1) % 3 else 5 + (q - 1) % 3))

theorem val_wd : V.val M p i = num (wd M p i 0) (wd M p i 1) (wd M p i 2) := by simp only [V.val, wd, Nat.sub_zero]
theorem decode (h : q < 8 ∧ a < 4 ∧ b < 4 ∧ c < 256) (u : q + 8 * a + 32 * b + 256 * c + 65536 * i = k) :
    k / 8 % 4 = a ∧ k / 32 % 4 = b ∧ k / 256 % 256 = c ∧ k / 65536 = i := by lia


theorem of_top (h : a ≠ 0) (e : a = V.top b) : a = b ∧ a < B₄ := by unfold V.top at e; /-> e : a = if b < 72057594037927936 then b else 0 -/ split_ifs at e <;> omega

theorem ret_load {o : ℕ → ℕ} {x0 x1 x2 X G G' Y H H' w : ℕ} (hw : 0 < w ∧ w ≤ 3) (ok : o 0 ≠ 0)
    (h : ∀ k < w, o k = if i = 0 then B₂ else shifted x0 x1 x2 (54 + Y + a * G + b * G' - (X + a * H + b * H')) k) :
    |(if i = 0 then 0 else num x0 x1 x2 * two X / (two G ^ a * two G' ^ b)) * (two H ^ a * two H' ^ b) / two Y - num (o 0) (o 1) (o 2)| ≤ 9 / B₁ ^ w := by
  split_ifs at h ⊢
  --> h✝ : i = 0;  h : ∀ k < w, o k = 36028797018963968
  --> ⊢ |0 * (two H ^ a * two H' ^ b) / two Y - num (o 0) (o 1) (o 2)| ≤ 9 / 18014398509481984 ^ w
  · have := low_lt (o 1); have := low_lt (o 2)
    --> this✝ : 0 ≤ ↑(o 1 % 18014398509481984) ∧ ↑(o 1 % 18014398509481984) + 1 ≤ 18014398509481984
    --> this : 0 ≤ ↑(o 2 % 18014398509481984) ∧ ↑(o 2 % 18014398509481984) + 1 ≤ 18014398509481984
    obtain rfl | rfl | rfl : w = 1 ∨ w = 2 ∨ w = 3 := by omega
    --> ⊢ |0 * (two H ^ a * two H' ^ b) / two Y - num (o 0) (o 1) (o 2)| ≤ 9 / 18014398509481984 ^ 1
    all_goals simp (disch := simp) only [num_eq, h, Nat.reduceMod, zero_mul, zero_div, Nat.cast_ofNat, Nat.cast_zero]; lin
  --> h✝ : ¬i = 0;  h : ∀ k < w, o k = shifted x0 x1 x2 (54 + Y + a * G + b * G' - (X + a * H + b * H')) k
  --> ⊢ |… * (two H ^ a * two H' ^ b) / two Y - num (o 0) (o 1) (o 2)| ≤ 9 / 18014398509481984 ^ w
  obtain ⟨s, e⟩ := shifted_spec _ _ _ hw ok h
  --> s : 2 < 54 + Y + a * G + b * G' - (X + a * H + b * H')
  --> e : |num x0 x1 x2 / 2 ^ (54 + Y + a * G + b * G' - (X + a * H + b * H')) * 18014398509481984 - num (o 0) (o 1) (o 2)| ≤ 9 / 18014398509481984 ^ w
  convert e using 3
  --> ⊢ … = num x0 x1 x2 / 2 ^ (54 + Y + a * G + b * G' - (X + a * H + b * H')) * 18014398509481984
  rw [← ex2_two _ rfl, Nat.cast_sub (by omega), show (B₁ : ℝ) = ex2 55296 by rw [ex2_two 54]; norm_num, div_mul_eq_mul_div (num ..)]
  --> ⊢ … = num x0 x1 x2 * ex2 55296 / ex2 ((↑(54 + Y + a * G + b * G') - ↑(X + a * H + b * H')) * 1024)
  simp only [mul_div_assoc, mul_assoc]
  --> ⊢ num x0 x1 x2 * (two X / (two G ^ a * two G' ^ b) * (two H ^ a * (two H' ^ b / two Y))) = num x0 x1 x2 * (ex2 55296 / …)
  congr 1
  --> ⊢ two X / (two G ^ a * two G' ^ b) * (two H ^ a * (two H' ^ b / two Y)) = ex2 55296 / …
  logs

namespace Machine
variable (X : Machine st M W) (v : V.valid M p e = 1)
include X

theorem run {o u} (hp : p % 64 = 0) (h : Head M p (o - o % 64)) (hu : ucode (fpc (M (p + 1)) + o) = u) (k : 0 < o % 64 ∧ u % 8 ≠ 0) :
    ∃ h m back probe, h % PC = p ∧ (∀ a < p + o, m a = M a) ∧ (∀ n < 131072, back n = M (p + o - 1 - n)) ∧ Sound st probe ∧
      M (p + o) = if u % 8 > 4 then V.field m probe (p + o) (h % PC) (u / 8) else if back 0 = 0 then 0 else V.execute m back h u (u / 8 % 4) (u / 32 % 4) (u / 256 % 256) (u / 65536) :=
  ⟨_, Exists₃.imp (fun _ _ _ => .intro h.1) <| X.step _ _ _ (congrArg M (by omega)) (.trans (congrArg _ (by rw [h.2]; omega)) hu) (by rw [h.2]; /-> ⊢ 0 < (p + o) % 64 ∧ 1048576 ≤ 1048576 + (fpc (M (p + 1)) + (o - o % 64)) ∧ u % 8 ≠ 0 -/ omega)⟩

include v

theorem field (hk : k < 26) : ∃ m probe, (∀ a < V.post M p + k, m a = M a) ∧ Sound st probe ∧ M (V.post M p + k) =
    if M (p + 2) < 16 ∨ M (p + 2) ≥ 144 ∨ M (p + 3) < 18 ∨ M (p + 4) < 18 then 0 else
    if M (p + 1) < 2 then V.literal m p k (M (p + 12)) (M (p + 13)) else V.compose m probe (V.post M p + k) p k (M (p + 12)) (M (p + 13)) := by
  obtain ⟨⟨a, b, c, -, d⟩, -⟩ := ite_ne_right_iff.1 (ne_zero_of_eq_one v)
  --> a : p % 64 = 0;  b : p < 4294967296;  c : M (p + 1) < nfmt
  --> d : M (p + fsize (M (p + 1)) - 64) = p + 4294967296 * (1048576 + fpc (M (p + 1)) + fsize (M (p + 1)) - 64)
  obtain ⟨_, -, -, u, -⟩ := X.F _ c
  --> left✝ : fsize (M (p + 1)) % 64 = 0
  --> u : ∀ k < 26, ucode (fpc (M (p + 1)) + fsize (M (p + 1)) - 26 + k) = 5 + 8 * k
  have := X.valid v
  --> this : M (p + 1) < nfmt ∧ p + fsize (M (p + 1)) ≤ e ∧ 64 ≤ fsize (M (p + 1)) ∧ V.post M p + 26 = p + fsize (M (p + 1))
  obtain ⟨h, m, _, probe, hp, hm, -, s, e⟩ := X.run (o := fsize (M (p + 1)) - 26 + k) a
    (by rw [Head, Eq.trans (congrArg M (by omega)) d]; omega) (.trans (congrArg _ (by omega)) (u k hk)) (by omega)
  --> v : V.valid M p e✝ = 1;  this : M (p + 1) < nfmt ∧ p + fsize (M (p + 1)) ≤ e✝ ∧ …;  h : ℕ;  m : ℕ → ℕ
  --> probe : ℝ → ℝ → ℝ → ℝ → ℕ;  hp : h % 4294967296 = p
  --> hm : ∀ a < p + (fsize (M (p + 1)) - 26 + k), m a = M a;  s : Sound st probe
  --> e : M (p + (fsize (M (p + 1)) - 26 + k)) = if (5 + 8 * k) % 8 > 4 then V.field m probe (p + (fsize (M (p + 1)) - 26 + k)) (h % 4294967296) ((5 + 8 * k) / 8) else if w✝ 0 = 0 then 0 else V.execute m w✝ h (5 + 8 * k) ((5 + 8 * k) / 8 % 4) ((5 + 8 * k) / 32 % 4) ((5 + 8 * k) / 256 % 256) ((5 + 8 * k) / 65536)
  clear d
  rw [show p + (fsize (M (p + 1)) - 26 + k) = V.post M p + k by omega] at e hm
  --> hm : ∀ a < V.post M p + k, m a = M a
  --> e : M (V.post M p + k) = if (5 + 8 * k) % 8 > 4 then V.field m probe (V.post M p + k) (h % 4294967296) ((5 + 8 * k) / 8) else …
  refine ⟨m, probe, hm, s, ?_⟩
  --> ⊢ M (V.post M p + k) = if M (p + 2) < 16 ∨ M (p + 2) ≥ 144 ∨ M (p + 3) < 18 ∨ M (p + 4) < 18 then 0 else if M (p + 1) < 2 then V.literal m p k (M (p + 12)) (M (p + 13)) else V.compose m probe (V.post M p + k) p k (M (p + 12)) (M (p + 13))
  rw [e, hp, if_pos (by omega), show (5 + 8 * k) / 8 = k by omega]
  --> ⊢ V.field m probe (V.post M p + k) p k = …
  clear e hp
  --> e : ℕ;  v : V.valid M p e = 1;  this : M (p + 1) < nfmt ∧ p + fsize (M (p + 1)) ≤ e ∧ …
  simp (disch := omega) only [V.field, hm]

omit X in
theorem ok : M (V.post M p + 25) = 1 := by unfold V.valid at v; split_ifs at v; /-> h✝ : p % 64 = 0 ∧ p < 4294967296 ∧ M (p + 1) < nfmt ∧ p + fsize (M (p + 1)) ≤ e ∧ M (p + fsize (M (p + 1)) - 64) = p + 4294967296 * (1048576 + fpc (M (p + 1)) + fsize (M (p + 1)) - 64);  v : M (V.post M p + 25) = 1 -/ exact v

theorem guard : ¬(M (p + 2) < 16 ∨ M (p + 2) ≥ 144 ∨ M (p + 3) < 18 ∨ M (p + 4) < 18) := fun h => by
  --> ⊢ False
  simpa [if_pos h, ok v] using X.field v (k := 25)

theorem literal (hf : M (p + 1) < 2) (k) (hk : k < 26) : M (V.post M p + k) = V.literal M p k (M (p + 12)) (M (p + 13)) := by
  obtain ⟨m, _, hm, -, e⟩ := X.field v hk
  --> v : V.valid M p e✝ = 1;  m : ℕ → ℕ;  w✝ : ℝ → ℝ → ℝ → ℝ → ℕ;  hm : ∀ a < V.post M p + k, m a = M a
  --> e : M (V.post M p + k) = if M (p + 2) < 16 ∨ M (p + 2) ≥ 144 ∨ M (p + 3) < 18 ∨ M (p + 4) < 18 then 0 else if M (p + 1) < 2 then V.literal m p k (M (p + 12)) (M (p + 13)) else V.compose m w✝ (V.post M p + k) p k (M (p + 12)) (M (p + 13))
  rw [e, if_neg (X.guard v), if_pos hf, X.literal_congr (fun a h => hm a (by omega)) v]
  --> ⊢ k = 25 ∨ M (p + 12) ≤ p
  by_contra! h
  --> h : k ≠ 25 ∧ p < M (p + 12)  ⊢ False
  simpa [ok v, V.literal, show M (p + 12) ≠ 0 ∧ ¬M (p + 12) + 10 < p by omega] using literal hf 25 (by simp)
termination_by 25 - k

theorem parts (hf : 1 < M (p + 1)) : V.valid M (M (p + 12)) p = 1 ∧ V.valid M (M (p + 13)) p = 1 := by
  obtain ⟨m, _, hm, -, e⟩ := X.field v (k := 25) (by simp)
  --> v : V.valid M p e✝ = 1;  m : ℕ → ℕ;  w✝ : ℝ → ℝ → ℝ → ℝ → ℕ;  hm : ∀ a < V.post M p + 25, m a = M a
  --> e : M (V.post M p + 25) = if M (p + 2) < 16 ∨ M (p + 2) ≥ 144 ∨ M (p + 3) < 18 ∨ M (p + 4) < 18 then 0 else if M (p + 1) < 2 then V.literal m p 25 (M (p + 12)) (M (p + 13)) else V.compose m w✝ (V.post M p + 25) p 25 (M (p + 12)) (M (p + 13))
  have := X.valid v
  --> this : M (p + 1) < nfmt ∧ p + fsize (M (p + 1)) ≤ e✝ ∧ 64 ≤ fsize (M (p + 1)) ∧ V.post M p + 26 = p + fsize (M (p + 1))
  simp only [← X.valid_congr (p := p) fun a h => hm a (by omega)]
  --> ⊢ V.valid m (M (p + 12)) p = 1 ∧ V.valid m (M (p + 13)) p = 1
  rw [ok v, if_neg (X.guard v), if_neg (by omega)] at e
  --> e : 1 = V.compose m w✝ (V.post M p + 25) p 25 (M (p + 12)) (M (p + 13))
  simp only [V.compose, Nat.reduceLT, Nat.reduceAdd, Nat.reduceEqDiff, ↓reduceIte] at e
  --> e : 1 = V.verdict m (V.post M p + 25) p 25 (M (p + 12)) (M (p + 13)) (m (M (p + 12) + 1)) (m (M (p + 13) + 1))
  by_contra h
  --> h : ¬(V.valid m (M (p + 12)) p = 1 ∧ V.valid m (M (p + 13)) p = 1)  ⊢ False
  cases e.trans (if_pos (by clear e; /-> e : ℕ;  v : V.valid M p e = 1;  this : M (p + 1) < nfmt ∧ p + fsize (M (p + 1)) ≤ e ∧ …  ⊢ V.valid m (M (p + 12)) p ≠ 1 ∨ V.valid m (M (p + 13)) p ≠ 1 ∨ V.inner m (M (p + 12)) 19 ≠ V.outer m (M (p + 13)) 18 ∨ m (p + 10) > 1024 -/ omega))

theorem compose (hf : 1 < M (p + 1)) (k) (hk : k < 26) : ∃ probe, Sound st probe ∧
    M (V.post M p + k) = V.compose M probe (V.post M p + k) p k (M (p + 12)) (M (p + 13)) := by
  obtain ⟨m, _, hm, s, e⟩ := X.field v hk
  --> v : V.valid M p e✝ = 1;  m : ℕ → ℕ;  w✝ : ℝ → ℝ → ℝ → ℝ → ℕ;  hm : ∀ a < V.post M p + k, m a = M a
  --> s : Sound st w✝
  --> e : M (V.post M p + k) = if M (p + 2) < 16 ∨ M (p + 2) ≥ 144 ∨ M (p + 3) < 18 ∨ M (p + 4) < 18 then 0 else if M (p + 1) < 2 then V.literal m p k (M (p + 12)) (M (p + 13)) else V.compose m w✝ (V.post M p + k) p k (M (p + 12)) (M (p + 13))
  exact ⟨_, s, by rw [e, if_neg (X.guard v), if_neg (by omega), X.compose_congr hm v hf (X.parts v hf).1 (X.parts v hf).2]⟩

variable (hf : 1 < M (p + 1)) (P : Pages M p)
include hf P

theorem exec {o u} (hu : ucode (fpc (M (p + 1)) + o) = u) (ho : 14 ≤ o ∧ o + 26 < fsize (M (p + 1)) ∧ 0 < o % 64) :
    M (p + o) ≠ 0 ∧ M (p + o - 1) ≠ 0 ∧ ∃ h m back, h % PC = p ∧ (∀ a < p + o, m a = M a) ∧ (∀ n < 131072, back n = M (p + o - 1 - n)) ∧
      M (p + o) = V.execute m back h u (u / 8 % 4) (u / 32 % 4) (u / 256 % 256) (u / 65536) := by
  have := (X.F _ (X.valid v).1).1
  --> this : fsize (M (p + 1)) % 64 = 0
  obtain ⟨a, b⟩ := P.2 (o / 64) (by omega)
  --> a : Head M p (64 * (o / 64));  b : M (p + min (64 * (o / 64) + 63) (fsize (M (p + 1)) - 26 - 1)) > 0
  have ne : M (p + o) ≠ 0 := by
    by_cases h : o + 27 < fsize (M (p + 1)) ∧ o % 64 < 63
    --> h : o + 27 < fsize (M (p + 1)) ∧ o % 64 < 63
    · exact (exec (o := o + 1) rfl (by omega)).2.1
    --> h : ¬(o + 27 < fsize (M (p + 1)) ∧ o % 64 < 63)
    convert b.ne' using 3
    --> ⊢ o = min (64 * (o / 64) + 63) (fsize (M (p + 1)) - 26 - 1)
    omega
  have := (X.fmt (X.valid v).1 hf).kinds (o - 14) (by omega)
  --> this : (ucode (fpc (M (p + 1)) + 14 + (o - 14)) + 7) % 8 < 4
  rw [add_assoc _ 14, Nat.add_sub_cancel' ho.1, hu] at this
  --> this : (u + 7) % 8 < 4
  obtain ⟨h, m, back, _, hp, hm, hb, -, e⟩ := X.run P.1 (by convert a using 1; omega) hu (by omega)
  --> v : V.valid M p e✝ = 1;  h : ℕ;  m back : ℕ → ℕ;  w✝ : ℝ → ℝ → ℝ → ℝ → ℕ;  hp : h % 4294967296 = p
  --> hm : ∀ a < p + o, m a = M a;  hb : ∀ n < 131072, back n = M (p + o - 1 - n)
  --> e : M (p + o) = if u % 8 > 4 then V.field m w✝ (p + o) (h % 4294967296) (u / 8) else if back 0 = 0 then 0 else V.execute m back h u (u / 8 % 4) (u / 32 % 4) (u / 256 % 256) (u / 65536)
  rw [if_neg (by omega)] at e
  --> e : M (p + o) = if back 0 = 0 then 0 else V.execute m back h u (u / 8 % 4) (u / 32 % 4) (u / 256 % 256) (u / 65536)
  split_ifs at e with k
  --> k : back 0 = 0;  e : M (p + o) = 0
  exacts [(ne e).elim, ⟨ne, by rwa [hb 0 (by simp)] at k, h, m, back, hp, hm, hb, e⟩]
termination_by 64 - o % 64

theorem regs (vi : V.valid M (M (p + 12)) p = 1) (vo : V.valid M (M (p + 13)) p = 1) (par : M (p + 2) < 144 ∧ M (p + 10) ≤ 1024) :
    Regs (M (p + 1)) (M (p + 2)) (M (p + 10)) (V.val M p) (magn M p) (ld M p) := by
  have F := X.fmt (X.valid v).1 hf
  --> F : Fmt (M (p + 1))
  refine ⟨F, X.L, X.mono, par, fun i => val_wd ▸ num_mag .., fun q a b h => ?_⟩
  --> q a b : ℕ;  h : q < 72 ∧ b < 16 ∧ a < 32 ∧ words (M (p + 1)) q a b ≠ 0  ⊢ (long)
  obtain ⟨s, O, hs⟩ := F.word h
  --> s : ℕ
  --> O : WordOk (M (p + 1)) q a b (pos (M (p + 1)) (item q a b)) (words (M (p + 1)) q a b) (count (M (p + 1)) q a b) s
  --> hs : kind q b > 2 → s = item q a b  ⊢ (long)
  have w3 : 0 < words (M (p + 1)) q a b ∧ words (M (p + 1)) q a b ≤ 3 := by
    have := F.dig (a + 2 * b) (by omega); have := F.bounds; have := F.rdeg_le q
    --> this✝¹ : 0 < digits (M (p + 1)) (a + 2 * b) ∧ digits (M (p + 1)) (a + 2 * b) ≤ 3
    --> this✝ : fout (M (p + 1)) ≤ 24 ∧ 0 < frows (M (p + 1)) ∧ 2 * frows (M (p + 1)) ≤ fout (M (p + 1)) + 1 ∧ 2 ≤ rowdeg (M (p + 1)) 0 ∧ rowdeg (M (p + 1)) 0 ≤ fdeg (M (p + 1)) ∧ fdeg (M (p + 1)) ≤ 24
    --> this : rdeg (M (p + 1)) q ≤ fdeg (M (p + 1))
    refine ⟨by omega, ?_⟩
    --> ⊢ words (M (p + 1)) q a b ≤ 3
    unfold words has
    split_ifs <;> first | omega | exact (F.dig _ (by unfold level; omega)).2
  unfold dot
  generalize words (M (p + 1)) q a b = w, count (M (p + 1)) q a b = n at *
  --> w n : ℕ;  h : q < 72 ∧ b < 16 ∧ a < 32 ∧ w ≠ 0
  --> O : WordOk (M (p + 1)) q a b (pos (M (p + 1)) (item q a b)) w n s;  w3 : 0 < w ∧ w ≤ 3  ⊢ (long)
  have key (k) (hk : k < w) : wd M p (item q a b) k ≠ 0 ∧ ∃ h m back u, wd M p (item q a b) k = V.execute m back h u k (w - 1 - k) n s ∧
      (∀ a < p + 14, m a = M a) ∧ h % PC = p ∧ u % 8 = kind q b ∧ back 0 = wd M p (item q a b) (k + 1) ∧ ∀ i ∈ range n, ∀ j < 3,
        V.x back (w - 1 - k) s i j = wd M p (term (M (p + 1)) q a b i % 65536) j ∧ V.y back (w - 1 - k) s i j = wd M p (term (M (p + 1)) q a b i / 65536) j := by
    have := O.bounds; have := (X.F _ (X.valid v).1).2.2.1
    --> this✝ : w ≤ pos (M (p + 1)) (item q a b) % 64 ∧ 14 + w ≤ pos (M (p + 1)) (item q a b) + 1 ∧ pos (M (p + 1)) (item q a b) + 26 < fsize (M (p + 1)) ∧ n < 256
    --> this : fsize (M (p + 1)) ≤ 65536
    have : kind q b < 5 := by unfold kind; /-> ⊢ (if q = 0 then 4 else if q = 7 ∨ b = 15 then 2 else if q < 7 then 3 else 1) < 5 -/ split_ifs <;> simp
    have sub := Nat.add_sub_assoc (show k ≤ pos (M (p + 1)) (item q a b) by omega)
    --> sub : ∀ (n : ℕ), n + pos (M (p + 1)) (item q a b) - k = n + (pos (M (p + 1)) (item q a b) - k)
    obtain ⟨ne, -, h, m, back, hp, hm, hb, e⟩ := X.exec v hf P (sub _ ▸ O.code k hk) (by omega)
    --> v : V.valid M p e✝ = 1;  ne : M (p + (pos (M (p + 1)) (item q a b) - k)) ≠ 0;  h : ℕ;  m back : ℕ → ℕ
    --> hp : h % 4294967296 = p;  hm : ∀ a_1 < p + (pos (M (p + 1)) (item q a b) - k), m a_1 = M a_1
    --> hb : ∀ n < 131072, back n = M (p + (pos (M (p + 1)) (item q a b) - k) - 1 - n)
    --> e : M (p + (pos (M (p + 1)) (item q a b) - k)) = V.execute m back h (kind q b + 8 * k + 32 * (w - 1 - k) + 256 * n + 65536 * s) ((kind q b + 8 * k + 32 * (w - 1 - k) + 256 * n + 65536 * s) / 8 % 4) ((kind q b + 8 * k + 32 * (w - 1 - k) + 256 * n + 65536 * s) / 32 % 4) ((kind q b + 8 * k + 32 * (w - 1 - k) + 256 * n + 65536 * s) / 256 % 256) ((kind q b + 8 * k + 32 * (w - 1 - k) + 256 * n + 65536 * s) / 65536)
    rw [← sub] at ne e
    --> ne : M (p + pos (M (p + 1)) (item q a b) - k) ≠ 0;  e : M (p + pos (M (p + 1)) (item q a b) - k) = …
    refine ⟨ne, h, m, back, _, e.trans (by simp (disch := omega) only [fun q a b c i h => @decode q a b c i _ h rfl]; rfl), fun a _ => hm a (by omega), hp, by omega,
      (hb 0 (by simp)).trans (congrArg M (by omega)), fun i hi j _ => ?_⟩
    --> i : ℕ;  hi : i ∈ range n;  j : ℕ;  x✝ : j < 3
    have := O.terms i (mem_range.1 hi)
    --> this : terms (s + i) % 65536 + w + pos (M (p + 1)) (term (M (p + 1)) q a b i % 65536) = pos (M (p + 1)) (item q a b) ∧ terms (s + i) / 281474976710656 + w + pos (M (p + 1)) (term (M (p + 1)) q a b i / 65536) = pos (M (p + 1)) (item q a b)
    constructor <;> exact (hb _ (by omega)).trans (congrArg M (by omega))
  choose! ne h m back u e hm R using key
  --> v : V.valid M p e✝ = 1;  ne : ∀ k < w, wd M p (item q a b) k ≠ 0;  h : ℕ → ℕ;  m back : ℕ → ℕ → ℕ
  --> u : ℕ → ℕ
  --> e : ∀ k < w, wd M p (item q a b) k = V.execute (m k) (back k) (h k) (u k) k (w - 1 - k) n s
  --> hm : ∀ k < w, ∀ a < p + 14, m k a = M a
  --> R : ∀ k < w, h k % 4294967296 = p ∧ u k % 8 = kind q b ∧ back k 0 = wd M p (item q a b) (k + 1) ∧ ∀ i ∈ range n, ∀ j < 3, V.x (back k) (w - 1 - k) s i j = wd M p (term (M (p + 1)) q a b i % 65536) j ∧ V.y (back k) (w - 1 - k) s i j = wd M p (term (M (p + 1)) q a b i / 65536) j
  --> ⊢ (long)
  replace ne := ne 0 w3.1
  --> ne : wd M p (item q a b) 0 ≠ 0  ⊢ (long)
  replace e := fun k hk => by
    --> k : ?m.966;  hk : ?m.970 k  ⊢ ?m.971 k hk
    have := e k hk
    --> k : ℕ;  hk : k < w
    --> this : wd M p (item q a b) k = V.execute (m k) (back k) (h k) (u k) k (w - 1 - k) n s
    specialize R k hk; specialize hm k hk
    --> hm : ∀ a < p + 14, m k a = M a
    --> R : h k % 4294967296 = p ∧ u k % 8 = kind q b ∧ back k 0 = wd M p (item q a b) (k + 1) ∧ ∀ i ∈ range n, ∀ j < 3, V.x (back k) (w - 1 - k) s i j = wd M p (term (M (p + 1)) q a b i % 65536) j ∧ V.y (back k) (w - 1 - k) s i j = wd M p (term (M (p + 1)) q a b i / 65536) j
    clear * - R hm this
    simp (disch := first | with_reducible assumption | omega) only [V.execute, show V.carried = fun b w => carried w (b 0) from rfl, R, hm] at this
    exact this
  refine ⟨fun k => ?_, fun k => ?_, fun k ni => ?_, fun k => ?_⟩ <;> simp only [k, Nat.reduceEqDiff, ↓reduceIte] at e
  --> k : kind q b = 1
  --> ⊢ |∑ m ∈ range n, pv (V.val M p) (term (M (p + 1)) q a b m) - cf (V.val M p) q a b| ≤ 9 * (↑n + 1) / 18014398509481984 ^ w
  · have D := Digits.sum (z := fun i => pv (V.val M p) (term (M (p + 1)) q a b i)) (fun i => Eq.subst (motive := (Digits 1 · _ _ _))
      (congrArg₂ (· * ·) val_wd val_wd).symm (prod_spec ..)) n
    simp only [← Nat.cast_sum] at D
    have := of_top ne ((e 0 w3.1).trans (if_pos rfl))
    --> this : wd M p (item q a b) 0 = carried (w - 1 - 0) (wd M p (item q a b) (0 + 1)) n (∑ x ∈ range n, prod0 (wd M p (term (M (p + 1)) q a b x % 65536) 0) (wd M p (term (M (p + 1)) q a b x / 65536) 0) + 36028797018963968) - n * 72057594037927944 ∧ wd M p (item q a b) 0 < 72057594037927936
    rw [cf, val_wd]
    --> ⊢ |… - num (wd M p (item q a b) 0) (wd M p (item q a b) 1) (wd M p (item q a b) 2)| ≤ …
    exact D.carry _ _ _ w3 ⟨ne, this.2⟩ (by simpa only [Nat.sub_zero] using this.1) (by simpa using e 1) (by simpa using e 2)
  --> k : kind q b = 2
  --> e : ∀ k < w, wd M p (item q a b) k = V.top (∑ x ∈ range n, prodabs (wd M p (term (M (p + 1)) q a b x % 65536) 0) (wd M p (term (M (p + 1)) q a b x / 65536) 0) + 36028797018963968)
  --> ⊢ ∑ m ∈ range n, pv (magn M p) (term (M (p + 1)) q a b m) ≤ magn M p (item q a b)
  · have := of_top ne (e 0 w3.1)
    --> this : wd M p (item q a b) 0 = ∑ x ∈ range n, prodabs (wd M p (term (M (p + 1)) q a b x % 65536) 0) (wd M p (term (M (p + 1)) q a b x / 65536) 0) + 36028797018963968 ∧ wd M p (item q a b) 0 < 72057594037927936
    rw [magn, le_div_iff₀ (by simp), sum_mul]
    --> ⊢ ∑ i ∈ range n, pv (magn M p) (term (M (p + 1)) q a b i) * 18014398509481984 ≤ ↑(mag (wd M p (item q a b) 0)) + 1
    refine le_add_of_le_of_nonneg (le_trans (sum_le_sum fun i _ => ?_) ((Nat.cast_sum ..).ge.trans (Nat.cast_le.2 (Nat.le_of_add_le_add_right
      (this.1.ge.trans (by unfold mag; omega)))))) zero_le_one
    --> i : ℕ;  x✝ : i ∈ range n
    --> ⊢ … ≤ ↑(prodabs (wd M p (term (M (p + 1)) q a b i % 65536) 0) (wd M p (term (M (p + 1)) q a b i / 65536) 0))
    have := prodabs_le (wd M p (term (M (p + 1)) q a b i % 65536) 0) (wd M p (term (M (p + 1)) q a b i / 65536) 0)
    --> this : (mag (wd M p (term (M (p + 1)) q a b i % 65536) 0) + 1) * (mag (wd M p (term (M (p + 1)) q a b i / 65536) 0) + 1) ≤ 18014398509481984 * prodabs (wd M p (term (M (p + 1)) q a b i % 65536) 0) (wd M p (term (M (p + 1)) q a b i / 65536) 0)
    rify at this
    --> this : (↑(mag …) + 1) * (↑(mag …) + 1) ≤ 18014398509481984 * ↑(prodabs … …)
    unfold pv magn; /-> ⊢ (↑(mag …) + 1) / 18014398509481984 * ((↑(mag …) + 1) / 18014398509481984) * 18014398509481984 ≤ ↑(prodabs (wd M p (term (M (p + 1)) q a b i % 65536) 0) (wd M p (term (M (p + 1)) q a b i / 65536) 0)) -/ linarith
  --> k : kind q b = 3;  ni : item q a b ≠ 3072
  --> e : ∀ k < w, wd M p (item q a b) k = V.load (m k) (h k) (s / 512) (s % 32) (s / 32 % 16) k
  --> ⊢ |ld M p q a b - cf (V.val M p) q a b| ≤ 9 / 18014398509481984 ^ w
  · have b15 : b ≠ 15 := by rintro rfl; simp [kind, ite_eq_iff] at k
    have s : s / 512 = q ∧ s % 32 = a ∧ s / 32 % 16 = b := by unfold item at hs; /-> hs : kind q b > 2 → s = 512 * q + 32 * b + a -/ omega
    rw [cf, val_wd, ld, Z.co, V.val]
    refine ret_load w3 ne fun k hk => ?_
    --> k : ℕ;  hk : k < w  ⊢ (long)
    simp only [e k hk, V.load, s, R k hk, ni, or_false]
    have := X.valid (z := M (p + if q < 4 then 13 else 12)) (M := M) (e := p) (by split_ifs <;> assumption)
    --> this : M (M (p + if q < 4 then 13 else 12) + 1) < nfmt ∧ M (p + if q < 4 then 13 else 12) + fsize (M (M (p + if q < 4 then 13 else 12) + 1)) ≤ p ∧ 64 ≤ fsize (M (M (p + if q < 4 then 13 else 12) + 1)) ∧ V.post M (M (p + if q < 4 then 13 else 12)) + 26 = M (p + if q < 4 then 13 else 12) + fsize (M (M (p + if q < 4 then 13 else 12) + 1))
    --> ⊢ (long)
    replace := And.intro this <| X.pos_lt (i := item (69 + (q - 1) % 3) a b) ⟨this.1, by unfold item; /-> ⊢ 512 * (69 + (q - 1) % 3) + 32 * b + a < 36864 ∧ (M (M (p + if q < 4 then 13 else 12) + 1) < 2 → 35328 ≤ 512 * (69 + (q - 1) % 3) + 32 * b + a ∧ (512 * (69 + (q - 1) % 3) + 32 * b + a) % 512 < 480) -/ omega⟩
    --> this : (… ∧ …) ∧ pos (M (M (p + if q < 4 then 13 else 12) + 1)) (item (69 + (q - 1) % 3) a b) + 26 < fsize (M (M (p + if q < 4 then 13 else 12) + 1))
    --> ⊢ (long)
    specialize hm k hk
    --> hm : ∀ a < p + 14, m k a = M a  ⊢ (long)
    clear * - hm this
    by_cases h : q < 4 <;> simp only [h, ↓reduceIte] at this ⊢ <;> simp (disch := omega) only [hm]
  --> k : kind q b = 4
  --> e : ∀ k < w, wd M p (item q a b) k = if k > 0 then 18014398509481984 else V.top (const (M (p + 1)) (M (p + 2)) (M (p + 10)) (s % 32) (s / 32) + 36028797018963968)
  --> ⊢ const (M (p + 1)) (M (p + 2)) (M (p + 10)) a b < 36028797018963968 ∧ ↑(const (M (p + 1)) (M (p + 2)) (M (p + 10)) a b) / 18014398509481984 ≤ magn M p (item q a b) ∧ (w = 3 → V.val M p (item q a b) = ↑(const (M (p + 1)) (M (p + 2)) (M (p + 10)) a b) / 18014398509481984)
  obtain rfl : q = 0 := by unfold kind at k; /-> k : (if q = 0 then 4 else if q = 7 ∨ b = 15 then 2 else if q < 7 then 3 else 1) = 4 -/ split_ifs at k <;> omega
  --> ⊢ … ∧ … ≤ magn M p (item 0 a b) ∧ (w = 3 → V.val M p (item 0 a b) = …)
  simp only [show s % 32 = a ∧ s / 32 = b by unfold item at hs; omega] at e
  --> e : ∀ k < w, wd M p (item 0 a b) k = if k > 0 then 18014398509481984 else V.top (const (M (p + 1)) (M (p + 2)) (M (p + 10)) a b + 36028797018963968)
  have := of_top ne ((e 0 w3.1).trans (if_neg (by simp)))
  --> this : wd M p (item 0 a b) 0 = const (M (p + 1)) (M (p + 2)) (M (p + 10)) a b + 36028797018963968 ∧ wd M p (item 0 a b) 0 < 72057594037927936
  refine ⟨by omega, by unfold magn mag; gcongr; norm_cast; omega, fun h => ?_⟩
  --> R : ∀ k < w, h✝¹ k % 4294967296 = p ∧ …;  h : w = 3
  --> ⊢ V.val M p (item 0 a b) = ↑(const (M (p + 1)) (M (p + 2)) (M (p + 10)) a b) / 18014398509481984
  rw [val_wd, num_eq, Nat.mod_eq_of_lt this.2, this.1, e 1 (by omega), e 2 (by omega), Nat.cast_add]
  norm_num; /-> ⊢ (… + 36028797018963968) / 18014398509481984 - 2 = ↑(const (M (p + 1)) (M (p + 2)) (M (p + 10)) a b) / 18014398509481984 -/ ring

end Machine
end
end Hn.L

end

section -- L.Rec

set_option maxHeartbeats 400000

/-! Every valid record is a model of an iterate of the map. -/

namespace Hn.L
open Numerics Finset
noncomputable section

scoped macro:max M:ident noWs "⟪" p:term ", " k:term "⟫" : term => `($M (V.post $M $p + $k))

def chart (M : ℕ → ℕ) (a : ℕ) : Chart :=
  if M a < a then (chart M (M a)).comp (.up (flt (M (a + 2))) (flt (M (a + 4))) (flt (M (a + 6))) (flt (M (a + 8))) (flt (M (a + 10)))) else .root

def poly (M : ℕ → ℕ) (p c : ℕ) : C2 → ℂ := ev (tri 25) (Z.co M p c)

def Holds (M : ℕ → ℕ) (p : ℕ) (G : C2 → C2) (S : C2 → ℂ) : Prop :=
  ∃ P, Model G S (poly M p) (lval (V.rad M p 0)) (lval (V.rad M p 1)) (fun k => lval M⟪p, k⟫) P

def Core (M : ℕ → ℕ) (p : ℕ) : C2 → Prop := In (0.98 * lval (V.rad M p 0)) (0.98 * lval (V.rad M p 1))

structure Rec (st : C2 → ℕ) (M : ℕ → ℕ) (W : ℕ → ℝ) (p : ℕ) : Prop where
  model : Holds M p ((chart M M⟪p, 18⟫).move (chart M M⟪p, 19⟫) M⟪p, 20⟫) fun z => (chart M M⟪p, 18⟫).cost (chart M M⟪p, 19⟫) M⟪p, 20⟫ z - W p
  flags : ∀ z, Core M p z → ∀ j, letI s := st (F^[j] ((chart M M⟪p, 18⟫).f z))
    (j = 0 → s ≤ M⟪p, 23⟫) ∧ (0 < j → j < M⟪p, 20⟫ → s ≤ M⟪p, 24⟫) ∧ (j = M⟪p, 21⟫ → s ≤ M⟪p, 22⟫)

variable {st : C2 → ℕ} {M : ℕ → ℕ} {W : ℕ → ℝ} {a b c i k n p e zi zo : ℕ} {x y : ℝ} {z : C2}

theorem chart_zero : chart M 0 = .root := by rw [chart]; /-> ⊢ (if M 0 < 0 then (chart M (M 0)).comp (Chart.up (flt (M (0 + 2))) (flt (M (0 + 4))) (flt (M (0 + 6))) (flt (M (0 + 8))) (flt (M (0 + 10)))) else Chart.root) = Chart.root -/ simp
theorem chart_d : (chart M a).d = 1 := by fun_induction chart M a <;> simp [*]
theorem flt_zero : flt 0 = 0 := by simp [flt]

theorem Tables.poly {s} (T : Tables) (h : V.valid M p e = 1) (hc : c < 3)
    (hs : ∀ a b, (Supp (M (p + 1)) a b → (a, b) ∈ s) ∧ ((a, b) ∈ s → a + 2 * b < 25)) : poly M p c z = ev s (Z.co M p c) z :=
  ev_supp fun a b ne => ⟨fun m => (hs a b).1 (by_contra fun k => ne (if_pos ((T.supp (T.valid h).1 hc (mem_tri.1 m)).2 k))),
    fun m => mem_tri.2 ((hs a b).2 m)⟩

theorem lval_le (h : a ≤ b) : lval a ≤ lval b := by rify at h; /-> h : ↑a ≤ ↑b -/ logs
theorem lval_one : lval ONE = 1 := by simp [lval_eq, ex2_zero]
theorem lval_two : lval (1024 * a) = two a := by logs

theorem maj_scale {s c} {e a b u v w : ℝ} (he : 0 < e) (ha : 0 < a) (hb : 0 < b) :
    maj s (fun i j => c i j * e / (a ^ i * b ^ j)) (a * x) (b * y) u v w = e * maj s c x y u v w := by
  simp only [maj, mul_sum, abs_div, abs_mul, abs_pow, abs_of_pos, he, ha, hb, mul_pow]
  --> ⊢ ∑ x_1 ∈ s, |c x_1.1 x_1.2| * e / (a ^ x_1.1 * b ^ x_1.2) * (a ^ x_1.1 * x ^ x_1.1) * (b ^ x_1.2 * y ^ x_1.2) * (u + ↑x_1.1 * v + ↑x_1.2 * w) = ∑ i ∈ s, e * (|c i.1 i.2| * x ^ i.1 * y ^ i.2 * (u + ↑i.1 * v + ↑i.2 * w))
  exact sum_congr rfl fun _ _ => by field

theorem of_else {c : Prop} [Decidable c] (h : (if c then a else b) ≤ 1) (ha : 1 < a := by decide) : ¬c ∧ b ≤ 1 := by grind
theorem le_ite {c : Prop} {_ : Decidable c} (h : c → n ≤ a) (k : ¬c → n ≤ b) : n ≤ if c then a else b := iteInduction h k

namespace Logs
variable (L : Logs)
include L

theorem size : Lg (two e * (magn M p i * rpow (M (p + 2)) ^ n)) (V.size M p i e n) ONE := by
  delta V.size
  --> ⊢ Lg … (lg (mag (M (p + pos (M (p + 1)) i))) + 1024 * e - (64 * n * M (p + 2) + 55296)) 1048576
  convert ((Lg.lg L).mul .rfl).div 0 rfl using 1
  --> ⊢ two e * (magn M p i * rpow (M (p + 2)) ^ n) = (↑(mag (M (p + pos (M (p + 1)) i))) + 1) * lval (1024 * e) / ex2 (↑(64 * n * M (p + 2) + 55296) - 0)
  · rw [lval_two, ← rpow_mul, rpow_eq, ← sub_neg_eq_add _ (1 : ℝ), show -64 * ↑(n * M (p + 2)) = (55296 : ℝ) - (↑(64 * n * M (p + 2) + 55296) - 0) by
      rw [Nat.cast_add]; push_cast; ring, ← ex2_div, ex2_two 54, magn, wd, Nat.sub_zero]
    --> ⊢ two e * (… / 18014398509481984 * (2 ^ 54 / …)) = (↑(mag (M (p + pos (M (p + 1)) i))) - -1) * two e / ex2 (↑(64 * n * M (p + 2) + 55296) - 0)
    ring
  --> ⊢ 1048576 = 0 + 1048576 - 0
  · simp

theorem adj (h : Lg x a ONE) (g : Lg y b ONE) : Lg ((lval M⟪p, 9 - i⟫ * x + lval M⟪p, 7 - i⟫ * y) / (lval (V.rad M p 0) * lval (V.rad M p 1)))
    (V.adj M (V.post M p + k) p k i a b) ONE := by
  delta V.adj V.own
  --> ⊢ Lg … (ladd (M (V.post M p + k - k + (6 + 3 - i)) + a) (M (V.post M p + k - k + (6 + 1 - i)) + b) + 1048576 - (V.rad M p 0 + V.rad M p 1)) 1048576
  rw [Nat.add_sub_cancel (m := k)]
  --> ⊢ Lg … (ladd (M (V.post M p + (6 + 3 - i)) + a) (M (V.post M p + (6 + 1 - i)) + b) + 1048576 - (V.rad M p 0 + V.rad M p 1)) 1048576
  convert (((Lg.rfl.mul h).add L (Lg.rfl.mul g)).shift (b := ONE)).div (ONE + ONE) _ using 1
  --> ⊢ 1048576 = 1048576 + 1048576 + ↑1048576 - (1048576 + 1048576)
  exacts [by simp, by logs]

theorem move (k c : ℕ) : Lg (lval M⟪p, 3 + c⟫ + lval M⟪zo, 15 + c⟫ * lval (V.rad M zo c)) (V.move M (V.post M p + k) k zo c) ONE := by
  delta V.move V.own V.outer
  --> ⊢ Lg … (ladd (M (V.post M p + k - k + (3 + c))) (M (V.post M zo + (15 + c)) + V.rad M zo c - 1048576)) 1048576
  rw [Nat.add_sub_cancel (m := k)]
  --> ⊢ Lg … (ladd (M (V.post M p + (3 + c))) …) 1048576
  exact Lg.rfl.add L (Lg.rfl.mul .rfl).sub

theorem spread : Lg (two (M (p + 5 + c)) * (magn M p (item (4 + c) (fdeg (M (p + 1)) + 1 - n) 15) * rpow (M (p + 2)) ^ n) + lval M⟪p, 3 + c⟫)
    (V.spread M (V.post M p + k) p k c n) ONE := by
  delta V.spread V.own
  --> ⊢ Lg … (ladd (V.size M p (item (4 + c) (fdeg (M (p + 1)) + 1 - n) 15) (M (p + 5 + c)) n) (M (V.post M p + k - k + (3 + c)))) 1048576
  rw [Nat.add_sub_cancel (m := k)]
  --> ⊢ Lg … (ladd … (M (V.post M p + (3 + c)))) 1048576
  exact L.size.add L .rfl
end Logs

def five (u : ℕ → ℝ) (z : C2) : ℂ := u 0 + u 1 * z.1 + u 2 * z.1 ^ 2 + u 3 * z.1 ^ 3 + u 4 * z.2

theorem five_diff {u} : Differentiable ℂ (five u) := by unfold five; /-> ⊢ Differentiable ℂ fun z => ↑(u 0) + ↑(u 1) * z.1 + ↑(u 2) * z.1 ^ 2 + ↑(u 3) * z.1 ^ 3 + ↑(u 4) * z.2 -/ fun_prop

theorem five_grad {u} : grad (five u) z = (u 1 + 2 * u 2 * z.1 + 3 * u 3 * z.1 ^ 2, ↑(u 4)) := by
  simp only [grad, ← (five_diff z).lineDeriv_eq_fderiv, lineDeriv, five]
  --> ⊢ (deriv (fun t => ↑(u 0) + ↑(u 1) * (z + t • (1, 0)).1 + ↑(u 2) * (z + t • (1, 0)).1 ^ 2 + ↑(u 3) * (z + t • (1, 0)).1 ^ 3 + ↑(u 4) * (z + t • (1, 0)).2) 0, deriv (fun t => ↑(u 0) + ↑(u 1) * (z + t • (0, 1)).1 + ↑(u 2) * (z + t • (0, 1)).1 ^ 2 + ↑(u 3) * (z + t • (0, 1)).1 ^ 3 + ↑(u 4) * (z + t • (0, 1)).2) 0) = …
  simp (disch := fun_prop)
  --> ⊢ ↑(u 1) + ↑(u 2) * (2 * z.1) + ↑(u 3) * (3 * z.1 ^ 2) = ↑(u 1) + 2 * ↑(u 2) * z.1 + 3 * ↑(u 3) * z.1 ^ 2
  ring

macro "pick_field" : tactic => `(tactic| simp +instances only [V.compose, V.inner, V.outer, V.own, Nat.add_sub_cancel, Nat.reduceLT, Nat.reduceAdd, Nat.reduceMul,
  Nat.reduceSub, Nat.reduceDiv, Nat.reduceMod, Nat.reduceEqDiff, ↓reduceIte, show ∀ n, n + 4 - 3 = n + 1 ∧ n + 5 - 3 = n + 2 by omega])

namespace Machine
variable (X : Machine st M W) (v : V.valid M p e = 1)
include X v

theorem rad : lval (V.rad M p 0) = two (M (p + 3)) * rpow (M (p + 2)) ∧ lval (V.rad M p 1) = two (M (p + 3 + 1)) * rpow (M (p + 2)) ^ 2 := by
  have : ¬(_ ∨ _ ∨ _ ∨ M (p + 3 + 1) < _) := X.guard v
  --> this : ¬(M (p + 2) < 16 ∨ M (p + 2) ≥ 144 ∨ M (p + 3) < 18 ∨ M (p + 3 + 1) < 18)
  simp only [lval_eq, V.rad, add_zero]
  --> ⊢ ex2 (↑(1024 * M (p + 3) - 64 * (0 + 1) * M (p + 2)) - 1048576) = two (M (p + 3)) * rpow (M (p + 2)) ∧ ex2 (↑(1024 * M (p + 3 + 1) - 64 * (1 + 1) * M (p + 2)) - 1048576) = …
  constructor <;> rw [Nat.cast_sub (by omega)] <;> logs

theorem exact {d c s y q w G S} (hf : M (p + 1) < 2) (hw : V.wrong M p d c s y q w = 0) (hk : w = 0 ∨ M (p + 1) = 1 ∧ (d = 0 ∨ s = 0))
    (h : ∀ z, letI P i := five (ideal d c s y q w i) z; G z = (P 0, P 1) ∧ S z = P 2) : Holds M p G S := by
  have l0 := @lval_pos; have t0 := @two_pos'
  --> l0 : ∀ {n : ℕ}, 0 < lval n;  t0 : ∀ {n : ℕ}, 0 < two n
  refine ⟨fun i => five (ideal d c s y q w i), fun _ => five_diff, fun i hi z hz => ?_, fun z _ => (sub_le_self _ l0.le).trans (norm_one.ge.trans_eq (congrArg (‖·‖) ?_)),
    fun z hz => ⟨z, hz.mono (by norm_num [l0]) (by norm_num [l0]), by simp [In, l0, l0.le], by simp [h, l0.le]⟩⟩
  swap
  --> z : C2;  x✝ : In (63 / 64 * lval (V.rad M p 0)) (63 / 64 * lval (V.rad M p 1)) z
  --> ⊢ 1 = om (grad (five (ideal d c s y q w 0)) z) (grad (five (ideal d c s y q w 1)) z)
  · rcases hk with rfl | ⟨-, rfl | rfl⟩ <;> simp [five_grad, om, ideal] <;> (try split_ifs) <;> push_cast <;> ring
  --> i : ℕ;  hi : i < 3;  z : C2;  hz : In (lval (V.rad M p 0)) (lval (V.rad M p 1)) z
  --> ⊢ ‖five (ideal d c s y q w i) z - poly M p i z‖ ≤ lval (M (V.post M p + i))
  replace hz : In (two (M (p + 3))) (two (M (p + 3 + 1))) z := by refine hz.mono ?_ ?_ <;> simp [X.rad v, t0, ← rpow_mul, rpow_le]
  rw [X.poly (s := {(0, 0), (1, 0), (2, 0), (3, 0), (0, 1)}) v hi (by simp [Supp]; omega), X.literal v hf i (by omega), V.literal, if_pos hi, lval_two]
  --> ⊢ ‖five (ideal d c s y q w i) z - ev {(0, 0), (1, 0), (2, 0), (3, 0), (0, 1)} (Z.co M p i) z‖ ≤ two (M (p + 9 - i) - 158 + 3)
  refine nle (norm_sum_le_of_le (range 5) (n := fun _ => two (M (p + 9 - i) - 158))
    (f := fun m => ↑(ideal d c s y q w i m - Z.co M p i (m % 4) (m / 4)) * mon z (m % 4, m / 4)) fun m hm => ?_)
    (by simp [sum_range_succ, ev, five, mon]; ring) (by rw [two_sub 3 rfl]; simp; /-> ⊢ 5 * (two (M (p + 9 - i) - 158 + 3) / 2 ^ 3) ≤ two (M (p + 9 - i) - 158 + 3) -/ linarith [@t0 (M (p + 9 - i) - 158 + 3)])
  --> m : ℕ;  hm : m ∈ range 5
  --> ⊢ ‖↑(ideal d c s y q w i m - Z.co M p i (m % 4) (m / 4)) * mon z (m % 4, m / 4)‖ ≤ two (M (p + 9 - i) - 158)
  replace hw := sum_eq_zero_iff.1 (sum_eq_zero_iff.1 hw i (mem_range.2 hi)) m hm
  --> hw : (if pos (M (p + 1)) (item (69 + i) (m % 4) (m / 4)) = 0 ∨ |V.val M p (item (69 + i) (m % 4) (m / 4)) * two (M (p + 9 - i)) - ideal d c s y q w i m * if m < 4 then two (M (p + 3)) ^ m else two (M (p + 3 + 1))| ≤ two (M (p + 9 - i) - 158) then 0 else 1) = 0
  rw [mem_range] at hm
  --> hm : m < 5
  rw [Z.co]
  --> ⊢ ‖↑(ideal d c s y q w i m - if pos (M (p + 1)) (item (69 + i) (m % 4) (m / 4)) = 0 then 0 else V.val M p (item (69 + i) (m % 4) (m / 4)) * two (M (p + 9 - i)) / (two (M (p + 3)) ^ (m % 4) * two (M (p + 3 + 1)) ^ (m / 4))) * mon z (m % 4, m / 4)‖ ≤ two (M (p + 9 - i) - 158)
  split_ifs with k
  --> k : pos (M (p + 1)) (item (69 + i) (m % 4) (m / 4)) = 0
  --> ⊢ ‖↑(ideal d c s y q w i m - 0) * mon z (m % 4, m / 4)‖ ≤ two (M (p + 9 - i) - 158)
  · rw [X.supp (X.valid v).1 hi (by omega), Supp] at k
    --> k : ¬(M (p + 1) < 2 ∧ (m / 4 = 0 ∧ m % 4 ≤ 1 + 2 * M (p + 1) ∨ m % 4 + m / 4 = 1) ∨ 1 < M (p + 1) ∧ m % 4 + 2 * (m / 4) ≤ rowdeg (M (p + 1)) 0)
    obtain rfl | rfl : m = 2 ∨ m = 3 := by omega
    --> ⊢ ‖↑(ideal d c s y q w i 2 - 0) * mon z (2 % 4, 2 / 4)‖ ≤ two (M (p + 9 - i) - 158)
    all_goals simp [ideal, hk.resolve_right fun h => absurd h.1 (by omega), t0.le]
  --> k : ¬pos (M (p + 1)) (item (69 + i) (m % 4) (m / 4)) = 0
  --> ⊢ ‖↑(ideal d c s y q w i m - …) * mon z (m % 4, m / 4)‖ ≤ two (M (p + 9 - i) - 158)
  have D := mul_pos (pow_pos (@t0 (M (p + 3))) (m % 4)) (pow_pos (@t0 (M (p + 3 + 1))) (m / 4))
  --> D : 0 < two (M (p + 3)) ^ (m % 4) * two (M (p + 3 + 1)) ^ (m / 4)
  have := @t0 (M (p + 3))
  --> this : 0 < two (M (p + 3))
  grw [← (Classical.not_not.1 fun h => one_ne_zero ((if_neg h).symm.trans hw)).resolve_left k, mon, norm_mul, norm_mul, norm_pow, norm_pow, hz.1, hz.2]
  --> ⊢ ‖…‖ * (two (M (p + 3)) ^ (m % 4, m / 4).1 * two (M (p + 3 + 1)) ^ (m % 4, m / 4).2) ≤ |V.val M p (item (69 + i) (m % 4) (m / 4)) * two (M (p + 9 - i)) - ideal d c s y q w i m * if m < 4 then two (M (p + 3)) ^ m else two (M (p + 3 + 1))|
  rw [Complex.norm_real, norm_sub_rev, div_sub' D.ne', norm_div, Real.norm_of_nonneg D.le, div_mul_cancel₀ _ D.ne', mul_comm _ (ideal ..)]
  --> ⊢ ‖… - ideal d c s y q w i m * …‖ ≤ …
  clear * - hm
  interval_cases m <;> simp

theorem rec_literal (hf : M (p + 1) < 2) : Rec st M W p := by
  have E := X.literal v hf
  --> E : ∀ k < 26, M (V.post M p + k) = V.literal M p k (M (p + 12)) (M (p + 13))
  obtain ⟨m, _, hm, -, w⟩ := X.act p (ite_ne_right_iff.1 (ne_zero_of_eq_one v)).1.1
  --> m : ℕ → ℕ;  hm : ∀ a < p + 64, m a = M a
  --> w : W p = if m p / 4294967296 ≥ 1048576 ∧ m p % 4294967296 = p ∧ m (p + 1) > 1 then w✝ (m (p + 12)) + w✝ (m (p + 13)) + V.val m (m (p + 12)) (item 71 0 0) * two (m (m (p + 12) + 9 - 2)) else 0
  rw [if_neg (by rw [hm (p + 1) (by simp)]; omega)] at w
  --> w : W p = 0
  generalize M (p + 12) = a, M (p + 13) = d at E
  --> a d : ℕ;  E : ∀ k < 26, M (V.post M p + k) = V.literal M p k a d
  refine ⟨?_, fun z _ j => by simp [E, V.literal, X.le]; /-> z : C2;  x✝ : Core M p z;  j : ℕ  ⊢ 0 < j → j < 1 - a → st (F^[j] ((chart M (if a = 0 then 0 else if d = 0 then a else M a)).f z)) = 0 -/ omega⟩
  --> ⊢ Holds M p ((chart M (M (V.post M p + 18))).move (chart M (M (V.post M p + 19))) (M (V.post M p + 20))) fun z => (chart M (M (V.post M p + 18))).cost (chart M (M (V.post M p + 19))) (M (V.post M p + 20)) z - ↑(W p)
  have h := (E 25 (by simp)).symm.trans (ok v)
  --> h : V.literal M p 25 a d = 1
  by_cases a0 : a = 0 <;> simp [V.literal, a0, ite_eq_iff] at h
  --> a0 : a = 0;  h : (d = 0 ∧ 1 - M (p + 1) = 0) ∧ V.wrong M p d 0 1 0 0.4 (-1) = 0
  · refine X.exact v hf h.2 (.inr ⟨by omega, .inl h.1.1⟩) fun z => ?_
    --> z : C2
    --> ⊢ … (chart M (M (V.post M p + 19))) (M (V.post M p + 20)) z = ((fun i => five (ideal d 0 1 0 0.4 (-1) i) z) 0, (fun i => five (ideal d 0 1 0 0.4 (-1) i) z) 1) ∧ … = (fun i => five (ideal d 0 1 0 0.4 (-1) i) z) 2
    norm_num [E, V.literal, a0, h.1.1, w, Chart.root, chart_zero, Chart.cost, Chart.move, five, ideal, L.act, F]
    --> ⊢ (6 / 5 - ((6 / 5 - z.1) ^ 2 + 24 / 25 - (6 / 5 - z.1 + z.2)) = 7 / 5 * z.1 + -z.1 ^ 2 + z.2 ∧ 6 / 5 - z.1 - ((6 / 5 - z.1) ^ 2 + 24 / 25 - (6 / 5 - z.1 + z.2)) = 2 / 5 * z.1 + -z.1 ^ 2 + z.2) ∧ 2 * ((6 / 5 - z.1) ^ 3 / 6 - 12 / 25 * (6 / 5 - z.1) + -(3 / 5 * z.2) + 3 / 5 * (6 / 5 - z.1 - ((6 / 5 - z.1) ^ 2 + 24 / 25 - (6 / 5 - z.1 + z.2)))) + 72 / 125 = -(1 / 3 * z.1 ^ 3)
    and_intros <;> ring
  --> a0 : ¬a = 0
  --> h : (M a < a ∧ a + 10 < p ∧ d ≤ 1 ∧ (M (a + 10) = 0 ∨ M (p + 1) = 1 ∧ M (a + 2) = 0 ∧ M (a + 4) = 0)) ∧ V.wrong M p d (flt (M (a + 2))) (flt (M (a + 4))) (flt (M (a + 6))) (flt (M (a + 8))) (flt (M (a + 10))) = 0
  obtain ⟨⟨a1, -, d2, k⟩, h⟩ := h
  --> h : V.wrong M p d (flt (M (a + 2))) (flt (M (a + 4))) (flt (M (a + 6))) (flt (M (a + 8))) (flt (M (a + 10))) = 0
  --> a1 : M a < a;  d2 : d ≤ 1;  k : M (a + 10) = 0 ∨ M (p + 1) = 1 ∧ M (a + 2) = 0 ∧ M (a + 4) = 0
  refine X.exact v hf h (by rcases k with k | k <;> simp [k, flt_zero]) fun z => ?_
  --> z : C2  ⊢ (long)
  interval_cases d <;> simp [E, V.literal, a0, w, Chart.cost, Chart.move, (chart.eq_1 M a).trans (if_pos a1), chart_d, Chart.inv_f, Chart.f_inv,
    L.act, show 1 - a = 0 by omega, -Chart.up_f, -Chart.up_inv] <;> rcases k with k | k <;> simp [five, ideal, Chart.up, k, flt_zero] <;> and_intros <;> ring

variable (hf : 1 < M (p + 1)) (hi : M (p + 12) = zi) (ho : M (p + 13) = zo)
include hf hi ho

theorem verdict : (M⟪zi, 19⟫ = M⟪zo, 18⟫ ∧ Pages M p) ∧ Regs (M (p + 1)) (M (p + 2)) (M (p + 10)) (V.val M p) (magn M p) (ld M p) ∧
    (∀ c < 2, V.unfit M (V.post M p + 25) p 25 zi zo c ≤ 1) ∧ ∀ c < 3, ∀ z,
      poly M zi c z = ev (tri (fdeg (M (p + 1)) + 1)) (Z.co M zi c) z ∧ poly M zo c z = ev (outs (M (p + 1))) (Z.co M zo c) z := by
  subst hi ho
  --> ⊢ (M (V.post M (M (p + 12)) + 19) = M (V.post M (M (p + 13)) + 18) ∧ Pages M p) ∧ … ∧ (∀ c < 2, V.unfit M (V.post M p + 25) p 25 (M (p + 12)) (M (p + 13)) c ≤ 1) ∧ ∀ c < 3, ∀ (z : C2), poly M (M (p + 12)) c z = ev (tri (fdeg (M (p + 1)) + 1)) (Z.co M (M (p + 12)) c) z ∧ poly M (M (p + 13)) c z = ev (outs (M (p + 1))) (Z.co M (M (p + 13)) c) z
  obtain ⟨_, -, E⟩ := X.compose v hf 25 (by simp)
  --> w✝ : ℝ → ℝ → ℝ → ℝ → ℕ
  --> E : M (V.post M p + 25) = V.compose M w✝ (V.post M p + 25) p 25 (M (p + 12)) (M (p + 13))
  obtain ⟨vi, vo⟩ := X.parts v hf
  --> vi : V.valid M (M (p + 12)) p = 1;  vo : V.valid M (M (p + 13)) p = 1
  obtain ⟨⟨p0, p1, -⟩, -⟩ := ite_ne_right_iff.1 (ne_zero_of_eq_one v)
  --> p0 : p % 64 = 0;  p1 : p < 4294967296
  simp only [ok v, V.compose, Nat.reduceLT, Nat.reduceAdd, Nat.reduceEqDiff, ↓reduceIte] at E
  --> E : 1 = V.verdict M (V.post M p + 25) p 25 (M (p + 12)) (M (p + 13)) (M (M (p + 12) + 1)) (M (M (p + 13) + 1))
  obtain ⟨a, h⟩ := of_else E.ge
  --> a : ¬(V.valid M (M (p + 12)) p ≠ 1 ∨ V.valid M (M (p + 13)) p ≠ 1 ∨ V.inner M (M (p + 12)) 19 ≠ V.outer M (M (p + 13)) 18 ∨ M (p + 10) > 1024)
  obtain ⟨b, g⟩ := of_else h
  --> b : ¬((if M (M (p + 12) + 1) < 2 then 2 + M (M (p + 12) + 1) else rowdeg (M (M (p + 12) + 1)) 0) > fdeg (M (p + 1)) ∨ (if M (M (p + 13) + 1) < 2 then 1 + 2 * M (M (p + 13) + 1) - fout (M (p + 1)) else rowdeg (M (M (p + 13) + 1)) 0 - min (fout (M (p + 1))) (2 * frows (M (p + 1)))) > 0)
  --> g : (if (∑ j ∈ range (fsize (M (p + 1)) / 64), if M (p + 64 * j) = p + 4294967296 * (1048576 + fpc (M (p + 1)) + 64 * j) ∧ M (p + min (64 * j + 63) (fsize (M (p + 1)) - 26 - 1)) > 0 then 0 else 1) > 0 then 8 else max (V.unfit M (V.post M p + 25) p 25 (M (p + 12)) (M (p + 13)) 0) (V.unfit M (V.post M p + 25) p 25 (M (p + 12)) (M (p + 13)) 1)) ≤ 1
  obtain ⟨c, d⟩ := of_else g
  --> c : ¬(∑ j ∈ range (fsize (M (p + 1)) / 64), if M (p + 64 * j) = p + 4294967296 * (1048576 + fpc (M (p + 1)) + 64 * j) ∧ M (p + min (64 * j + 63) (fsize (M (p + 1)) - 26 - 1)) > 0 then 0 else 1) > 0
  --> d : max (V.unfit M (V.post M p + 25) p 25 (M (p + 12)) (M (p + 13)) 0) (V.unfit M (V.post M p + 25) p 25 (M (p + 12)) (M (p + 13)) 1) ≤ 1
  clear E h g
  have := (X.fmt (X.valid v).1 hf).bounds
  --> this : fout (M (p + 1)) ≤ 24 ∧ 0 < frows (M (p + 1)) ∧ 2 * frows (M (p + 1)) ≤ fout (M (p + 1)) + 1 ∧ 2 ≤ rowdeg (M (p + 1)) 0 ∧ rowdeg (M (p + 1)) 0 ≤ fdeg (M (p + 1)) ∧ fdeg (M (p + 1)) ≤ 24
  simp only [V.inner, V.outer] at a
  --> a : ¬(V.valid M (M (p + 12)) p ≠ 1 ∨ V.valid M (M (p + 13)) p ≠ 1 ∨ M (V.post M (M (p + 12)) + 19) ≠ M (V.post M (M (p + 13)) + 18) ∨ M (p + 10) > 1024)
  simp only [gt_iff_lt, not_lt, nonpos_iff_eq_zero, sum_eq_zero_iff, mem_range, zero_ne_one.ite_eq_left_iff] at c
  --> c : ∀ i < fsize (M (p + 1)) / 64, M (p + 64 * i) = p + 4294967296 * (1048576 + fpc (M (p + 1)) + 64 * i) ∧ 0 < M (p + min (64 * i + 63) (fsize (M (p + 1)) - 26 - 1))
  have P : Pages M p := ⟨p0, fun j h => (c j h).imp_left fun h => by rw [Head, h]; clear * - p1; /-> j : ℕ  ⊢ (p + 4294967296 * (1048576 + fpc (M (p + 1)) + 64 * j)) % 4294967296 = p ∧ (p + 4294967296 * (1048576 + fpc (M (p + 1)) + 64 * j)) / 4294967296 = 1048576 + (fpc (M (p + 1)) + 64 * j) -/ omega⟩
  refine ⟨⟨by omega, P⟩, X.regs v hf P vi vo ⟨by have := X.guard v; omega, by omega⟩,
    fun c _ => by interval_cases c <;> omega, fun c h z => ⟨X.poly vi h fun _ _ => ?_, X.poly vo h fun _ _ => ?_⟩⟩
  --> c : ℕ;  h : c < 3;  z : C2
  --> ⊢ (Supp (M (M (p + 12) + 1)) x✝¹ x✝ → (x✝¹, x✝) ∈ tri (fdeg (M (p + 1)) + 1)) ∧ ((x✝¹, x✝) ∈ tri (fdeg (M (p + 1)) + 1) → x✝¹ + 2 * x✝ < 25)
  all_goals simp only [Supp, mem_tri, outs, mem_reg]; clear a d; split_ifs at * <;> omega

theorem model {Gi Si Go So} (I : Holds M zi Gi Si) (O : Holds M zo Go So) :
    Holds M p (fun z => Go (Gi z)) (fun z => Si z + So (Gi z) - Z.co M zi 2 0 0) ∧ ∀ z, Core M p z → Core M zi z ∧ Core M zo (Gi z) ∧
      In (lval (V.spread M (V.post M p + 22) p 22 0 1)) (lval (V.spread M (V.post M p + 22) p 22 1 1))
        (Gi z - cx (V.val M p 2048 * two (M (p + 5)), V.val M p 2560 * two (M (p + 5 + 1)))) := by
  obtain ⟨-, R, U, Q⟩ := X.verdict v hf hi ho
  --> R : Regs (M (p + 1)) (M (p + 2)) (M (p + 10)) (V.val M p) (magn M p) (ld M p)
  --> U : ∀ c < 2, V.unfit M (V.post M p + 25) p 25 zi zo c ≤ 1
  --> Q : ∀ c < 3, ∀ (z : C2), poly M zi c z = ev (tri (fdeg (M (p + 1)) + 1)) (Z.co M zi c) z ∧ poly M zo c z = ev (outs (M (p + 1))) (Z.co M zo c) z
  have L := X.L; have l0 := @lval_pos; have t0 := @two_pos'; have rad := X.rad v
  --> L : Logs;  l0 : ∀ {n : ℕ}, 0 < lval n;  t0 : ∀ {n : ℕ}, 0 < two n
  --> rad : lval (V.rad M p 0) = two (M (p + 3)) * rpow (M (p + 2)) ∧ lval (V.rad M p 1) = two (M (p + 3 + 1)) * rpow (M (p + 2)) ^ 2
  choose! _ _ E using X.compose v hf
  --> probe✝ : ℕ → ℝ → ℝ → ℝ → ℝ → ℕ;  h✝ : ∀ k < 26, Sound st (probe✝ k)
  --> E : ∀ k < 26, M (V.post M p + k) = V.compose M (probe✝ k) (V.post M p + k) p k (M (p + 12)) (M (p + 13))
  rw [hi, ho] at E
  --> E : ∀ k < 26, M (V.post M p + k) = V.compose M (probe✝ k) (V.post M p + k) p k zi zo
  choose U2 U using fun c h => of_else (U c h)
  --> U2 : ∀ c < 2, ¬V.spread M (V.post M p + 25) p 25 c 0 + 30 > V.rad M zo c
  --> U : ∀ c < 2, (if V.own M (V.post M p + 25) 25 (15 + c) + 8192 > 1048576 ∨ V.own M (V.post M p + 25) 25 12 + 2048 > 1048576 then 3 else if V.size M p (item (4 + c) (fdeg (M (p + 1)) + 1) 15) 1024 0 + 64 * (M (p + 2) + c * (M (p + 2) + M (p + 10))) > 1048576 then 4 else if V.rad M p c ≠ V.rad M zi c then 5 else 1) ≤ 1
  choose U3 U using fun c h => of_else (U c h)
  --> U3 : ∀ c < 2, ¬(V.own M (V.post M p + 25) 25 (15 + c) + 8192 > 1048576 ∨ V.own M (V.post M p + 25) 25 12 + 2048 > 1048576)
  --> U : ∀ c < 2, (if … then 4 else …) ≤ 1
  choose U4 U using fun c h => of_else (U c h)
  --> U4 : ∀ c < 2, ¬V.size M p (item (4 + c) (fdeg (M (p + 1)) + 1) 15) 1024 0 + 64 * (M (p + 2) + c * (M (p + 2) + M (p + 10))) > 1048576
  --> U : ∀ c < 2, (if V.rad M p c ≠ V.rad M zi c then 5 else 1) ≤ 1
  replace U := fun c h => (not_not.1 (of_else (U c h)).1).symm
  --> U : ∀ c < 2, V.rad M zi c = V.rad M p c
  simp only [Holds, Core, U, Nat.reduceLT] at I ⊢
  --> I : ∃ P, Model Gi Si (poly M zi) (lval (V.rad M p 0)) (lval (V.rad M p 1)) (fun k => lval (M (V.post M zi + k))) P
  --> ⊢ (∃ P, Model (fun z => Go (Gi z)) (fun z => …) (poly M p) (lval (V.rad M p 0)) (lval (V.rad M p 1)) (fun k => lval (M (V.post M p + k))) P) ∧ ∀ (z : C2), In (0.98 * lval (V.rad M p 0)) (0.98 * lval (V.rad M p 1)) z → In (0.98 * lval (V.rad M p 0)) (0.98 * lval (V.rad M p 1)) z ∧ In (0.98 * lval (V.rad M zo 0)) (0.98 * lval (V.rad M zo 1)) (Gi z) ∧ …
  obtain ⟨Pi, I⟩ := I
  --> Pi : ℕ → C2 → ℂ
  --> I : Model Gi Si (poly M zi) (lval (V.rad M p 0)) (lval (V.rad M p 1)) (fun k => lval (M (V.post M zi + k))) Pi
  obtain ⟨Po, O⟩ := O
  --> Po : ℕ → C2 → ℂ
  --> O : Model Go So (poly M zo) (lval (V.rad M zo 0)) (lval (V.rad M zo 1)) (fun k => lval (M (V.post M zo + k))) Po
  let B := In (lval (V.rad M p 0)) (lval (V.rad M p 1))
  have sc {z} (h : B z) := In.div t0 t0 (In.mono h rad.1.le rad.2.le)
  --> sc : ∀ {z : C2}, B z → In (rpow (M (p + 2))) (rpow (M (p + 2)) ^ 2) (z.1 / ↑(two (M (p + 3))), z.2 / ↑(two (M (p + 3 + 1))))
  have tm {n x} {w : ℂ} (h : ‖w‖ ≤ x) : ‖two n * w‖ ≤ two n * x := norm_mul_le_of_le (Complex.norm_of_nonneg t0.le).le h
  let Y (c) := ev (ins (M (p + 1)) c) fun i j => cf (V.val M p) (4 + c) i j * two (M (p + 5 + c)) / (two (M (p + 3)) ^ i * two (M (p + 3 + 1)) ^ j)
  have hu (c) (hc : c < 3) (z) (hz : B z) : ‖Pi c z - (if c = 2 then ↑(Z.co M zi 2 0 0) else 0) - Y c z‖ ≤ lval M⟪p, 3 + c⟫ := by
    refine nle (norm_add_le_of_le (I.near c hc z hz) (tm (n := M (p + 5 + c)) (R.inner (sc hz) hc))) ?_
      ((Lg.rfl.add L L.size).le ((E _ (by omega)).trans (by interval_cases c <;> pick_field)))
    --> ⊢ … = Pi c z - poly M zi c z + ↑(two (M (p + 5 + c))) * (ev (ins (M (p + 1)) c) (ld M p (4 + c)) (z.1 / ↑(two (M (p + 3))), z.2 / ↑(two (M (p + 3 + 1)))) - regX (M (p + 1)) (V.val M p) c (z.1 / ↑(two (M (p + 3))), z.2 / ↑(two (M (p + 3 + 1)))))
    simp [mul_sub, regX, ← ev_scale, Q c hc, Y, ld, t0.ne', hi, Nat.mod_eq_of_lt hc, add_assoc]
    --> ⊢ … - ev (ins (M (p + 1)) c) (fun i j => cf (V.val M p) (4 + c) i j * two (M (p + (5 + c))) / (two (M (p + 3)) ^ i * two (M (p + 4)) ^ j)) z = Pi c z - ev (tri (fdeg (M (p + 1)) + 1)) (Z.co M zi c) z + (ev (ins (M (p + 1)) c) (fun i j => Z.co M zi c i j) z - ev (ins (M (p + 1)) c) (fun i j => cf (V.val M p) (4 + c) i j * two (M (p + (5 + c))) / (two (M (p + 3)) ^ i * two (M (p + 4)) ^ j)) z)
    rw [ev_ins (u := Z.co _ _ _)]
    --> ⊢ … = … + ((ev (tri (fdeg (M (p + 1)) + 1)) (Z.co M zi c) z - if c = 2 then ↑(Z.co M zi c 0 0) else 0) - …)
    split_ifs with h <;> (try subst h) <;> ring
  have hY (c) (hc : c < 2) {z} (hz : B z) : ‖Y c z‖ ≤ 0.98 * lval (V.rad M zo c) - lval M⟪p, 3 + c⟫ :=
    nle (tm (R.bound (sc hz) hc).1) ev_scale <| by
      --> c : ℕ;  hc : c < 2;  z : C2;  hz : B z
      --> ⊢ two (M (p + 5 + c)) * magn M p (item (4 + c) (fdeg (M (p + 1)) + 1) 15) ≤ 0.98 * lval (V.rad M zo c) - lval (M (V.post M p + (3 + c)))
      have := ((L.spread.mul .margin).le rfl).trans (lval_le (not_lt.1 (U2 c hc)))
      --> this : (two (M (p + 5 + c)) * (magn M p (item (4 + c) (fdeg (M (p + 1)) + 1 - 0) 15) * rpow (M (p + 2)) ^ 0) + lval (M (V.post M p + (3 + c)))) * (1 / 0.98) ≤ lval (V.rad M zo c)
      rw [Nat.sub_zero] at this; /-> this : (two (M (p + 5 + c)) * (magn M p (item (4 + c) (fdeg (M (p + 1)) + 1) 15) * rpow (M (p + 2)) ^ 0) + lval (M (V.post M p + (3 + c)))) * (1 / 0.98) ≤ lval (V.rad M zo c) -/ linarith
  refine ⟨⟨_, I.comp (X := Y) O (fun _ => ev_diff) (by simp [l0]) (fun _ => l0) hu (fun c hc z hz => ?_)
    (fun z hz => ⟨hY 0 (by simp) hz, hY 1 (by simp) hz⟩) (fun c hc z hz => ?_) ?_ (fun c hc => ?_) (fun c hc => ⟨?_, ?_⟩) ?_⟩, fun z hz => ⟨hz, ?_⟩⟩
  --> c : ℕ;  hc : c < 3;  z : C2;  hz : In (lval (V.rad M p 0)) (lval (V.rad M p 1)) z
  --> ⊢ In ((lval (M (V.post M p + (6 + 2 * c))) - 64 * lval (M (V.post M p + (3 + c)))) / lval (V.rad M p 0)) ((lval (M (V.post M p + (7 + 2 * c))) - 64 * lval (M (V.post M p + (3 + c)))) / lval (V.rad M p 1)) (grad (Y c) z)
  · have key (b) (hb : b < 2) := (add_le_add_left (mul_le_mul_of_nonneg_left (R.lip hc hb) (@t0 (M (p + 5 + c))).le) _).trans <|
      (L.size.add L ((@Lg.rfl M⟪p, 3 + c⟫).mul (@Lg.pow 64 6144 6 (by norm_num)))).le
        ((E (6 + b + 2 * c) (by omega)).trans (by interval_cases c <;> interval_cases b <;> pick_field))
    --> key : ∀ b < 2, two (M (p + 5 + c)) * maj (ins (M (p + 1)) c) (cf (V.val M p) (4 + c)) (rpow (M (p + 2))) (rpow (M (p + 2)) ^ 2) 0 (1 - ↑b) ↑b + lval (M (V.post M p + (3 + c))) * 64 ≤ lval (M (V.post M p + (6 + b + 2 * c)))
    refine (ev_grad l0 l0 z hz).mono ?_ ?_ <;> refine div_le_div_of_nonneg_right ?_ l0.le <;> rw [rad.1, rad.2, maj_scale t0 t0 t0, le_sub_iff_add_le, mul_comm 64]
    --> ⊢ two (M (p + 5 + c)) * maj (ins (M (p + 1)) c) (cf (V.val M p) (4 + c)) (rpow (M (p + 2))) (rpow (M (p + 2)) ^ 2) 0 1 0 + lval (M (V.post M p + (3 + c))) * 64 ≤ lval (M (V.post M p + (6 + 2 * c)))
    exacts [by simpa using key 0, by simpa using key 1]
  --> c : ℕ;  hc : c < 3;  z : C2;  hz : In (lval (V.rad M p 0)) (lval (V.rad M p 1)) z
  --> ⊢ ‖(poly M zo c (Y 0 z, Y 1 z) + if c = 2 then Y 2 z else 0) - poly M p c z‖ ≤ lval (M (V.post M p + c)) - lval (M (V.post M zo + c))
  · have key (c) (hc : c < 2) : _ ≤ rpow (M (p + 2) + c * (M (p + 2) + M (p + 10))) := (R.bound (sc hz) hc).1.trans <| by
      --> hc✝ : c✝ < 3;  hc : c < 2
      --> ⊢ magn M p (item (4 + c) (fdeg (M (p + 1)) + 1) 15) ≤ rpow (M (p + 2) + c * (M (p + 2) + M (p + 10)))
      have := Nat.cast_le (α := ℝ).2 (not_lt.1 (U4 c hc))
      --> this : ↑(V.size M p (item (4 + c) (fdeg (M (p + 1)) + 1) 15) 1024 0 + 64 * (M (p + 2) + c * (M (p + 2) + M (p + 10)))) ≤ ↑1048576
      refine le_trans (by simp [two_one]) ((L.size (M := M) (p := p) (i := item (4 + c) (fdeg (M (p + 1)) + 1) 15) (e := 1024) (n := 0)).2.trans ?_)
      --> ⊢ ex2 (↑(V.size M p … 1024 0) - 1048576) ≤ …
      push_cast at this; /-> this : ↑(V.size M p … 1024 0) + 64 * (↑(M (p + 2)) + ↑c * (↑(M (p + 2)) + ↑(M (p + 10)))) ≤ 1048576 -/ logs
    --> key : ∀ c < 2, ‖regX (M (p + 1)) (V.val M p) c (z.1 / ↑(two (M (p + 3))), z.2 / ↑(two (M (p + 3 + 1))))‖ ≤ rpow (M (p + 2) + c * (M (p + 2) + M (p + 10)))
    refine nle (tm (n := M (p + 9 - c)) (R.result (sc hz) ⟨by simpa using key 0, (key 1 (by simp)).trans (by logs)⟩ hc)) ?_ ?_
    swap
    --> ⊢ two (M (p + 9 - c)) * (magn M p (item (69 + c) 0 15) * rpow (M (p + 2)) ^ (rowdeg (M (p + 1)) 0 + 1) + magn M p 0 * rpow (M (p + 2)) ^ (fdeg (M (p + 1)) + 1)) ≤ …
    · rw [le_sub_iff_add_le', mul_add]
      --> ⊢ lval (M (V.post M zo + c)) + (two (M (p + 9 - c)) * (magn M p (item (69 + c) 0 15) * …) + two (M (p + 9 - c)) * (magn M p 0 * …)) ≤ lval (M (V.post M p + c))
      exact (Lg.rfl.add L (L.size.add L L.size)).le ((E _ (by omega)).trans (if_pos hc))
    have := R.bounds
    --> this : fout (M (p + 1)) ≤ 24 ∧ 0 < frows (M (p + 1)) ∧ 2 * frows (M (p + 1)) ≤ fout (M (p + 1)) + 1 ∧ 2 ≤ rowdeg (M (p + 1)) 0 ∧ rowdeg (M (p + 1)) 0 ≤ fdeg (M (p + 1)) ∧ fdeg (M (p + 1)) ≤ 24
    --> ⊢ (long)
    rw [mul_sub, mul_add, ← ev_scale, (Q c hc _).2, X.poly (s := tri (rowdeg (M (p + 1)) 0 + 1)) v hc (by simp [Supp]; /-> ⊢ ∀ (a b : ℕ), (M (p + 1) ≤ 1 ∧ (b = 0 ∧ a ≤ 1 + 2 * M (p + 1) ∨ a + b = 1) ∨ 1 < M (p + 1) ∧ a + 2 * b ≤ rowdeg (M (p + 1)) 0 → a + 2 * b ≤ rowdeg (M (p + 1)) 0) ∧ (a + 2 * b ≤ rowdeg (M (p + 1)) 0 → a + 2 * b < 25) -/ omega)]
    congr 1; congr 1
    --> ⊢ ev (outs (M (p + 1))) (Z.co M zo c) (Y 0 z, Y 1 z) = ↑(two (M (p + 9 - c))) * ev (outs (M (p + 1))) (ld M p (1 + c)) (regX (M (p + 1)) (V.val M p) 0 (z.1 / ↑(two (M (p + 3))), z.2 / ↑(two (M (p + 3 + 1)))), regX (M (p + 1)) (V.val M p) 1 (z.1 / ↑(two (M (p + 3))), z.2 / ↑(two (M (p + 3 + 1)))))
    · convert ev_scale (c := ld M p (1 + c)) (a := two (M (p + 5))) (b := two (M (p + 5 + 1))) using 2
      --> ⊢ Z.co M zo c = fun i j => ld M p (1 + c) i j * two (M (p + 9 - c)) / (two (M (p + 5)) ^ i * two (M (p + 5 + 1)) ^ j)
      · simp [ld, show 1 + c < 4 by omega, ho, Nat.mod_eq_of_lt hc, t0.ne', show p + 9 - c = p + (9 - c) by omega]
      --> ⊢ … = ev (outs (M (p + 1))) (ld M p (1 + c)) ((Y 0 z, Y 1 z).1 / ↑(two (M (p + 5))), (Y 0 z, Y 1 z).2 / ↑(two (M (p + 5 + 1))))
      · simp [Y, ev_scale, regX, t0.ne']
    --> ⊢ (if c = 2 then Y 2 z else 0) = ↑(two (M (p + 9 - c))) * if c = 2 then regX (M (p + 1)) (V.val M p) 2 (z.1 / ↑(two (M (p + 3))), z.2 / ↑(two (M (p + 3 + 1)))) else 0
    · simp +contextual [Y, ev_scale, regX]
    --> ⊢ ev (tri (rowdeg (M (p + 1)) 0 + 1)) (Z.co M p c) z = ev (tri (rowdeg (M (p + 1)) 0 + 1)) (fun i j => cf (V.val M p) (69 + c) i j * two (M (p + 9 - c)) / (two (M (p + 3)) ^ i * two (M (p + 3 + 1)) ^ j)) z
    refine sum_congr rfl fun m hm => ?_
    --> m : ℕ × ℕ;  hm : m ∈ tri (rowdeg (M (p + 1)) 0 + 1)
    --> ⊢ ↑(Z.co M p c m.1 m.2) * mon z m = ↑(… m.1 m.2) * mon z m
    rw [mem_tri] at hm
    --> hm : m.1 + 2 * m.2 < rowdeg (M (p + 1)) 0 + 1
    rw [Z.co, if_neg (by rw [X.supp (X.valid v).1 hc (by omega), Supp]; omega)]; /-> ⊢ ↑(V.val M p (item (69 + c) m.1 m.2) * two (M (p + 9 - c)) / (two (M (p + 3)) ^ m.1 * two (M (p + 3 + 1)) ^ m.2)) * mon z m = … -/ rfl
  --> ⊢ lval (M (V.post M zi + 12)) + lval (M (V.post M zo + 12)) + ((lval (M (V.post M p + 9)) * lval (M (V.post M p + 3)) + lval (M (V.post M p + 7)) * lval (M (V.post M p + 4))) / (lval (V.rad M p 0) * lval (V.rad M p 1)) + (lval (M (V.post M p + 8)) * lval (M (V.post M p + 3)) + lval (M (V.post M p + 6)) * lval (M (V.post M p + 4))) / (lval (V.rad M p 0) * lval (V.rad M p 1))) * 64 ≤ lval (M (V.post M p + 12))
  · exact ((Lg.rfl.add L .rfl).add L (((L.adj (i := 0) (k := 12) .rfl .rfl).add L (L.adj (i := 1) (k := 12) .rfl .rfl)).mul (.pow (l := 6144) 6))).le
      ((E _ (by simp)).trans (by pick_field))
  --> c : ℕ;  hc : c < 2
  --> ⊢ (lval (M (V.post M p + (9 - c))) * (lval (M (V.post M p + 3)) + lval (M (V.post M zo + 15)) * lval (V.rad M zo 0)) + lval (M (V.post M p + (7 - c))) * (lval (M (V.post M p + 4)) + lval (M (V.post M zo + 16)) * lval (V.rad M zo 1))) / (lval (V.rad M p 0) * lval (V.rad M p 1)) * (1 + lval (M (V.post M p + 12)) * 1.4) ≤ lval (M (V.post M p + (13 + c)))
  · exact ((L.adj (k := 13 + c) (L.move (13 + c) 0) (L.move (13 + c) 1)).mul (((lval_one ▸ Lg.rfl).add L (Lg.rfl.mul .sqrt)).sub (a := ladd ONE _) (b := ONE))).le
      ((E _ (by omega)).trans (by interval_cases c <;> pick_field))
  --> c : ℕ;  hc : c < 2
  --> ⊢ lval (M (V.post M zi + (15 + c))) + lval (M (V.post M p + (13 + c))) ≤ lval (M (V.post M p + (15 + c)))
  · exact (Lg.rfl.add L .rfl).le ((E _ (by omega)).trans (by interval_cases c <;> pick_field))
  --> c : ℕ;  hc : c < 2  ⊢ lval (M (V.post M p + (15 + c))) * 256 ≤ 1 ∧ lval (M (V.post M p + 12)) * 4 ≤ 1
  · obtain ⟨a, b⟩ := not_or.1 (U3 c hc)
    --> a : ¬V.own M (V.post M p + 25) 25 (15 + c) + 8192 > 1048576
    --> b : ¬V.own M (V.post M p + 25) 25 12 + 2048 > 1048576
    rw [← lval_one]
    --> ⊢ lval (M (V.post M p + (15 + c))) * 256 ≤ lval 1048576 ∧ lval (M (V.post M p + 12)) * 4 ≤ lval 1048576
    exact ⟨le_trans' (lval_le (not_lt.1 a)) ((Lg.rfl.mul (.pow 8)).le rfl), le_trans' (lval_le (not_lt.1 b)) ((Lg.rfl.mul (.pow 2)).le rfl)⟩
  --> ⊢ lval (M (V.post M zi + 17)) + lval (M (V.post M zo + 17)) + lval (M (V.post M p + 5)) + (lval (M (V.post M p + 10)) * lval (M (V.post M p + 13)) + lval (M (V.post M p + 11)) * lval (M (V.post M p + 14))) ≤ lval (M (V.post M p + 17))
  · exact (((Lg.rfl.add L .rfl).add L .rfl).add L (((Lg.rfl.mul .rfl).add L (Lg.rfl.mul .rfl)).sub (b := ONE))).le ((E _ (by simp)).trans (by pick_field))
  --> z : C2;  hz : In (0.98 * lval (V.rad M p 0)) (0.98 * lval (V.rad M p 1)) z
  --> ⊢ In (0.98 * lval (V.rad M zo 0)) (0.98 * lval (V.rad M zo 1)) (Gi z) ∧ In (lval (V.spread M (V.post M p + 22) p 22 0 1)) (lval (V.spread M (V.post M p + 22) p 22 1 1)) (Gi z - cx (V.val M p 2048 * two (M (p + 5)), V.val M p 2560 * two (M (p + 5 + 1))))
  obtain ⟨w, hw, -, e, -⟩ := I.back z hz
  --> v : V.valid M p e✝ = 1;  w : C2;  hw : In (lval (V.rad M p 0)) (lval (V.rad M p 1)) w
  --> e : Gi z = (Pi 0 w, Pi 1 w)
  replace hu := fun c (hc : c < 2) => if_neg hc.ne ▸ hu c (by omega) w hw
  --> hu : ∀ c < 2, ‖Pi c w - 0 - Y c w‖ ≤ lval (M (V.post M p + (3 + c)))
  have a (c hc) : ‖Pi c w‖ ≤ 0.98 * lval (V.rad M zo c) := nle (norm_add_le_of_le (hY c hc hw) (hu c hc))
  have b (c hc) : ‖Pi c w - ↑(cf (V.val M p) (4 + c) 0 0 * two (M (p + 5 + c)))‖ ≤ _ :=
    nle (norm_add_le_of_le (tm (R.bound (sc hw) hc).2) (hu c hc)) (by simp [Y, ev_scale, regX]; /-> c : ℕ;  hc : c < 2  ⊢ Pi c w - ↑(cf (V.val M p) (4 + c) 0 0) * ↑(two (M (p + 5 + c))) = ↑(two (M (p + 5 + c))) * (ev (ins (M (p + 1)) c) (cf (V.val M p) (4 + c)) (w.1 / ↑(two (M (p + 3))), w.2 / ↑(two (M (p + 3 + 1)))) - ↑(cf (V.val M p) (4 + c) 0 0)) + (Pi c w - ↑(two (M (p + 5 + c))) * ev (ins (M (p + 1)) c) (cf (V.val M p) (4 + c)) (w.1 / ↑(two (M (p + 3))), w.2 / ↑(two (M (p + 3 + 1))))) -/ ring)
      (show two (M (p + 5 + c)) * _ + _ ≤ lval (V.spread M (V.post M p + 22) p 22 c 1) by simpa using (L.spread (n := 1)).le rfl)
  --> b : ∀ c < 2, ‖Pi c w - ↑(cf (V.val M p) (4 + c) 0 0 * two (M (p + 5 + c)))‖ ≤ lval (V.spread M (V.post M p + 22) p 22 c 1)
  exact e ▸ ⟨⟨a 0 (by simp), a 1 (by simp)⟩, b 0 (by simp), b 1 (by simp)⟩

theorem action : W p = W zi + W zo + Z.co M zi 2 0 0 := by
  subst hi ho
  --> ⊢ W p = W (M (p + 12)) + W (M (p + 13)) + Z.co M (M (p + 12)) 2 0 0
  obtain ⟨m, _, hm, o, w⟩ := X.act p (ite_ne_right_iff.1 (ne_zero_of_eq_one v)).1.1
  --> m : ℕ → ℕ;  hm : ∀ a < p + 64, m a = M a;  o : ∀ a < p, w✝ a = W a
  --> w : W p = if m p / 4294967296 ≥ 1048576 ∧ m p % 4294967296 = p ∧ m (p + 1) > 1 then w✝ (m (p + 12)) + w✝ (m (p + 13)) + V.val m (m (p + 12)) (item 71 0 0) * two (m (m (p + 12) + 9 - 2)) else 0
  obtain ⟨a, b⟩ := (X.parts v hf).imp X.valid X.valid
  --> a : M (M (p + 12) + 1) < nfmt ∧ M (p + 12) + fsize (M (M (p + 12) + 1)) ≤ p ∧ 64 ≤ fsize (M (M (p + 12) + 1)) ∧ V.post M (M (p + 12)) + 26 = M (p + 12) + fsize (M (M (p + 12) + 1))
  --> b : M (M (p + 13) + 1) < nfmt ∧ M (p + 13) + fsize (M (M (p + 13) + 1)) ≤ p ∧ 64 ≤ fsize (M (M (p + 13) + 1)) ∧ V.post M (M (p + 13)) + 26 = M (p + 13) + fsize (M (M (p + 13) + 1))
  have := X.pos_lt (i := item 71 0 0) ⟨a.1, by simp [item]⟩
  --> this : pos (M (M (p + 12) + 1)) (item 71 0 0) + 26 < fsize (M (M (p + 12) + 1))
  have : Head M p 0 := ((X.verdict v hf rfl rfl).1.2.2 0 (by have := X.valid v; omega)).1
  simp only [Head, add_zero] at this
  --> this : M p % 4294967296 = p ∧ M p / 4294967296 = 1048576 + fpc (M (p + 1))
  rw [w, if_pos (by simp (disch := omega) only [hm]; omega), Z.co, if_neg (by rw [X.supp a.1 (by simp) (by simp), Supp]; /-> ⊢ ¬¬(M (M (p + 12) + 1) < 2 ∧ (0 = 0 ∧ 0 ≤ 1 + 2 * M (M (p + 12) + 1) ∨ 0 + 0 = 1) ∨ 1 < M (M (p + 12) + 1) ∧ 0 + 2 * 0 ≤ rowdeg (M (M (p + 12) + 1)) 0) -/ omega)]
  --> ⊢ w✝ (m (p + 12)) + w✝ (m (p + 13)) + V.val m (m (p + 12)) (item 71 0 0) * two (m (m (p + 12) + 9 - 2)) = W (M (p + 12)) + W (M (p + 13)) + V.val M (M (p + 12)) (item (69 + 2) 0 0) * two (M (M (p + 12) + 9 - 2)) / (two (M (M (p + 12) + 3)) ^ 0 * two (M (M (p + 12) + 3 + 1)) ^ 0)
  simp (disch := omega) only [V.val, hm, o, pow_zero, mul_one, div_one]

omit hf hi ho v in
theorem record (v : V.valid M p e = 1) : Rec st M W p := by
  induction p using Nat.strong_induction_on generalizing e with | _ p ih
  --> ih : ∀ m < p, ∀ {e : ℕ}, V.valid M m e = 1 → Rec st M W m
  rcases lt_or_ge (M (p + 1)) 2 with hf | hf
  --> hf : M (p + 1) < 2
  · exact X.rec_literal v hf
  --> hf : 2 ≤ M (p + 1)
  replace ih := fun {z} (h : V.valid M z p = 1) => ih z (by have := X.valid h; omega) h
  --> ih : ∀ {z : ℕ}, V.valid M z p = 1 → Rec st M W z
  obtain ⟨⟨I, fi⟩, O, fo⟩ := (X.parts v hf).imp ih ih
  --> I : Holds M (M (p + 12)) ((chart M (M (V.post M (M (p + 12)) + 18))).move (chart M (M (V.post M (M (p + 12)) + 19))) (M (V.post M (M (p + 12)) + 20))) fun z => (chart M (M (V.post M (M (p + 12)) + 18))).cost (chart M (M (V.post M (M (p + 12)) + 19))) (M (V.post M (M (p + 12)) + 20)) z - ↑(W (M (p + 12)))
  --> O : Holds M (M (p + 13)) ((chart M (M (V.post M (M (p + 13)) + 18))).move (chart M (M (V.post M (M (p + 13)) + 19))) (M (V.post M (M (p + 13)) + 20))) fun z => (chart M (M (V.post M (M (p + 13)) + 18))).cost (chart M (M (V.post M (M (p + 13)) + 19))) (M (V.post M (M (p + 13)) + 20)) z - ↑(W (M (p + 13)))
  have w := X.action v hf rfl rfl
  --> w : W p = W (M (p + 12)) + W (M (p + 13)) + Z.co M (M (p + 12)) 2 0 0
  rw [← (X.verdict v hf rfl rfl).1.1] at O fo
  --> O : Holds M (M (p + 13)) ((chart M (M (V.post M (M (p + 12)) + 19))).move … (M (V.post M (M (p + 13)) + 20))) fun z => (chart M (M (V.post M (M (p + 12)) + 19))).cost … (M (V.post M (M (p + 13)) + 20)) z - ↑(W (M (p + 13)))
  obtain ⟨H, D⟩ := X.model v hf rfl rfl I O
  choose! _ S E using X.compose v hf
  --> probe✝ : ℕ → ℝ → ℝ → ℝ → ℝ → ℕ;  S : ∀ k < 26, Sound st (probe✝ k)
  --> E : ∀ k < 26, M (V.post M p + k) = V.compose M (probe✝ k) (V.post M p + k) p k (M (p + 12)) (M (p + 13))
  generalize M (p + 12) = zi, M (p + 13) = zo at *
  --> zi zo : ℕ
  --> I : Holds M zi ((chart M (M (V.post M zi + 18))).move (chart M (M (V.post M zi + 19))) (M (V.post M zi + 20))) fun z => (chart M (M (V.post M zi + 18))).cost (chart M (M (V.post M zi + 19))) (M (V.post M zi + 20)) z - ↑(W zi)
  --> fi : ∀ (z : C2), Core M zi z → ∀ (j : ℕ), (j = 0 → st (F^[j] ((chart M (M (V.post M zi + 18))).f z)) ≤ M (V.post M zi + 23)) ∧ (0 < j → j < M (V.post M zi + 20) → st (F^[j] ((chart M (M (V.post M zi + 18))).f z)) ≤ M (V.post M zi + 24)) ∧ (j = M (V.post M zi + 21) → st (F^[j] ((chart M (M (V.post M zi + 18))).f z)) ≤ M (V.post M zi + 22))
  --> O : Holds M zo ((chart M (M (V.post M zi + 19))).move (chart M (M (V.post M zo + 19))) (M (V.post M zo + 20))) fun z => (chart M (M (V.post M zi + 19))).cost (chart M (M (V.post M zo + 19))) (M (V.post M zo + 20)) z - ↑(W zo)
  --> fo : ∀ (z : C2), Core M zo z → ∀ (j : ℕ), (j = 0 → st (F^[j] ((chart M (M (V.post M zi + 19))).f z)) ≤ M (V.post M zo + 23)) ∧ (0 < j → j < M (V.post M zo + 20) → st (F^[j] ((chart M (M (V.post M zi + 19))).f z)) ≤ M (V.post M zo + 24)) ∧ (j = M (V.post M zo + 21) → st (F^[j] ((chart M (M (V.post M zi + 19))).f z)) ≤ M (V.post M zo + 22))
  --> w : W p = W zi + W zo + Z.co M zi 2 0 0
  --> E : ∀ k < 26, M (V.post M p + k) = V.compose M (probe✝ k) (V.post M p + k) p k zi zo
  have K : M⟪p, 18⟫ = M⟪zi, 18⟫ ∧ M⟪p, 19⟫ = M⟪zo, 19⟫ ∧ M⟪p, 20⟫ = M⟪zi, 20⟫ + M⟪zo, 20⟫ ∧ M⟪p, 21⟫ = M⟪zi, 20⟫ := by
    and_intros <;> exact (E _ (by simp)).trans (by pick_field)
  constructor <;> simp only [K]
  --> ⊢ Holds M p ((chart M (M (V.post M zi + 18))).move (chart M (M (V.post M zo + 19))) (M (V.post M zi + 20) + M (V.post M zo + 20))) fun z => (chart M (M (V.post M zi + 18))).cost (chart M (M (V.post M zo + 19))) (M (V.post M zi + 20) + M (V.post M zo + 20)) z - ↑(W p)
  · convert H using 2
    --> x✝ : C2
    --> ⊢ … (chart M (M (V.post M zo + 19))) … x✝ = (chart M (M (V.post M zi + 19))).move (chart M (M (V.post M zo + 19))) (M (V.post M zo + 20)) ((chart M (M (V.post M zi + 18))).move (chart M (M (V.post M zi + 19))) (M (V.post M zi + 20)) x✝)
    · exact Chart.move_add.symm
    --> x✝ : C2
    --> ⊢ … (chart M (M (V.post M zo + 19))) … x✝ - ↑(W p) = (chart M (M (V.post M zi + 18))).cost (chart M (M (V.post M zi + 19))) (M (V.post M zi + 20)) x✝ - ↑(W zi) + ((chart M (M (V.post M zi + 19))).cost (chart M (M (V.post M zo + 19))) (M (V.post M zo + 20)) ((chart M (M (V.post M zi + 18))).move (chart M (M (V.post M zi + 19))) (M (V.post M zi + 20)) x✝) - ↑(W zo)) - ↑(Z.co M zi 2 0 0)
    · rw [Chart.cost_add (chart M M⟪zi, 19⟫), w]; push_cast; /-> ⊢ … + … - (↑(W zi) + ↑(W zo) + ↑(Z.co M zi 2 0 0)) = (chart M (M (V.post M zi + 18))).cost (chart M (M (V.post M zi + 19))) (M (V.post M zi + 20)) x✝ - ↑(W zi) + ((chart M (M (V.post M zi + 19))).cost (chart M (M (V.post M zo + 19))) (M (V.post M zo + 20)) ((chart M (M (V.post M zi + 18))).move (chart M (M (V.post M zi + 19))) (M (V.post M zi + 20)) x✝) - ↑(W zo)) - ↑(Z.co M zi 2 0 0) -/ ring
  --> ⊢ ∀ (z : C2), Core M p z → ∀ (j : ℕ), (j = 0 → st (F^[j] ((chart M (M (V.post M zi + 18))).f z)) ≤ M (V.post M p + 23)) ∧ (0 < j → j < M (V.post M zi + 20) + M (V.post M zo + 20) → st (F^[j] ((chart M (M (V.post M zi + 18))).f z)) ≤ M (V.post M p + 24)) ∧ (j = M (V.post M zi + 20) → st (F^[j] ((chart M (M (V.post M zi + 18))).f z)) ≤ M (V.post M p + 22))
  intro z hz j
  --> z : C2;  hz : Core M p z;  j : ℕ
  obtain ⟨a, b, c⟩ := D z hz
  --> a : Core M zi z
  --> b : Core M zo ((chart M (M (V.post M zi + 18))).move (chart M (M (V.post M zi + 19))) (M (V.post M zi + 20)) z)
  --> c : In (lval (V.spread M (V.post M p + 22) p 22 0 1)) (lval (V.spread M (V.post M p + 22) p 22 1 1)) ((chart M (M (V.post M zi + 18))).move (chart M (M (V.post M zi + 19))) (M (V.post M zi + 20)) z - cx (V.val M p 2048 * two (M (p + 5)), V.val M p 2560 * two (M (p + 5 + 1))))
  replace fi := fi _ a j
  --> fi : (j = 0 → st (F^[j] ((chart M (M (V.post M zi + 18))).f z)) ≤ M (V.post M zi + 23)) ∧ (0 < j → j < M (V.post M zi + 20) → st (F^[j] ((chart M (M (V.post M zi + 18))).f z)) ≤ M (V.post M zi + 24)) ∧ (j = M (V.post M zi + 21) → st (F^[j] ((chart M (M (V.post M zi + 18))).f z)) ≤ M (V.post M zi + 22))
  replace fo := fo _ b
  simp only [Chart.iter_move] at fo
  --> fo : ∀ (j : ℕ), (j = 0 → st (F^[M (V.post M zi + 20) + j] ((chart M (M (V.post M zi + 18))).f z)) ≤ M (V.post M zo + 23)) ∧ (0 < j → j < M (V.post M zo + 20) → st (F^[M (V.post M zi + 20) + j] ((chart M (M (V.post M zi + 18))).f z)) ≤ M (V.post M zo + 24)) ∧ (j = M (V.post M zo + 21) → st (F^[M (V.post M zi + 20) + j] ((chart M (M (V.post M zi + 18))).f z)) ≤ M (V.post M zo + 22))
  have mid (h : j = M⟪zi, 20⟫) : st (F^[j] ((chart M M⟪zi, 18⟫).f z)) ≤ M⟪p, 22⟫ := by
    have := (fo 0).1 rfl
    --> this : st (F^[M (V.post M zi + 20) + 0] ((chart M (M (V.post M zi + 18))).f z)) ≤ M (V.post M zo + 23)
    rw [h, E 22 (by simp)]
    --> ⊢ st (F^[M (V.post M zi + 20)] …) ≤ V.compose M (probe✝ 22) (V.post M p + 22) p 22 zi zo
    pick_field
    --> ⊢ … ≤ if M (V.post M zo + 23) = 0 then 0 else if M (V.post M zi + 19) > 0 then min (M (V.post M zo + 23)) (V.witness M (V.post M p + 22) p 22 (M (p + 11))) else probe✝ 22 (V.val M p 2048 * two (M (p + 5))) (lval (V.spread M (V.post M p + 22) p 22 0 1)) (V.val M p 2560 * two (M (p + 5 + 1))) (lval (V.spread M (V.post M p + 22) p 22 1 1))
    refine le_ite (fun a => this.trans a.le) fun _ => le_ite (fun _ => le_min this (le_ite (fun w => ?_) fun _ => X.le _)) fun b => ?_
    --> x✝¹ : ¬M (V.post M zo + 23) = 0;  x✝ : M (V.post M zi + 19) > 0
    --> w : V.valid M (M (p + 11)) p = 1 ∧ M (V.post M (M (p + 11)) + 18) = V.own M (V.post M p + 22) 22 18 ∧ M (V.post M (M (p + 11)) + 21) = V.own M (V.post M p + 22) 22 21 ∧ V.rad M p 0 ≤ V.rad M (M (p + 11)) 0 ∧ V.rad M p 1 ≤ V.rad M (M (p + 11)) 1
    --> ⊢ st (F^[M (V.post M zi + 20)] ((chart M (M (V.post M zi + 18))).f z)) ≤ M (V.post M (M (p + 11)) + 22)
    · simp only [V.own, Nat.add_sub_cancel, K] at w
      --> w : V.valid M (M (p + 11)) p = 1 ∧ M (V.post M (M (p + 11)) + 18) = M (V.post M zi + 18) ∧ M (V.post M (M (p + 11)) + 21) = M (V.post M zi + 20) ∧ …
      exact w.2.1 ▸ ((ih w.1).2 z (hz.mono (by linarith [lval_le w.2.2.2.1]) (by linarith [lval_le w.2.2.2.2])) _).2.2 w.2.2.1.symm
    --> x✝ : ¬M (V.post M zo + 23) = 0;  b : ¬M (V.post M zi + 19) > 0
    --> ⊢ st (F^[M (V.post M zi + 20)] ((chart M (M (V.post M zi + 18))).f z)) ≤ probe✝ 22 (V.val M p 2048 * two (M (p + 5))) (lval (V.spread M (V.post M p + 22) p 22 0 1)) (V.val M p 2560 * two (M (p + 5 + 1))) (lval (V.spread M (V.post M p + 22) p 22 1 1))
    · simpa only [Chart.move, Nat.eq_zero_of_not_pos b, chart_zero, Chart.f_inv] using S 22 (by simp) _ _ _ _ _ c
  replace fo := fun h => Nat.add_sub_cancel' h ▸ fo (j - M⟪zi, 20⟫)
  --> fo : M (V.post M zi + 20) ≤ j → (j - M (V.post M zi + 20) = 0 → st (F^[j] …) ≤ M (V.post M zo + 23)) ∧ (0 < j - M (V.post M zi + 20) → j - M (V.post M zi + 20) < M (V.post M zo + 20) → st (F^[j] …) ≤ M (V.post M zo + 24)) ∧ (j - M (V.post M zi + 20) = M (V.post M zo + 21) → st (F^[j] …) ≤ M (V.post M zo + 22))
  rw [E 23 (by simp), E 24 (by simp)]
  --> ⊢ (j = 0 → … ≤ V.compose M (probe✝ 23) (V.post M p + 23) p 23 zi zo) ∧ (0 < j → … → … ≤ V.compose M (probe✝ 24) (V.post M p + 24) p 24 zi zo) ∧ …
  clear * - fi fo mid
  pick_field
  --> ⊢ (j = 0 → … ≤ if M (V.post M zi + 20) > 0 then M (V.post M zi + 23) else M (V.post M p + 22)) ∧ (0 < j → … → … ≤ max (max (M (V.post M zi + 24)) (M (V.post M zo + 24))) (if M (V.post M zi + 20) > 0 ∧ M (V.post M zo + 20) > 0 then M (V.post M p + 22) else 0)) ∧ …
  split_ifs <;> omega

end Machine
end
end Hn.L

end

section -- L.Winding

set_option maxHeartbeats 400000

/-! The area inside a smooth Jordan curve is at least `|∮ λ|`. -/

namespace Hn.L
open Set Filter Topology Metric Function Complex ComplexConjugate MeasureTheory Bornology
open scoped Real

/-- The points that no unbounded connected set reaches without meeting `C`. -/
def fill {X : Type*} [MetricSpace X] (C : Set X) : Set X :=
  {z | ∀ W, IsPreconnected W → z ∈ W → (∀ w ∈ W, w ∉ C) → IsBounded W}

variable {k : ℝ → ℂ} {a b T : ℝ} {z : ℂ}

noncomputable def wi (k : ℝ → ℂ) (a b : ℝ) (z : ℂ) : ℂ := ∫ s in a..b, deriv k s / (k s - z)

theorem wi_int (hk : ContDiff ℝ 1 k) (h : ∀ s ∈ uIcc a b, k s ≠ z) :
    IntervalIntegrable (fun s => deriv k s / (k s - z)) volume a b :=
  (hk.continuous_deriv_one.continuousOn.div (hk.continuous.sub continuous_const).continuousOn
    fun s hs => sub_ne_zero.2 (h s hs)).intervalIntegrable

theorem wi_log (hk : ContDiff ℝ 1 k) (σ : ℂ) (h : ∀ s ∈ uIcc a b, σ * (k s - z) ∈ slitPlane) :
    wi k a b z = log (σ * (k b - z)) - log (σ * (k a - z)) := by
  have ne s hs := mul_ne_zero_iff.1 (slitPlane_ne_zero (h s hs))
  --> ne : ∀ s ∈ uIcc a b, σ ≠ 0 ∧ k s - z ≠ 0
  exact intervalIntegral.integral_eq_sub_of_hasDerivAt (fun s hs =>
    ((((hk.differentiable_one s).hasDerivAt.sub_const z).const_mul σ).clog_real (h s hs)).congr_deriv
    (mul_div_mul_left _ _ (ne s hs).1)) (wi_int hk fun s hs => sub_ne_zero.1 (ne s hs).2)

theorem wi_cont (hk : ContDiff ℝ 1 k) (h : ∀ s ∈ uIcc a b, k s ≠ z) :
    ContinuousAt (wi k a b) z ∧ ∀ᶠ w in 𝓝 z, ∀ s ∈ uIcc a b, k s ≠ w := by
  have := hk.continuous; have := hk.continuous_deriv_one
  --> this✝ : Continuous k;  this : Continuous (deriv k)
  have n s hs := sub_ne_zero.2 (h s hs)
  --> n : ∀ s ∈ uIcc a b, k s - z ≠ 0
  have ev := isCompact_uIcc.eventually_forall_of_forall_eventually (x₀ := z)
    (P := fun w s => k s - w ≠ 0 ∧ ‖deriv k s / (k s - w)‖ < ‖deriv k s / (k s - z)‖ + 1) fun s hs => by
      --> s : ℝ;  hs : s ∈ uIcc ?m.72 ?m.73
      --> ⊢ ∀ᶠ (z_1 : ℂ × ℝ) in 𝓝 (z, s), k z_1.2 - z_1.1 ≠ 0 ∧ ‖deriv k z_1.2 / (k z_1.2 - z_1.1)‖ < ‖deriv k z_1.2 / (k z_1.2 - z)‖ + 1
      replace n := n s hs
      --> hs : s ∈ uIcc a b;  n : k s - z ≠ 0
      refine .and (ContinuousAt.eventually_ne (by fun_prop) n) (ContinuousAt.eventually_lt ?_ ?_ (lt_add_one _)) <;>
        fun_prop (disch := exact n)
  --> ev : ∀ᶠ (x : ℂ) in 𝓝 z, ∀ y ∈ uIcc a b, k y - x ≠ 0 ∧ ‖deriv k y / (k y - x)‖ < ‖deriv k y / (k y - z)‖ + 1
  exact ⟨intervalIntegral.continuousAt_of_dominated_interval (.of_forall fun w => Measurable.aestronglyMeasurable (by fun_prop))
    (ev.mono fun w h => .of_forall fun s hs => (h s (uIoc_subset_uIcc hs)).2.le) ((wi_int hk h).norm.add intervalIntegrable_const)
    (.of_forall fun s hs => by fun_prop (disch := exact n s (uIoc_subset_uIcc hs))),
    ev.mono fun w h s hs => sub_ne_zero.1 (h s hs).1⟩

theorem wi_integer (hk : ContDiff ℝ 1 k) (hT : k T = k 0) (h : ∀ s, k s ≠ z) : ∃ n : ℤ, wi k 0 T z = n * (2 * π * I) := by
  have n s := sub_ne_zero.2 (h s)
  --> n : ∀ (s : ℝ), k s - z ≠ 0
  have d (s) : HasDerivAt (fun s => cexp (wi k 0 s z) / (k s - z)) 0 s :=
    (((hk.continuous_deriv_one.div₀ (hk.continuous.sub continuous_const) n).integral_hasStrictDerivAt 0 s).hasDerivAt.cexp.div
      ((hk.differentiable_one s).hasDerivAt.sub_const z) (n s)).congr_deriv (by simp [mul_assoc, n])
  exact exp_eq_one_iff.1 <| by
    --> ⊢ cexp (wi k 0 T z) = 1
    simpa [hT, wi, div_eq_iff, n] using is_const_of_deriv_eq_zero (fun s => (d s).differentiableAt) (fun s => (d s).deriv) T 0

theorem ev_int {f : ℂ → ℂ} (hf : ContinuousAt f z) : ∃ n : ℤ, ∀ᶠ w in 𝓝 z, ∀ m : ℤ, f w = m * (2 * π * I) → m = n := by
  have ev := Metric.tendsto_nhds.1 (hf.div_const (2 * π * I)) 2⁻¹ (by norm_num)
  --> ev : ∀ᶠ (x : ℂ) in 𝓝 z, dist (f x / (2 * ↑π * I)) ((fun x => f x / (2 * ↑π * I)) z) < 2⁻¹
  simp only [← div_eq_iff two_pi_I_ne_zero]
  --> ⊢ ∃ n, ∀ᶠ (w : ℂ) in 𝓝 z, ∀ (m : ℤ), f w / (2 * ↑π * I) = ↑m → m = n
  by_cases h : ∃ n : ℤ, dist (n : ℂ) (f z / (2 * π * I)) < 2⁻¹
  --> h : ∃ n, dist (↑n) (f z / (2 * ↑π * I)) < 2⁻¹
  · refine h.imp fun n hn => ev.mono fun w hw m hm => Int.pairwise_one_le_dist.eq ?_
    --> n : ℤ;  hn : dist (↑n) (f z / (2 * ↑π * I)) < 2⁻¹;  w : ℂ
    --> hw : dist (f w / (2 * ↑π * I)) ((fun x => f x / (2 * ↑π * I)) z) < 2⁻¹;  m : ℤ
    --> hm : f w / (2 * ↑π * I) = ↑m  ⊢ ¬1 ≤ dist m n
    rw [← isometry_intCast.dist_eq]
    --> ⊢ ¬1 ≤ dist ↑m ↑n
    linarith [dist_triangle_right (m : ℂ) n (f z / (2 * π * I)), hm ▸ hw]
  --> h : ¬∃ n, dist (↑n) (f z / (2 * ↑π * I)) < 2⁻¹
  · exact ⟨0, ev.mono fun w hw m hm => (h ⟨m, hm ▸ hw⟩).elim⟩

structure Jordan (k : ℝ → ℂ) (T : ℝ) : Prop where
  pos : 0 < T
  cd : ContDiff ℝ 1 k
  per : Periodic k T
  ne : ∀ s, deriv k s ≠ 0
  inj : ∀ s t, s < t → t < s + T → k t ≠ k s

/-- Near a point of the curve, the winding number takes exactly two adjacent values. -/
theorem Jordan.local (J : Jordan k T) {w : ℂ → ℤ} (hw : ∀ z, (∀ s, k s ≠ z) → wi k 0 T z = w z * (2 * π * I)) (t : ℝ) :
    ∃ n, (∀ᶠ z in 𝓝 (k t), (∀ s, k s ≠ z) → w z = n ∨ w z = n + 1) ∧
      ∀ m, m = n ∨ m = n + 1 → ∃ᶠ z in 𝓝 (k t), (∀ s, k s ≠ z) ∧ w z = m := by
  have := J.cd.continuous; have := J.cd.continuous_deriv_one
  --> this✝ : Continuous k;  this : Continuous (deriv k)
  have v0 := J.ne t
  --> v0 : deriv k t ≠ 0
  generalize hv : deriv k t = v at v0
  --> v : ℂ;  hv : deriv k t = v;  v0 : v ≠ 0
  obtain ⟨δ, δ0, hδ⟩ := (nhds_basis_Icc_pos t).eventually_iff.1 <| (ContinuousAt.eventually_lt (f := 0)
    (g := fun s => (deriv k s / v).re) continuousAt_const (by fun_prop) (by simp [hv, v0])).and
    (eventually_lt_nhds (lt_add_of_pos_right t (half_pos J.pos)))
  --> δ : ℝ;  δ0 : 0 < δ
  --> hδ : ∀ ⦃x : ℝ⦄, x ∈ Icc (t - δ) (t + δ) → 0 x < (deriv k x / v).re ∧ x < t + T / 2
  have δT := (@hδ (t + δ) ⟨by linarith, le_rfl⟩).2
  --> δT : t + δ < t + T / 2
  have mono (z) : StrictMonoOn (fun s => ((k s - z) / v).re) (uIcc (t - δ) (t + δ)) :=
    strictMonoOn_of_hasDerivWithinAt_pos (convex_uIcc ..) (Continuous.continuousOn (by fun_prop))
      (fun s _ => (reCLM.hasFDerivAt.comp_hasDerivAt s
        (((J.cd.differentiable_one s).hasDerivAt.sub_const z).div_const v)).hasDerivWithinAt)
      fun s hs => (hδ (uIcc_of_le (by linarith : t - δ ≤ t + δ) ▸ interior_subset hs)).1
  have tm : t ∈ uIcc (t - δ) (t + δ) := mem_uIcc_of_le (by linarith) (by linarith)
  have ha := mono (k t) left_mem_uIcc tm (by linarith)
  --> ha : (fun s => ((k s - k t) / v).re) (t - δ) < (fun s => ((k s - k t) / v).re) t
  have hb := mono (k t) tm right_mem_uIcc (by linarith)
  --> hb : (fun s => ((k s - k t) / v).re) t < (fun s => ((k s - k t) / v).re) (t + δ)
  simp only [sub_self, zero_div, zero_re] at ha hb
  --> ha : ((k (t - δ) - k t) / v).re < 0;  hb : 0 < ((k (t + δ) - k t) / v).re
  obtain ⟨far, ev⟩ := wi_cont J.cd (a := t + δ) (b := t - δ + T) (z := k t) fun s hs => by
    --> s : ℝ;  hs : s ∈ uIcc (t + δ) (t - δ + T)  ⊢ k s ≠ k t
    rw [uIcc_of_le (by linarith)] at hs
    --> hs : s ∈ Icc (t + δ) (t - δ + T)
    exact J.inj _ _ (by linarith [hs.1]) (by linarith [hs.2])
  --> far : ContinuousAt (wi k (t + δ) (t - δ + T)) (k t)
  --> ev : ∀ᶠ (w : ℂ) in 𝓝 (k t), ∀ s ∈ uIcc (t + δ) (t - δ + T), k s ≠ w
  let f (σ : ℝ) (z : ℂ) := log (σ * I * ((k (t + δ) - z) / v)) - log (σ * I * ((k (t - δ) - z) / v)) + wi k (t + δ) (t - δ + T) z
  have hf (σ : ℝ) (h : σ ≠ 0) := ev_int (f := f σ) <| ((ContinuousAt.clog (by fun_prop) (.inr (by simp [h, hb.ne']))).sub
    (ContinuousAt.clog (by fun_prop) (.inr (by simp [h, ha.ne])))).add far
  --> hf : ∀ (σ : ℝ), σ ≠ 0 → ∃ n, ∀ᶠ (w : ℂ) in 𝓝 (k t), ∀ (m : ℤ), f σ w = ↑m * (2 * ↑π * I) → m = n
  obtain ⟨n, hn⟩ := hf 1 one_ne_zero
  --> n : ℤ;  hn : ∀ᶠ (w : ℂ) in 𝓝 (k t), ∀ (m : ℤ), f 1 w = ↑m * (2 * ↑π * I) → m = n
  let P (σ : ℝ) (z : ℂ) := ∀ s ∈ uIcc (t - δ) (t + δ), σ * I * ((k s - z) / v) ∈ slitPlane
  have key (σ z) (h1 : ∀ s ∈ uIcc (t + δ) (t - δ + T), k s ≠ z) (h2 : P σ z) : (∀ s, k s ≠ z) ∧ f σ z = w z * (2 * π * I) := by
    have h3 (s) (hs : s ∈ uIcc (t - δ) (t + δ)) (h : k s = z) : False := by simpa [h] using h2 s hs
    have h4 (s) : k s ≠ z := by
      obtain ⟨y, hy, e⟩ := J.per.exists_mem_Ico J.pos s (t - δ)
      --> y : ℝ;  hy : y ∈ Ico (t - δ) (t - δ + T);  e : k s = k y
      exact e ▸ (uIcc_subset_uIcc_union_uIcc (mem_uIcc_of_le hy.1 hy.2.le)).elim (h3 y) (h1 y)
    refine ⟨h4, ?_⟩
    --> ⊢ f σ z = ↑(w z) * (2 * ↑π * I)
    have : wi k (t - δ) (t + δ) z + wi k (t + δ) (t - δ + T) z = wi k 0 (0 + T) z :=
      (intervalIntegral.integral_add_adjacent_intervals (wi_int J.cd h3) (wi_int J.cd h1)).trans
      (Periodic.intervalIntegral_add_eq (fun s => by simp only [← deriv_comp_add_const, J.per _]) _ _)
    simp only [P, f, ← mul_comm_div] at h2 ⊢
    --> h2 : ∀ s ∈ uIcc (t - δ) (t + δ), ↑σ * I / v * (k s - z) ∈ slitPlane
    --> ⊢ log (↑σ * I / v * (k (t + δ) - z)) - log (↑σ * I / v * (k (t - δ) - z)) + wi k (t + δ) (t - δ + T) z = ↑(w z) * (2 * ↑π * I)
    rw [← hw z h4, ← wi_log J.cd _ h2, this, zero_add]
  replace key : ∀ᶠ z in 𝓝 (k t), (P 1 z → (∀ s, k s ≠ z) ∧ w z = n) ∧ (P (-1) z → (∀ s, k s ≠ z) ∧ w z = n - 1) := by
    have c (s) : ContinuousAt (fun z => ((k s - z) / v).re) (k t) := Continuous.continuousAt (by fun_prop)
    filter_upwards [ev, hn, (c _).tendsto.eventually_lt_const ha, (c _).tendsto.eventually_const_lt hb] with z h1 h2 ha hb
    --> z : ℂ;  h1 : ∀ s ∈ uIcc (t + δ) (t - δ + T), k s ≠ z
    --> h2 : ∀ (m : ℤ), f 1 z = ↑m * (2 * ↑π * I) → m = n;  ha : ((k (t - δ) - z) / v).re < 0
    --> hb : 0 < ((k (t + δ) - z) / v).re
    refine ⟨fun h => (key _ z h1 h).imp_right (h2 _), fun h => (key _ z h1 h).imp_right fun h => eq_sub_of_add_eq (h2 _ ?_)⟩
    --> h✝ : P (-1) z;  h : f (-1) z = ↑(w z) * (2 * ↑π * I)  ⊢ f 1 z = ↑(w z + 1) * (2 * ↑π * I)
    have L (t : ℂ) (h : 0 < t.im) : log (-t) = log t - π * I := by simp [log, arg_neg_eq_arg_sub_pi_of_im_pos h]; ring
    have a := L (I * ((k (t + δ) - z) / v)) (by simpa)
    --> a : log (-(I * ((k (t + δ) - z) / v))) = log (I * ((k (t + δ) - z) / v)) - ↑π * I
    have b := L (-(I * ((k (t - δ) - z) / v))) (by simpa)
    --> b : log (- -(I * ((k (t - δ) - z) / v))) = log (-(I * ((k (t - δ) - z) / v))) - ↑π * I
    simp [f] at h b ⊢
    --> h : log (-(I * ((k (t + δ) - z) / v))) - log (-(I * ((k (t - δ) - z) / v))) + wi k (t + δ) (t - δ + T) z = ↑(w z) * (2 * ↑π * I)
    --> b : log (I * ((k (t - δ) - z) / v)) = log (-(I * ((k (t - δ) - z) / v))) - ↑π * I
    --> ⊢ log (I * ((k (t + δ) - z) / v)) - log (I * ((k (t - δ) - z) / v)) + wi k (t + δ) (t - δ + T) z = (↑(w z) + 1) * (2 * ↑π * I)
    linear_combination h - a - b
  refine ⟨n - 1, key.mono fun z h hz => ?_, fun m hm => ?_⟩
  --> z : ℂ;  h : (P 1 z → (∀ (s : ℝ), k s ≠ z) ∧ w z = n) ∧ (P (-1) z → (∀ (s : ℝ), k s ≠ z) ∧ w z = n - 1)
  --> hz : ∀ (s : ℝ), k s ≠ z  ⊢ w z = n - 1 ∨ w z = n - 1 + 1
  · suffices P (-1) z ∨ P 1 z by simpa using this.imp (h.2 · |>.2) (h.1 · |>.2)
    by_contra h
    --> h : ¬(P (-1) z ∨ P 1 z)  ⊢ False
    simp [P, slitPlane] at h
    --> h : (∃ x ∈ uIcc (t - δ) (t + δ), ((k x - z) / v).im ≤ 0 ∧ ((k x - z) / v).re = 0) ∧ ∃ x ∈ uIcc (t - δ) (t + δ), 0 ≤ ((k x - z) / v).im ∧ ((k x - z) / v).re = 0
    obtain ⟨⟨s, hs, a, b⟩, s', hs', a', b'⟩ := h
    --> h : (P 1 z → (∀ (s : ℝ), k s ≠ z) ∧ w z = n) ∧ (P (-1) z → (∀ (s : ℝ), k s ≠ z) ∧ w z = n - 1);  s : ℝ
    --> hs : s ∈ uIcc (t - δ) (t + δ);  a : ((k s - z) / v).im ≤ 0;  b : ((k s - z) / v).re = 0;  s' : ℝ
    --> hs' : s' ∈ uIcc (t - δ) (t + δ);  a' : 0 ≤ ((k s' - z) / v).im;  b' : ((k s' - z) / v).re = 0
    obtain rfl := (mono z).injOn hs hs' (b.trans b'.symm)
    --> hs' : s ∈ uIcc (t - δ) (t + δ);  a' : 0 ≤ ((k s - z) / v).im;  b' : ((k s - z) / v).re = 0
    exact div_ne_zero (sub_ne_zero.2 (hz s)) v0 (Complex.ext b (a.antisymm a'))
  --> m : ℤ;  hm : m = n - 1 ∨ m = n - 1 + 1
  have fr (σ : ℝ) (h : σ * σ = 1) : ∃ᶠ z in 𝓝 (k t), P σ z := by
    refine (Continuous.tendsto' (f := fun ε : ℝ => k t + ε * σ * I * v) (by fun_prop) 0 _ (by simp)).frequently
      ((frequently_gt_nhds 0).mono fun ε hε s hs => or_iff_not_imp_right.2 fun e => ?_)
    --> ε : ℝ;  hε : 0 < ε;  s : ℝ;  hs : s ∈ uIcc (t - δ) (t + δ)
    --> e : ¬(↑σ * I * ((k s - (k t + ↑ε * ↑σ * I * v)) / v)).im ≠ 0
    --> ⊢ 0 < (↑σ * I * ((k s - (k t + ↑ε * ↑σ * I * v)) / v)).re
    obtain rfl := (mono (k t + ε * σ * I * v)).injOn hs tm (by simpa [neg_div, v0, left_ne_zero_of_mul_eq_one h] using e)
    --> hv : deriv k s = v
    --> hδ : ∀ ⦃x : ℝ⦄, x ∈ Icc (s - δ) (s + δ) → 0 x < (deriv k x / v).re ∧ x < s + T / 2
    --> δT : s + δ < s + T / 2
    --> mono : ∀ (z : ℂ), StrictMonoOn (fun s => ((k s - z) / v).re) (uIcc (s - δ) (s + δ))
    --> tm : s ∈ uIcc (s - δ) (s + δ);  ha : ((k (s - δ) - k s) / v).re < 0
    --> hb : 0 < ((k (s + δ) - k s) / v).re;  far : ContinuousAt (wi k (s + δ) (s - δ + T)) (k s)
    --> ev : ∀ᶠ (w : ℂ) in 𝓝 (k s), ∀ s_1 ∈ uIcc (s + δ) (s - δ + T), k s_1 ≠ w
    --> hf : ∀ (σ : ℝ), σ ≠ 0 → ∃ n, ∀ᶠ (w : ℂ) in 𝓝 (k s), ∀ (m : ℤ), f σ w = ↑m * (2 * ↑π * I) → m = n
    --> hn : ∀ᶠ (w : ℂ) in 𝓝 (k s), ∀ (m : ℤ), f 1 w = ↑m * (2 * ↑π * I) → m = n
    --> key : ∀ᶠ (z : ℂ) in 𝓝 (k s), …;  hs : s ∈ uIcc (s - δ) (s + δ)
    --> e : ¬(↑σ * I * ((k s - (k s + ↑ε * ↑σ * I * v)) / v)).im ≠ 0
    --> ⊢ 0 < (↑σ * I * ((k s - (k s + ↑ε * ↑σ * I * v)) / v)).re
    simpa [neg_div, v0, mul_left_comm σ, h]
  rcases hm with rfl | rfl
  --> ⊢ ∃ᶠ (z : ℂ) in 𝓝 (k t), (∀ (s : ℝ), k s ≠ z) ∧ w z = n - 1
  · exact (fr (-1) (by simp)).mp (key.mono fun _ h => h.2)
  --> ⊢ ∃ᶠ (z : ℂ) in 𝓝 (k t), (∀ (s : ℝ), k s ≠ z) ∧ w z = n - 1 + 1
  · simpa using (fr 1 (by simp)).mp (key.mono fun _ h => h.1)

theorem Jordan.bound (J : Jordan k T) (hz : ∀ s, k s ≠ z) : ‖wi k 0 T z‖ ≤ (fill (range k)).indicator (fun _ => 2 * π) z := by
  choose! w hw using fun z => wi_integer (z := z) J.cd J.per.eq
  --> w : ℂ → ℤ;  hw : ∀ (z : ℂ), (∀ (s : ℝ), k s ≠ z) → wi k 0 T z = ↑(w z) * (2 * ↑π * I)
  have cp := J.per.compact_of_continuous J.pos.ne' J.cd.continuous
  --> cp : IsCompact (range k)
  have loc (z) (hz : ∀ s, k s ≠ z) : ∀ᶠ y in 𝓝 z, (∀ s, k s ≠ y) ∧ w y = w z := by
    obtain ⟨n, hn⟩ := ev_int (wi_cont (a := 0) (b := T) J.cd fun s _ => hz s).1
    --> n : ℤ;  hn : ∀ᶠ (w : ℂ) in 𝓝 z, ∀ (m : ℤ), wi k 0 T w = ↑m * (2 * ↑π * I) → m = n
    filter_upwards [hn, cp.isClosed.compl_mem_nhds (not_exists.2 hz)] with y a b
    --> y : ℂ;  a : ∀ (m : ℤ), wi k 0 T y = ↑m * (2 * ↑π * I) → m = n;  b : y ∈ (range k)ᶜ
    exact ⟨not_exists.1 b, (a _ (hw y (not_exists.1 b))).trans (hn.self_of_nhds _ (hw z hz)).symm⟩
  obtain ⟨R, R0, hR⟩ := cp.isBounded.exists_pos_norm_le
  --> R : ℝ;  R0 : R > 0;  hR : ∀ x ∈ range k, ‖x‖ ≤ R
  have far (z) (h : R < ‖z‖) : (∀ s, k s ≠ z) ∧ w z = 0 := by
    have a (s) := (hR _ ⟨s, rfl⟩).trans_lt h
    --> a : ∀ (s : ℝ), ‖k s‖ < ‖z‖
    have b (s) : k s ≠ z := ne_of_apply_ne _ (a s).ne
    have z0 : z ≠ 0 := norm_pos_iff.1 (R0.trans h)
    simpa [b, hw z b, J.per.eq] using wi_log (a := 0) (b := T) (z := z) J.cd (-z⁻¹) fun s _ => by
      --> s : ℝ;  x✝ : s ∈ uIcc 0 T  ⊢ -z⁻¹ * (k s - z) ∈ slitPlane
      convert! mem_slitPlane_of_norm_lt_one (z := -k s / z) (by simpa [div_lt_one, z0] using a s) using 1
      --> ⊢ -z⁻¹ * (k s - z) = 1 + -k s / z
      field
  by_cases h : z ∈ fill (range k)
  swap
  --> h : z ∉ fill (range k)
  · rw [indicator_of_notMem h, hw z hz]
    --> ⊢ ‖↑(w z) * (2 * ↑π * I)‖ ≤ 0
    simp [fill, isBounded_iff_forall_norm_le] at h
    --> h : ∃ x, IsPreconnected x ∧ z ∈ x ∧ (∀ w ∈ x, ∀ (x : ℝ), ¬k x = w) ∧ ∀ (x_1 : ℝ), ∃ x_2 ∈ x, x_1 < ‖x_2‖
    obtain ⟨W, c, zW, hW, u⟩ := h
    --> W : Set ℂ;  c : IsPreconnected W;  zW : z ∈ W;  hW : ∀ w ∈ W, ∀ (x : ℝ), ¬k x = w
    --> u : ∀ (x : ℝ), ∃ x_1 ∈ W, x < ‖x_1‖
    obtain ⟨y, yW, hy⟩ := u R
    --> y : ℂ;  yW : y ∈ W;  hy : R < ‖y‖
    simp [c.constant (f := w) (fun x hx => (EventuallyEq.continuousAt ((loc x (hW x hx)).mono fun _ h => h.2)).continuousWithinAt)
      zW yW, (far y hy).2]
  --> h : z ∈ fill (range k)
  choose n h1 h2 using J.local hw
  --> n : ℝ → ℤ;  h1 : ∀ (t : ℝ), ∀ᶠ (z : ℂ) in 𝓝 (k t), (∀ (s : ℝ), k s ≠ z) → w z = n t ∨ w z = n t + 1
  --> h2 : ∀ (t : ℝ) (m : ℤ), m = n t ∨ m = n t + 1 → ∃ᶠ (z : ℂ) in 𝓝 (k t), (∀ (s : ℝ), k s ≠ z) ∧ w z = m
  let Z (m : ℤ) := {y | ∃ᶠ z in 𝓝 y, (∀ s, k s ≠ z) ∧ w z = m}
  have val {m n y} (a : y ∈ Z m) (b : ∀ᶠ z in 𝓝 y, (∀ s, k s ≠ z) → w z = n ∨ w z = n + 1) : m = n ∨ m = n + 1 :=
    have ⟨_, a, b⟩ := (a.and_eventually b).exists; a.2 ▸ b a.1
  have cl (m) : IsClosed (Z m) := by
    convert! isClosed_closure (s := {z | (∀ s, k s ≠ z) ∧ w z = m}) using 1
    --> ⊢ Z m = closure {z | (∀ (s : ℝ), k s ≠ z) ∧ w z = m}
    exact Set.ext fun _ => mem_closure_iff_frequently.symm
  have two (z) (hz : ∀ s, k s ≠ z) : w z = n 0 ∨ w z = n 0 + 1 := by
    refine val (eq_univ_iff_forall.1 (IsClopen.eq_univ ⟨(cl _).preimage J.cd.continuous,
      isOpen_iff_mem_nhds.2 fun t ht => ?_⟩ ?_) 0) (h1 0)
    --> t : ℝ;  ht : t ∈ k ⁻¹' Z (w z)  ⊢ k ⁻¹' Z (w z) ∈ 𝓝 t
    · filter_upwards [J.cd.continuous.continuousAt.eventually (h1 t).eventually_nhds] with s hs
      --> s : ℝ;  hs : ∀ᶠ (x : ℂ) in 𝓝 (k s), (∀ (s : ℝ), k s ≠ x) → w x = n t ∨ w x = n t + 1
      --> ⊢ s ∈ k ⁻¹' Z (w z)
      have := val ht (h1 t); have := val (h2 s _ (.inl rfl)) hs; have := val (h2 s _ (.inr rfl)) hs
      --> this✝¹ : w z = n t ∨ w z = n t + 1;  this✝ : n s = n t ∨ n s = n t + 1
      --> this : n s + 1 = n t ∨ n s + 1 = n t + 1
      exact h2 s _ (by omega)
    --> ⊢ (k ⁻¹' Z (w z)).Nonempty
    by_contra e
    --> e : ¬(k ⁻¹' Z (w z)).Nonempty  ⊢ False
    refine e ⟨0, eq_univ_iff_forall.1 (IsClopen.eq_univ ⟨cl _, isOpen_iff_mem_nhds.2 fun y hy => ?_⟩ ⟨z, (loc z hz).frequently⟩) _⟩
    --> y : ℂ;  hy : y ∈ Z (w z)  ⊢ Z (w z) ∈ 𝓝 y
    have l := loc y fun s h => e ⟨s, by rwa [mem_preimage, h]⟩
    --> l : ∀ᶠ (y_1 : ℂ) in 𝓝 y, (∀ (s : ℝ), k s ≠ y_1) ∧ w y_1 = w y
    obtain ⟨_, a, b⟩ := (hy.and_eventually l).exists
    --> a : (∀ (s : ℝ), k s ≠ w✝) ∧ w w✝ = w z;  b : (∀ (s : ℝ), k s ≠ w✝) ∧ w w✝ = w y
    rw [← a.2, b.2]
    --> ⊢ Z (w y) ∈ 𝓝 y
    exact l.eventually_nhds.mono fun _ h => h.frequently
  obtain ⟨y, hy⟩ := NormedField.exists_lt_norm ℂ R
  --> y : ℂ;  hy : R < ‖y‖
  have := two z hz; have := two y (far y hy).1; have := (far y hy).2
  --> this✝¹ : w z = n 0 ∨ w z = n 0 + 1;  this✝ : w y = n 0 ∨ w y = n 0 + 1;  this : w y = 0
  obtain e | e | e : w z = 0 ∨ w z = 1 ∨ w z = -1 := by omega
  all_goals simp [h, hw z hz, e, abs_of_pos Real.pi_pos, Real.pi_nonneg]

theorem int_inv {R : ℝ} {f : ℝ → ℂ} (hk : Continuous k) (hf : Continuous f) (hR : ∀ s, ‖k s‖ < R) :
    Integrable (fun p : ℝ × ℂ => f p.1 / (k p.1 - p.2)) ((volume.restrict (uIoc 0 T)).prod (volume.restrict (ball 0 R))) := by
  have a : IntegrableOn (fun z : ℂ => z⁻¹) (ball 0 (R + R)) :=
    integrableOn_ball_of_norm_le_rpow (C := 1) (α := 1) (by simp) (by simp) (by simp [Real.rpow_neg_one]) measurable_inv.aestronglyMeasurable
  have b := ((MeasurePreserving.id _).skew_product (g := fun s z => k s - z) (by fun_prop)
    (.of_forall fun s => (Measure.measurePreserving_sub_left volume _).map_eq)).integrable_comp_of_integrable
    ((hf.integrableOn_uIoc (μ := volume) (a := 0) (b := T)).mul_prod (a.integrable_indicator measurableSet_ball))
  --> b : Integrable ((fun z => f z.1 * (ball 0 (R + R)).indicator (fun z => z⁻¹) z.2) ∘ fun p => (id p.1, k p.1 - p.2)) ((volume.restrict (uIoc 0 T)).prod volume)
  refine (b.mono_measure (Measure.prod_mono le_rfl Measure.restrict_le_self)).congr ?_
  --> ⊢ ((fun z => f z.1 * (ball 0 (R + R)).indicator (fun z => z⁻¹) z.2) ∘ fun p => (id p.1, k p.1 - p.2)) =ᵐ[(volume.restrict (uIoc 0 T)).prod (volume.restrict (ball 0 R))] fun p => f p.1 / (k p.1 - p.2)
  filter_upwards [Measure.quasiMeasurePreserving_snd.ae (ae_restrict_mem measurableSet_ball)] with p hp
  --> p : ℝ × ℂ;  hp : p.2 ∈ ball 0 R  ⊢ … p = f p.1 / (k p.1 - p.2)
  simp [(norm_sub_le ..).trans_lt (add_lt_add (hR p.1) (mem_ball_zero_iff.1 hp)), div_eq_mul_inv]

theorem wi_fubini {R : ℝ} (hk : ContDiff ℝ 1 k) (hR : ∀ s, ‖k s‖ < R) :
    ∫ s in 0..T, deriv k s * ∫ w in ball 0 R, (k s - w)⁻¹ = ∫ w in ball 0 R, wi k 0 T w := by
  simp only [← integral_const_mul]
  --> ⊢ ∫ (s : ℝ) in 0..T, ∫ (a : ℂ) in ball 0 R, deriv k s * (k s - a)⁻¹ = ∫ (w : ℂ) in ball 0 R, wi k 0 T w
  exact intervalIntegral_integral_swap (int_inv hk.continuous hk.continuous_deriv_one hR)

theorem disc_inv {R : ℝ} (hR : ‖z‖ < R) : ∫ w in ball 0 R, (z - w)⁻¹ = π * conj z := by
  have rot (r θ : ℝ) : ∫ w in ball 0 R, (circleMap 0 r θ - w)⁻¹ = (∫ w in ball (0 : ℂ) R, (r - w)⁻¹) * (cexp (θ * I))⁻¹ := by
    rw [← (rotation (.exp θ)).measurePreserving.setIntegral_preimage_emb (rotation _).toHomeomorph.measurableEmbedding]
    --> ⊢ ∫ (x : ℂ) in ⇑(rotation (Circle.exp θ)) ⁻¹' ball 0 R, (circleMap 0 r θ - (rotation (Circle.exp θ)) x)⁻¹ ∂volume = …
    simp [circleMap, ← mul_sub, mul_comm (r : ℂ), -rotation_symm, (rotation (.exp θ)).symm.map_zero, integral_mul_const]
  suffices ∀ r : ℝ, 0 ≤ r → r < R → ∫ w in ball (0 : ℂ) R, (r - w)⁻¹ = π * r by
    --> this : ∀ (r : ℝ), 0 ≤ r → r < R → ∫ (w : ℂ) in ball 0 R, (↑r - w)⁻¹ = ↑π * ↑r
    rw [← norm_mul_exp_arg_mul_I z, ← circleMap_zero, rot, this _ (norm_nonneg z) hR, circleMap_zero, map_mul, ← exp_conj]
    --> ⊢ ↑π * ↑‖z‖ * (cexp (↑z.arg * I))⁻¹ = ↑π * ((starRingEnd ℂ) ↑‖z‖ * cexp ((starRingEnd ℂ) (↑z.arg * I)))
    simp [exp_neg, mul_assoc]
  intro r h0 hr
  --> r : ℝ;  h0 : 0 ≤ r;  hr : r < R
  rcases h0.eq_or_lt with rfl | h0
  --> h0 : 0 ≤ 0;  hr : 0 < R  ⊢ ∫ (w : ℂ) in ball 0 R, (↑0 - w)⁻¹ = ↑π * ↑0
  · simpa [CharZero.eq_neg_self_iff, CharZero.neg_eq_self_iff] using rot 0 π
  --> h0 : 0 < r
  have a := wi_fubini (T := 2 * π) (R := R) (contDiff_circleMap 0 r) (by simpa [abs_of_pos h0])
  --> a : ∫ (s : ℝ) in 0..2 * π, deriv (circleMap 0 r) s * ∫ (w : ℂ) in ball 0 R, (circleMap 0 r s - w)⁻¹ = ∫ (w : ℂ) in ball 0 R, wi (circleMap 0 r) 0 (2 * π) w
  have b : wi (circleMap 0 r) 0 (2 * π) =ᵐ[volume] (ball 0 r).indicator fun _ => 2 * π * I := by
    filter_upwards [compl_mem_ae_iff.2 (Measure.addHaar_sphere volume 0 r)] with w hw
    --> w : ℂ;  hw : w ∈ (sphere 0 r)ᶜ
    --> ⊢ wi (circleMap 0 r) 0 (2 * π) w = (ball 0 r).indicator (fun x => 2 * ↑π * I) w
    change (∮ z in C(0, r), (z - w)⁻¹) = _
    --> ⊢ ∮ (z : ℂ) in C(0, r), (z - w)⁻¹ = (ball 0 r).indicator (fun x => 2 * ↑π * I) w
    by_cases e : w ∈ ball 0 r
    --> e : w ∈ ball 0 r
    · rw [indicator_of_mem e, circleIntegral.integral_sub_inv_of_mem_ball e]
    --> e : w ∉ ball 0 r
    rw [indicator_of_notMem e]
    --> ⊢ ∮ (z : ℂ) in C(0, r), (z - w)⁻¹ = 0
    exact (DifferentiableOn.diffContOnCl_ball (.fun_inv (by fun_prop) fun y hy =>
      sub_ne_zero.2 fun h : y = w => e (lt_of_le_of_ne (h ▸ hy) hw)) subset_rfl).circleIntegral_eq_zero h0.le
  --> b : wi (circleMap 0 r) 0 (2 * π) =ᵐ[volume] (ball 0 r).indicator fun x => 2 * ↑π * I
  rw [integral_congr_ae b.restrict, setIntegral_indicator measurableSet_ball, inter_eq_right.2 (ball_subset_ball hr.le)] at a
  --> a : … = ∫ (x : ℂ) in ball 0 r, 2 * ↑π * I
  simp only [rot, deriv_circleMap] at a
  --> a : ∫ (s : ℝ) in 0..2 * π, circleMap 0 r s * I * ((∫ (w : ℂ) in ball 0 R, (↑r - w)⁻¹) * (cexp (↑s * I))⁻¹) = ∫ (x : ℂ) in ball 0 r, 2 * ↑π * I
  generalize ∫ w in ball (0 : ℂ) R, (r - w)⁻¹ = c at a ⊢
  --> c : ℂ
  --> a : ∫ (s : ℝ) in 0..2 * π, circleMap 0 r s * I * (c * (cexp (↑s * I))⁻¹) = ∫ (x : ℂ) in ball 0 r, 2 * ↑π * I
  --> ⊢ c = ↑π * ↑r
  simp only [show ∀ θ, circleMap 0 r θ * I * (c * (cexp (θ * I))⁻¹) = r * I * c from fun θ => by rw [circleMap]; field] at a
  --> a : ∫ (s : ℝ) in 0..2 * π, ↑r * I * c = ∫ (x : ℂ) in ball 0 r, 2 * ↑π * I
  simp [Measure.real, h0.le] at a
  --> a : ↑r * I * (2 * ↑π * c) = ↑r ^ 2 * ↑π * (2 * ↑π * I)
  exact mul_left_cancel₀ (mul_ne_zero two_pi_I_ne_zero (ofReal_ne_zero.2 h0.ne')) (by linear_combination a)

theorem Jordan.area (J : Jordan k T) {D : Set ℂ} (hD : IsCompact D) (h : fill (range k) ⊆ D) :
    |∫ s in 0..T, (deriv k s * conj (k s)).im / 2| ≤ volume.real D := by
  have := J.cd.continuous; have := J.cd.continuous_deriv_one
  --> this✝ : Continuous k;  this : Continuous (deriv k)
  obtain ⟨R, -, hR⟩ := (J.per.isBounded_of_continuous J.pos.ne' J.cd.continuous).exists_pos_norm_lt
  --> R : ℝ;  hR : ∀ x ∈ range k, ‖x‖ < R
  rw [forall_mem_range] at hR
  --> hR : ∀ (i : ℝ), ‖k i‖ < R
  have a := wi_fubini (T := T) J.cd hR
  --> a : ∫ (s : ℝ) in 0..T, deriv k s * ∫ (w : ℂ) in ball 0 R, (k s - w)⁻¹ = ∫ (w : ℂ) in ball 0 R, wi k 0 T w
  simp only [disc_inv (hR _), mul_left_comm _ (π : ℂ), intervalIntegral.integral_const_mul] at a
  --> a : ↑π * ∫ (x : ℝ) in 0..T, deriv k x * (starRingEnd ℂ) (k x) = ∫ (w : ℂ) in ball 0 R, wi k 0 T w
  have null := addHaar_image_eq_zero_of_differentiableOn_of_addHaar_eq_zero volume
    (J.cd.differentiable_one.comp reCLM.differentiable).differentiableOn
    (Measure.addHaar_submodule volume (LinearMap.ker imLm) fun h => by simpa using h.ge (x := I) trivial)
  --> null : volume (k ∘ ⇑reCLM '' ↑imLm.ker) = 0
  have i := (integrableOn_const (C := 2 * π) (hD.measure_ne_top (μ := volume))).integrable_indicator hD.measurableSet
  --> i : Integrable (D.indicator fun x => 2 * π) volume
  have b := (norm_integral_le_of_norm_le (f := wi k 0 T) (i.integrableOn (s := ball 0 R)) (ae_restrict_of_ae <|
    (measure_eq_zero_iff_ae_notMem.1 null).mono fun z hz => (J.bound fun s e => hz ⟨s, rfl, e⟩).trans
    (indicator_le_indicator_apply_of_subset h (by positivity)))).trans
    (setIntegral_le_integral i (.of_forall (indicator_nonneg fun _ _ => by positivity)))
  --> b : ‖∫ (x : ℂ) in ball 0 R, wi k 0 T x‖ ≤ ∫ (x : ℂ), D.indicator (fun x => 2 * π) x
  rw [← a, integral_indicator_const _ hD.measurableSet, norm_mul, Complex.norm_of_nonneg Real.pi_nonneg, smul_eq_mul] at b
  --> b : π * ‖∫ (x : ℝ) in 0..T, deriv k x * (starRingEnd ℂ) (k x)‖ ≤ volume.real D * (2 * π)
  grw [← abs_im_le_norm] at b
  --> b : π * |(∫ (x : ℝ) in 0..T, deriv k x * (starRingEnd ℂ) (k x)).im| ≤ volume.real D * (2 * π)
  rw [← imCLM_apply, ← imCLM.intervalIntegral_comp_comm (Continuous.intervalIntegrable (by fun_prop) _ _)] at b
  --> b : π * |∫ (x : ℝ) in 0..T, imCLM (deriv k x * (starRingEnd ℂ) (k x))| ≤ volume.real D * (2 * π)
  simp only [intervalIntegral.integral_div, abs_div, abs_two, imCLM_apply] at b ⊢
  --> b : π * |∫ (x : ℝ) in 0..T, (deriv k x * (starRingEnd ℂ) (k x)).im| ≤ volume.real D * (2 * π)
  --> ⊢ |∫ (x : ℝ) in 0..T, (deriv k x * (starRingEnd ℂ) (k x)).im| / 2 ≤ volume.real D
  nlinarith [Real.pi_pos]

end Hn.L

end

section -- L.Island



/-! Chains of islands are nested or disjoint. -/

namespace Hn.L
open Set Filter Topology Metric Function MeasureTheory Bornology

section
variable {X Y : Type*} [MetricSpace X] [MetricSpace Y] {C C' V : Set X} {z w : X}

theorem subset_fill : C ⊆ fill C := fun z h _ _ a b => (b z a h).elim

theorem fill_le (h : C' ⊆ fill C) : fill C' ⊆ fill C := fun _ hz W a b c =>
  by_contra fun d => d (hz W a b fun _ e f => d (h f W a e c))

theorem fill_conn (hV : IsPreconnected V) (h : V ⊆ Cᶜ) (hz : z ∈ V) (hw : w ∈ V) (hf : z ∈ fill C) : w ∈ fill C :=
  fun _ a b c => (hf _ (hV.union w hw b a) (.inl hz) (union_subset h c)).subset subset_union_right

theorem fill_pre [ProperSpace X] [ProperSpace Y] (e : Y ≃ₜ X) : e ⁻¹' fill C = fill (e ⁻¹' C) := by
  refine Subset.antisymm (fun z h W a b c => ?_) fun z h W a b c => ?_
  --> z : Y;  h : z ∈ ⇑e ⁻¹' fill C;  W : Set Y;  a : IsPreconnected W;  b : z ∈ W
  --> c : ∀ w ∈ W, w ∉ ⇑e ⁻¹' C  ⊢ Bornology.IsBounded W
  · exact (e.isCompact_preimage.2 (h _ (e.isPreconnected_image.2 a) ⟨z, b, rfl⟩
      (forall_mem_image.2 c)).isCompact_closure).isBounded.subset (image_subset_iff.1 subset_closure)
  --> z : Y;  h : z ∈ fill (⇑e ⁻¹' C);  W : Set X;  a : IsPreconnected W;  b : e z ∈ W;  c : ∀ w ∈ W, w ∉ C
  --> ⊢ Bornology.IsBounded W
  · exact ((h _ (e.isPreconnected_preimage.2 a) b fun _ => c _).isCompact_closure.image e.continuous).isBounded.subset
      ((e.image_preimage W).ge.trans (image_mono subset_closure))
end

variable {C D C' D' W N O N' O' : Set (ℝ × ℝ)} {z : ℝ × ℝ} {P P' : ℕ} {v v' : ℝ}

theorem iter_homeo (n : ℕ) : ∃ e : ℝ × ℝ ≃ₜ ℝ × ℝ, ⇑e = F^[n] := by
  induction n with
  --> ⊢ ∃ e, ⇑e = F^[0]
  | zero => exact ⟨.refl _, rfl⟩
  --> ih : ∃ e, ⇑e = F^[n]  ⊢ ∃ e, ⇑e = F^[n + 1]
  | succ n ih => obtain ⟨e, h⟩ := ih; /-> e : ℝ × ℝ ≃ₜ ℝ × ℝ;  h : ⇑e = F^[n] -/ exact ⟨Fh.trans e, congrArg (· ∘ F) h⟩

theorem iter_comm (m n : ℕ) (z : ℝ × ℝ) : F^[m] (F^[n] z) = F^[n] (F^[m] z) := Function.Commute.iterate_iterate_self F m n z

theorem fill_iter (n : ℕ) : F^[n] ⁻¹' fill C = fill (F^[n] ⁻¹' C) := (iter_homeo n).elim fun e h => h ▸ fill_pre e

theorem inv_mul (h : F^[P] ⁻¹' D = D) (n : ℕ) : F^[P * n] z ∈ D ↔ z ∈ D := by
  rw [← mem_preimage, iterate_mul, IsFixedPt.preimage_iterate h]

/-- `D` is compact, and its boundary lies in `C`. -/
structure Region (C D : Set (ℝ × ℝ)) : Prop where
  compact : IsCompact D
  isOpen : IsOpen (D \ C)

theorem region_fill (h : IsCompact C) : Region C (fill C) := by
  have b := Metric.isOpen_iff.1 h.isClosed.isOpen_compl
  --> b : ∀ x ∈ Cᶜ, ∃ ε > 0, ball x ε ⊆ Cᶜ
  refine ⟨isCompact_of_isClosed_isBounded ⟨Metric.isOpen_iff.2 fun z hz => ?_⟩ ?_, Metric.isOpen_iff.2 fun z hz => ?_⟩
  --> z : ℝ × ℝ;  hz : z ∈ (fill C)ᶜ  ⊢ ∃ ε > 0, ball z ε ⊆ (fill C)ᶜ
  · exact (b z fun h => hz (subset_fill h)).imp fun r h =>
      ⟨h.1, fun w a b => hz (fill_conn isPreconnected_ball h.2 a (mem_ball_self h.1) b)⟩
  --> ⊢ Bornology.IsBounded (fill C)
  · obtain ⟨R, R0, hR⟩ := h.isBounded.exists_pos_norm_le
    --> R : ℝ;  R0 : R > 0;  hR : ∀ x ∈ C, ‖x‖ ≤ R
    refine isBounded_iff_forall_norm_le.2 ⟨R, fun z hz => not_lt.1 fun h => ?_⟩
    --> z : ℝ × ℝ;  hz : z ∈ fill C;  h : R < ‖z‖  ⊢ False
    have z0 := R0.trans h
    --> z0 : 0 < ‖z‖
    obtain ⟨M, M0, hM⟩ := (hz _ ((isPreconnected_Ici (a := (1 : ℝ))).image (· • z) (by fun_prop)) ⟨1, by simp⟩
      (forall_mem_image.2 fun t (ht : 1 ≤ t) c => by nlinarith [hR _ c, norm_smul t z, Real.le_norm_self t])).exists_pos_norm_le
    --> M : ℝ;  M0 : M > 0;  hM : ∀ x ∈ (fun x => x • z) '' Ici 1, ‖x‖ ≤ M
    have := hM _ ⟨1 + M / ‖z‖, by simp; positivity, rfl⟩
    --> this : ‖(fun x => x • z) (1 + M / ‖z‖)‖ ≤ M
    rw [norm_smul_of_nonneg (by positivity), add_mul, div_mul_cancel₀ _ z0.ne'] at this
    --> this : 1 * ‖z‖ + M ≤ M
    linarith
  --> z : ℝ × ℝ;  hz : z ∈ fill C \ C  ⊢ ∃ ε > 0, ball z ε ⊆ fill C \ C
  · exact (b z hz.2).imp fun r h => ⟨h.1, fun w a => ⟨fill_conn isPreconnected_ball h.2 (mem_ball_self h.1) a hz.1, h.2 a⟩⟩

namespace Region
theorem pre (R : Region C D) (n : ℕ) : Region (F^[n] ⁻¹' C) (F^[n] ⁻¹' D) :=
  ⟨(iter_homeo n).elim fun e h => h ▸ e.isCompact_preimage.2 R.1, R.2.preimage (continuous_F.iterate n)⟩

theorem conn (R : Region C D) (hW : IsPreconnected W) (h : ∀ w ∈ W, w ∉ C) (a : z ∈ W) (b : z ∈ D) : W ⊆ D :=
  (hW.subset_of_closure_inter_subset R.2 ⟨z, a, b, h z a⟩ fun w hw =>
    ⟨closure_minimal diff_subset R.1.isClosed hw.1, h w hw.2⟩).trans diff_subset

theorem meet (R : Region C D) (R' : Region C' D') (a : z ∈ D) (b : z ∈ D') : ∃ z ∈ D ∩ D', z ∈ C ∨ z ∈ C' := by
  by_contra! h
  --> h : ∀ z ∈ D ∩ D', z ∉ C ∧ z ∉ C'  ⊢ False
  refine (R.1.inter R'.1).ne_univ (IsClopen.eq_univ ⟨(R.1.inter R'.1).isClosed, ?_⟩ ⟨z, a, b⟩)
  --> ⊢ IsOpen (D ∩ D')
  convert R.2.inter R'.2 using 1
  --> ⊢ D ∩ D' = D \ C ∩ (D' \ C')
  grind
end Region

theorem fill_meet (hC : IsCompact C) (hc : IsPreconnected C) (P0 : 0 < P) (hP : F^[P] ⁻¹' fill C = fill C) {n : ℕ}
    (a : z ∈ fill C) (b : F^[n] z ∈ fill C) : ∃ z ∈ C, F^[n] z ∈ C := by
  by_contra! h
  --> h : ∀ z ∈ C, F^[n] z ∉ C  ⊢ False
  have R := region_fill hC
  --> R : Region C (fill C)
  obtain ⟨P, rfl⟩ := Nat.exists_eq_add_one.2 P0
  --> P0 : 0 < P + 1;  hP : F^[P + 1] ⁻¹' fill C = fill C
  have key (z) : (F^[n])^[P] (F^[n] z) ∈ fill C ↔ z ∈ fill C := by
    rw [← iterate_succ_apply, ← iterate_mul, mul_comm, inv_mul hP]
  suffices e : F^[n] ⁻¹' fill C = fill C by
    --> e : F^[n] ⁻¹' fill C = fill C
    refine R.1.ne_univ (IsClopen.eq_univ ⟨R.1.isClosed, ?_⟩ ⟨z, a⟩)
    --> ⊢ IsOpen (fill C)
    convert R.2.union (e ▸ (R.pre n).2) using 1
    --> ⊢ fill C = fill C \ C ∪ fill C \ F^[n] ⁻¹' C
    clear * - h; ext w; specialize h w; simp; /-> w : ℝ × ℝ;  h : w ∈ C → F^[n] w ∉ C  ⊢ w ∈ fill C ↔ w ∈ fill C ∧ w ∉ C ∨ w ∈ fill C ∧ F^[n] w ∉ C -/ tauto
  obtain ⟨w, ⟨a, b⟩, c | c⟩ := R.meet (R.pre n) a b
  --> w : ℝ × ℝ;  a : w ∈ fill C;  b : w ∈ F^[n] ⁻¹' fill C;  c : w ∈ C
  · have s := fill_iter n ▸ fill_le (fill_iter n ▸ (R.pre n).conn hc h c b)
    --> s : fill C ⊆ F^[n] ⁻¹' fill C
    exact Subset.antisymm (fun z hz => (key z).1 (MapsTo.iterate s P hz)) s
  --> w : ℝ × ℝ;  a : w ∈ fill C;  b : w ∈ F^[n] ⁻¹' fill C;  c : w ∈ F^[n] ⁻¹' C
  · have s := fill_le (R.conn (W := F^[n] ⁻¹' C) ((iter_homeo n).elim fun e h => h ▸ e.isPreconnected_preimage.2 hc)
      (fun z a b => h z b a) c a)
    --> s : fill (F^[n] ⁻¹' C) ⊆ fill C
    rw [← fill_iter] at s
    --> s : F^[n] ⁻¹' fill C ⊆ fill C
    exact s.antisymm fun z hz => by_contra fun h =>
      MapsTo.iterate (f := F^[n]) (s := (fill C)ᶜ) (fun _ a b => a (s b)) P h ((key z).2 hz)

/-- `D` is one component of a chain of period `P`, and `C` is its boundary curve. -/
structure Island (P : ℕ) (C D : Set (ℝ × ℝ)) : Prop extends Region C D where
  pos : 0 < P
  maps : MapsTo F^[P] C C
  inv : F^[P] ⁻¹' D = D
  dvd : ∀ n, ∀ z ∈ D, F^[n] z ∈ D → P ∣ n
  minimal : ∀ n > 0, ∀ S, IsClosed S → F^[n] ⁻¹' S = S → ∀ z ∈ C, z ∈ S → C ⊆ S

theorem Island.nest (I : Island P C D) (J : Island P' C' D') {i j : ℕ} (a : F^[i] z ∈ C) (b : F^[j] z ∈ D') :
    P' ∣ P ∧ ∃ n, MapsTo F^[n] C D' := by
  obtain ⟨m, hm⟩ := Nat.exists_eq_add_one.2 J.pos
  --> m : ℕ;  hm : P' = m + 1
  have s := I.minimal _ J.pos _ (J.pre (m * i + j)).1.isClosed
    (Set.ext fun z => by simpa [iter_comm _ P'] using inv_mul J.inv 1) _ a (by
      --> ⊢ F^[i] z ∈ F^[m * i + j] ⁻¹' D'
      simpa only [mem_preimage, ← iterate_add_apply, hm, Nat.succ_mul, add_right_comm] using (inv_mul J.inv i).2 b)
  --> s : C ⊆ F^[m * i + j] ⁻¹' D'
  exact ⟨J.dvd _ _ (s a) (iter_comm _ _ _ ▸ s (I.maps a)), _, s⟩

theorem Island.bounded (I : Island P C D) {i : ℕ} (h : F^[i] z ∈ D) : z ∈ Kplus := by
  obtain ⟨R, hR⟩ := ((finite_Iio P).isCompact_biUnion fun j _ => (I.pre i).1.image (continuous_F.iterate j).snd).bddAbove
  --> R : ℝ;  hR : R ∈ upperBounds (⋃ i_1 ∈ Iio P, (fun x => (F^[i_1] x).2) '' F^[i] ⁻¹' D)
  refine ⟨R, fun n => hR (mem_biUnion (n.mod_lt I.pos) ⟨F^[P * (n / P)] z, ?_, ?_⟩)⟩
  --> n : ℕ  ⊢ F^[P * (n / P)] z ∈ F^[i] ⁻¹' D
  · rwa [mem_preimage, iter_comm, inv_mul I.inv]
  --> n : ℕ  ⊢ (fun x => (F^[n % P] x).2) (F^[P * (n / P)] z) = (F^[n] z).2
  · simp only [← iterate_add_apply, Nat.mod_add_div]

/-- A chain of period `P` and area at least `v` has a boundary point in `N`, and misses `O`. -/
def Claim (P : ℕ) (N O : Set (ℝ × ℝ)) (v : ℝ) : Prop :=
  ∃ C D, Island P C D ∧ (C ∩ N).Nonempty ∧ (∀ n, ∀ z ∈ O, F^[n] z ∉ D) ∧ v ≤ P * volume.real D

theorem Claim.mono (h : Claim P N O v) (a : N ⊆ N') (b : O' ⊆ O) (c : v' ≤ v) : Claim P N' O' v' :=
  have ⟨C, D, I, d, e, f⟩ := h
  ⟨C, D, I, d.mono (by gcongr), fun n z h => e n z (b h), c.trans f⟩

theorem sum_claims {s : Finset ℕ} {P : ℕ → ℕ} {N O : ℕ → Set (ℝ × ℝ)} {v : ℕ → ℝ}
    (hO : ∀ i ∈ s, ∀ j ∈ s, j ≠ i → P i ∣ P j → N j ⊆ O i) (h : ∀ i ∈ s, Claim (P i) (N i) (O i) (v i)) :
    ∑ i ∈ s, v i ≤ volume.real K := by
  choose! C D I hN hD hv using h
  --> C D : ℕ → Set (ℝ × ℝ);  I : ∀ i ∈ s, Island (P i) (C i) (D i);  hN : ∀ i ∈ s, (C i ∩ N i).Nonempty
  --> hD : ∀ i ∈ s, ∀ (n : ℕ), ∀ z ∈ O i, F^[n] z ∉ D i;  hv : ∀ i ∈ s, v i ≤ ↑(P i) * volume.real (D i)
  have key {i j m n z} (hi : i ∈ s) (hj : j ∈ s) (a : F^[m] z ∈ C i) (b : F^[n] z ∈ D j) : i = j := by
    obtain ⟨d, n, hn⟩ := (I i hi).nest (I j hj) a b
    --> b : F^[n✝] z ∈ D j;  d : P j ∣ P i;  hn : MapsTo F^[n] (C i) (D j)
    obtain ⟨y, a, b⟩ := hN i hi
    --> y : ℝ × ℝ;  a : y ∈ C i;  b : y ∈ N i
    exact by_contra fun e => hD j hj n y (hO j hj i hi e d b) (hn a)
  refine le_trans ?_ (ENNReal.toReal_mono volume_K_ne_top ((measure_mono (s := ⋃ x ∈ s.sigma fun i => .range (P i), F^[x.2] ⁻¹' D x.1)
    (iUnion₂_subset fun x hx _ => (I _ (Finset.mem_sigma.1 hx).1).bounded)).trans volume_Kplus_le))
  --> ⊢ ∑ i ∈ s, v i ≤ (volume (⋃ x ∈ s.sigma fun i => Finset.range (P i), F^[x.snd] ⁻¹' D x.fst)).toReal
  have c x (hx : x ∈ s.sigma fun i => .range (P i)) := ((I _ (Finset.mem_sigma.1 hx).1).pre x.2).1
  --> c : ∀ x ∈ s.sigma fun i => Finset.range (P i), IsCompact (F^[x.snd] ⁻¹' D x.fst)
  rw [← Measure.real, measureReal_biUnion_finset _ (fun x h => (c x h).measurableSet) fun x h => (c x h).measure_ne_top]
  --> ⊢ ∑ i ∈ s, v i ≤ ∑ p ∈ s.sigma fun i => Finset.range (P i), volume.real (F^[p.snd] ⁻¹' D p.fst)
  · simpa [Finset.sum_sigma, Measure.real, volume_preimage_F] using Finset.sum_le_sum hv
  --> ⊢ (↑(s.sigma fun i => Finset.range (P i))).PairwiseDisjoint fun x => F^[x.snd] ⁻¹' D x.fst
  rintro ⟨i, m⟩ hi ⟨j, n⟩ hj ne
  --> i m : ℕ;  hi : ⟨i, m⟩ ∈ ↑(s.sigma fun i => Finset.range (P i));  j n : ℕ
  --> hj : ⟨j, n⟩ ∈ ↑(s.sigma fun i => Finset.range (P i));  ne : ⟨i, m⟩ ≠ ⟨j, n⟩
  --> ⊢ (Disjoint on fun x => F^[x.snd] ⁻¹' D x.fst) ⟨i, m⟩ ⟨j, n⟩
  simp at hi hj
  --> hi : i ∈ s ∧ m < P i;  hj : j ∈ s ∧ n < P j
  refine disjoint_left.2 fun z a b => ne ?_
  --> z : ℝ × ℝ;  a : z ∈ (fun x => F^[x.snd] ⁻¹' D x.fst) ⟨i, m⟩
  --> b : z ∈ (fun x => F^[x.snd] ⁻¹' D x.fst) ⟨j, n⟩  ⊢ ⟨i, m⟩ = ⟨j, n⟩
  obtain rfl : i = j := by
    obtain ⟨w, ⟨a, b⟩, c | c⟩ := ((I i hi.1).pre m).meet ((I j hj.1).pre n) a b
    --> w : ℝ × ℝ;  a : w ∈ F^[m] ⁻¹' D i;  b : w ∈ F^[n] ⁻¹' D j;  c : w ∈ F^[m] ⁻¹' C i
    exacts [key hi.1 hj.1 c b, (key hj.1 hi.1 c a).symm]
  --> ⊢ ⟨i, m⟩ = ⟨i, n⟩
  have le {m n} (a : F^[m] z ∈ D i) (b : F^[n] z ∈ D i) (h : n < P i) : n ≤ m := not_lt.1 fun l =>
    Nat.not_dvd_of_pos_of_lt (by omega) (by omega) ((I i hi.1).dvd (n - m) _ a (by rwa [← iterate_add_apply, Nat.sub_add_cancel l.le]))
  exact congrArg _ ((le b a hi.2).antisymm (le a b hj.2))

end Hn.L

end

section -- L.Mark


set_option maxHeartbeats 400000

/-! The markers that keep chains apart. -/

namespace Hn.L
open Numerics Finset
noncomputable section

def cell (a b c d : ℕ) : Set R2 := {y | a ≤ mk_x (6 / 5 - y.2) ∧ mk_x (6 / 5 - y.2) ≤ b ∧ c ≤ mk_p (y.1 - y.2) ∧ mk_p (y.1 - y.2) ≤ d}
def under (a : ℕ) : Set R2 := {y | mk_x (6 / 5 - y.2) ≤ a}
def markN (i : ℕ) := cell (mk_line i 0) (mk_line i 1) (mk_line i 2) (mk_line i 2)
def markB (i k : ℕ) := cell (mk_box i k 0) (mk_box i k 1) (mk_box i k 2) (mk_box i k 3)
def markO (i : ℕ) := {y | y ∈ under (mk_ceil i) ∨ ∃ k < mk_count i, y ∈ markB i k}

open Classical in
def status (i : ℕ) (z : C2) : ℕ := if reL z ∈ markO i then 2 else if reL z ∈ markN i then 1 else 0

variable {i a b c d : ℕ} {x y : ℝ}

theorem mk_x_le : mk_x x ≤ mk_x y ↔ x ≤ y := mul_le_mul_iff_left₀ two_pos'

theorem of_faults (h : mk_faults i = 0) : ((0 < mk_period i ∧ mk_line i 1 ≤ mk_x 0.0028 ∧ mk_ceil i ≤ mk_x 0.0028) ∧
    ∀ k < mk_count i, mk_box i k 1 ≤ mk_x 0.0028 ∧ (mk_box i k 0 ≤ mk_ceil i ∨ ∃ l < k, 0 < mk_meet i k l 0 * mk_meet i k l 2)) ∧
    ∀ j < mk_chains, mk_period j % mk_period i ≠ 0 ∨ j = i ∨ mk_line j 1 ≤ mk_ceil i ∨ ∃ k < mk_count i, 0 < mk_inside i k j := by
  simpa only [mk_faults, Nat.add_eq_zero_iff, sum_eq_zero_iff, sum_pos_iff, mem_range, zero_ne_one.ite_eq_left_iff] using h

theorem of_pos {p : Prop} [Decidable p] (h : 0 < if p then 1 else 0) : p := by grind

theorem mark_sub {j} (h : mk_faults i = 0) (hj : j < mk_chains) (ne : j ≠ i) (d : mk_period i ∣ mk_period j) : markN j ⊆ markO i := by
  intro y ⟨a, b, c, e⟩
  --> y : R2;  a : ↑(mk_line j 0) ≤ mk_x (6 / 5 - y.2);  b : mk_x (6 / 5 - y.2) ≤ ↑(mk_line j 1)
  --> c : ↑(mk_line j 2) ≤ mk_p (y.1 - y.2);  e : mk_p (y.1 - y.2) ≤ ↑(mk_line j 2)  ⊢ y ∈ markO i
  refine ((((of_faults h).2 j hj).neg_resolve_left (Nat.mod_eq_zero_of_dvd d)).resolve_left ne).imp (fun h => b.trans (Nat.cast_le.2 h))
    fun ⟨k, l, h⟩ => ⟨k, l, ?_⟩
  --> x✝ : ∃ k < mk_count i, 0 < mk_inside i k j;  k : ℕ;  l : k < mk_count i;  h : 0 < mk_inside i k j
  --> ⊢ y ∈ markB i k
  replace h := of_pos h
  --> h : mk_box i k 0 ≤ mk_line j 0 ∧ mk_line j 1 ≤ mk_box i k 1 ∧ mk_box i k 2 ≤ mk_line j 2 ∧ mk_line j 2 ≤ mk_box i k 3
  rify at h
  --> h : ↑(mk_box i k 0) ≤ ↑(mk_line j 0) ∧ ↑(mk_line j 1) ≤ ↑(mk_box i k 1) ∧ ↑(mk_box i k 2) ≤ ↑(mk_line j 2) ∧ ↑(mk_line j 2) ≤ ↑(mk_box i k 3)
  refine ⟨?_, ?_, ?_, ?_⟩ <;> linarith

theorem cell_convex : Convex ℝ (cell a b c d) := by
  rintro x h y k s t s0 t0 e
  --> x : R2;  h : x ∈ cell a b c d;  y : R2;  k : y ∈ cell a b c d;  s t : ℝ;  s0 : 0 ≤ s;  t0 : 0 ≤ t
  --> e : s + t = 1  ⊢ s • x + t • y ∈ cell a b c d
  obtain rfl := eq_sub_of_add_eq e
  --> s0 : 0 ≤ 1 - t;  e : 1 - t + t = 1  ⊢ (1 - t) • x + t • y ∈ cell a b c d
  simp only [cell, Set.mem_ofPred_eq, mk_p, mk_x, Prod.fst_add, Prod.snd_add, Prod.smul_fst, Prod.smul_snd, smul_eq_mul] at h k ⊢
  --> h : ↑a ≤ (6 / 5 - x.2) * two 1095 ∧ (6 / 5 - x.2) * two 1095 ≤ ↑b ∧ ↑c ≤ (x.1 - x.2 + two 1016) * two 1095 ∧ (x.1 - x.2 + two 1016) * two 1095 ≤ ↑d
  --> k : ↑a ≤ (6 / 5 - y.2) * two 1095 ∧ (6 / 5 - y.2) * two 1095 ≤ ↑b ∧ ↑c ≤ (y.1 - y.2 + two 1016) * two 1095 ∧ (y.1 - y.2 + two 1016) * two 1095 ≤ ↑d
  --> ⊢ ↑a ≤ (6 / 5 - ((1 - t) * x.2 + t * y.2)) * two 1095 ∧ (6 / 5 - ((1 - t) * x.2 + t * y.2)) * two 1095 ≤ ↑b ∧ ↑c ≤ ((1 - t) * x.1 + t * y.1 - ((1 - t) * x.2 + t * y.2) + two 1016) * two 1095 ∧ ((1 - t) * x.1 + t * y.1 - ((1 - t) * x.2 + t * y.2) + two 1016) * two 1095 ≤ ↑d
  exact ⟨by linear_combination (1 - t) * h.1 + t * k.1, by linear_combination (1 - t) * h.2.1 + t * k.2.1,
    by linear_combination (1 - t) * h.2.2.1 + t * k.2.2.1, by linear_combination (1 - t) * h.2.2.2 + t * k.2.2.2⟩

theorem mk_onto (x p : ℝ) : ∃ y : R2, mk_x (6 / 5 - y.2) = x ∧ mk_p (y.1 - y.2) = p :=
  ⟨(p / mk_x 1 - two 1016 + (6 / 5 - x / mk_x 1), 6 / 5 - x / mk_x 1), by simp [mk_p, mk_x, two_pos'.ne']⟩

theorem mark_out (h : mk_faults i = 0) : ∀ z ∈ markO i, z ∉ fill (markO i)ᶜ := by
  have key (z) (hz : z ∈ under (mk_ceil i)) : z ∉ fill (markO i)ᶜ := fun k => not_bddAbove_Ici z.2 <|
    ((k _ (isPreconnected_univ.prod isPreconnected_Ici) ⟨trivial, le_refl z.2⟩ fun w h =>
      not_not.2 (.inl ((mk_x_le.2 (sub_le_sub_left h.2 _)).trans hz))).snd_of_prod Set.univ_nonempty).bddAbove
  rintro z (hz | ⟨k, hk, hz⟩)
  --> z : R2;  hz : z ∈ under (mk_ceil i)
  · exact key z hz
  --> z : R2;  k : ℕ;  hk : k < mk_count i;  hz : z ∈ markB i k
  induction k using Nat.strong_induction_on generalizing z with | _ k ih
  --> ih : ∀ m < k, ∀ (z : R2), m < mk_count i → z ∈ markB i m → z ∉ fill (markO i)ᶜ
  intro f
  --> f : z ∈ fill (markO i)ᶜ  ⊢ False
  replace f := fun w hw => fill_conn (w := w) cell_convex.isPreconnected (fun _ h => not_not.2 (.inr ⟨k, hk, h⟩)) hz hw f
  --> f : ∀ w ∈ cell (mk_box i k 0) (mk_box i k 1) (mk_box i k 2) (mk_box i k 3), w ∈ fill fun x => x ∈ markO i → False
  have a := Nat.cast_le.1 (hz.1.trans hz.2.1); have b := Nat.cast_le.1 (hz.2.2.1.trans hz.2.2.2)
  --> a : mk_box i k 0 ≤ mk_box i k 1;  b : mk_box i k 2 ≤ mk_box i k 3
  obtain c | ⟨l, hl, c⟩ := ((of_faults h).1.2 k hk).2
  --> c : mk_box i k 0 ≤ mk_ceil i
  · obtain ⟨w, e⟩ := mk_onto (mk_box i k 0) (mk_box i k 2)
    --> w : R2;  e : mk_x (6 / 5 - w.2) = ↑(mk_box i k 0) ∧ mk_p (w.1 - w.2) = ↑(mk_box i k 2)
    exact key w (by simpa [under, e]) (f w (by simp [cell, e, a, b]))
  --> l : ℕ;  hl : l < k;  c : 0 < mk_meet i k l 0 * mk_meet i k l 2
  replace c := (CanonicallyOrderedAdd.mul_pos.1 c).imp of_pos of_pos
  --> c : max (mk_box i k 0) (mk_box i l 0) ≤ min (mk_box i k (0 + 1)) (mk_box i l (0 + 1)) ∧ max (mk_box i k 2) (mk_box i l 2) ≤ min (mk_box i k (2 + 1)) (mk_box i l (2 + 1))
  obtain ⟨w, e⟩ := mk_onto ↑(max (mk_box i k 0) (mk_box i l 0)) ↑(max (mk_box i k 2) (mk_box i l 2))
  --> w : R2
  --> e : mk_x (6 / 5 - w.2) = ↑(max (mk_box i k 0) (mk_box i l 0)) ∧ mk_p (w.1 - w.2) = ↑(max (mk_box i k 2) (mk_box i l 2))
  refine ih l hl w (hl.trans hk) ?_ (f w ?_) <;> simp only [markB, cell, Set.mem_ofPred_eq, e, Nat.cast_le, Nat.reduceAdd] at c ⊢ <;> omega

theorem status_le (z) : status i z ≤ 2 := by unfold status; /-> ⊢ (if reL z ∈ markO i then 2 else if reL z ∈ markN i then 1 else 0) ≤ 2 -/ split_ifs <;> simp

theorem mark_in {dx p dp z} (h : In dx dp (z - cx (x, p))) : letI y := reL (Chart.root.f z)
    mk_x (x - dx) ≤ mk_x (6 / 5 - y.2) ∧ mk_x (6 / 5 - y.2) ≤ mk_x (x + dx) ∧ mk_p (p - dp) ≤ mk_p (y.1 - y.2) ∧ mk_p (y.1 - y.2) ≤ mk_p (p + dp) := by
  replace h := h.imp (Complex.abs_re_le_norm _).trans (Complex.abs_re_le_norm _).trans
  --> h : |(z - cx (x, p)).1.re| ≤ dx ∧ |(z - cx (x, p)).2.re| ≤ dp
  simp [mk_p, mk_x_le, reL, cx] at h ⊢
  --> h : |z.1.re - x| ≤ dx ∧ |z.2.re - p| ≤ dp
  --> ⊢ x ≤ z.1.re + dx ∧ z.1.re ≤ x + dx ∧ p ≤ z.2.re + dp ∧ z.2.re ≤ p + dp
  lin

theorem sound_far (h : mk_faults i = 0) : Sound (status i) far := fun x dx p dp z hz => by
  --> ⊢ status i (Chart.root.f z) ≤ far x dx p dp
  rw [far]
  --> ⊢ status i (Chart.root.f z) ≤ if x - dx > 28e-4 then 0 else 2
  split_ifs with c
  swap; /-> c : ¬x - dx > 28e-4  ⊢ status i (Chart.root.f z) ≤ 2 -/ exact status_le _
  --> c : x - dx > 28e-4  ⊢ status i (Chart.root.f z) ≤ 0
  replace c := fun h => c.not_ge (mk_x_le.1 ((mark_in hz).1.trans h))
  --> c : mk_x (6 / 5 - (reL (Chart.root.f z)).2) ≤ mk_x 28e-4 → False
  obtain ⟨a, b⟩ := (of_faults h).1
  --> a : 0 < mk_period i ∧ ↑(mk_line i 1) ≤ mk_x 28e-4 ∧ ↑(mk_ceil i) ≤ mk_x 28e-4
  --> b : ∀ k < mk_count i, ↑(mk_box i k 1) ≤ mk_x 28e-4 ∧ (mk_box i k 0 ≤ mk_ceil i ∨ ∃ l < k, 0 < mk_meet i k l 0 * mk_meet i k l 2)
  rw [status, if_neg fun h : _ ∈ markO i => c (h.elim (le_trans · a.2.2) fun ⟨k, l, h⟩ => h.2.1.trans (b k l).1), if_neg fun h : _ ∈ markN i => c (h.2.1.trans a.2.1)]

theorem sound_hit (h : mk_faults i = 0) : Sound (status i) (hit i) := fun x dx p dp z hz => by
  --> ⊢ status i (Chart.root.f z) ≤ hit i x dx p dp
  have m := mark_in hz
  --> m : mk_x (x - dx) ≤ mk_x (6 / 5 - (reL (Chart.root.f z)).2) ∧ mk_x (6 / 5 - (reL (Chart.root.f z)).2) ≤ mk_x (x + dx) ∧ mk_p (p - dp) ≤ mk_p ((reL (Chart.root.f z)).1 - (reL (Chart.root.f z)).2) ∧ mk_p ((reL (Chart.root.f z)).1 - (reL (Chart.root.f z)).2) ≤ mk_p (p + dp)
  refine iteInduction (sound_far h _ _ _ _ _ hz).trans_eq fun _ => iteInduction (fun _ => status_le _) fun c => ?_
  --> x✝ : ¬far x dx p dp = 0
  --> c : ¬(mk_x (x - dx) ≤ ↑(mk_ceil i) ∨ 0 < ∑ k ∈ range (mk_count i), (fun a b c d => if mk_p (p - dp) ≤ ↑d ∧ ↑c ≤ mk_p (p + dp) ∧ mk_x (x - dx) ≤ ↑b ∧ ↑a ≤ mk_x (x + dx) then 1 else 0) (mk_box i k 0) (mk_box i k 1) (mk_box i k 2) (mk_box i k 3))
  --> ⊢ status i (Chart.root.f z) ≤ (fun a b c d => if mk_p (p - dp) ≤ ↑d ∧ ↑c ≤ mk_p (p + dp) ∧ mk_x (x - dx) ≤ ↑b ∧ ↑a ≤ mk_x (x + dx) then 1 else 0) (mk_line i 0) (mk_line i 1) (mk_line i 2) (mk_line i 2)
  rw [status, if_neg fun h : _ ∈ markO i => c (h.imp m.1.trans fun ⟨k, l, (h : _ ∧ _)⟩ =>
    sum_pos_iff.2 ⟨k, mem_range.2 l, one_pos.trans_eq (if_pos ⟨m.2.2.1.trans h.2.2.2, h.2.2.1.trans m.2.2.2, m.1.trans h.2.1, h.1.trans m.2.1⟩).symm⟩)]
  --> ⊢ (if reL (Chart.root.f z) ∈ markN i then 1 else 0) ≤ …
  classical exact iteInduction (motive := (· ≤ _)) (fun h : _ ∧ _ => (if_pos ⟨m.2.2.1.trans h.2.2.2, h.2.2.1.trans m.2.2.2, m.1.trans h.2.1, h.1.trans m.2.1⟩).ge) fun _ => Nat.zero_le _

def Proved (i : ℕ) (v : ℝ) : Prop := 0 < v → mk_faults i = 0 ∧ Claim (mk_period i) (markN i) (markO i) (4 / 25 * v)

theorem Proved.mono (h : Proved i x) (l : y ≤ x) : Proved i y := fun k => (h (k.trans_le l)).imp_right (·.mono subset_rfl subset_rfl (by gcongr))

theorem Proved.zero : Proved i 0 := by simp [Proved]

theorem sum_proved (v : ℕ → ℝ) (h : ∀ i, Proved i (v i)) : ∑ i ∈ range mk_chains, v i ≤ value := by
  have := sum_claims (s := {i ∈ range mk_chains | 0 < v i})
    (fun i a j b => mark_sub (h i (mem_filter.1 a).2).1 (mem_range.1 (mem_filter.1 b).1)) fun i a => (h i (mem_filter.1 a).2).2
  --> this : ∑ i ∈ range mk_chains with 0 < v i, 4 / 25 * v i ≤ MeasureTheory.volume.real K
  grw [value_eq, ← this, mul_sum, sum_filter]
  --> ⊢ ∑ i ∈ range mk_chains, v i ≤ ∑ a ∈ range mk_chains, if 0 < v a then 25 / 4 * (4 / 25 * v a) else 0
  gcongr
  --> i : ℕ;  a✝ : i ∈ range mk_chains  ⊢ v i ≤ if 0 < v i then 25 / 4 * (4 / 25 * v i) else 0
  split_ifs <;> linarith

end
end Hn.L

end

section -- L.Taylor


set_option maxHeartbeats 400000

/-! Taylor models, at one point `u` of the unit bidisc. -/

namespace Hn.L
open Numerics Finset
noncomputable section

def TM (n : ℕ) (u : C2) (T : ℕ → ℝ) (x : ℂ) : Prop := ‖x - ∑ m ∈ range n, T m * mon u (m / 4, m % 4)‖ ≤ T n

def times (n s : ℕ) (T U : ℕ → ℝ) (m : ℕ) : ℝ :=
  if m < n then ∑ k ∈ range (min (m + 1) s), if k % 4 ≤ m % 4 then T (m - k) * U k else 0
  else ∑ i ∈ range (n + 1), |T i| * ∑ k ∈ range (n + 1), if k < s ∧ i + k < n ∧ i % 4 + k % 4 < 4 then 0 else |U k|

namespace TM
variable {n s : ℕ} {u : C2} {T U : ℕ → ℝ} {x y : ℂ}

theorem cast (h : TM n u T x) (e : y = x := by push_cast; ring) (k : ∀ m, U m = T m := by intro; rfl) : TM n u U y := e ▸ funext k ▸ h

theorem zero : TM n u (fun _ => 0) 0 := by simp [TM]

theorem add (h : TM n u T x) (k : TM n u U y) : TM n u (fun m => T m + U m) (x + y) :=
  nle (norm_add_le_of_le h k) (by simp [add_mul, sum_add_distrib]; /-> ⊢ x + y - (∑ x ∈ range n, ↑(T x) * mon u (x / 4, x % 4) + ∑ x ∈ range n, ↑(U x) * mon u (x / 4, x % 4)) = x - ∑ x ∈ range n, ↑(T x) * mon u (x / 4, x % 4) + (y - ∑ x ∈ range n, ↑(U x) * mon u (x / 4, x % 4)) -/ ring)

theorem scale (h : TM n u T x) (c : ℝ) : TM n u (fun m => fc_scale n m c (T m)) (c * x) :=
  nle (norm_mul_le_of_le (Complex.norm_real c).le h) (by rw [mul_sub, mul_sum]; congr! 2; /-> a✝ : x✝ ∈ range n  ⊢ ↑((fun m => fc_scale n m c (T m)) x✝) * mon u (x✝ / 4, x✝ % 4) = ↑c * (↑(T x✝) * mon u (x✝ / 4, x✝ % 4)) -/ simp_all [fc_scale, mul_assoc])
    (by simp [fc_scale])

theorem sum {T : ℕ → ℕ → ℝ} {x : ℕ → ℂ} (h : ∀ a, TM n u (T a) (x a)) (s) : TM n u (fun m => ∑ a ∈ range s, T a m) (∑ a ∈ range s, x a) := by
  induction s with
  --> ⊢ TM n u (fun m => ∑ a ∈ range 0, T a m) (∑ a ∈ range 0, x a)
  | zero => exact zero
  --> ih : TM n u (fun m => ∑ a ∈ range s, T a m) (∑ a ∈ range s, x a)
  --> ⊢ TM n u (fun m => ∑ a ∈ range (s + 1), T a m) (∑ a ∈ range (s + 1), x a)
  | succ s ih => simpa only [sum_range_succ] using ih.add (h s)

theorem affine (hn : 4 < n) (c s z : ℝ) : TM n u (fc_affine c s z) (c + s * u.1 + z * u.2) := by
  rw [TM, ← sum_subset (range_mono hn) fun m _ h => by simp at h; /-> m : ℕ;  x✝ : m ∈ range n;  h : 5 ≤ m  ⊢ ↑(fc_affine c s z m) * mon u (m / 4, m % 4) = 0 -/ simp (disch := omega) [fc_affine, if_neg]]
  --> ⊢ ‖↑c + ↑s * u.1 + ↑z * u.2 - ∑ x ∈ range (Nat.succ 4), ↑(fc_affine c s z x) * mon u (x / 4, x % 4)‖ ≤ fc_affine c s z n
  simp (disch := omega) [sum_range_succ, fc_affine, mon, if_neg]
  --> ⊢ ↑c + ↑s * u.1 + ↑z * u.2 - (↑c + ↑z * u.2 + ↑s * u.1) = 0
  ring

variable (hu : In 1 1 u)
include hu

theorem split (h : TM n u T x) : ∃ t : ℕ → ℂ, x = ∑ m ∈ range (n + 1), t m ∧ (∀ m, ‖t m‖ ≤ |T m|) ∧ ∀ m < n, t m = T m * mon u (m / 4, m % 4) := by
  refine ⟨fun m => if m = n then x - ∑ m ∈ range n, T m * mon u (m / 4, m % 4) else T m * mon u (m / 4, m % 4), ?_, fun m => ?_, fun m h => if_neg h.ne⟩
  --> ⊢ x = ∑ m ∈ range (n + 1), (fun m => if m = n then x - ∑ m ∈ range n, ↑(T m) * mon u (m / 4, m % 4) else ↑(T m) * mon u (m / 4, m % 4)) m
  · rw [sum_range_succ, sum_ite_of_false fun _ h => (mem_range.1 h).ne]; /-> ⊢ x = ∑ x ∈ range n, ↑(T x) * mon u (x / 4, x % 4) + if n = n then … else ↑(T n) * mon u (n / 4, n % 4) -/ simp
  --> m : ℕ
  --> ⊢ ‖(fun m => if m = n then x - ∑ m ∈ range n, ↑(T m) * mon u (m / 4, m % 4) else ↑(T m) * mon u (m / 4, m % 4)) m‖ ≤ |T m|
  dsimp only
  --> ⊢ ‖if m = n then x - ∑ m ∈ range n, ↑(T m) * mon u (m / 4, m % 4) else ↑(T m) * mon u (m / 4, m % 4)‖ ≤ |T m|
  split_ifs with e
  --> e : m = n  ⊢ ‖x - ∑ m ∈ range n, ↑(T m) * mon u (m / 4, m % 4)‖ ≤ |T m|
  · exact e ▸ h.trans (le_abs_self _)
  --> e : ¬m = n  ⊢ ‖↑(T m) * mon u (m / 4, m % 4)‖ ≤ |T m|
  grw [mon, norm_mul, norm_mul, norm_pow, norm_pow, hu.1, hu.2]
  --> ⊢ ‖↑(T m)‖ * (1 ^ (m / 4, m % 4).1 * 1 ^ (m / 4, m % 4).2) ≤ |T m|
  simp

theorem norm (h : TM n u T x) : ‖x‖ ≤ ∑ m ∈ range (n + 1), |T m| :=
  (h.split hu).elim fun _ h => h.1 ▸ norm_sum_le_of_le _ fun m _ => h.2.1 m

theorem mul (h : TM n u T x) (k : TM n u U y) : TM n u (times n s T U) (x * y) := by
  obtain ⟨x, rfl, a, b⟩ := h.split hu
  --> x : ℕ → ℂ;  h : TM n u T (∑ m ∈ range (n + 1), x m);  a : ∀ (m : ℕ), ‖x m‖ ≤ |T m|
  --> b : ∀ m < n, x m = ↑(T m) * mon u (m / 4, m % 4)
  --> ⊢ TM n u (times n s T U) ((∑ m ∈ range (n + 1), x m) * y)
  obtain ⟨y, rfl, c, d⟩ := k.split hu
  --> y : ℕ → ℂ;  k : TM n u U (∑ m ∈ range (n + 1), y m);  c : ∀ (m : ℕ), ‖y m‖ ≤ |U m|
  --> d : ∀ m < n, y m = ↑(U m) * mon u (m / 4, m % 4)
  --> ⊢ TM n u (times n s T U) ((∑ m ∈ range (n + 1), x m) * ∑ m ∈ range (n + 1), y m)
  refine nle (norm_sum_le_of_le (range (n + 1)) fun i _ => norm_mul_le_of_le (a i) (norm_sum_le_of_le (range (n + 1))
    (f := fun k => if k < s ∧ i + k < n ∧ i % 4 + k % 4 < 4 then 0 else y k) fun k _ => ?_)) ?_ (if_neg (lt_irrefl n)).ge
  --> i : ℕ;  x✝¹ : i ∈ range (n + 1);  k : ℕ;  x✝ : k ∈ range (n + 1)
  --> ⊢ ‖if k < s ∧ i + k < n ∧ i % 4 + k % 4 < 4 then 0 else y k‖ ≤ if k < s ∧ i + k < n ∧ i % 4 + k % 4 < 4 then 0 else |U k|
  · split_ifs <;> simp [c]
  --> ⊢ (∑ m ∈ range (n + 1), x m) * ∑ m ∈ range (n + 1), y m - ∑ m ∈ range n, ↑(times n s T U m) * mon u (m / 4, m % 4) = ∑ b ∈ range (n + 1), x b * ∑ b_1 ∈ range (n + 1), if b_1 < s ∧ b + b_1 < n ∧ b % 4 + b_1 % 4 < 4 then 0 else y b_1
  suffices _ = ∑ i ∈ range (n + 1), ∑ k ∈ range (n + 1), if k < s ∧ i + k < n ∧ i % 4 + k % 4 < 4 then x i * y k else 0 by
    --> this : ?m.201 = ∑ i ∈ range (n + 1), ∑ k ∈ range (n + 1), if k < s ∧ i + k < n ∧ i % 4 + k % 4 < 4 then x i * y k else 0
    refine (congrArg _ this).trans ?_
    --> this : ∑ m ∈ range n, ↑(times n s T U m) * mon u (m / 4, m % 4) = …
    --> ⊢ (… - ∑ i ∈ range (n + 1), ∑ k ∈ range (n + 1), if k < s ∧ i + k < n ∧ i % 4 + k % 4 < 4 then x i * y k else 0) = …
    simp only [sum_mul]
    --> ⊢ (∑ i ∈ range (n + 1), x i * ∑ m ∈ range (n + 1), y m - …) = …
    simp only [mul_sum, ← sum_sub_distrib]
    --> ⊢ ∑ x_1 ∈ range (n + 1), ∑ x_2 ∈ range (n + 1), (x x_1 * y x_2 - if x_2 < s ∧ x_1 + x_2 < n ∧ x_1 % 4 + x_2 % 4 < 4 then x x_1 * y x_2 else 0) = ∑ x_1 ∈ range (n + 1), ∑ i ∈ range (n + 1), x x_1 * if i < s ∧ x_1 + i < n ∧ x_1 % 4 + i % 4 < 4 then 0 else y i
    congr! 2
    --> a✝¹ : x✝¹ ∈ range (n + 1);  a✝ : x✝ ∈ range (n + 1)
    --> ⊢ (x x✝¹ * y x✝ - if x✝ < s ∧ x✝¹ + x✝ < n ∧ x✝¹ % 4 + x✝ % 4 < 4 then x x✝¹ * y x✝ else 0) = x x✝¹ * if x✝ < s ∧ x✝¹ + x✝ < n ∧ x✝¹ % 4 + x✝ % 4 < 4 then 0 else y x✝
    split_ifs <;> simp
  --> ⊢ … = ∑ i ∈ range (n + 1), ∑ k ∈ range (n + 1), if k < s ∧ i + k < n ∧ i % 4 + k % 4 < 4 then x i * y k else 0
  refine (sum_congr rfl fun m h => congrArg (Complex.ofReal · * _) (if_pos (mem_range.1 h))).trans ?_
  --> ⊢ ∑ m ∈ range n, ↑(∑ k ∈ range (min (m + 1) s), if k % 4 ≤ m % 4 then T (m - k) * U k else 0) * mon u (m / 4, m % 4) = …
  simp only [← sum_filter, Complex.ofReal_sum, sum_mul, sum_sigma']
  --> ⊢ ∑ x ∈ (range n).sigma fun a => {a_1 ∈ range (min (a + 1) s) | a_1 % 4 ≤ a % 4}, ↑(T (x.fst - x.snd) * U x.snd) * mon u (x.fst / 4, x.fst % 4) = ∑ x_1 ∈ (range (n + 1)).sigma fun a => {a_1 ∈ range (n + 1) | a_1 < s ∧ a + a_1 < n ∧ a % 4 + a_1 % 4 < 4}, x x_1.fst * y x_1.snd
  refine sum_nbij' (fun p => ⟨p.1 - p.2, p.2⟩) (fun p => ⟨p.1 + p.2, p.2⟩) ?_ ?_ ?_ ?_ ?_ <;> intro ⟨i, j⟩ h <;> simp at h ⊢
  --> i j : ℕ;  h : i < n ∧ (j ≤ i ∧ j < s) ∧ j % 4 ≤ i % 4
  --> ⊢ i ≤ n + j ∧ j ≤ n ∧ j < s ∧ i - j + j < n ∧ (i - j) % 4 + j % 4 < 4
  iterate 3 omega
  --> i j : ℕ;  h : i < n ∧ (j ≤ i ∧ j < s) ∧ j % 4 ≤ i % 4
  --> ⊢ ↑(T (i - j)) * ↑(U j) * mon u (i / 4, i % 4) = x (i - j) * y j
  rw [b _ (by omega), d _ (by omega), show i / 4 = (i - j) / 4 + j / 4 by omega, show i % 4 = (i - j) % 4 + j % 4 by omega]
  --> ⊢ ↑(T (i - j)) * ↑(U j) * mon u ((i - j) / 4 + j / 4, (i - j) % 4 + j % 4) = ↑(T (i - j)) * mon u ((i - j) / 4, (i - j) % 4) * (↑(U j) * mon u (j / 4, j % 4))
  unfold mon; /-> ⊢ ↑(T (i - j)) * ↑(U j) * (u.1 ^ ….1 * u.2 ^ ((i - j) / 4 + j / 4, (i - j) % 4 + j % 4).2) = ↑(T (i - j)) * (u.1 ^ ((i - j) / 4, (i - j) % 4).1 * u.2 ^ ((i - j) / 4, (i - j) % 4).2) * (↑(U j) * (u.1 ^ (j / 4, j % 4).1 * u.2 ^ (j / 4, j % 4).2)) -/ ring

theorem horner {pow row co : ℕ → ℕ → ℝ} {last : ℕ} (len : ℕ → ℕ) (hn : 4 < n) (h : TM n u T x) (k : TM n u U y)
    (hp : ∀ a m, pow a m = if a = 0 then fc_affine 1 0 0 m else times n s (pow (a - 1)) T m)
    (hr : ∀ j m, row j m = (if j = 0 then 0 else times n s (row (j - 1)) U m) + ∑ a ∈ range (len (last - j)), fc_scale n m (co a (last - j)) (pow a m)) :
    TM n u (row last) (ev (reg (last + 1) len) co (x, y)) := by
  have p (a) : TM n u (pow a) (x ^ a) := by
    induction a with
    --> ⊢ TM n u (pow 0) (x ^ 0)
    | zero => exact (affine hn 1 0 0).cast (by simp) (hp 0)
    --> ih : TM n u (pow a) (x ^ a)  ⊢ TM n u (pow (a + 1)) (x ^ (a + 1))
    | succ a ih => exact (ih.mul hu h).cast rfl (hp _)
  replace p := fun b => sum (fun a => (p a).scale (co a b)) (len b)
  --> p : ∀ (b : ℕ), TM n u (fun m => ∑ a ∈ range (len b), fc_scale n m (co a b) (pow a m)) (∑ a ∈ range (len b), ↑(co a b) * x ^ a)
  have r (j) (l : j ≤ last) : TM n u (row j) (∑ b ∈ range (j + 1), (∑ a ∈ range (len (last - j + b)), co a (last - j + b) * x ^ a) * y ^ b) := by
    induction j with
    --> l : 0 ≤ last
    --> ⊢ TM n u (row 0) (∑ b ∈ range (0 + 1), (∑ a ∈ range (len (last - 0 + b)), ↑(co a (last - 0 + b)) * x ^ a) * y ^ b)
    | zero => exact (zero.add (p last)).cast (by simp) (hr 0)
    | succ j ih =>
      --> ih : j ≤ last → TM n u (row j) (∑ b ∈ range (j + 1), (∑ a ∈ range (len (last - j + b)), ↑(co a (last - j + b)) * x ^ a) * y ^ b)
      --> l : j + 1 ≤ last
      --> ⊢ TM n u (row (j + 1)) (∑ b ∈ range (j + 1 + 1), (∑ a ∈ range (len (last - (j + 1) + b)), ↑(co a (last - (j + 1) + b)) * x ^ a) * y ^ b)
      refine (((ih (by omega)).mul hu k).add (p _)).cast ?_ (hr _)
      --> ⊢ ∑ b ∈ range (j + 1 + 1), … = (∑ b ∈ range (j + 1), (∑ a ∈ range (len (last - j + b)), ↑(co a (last - j + b)) * x ^ a) * y ^ b) * y + ∑ a ∈ range (len (last - (j + 1))), ↑(co a (last - (j + 1))) * x ^ a
      rw [sum_range_succ', sum_mul (range (j + 1))]
      --> ⊢ ∑ k ∈ range (j + 1), (∑ a ∈ range (len (last - (j + 1) + (k + 1))), ↑(co a (last - (j + 1) + (k + 1))) * x ^ a) * y ^ (k + 1) + (∑ a ∈ range (len (last - (j + 1) + 0)), ↑(co a (last - (j + 1) + 0)) * x ^ a) * y ^ 0 = ∑ i ∈ range (j + 1), (∑ a ∈ range (len (last - j + i)), ↑(co a (last - j + i)) * x ^ a) * y ^ i * y + …
      simp [show ∀ b, last - (j + 1) + (b + 1) = last - j + b by omega, pow_succ, mul_assoc]
  simpa [ev, sum_reg, mon, sum_mul, mul_assoc] using r last

end TM
end
end Hn.L

end

section -- L.TwistNum


/-! The twist theorem with explicit constants. The steps come from src/lmath/opt.py .0053 .088 .011 .088 .205 .225 .036 .058 .067 .017 .026 .028 .007 .016 .017 .002 .01 .01 .0003 .005 .005 .0001 .0012 .0012 .00001 .0006 .0006 .00001 .0003 .0003 .00001 .0003 .0003 .00001 -/

namespace Hn.L
open Real

variable {p q : ℂ × ℂ → ℂ} {h U L G E δ₀ δ₁ δ₂ δ₃ S₀ S₁ S₂ S₃ : ℝ}

theorem sdq (δ x S : ℚ) (h : SDq δ x S := by decide +kernel) : SD δ S := h.sd

namespace Twist
variable (T : Twist 0.85 0.088 0.011 0.0053 0.0689 0.0715 p q)
include T

theorem num (A : Approx p q h U L G E) (X W U' L' G' E' : ℝ)
    (h0 : SD δ₀ S₀) (h1 : SD δ₁ S₁) (h2 : SD δ₂ S₂) (h3 : SD δ₃ S₃)
    (H : let d := (1 + L) * W
      h ≤ 0.85 ∧ 0 < h - δ₀ ∧ 0 < h - δ₁ - δ₂ - δ₃ ∧ G ≤ 1 ∧ (3 ≤ X ∨ ((1 - G / 16) ^ 16)⁻¹ ≤ X) ∧
      (S₁ + S₀) * S₂ * (X * (1 + L) * (1 - 0.0689)⁻¹ * E) * (X * (1 - L)⁻¹ * (1 - L)⁻¹) / (1 - 0.0715) ≤ W ∧
      U' < 0.011 ∧ L' < 1 ∧ U + d ≤ U' ∧ L + d / δ₃ ≤ L' ∧ G + 2 * S₃ * (0.0715 * d / (0.011 - U')) ≤ G' ∧
      (W * (E / (δ₁ + δ₂)) + 2 * (0.0053 * d ^ 2 / ((0.088 - U') * (0.088 - U')))) *
        (1 + X * (1 + L) * (1 - 0.0689)⁻¹ * (X * (1 - L)⁻¹ * (1 + 0.0689))) ≤ E' := by norm_num)
    (nn : 0 ≤ L ∧ 0 ≤ W := by norm_num) :
    Approx p q (h - δ₁ - δ₂ - δ₃) U' L' G' E' := by
  obtain ⟨a1, a2, a3, a4, a5, a6, a7, a8, b1, b2, b3, b4⟩ := H
  --> a1 : h ≤ 0.85;  a2 : 0 < h - δ₀;  a3 : 0 < h - δ₁ - δ₂ - δ₃;  a4 : G ≤ 1
  --> a5 : 3 ≤ X ∨ ((1 - G / 16) ^ 16)⁻¹ ≤ X
  --> a6 : (S₁ + S₀) * S₂ * (X * (1 + L) * (1 - 689e-4)⁻¹ * E) * (X * (1 - L)⁻¹ * (1 - L)⁻¹) / (1 - 715e-4) ≤ W
  --> a7 : U' < 11e-3;  a8 : L' < 1;  b1 : U + (1 + L) * W ≤ U';  b2 : L + (1 + L) * W / δ₃ ≤ L'
  --> b3 : G + 2 * S₃ * (715e-4 * ((1 + L) * W) / (11e-3 - U')) ≤ G'
  --> b4 : (W * (E / (δ₁ + δ₂)) + 2 * (53e-4 * ((1 + L) * W) ^ 2 / ((88e-3 - U') * (88e-3 - U')))) * (1 + X * (1 + L) * (1 - 689e-4)⁻¹ * (X * (1 - L)⁻¹ * (1 + 689e-4))) ≤ E'
  obtain ⟨_, _⟩ := nn
  --> left✝ : 0 ≤ L;  right✝ : 0 ≤ W
  have hX : exp G ≤ X := by
    rcases a5 with a | a
    --> a : 3 ≤ X
    · grw [← a, a4, exp_one_lt_three]
    --> a : ((1 - G / 16) ^ 16)⁻¹ ≤ X
    · grw [← a, ← inv_inv (exp G), ← exp_neg]
      --> ⊢ (rexp (-G))⁻¹ ≤ ((1 - G / 16) ^ 16)⁻¹
      exact inv_anti₀ (pow_pos (by linarith) _) (one_sub_div_pow_le_exp_neg (n := 16) (by norm_num; /-> ⊢ G ≤ 16 -/ linarith))
  have : 0 ≤ (1 + L) * W := by positivity
  have := div_nonneg this h3.pos.le
  --> this : 0 ≤ (1 + L) * W / δ₃
  have := (exp_pos G).trans_le hX
  --> this : 0 < X
  have : 0 < 1 - L := by linarith
  have : 0 < 0.011 - U' := by linarith
  have : 0 < 0.088 - U' := by linarith
  have : 0 < 0.088 - U := by linarith
  refine ((T.thin h).step A h0 h1 h2 h3 a2 a3 hX a6 le_rfl (by linarith) (by linarith)).mono
    ⟨le_rfl, b1, b2, le_trans ?_ b3, le_trans ?_ b4⟩
  --> ⊢ G + 2 * S₃ * (715e-4 * ((1 + L) * W) / (11e-3 - U - (1 + L) * W)) ≤ G + 2 * S₃ * (715e-4 * ((1 + L) * W) / (11e-3 - U'))
  · gcongr _ + _ * (_ / ?_); /-> ⊢ 0 ≤ 2 * S₃ -/ exacts [by linarith [h3.nn], by linarith]
  --> ⊢ (W * (E / (δ₁ + δ₂)) + 2 * (53e-4 * ((1 + L) * W) ^ 2 / ((88e-3 - U) * (88e-3 - U - (1 + L) * W)))) * (1 + X * (1 + L) * (1 - 689e-4)⁻¹ * (X * (1 - L)⁻¹ * (1 + 689e-4))) ≤ (W * (E / (δ₁ + δ₂)) + 2 * (53e-4 * ((1 + L) * W) ^ 2 / ((88e-3 - U') * (88e-3 - U')))) * (1 + X * (1 + L) * (1 - 689e-4)⁻¹ * (X * (1 - L)⁻¹ * (1 + 689e-4)))
  · gcongr (_ + _ * (_ / (?_ * ?_))) * _ <;> linarith

theorem tail {t : ℝ} (h0 : 0 < t) (h1 : t ≤ 1e-6) (A : Approx p q (0.02 + 6 * t) (0.01 - t) (0.5 - t) (1 - t) (t ^ 10)) :
    Approx p q (0.02 + 6 * (t / 2)) (0.01 - t / 2) (0.5 - t / 2) (1 - t / 2) ((t / 2) ^ 10) := by
  have s := sd_crude h0 (by linarith)
  --> s : SD t (t⁻¹ ^ 2)
  have a : 0.5 - t ≤ 0.5 := by linarith
  have b : 0.01 - t / 2 ≤ 0.01 := by linarith
  have : 0 < 0.5 - t := by linarith
  have : 0 < 1 - (0.5 - t) := by linarith
  have : 0 < 0.088 - (0.01 - t / 2) := by linarith
  have : 0 < 0.011 - (0.01 - t / 2) := by linarith
  have P (k : ℕ) : t ^ (k + 1) ≤ t ^ k * 1e-6 := by rw [pow_succ]; /-> ⊢ t ^ k * t ≤ t ^ k * 1e-6 -/ gcongr
  refine (T.num A 3 (200 * t ^ 6) _ _ _ _ s s s s ?_ ⟨by linarith, by positivity⟩).mono
    ⟨by linarith, le_rfl, le_rfl, le_rfl, le_rfl⟩
  refine ⟨by linarith, by linarith, by linarith, by linarith, by simp, ?_, by linarith, by linarith, ?_, ?_, ?_, ?_⟩
  --> ⊢ (t⁻¹ ^ 2 + t⁻¹ ^ 2) * t⁻¹ ^ 2 * (3 * (1 + (0.5 - t)) * (1 - 689e-4)⁻¹ * t ^ 10) * (3 * (1 - (0.5 - t))⁻¹ * (1 - (0.5 - t))⁻¹) / (1 - 715e-4) ≤ 200 * t ^ 6
  on_goal 1 => grw [a, a, a]
  on_goal 2 => grw [a]
  on_goal 3 => nth_grw 2 [a]
  on_goal 4 => grw [a, b]
  on_goal 5 => grw [a, a, a, b, b]
  --> ⊢ (t⁻¹ ^ 2 + t⁻¹ ^ 2) * t⁻¹ ^ 2 * (3 * (1 + 0.5) * (1 - 689e-4)⁻¹ * t ^ 10) * (3 * (1 - 0.5)⁻¹ * (1 - 0.5)⁻¹) / (1 - 715e-4) ≤ 200 * t ^ 6
  all_goals
    norm_num1
    field_simp
    linarith [P 1, P 2, P 3, P 4, P 5]

theorem kam : ∃ u, Per 0.02 0.011 u ∧ ∀ s : ℂ, |s.im| < 0.02 → err p q u s = 0 := by
  have A : Approx p q 0.762 0 0 0.136 0.0106 := (T.start (sdq 0.088 0.3319069 0.95) (by norm_num)).mono (by norm_num)
  replace A := T.num A 1.15 0.00159 0.001591 0.04417 0.195 0.000108 (sdq 0.75214 9.357499e-05 0.0107) (sdq 0.205 0.07715509 0.33) (sdq 0.225 0.06017396 0.286) (sdq 0.036 0.6365062 2.44)
  replace A := T.num A 1.22 0.000457 0.002069 0.07224 0.2392 2.07e-06 (sdq 0.28614 0.02818614 0.19) (sdq … (the rest is mostly numbers)

end Twist
end Hn.L

end

section -- L.Curve



set_option maxHeartbeats 400000

/-! The KAM theorem for a commuting pair. -/

namespace Hn.L
open Set Filter Topology Metric Function

variable {q q' : ℕ} {χ Ξ ψ f : C2 → C2} {u : ℂ → ℂ} {h L : ℝ}

theorem mem_Dg {s : ℂ} (hs : |s.im| < 0.85) {z : C2} (hz : z ∈ closedBall (s, s) 0.088) : z ∈ Dg := by
  obtain ⟨a : ‖z.1 - s‖ ≤ _, b : ‖z.2 - s‖ ≤ _⟩ := norm_prod_le_iff.1 (mem_closedBall_iff_norm.1 hz)
  --> a : ‖z.1 - s‖ ≤ 88e-3;  b : ‖z.2 - s‖ ≤ 88e-3
  exact ⟨by linarith [im_le_of_dist a], by linarith [im_le_of_dist b],
    by linarith [sub_sub_sub_cancel_right _ _ s ▸ norm_sub_le_of_le b a]⟩

theorem sigmoid : ∃ c : ℂ → ℂ, c 0 = -2⁻¹ ∧ c 1 = 2⁻¹ ∧ ∀ t : ℝ, ‖c t‖ ≤ 1 ∧ deriv c t ≠ 0 ∧ ∀ᶠ z in 𝓝 (t : ℂ), RD c z := by
  obtain ⟨a, ha, a0⟩ : ∃ a, Real.exp a = 9 ∧ a ≠ 0 := ⟨_, Real.exp_log (by norm_num), by norm_num⟩
  refine ⟨fun t => 1 - 6 / (3 + .exp (a * t)), by norm_num, by norm_num [← Complex.ofReal_exp, ha], fun t => ?_⟩
  --> t : ℝ
  --> ⊢ ‖(fun t => 1 - 6 / (3 + Complex.exp (↑a * t))) ↑t‖ ≤ 1 ∧ deriv (fun t => 1 - 6 / (3 + Complex.exp (↑a * t))) ↑t ≠ 0 ∧ ∀ᶠ (z : ℂ) in 𝓝 ↑t, RD (fun t => 1 - 6 / (3 + Complex.exp (↑a * t))) z
  have n : 3 + Complex.exp (a * t) ≠ 0 := by norm_cast; /-> ⊢ ¬3 + Real.exp (a * t) = 0 -/ positivity
  refine ⟨?_, ?_, (ContinuousAt.eventually_ne (g := fun t : ℂ => 3 + Complex.exp (a * t)) (by fun_prop) n).mono fun z hz => ?_⟩
  --> ⊢ ‖(fun t => 1 - 6 / (3 + Complex.exp (↑a * t))) ↑t‖ ≤ 1
  · beta_reduce; norm_cast
    --> ⊢ ‖1 - 6 / (3 + Real.exp (a * t))‖ ≤ 1
    refine abs_le.2 ⟨?_, sub_le_self _ (by positivity)⟩
    --> ⊢ -1 ≤ 1 - 6 / (3 + Real.exp (a * t))
    grw [← Real.exp_nonneg]; /-> ⊢ -1 ≤ 1 - 6 / (3 + 0) -/ norm_num
  --> ⊢ deriv (fun t => 1 - 6 / (3 + Complex.exp (↑a * t))) ↑t ≠ 0
  · simp [(((hasDerivAt_const _ 6).fun_div (((hasDerivAt_id' (t : ℂ)).const_mul (a : ℂ)).cexp.const_add 3) n).const_sub 1).deriv, n, a0]
  --> z : ℂ;  hz : 3 + Complex.exp (↑a * z) ≠ 0
  · rd
    --> ⊢ RD (fun z => Complex.exp (↑a * z)) z
    exact RD.then (by rd) ⟨by fun_prop, Complex.exp_conj _⟩

/-- A curve on which `F^[q]` and `F^[q']` are translations. -/
structure Curve (q q' : ℕ) (k : ℝ → R2) : Prop where
  cd : ContDiff ℝ 1 k
  ne : ∀ s, deriv k s ≠ 0
  hA : ∀ s, F^[q] (k s) = k (s + 1)
  hB : ∀ s, F^[q'] (k s) = k (s + gm)

namespace Glued
variable (G : Glued F^[q] F^[q'] χ Ξ ψ f)
include G

theorem hp : Per2 0.85 0.088 0.0053 fun z => (f z).1 := ⟨by simp only [G.per, implies_true], fun _ a z b => (G.hB z (mem_Dg a b)).1.fst⟩
theorem hq : Per2 0.85 0.088 0.0053 fun z => (f z).2 := ⟨by simp only [G.per, implies_true], fun _ a z b => (G.hB z (mem_Dg a b)).1.snd⟩

theorem band0 {Q E : ℂ → ℂ} (h0 : 0 < h) (hu : Per h 0.011 u) (hl : Per h L (deriv u)) (hL : L < 1)
    (hQ : Per h 0.03 Q) (hE : Per h 0.06 E) : ∃ K : R2 → R2, ContDiff ℝ 2 K ∧ (∀ t s, F^[q] (K (s, t)) = K (s + 1, t)) ∧
    (∀ s, cx (K (s, 0)) = Ξ (s + u s, Q s + -2⁻¹ * E s) ∧ cx (K (s, 1)) = Ξ (s + u s, Q s + 2⁻¹ * E s)) ∧
    ∀ x v, fderiv ℝ K x v = 0 → v.1 = 0 ∧ (v.2 = 0 ∨ E x.1 = 0) := by
  obtain ⟨c, c0, c1, hc⟩ := sigmoid
  --> c : ℂ → ℂ;  c0 : c 0 = -2⁻¹;  c1 : c 1 = 2⁻¹
  --> hc : ∀ (t : ℝ), ‖c ↑t‖ ≤ 1 ∧ deriv c ↑t ≠ 0 ∧ ∀ᶠ (z : ℂ) in 𝓝 ↑t, RD c z
  let g (z : C2) : C2 := (z.1 + u z.1, Q z.1 + c z.2 * E z.1)
  have re (x : ℝ) : |(x : ℂ).im| < h := by simpa
  have key (x : R2) : ∀ᶠ z in 𝓝 (cx x), RD g z ∧ RI Ξ (g z) := by
    have a : ∀ᶠ z in 𝓝 (cx x), RD g z := ((ev_strip (re x.1)).prod_nhds (hc x.2).2.2).mono fun z ⟨a, b⟩ =>
      have r {M f} (hf : Per h M f) := (hf.2 _ a).1.comp RD.fst0
      (RD.fst0.add (r hu)).pair ((r hQ).add ((b.comp RD.snd0).mul (r hE)))
    have b := a.self_of_nhds.1.continuousAt
    --> b : ContinuousAt g (cx x)
    refine a.and ((((Complex.continuous_im.continuousAt.comp b.fst).abs.tendsto.eventually_lt_const ?_).and
      (b.snd.norm.tendsto.eventually_lt_const ?_)).mono fun z h => G.imm _ h.1 h.2)
    --> ⊢ |(Complex.im ∘ fun x => (g x).1) (cx x)| < 0.1
    · change |(x.1 + u x.1).im| < _
      --> ⊢ |(↑x.1 + u ↑x.1).im| < 0.1
      rw [← hu.re h0]; /-> ⊢ |(↑x.1 + ↑(u ↑x.1).re).im| < 0.1 -/ norm_num
    --> ⊢ ‖(g (cx x)).2‖ < 0.1
    · exact (norm_add_le_of_le (hQ.2 _ (re _)).2 (norm_mul_le_of_le (hc _).1 (hE.2 _ (re _)).2)).trans_lt (by norm_num)
  obtain ⟨K, h1, h2, h3⟩ := realify fun x => (key x).mono fun z h => h.1.then h.2.1
  --> K : R2 → R2;  h1 : ContDiff ℝ 2 K;  h2 : ∀ (x : R2), cx (K x) = Ξ (g (cx x))
  --> h3 : ∀ (x v : R2), cx ((fderiv ℝ K x) v) = (fderiv ℂ (fun z => Ξ (g z)) (cx x)) (cx v)
  refine ⟨K, h1, fun t s => cx_inj ?_, fun s => ⟨c0 ▸ h2 _, c1 ▸ h2 _⟩, fun x v hv => ?_⟩
  --> t s : ℝ  ⊢ cx (F^[q] (K (s, t))) = cx (K (s + 1, t))
  · rw [cx_F, h2, h2, ← G.hA]
    --> ⊢ Ξ (g (cx (s, t)) + (1, 0)) = Ξ (g (cx (s + 1, t)))
    simp [g, cx, hu.1, hQ.1, hE.1, add_right_comm]
  --> x v : R2;  hv : (fderiv ℝ K x) v = 0
  obtain ⟨a, b⟩ := (key x).self_of_nhds
  --> a : RD g (cx x);  b : RI Ξ (g (cx x))
  replace h3 := h3 x v
  --> h3 : cx ((fderiv ℝ K x) v) = (fderiv ℂ (fun z => Ξ (g z)) (cx x)) (cx v)
  rw [hv, fderiv_fun_comp _ b.1.1 a.1] at h3
  --> h3 : cx 0 = (fderiv ℂ Ξ (g (cx x)) ∘SL fderiv ℂ g (cx x)) (cx v)
  replace h3 := (map_eq_zero_iff _ b.2).1 h3.symm
  --> h3 : ↑(fderiv ℂ g (cx x)) (cx v) = 0
  have r {M f} (hf : Per h M f) := (hf.2 _ (re x.1)).1.1.hasDerivAt.comp_hasFDerivAt (cx x) (hasFDerivAt_fst (𝕜 := ℂ))
  --> r : ∀ {M : ℝ} {f : ℂ → ℂ}, Per h M f → HasFDerivAt (f ∘ Prod.fst) (deriv f ↑x.1 • ContinuousLinearMap.fst ℂ ℂ ℂ) (cx x)
  have d : HasFDerivAt g _ _ := (hasFDerivAt_fst.add (r hu)).prodMk ((r hQ).add
    (((hc x.2).2.2.self_of_nhds.1.hasDerivAt.comp_hasFDerivAt (cx x) hasFDerivAt_snd).mul (r hE)))
  --> d : HasFDerivAt g ((ContinuousLinearMap.fst ℂ ℂ ℂ + deriv u ↑x.1 • ContinuousLinearMap.fst ℂ ℂ ℂ).prod (deriv Q ↑x.1 • ContinuousLinearMap.fst ℂ ℂ ℂ + ((c ∘ Prod.snd) (cx x) • deriv E ↑x.1 • ContinuousLinearMap.fst ℂ ℂ ℂ + E (cx x).1 • deriv c ↑x.2 • ContinuousLinearMap.snd ℂ ℂ ℂ))) (cx x)
  rw [d.fderiv] at h3
  --> h3 : ↑((ContinuousLinearMap.fst ℂ ℂ ℂ + deriv u ↑x.1 • ContinuousLinearMap.fst ℂ ℂ ℂ).prod (deriv Q ↑x.1 • ContinuousLinearMap.fst ℂ ℂ ℂ + ((c ∘ Prod.snd) (cx x) • deriv E ↑x.1 • ContinuousLinearMap.fst ℂ ℂ ℂ + E (cx x).1 • deriv c ↑x.2 • ContinuousLinearMap.snd ℂ ℂ ℂ))) (cx v) = 0
  simp [cx, ← one_add_mul, hl.ne hL (re _)] at h3
  --> h3 : v.1 = 0 ∧ deriv Q ↑x.1 * ↑v.1 + (c ↑x.2 * (deriv E ↑x.1 * ↑v.1) + E ↑x.1 * (deriv c ↑x.2 * ↑v.2)) = 0
  simpa [h3.1, (hc _).2.1, or_comm] using h3.2

theorem band (h0 : 0 < h) (h1 : h ≤ 0.85) (hu : Per h 0.011 u) (hl : Per h L (deriv u)) (hL : L < 1) :
    ∃ K : R2 → R2, ContDiff ℝ 2 K ∧ (∀ t s, F^[q] (K (s, t)) = K (s + 1, t)) ∧ (∀ s, F^[q'] (K (s, 1)) = K (s + gm, 0)) ∧
    (∀ s, cx (K (s, 0)) = Ξ (s + u s, u s - u (s - gm) + (f (pt u (s - gm))).2) ∧
      cx (K (s, 1)) = Ξ (s + u s, u (s + gm) - u s + (f (pt u s)).1)) ∧
    ∀ x v, fderiv ℝ K x v = 0 → v.1 = 0 ∧ (v.2 = 0 ∨ err (fun z => (f z).1) (fun z => (f z).2) u x.1 = 0) := by
  have P := ((hu.shift gm).sub hu).add ((G.hp.thin h).on hu (by norm_num))
  --> P : Per h (11e-3 + 11e-3 + 53e-4) fun s => u (s + ↑gm) - u s + (f (pt u s)).1
  have Q := (hu.sub (hu.back gm)).add (((G.hq.thin h).on hu (by norm_num)).back gm)
  --> Q : Per h (11e-3 + 11e-3 + 53e-4) fun s => u s - u (s - ↑gm) + (f (pt u (s - ↑gm))).2
  obtain ⟨K, a, b, c, d⟩ := G.band0 h0 hu hl hL (((P.add Q).mul (.const (c := 2⁻¹) (by simp [map_ofNat]) le_rfl)).le (by norm_num))
    ((P.sub Q).le (by norm_num))
  --> K : R2 → R2;  a : ContDiff ℝ 2 K;  b : ∀ (t s : ℝ), F^[q] (K (s, t)) = K (s + 1, t)
  --> d : ∀ (x v : R2), (fderiv ℝ K x) v = 0 → v.1 = 0 ∧ (v.2 = 0 ∨ u (↑x.1 + ↑gm) - u ↑x.1 + (f (pt u ↑x.1)).1 - (u ↑x.1 - u (↑x.1 - ↑gm) + (f (pt u (↑x.1 - ↑gm))).2) = 0)
  have e (P Q : ℂ) : (P + Q) * 2⁻¹ + -2⁻¹ * (P - Q) = Q ∧ (P + Q) * 2⁻¹ + 2⁻¹ * (P - Q) = P := by constructor <;> ring
  simp only [e] at c
  --> c : ∀ (s : ℝ), cx (K (s, 0)) = Ξ (↑s + u ↑s, u ↑s - u (↑s - ↑gm) + (f (pt u (↑s - ↑gm))).2) ∧ cx (K (s, 1)) = Ξ (↑s + u ↑s, u (↑s + ↑gm) - u ↑s + (f (pt u ↑s)).1)
  refine ⟨K, a, b, fun s => cx_inj ?_, c, d⟩
  --> s : ℝ  ⊢ cx (F^[q'] (K (s, 1))) = cx (K (s + gm, 0))
  rw [cx_F, (c _).1, (c _).2]
  --> ⊢ F^[q'] (Ξ (↑s + u ↑s, u (↑s + ↑gm) - u ↑s + (f (pt u ↑s)).1)) = Ξ (↑(s + gm) + u ↑(s + gm), u ↑(s + gm) - u (↑(s + gm) - ↑gm) + (f (pt u (↑(s + gm) - ↑gm))).2)
  simpa [src, dst, pt, add_right_comm] using (G.hB _ (mem_Dg (s := s) (by norm_num) ((hu.pt (by simpa)).trans (by norm_num)))).2

theorem twist : Twist 0.85 0.088 0.011 0.0053 0.0689 0.0715 (fun z => (f z).1) fun z => (f z).2 := by
  refine ⟨G.hp, G.hq, by norm_num, by norm_num, by norm_num, by norm_num, by norm_num, fun h L u h0 h1 hu hl hL => ?_⟩
  --> h L : ℝ;  u : ℂ → ℂ;  h0 : 0 < h;  h1 : h ≤ 0.85;  hu : Per h 11e-3 u;  hl : Per h L (deriv u)
  --> hL : L < 1  ⊢ ∃ x, err (fun z => (f z).1) (fun z => (f z).2) u ↑x = 0
  obtain ⟨K, a, b, c, -, d⟩ := G.band h0 h1 hu hl hL
  --> K : R2 → R2;  a : ContDiff ℝ 2 K;  b : ∀ (t s : ℝ), F^[q] (K (s, t)) = K (s + 1, t)
  --> c : ∀ (s : ℝ), F^[q'] (K (s, 1)) = K (s + gm, 0)
  --> d : ∀ (x v : R2), (fderiv ℝ K x) v = 0 → v.1 = 0 ∧ (v.2 = 0 ∨ err (fun z => (f z).1) (fun z => (f z).2) u ↑x.1 = 0)
  obtain ⟨x, hx⟩ := flux a b c
  --> x : R2;  hx : ¬Injective ⇑(fderiv ℝ K x)
  exact ⟨x.1, by_contra fun h => hx ((injective_iff_map_eq_zero _).2 fun v hv => Prod.ext (d x v hv).1 ((d x v hv).2.resolve_right h))⟩

theorem curve : ∃ (k : ℝ → R2) (n : ℂ → C2), Curve q q' k ∧ InjOn k (Icc (-0.81) 0.81) ∧
    (∀ s ∈ Icc (-0.81) 0.81, cx (k s) = χ (n s)) ∧
    ∀ s : ℂ, |s.re| ≤ 0.81 ∧ |s.im| < 0.02 → RD n s ∧ ‖(n s).1 - (0.5 : ℝ) - s‖ ≤ 0.0124 ∧ ‖(n s).2‖ ≤ 0.0287 := by
  obtain ⟨u, hu, he⟩ := G.twist.kam
  --> u : ℂ → ℂ;  hu : Per 2e-2 11e-3 u
  --> he : ∀ (s : ℂ), |s.im| < 2e-2 → err (fun z => (f z).1) (fun z => (f z).2) u s = 0
  have hl := hu.deriv (δ := 0.019) (by norm_num)
  --> hl : Per (2e-2 - 19e-3) (11e-3 / 19e-3) (deriv u)
  obtain ⟨K, a, b, c, d, e⟩ := G.band (by norm_num) (by norm_num) (hu.thin _) hl (by norm_num)
  --> K : R2 → R2;  a : ContDiff ℝ 2 K;  b : ∀ (t s : ℝ), F^[q] (K (s, t)) = K (s + 1, t)
  --> c : ∀ (s : ℝ), F^[q'] (K (s, 1)) = K (s + gm, 0)
  --> d : ∀ (s : ℝ), cx (K (s, 0)) = Ξ (↑s + u ↑s, u ↑s - u (↑s - ↑gm) + (f (pt u (↑s - ↑gm))).2) ∧ cx (K (s, 1)) = Ξ (↑s + u ↑s, u (↑s + ↑gm) - u ↑s + (f (pt u ↑s)).1)
  --> e : ∀ (x v : R2), (fderiv ℝ K x) v = 0 → v.1 = 0 ∧ (v.2 = 0 ∨ err (fun z => (f z).1) (fun z => (f z).2) u ↑x.1 = 0)
  have K01 (s) : K (s, 0) = K (s, 1) := cx_inj (by rw [(d s).1, (d s).2, sub_eq_zero.1 (he s (by norm_num))])
  obtain ⟨P, hP, d⟩ : ∃ P, Per 0.02 0.0273 P ∧ ∀ s, cx (K (s, 1)) = Ξ (s + u s, P s) :=
    ⟨_, (((hu.shift gm).sub hu).add ((G.hp.thin _).on hu (by norm_num))).le (by norm_num), fun s => (d s).2⟩
  replace a : ContDiff ℝ 1 K := a.of_le (by simp)
  let g (s : ℂ) : C2 := (s + (0.5 : ℝ) + u (s + (0.5 : ℝ)), P (s + (0.5 : ℝ)))
  have hg (s : ℂ) (hs : |s.re| ≤ 0.81 ∧ |s.im| < 0.02) : g s ∈ Bx (-0.39) 1.39 0.1 0.1 := by
    have a := ((hu.shift 0.5).2 s hs.2).2
    --> a : ‖u (s + ↑0.5)‖ ≤ 11e-3
    have := ((hP.shift 0.5).2 s hs.2).2
    --> this : ‖P (s + ↑0.5)‖ ≤ 273e-4
    have := (Complex.abs_re_le_norm _).trans a; have := (Complex.abs_im_le_norm _).trans a
    --> this✝ : |(u (s + ↑0.5)).re| ≤ 11e-3;  this : |(u (s + ↑0.5)).im| ≤ 11e-3
    unfold g; /-> ⊢ (s + ↑0.5 + u (s + ↑0.5), P (s + ↑0.5)) ∈ Bx (-0.39) 1.39 0.1 0.1 -/ lin
  replace d (s) : cx (K (s + 0.5, 1)) = Ξ (g s) := by rw [d, Complex.ofReal_add]
  refine ⟨fun s => K (s + 0.5, 1), fun s => g s + ψ (g s), ⟨by fun_prop, fun s h => ?_, fun s => by rw [b, add_right_comm],
    fun s => by rw [c, K01, add_right_comm]⟩, fun s hs t ht h => ?_, fun s hs => (d s).trans (G.loc _ (hg s (by lin))).2, fun s hs => ?_⟩
  --> s : ℝ;  h : deriv (fun s => K (s + 0.5, 1)) s = 0  ⊢ False
  · exact one_ne_zero (e _ _ (((a.differentiable_one _).hasFDerivAt.comp_hasDerivAt s
      (((hasDerivAt_id' s).add_const 0.5).prodMk (hasDerivAt_const s 1))).deriv.symm.trans h)).1
  --> s : ℝ;  hs : s ∈ Icc (-0.81) 0.81;  t : ℝ;  ht : t ∈ Icc (-0.81) 0.81
  --> h : (fun s => K (s + 0.5, 1)) s = (fun s => K (s + 0.5, 1)) t  ⊢ s = t
  · replace h := G.inj (hg s (by lin)) (hg t (by lin)) (by simpa only [d] using congr(cx $h))
    --> h : g ↑s = g ↑t
    refine (strictMono_of_hasDerivAt_pos (fun x => (((hasDerivAt_id' _).add
      (hu.2 _ (by norm_num)).1.1.hasDerivAt).comp_add_const (x : ℂ) (0.5 : ℝ)).real_of_complex) fun x => ?_).injective (congrArg (·.1.re) h)
    --> x : ℝ  ⊢ 0 < (1 + deriv u (↑x + ↑0.5)).re
    exact ((hl.shift 0.5).pos (by norm_num) (by norm_num) x).1
  --> s : ℂ;  hs : |s.re| ≤ 0.81 ∧ |s.im| < 2e-2
  --> ⊢ RD (fun s => g s + ψ (g s)) s ∧ ‖((fun s => g s + ψ (g s)) s).1 - ↑0.5 - s‖ ≤ 124e-4 ∧ ‖((fun s => g s + ψ (g s)) s).2‖ ≤ 287e-4
  · have a := (hu.shift 0.5).2 s hs.2
    --> a : RH (fun s => u (s + ↑0.5)) 11e-3 s
    have b := (hP.shift 0.5).2 s hs.2
    --> b : RH (fun s => P (s + ↑0.5)) 273e-4 s
    have c := (G.loc _ (hg s hs)).1
    --> c : RH ψ 14e-4 (g s)
    have r : RD g s := ((RD.id.add (.const (Complex.conj_ofReal _))).add a.1).pair b.1
    exact ⟨r.add (r.then c.1), le_trans (le_of_eq (congrArg _ (by simp only [g, Prod.fst_add]; /-> ⊢ s + ↑0.5 + u (s + ↑0.5) + (ψ (s + ↑0.5 + u (s + ↑0.5), P (s + ↑0.5))).1 - ↑0.5 - s = u (s + ↑0.5) + (ψ (s + ↑0.5 + u (s + ↑0.5), P (s + ↑0.5))).1 -/ ring)))
      ((norm_add_le_of_le a.2 c.fst.2).trans (by norm_num)), (norm_add_le_of_le b.2 c.snd.2).trans (by norm_num)⟩
end Glued

/-- The arc `m` in the coordinates of `Φ`. -/
def Arc (m : ℂ → C2) : Prop := ∀ s : ℂ, |s.re| ≤ 0.81 ∧ |s.im| < 0.02 → RD m s ∧ ‖m s - (s, 0)‖ ≤ 0.0295

theorem Cert.curve {N O} (C : Cert N O) : ∃ k m, Curve C.q C.q' k ∧ InjOn k (Icc (-0.81) 0.81) ∧ Arc m ∧
    ∀ s ∈ Icc (-0.81) 0.81, cx (k s) = C.φ.f (C.Φ.f (m s)) := by
  obtain ⟨Ξ, ψ, f, G⟩ := C.glued
  --> Ξ ψ f : C2 → C2;  G : Glued F^[C.q] F^[C.q'] (fun z => C.φ.f (C.Φ.f (Pr C.τ z))) Ξ ψ f
  obtain ⟨k, n, a, b, c, d⟩ := G.curve
  --> k : ℝ → R2;  n : ℂ → C2;  a : Curve C.q C.q' k;  b : InjOn k (Icc (-0.81) 0.81)
  --> c : ∀ s ∈ Icc (-0.81) 0.81, cx (k s) = C.φ.f (C.Φ.f (Pr C.τ (n ↑s)))
  --> d : ∀ (s : ℂ), |s.re| ≤ 0.81 ∧ |s.im| < 2e-2 → RD n s ∧ ‖(n s).1 - ↑0.5 - s‖ ≤ 124e-4 ∧ ‖(n s).2‖ ≤ 287e-4
  have hτ := (Complex.norm_of_nonneg C.hτ.1).trans_le C.hτ.2
  --> hτ : ‖↑C.τ‖ ≤ 1 / 2
  exact ⟨k, fun s => Pr C.τ (n s), a, b, fun s hs => ⟨(d s hs).1.then (rd_Pr (den_ne hτ (d s hs).2.2)), by
    --> s : ℂ;  hs : |s.re| ≤ 0.81 ∧ |s.im| < 2e-2  ⊢ ‖(fun s => Pr C.τ (n s)) s - (s, 0)‖ ≤ 295e-4
    simpa [norm_prod_le_iff] using Pr_le (R := 0.0295) (R' := 0.0295) hτ (d s hs).2 (norm_le_of_parts (r := 1) _ _ ⟨hs.1, hs.2.le⟩)⟩, c⟩

variable {m : ℂ → C2} {Φ : Normal}

theorem Arc.mem (hm : Arc m) {s a b : ℝ} (hs : |s| ≤ 0.81 ∧ a + 0.03 ≤ s ∧ s + 0.03 ≤ b) :
    cx (reL (m s)) = m s ∧ ‖reL (m s) - (s, 0)‖ ≤ 0.03 ∧ reL (m s) ∈ rbox a b := by
  obtain ⟨h1, h2⟩ := hm s (by lin)
  --> h1 : RD m ↑s;  h2 : ‖m ↑s - (↑s, 0)‖ ≤ 295e-4
  have e := cx_re (z := m s) (by simpa using h1.2)
  --> e : cx (reL (m ↑s)) = m ↑s
  have : ‖reL (m s) - (s, 0)‖ ≤ 0.03 := by rw [← norm_cx, cx_sub, e]; /-> ⊢ ‖m ↑s - cx (s, 0)‖ ≤ 3e-2 -/ exact h2.trans (by norm_num)
  refine ⟨e, this, ?_⟩
  --> ⊢ reL (m ↑s) ∈ rbox a b
  rw [norm_prod_le_iff] at this
  --> this : ‖(reL (m ↑s) - (s, 0)).1‖ ≤ 3e-2 ∧ ‖(reL (m ↑s) - (s, 0)).2‖ ≤ 3e-2
  unfold rbox; /-> ⊢ reL (m ↑s) ∈ {x | a ≤ x.1 ∧ x.1 ≤ b ∧ |x.2| ≤ 3e-2} -/ lin

theorem Arc.om_le (hm : Arc m) (h : Φ.θ₁₁ ≤ 1 ∧ Φ.θ₂₂ ≤ 1) {s : ℝ} (hs : |s| ≤ 0.5) :
    ‖om (Φ.f (m s)) (deriv (fun s => Φ.f (m s)) s) / 2‖ ≤ 2.5 * (2 + Φ.θ₁₂ + Φ.θ₂₁) := by
  obtain ⟨h1, h2⟩ := hm s (by lin)
  --> h1 : RD m ↑s;  h2 : ‖m ↑s - (↑s, 0)‖ ≤ 295e-4
  obtain ⟨_, _, _, _⟩ := Φ.nn
  --> left✝² : 0 ≤ Φ.θ₁₁;  left✝¹ : 0 ≤ Φ.θ₁₂;  left✝ : 0 ≤ Φ.θ₂₁;  right✝ : 0 ≤ Φ.θ₂₂
  have a : m s ∈ bidisc 0 0.53 0.03 := by
    simpa using bidisc_add (z := (s, 0)) (c := 0) (r := 0.5) (r' := 0) (R := 0.53) (R' := 0.03) (by simpa [bidisc]) h2
  have b : ‖deriv m s - (1, 0)‖ ≤ 0.0295 / 0.0199 := by
    rw [← (h1.1.hasDerivAt.sub ((hasDerivAt_id' _).prodMk (hasDerivAt_const _ 0))).deriv, norm_deriv_eq_norm_fderiv]
    --> ⊢ ‖fderiv ℂ (m - fun x => (x, 0)) ↑s‖ ≤ 295e-4 / 199e-4
    refine cauchy_fderiv (fun t ht => ?_) (by norm_num)
    --> t : ℂ;  ht : t ∈ closedBall (↑s) 199e-4  ⊢ BH (m - fun x => (x, 0)) 295e-4 t
    rw [mem_closedBall_iff_norm] at ht
    --> ht : ‖t - ↑s‖ ≤ 199e-4
    have := (Complex.abs_re_le_norm _).trans ht; have := (Complex.abs_im_le_norm _).trans ht
    --> this✝ : |(t - ↑s).re| ≤ 199e-4;  this : |(t - ↑s).im| ≤ 199e-4
    obtain ⟨a, b⟩ := hm t (by lin)
    --> a : RD m t;  b : ‖m t - (t, 0)‖ ≤ 295e-4
    exact ⟨a.1.sub (by fun_prop), b⟩
  have mem (z) (hz : z ∈ closedBall (m s) 0.1) : z ∈ bidisc 0 1.6 0.23 :=
    add_sub_cancel (m s) z ▸ bidisc_add a (mem_closedBall_iff_norm.1 hz)
  have c : ‖fderiv ℂ Φ.f (m s)‖ ≤ 2 + Φ.θ₁₂ + Φ.θ₂₁ := norm_fderiv_le_of_lip' ℂ (by positivity) <| by
    --> ⊢ ∀ᶠ (x : C2) in 𝓝 (m ↑s), ‖Φ.f x - Φ.f (m ↑s)‖ ≤ (2 + Φ.θ₁₂ + Φ.θ₂₁) * ‖x - m ↑s‖
    filter_upwards [closedBall_mem_nhds _ (by norm_num : (0 : ℝ) < 0.1)] with z hz
    --> z : C2;  hz : z ∈ closedBall (m ↑s) 0.1  ⊢ ‖Φ.f z - Φ.f (m ↑s)‖ ≤ (2 + Φ.θ₁₂ + Φ.θ₂₁) * ‖z - m ↑s‖
    obtain ⟨a, b⟩ := Φ.lip z (mem z hz) _ (mem (m s) (by norm_num))
    --> a : ‖(Φ.f z - Φ.f (m ↑s) - (z - m ↑s)).1‖ ≤ Φ.θ₁₁ * ‖(z - m ↑s).1‖ + Φ.θ₁₂ * ‖(z - m ↑s).2‖
    --> b : ‖(Φ.f z - Φ.f (m ↑s) - (z - m ↑s)).2‖ ≤ Φ.θ₂₁ * ‖(z - m ↑s).1‖ + Φ.θ₂₂ * ‖(z - m ↑s).2‖
    grw [norm_fst_le (z - _), norm_snd_le (z - _), ← add_mul] at a b
    --> a : ‖(Φ.f z - Φ.f (m ↑s) - (z - m ↑s)).1‖ ≤ (Φ.θ₁₁ + Φ.θ₁₂) * ‖z - m ↑s‖
    --> b : ‖(Φ.f z - Φ.f (m ↑s) - (z - m ↑s)).2‖ ≤ (Φ.θ₂₁ + Φ.θ₂₂) * ‖z - m ↑s‖
    grw [norm_le_insert' _ (z - m s), show ‖Φ.f z - Φ.f (m s) - (z - m s)‖ ≤ (1 + Φ.θ₁₂ + Φ.θ₂₁) * ‖z - m s‖ from
      max_le (a.trans (by gcongr ?_ * _; linarith)) (b.trans (by gcongr ?_ * _; /-> ⊢ Φ.θ₂₁ + Φ.θ₂₂ ≤ 1 + Φ.θ₁₂ + Φ.θ₂₁ -/ linarith))]
    --> ⊢ ‖z - m ↑s‖ + (1 + Φ.θ₁₂ + Φ.θ₂₁) * ‖z - m ↑s‖ ≤ (2 + Φ.θ₁₂ + Φ.θ₂₁) * ‖z - m ↑s‖
    linarith
  replace c := ContinuousLinearMap.le_of_opNorm_le_of_le _ c (show ‖deriv m s‖ ≤ 2.5 by grw [norm_le_insert' _ (1, 0), b]; /-> ⊢ ‖(1, 0)‖ + 295e-4 / 199e-4 ≤ 2.5 -/ norm_num)
  --> c : ‖(fderiv ℂ Φ.f (m ↑s)) (deriv m ↑s)‖ ≤ (2 + Φ.θ₁₂ + Φ.θ₂₁) * 2.5
  rw [← fderiv_comp_deriv _ (Φ.rd _).1 h1.1, norm_prod_le_iff] at c
  --> c : ‖(deriv (Φ.f ∘ m) ↑s).1‖ ≤ (2 + Φ.θ₁₂ + Φ.θ₂₁) * 2.5 ∧ ‖(deriv (Φ.f ∘ m) ↑s).2‖ ≤ (2 + Φ.θ₁₂ + Φ.θ₂₁) * 2.5
  replace a := norm_prod_le_iff.1 (Φ.small _ a)
  --> a : ‖(Φ.f (m ↑s)).1‖ ≤ 1 ∧ ‖(Φ.f (m ↑s)).2‖ ≤ 1
  rw [norm_div, Complex.norm_two, div_le_iff₀ two_pos]
  --> ⊢ ‖om (Φ.f (m ↑s)) (deriv (fun s => Φ.f (m s)) ↑s)‖ ≤ 2.5 * (2 + Φ.θ₁₂ + Φ.θ₂₁) * 2
  exact (norm_sub_le_of_le (norm_mul_le_of_le a.1 c.2) (norm_mul_le_of_le a.2 c.1)).trans (by linarith)

theorem Tower.action {φ N O n a b W w k} {t : ℝ} (T : Tower φ Φ N O n a b W w) (hm : Arc m) (h : Φ.θ₁₁ ≤ 1 ∧ Φ.θ₂₂ ≤ 1)
    (hk : ContDiff ℝ 1 k) (hA : ∀ s, F^[n] (k s) = k (s + t)) (e : ∀ s ∈ Icc (-0.81) 0.81, cx (k s) = φ.f (Φ.f (m s)))
    (ht : |t| ≤ 1 ∧ a + 0.03 ≤ -t / 2 ∧ -t / 2 + 0.03 ≤ b) :
    |li k 0 t - Hn.L.act n (k 0) + W| ≤ |φ.d| * (2.5 * (2 + Φ.θ₁₂ + Φ.θ₂₁)) + w := by
  have d (s : ℝ) (hs : s ∈ Icc (-0.5) 0.5) : HasDerivAt (fun s : ℝ => li k 0 s - φ.G (Φ.f (m s)))
      (φ.d * (om (Φ.f (m s)) (deriv (fun s => Φ.f (m s)) s) / 2)) s := by
    have r := (hm s (by lin)).1.then (Φ.rd _)
    --> r : RD (fun z => Φ.f (m z)) ↑s
    have r' := (r.then (φ.rd _)).1.hasDerivAt
    --> r' : HasDerivAt (fun z => φ.f (Φ.f (m z))) (deriv (fun z => φ.f (Φ.f (m z))) ↑s) ↑s
    have := hk.continuous; have := hk.continuous_deriv_one
    --> this✝ : Continuous k;  this : Continuous (deriv k)
    refine ((Continuous.integral_hasStrictDerivAt (by unfold om; fun_prop) 0 s).hasDerivAt.ofReal_comp.sub
      (φ.dG _ _ _ _ r.1.hasDerivAt r').comp_ofReal).congr_deriv ?_
    --> ⊢ ↑(om (k s) (deriv k s) / 2) - (om (φ.f (Φ.f (m ↑s))) (deriv (fun z => φ.f (Φ.f (m z))) ↑s) - ↑φ.d * om (Φ.f (m ↑s)) (deriv (fun z => Φ.f (m z)) ↑s)) / 2 = ↑φ.d * …
    have r2 : HasDerivAt (cxL ∘ k) _ s := (r'.scomp s Complex.ofRealCLM.hasDerivAt).congr_of_eventuallyEq
      (eventually_of_mem (Icc_mem_nhds (a := -0.81) (b := 0.81) (by lin) (by lin)) e)
    --> r2 : HasDerivAt (⇑cxL ∘ k) (Complex.ofRealCLM 1 • deriv (fun z => φ.f (Φ.f (m z))) ↑s) s
    rw [show deriv (fun z => φ.f (Φ.f (m z))) s = cxL (deriv k s) by
      simpa using r2.unique (cxL.hasFDerivAt.comp_hasDerivAt s (hk.differentiable_one s).hasDerivAt), ← e s (by lin)]
    --> ⊢ ↑(om (k s) (deriv k s) / 2) - (om (cx (k s)) (cxL (deriv k s)) - …) / 2 = …
    simp [om, cx, cxL]; /-> ⊢ (↑(k s).1 * ↑(deriv k s).2 - ↑(k s).2 * ↑(deriv k s).1) / 2 - (↑(k s).1 * ↑(deriv k s).2 - ↑(k s).2 * ↑(deriv k s).1 - ↑φ.d * ((Φ.f (m ↑s)).1 * (deriv (fun z => Φ.f (m z)) ↑s).2 - (Φ.f (m ↑s)).2 * (deriv (fun z => Φ.f (m z)) ↑s).1)) / 2 = ↑φ.d * (((Φ.f (m ↑s)).1 * (deriv (fun z => Φ.f (m z)) ↑s).2 - (Φ.f (m ↑s)).2 * (deriv (fun z => Φ.f (m z)) ↑s).1) / 2) -/ ring
  have h1 := (convex_Icc _ _).norm_image_sub_le_of_norm_hasDerivWithin_le (x := -t / 2) (y := -t / 2 + t)
    (fun s hs => (d s hs).hasDerivWithinAt) (fun s hs => norm_mul_le_of_le (Complex.norm_real _).le (hm.om_le h (abs_le.2 hs)))
    (by lin) (by lin)
  --> h1 : ‖↑(li k 0 (-t / 2 + t)) - φ.G (Φ.f (m ↑(-t / 2 + t))) - (↑(li k 0 (-t / 2)) - φ.G (Φ.f (m ↑(-t / 2))))‖ ≤ ‖φ.d‖ * (2.5 * (2 + Φ.θ₁₂ + Φ.θ₂₁)) * ‖-t / 2 + t - -t / 2‖
  obtain ⟨_, _, _, _⟩ := Φ.nn
  --> left✝² : 0 ≤ Φ.θ₁₁;  left✝¹ : 0 ≤ Φ.θ₁₂;  left✝ : 0 ≤ Φ.θ₂₁;  right✝ : 0 ≤ Φ.θ₂₂
  rw [add_sub_cancel_left] at h1
  --> h1 : … ≤ ‖φ.d‖ * (2.5 * (2 + Φ.θ₁₂ + Φ.θ₂₁)) * ‖t‖
  replace h1 := h1.trans (mul_le_of_le_one_right (by positivity) ht.1)
  --> h1 : … ≤ ‖φ.d‖ * (2.5 * (2 + Φ.θ₁₂ + Φ.θ₂₁))
  obtain ⟨h2, -, h3⟩ := hm.mem ⟨by lin, ht.2⟩
  --> h2 : cx (reL (m ↑(-t / 2))) = m ↑(-t / 2);  h3 : reL (m ↑(-t / 2)) ∈ rbox a b
  replace h3 := T.act _ h3
  --> h3 : ‖L.act n (φ.f (Φ.f (cx (reL (m ↑(-t / 2)))))) + φ.G (Φ.f (cx (reL (m ↑(-t / 2))))) - φ.G (φ.map n (Φ.f (cx (reL (m ↑(-t / 2)))))) - ↑W‖ ≤ w
  rw [h2, Chart.map, ← e _ (by lin), ← cx_F, hA, cx_act, e _ (by lin), φ.inv_f] at h3
  --> h3 : ‖↑(L.act n (k (-t / 2))) + φ.G (Φ.f (m ↑(-t / 2))) - φ.G (Φ.f (m ↑(-t / 2 + t))) - ↑W‖ ≤ w
  refine le_trans ?_ (norm_sub_le_of_le h1 h3)
  --> ⊢ |li k 0 t - L.act n (k 0) + W| ≤ ‖↑(li k 0 (-t / 2 + t)) - φ.G (Φ.f (m ↑(-t / 2 + t))) - (↑(li k 0 (-t / 2)) - φ.G (Φ.f (m ↑(-t / 2)))) - (↑(L.act n (k (-t / 2))) + φ.G (Φ.f (m ↑(-t / 2))) - φ.G (Φ.f (m ↑(-t / 2 + t))) - ↑W)‖
  have := li_step hk hA 0 (-t / 2)
  --> this : li k 0 (0 + t) - L.act n (k 0) = li k (-t / 2) (-t / 2 + t) - L.act n (k (-t / 2))
  rw [zero_add] at this
  --> this : li k 0 t - L.act n (k 0) = li k (-t / 2) (-t / 2 + t) - L.act n (k (-t / 2))
  rw [this, ← li_add hk 0 (-t / 2), ← Real.norm_eq_abs, ← Complex.norm_real]
  --> ⊢ ‖↑(li k (-t / 2) (-t / 2 + t) - L.act n (k (-t / 2)) + W)‖ ≤ ‖↑(li k 0 (-t / 2) + li k (-t / 2) (-t / 2 + t)) - φ.G (Φ.f (m ↑(-t / 2 + t))) - … - …‖
  exact le_of_eq (congrArg _ (by push_cast; /-> ⊢ ↑(li k (-t / 2) (-t / 2 + t)) - ↑(L.act n (k (-t / 2))) + ↑W = ↑(li k 0 (-t / 2)) + ↑(li k (-t / 2) (-t / 2 + t)) - φ.G (Φ.f (m (-↑t / 2 + ↑t))) - (↑(li k 0 (-t / 2)) - φ.G (Φ.f (m (-↑t / 2)))) - (↑(L.act n (k (-t / 2))) + φ.G (Φ.f (m (-↑t / 2))) - φ.G (Φ.f (m (-↑t / 2 + ↑t))) - ↑W) -/ ring))

end Hn.L

end

section -- L.Chain


set_option maxHeartbeats 400000

/-! The images of the invariant arc close up into a chain of Jordan curves. -/

namespace Hn.L
open Set Filter Topology Metric Function MeasureTheory

theorem dense_all {p : ℝ → Prop} (hp : IsClosed {s | p s}) {x s : ℝ} (hx : x ≠ 0) (h1 : Periodic p x) (h2 : Periodic p (x * gm))
    (hs : p s) (t : ℝ) : p t := by
  refine add_sub_cancel s t ▸ closure_minimal (fun u hu => ?_) (hp.preimage (continuous_const_add s))
    ((dense_addSubgroupClosure_pair_iff (a := x * gm) (b := x)).2 (by simpa [hx] using gm_irr) (t - s))
  --> u : ℝ;  hu : u ∈ ↑(AddSubgroup.closure {x * gm, x})  ⊢ u ∈ (fun x => s + x) ⁻¹' {s | p s}
  obtain ⟨m, n, rfl⟩ := AddSubgroup.mem_closure_pair.1 hu
  --> m n : ℤ;  hu : m • (x * gm) + n • x ∈ ↑(AddSubgroup.closure {x * gm, x})
  --> ⊢ m • (x * gm) + n • x ∈ (fun x => s + x) ⁻¹' {s | p s}
  exact ((h2.zsmul m).add_period (h1.zsmul n) s).mpr hs

variable {q q' : ℕ} {k : ℝ → R2}

/-- The fundamental domain: two towers. -/
def Dom (q q' j : ℕ) (t : ℝ) : Prop := t ∈ Icc (-0.81) 0.81 ∧ j < if t ≤ -0.19 then q else q'

theorem cover (h : 0 < q) (h' : 0 < q') (n : ℕ) (s : ℝ) :
    ∃ (j : ℕ) (a b : ℤ), n = j + a * q + b * q' ∧ Dom q q' j (s + a + b * gm) := by
  have := gm_gt; have := gm_lt
  --> this✝ : -0.6180339887499 < gm;  this : gm < -0.61803398874989
  have base {t} (ht : t ∈ Icc (-0.81) 0.81) : Dom q q' 0 t := ⟨ht, by split_ifs <;> assumption⟩
  have key (n : ℕ) {s} (hs : s ∈ Icc (-0.81) 0.81) : ∃ (j : ℕ) (a b : ℤ), n = j + a * q + b * q' ∧ Dom q q' j (s + a + b * gm) := by
    induction n with
    --> ⊢ ∃ j a b, ↑0 = ↑j + a * ↑q + b * ↑q' ∧ Dom q q' j (s + ↑a + ↑b * gm)
    | zero => exact ⟨0, 0, 0, by simpa using base hs⟩
    | succ n ih =>
      --> ih : ∃ j a b, ↑n = ↑j + a * ↑q + b * ↑q' ∧ Dom q q' j (s + ↑a + ↑b * gm)
      --> ⊢ ∃ j a b, ↑(n + 1) = ↑j + a * ↑q + b * ↑q' ∧ Dom q q' j (s + ↑a + ↑b * gm)
      obtain ⟨j, a, b, e, c, d⟩ := ih
      --> j : ℕ;  a b : ℤ;  e : ↑n = ↑j + a * ↑q + b * ↑q';  c : s + ↑a + ↑b * gm ∈ Icc (-0.81) 0.81
      --> d : j < if s + ↑a + ↑b * gm ≤ -0.19 then q else q'
      rcases (Nat.add_one_le_of_lt d).lt_or_eq with d | d
      --> d : j + 1 < if s + ↑a + ↑b * gm ≤ -0.19 then q else q'
      · exact ⟨j + 1, a, b, by omega, c, d⟩
      --> d : j + 1 = if s + ↑a + ↑b * gm ≤ -0.19 then q else q'
      split_ifs at d
      --> h✝ : s + ↑a + ↑b * gm ≤ -0.19;  d : j + 1 = q
      · exact ⟨0, a + 1, b, by lia, base (by push_cast; /-> ⊢ s + (↑a + 1) + ↑b * gm ∈ Icc (-0.81) 0.81 -/ lin)⟩
      --> h✝ : ¬s + ↑a + ↑b * gm ≤ -0.19;  d : j + 1 = q'
      · exact ⟨0, a, b + 1, by lia, base (by push_cast; /-> ⊢ s + ↑a + (↑b + 1) * gm ∈ Icc (-0.81) 0.81 -/ lin)⟩
  obtain ⟨m, hm⟩ := exists_nat_gt (-2 * s)
  --> m : ℕ;  hm : -2 * s < ↑m
  have p : 0 ≤ s - m * gm + 0.5 := by nlinarith [m.cast_nonneg (α := ℝ)]
  obtain ⟨l, h1, h2⟩ : ∃ l : ℕ, (l : ℝ) ≤ _ ∧ _ < (l : ℝ) + 1 := ⟨_, (Nat.floor_eq_iff p).1 rfl⟩
  --> l : ℕ;  h1 : ↑l ≤ s - ↑m * gm + 0.5;  h2 : s - ↑m * gm + 0.5 < ↑l + 1
  obtain ⟨j, a, b, e, d⟩ := key (n + l * q + m * q') (s := s - l - m * gm) (by lin)
  --> j : ℕ;  a b : ℤ;  e : ↑(n + l * q + m * q') = ↑j + a * ↑q + b * ↑q'
  --> d : Dom q q' j (s - ↑l - ↑m * gm + ↑a + ↑b * gm)
  exact ⟨j, a - l, b - m, by lia, by convert d using 1; push_cast; /-> ⊢ s + (↑a - ↑l) + (↑b - ↑m) * gm = s - ↑l - ↑m * gm + ↑a + ↑b * gm -/ ring⟩

theorem shift_mul {n : ℕ} {w : ℝ} (h : ∀ s, F^[n] (k s) = k (s + w)) (m : ℕ) (s : ℝ) : F^[n * m] (k s) = k (s + m * w) := by
  simpa [iterate_mul] using (Semiconj.iterate_right (ga := (· + w)) (fun s => (h s).symm) m s).symm

theorem li_mul (hk : ContDiff ℝ 1 k) {n : ℕ} {w : ℝ} (h : ∀ s, F^[n] (k s) = k (s + w)) (m : ℕ) :
    li k 0 (m * w) - act (n * m) (k 0) = m * (li k 0 w - act n (k 0)) := by
  induction m with
  --> ⊢ li k 0 (↑0 * w) - act (n * 0) (k 0) = ↑0 * (li k 0 w - act n (k 0))
  | zero => simp [li, act]
  | succ m ih =>
    --> ih : li k 0 (↑m * w) - act (n * m) (k 0) = ↑m * (li k 0 w - act n (k 0))
    --> ⊢ li k 0 (↑(m + 1) * w) - act (n * (m + 1)) (k 0) = ↑(m + 1) * (li k 0 w - act n (k 0))
    have := li_step hk h 0 (m * w)
    --> this : li k 0 (0 + w) - act n (k 0) = li k (↑m * w) (↑m * w + w) - act n (k (↑m * w))
    simp only [Nat.mul_succ, act_add, shift_mul h, Nat.cast_succ, add_one_mul, zero_add] at this ⊢
    --> this : li k 0 w - act n (k 0) = li k (↑m * w) (↑m * w + w) - act n (k (↑m * w))
    --> ⊢ li k 0 (↑m * w + w) - (act (n * m) (k 0) + act n (k (↑m * w))) = ↑m * (li k 0 w - act n (k 0)) + (li k 0 w - act n (k 0))
    linarith [li_add hk 0 (m * w) (m * w + w)]

namespace Curve
variable (K : Curve q q' k)
include K

theorem move {n j : ℕ} {a b : ℤ} (h : n = j + a * q + b * q') (s : ℝ) : F^[n] (k s) = F^[j] (k (s + a + b * gm)) := by
  obtain ⟨a, a', rfl⟩ : ∃ x y : ℕ, x - y = a := ⟨_, _, a.toNat_sub_toNat_neg⟩
  --> ⊢ F^[n] (k s) = F^[j] (k (s + ↑(↑a - ↑a') + ↑b * gm))
  obtain ⟨b, b', rfl⟩ : ∃ x y : ℕ, x - y = b := ⟨_, _, b.toNat_sub_toNat_neg⟩
  --> ⊢ F^[n] (k s) = F^[j] (k (s + ↑(↑a - ↑a') + ↑(↑b - ↑b') * gm))
  have := congr(F^[$(show n + q * a' + q' * b' = j + q * a + q' * b by lia)] (k (s - a' - b' * gm)))
  --> this : F^[n + q * a' + q' * b'] (k (s - ↑a' - ↑b' * gm)) = F^[j + q * a + q' * b] (k (s - ↑a' - ↑b' * gm))
  simp only [iterate_add_apply, shift_mul K.hA, shift_mul K.hB] at this
  --> this : F^[n] (k (s - ↑a' - ↑b' * gm + ↑b' * gm + ↑a' * 1)) = F^[j] (k (s - ↑a' - ↑b' * gm + ↑b * gm + ↑a * 1))
  convert this using 3 <;> push_cast <;> ring

theorem rigid {n : ℕ} {s t : ℝ} (h : F^[n] (k s) = k t) (u : ℝ) : F^[n] (k (s - t + u)) = k u := by
  have := K.cd.continuous; have := continuous_F.iterate n
  --> this✝ : Continuous k;  this : Continuous F^[n]
  refine dense_all (p := fun u => F^[n] (k (s - t + u)) = k u) (s := t)
    (isClosed_eq (by fun_prop) (by fun_prop)) one_ne_zero (fun u => ?_) (fun u => ?_) (by simpa) u <;>
    simp only [one_mul, ← add_assoc, ← K.hA, ← K.hB] <;> rw [iter_comm, (F_injective.iterate _).eq_iff]

theorem minimal (n : ℕ) (hn : 0 < n) (S) (hS : IsClosed S) (h : F^[n] ⁻¹' S = S) : ∀ z ∈ range k, z ∈ S → range k ⊆ S := by
  refine forall_mem_range.2 fun s hs => range_subset_iff.2 <|
    dense_all (x := n * 1) (hS.preimage K.cd.continuous) (by positivity) (fun u => ?_) (fun u => ?_) hs
  --> s : ℝ;  hs : k s ∈ S;  u : ℝ  ⊢ (k (u + ↑n * 1) ∈ S) = (k u ∈ S)
  · rw [← shift_mul K.hA, mul_comm, inv_mul h]
  --> s : ℝ;  hs : k s ∈ S;  u : ℝ  ⊢ (k (u + ↑n * 1 * gm) ∈ S) = (k u ∈ S)
  · rw [mul_one, ← shift_mul K.hB, mul_comm, inv_mul h]

theorem island (h : 0 < q) (L : ∀ n s t, F^[n] (k s) = k t → ∃ a b : ℤ, n = a * q + b * q' ∧ t = s + a + b * gm) :
    Island (q.gcd q') (range k) (fill (range k)) ∧
    |q' * (li k 0 1 - act q (k 0)) - q * (li k 0 gm - act q' (k 0))| ≤ q.gcd q' * volume.real (fill (range k)) := by
  have bez := K.move (n := q.gcd q') (j := 0) (a := q.gcdA q') (b := q.gcdB q') (by rw [Nat.gcd_eq_gcd_ab]; /-> ⊢ ↑q * q.gcdA q' + ↑q' * q.gcdB q' = ↑0 + q.gcdA q' * ↑q + q.gcdB q' * ↑q' -/ lia)
  --> bez : ∀ (s : ℝ), F^[q.gcd q'] (k s) = F^[0] (k (s + ↑(q.gcdA q') + ↑(q.gcdB q') * gm))
  have P0 := Nat.gcd_pos_of_pos_left q' h
  --> P0 : 0 < q.gcd q'
  obtain ⟨m, m', cop, e, e'⟩ := Nat.exists_coprime q q'
  --> m m' : ℕ;  cop : m.Coprime m';  e : q = m * q.gcd q';  e' : q' = m' * q.gcd q'
  generalize q.gcd q' = P at *
  --> P : ℕ;  bez : ∀ (s : ℝ), F^[P] (k s) = F^[0] (k (s + ↑(q.gcdA q') + ↑(q.gcdB q') * gm));  P0 : 0 < P
  --> e : q = m * P;  e' : q' = m' * P
  --> ⊢ Island P (range k) (fill (range k)) ∧ … ≤ ↑P * volume.real (fill (range k))
  obtain ⟨ez, ez'⟩ : (q : ℤ) = m * P ∧ (q' : ℤ) = m' * P := by simp [e, e']
  have m0 : (0 : ℝ) < m := by simpa using Nat.pos_of_mul_pos_right (e ▸ h)
  have T0 : 0 < m' - m * gm := by nlinarith [gm_neg, m'.cast_nonneg (α := ℝ)]
  have per : Periodic k (m' - m * gm) := fun s => by
    --> s : ℝ  ⊢ k (s + (↑m' - ↑m * gm)) = k s
    simpa [add_assoc, sub_eq_add_neg] using (K.move (n := 0) (j := 0) (a := m') (b := -m) (by rw [ez, ez']; ring) s).symm
  have cp := per.compact_of_continuous T0.ne' K.cd.continuous
  --> cp : IsCompact (range k)
  have inv : F^[P] ⁻¹' range k = range k := by
    refine Eq.trans ?_ ((F_injective.iterate P).preimage_image _)
    --> ⊢ F^[P] ⁻¹' range k = F^[P] ⁻¹' F^[P] '' range k
    simp only [← range_comp', bez, add_assoc]
    --> ⊢ F^[P] ⁻¹' range k = F^[P] ⁻¹' range fun x => F^[0] (k (x + (↑(q.gcdA q') + ↑(q.gcdB q') * gm)))
    exact congrArg _ ((add_right_surjective _).range_comp k).symm
  have inv' := (fill_iter P).trans (congrArg _ inv)
  --> inv' : F^[P] ⁻¹' fill (range k) = fill (range k)
  refine ⟨⟨region_fill cp, P0, inv.ge, inv', fun n z a b => ?_, K.minimal⟩, ?_⟩
  --> n : ℕ;  z : ℝ × ℝ;  a : z ∈ fill (range k);  b : F^[n] z ∈ fill (range k)  ⊢ P ∣ n
  · obtain ⟨_, ⟨s, rfl⟩, t, ht⟩ := fill_meet cp (isPreconnected_range K.cd.continuous) P0 inv' a b
    --> s t : ℝ;  ht : k t = F^[n] (k s)
    obtain ⟨a, b, c, -⟩ := L _ _ _ ht.symm
    --> a b : ℤ;  c : ↑n = a * ↑q + b * ↑q'
    exact Int.ofNat_dvd.1 ⟨a * m + b * m', by rw [c, ez, ez']; /-> ⊢ a * (↑m * ↑P) + b * (↑m' * ↑P) = ↑P * (a * ↑m + b * ↑m') -/ ring⟩
  --> ⊢ |↑q' * (li k 0 1 - act q (k 0)) - ↑q * (li k 0 gm - act q' (k 0))| ≤ ↑P * volume.real (fill (range k))
  let E := Complex.equivRealProdCLM
  have dk (s) : deriv (E.symm ∘ k) s = E.symm (deriv k s) :=
    (E.symm.hasFDerivAt.comp_hasDerivAt s (K.cd.differentiable_one s).hasDerivAt).deriv
  have J : Jordan (E.symm ∘ k) _ := ⟨T0, E.symm.contDiff.comp K.cd, per.comp _, by simpa [dk] using K.ne, fun s t h1 h2 h3 => by
    --> s t : ℝ;  h1 : s < t;  h2 : t < s + (↑m' - ↑m * gm);  h3 : (⇑E.symm ∘ k) t = (⇑E.symm ∘ k) s  ⊢ False
    obtain ⟨a, b, c, rfl⟩ := L 0 _ _ (E.symm.injective h3).symm
    --> a b : ℤ;  c : ↑0 = a * ↑q + b * ↑q';  h1 : s < s + ↑a + ↑b * gm
    --> h2 : s + ↑a + ↑b * gm < s + (↑m' - ↑m * gm);  h3 : (⇑E.symm ∘ k) (s + ↑a + ↑b * gm) = (⇑E.symm ∘ k) s
    have c : a * m = -b * m' := mul_right_cancel₀ (b := (P : ℤ)) (by omega) (by push_cast [ez, ez'] at c; /-> c : 0 = a * (↑m * ↑P) + b * (↑m' * ↑P)  ⊢ a * ↑m * ↑P = -b * ↑m' * ↑P -/ linarith)
    obtain ⟨i, hi⟩ := (Nat.isCoprime_iff_coprime.2 cop).dvd_of_dvd_mul_right (Dvd.intro_left _ c)
    --> i : ℤ;  hi : -b = ↑m * i
    obtain rfl : a = m' * i := mul_right_cancel₀ (b := (m : ℤ)) (by simpa using m0.ne') (by rw [c, hi]; /-> ⊢ ↑m * i * ↑m' = ↑m' * i * ↑m -/ ring)
    obtain rfl := neg_eq_iff_eq_neg.1 hi
    --> hi : - -(↑m * i) = ↑m * i;  c✝ : ↑0 = ↑m' * i * ↑q + -(↑m * i) * ↑q'
    --> h1 : s < s + ↑(↑m' * i) + ↑(-(↑m * i)) * gm
    --> h2 : s + ↑(↑m' * i) + ↑(-(↑m * i)) * gm < s + (↑m' - ↑m * gm)
    --> h3 : (⇑E.symm ∘ k) (s + ↑(↑m' * i) + ↑(-(↑m * i)) * gm) = (⇑E.symm ∘ k) s
    --> c : ↑m' * i * ↑m = - -(↑m * i) * ↑m'
    push_cast at h1 h2
    --> h1 : s < s + ↑m' * ↑i + -(↑m * ↑i) * gm;  h2 : s + ↑m' * ↑i + -(↑m * ↑i) * gm < s + (↑m' - ↑m * gm)
    obtain h | h : (i : ℝ) ≤ 0 ∨ (1 : ℝ) ≤ i := by norm_cast; /-> ⊢ i ≤ 0 ∨ 1 ≤ i -/ omega
    all_goals nlinarith⟩
  --> J : Jordan (⇑E.symm ∘ k) (↑m' - ↑m * gm)
  have A := J.area (E.toHomeomorph.isCompact_preimage.2 (region_fill cp).1)
    (by rw [fill_pre, range_comp, E.image_symm_eq_preimage]; /-> ⊢ fill (⇑E ⁻¹' range k) ⊆ fill (⇑E.toHomeomorph ⁻¹' range k) -/ rfl)
  --> A : |∫ (s : ℝ) in 0..↑m' - ↑m * gm, (deriv (⇑E.symm ∘ k) s * (starRingEnd ℂ) ((⇑E.symm ∘ k) s)).im / 2| ≤ volume.real (⇑E.toHomeomorph ⁻¹' fill (range k))
  replace A : |li k 0 (0 + (m' - m * gm))| ≤ volume.real (fill (range k)) := by
    rw [← Complex.volume_preserving_equiv_real_prod.measureReal_preimage (region_fill cp).1.nullMeasurableSet]
    --> ⊢ |li k 0 (0 + (↑m' - ↑m * gm))| ≤ volume.real (⇑Complex.measurableEquivRealProd ⁻¹' fill (range k))
    refine le_trans (le_of_eq ?_) A
    --> ⊢ |li k 0 (0 + (↑m' - ↑m * gm))| = |∫ (s : ℝ) in 0..↑m' - ↑m * gm, (deriv (⇑E.symm ∘ k) s * (starRingEnd ℂ) ((⇑E.symm ∘ k) s)).im / 2|
    simp only [dk, zero_add, li]
    --> ⊢ |∫ (s : ℝ) in 0..↑m' - ↑m * gm, om (k s) (deriv k s) / 2| = |∫ (s : ℝ) in 0..↑m' - ↑m * gm, (E.symm (deriv k s) * (starRingEnd ℂ) ((⇑E.symm ∘ k) s)).im / 2|
    congr 2 with s
    --> s : ℝ  ⊢ om (k s) (deriv k s) / 2 = (E.symm (deriv k s) * (starRingEnd ℂ) ((⇑E.symm ∘ k) s)).im / 2
    simp [E, om]; /-> ⊢ (k s).1 * (deriv k s).2 - (k s).2 * (deriv k s).1 = -((deriv k s).1 * (k s).2) + (deriv k s).2 * (k s).1 -/ ring
  have B : li k _ _ = _ • li k _ _ := Periodic.intervalIntegral_add_zsmul_eq
    (fun s => by simp only [← deriv_comp_add_const, per _]) P (q * gm) (li_int K.cd) (T := m' - m * gm)
  --> B : li k (↑q * gm) (↑q * gm + ↑P • (↑m' - ↑m * gm)) = ↑P • li k (↑q * gm) (↑q * gm + (↑m' - ↑m * gm))
  have C := li_step (n := 0) K.cd (fun s => (per s).symm) 0 (q * gm)
  --> C : li k 0 (0 + (↑m' - ↑m * gm)) - act 0 (k 0) = li k (↑q * gm) (↑q * gm + (↑m' - ↑m * gm)) - act 0 (k (↑q * gm))
  simp only [act, Finset.sum_range_zero, sub_zero] at C
  --> C : li k 0 (0 + (↑m' - ↑m * gm)) = li k (↑q * gm) (↑q * gm + (↑m' - ↑m * gm))
  rw [← C, show q * gm + (P : ℤ) • (m' - m * gm) = q' * 1 by simp [e, e']; ring] at B
  --> B : li k (↑q * gm) (↑q' * 1) = ↑P • li k 0 (0 + (↑m' - ↑m * gm))
  rw [← li_mul K.cd K.hA, ← li_mul K.cd K.hB, ← li_add K.cd 0 (q * gm), B, mul_comm q]
  --> ⊢ |li k 0 (↑q * gm) + ↑P • li k 0 (0 + (↑m' - ↑m * gm)) - act (q' * q) (k 0) - (li k 0 (↑q * gm) - act (q' * q) (k 0))| ≤ ↑P * volume.real (fill (range k))
  grw [← A]
  --> ⊢ … ≤ ↑P * |li k 0 (0 + (↑m' - ↑m * gm))|
  simp
end Curve

theorem Near.diag {Φ A c w t ε} (h : Near Φ A c w t ε) : Φ.θ₁₁ ≤ 1 ∧ Φ.θ₂₂ ≤ 1 := by
  obtain ⟨e₁, e₂, r₁, r₂, p1, p2, -, -, s1, s2, h⟩ := h
  --> e₁ e₂ r₁ r₂ : ℝ;  p1 : 0 < e₁;  p2 : 0 < e₂;  s1 : r₁ + Φ.θ₁₁ * e₁ + Φ.θ₁₂ * e₂ < e₁
  --> s2 : r₂ + Φ.θ₂₁ * e₁ + Φ.θ₂₂ * e₂ < e₂
  --> h : ∀ z ∈ bidisc c 1.25 0.23, ‖(A (Φ.f z) - Φ.f (z.1 + ↑w + ↑t * z.2, z.2)).1‖ ≤ r₁ ∧ ‖(A (Φ.f z) - Φ.f (z.1 + ↑w + ↑t * z.2, z.2)).2‖ ≤ r₂
  obtain ⟨_, _, _, _⟩ := Φ.nn
  --> left✝² : 0 ≤ Φ.θ₁₁;  left✝¹ : 0 ≤ Φ.θ₁₂;  left✝ : 0 ≤ Φ.θ₂₁;  right✝ : 0 ≤ Φ.θ₂₂
  obtain ⟨n1, n2⟩ := (h (c, 0) (by norm_num [bidisc])).imp (norm_nonneg _).trans (norm_nonneg _).trans
  --> n1 : 0 ≤ r₁;  n2 : 0 ≤ r₂
  constructor <;> nlinarith

theorem Cert.claim {N O} (C : Cert N O) (hO : ∀ z ∈ O, z ∉ fill Oᶜ) : Claim (C.q.gcd C.q') N O C.area := by
  obtain ⟨k, m, K, inj, hm, e⟩ := C.curve
  --> k : ℝ → R2;  m : ℂ → C2;  K : Curve C.q C.q' k;  inj : InjOn k (Icc (-0.81) 0.81);  hm : Arc m
  --> e : ∀ s ∈ Icc (-0.81) 0.81, cx (k s) = C.φ.f (C.Φ.f (m ↑s))
  have miss {j t} (h : Dom C.q C.q' j t) : F^[j] (k t) ∉ O ∧ (0 < j → F^[j] (k t) ∉ N) := by
    obtain ⟨h, hj⟩ := h
    --> h : t ∈ Icc (-0.81) 0.81;  hj : j < if t ≤ -0.19 then C.q else C.q'
    have key {n a b W w} (T : Tower C.φ C.Φ N O n a b W w) hj ht :=
      T.miss _ (hm.mem (s := t) ht).2.2 j hj (F^[j] (k t)) (by rw [(hm.mem ht).1, cx_F, e t h])
    --> key : ∀ {n : ℕ} {a b W w : ℝ}, Tower C.φ C.Φ N O n a b W w → j < n → |t| ≤ 0.81 ∧ a + 3e-2 ≤ t ∧ t + 3e-2 ≤ b → F^[j] (k t) ∉ O ∧ (0 < j → F^[j] (k t) ∉ N)
    split_ifs at hj
    --> h✝ : t ≤ -0.19;  hj : j < C.q
    exacts [key C.towerA hj (by lin), key C.towerB hj (by lin)]
  have cov := cover C.towerA.pos C.towerB.pos
  --> cov : ∀ (n : ℕ) (s : ℝ), ∃ j a b, ↑n = ↑j + a * ↑C.q + b * ↑C.q' ∧ Dom C.q C.q' j (s + ↑a + ↑b * gm)
  have M (s) (hs : s ∈ Icc (-0.8) 0.8) := hm.mem (s := s) (a := -1) (b := 1) (by lin)
  --> M : ∀ s ∈ Icc (-0.8) 0.8, cx (reL (m ↑s)) = m ↑s ∧ ‖reL (m ↑s) - (s, 0)‖ ≤ 3e-2 ∧ reL (m ↑s) ∈ rbox (-1) 1
  obtain ⟨u, hu, y, hN, hy⟩ := C.meets (fun s => reL (m s)) (fun s hs => ContinuousAt.continuousWithinAt <| by
    --> s : ℝ;  hs : s ∈ Icc (-0.8) 0.8  ⊢ ContinuousAt (fun s => reL (m ↑s)) s
    have := (hm s (by lin)).1.1.continuousAt; fun_prop) fun s hs => (M s hs).2.1
  --> u : ℝ;  hu : u ∈ Icc (-0.8) 0.8;  y : R2;  hN : y ∈ N;  hy : C.φ.f (C.Φ.f (cx (reL (m ↑u)))) = cx y
  obtain rfl : k u = y := cx_inj (by rw [← hy, (M u hu).1, e u (by lin)])
  obtain ⟨I, A⟩ := K.island C.towerA.pos fun n s t h => by
    --> n : ℕ;  s t : ℝ;  h : F^[n] (k s) = k t  ⊢ ∃ a b, ↑n = a * ↑C.q + b * ↑C.q' ∧ t = s + ↑a + ↑b * gm
    obtain ⟨j, a, b, c, d⟩ := cov n (s - t + u)
    --> j : ℕ;  a b : ℤ;  c : ↑n = ↑j + a * ↑C.q + b * ↑C.q';  d : Dom C.q C.q' j (s - t + u + ↑a + ↑b * gm)
    replace h := K.move c _ ▸ K.rigid h u
    --> h : F^[j] (k (s - t + u + ↑a + ↑b * gm)) = k u
    obtain rfl := Nat.eq_zero_of_not_pos fun p => (miss d).2 p (h ▸ hN)
    --> c : ↑n = ↑0 + a * ↑C.q + b * ↑C.q';  d : Dom C.q C.q' 0 (s - t + u + ↑a + ↑b * gm)
    --> h : F^[0] (k (s - t + u + ↑a + ↑b * gm)) = k u
    exact ⟨a, b, by simpa using c, by linarith [inj d.1 (by lin) h]⟩
  --> I : Island (C.q.gcd C.q') (range k) (fill (range k))
  --> A : |↑C.q' * (li k 0 1 - act C.q (k 0)) - ↑C.q * (li k 0 gm - act C.q' (k 0))| ≤ ↑(C.q.gcd C.q') * volume.real (fill (range k))
  refine ⟨_, _, I, ⟨_, ⟨u, rfl⟩, hN⟩, fun n z hz h => hO z hz (fill_le (.trans ?_ subset_fill) ((fill_iter n).le h)), le_trans ?_ A⟩
  --> n : ℕ;  z : ℝ × ℝ;  hz : z ∈ O;  h : F^[n] z ∈ fill (range k)  ⊢ F^[n] ⁻¹' range k ⊆ Oᶜ
  · rintro z ⟨s, hs⟩
    --> hz : z✝ ∈ O;  h : F^[n] z✝ ∈ fill (range k);  z : R2;  s : ℝ;  hs : k s = F^[n] z  ⊢ z ∈ Oᶜ
    obtain ⟨l, hl⟩ := Nat.exists_eq_add_of_le (Nat.le_mul_of_pos_left n C.towerA.pos)
    --> l : ℕ;  hl : C.q * n = n + l
    obtain rfl : F^[l] (k (s - n)) = z := F_injective.iterate n (by simp [← iterate_add_apply, ← hl, shift_mul K.hA, hs])
    --> ⊢ F^[l] (k (s - ↑n)) ∈ Oᶜ
    obtain ⟨j, a, b, c, d⟩ := cov l (s - n)
    --> j : ℕ;  a b : ℤ;  c : ↑l = ↑j + a * ↑C.q + b * ↑C.q';  d : Dom C.q C.q' j (s - ↑n + ↑a + ↑b * gm)
    exact K.move c _ ▸ (miss d).1
  --> ⊢ C.area ≤ |↑C.q' * (li k 0 1 - act C.q (k 0)) - ↑C.q * (li k 0 gm - act C.q' (k 0))|
  have := gm_gt; have := gm_lt
  --> this✝ : -0.6180339887499 < gm;  this : gm < -0.61803398874989
  have a := C.towerA.action hm C.A.diag K.cd K.hA e (by norm_num)
  --> a : |li k 0 1 - act C.q (k 0) + C.WA| ≤ |C.φ.d| * (2.5 * (2 + C.Φ.θ₁₂ + C.Φ.θ₂₁)) + C.wA
  have b := C.towerB.action hm C.A.diag K.cd K.hB e (by lin)
  --> b : |li k 0 gm - act C.q' (k 0) + C.WB| ≤ |C.φ.d| * (2.5 * (2 + C.Φ.θ₁₂ + C.Φ.θ₂₁)) + C.wB
  generalize li k 0 1 - _ = x, li k 0 gm - _ = y at a b ⊢
  --> x y : ℝ;  a : |x + C.WA| ≤ |C.φ.d| * (2.5 * (2 + C.Φ.θ₁₂ + C.Φ.θ₂₁)) + C.wA
  --> b : |y + C.WB| ≤ |C.φ.d| * (2.5 * (2 + C.Φ.θ₁₂ + C.Φ.θ₂₁)) + C.wB  ⊢ C.area ≤ |↑C.q' * x - ↑C.q * y|
  rw [Cert.area, show C.q' * C.WA - C.q * C.WB = C.q' * (x + C.WA) - C.q * (y + C.WB) - (C.q' * x - C.q * y) by ring]
  --> ⊢ |↑C.q' * (x + C.WA) - ↑C.q * (y + C.WB) - (↑C.q' * x - ↑C.q * y)| - ↑C.q' * C.wA - ↑C.q * C.wB - (↑C.q + ↑C.q') * |C.φ.d| * (2.5 * (2 + C.Φ.θ₁₂ + C.Φ.θ₂₁)) ≤ |↑C.q' * x - ↑C.q * y|
  grw [abs_sub (_ - _), abs_sub (_ * (x + _)), abs_mul, abs_mul, a, b]
  --> ⊢ |↑C.q'| * (|C.φ.d| * (2.5 * (2 + C.Φ.θ₁₂ + C.Φ.θ₂₁)) + C.wA) + |↑C.q| * (|C.φ.d| * (2.5 * (2 + C.Φ.θ₁₂ + C.Φ.θ₂₁)) + C.wB) + |↑C.q' * x - ↑C.q * y| - ↑C.q' * C.wA - ↑C.q * C.wB - … ≤ |↑C.q' * x - ↑C.q * y|
  simp only [Nat.abs_cast]
  --> ⊢ ↑C.q' * … + ↑C.q * … + |↑C.q' * x - ↑C.q * y| - ↑C.q' * C.wA - ↑C.q * C.wB - … ≤ |↑C.q' * x - ↑C.q * y|
  linarith

end Hn.L

end

section -- L.Final




set_option maxHeartbeats 400000

/-! The final check makes a certificate from five records. -/

namespace Hn.L
open Numerics Finset
noncomputable section

variable {g : ℕ → ℕ → ℕ → ℝ} {M slot : ℕ → ℕ} {W : ℕ → ℝ} {i e hub : ℕ}

theorem major_eq {c x y w a b} : Z.major g c x y w a b = maj (reg 3 fun _ => 9) (Z.bend g c) x y w a b := by simp [Z.major, maj, sum_reg]

theorem bidisc_in {a b z} (h : z ∈ bidisc 0 a b) : In a b z := by simpa [bidisc, In] using h

def bent (g : ℕ → ℕ → ℕ → ℝ) (z : C2) : C2 := (z.1 + ev (reg 3 fun _ => 9) (Z.bend g 0) z, z.2 + ev (reg 3 fun _ => 9) (Z.bend g 1) z)

theorem rd_bent (z) : RD (bent g) z :=
  have h {s c} : RD (ev s c) z := ⟨ev_diff z, by simp [ev, mon]⟩
  (RD.fst0.add h).pair (RD.snd0.add h)

def normal (h : Z.major g 0 0.53 0.03 1 0 0 ≤ 0.47 ∧ Z.major g 1 0.53 0.03 1 0 0 ≤ 0.97) : Normal := by
  refine ⟨bent g, Z.theta g 0 0, Z.theta g 0 1, Z.theta g 1 0, Z.theta g 1 1, rd_bent, by unfold Z.theta Z.major; and_intros <;> positivity,
    fun z a w b => ?_, fun z a => ?_⟩
  --> z : C2;  a : z ∈ bidisc 0 1.6 0.23;  w : C2;  b : w ∈ bidisc 0 1.6 0.23
  --> ⊢ ‖(bent g z - bent g w - (z - w)).1‖ ≤ Z.theta g 0 0 * ‖(z - w).1‖ + Z.theta g 0 1 * ‖(z - w).2‖ ∧ ‖(bent g z - bent g w - (z - w)).2‖ ≤ Z.theta g 1 0 * ‖(z - w).1‖ + Z.theta g 1 1 * ‖(z - w).2‖
  · have k (c) := lip_grad ev_diff (ev_grad (s := reg 3 fun _ => 9) (c := Z.bend g c) (by norm_num) (by norm_num)) (bidisc_in b) (bidisc_in a) ⟨le_rfl, le_rfl⟩
    --> k : ∀ (c : ℕ), ‖ev (reg 3 fun x => 9) (Z.bend g c) z - ev (reg 3 fun x => 9) (Z.bend g c) w‖ ≤ ‖(z - w).1‖ * (maj (reg 3 fun x => 9) (Z.bend g c) 1.6 0.23 0 1 0 / 1.6) + ‖(z - w).2‖ * (maj (reg 3 fun x => 9) (Z.bend g c) 1.6 0.23 0 0 1 / 0.23)
    refine ⟨nle (k 0) ?_ (le_of_eq ?_), nle (k 1) ?_ (le_of_eq ?_)⟩ <;> simp [bent, Z.theta, major_eq] <;> ring
  --> z : C2;  a : z ∈ bidisc 0 0.53 3e-2  ⊢ ‖bent g z‖ ≤ 1
  replace a := bidisc_in a
  --> a : In 0.53 3e-2 z
  simp only [major_eq, Nat.cast_zero, Nat.cast_one] at h
  --> h : maj (reg 3 fun x => 9) (Z.bend g 0) 0.53 3e-2 1 0 0 ≤ 0.47 ∧ maj (reg 3 fun x => 9) (Z.bend g 1) 0.53 3e-2 1 0 0 ≤ 0.97
  exact norm_prod_le_iff.2 ⟨(norm_add_le_of_le a.1 ((ev_le a).trans h.1)).trans (by norm_num), (norm_add_le_of_le a.2 ((ev_le a).trans h.2)).trans (by norm_num)⟩

theorem rbox_bidisc {x : R2} {a b c r} (h : x ∈ rbox a b) (k : a = c - r ∧ b = c + r) : cx x ∈ bidisc c r 0.03 := by
  simp only [bidisc, rbox, cx, Set.mem_ofPred_eq, ← Complex.ofReal_sub, Complex.norm_real] at h ⊢
  --> h : a ≤ x.1 ∧ x.1 ≤ b ∧ |x.2| ≤ 3e-2  ⊢ ‖x.1 - c‖ ≤ r ∧ ‖x.2‖ ≤ 3e-2
  lin

theorem crossing {Y : C2 → C2} {p dp e : ℝ} {m : ℝ → R2} (rd : ∀ z, RD Y z) (he : e < 0.86 * |dp|)
    (h : ∀ z ∈ bidisc 0.31 0.53 0.03, ‖(Y z).2 - p - dp * ((z.1 - (0.31 : ℝ)) / (0.53 : ℝ))‖ ≤ e)
    (hc : ContinuousOn m (.Icc (-0.8) 0.8)) (hm : ∀ s ∈ Set.Icc (-0.8) 0.8, ‖m s - (s, 0)‖ ≤ 0.03) :
    ∃ s ∈ Set.Icc (-0.8) 0.8, cx (m s) ∈ bidisc 0.31 0.53 0.03 ∧ ∃ x, Y (cx (m s)) = cx (x, p) := by
  let K (s) := reL (Y (cxL (m s)))
  have hK (s) : cx (K s) = Y (cx (m s)) := cx_re (z := Y (cx _)) (by simpa using (rd (cx _)).2)
  have sub : Set.Icc (-0.19 : ℝ) 0.8 ⊆ .Icc (-0.8) 0.8 := by gcongr; /-> ⊢ 0.19 ≤ 0.8 -/ norm_num
  simp only [norm_prod_le_iff] at hm
  --> hm : ∀ s ∈ Set.Icc (-0.8) 0.8, ‖(m s - (s, 0)).1‖ ≤ 3e-2 ∧ ‖(m s - (s, 0)).2‖ ≤ 3e-2
  have mem (s) (hs : s ∈ Set.Icc (-0.19) 0.8) : cx (m s) ∈ bidisc 0.31 0.53 0.03 :=
    rbox_bidisc (by have := hm s (sub hs); unfold rbox; lin) ⟨rfl, rfl⟩
  have d0 : 0 < |dp| := by linarith [(norm_nonneg _).trans (h _ (mem 0 (by norm_num)))]
  have key (s) (hs : s ∈ Set.Icc (-0.19) 0.8) : |((K s).2 - p) / dp - ((m s).1 - 0.31) * 100 / 53| ≤ 0.86 := by
    rw [div_sub' (abs_pos.1 d0), abs_div, div_le_iff₀ d0, ← Real.norm_eq_abs, ← Complex.norm_real]
    --> ⊢ ‖↑((K s).2 - p - dp * (((m s).1 - 0.31) * 100 / 53))‖ ≤ 0.86 * |dp|
    exact nle (h _ (mem s hs)) (by rw [← hK]; norm_num [cx]; left; /-> ⊢ (↑(m s).1 - 31 / 100) * 100 / 53 = (↑(m s).1 - 31 / 100) / (53 / 100) -/ ring)
  have : Continuous Y := Differentiable.continuous fun z => (rd z).1
  obtain ⟨s, hs, e⟩ := intermediate_value_Icc (by norm_num) (Continuous.comp_continuousOn (g := fun x => ((reL (Y (cxL x))).2 - p) / dp) (by fun_prop) (hc.mono sub))
    (show 0 ∈ Set.Icc (((K _).2 - p) / dp) (((K _).2 - p) / dp) by
      have k (s hs) := And.intro (key s hs) (hm s (sub hs))
      --> k : ∀ s ∈ Set.Icc (-0.19) 0.8, |((K s).2 - p) / dp - ((m s).1 - 0.31) * 100 / 53| ≤ 0.86 ∧ ‖(m s - (s, 0)).1‖ ≤ 3e-2 ∧ ‖(m s - (s, 0)).2‖ ≤ 3e-2
      have := k (-0.19) (by norm_num); have := k 0.8 (by norm_num); /-> this✝ : |((K (-0.19)).2 - p) / dp - ((m (-0.19)).1 - 0.31) * 100 / 53| ≤ 0.86 ∧ ‖(m (-0.19) - (-0.19, 0)).1‖ ≤ 3e-2 ∧ ‖(m (-0.19) - (-0.19, 0)).2‖ ≤ 3e-2;  this : |((K 0.8).2 - p) / dp - ((m 0.8).1 - 0.31) * 100 / 53| ≤ 0.86 ∧ ‖(m 0.8 - (0.8, 0)).1‖ ≤ 3e-2 ∧ ‖(m 0.8 - (0.8, 0)).2‖ ≤ 3e-2 -/ lin)
  --> he : e✝ < 0.86 * |dp|
  --> h : ∀ z ∈ bidisc 0.31 0.53 3e-2, ‖(Y z).2 - ↑p - ↑dp * ((z.1 - ↑0.31) / ↑0.53)‖ ≤ e✝;  s : ℝ
  --> hs : s ∈ Set.Icc (-0.19) 0.8;  e : ((fun x => ((reL (Y (cxL x))).2 - p) / dp) ∘ m) s = 0
  exact ⟨s, sub hs, mem s hs, (K s).1, (hK s).symm.trans (congrArg cx (Prod.ext rfl (by simpa [abs_pos.1 d0, sub_eq_zero] using e)))⟩

theorem pos_ite {c : Prop} {_ : Decidable c} {x y : ℝ} (h : 0 < y) (e : (if c then x else 0) = y) : c ∧ x = y := by grind

theorem det_ne (h : Z.det g ≠ 0) : g 0 1 0 * g 1 0 1 - g 0 0 1 * g 1 1 0 ≠ 0 := h

def frame (M : ℕ → ℕ) (hub : ℕ) (h : Z.det g ≠ 0) : Chart := (chart M hub).comp (.linear (g 0 1 0) (g 0 0 1) (g 1 1 0) (g 1 0 1) (det_ne h))

theorem phi_tm {n mid r rz z} (w tau : ℝ) (j : ℕ) (hn : 4 < n) (r0 : 0 < r ∧ 0 < rz) (h : z ∈ bidisc mid r rz) :
    letI u := ((z.1 - mid) / r, z.2 / rz); letI y := bent g (z.1 + j * w + j * tau * z.2, z.2)
    In 1 1 u ∧ TM n u (Z.phi g n mid r rz w tau j 0) y.1 ∧ TM n u (Z.phi g n mid r rz w tau j 1) y.2 := by
  have hu : In 1 1 ((z.1 - mid) / r, z.2 / rz) := .div (z := (_, _)) r0.1 r0.2 (by simpa)
  have a : TM n ((z.1 - mid) / r, z.2 / rz) (Z.arg mid r rz w tau j 0) (z.1 + j * w + j * tau * z.2) :=
    (TM.affine hn (mid + j * w) r (j * tau * rz)).cast (by simp [mul_assoc, mul_div_cancel₀, r0.1.ne', r0.2.ne']; /-> ⊢ z.1 + ↑j * ↑w = ↑mid + ↑j * ↑w + (z.1 - ↑mid) -/ ring)
  have b : TM n ((z.1 - mid) / r, z.2 / rz) (Z.arg mid r rz w tau j 1) z.2 := (TM.affine hn 0 0 rz).cast (by simp [mul_div_cancel₀, r0.2.ne'])
  have k (c) := a.horner hu (s := 5) (co := Z.bend g c) (last := 2) (fun _ => 9) hn b (attempt.arg_pow.eq_def _ _ (Z.arg_tail n mid r rz w tau) j)
    (attempt.arg_row.eq_def (Z.bend g) n (Z.arg mid r rz w tau) (Z.arg_tail n mid r rz w tau) j c)
  --> k : ∀ (c : ℕ), TM n ((z.1 - ↑mid) / ↑r, z.2 / ↑rz) (attempt.arg_row (Z.bend g) n (Z.arg mid r rz w tau) (Z.arg_tail n mid r rz w tau) j c 2) (ev (reg (2 + 1) fun x => 9) (Z.bend g c) (z.1 + ↑j * ↑w + ↑j * ↑tau * z.2, z.2))
  exact ⟨hu, a.add (k 0), b.add (k 1)⟩

theorem Machine.approx {st p G S z} (X : Machine st M W) (v : V.valid M p e = 1) (hf : 1 < M (p + 1)) (H : Holds M p G S) (hz : Core M p z) :
    letI d := rowdeg (M (p + 1)) 0; letI Q c := ev (reg (d / 2 + 1) (d + 1 - 2 * ·)) (Z.co M p c) z
    ‖(G z).1 - Q 0‖ ≤ Z.slack M p d 0 ∧ ‖(G z).2 - Q 1‖ ≤ Z.slack M p d 1 ∧ ‖S z‖ ≤ lval M⟪p, 17⟫ + Z.weigh M p d 2 1 0 0 := by
  obtain ⟨P, H⟩ := H
  --> P : ℕ → C2 → ℂ
  --> H : Model G S (poly M p) (lval (V.rad M p 0)) (lval (V.rad M p 1)) (fun k => lval (M (V.post M p + k))) P
  obtain ⟨w, a, b, c, d⟩ := H.back z hz
  --> w : C2;  a : In (lval (V.rad M p 0)) (lval (V.rad M p 1)) w
  --> b : In (lval (M (V.post M p + 15)) * lval (V.rad M p 0)) (lval (M (V.post M p + 16)) * lval (V.rad M p 1)) (w - z)
  --> c : G z = (P 0 w, P 1 w);  d : ‖S z - P 2 w‖ ≤ lval (M (V.post M p + 17))
  replace hz : In (lval (V.rad M p 0)) (lval (V.rad M p 1)) z := by refine hz.mono ?_ ?_ <;> norm_num [lval_pos]
  have := (X.fmt (X.valid v).1 hf).bounds
  --> this : fout (M (p + 1)) ≤ 24 ∧ 0 < frows (M (p + 1)) ∧ 2 * frows (M (p + 1)) ≤ fout (M (p + 1)) + 1 ∧ 2 ≤ rowdeg (M (p + 1)) 0 ∧ rowdeg (M (p + 1)) 0 ≤ fdeg (M (p + 1)) ∧ fdeg (M (p + 1)) ≤ 24
  generalize hn : rowdeg (M (p + 1)) 0 = n
  --> n : ℕ;  hn : rowdeg (M (p + 1)) 0 = n
  --> ⊢ ‖(G z).1 - (fun c => ev (reg (n / 2 + 1) fun x => n + 1 - 2 * x) (Z.co M p c) z) 0‖ ≤ Z.slack M p n 0 ∧ ‖(G z).2 - (fun c => ev (reg (n / 2 + 1) fun x => n + 1 - 2 * x) (Z.co M p c) z) 1‖ ≤ Z.slack M p n 1 ∧ ‖S z‖ ≤ lval (M (V.post M p + 17)) + Z.weigh M p n 2 1 0 0
  have k (c hc) := X.poly (s := reg (n / 2 + 1) (n + 1 - 2 * ·)) (z := w) (c := c) v hc (by simp [Supp]; /-> c : ℕ;  hc : c < 3  ⊢ ∀ (a b : ℕ), (M (p + 1) ≤ 1 ∧ (b = 0 ∧ a ≤ 1 + 2 * M (p + 1) ∨ a + b = 1) ∨ 1 < M (p + 1) ∧ a + 2 * b ≤ rowdeg (M (p + 1)) 0 → b ≤ n / 2 ∧ a < n + 1 - 2 * b) ∧ (b ≤ n / 2 → a < n + 1 - 2 * b → a + 2 * b < 25) -/ omega)
  --> k : ∀ c < 3, poly M p c w = ev (reg (n / 2 + 1) fun x => n + 1 - 2 * x) (Z.co M p c) w
  replace k := fun c hc => k c hc ▸ H.near c hc w a
  --> k : ∀ c < 3, ‖P c w - ev (reg (n / 2 + 1) fun x => n + 1 - 2 * x) (Z.co M p c) w‖ ≤ lval (M (V.post M p + c))
  have e (c e x y) : Z.weigh M p n c e x y = lval M⟪p, c⟫ + maj (reg (n / 2 + 1) (n + 1 - 2 * ·)) (Z.co M p c) (lval (V.rad M p 0)) (lval (V.rad M p 1)) e x y := by
    simp only [Z.weigh, maj, sum_reg]
  simp only [Z.slack, e, c]
  refine ⟨?_, ?_, nle (norm_add_le_of_le d (norm_add_le_of_le (k 2 (by simp)) (ev_le a))) (by ring) le_rfl⟩ <;>
    exact (norm_sub_le_norm_sub_add_norm_sub ..).trans (add_le_add (k _ (by simp)) (ev_lip lval_pos lval_pos hz a b))

theorem Machine.check {k tgt time job mid r rz w tau} (X : Machine (status i) M W) (hd : Z.det g ≠ 0) (hs) (v : V.valid M (slot k) e = 1)
    (pos : 0 < Z.check M i slot g hub k tgt time job mid r rz w tau) (r0 : 0 < r ∧ 0 < rz := by norm_num) :
    letI res := Z.check M i slot g hub k tgt time job mid r rz w tau; letI φ := frame M hub hd
    (job = 0 ∧ tgt = hub ∧ r = 1.25 ∧ rz = 0.23 → Near (@normal g hs) (φ.map time) mid w tau res) ∧
    (∀ a b, job = 2 ∧ tgt = hub ∧ rz = 0.03 ∧ 0 < time ∧ a = mid - r ∧ b = mid + r →
      Tower φ (normal hs) (markN i) (markO i) time a b ((W (slot k) - 72 / 125 * time) / 2) res) ∧
    (job = 4 ∧ tgt = 0 ∧ time = 0 ∧ mid = 0.31 ∧ r = 0.53 ∧ rz = 0.03 → ∀ m : ℝ → R2, ContinuousOn m (.Icc (-0.8) 0.8) →
      (∀ s ∈ Set.Icc (-0.8) 0.8, ‖m s - (s, 0)‖ ≤ 0.03) → ∃ s ∈ Set.Icc (-0.8) 0.8, ∃ y ∈ markN i, φ.f (bent g (cx (m s))) = cx y) := by
  generalize h : Z.check M i slot g hub k tgt time job mid r rz w tau = res at pos
  --> res : ℝ;  h : Z.check M i slot g hub k tgt time job mid r rz w tau = res;  pos : 0 < res
  --> ⊢ (… → Near (normal hs) ((frame M hub hd).map time) mid w tau res) ∧ (∀ (a b : ℝ), … → Tower (frame M hub hd) (normal hs) (markN i) (markO i) time a b … res) ∧ …
  obtain ⟨⟨hf, s0, s1, s2, s3, s4, ht, hq, fl⟩, h1⟩ := pos_ite pos h
  --> h1 : Z.test M i g (slot k) (rowdeg (M (slot k + 1)) 0) (4 * fc_order k + 8) (M (V.post M (slot k) + 18)) job mid r rz w tau = res
  --> hf : 1 < M (slot k + 1);  s0 : hub < M (V.post M (slot k) + 18)
  --> s1 : M (M (V.post M (slot k) + 18)) = hub;  s2 : M (M (V.post M (slot k) + 18) + 4) = 0
  --> s3 : M (M (V.post M (slot k) + 18) + 8) = 0;  s4 : M (M (V.post M (slot k) + 18) + 10) = 0
  --> ht : M (V.post M (slot k) + 19) = tgt;  hq : M (V.post M (slot k) + 20) = time
  --> fl : job ≠ 2 ∨ M (V.post M (slot k) + 23) ≤ 1 ∧ M (V.post M (slot k) + 24) = 0
  obtain ⟨sz, E⟩ := pos_ite pos h1
  --> sz : Z.size M g (4 * fc_order k + 8) (M (V.post M (slot k) + 18)) mid r rz w tau 0 ≤ 0.98 * lval (V.rad M (slot k) 0) ∧ Z.size M g (4 * fc_order k + 8) (M (V.post M (slot k) + 18)) mid r rz w tau 1 ≤ 0.98 * lval (V.rad M (slot k) 1)
  clear h h1
  obtain ⟨H, flags⟩ := X.record v
  --> H : Holds M (slot k) ((chart M (M (V.post M (slot k) + 18))).move (chart M (M (V.post M (slot k) + 19))) (M (V.post M (slot k) + 20))) fun z => (chart M (M (V.post M (slot k) + 18))).cost (chart M (M (V.post M (slot k) + 19))) (M (V.post M (slot k) + 20)) z - ↑(W (slot k))
  --> flags : ∀ (z : C2), Core M (slot k) z → ∀ (j : ℕ), (j = 0 → status i (F^[j] ((chart M (M (V.post M (slot k) + 18))).f z)) ≤ M (V.post M (slot k) + 23)) ∧ (0 < j → j < M (V.post M (slot k) + 20) → status i (F^[j] ((chart M (M (V.post M (slot k) + 18))).f z)) ≤ M (V.post M (slot k) + 24)) ∧ (j = M (V.post M (slot k) + 21) → status i (F^[j] ((chart M (M (V.post M (slot k) + 18))).f z)) ≤ M (V.post M (slot k) + 22))
  simp only [ht, hq] at H flags
  --> H : Holds M (slot k) (… (chart M tgt) time) fun z => … (chart M tgt) time z - ↑(W (slot k))
  --> flags : ∀ (z : C2), Core M (slot k) z → ∀ (j : ℕ), … ∧ (0 < j → j < time → …) ∧ …
  have hn : 4 < 4 * fc_order k + 8 := by omega
  generalize slot k = p, 4 * fc_order k + 8 = n at *
  --> p n : ℕ;  v : V.valid M p e = 1;  hf : 1 < M (p + 1);  s0 : hub < M (V.post M p + 18)
  --> s1 : M (M (V.post M p + 18)) = hub;  s2 : M (M (V.post M p + 18) + 4) = 0
  --> s3 : M (M (V.post M p + 18) + 8) = 0;  s4 : M (M (V.post M p + 18) + 10) = 0
  --> ht : M (V.post M p + 19) = tgt;  hq : M (V.post M p + 20) = time
  --> fl : job ≠ 2 ∨ M (V.post M p + 23) ≤ 1 ∧ M (V.post M p + 24) = 0
  --> sz : Z.size M g n (M (V.post M p + 18)) mid r rz w tau 0 ≤ 0.98 * lval (V.rad M p 0) ∧ Z.size M g n (M (V.post M p + 18)) mid r rz w tau 1 ≤ 0.98 * lval (V.rad M p 1)
  --> H : Holds M p ((chart M (M (V.post M p + 18))).move (chart M tgt) time) fun z => (chart M (M (V.post M p + 18))).cost (chart M tgt) time z - ↑(W p)
  --> flags : ∀ (z : C2), Core M p z → ∀ (j : ℕ), (j = 0 → status i (F^[j] ((chart M (M (V.post M p + 18))).f z)) ≤ M (V.post M p + 23)) ∧ (0 < j → j < time → status i (F^[j] ((chart M (M (V.post M p + 18))).f z)) ≤ M (V.post M p + 24)) ∧ (j = M (V.post M p + 21) → status i (F^[j] ((chart M (M (V.post M p + 18))).f z)) ≤ M (V.post M p + 22))
  --> hn : 4 < n
  --> ⊢ … ∧ (∀ (a b : ℝ), … → Tower (frame M hub hd) (normal hs) (markN i) (markO i) time a b ((W p - 72 / 125 * ↑time) / 2) res) ∧ …
  generalize M⟪p, 18⟫ = src at *
  --> src : ℕ;  s0 : hub < src;  s1 : M src = hub;  s2 : M (src + 4) = 0;  s3 : M (src + 8) = 0
  --> s4 : M (src + 10) = 0
  --> sz : Z.size M g n src mid r rz w tau 0 ≤ 0.98 * lval (V.rad M p 0) ∧ Z.size M g n src mid r rz w tau 1 ≤ 0.98 * lval (V.rad M p 1)
  --> H : Holds M p ((chart M src).move (chart M tgt) time) fun z => (chart M src).cost (chart M tgt) time z - ↑(W p)
  --> flags : ∀ (z : C2), Core M p z → ∀ (j : ℕ), (j = 0 → status i (F^[j] ((chart M src).f z)) ≤ M (V.post M p + 23)) ∧ (0 < j → j < time → status i (F^[j] ((chart M src).f z)) ≤ M (V.post M p + 24)) ∧ (j = M (V.post M p + 21) → status i (F^[j] ((chart M src).f z)) ≤ M (V.post M p + 22))
  have hc := chart.eq_1 M src
  --> hc : chart M src = if M src < src then (chart M (M src)).comp (Chart.up (flt (M (src + 2))) (flt (M (src + 4))) (flt (M (src + 6))) (flt (M (src + 8))) (flt (M (src + 10)))) else Chart.root
  rw [s1, s2, s3, s4, flt_zero, if_pos s0] at hc
  --> hc : chart M src = (chart M hub).comp (Chart.up (flt (M (src + 2))) 0 (flt (M (src + 6))) 0 0)
  let y (z c) : ℂ := g c 1 0 * (bent g z).1 + g c 0 1 * (bent g z).2 - flt (M (src + (2 + 4 * c)))
  have hy (z) : (chart M src).f (y z 0, y z 1) = (frame M hub hd).f (bent g z) := by simp [hc, frame, y]
  have psi (z) (h : z ∈ bidisc mid r rz) (c) : TM n ((z.1 - mid) / r, z.2 / rz) (Z.psi M g n src mid r rz w tau 0 c) (y z c) :=
    have ⟨_, a, b⟩ := phi_tm (g := g) w tau 0 hn r0 h
    (((a.scale (g c 1 0)).add (b.scale (g c 0 1))).add (.affine hn (-flt (M (src + (2 + 4 * c)))) 0 0)).cast (by simp [y, sub_eq_add_neg])
  have hu (z h) := (phi_tm (g := g) (z := z) (mid := mid) w tau 0 hn r0 h).1
  --> hu : ∀ z ∈ bidisc mid r rz, In 1 1 ((z.1 - ↑mid) / ↑r, z.2 / ↑rz)
  have size (z h c) : _ ≤ Z.size M g n src mid r rz w tau c := (psi z h c).norm (hu z h)
  --> size : ∀ z ∈ bidisc mid r rz, ∀ (c : ℕ), ‖y z c‖ ≤ Z.size M g n src mid r rz w tau c
  have core (z h) : Core M p (y z 0, y z 1) := sz.imp (size z h 0).trans (size z h 1).trans
  have dist (z) (h : z ∈ bidisc mid r rz) (a b f : ℝ) (c) (s t : ℝ) (hc : c < 2) :
      letI Y := (frame M hub hd).move (chart M tgt) time (bent g z); letI Y' := bent g (z.1 + w + tau * z.2, z.2)
      ‖a * Y.1 + b * Y.2 + f * (if c = 0 then Y'.1 else Y'.2) + (s + t * ((z.1 - mid) / r))‖ ≤
        Z.dist M g p (rowdeg (M (p + 1)) 0) n src mid r rz w tau a b f c s t := by
    obtain ⟨A, B, -⟩ := X.approx v hf H (core z h)
    --> A : ‖((chart M src).move (chart M tgt) time (y z 0, y z 1)).1 - (fun c => ev (reg (rowdeg (M (p + 1)) 0 / 2 + 1) fun x => rowdeg (M (p + 1)) 0 + 1 - 2 * x) (Z.co M p c) (y z 0, y z 1)) 0‖ ≤ Z.slack M p (rowdeg (M (p + 1)) 0) 0
    --> B : ‖((chart M src).move (chart M tgt) time (y z 0, y z 1)).2 - (fun c => ev (reg (rowdeg (M (p + 1)) 0 / 2 + 1) fun x => rowdeg (M (p + 1)) 0 + 1 - 2 * x) (Z.co M p c) (y z 0, y z 1)) 1‖ ≤ Z.slack M p (rowdeg (M (p + 1)) 0) 1
    generalize rowdeg _ 0 = d at A B
    --> d : ℕ
    --> A : ‖… - (fun c => ev (reg (d / 2 + 1) fun x => d + 1 - 2 * x) (Z.co M p c) (y z 0, y z 1)) 0‖ ≤ Z.slack M p d 0
    --> B : ‖… - (fun c => ev (reg (d / 2 + 1) fun x => d + 1 - 2 * x) (Z.co M p c) (y z 0, y z 1)) 1‖ ≤ Z.slack M p d 1
    --> ⊢ … ≤ Z.dist M g p d n src mid r rz w tau a b f c s t
    have k (c) := (psi z h 0).horner (hu z h) (s := 36) (co := Z.co M p c) (last := d / 2) (d + 1 - 2 * ·) hn (psi z h 1)
      (attempt.psi_pow.eq_def _ _ (Z.psi_tail M g n src mid r rz w tau) 0)
      (attempt.psi_row.eq_def d n (Z.psi M g n src mid r rz w tau) (Z.co M p) (Z.psi_tail M g n src mid r rz w tau) 0 c)
    --> k : ∀ (c : ℕ), TM n ((z.1 - ↑mid) / ↑r, z.2 / ↑rz) (attempt.psi_row d n (Z.psi M g n src mid r rz w tau) (Z.co M p) (Z.psi_tail M g n src mid r rz w tau) 0 c (d / 2)) (ev (reg (d / 2 + 1) fun x => d + 1 - 2 * x) (Z.co M p c) (y z 0, y z 1))
    have k (x) (l : TM n _ (Z.phi g n mid r rz w tau 1 c) x) := norm_add_le_of_le (norm_add_le_of_le (norm_mul_le_of_le (Complex.norm_real a).le A)
      (norm_mul_le_of_le (Complex.norm_real b).le B)) ((((((k 0).scale a).add ((k 1).scale b)).add (l.scale f)).add (.affine hn s t 0)).norm (hu z h))
    obtain ⟨-, l0, l1⟩ := phi_tm (g := g) w tau 1 hn r0 h
    --> l0 : TM n ((z.1 - ↑mid) / ↑r, z.2 / ↑rz) (Z.phi g n mid r rz w tau 1 0) (bent g (z.1 + ↑1 * ↑w + ↑1 * ↑tau * z.2, z.2)).1
    --> l1 : TM n ((z.1 - ↑mid) / ↑r, z.2 / ↑rz) (Z.phi g n mid r rz w tau 1 1) (bent g (z.1 + ↑1 * ↑w + ↑1 * ↑tau * z.2, z.2)).2
    obtain rfl | rfl := Nat.le_one_iff_eq_zero_or_eq_one.1 (Nat.le_of_lt_succ hc) <;> [refine nle (k _ l0) ?_ le_rfl; refine nle (k _ l1) ?_ le_rfl] <;>
      simp [Chart.move, hy] <;> ring
  refine ⟨?_, fun a b => ?_, ?_⟩
  --> ⊢ job = 0 ∧ tgt = hub ∧ r = 1.25 ∧ rz = 0.23 → Near (normal hs) ((frame M hub hd).map time) mid w tau res
  · rintro ⟨rfl, rfl, rfl, rfl⟩
    --> fl : 0 ≠ 2 ∨ M (V.post M p + 23) ≤ 1 ∧ M (V.post M p + 24) = 0;  s0 : tgt < src;  s1 : M src = tgt
    --> hc : chart M src = (chart M tgt).comp (Chart.up (flt (M (src + 2))) 0 (flt (M (src + 6))) 0 0)
    --> hy : ∀ (z : C2), (chart M src).f (y z 0, y z 1) = (frame M tgt hd).f (bent g z)
    --> r0 : 0 < 1.25 ∧ 0 < 0.23
    --> sz : Z.size M g n src mid 1.25 0.23 w tau 0 ≤ 0.98 * lval (V.rad M p 0) ∧ Z.size M g n src mid 1.25 0.23 w tau 1 ≤ 0.98 * lval (V.rad M p 1)
    --> psi : ∀ z ∈ bidisc mid 1.25 0.23, ∀ (c : ℕ), TM n ((z.1 - ↑mid) / ↑1.25, z.2 / ↑0.23) (Z.psi M g n src mid 1.25 0.23 w tau 0 c) (y z c)
    --> hu : ∀ z ∈ bidisc mid 1.25 0.23, In 1 1 ((z.1 - ↑mid) / ↑1.25, z.2 / ↑0.23)
    --> size : ∀ z ∈ bidisc mid 1.25 0.23, ∀ (c : ℕ), ‖y z c‖ ≤ Z.size M g n src mid 1.25 0.23 w tau c
    --> core : ∀ z ∈ bidisc mid 1.25 0.23, Core M p (y z 0, y z 1)
    --> dist : ∀ z ∈ bidisc mid 1.25 0.23, ∀ (a b f : ℝ) (c : ℕ) (s t : ℝ), c < 2 → ‖(↑a * ((frame M tgt hd).move (chart M tgt) time (bent g z)).1 + ↑b * ((frame M tgt hd).move (chart M tgt) time (bent g z)).2 + …) + (↑s + ↑t * ((z.1 - ↑mid) / ↑1.25))‖ ≤ Z.dist M g p (rowdeg (M (p + 1)) 0) n src mid 1.25 0.23 w tau a b f c s t
    --> ⊢ Near (normal hs) ((frame M tgt hd).map time) mid w tau res
    obtain ⟨⟨a, b, c, d⟩, rfl⟩ := pos_ite pos ((if_pos rfl).symm.trans E)
    --> a : 0 < 1.000001 / ((1 - Z.theta g 0 0) * (1 - Z.theta g 1 1) - Z.theta g 0 1 * Z.theta g 1 0) * ((1 - Z.theta g 1 1) * Z.dist M g p (rowdeg (M (p + 1)) 0) n src mid 1.25 0.23 w tau (Z.inv g 0 0) (Z.inv g 0 1) (-1) 0 0 0 + Z.theta g 0 1 * Z.dist M g p (rowdeg (M (p + 1)) 0) n src mid 1.25 0.23 w tau (Z.inv g 1 0) (Z.inv g 1 1) (-1) 1 0 0)
    --> b : 0 < 1.000001 / ((1 - Z.theta g 0 0) * (1 - Z.theta g 1 1) - Z.theta g 0 1 * Z.theta g 1 0) * ((1 - Z.theta g 0 0) * Z.dist M g p (rowdeg (M (p + 1)) 0) n src mid 1.25 0.23 w tau (Z.inv g 1 0) (Z.inv g 1 1) (-1) 1 0 0 + Z.theta g 1 0 * Z.dist M g p (rowdeg (M (p + 1)) 0) n src mid 1.25 0.23 w tau (Z.inv g 0 0) (Z.inv g 0 1) (-1) 0 0 0)
    --> ⊢ (long)
    refine ⟨_, _, _, _, a, b, le_max_left .., le_max_right .., c, d, fun z h =>
      ⟨nle (dist z h _ _ _ _ _ _ (by simp)) ?_ le_rfl, nle (dist z h _ _ _ _ _ _ (by simp)) ?_ le_rfl⟩⟩ <;>
    simp [normal, Chart.map, Chart.move, frame, Z.inv, Z.det] <;> ring
  --> a b : ℝ
  --> ⊢ job = 2 ∧ tgt = hub ∧ rz = 3e-2 ∧ 0 < time ∧ a = mid - r ∧ b = mid + r → Tower (frame M hub hd) (normal hs) (markN i) (markO i) time a b ((W p - 72 / 125 * ↑time) / 2) res
  · rintro ⟨rfl, rfl, rfl, q0, ab⟩
    --> fl : 2 ≠ 2 ∨ M (V.post M p + 23) ≤ 1 ∧ M (V.post M p + 24) = 0;  s0 : tgt < src;  s1 : M src = tgt
    --> hc : chart M src = (chart M tgt).comp (Chart.up (flt (M (src + 2))) 0 (flt (M (src + 6))) 0 0)
    --> hy : ∀ (z : C2), (chart M src).f (y z 0, y z 1) = (frame M tgt hd).f (bent g z)
    --> r0 : 0 < r ∧ 0 < 3e-2
    --> sz : Z.size M g n src mid r 3e-2 w tau 0 ≤ 0.98 * lval (V.rad M p 0) ∧ Z.size M g n src mid r 3e-2 w tau 1 ≤ 0.98 * lval (V.rad M p 1)
    --> psi : ∀ z ∈ bidisc mid r 3e-2, ∀ (c : ℕ), TM n ((z.1 - ↑mid) / ↑r, z.2 / ↑3e-2) (Z.psi M g n src mid r 3e-2 w tau 0 c) (y z c)
    --> hu : ∀ z ∈ bidisc mid r 3e-2, In 1 1 ((z.1 - ↑mid) / ↑r, z.2 / ↑3e-2)
    --> size : ∀ z ∈ bidisc mid r 3e-2, ∀ (c : ℕ), ‖y z c‖ ≤ Z.size M g n src mid r 3e-2 w tau c
    --> core : ∀ z ∈ bidisc mid r 3e-2, Core M p (y z 0, y z 1)
    --> dist : ∀ z ∈ bidisc mid r 3e-2, ∀ (a b f : ℝ) (c : ℕ) (s t : ℝ), c < 2 → ‖(↑a * ((frame M tgt hd).move (chart M tgt) time (bent g z)).1 + ↑b * ((frame M tgt hd).move (chart M tgt) time (bent g z)).2 + …) + (↑s + ↑t * ((z.1 - ↑mid) / ↑r))‖ ≤ Z.dist M g p (rowdeg (M (p + 1)) 0) n src mid r 3e-2 w tau a b f c s t
    --> q0 : 0 < time;  ab : a = mid - r ∧ b = mid + r
    --> ⊢ Tower (frame M tgt hd) (normal hs) (markN i) (markO i) time a b ((W p - 72 / 125 * ↑time) / 2) res
    refine ⟨q0, fun x h j hj y e => ?_, fun x h => ?_⟩ <;> replace h := rbox_bidisc h ab
    --> v : V.valid M p e✝ = 1
    --> hy : ∀ (z : C2), (chart M src).f (y✝ z 0, y✝ z 1) = (frame M tgt hd).f (bent g z)
    --> psi : ∀ z ∈ bidisc mid r 3e-2, ∀ (c : ℕ), TM n ((z.1 - ↑mid) / ↑r, z.2 / ↑3e-2) … (y✝ z c)
    --> size : ∀ z ∈ bidisc mid r 3e-2, ∀ (c : ℕ), ‖y✝ z c‖ ≤ Z.size M g n src mid r 3e-2 w tau c
    --> core : ∀ z ∈ bidisc mid r 3e-2, Core M p (y✝ z 0, y✝ z 1);  x : R2;  j : ℕ;  hj : j < time;  y : R2
    --> e : F^[j] ((frame M tgt hd).f ((normal hs).f (cx x))) = cx y;  h : cx x ∈ bidisc mid r 3e-2
    --> ⊢ y ∉ markO i ∧ (0 < j → y ∉ markN i)
    · replace flags := flags _ (core _ h) j
      --> flags : (j = 0 → status i (F^[j] ((chart M src).f (y✝ (cx x) 0, y✝ (cx x) 1))) ≤ M (V.post M p + 23)) ∧ (0 < j → j < time → status i (F^[j] ((chart M src).f (y✝ (cx x) 0, y✝ (cx x) 1))) ≤ M (V.post M p + 24)) ∧ (j = M (V.post M p + 21) → status i (F^[j] ((chart M src).f (y✝ (cx x) 0, y✝ (cx x) 1))) ≤ M (V.post M p + 22))
      rw [hy, show bent g = (normal hs).f from rfl, e, status, show reL (cx y) = y from rfl] at flags
      --> flags : (j = 0 → (if y ∈ markO i then 2 else if y ∈ markN i then 1 else 0) ≤ M (V.post M p + 23)) ∧ (0 < j → j < time → (if y ∈ markO i then 2 else if y ∈ markN i then 1 else 0) ≤ M (V.post M p + 24)) ∧ (j = M (V.post M p + 21) → (if y ∈ markO i then 2 else if y ∈ markN i then 1 else 0) ≤ M (V.post M p + 22))
      clear * - flags fl hj
      grind
    --> x : R2;  h : cx x ∈ bidisc mid r 3e-2
    --> ⊢ ‖L.act time ((frame M tgt hd).f ((normal hs).f (cx x))) + (frame M tgt hd).G ((normal hs).f (cx x)) - (frame M tgt hd).G ((frame M tgt hd).map time ((normal hs).f (cx x))) - ↑((W p - 72 / 125 * ↑time) / 2)‖ ≤ res
    refine nle (norm_mul_le_of_le (norm_add_le_of_le (norm_sub_le_of_le (X.approx v hf H (core _ h)).2.2
      (norm_mul_le_of_le (Complex.norm_real (flt (M (src + 2)))).le (size _ h 1))) (norm_mul_le_of_le (Complex.norm_real (flt (M (src + 6)))).le (size _ h 0)))
      (by simp : ‖(2⁻¹ : ℂ)‖ ≤ 2⁻¹)) ?_ E.le
    --> ⊢ … = ((chart M src).cost (chart M tgt) time (y (cx x) 0, y (cx x) 1) - ↑(W p) - ↑(flt (M (src + 2))) * y (cx x) 1 + ↑(flt (M (src + 6))) * y (cx x) 0) * 2⁻¹
    simp only [Chart.cost, Chart.move, hy]
    --> ⊢ … = (2 * (L.act time ((frame M tgt hd).f (bent g (cx x))) + (chart M src).G (y (cx x) 0, y (cx x) 1) - (chart M tgt).G ((chart M tgt).inv (F^[time] ((frame M tgt hd).f (bent g (cx x)))))) + 72 / 125 * ↑time - ↑(W p) - ↑(flt (M (src + 2))) * y (cx x) 1 + ↑(flt (M (src + 6))) * y (cx x) 0) * 2⁻¹
    simp [normal, Chart.map, hc, frame, chart_d, Chart.f_inv, -Chart.linear_f, -Chart.linear_inv]
    simp [Chart.up, Chart.linear, y]; ring
  --> ⊢ job = 4 ∧ tgt = 0 ∧ time = 0 ∧ mid = 0.31 ∧ r = 0.53 ∧ rz = 3e-2 → ∀ (m : ℝ → R2), ContinuousOn m (Set.Icc (-0.8) 0.8) → (∀ s ∈ Set.Icc (-0.8) 0.8, ‖m s - (s, 0)‖ ≤ 3e-2) → ∃ s ∈ Set.Icc (-0.8) 0.8, ∃ y ∈ markN i, (frame M hub hd).f (bent g (cx (m s))) = cx y
  rintro ⟨rfl, rfl, rfl, rfl, rfl, rfl⟩ m mc hm
  --> fl : 4 ≠ 2 ∨ M (V.post M p + 23) ≤ 1 ∧ M (V.post M p + 24) = 0;  ht : M (V.post M p + 19) = 0
  --> hq : M (V.post M p + 20) = 0;  flags : ∀ (z : C2), Core M p z → ∀ (j : ℕ), … ∧ (0 < j → j < 0 → …) ∧ …
  --> H : Holds M p ((chart M src).move (chart M 0) 0) fun z => (chart M src).cost (chart M 0) 0 z - ↑(W p)
  --> r0 : 0 < 0.53 ∧ 0 < 3e-2
  --> sz : Z.size M g n src 0.31 0.53 3e-2 w tau 0 ≤ 0.98 * lval (V.rad M p 0) ∧ Z.size M g n src 0.31 0.53 3e-2 w tau 1 ≤ 0.98 * lval (V.rad M p 1)
  --> psi : ∀ z ∈ bidisc 0.31 0.53 3e-2, ∀ (c : ℕ), TM n ((z.1 - ↑0.31) / ↑0.53, z.2 / ↑3e-2) (Z.psi M g n src 0.31 0.53 3e-2 w tau 0 c) (y z c)
  --> hu : ∀ z ∈ bidisc 0.31 0.53 3e-2, In 1 1 ((z.1 - ↑0.31) / ↑0.53, z.2 / ↑3e-2)
  --> size : ∀ z ∈ bidisc 0.31 0.53 3e-2, ∀ (c : ℕ), ‖y z c‖ ≤ Z.size M g n src 0.31 0.53 3e-2 w tau c
  --> core : ∀ z ∈ bidisc 0.31 0.53 3e-2, Core M p (y z 0, y z 1)
  --> dist : ∀ z ∈ bidisc 0.31 0.53 3e-2, ∀ (a b f : ℝ) (c : ℕ) (s t : ℝ), c < 2 → ‖(↑a * ((frame M hub hd).move (chart M 0) 0 (bent g z)).1 + ↑b * ((frame M hub hd).move (chart M 0) 0 (bent g z)).2 + …) + (↑s + ↑t * ((z.1 - ↑0.31) / ↑0.53))‖ ≤ Z.dist M g p (rowdeg (M (p + 1)) 0) n src 0.31 0.53 3e-2 w tau a b f c s t
  --> m : ℝ → R2;  mc : ContinuousOn m (Set.Icc (-0.8) 0.8)
  --> hm : ∀ s ∈ Set.Icc (-0.8) 0.8, ‖m s - (s, 0)‖ ≤ 3e-2
  rw [if_neg (by simp), if_neg (by simp)] at E
  generalize ((mk_line i 0 : ℝ) + _) / _ = x₀, attempt.psi_row _ _ _ _ _ _ = row at E
  --> x₀ : ℝ;  row : ℕ → ℕ → ℕ → ℝ
  --> E : Z.meets M i g p (rowdeg (M (p + 1)) 0) n src 0.31 0.53 3e-2 w tau x₀ (↑(mk_line i 2) / two 1095 - two 1016) (row 0 (rowdeg (M (p + 1)) 0 / 2) 4) (row 1 (rowdeg (M (p + 1)) 0 / 2) 4) = res
  obtain ⟨⟨a, b, c⟩, -⟩ := pos_ite pos E
  --> a : Z.dist M g p (rowdeg (M (p + 1)) 0) n src 0.31 0.53 3e-2 w tau 0 1 0 0 (-(↑(mk_line i 2) / two 1095 - two 1016)) (-row 1 (rowdeg (M (p + 1)) 0 / 2) 4) < 0.86 * |row 1 (rowdeg (M (p + 1)) 0 / 2) 4|
  --> b : ↑(mk_line i 0) ≤ mk_x (x₀ - Z.dist M g p (rowdeg (M (p + 1)) 0) n src 0.31 0.53 3e-2 w tau 1 (-row 0 (rowdeg (M (p + 1)) 0 / 2) 4 / row 1 (rowdeg (M (p + 1)) 0 / 2) 4) 0 0 (row 0 (rowdeg (M (p + 1)) 0 / 2) 4 / row 1 (rowdeg (M (p + 1)) 0 / 2) 4 * (↑(mk_line i 2) / two 1095 - two 1016) - x₀) 0)
  --> c : mk_x (x₀ + Z.dist M g p (rowdeg (M (p + 1)) 0) n src 0.31 0.53 3e-2 w tau 1 (-row 0 (rowdeg (M (p + 1)) 0 / 2) 4 / row 1 (rowdeg (M (p + 1)) 0 / 2) 4) 0 0 (row 0 (rowdeg (M (p + 1)) 0 / 2) 4 / row 1 (rowdeg (M (p + 1)) 0 / 2) 4 * (↑(mk_line i 2) / two 1095 - two 1016) - x₀) 0) ≤ ↑(mk_line i 1)
  simp only [chart_zero, Chart.move, Function.iterate_zero_apply] at dist
  --> dist : ∀ z ∈ bidisc 0.31 0.53 3e-2, ∀ (a b f : ℝ) (c : ℕ) (s t : ℝ), c < 2 → ‖(↑a * (Chart.root.inv ((frame M hub hd).f (bent g z))).1 + ↑b * (Chart.root.inv ((frame M hub hd).f (bent g z))).2 + …) + (↑s + ↑t * ((z.1 - ↑0.31) / ↑0.53))‖ ≤ …
  obtain ⟨s, hs, h, x, e⟩ := crossing (p := mk_line i 2 / two 1095 - two 1016) (fun z => ((rd_bent z).then ((frame M hub hd).rd _)).then (Chart.root.inv_rd _)) a
    (fun z h => nle (dist z h _ _ _ _ _ _ two_pos) (by push_cast; ring) le_rfl) mc hm
  --> v : V.valid M p e✝ = 1;  s : ℝ;  hs : s ∈ Set.Icc (-0.8) 0.8;  h : cx (m s) ∈ bidisc 0.31 0.53 3e-2
  --> x : ℝ
  --> e : Chart.root.inv ((frame M hub hd).f (bent g (cx (m s)))) = cx (x, ↑(mk_line i 2) / two 1095 - two 1016)
  refine ⟨s, hs, (6 / 5 - x + (mk_line i 2 / two 1095 - two 1016), 6 / 5 - x), ?_, by simpa [cx] using congrArg Chart.root.f e⟩
  --> ⊢ (6 / 5 - x + (↑(mk_line i 2) / two 1095 - two 1016), 6 / 5 - x) ∈ markN i
  have k : (∃ d, |x - x₀| ≤ d ∧ mk_line i 0 ≤ mk_x (x₀ - d) ∧ mk_x (x₀ + d) ≤ mk_line i 1) :=
    ⟨_, (Complex.norm_real _).ge.trans (nle (dist _ h _ _ _ _ _ _ two_pos) (by rw [e]; simp [cx]; ring) le_rfl), b, c⟩
  clear * - k
  --> e : ℕ
  obtain ⟨d, a, b, c⟩ := k
  --> d : ℝ;  a : |x - x₀| ≤ d;  b : ↑(mk_line i 0) ≤ mk_x (x₀ - d);  c : mk_x (x₀ + d) ≤ ↑(mk_line i 1)
  exact ⟨b.trans (mk_x_le.2 (by lin)), (mk_x_le.2 (by lin)).trans c, by simp [mk_p, mk_x, two_pos'.ne']⟩

theorem gcd_eq {n a b} (h : 0 < fc_gcd n a b) : a.gcd b = fc_gcd n a b := by
  fun_induction fc_gcd n a b
  --> h : 0 < b✝  ⊢ Nat.gcd 0 b✝ = b✝
  · simp
  --> h✝ : ¬a✝ = 0;  h : 0 < 0  ⊢ a✝.gcd b✝ = 0
  · simp at h
  --> h✝¹ : ¬a✝ = 0;  h✝ : ¬n✝ = 0
  --> ih1✝ : 0 < fc_gcd (n✝ - 1) (b✝ % a✝) a✝ → (b✝ % a✝).gcd a✝ = fc_gcd (n✝ - 1) (b✝ % a✝) a✝
  --> h : 0 < fc_gcd (n✝ - 1) (b✝ % a✝) a✝  ⊢ a✝.gcd b✝ = fc_gcd (n✝ - 1) (b✝ % a✝) a✝
  · rw [Nat.gcd_rec]; /-> ⊢ (b✝ % a✝).gcd a✝ = fc_gcd (n✝ - 1) (b✝ % a✝) a✝ -/ tauto

theorem Machine.certify {action qa qb} (X : mk_faults i = 0 → Machine (status i) M fun a => if a < base then W a else action ((a - base) / 64))
    (h : (∑ k ∈ range 5, if V.valid M (slot k) e = 1 then 0 else 1) = 0 ∧ Z.det g ≠ 0) : Proved i (Z.certify M action i slot g hub qa qb) := fun pos => by
  --> ⊢ mk_faults i = 0 ∧ Claim (mk_period i) (markN i) (markO i) (4 / 25 * Z.certify M action i slot g hub qa qb)
  obtain ⟨⟨a, b, c, d, e, e1, e2, m1, m2, q1, q2, b1, b2, hg, ok⟩, E⟩ := pos_ite pos (y := Z.certify ..) rfl
  --> h : (∑ k ∈ range 5, if V.valid M (slot k) e✝ = 1 then 0 else 1) = 0 ∧ Z.det g ≠ 0
  --> E : 6.25 * (|↑qb * action ((slot 2 - base) / 64) - ↑qa * action ((slot 3 - base) / 64)| / 2 - (↑qb * Z.check M i slot g hub 2 hub qa 2 (-0.5) 0.34 3e-2 0 0 + ↑qa * Z.check M i slot g hub 3 hub qb 2 0.31 0.53 3e-2 0 0 + (↑qa + ↑qb) * |Z.det g| * (2.5 * (2 + Z.theta g 0 1 + Z.theta g 1 0)))) = Z.certify M action i slot g hub qa qb
  --> a : 0 < Z.check M i slot g hub 0 hub qa 0 (-13 / 32) 1.25 0.23 1 0.447
  --> b : 0 < Z.check M i slot g hub 1 hub qb 0 (13 / 32) 1.25 0.23 fc_gm (1 + fc_gm * 0.447)
  --> c : 0 < Z.check M i slot g hub 2 hub qa 2 (-0.5) 0.34 3e-2 0 0
  --> d : 0 < Z.check M i slot g hub 3 hub qb 2 0.31 0.53 3e-2 0 0
  --> e : 0 < Z.check M i slot g hub 4 0 0 4 0.31 0.53 3e-2 0 0
  --> e1 : Z.check M i slot g hub 0 hub qa 0 (-13 / 32) 1.25 0.23 1 0.447 ≤ 41e-5
  --> e2 : 4.33 * Z.check M i slot g hub 0 hub qa 0 (-13 / 32) 1.25 0.23 1 0.447 + Z.check M i slot g hub 1 hub qb 0 (13 / 32) 1.25 0.23 fc_gm (1 + fc_gm * 0.447) ≤ 239e-5
  --> m1 : Z.major g 0 0.53 3e-2 1 0 0 ≤ 0.47;  m2 : Z.major g 1 0.53 3e-2 1 0 0 ≤ 0.97;  q1 : 0 < qa
  --> q2 : 0 < qb;  b1 : base ≤ slot 2;  b2 : base ≤ slot 3;  hg : fc_gcd 100 qa qb = mk_period i
  --> ok : mk_faults i = 0
  simp only [sum_eq_zero_iff, zero_ne_one.ite_eq_left_iff] at h
  --> h : (∀ i ∈ range 5, V.valid M (slot i) e✝ = 1) ∧ Z.det g ≠ 0
  obtain ⟨v, hd⟩ := h
  --> v : ∀ i ∈ range 5, V.valid M (slot i) e✝ = 1;  hd : Z.det g ≠ 0
  specialize X ok
  --> X : Machine (status i) M fun a => if a < base then W a else action ((a - base) / 64)
  have m := And.intro m1 m2
  --> m : Z.major g 0 0.53 3e-2 1 0 0 ≤ 0.47 ∧ Z.major g 1 0.53 3e-2 1 0 0 ≤ 0.97
  have := Cert.claim ⟨frame M hub hd, normal m, qa, qb, 0.447, _, _, _, _, _, _, by norm_num, ⟨e1, e2⟩,
    (X.check hd m (v 0 (by simp)) a).1 (by simp), (X.check hd m (v 1 (by simp)) b).1 (by simp),
    (X.check hd m (v 2 (by simp)) c).2.1 _ _ (by norm_num [q1]), (X.check hd m (v 3 (by simp)) d).2.1 _ _ (by norm_num [q2]),
    (X.check hd m (v 4 (by simp)) e).2.2 (by simp)⟩ (mark_out ok)
  rw [← hg, ← gcd_eq (hg ▸ (of_faults ok).1.1.1), ← E]
  --> ⊢ mk_faults i = 0 ∧ Claim (qa.gcd qb) (markN i) (markO i) (4 / 25 * (6.25 * (|↑qb * action ((slot 2 - base) / 64) - ↑qa * action ((slot 3 - base) / 64)| / 2 - (↑qb * Z.check M i slot g hub 2 hub qa 2 (-0.5) 0.34 3e-2 0 0 + ↑qa * Z.check M i slot g hub 3 hub qb 2 0.31 0.53 3e-2 0 0 + (↑qa + ↑qb) * |Z.det g| * (2.5 * (2 + Z.theta g 0 1 + Z.theta g 1 0))))))
  refine ⟨ok, this.mono subset_rfl subset_rfl (le_of_eq ?_)⟩
  simp only [Cert.area, if_neg b1.not_gt, if_neg b2.not_gt, normal, abs_div, abs_two, show (frame M hub hd).d = Z.det g by simp [frame, chart_d, Z.det],
    show ∀ x y : ℝ, qb * ((x - 72 / 125 * qa) / 2) - qa * ((y - 72 / 125 * qb) / 2) = (qb * x - qa * y) / 2 by intros; /-> x✝ y✝ : ℝ  ⊢ ↑qb * ((x✝ - 72 / 125 * ↑qa) / 2) - ↑qa * ((y✝ - 72 / 125 * ↑qb) / 2) = (↑qb * x✝ - ↑qa * y✝) / 2 -/ ring]
  --> ⊢ 4 / 25 * … = |↑qb * action ((slot 2 - base) / 64) - ↑qa * action ((slot 3 - base) / 64)| / 2 - ↑qb * Z.check M i slot g hub 2 hub qa 2 (-0.5) 0.34 3e-2 0 0 - ↑qa * Z.check M i slot g hub 3 hub qb 2 0.31 0.53 3e-2 0 0 - (↑qa + ↑qb) * |Z.det g| * (2.5 * (2 + Z.theta g 0 1 + Z.theta g 1 0))
  ring

end
end Hn.L

end

section -- L.Spot


/-! Checking a random sample of the claims. -/

namespace Hn.L
open Set MeasureTheory ProbabilityTheory Chance Real

/-- The credit for proving `v` when `T` was claimed and `u` was drawn. -/
noncomputable def credit (a T δ u v : ℝ) : ℝ := if 1 - u ≤ exp ((v - T) / a) * (1 - u * exp (-δ)) then T else v - a * δ

variable {a T δ u v t : ℝ}

theorem credit_mono (ha : 0 < a) (hδ : 0 < δ) (hu : u ≤ 1) (h : v ≤ t) (ht : t ≤ T) : credit a T δ u v ≤ credit a T δ u t := by
  have := sub_nonneg.2 (mul_le_one₀ hu (exp_nonneg (-δ)) (by simp [hδ.le]))
  --> this : 0 ≤ 1 - u * rexp (-δ)
  unfold credit
  --> ⊢ (if 1 - u ≤ rexp ((v - T) / a) * (1 - u * rexp (-δ)) then T else v - a * δ) ≤ if 1 - u ≤ rexp ((t - T) / a) * (1 - u * rexp (-δ)) then T else t - a * δ
  split_ifs with h1 h2
  --> h1 : 1 - u ≤ rexp ((v - T) / a) * (1 - u * rexp (-δ))
  --> h2 : 1 - u ≤ rexp ((t - T) / a) * (1 - u * rexp (-δ))  ⊢ T ≤ T
  · rfl
  --> h1 : 1 - u ≤ rexp ((v - T) / a) * (1 - u * rexp (-δ))
  --> h2 : ¬1 - u ≤ rexp ((t - T) / a) * (1 - u * rexp (-δ))  ⊢ T ≤ t - a * δ
  · exact (h2 (h1.trans (by gcongr))).elim
  --> h1 : ¬1 - u ≤ rexp ((v - T) / a) * (1 - u * rexp (-δ))
  --> h✝ : 1 - u ≤ rexp ((t - T) / a) * (1 - u * rexp (-δ))  ⊢ v - a * δ ≤ T
  all_goals linarith [mul_pos ha hδ]

theorem credit_int (ha : 0 < a) (hδ : 0 < δ) (ht : t ≤ T) : ∫ u in Icc 0 1, exp (a⁻¹ * (credit a T δ u t - t)) = 1 := by
  have y1 : exp ((t - T) / a) ≤ 1 := by simpa [div_le_iff₀ ha]
  have c1 : exp (-δ) < 1 := by simpa
  have y0 := exp_pos ((t - T) / a)
  --> y0 : 0 < rexp ((t - T) / a)
  simp only [credit, apply_ite fun x => exp (a⁻¹ * (x - t)), show a⁻¹ * (t - a * δ - t) = -δ by field,
    show a⁻¹ * (T - t) = -((t - T) / a) by ring, exp_neg (_ / a)]
  --> ⊢ (∫ (u : ℝ) in Icc 0 1, if 1 - u ≤ rexp ((t - T) / a) * (1 - u * rexp (-δ)) then (rexp ((t - T) / a))⁻¹ else rexp (-δ)) = 1
  generalize exp ((t - T) / a) = y, exp (-δ) = c at *
  --> y c : ℝ;  y1 : y ≤ 1;  c1 : c < 1;  y0 : 0 < y
  --> ⊢ (∫ (u : ℝ) in Icc 0 1, if 1 - u ≤ y * (1 - u * c) then y⁻¹ else c) = 1
  have p : 0 < 1 - y * c := by nlinarith
  trans ∫ u in Icc 0 1, (Ici ((1 - y) / (1 - y * c))).indicator (fun _ => y⁻¹ - c) u + c
  --> ⊢ … = ∫ (u : ℝ) in Icc 0 1, (Ici ((1 - y) / (1 - y * c))).indicator (fun x => y⁻¹ - c) u + c
  · congr with u
    --> u : ℝ  ⊢ (if 1 - u ≤ y * (1 - u * c) then y⁻¹ else c) = …
    simp only [indicator, mem_Ici, div_le_iff₀ p]
    --> ⊢ (if 1 - u ≤ y * (1 - u * c) then y⁻¹ else c) = (if 1 - y ≤ u * (1 - y * c) then y⁻¹ - c else 0) + c
    split_ifs <;> linarith
  --> ⊢ ∫ (u : ℝ) in Icc 0 1, (Ici ((1 - y) / (1 - y * c))).indicator (fun x => y⁻¹ - c) u + c = 1
  rw [integral_add ((integrable_const _).indicator measurableSet_Ici) (integrable_const _), setIntegral_indicator measurableSet_Ici,
    setIntegral_const, setIntegral_const, volume_real_Icc, ← Ici_inter_Iic, inter_right_comm, Ici_inter_Ici, Ici_inter_Iic,
    max_eq_right (by bound), volume_real_Icc_of_le ((div_le_one p).2 (by nlinarith))]
  --> ⊢ (1 - (1 - y) / (1 - y * c)) • (y⁻¹ - c) + max (1 - 0) 0 • c = 1
  simp; /-> ⊢ (1 - (1 - y) / (1 - y * c)) * (y⁻¹ - c) + c = 1 -/ field

theorem spot {n : ℕ} {T δ : ℕ → ℝ} {L V : ℝ} {X : ℕ → ℝ → ℝ} (p : ℕ → ℝ → Prop) (ha : 0 < a) (hδ : ∀ i, 0 < δ i)
    (hV : ∀ v : ℕ → ℝ, (∀ i, p i (v i)) → ∑ i ∈ .range n, v i ≤ V)
    (hX : ∀ i u, ∃ v, (v ≤ T i ∧ p i v) ∧ X i u = credit a (T i) (δ i) u v)
    (h : 1 / 10 ^ 9 < law.real {d | L + 20.73 * a ≤ ∑ i ∈ .range n, X i (uniform d i)}) : L ≤ V := by
  let S (i) := {v | v ≤ T i ∧ p i v}
  have ne (i) : (S i).Nonempty := (hX i 0).imp fun _ h => h.1
  have le (i) : sSup (S i) ≤ T i := csSup_le (ne i) fun _ h => h.1
  have bd (i) : BddAbove (S i) := ⟨_, fun _ h => h.1⟩
  choose w _ h1 h2 using fun i => exists_seq_tendsto_sSup (ne i) (bd i)
  --> w : ℕ → ℕ → ℝ;  h✝ : ∀ (i : ℕ), Monotone (w i)
  --> h1 : ∀ (i : ℕ), Filter.Tendsto (w i) Filter.atTop (nhds (sSup (S i)));  h2 : ∀ (i n : ℕ), w i n ∈ S i
  replace hV := le_of_tendsto' (tendsto_finset_sum (.range n) fun i _ => h1 i) fun k => hV _ fun i => (h2 i k).2
  --> hV : ∑ c ∈ Finset.range n, sSup (S c) ≤ V
  let Y (i u) := credit a (T i) (δ i) u (sSup (S i)) - sSup (S i)
  have m (i) : Measurable (Y i) := (measurable_const.ite (measurableSet_le (by fun_prop) (by fun_prop)) measurable_const).sub_const _
  have e := ((indep_uniform.comp Y m).mgf_sum (t := a⁻¹) (by fun_prop) (.range n)).trans <| Finset.prod_eq_one fun i _ => by
    --> i : ℕ;  x✝ : i ∈ Finset.range n  ⊢ mgf (Y i ∘ fun d => uniform d i) law a⁻¹ = 1
    rw [← mgf_map (by fun_prop) (by fun_prop), (law_uniform i).map_eq]
    --> ⊢ mgf (Y i) (ℙ.restrict (Icc 0 1)) a⁻¹ = 1
    exact credit_int ha (hδ i) (le i)
  --> e : mgf (∑ i ∈ Finset.range n, Y i ∘ fun d => uniform d i) law a⁻¹ = 1
  by_contra! hL
  --> hL : V < L  ⊢ False
  refine h.not_ge (le_trans (measureReal_mono fun d hd => ?_) ((measure_ge_le_exp_mul_mgf (20.73 * a)
    (by positivity) (integrable_of_integral_eq_one e)).trans ?_))
  --> d : Draw;  hd : d ∈ {d | L + 20.73 * a ≤ ∑ i ∈ Finset.range n, X i (uniform d i)}
  --> ⊢ d ∈ {ω | 20.73 * a ≤ (∑ i ∈ Finset.range n, Y i ∘ fun d => uniform d i) ω}
  · replace hd := hd.out.trans (Finset.sum_le_sum fun i _ => (hX i _).elim fun v h =>
      h.2.trans_le (credit_mono ha (hδ i) (uniform_mem d i).2 (le_csSup (bd i) h.1) (le i)))
    --> hd : L + 20.73 * a ≤ ∑ i ∈ Finset.range n, credit a (T i) (δ i) (uniform d i) (sSup (S i))
    simp [Y]; /-> ⊢ 20.73 * a ≤ ∑ x ∈ Finset.range n, credit a (T x) (δ x) (uniform d x) (sSup (S x)) - ∑ x ∈ Finset.range n, sSup (S x) -/ linarith
  --> ⊢ rexp (-a⁻¹ * (20.73 * a)) * mgf (∑ i ∈ Finset.range n, Y i ∘ fun d => uniform d i) law a⁻¹ ≤ 1 / 10 ^ 9
  rw [e, mul_one, show -a⁻¹ * (20.73 * a) = -((20.73 - 30 • log 2) + 30 • log 2) by field, exp_neg, exp_add, exp_nsmul, exp_log two_pos, one_div]
  --> ⊢ (rexp (20.73 - 30 • log 2) * 2 ^ 30)⁻¹ ≤ (10 ^ 9)⁻¹
  refine inv_anti₀ (by simp) ?_
  --> ⊢ 10 ^ 9 ≤ rexp (20.73 - 30 • log 2) * 2 ^ 30
  grw [← add_one_le_exp, log_two_lt_d9]
  --> ⊢ 10 ^ 9 ≤ (20.73 - 30 • 0.6931471808 + 1) * 2 ^ 30
  norm_num

end Hn.L

end

section -- L.Link



set_option maxHeartbeats 400000

/-! The program is its mirror, so its facts imply the bound. -/

namespace Hn.L

open Lean Meta in
/-- Proves `f .. = mirror` by unfolding, which fills the holes in the mirror. A mismatch is reported here, as the kernel might not return. -/
elab "link_mirror" : tactic => Elab.Tactic.liftMetaFinishingTactic fun g => do
  let some (_, l, r) := (← instantiateMVars (← g.getType)).cleanupAnnotations.eq? | failure
  let some eq ← getUnfoldEqnFor? l.getAppFn.constName true | failure
  let proof := mkAppN (mkConst eq) l.getAppArgs
  let mut todo := [((← inferType proof).appArg!, r)]
  let mut seen : Std.HashSet (Expr × Expr) := {}
  let step (e : Expr) : Option Expr := (·.beta e.getAppArgs) <$> match e.getAppFn with
    | .letE _ _ v b _ => some (b.instantiate1 v)
    | .mdata _ b => some b
    | f => if f.isLambda && e.isApp then some f else none
  repeat
    let (a, b) :: rest := todo | break
    todo := rest
    if a == b || seen.contains (a, b) || (← pure a.isConst <&&> isProof a) then continue
    seen := seen.insert (a, b)
    if b.isMVar then b.mvarId!.assign a
    else if let some b := step b then todo := (a, b) :: todo
    else if let some a := step a then todo := (a, b) :: todo
    else if a.isLambda then todo := (a.bindingBody!, .app (b.liftLooseBVars 0 1) (.bvar 0)) :: todo
    else if a.getAppFn == b.getAppFn || b.getAppFn.isMVar then todo := (a.appFn!, b.appFn!) :: (a.appArg!, b.appArg!) :: todo
    else if a.nat?.isNone || a.nat? != (← (evalNat b).run) then
      let some c ← delta? b (·.getRoot ∈ [`Hn, `Numerics]) | throwError "the program has{indentExpr a}\nbut the mirror has{indentExpr b}"
      todo := (a, c) :: todo
  g.assign (← mkExpectedTypeHint proof (← g.getType))

open Numerics Finset Fast
noncomputable section

def below (n a : ℕ) : ℕ := if a < n then boot a else 0
def memory (T : ℕ → ℕ) (n a : ℕ) : ℕ := if a < base then boot a else if a - base < n then T (a - base) else 0
def total (m : ℕ → ℕ) (old : ℕ → ℝ) (p : ℕ) : ℝ := if m p / PC ≥ ONE ∧ m p % PC = p ∧ m (p + 1) > 1 then
  old (m (p + 12)) + old (m (p + 13)) + V.val m (m (p + 12)) (item 71 0 0) * two (m (m (p + 12) + 9 - 2)) else 0

def result (T : ℕ → ℕ) (A : ℕ → ℝ) (c n : ℕ) : ℝ :=
  let M := memory T n
  let slot k := M (T (n - 64) % PC + 1 + 2 * k) % PC
  let g c a b := flt (M (slot 5 + 2 * (27 * c + 9 * b + a)))
  if (∑ k ∈ range 5, if V.valid M (slot k) (base + n) = 1 then 0 else 1) = 0 ∧ Z.det g ≠ 0 then
    Z.certify M A c slot g M⟪slot 0, 19⟫ M⟪slot 0, 20⟫ M⟪slot 1, 20⟫ else 0

theorem boot_runs (i) : Runs boot (below i) far i i := by
  obtain ⟨_, h⟩ : ∃ ctl, boot i = bootShape kernel boot (fun a => if a < i then boot a else junk a) (below i) far i i ctl := by constructor; /-> ⊢ boot i = bootShape kernel boot (fun a => if a < i then boot a else junk a) (below i) far i i ?w -/ link_mirror
  delta bootShape at h
  exact runs h (by and_intros <;> first | decide | rfl) (by simp only [junk_eq]; /-> ⊢ (fun a => if a < i then boot a else 0) = below i -/ rfl)

theorem bootact_eq (j) : bootact j = total (below base) (fun a => if a / 64 < j then bootact (a / 64) else 0) (0 + 64 * j) := by link_mirror

theorem attempt_eq (c k p) : ∃ T A, attempt c k p = result T A c (64 * p) ∧ (∀ i, ∃ ctl, T i = memShape kernel T
    (fun a => if a < base then bootR a else if a - base < i then T (a - base) else junk (a - base)) (memory T i) (hit c) (base + i) i ctl) ∧
    ∀ j, A j = total (memory T (64 * p)) (fun a => if a < base then bootact (a / 64) else if (a - base) / 64 < j then A ((a - base) / 64) else 0) (base + 64 * j) := by
  constructor; constructor
  --> ⊢ attempt c k p = result ?w✝ ?h.w c (64 * p) ∧ (∀ (i : ℕ), ∃ ctl, ?w✝ i = memShape kernel ?w✝ (fun a => if a < base then bootR a else if a - base < i then ?w✝ (a - base) else junk (a - base)) (memory ?w✝ i) (hit c) (base + i) i ctl) ∧ ∀ (j : ℕ), ?h.w j = total (memory ?w✝ (64 * p)) (fun a => if a < base then bootact (a / 64) else if (a - base) / 64 < j then ?h.w ((a - base) / 64) else 0) (base + 64 * j)
  refine ⟨?_, fun i => ?_, fun j => ?_⟩
  --> ⊢ attempt c k p = result ?w✝ ?h.w c (64 * p)
  · link_mirror
  --> i : ℕ
  --> ⊢ ∃ ctl, attempt.mem c k i = memShape kernel (attempt.mem c k) (fun a => if a < base then bootR a else if a - base < i then attempt.mem c k (a - base) else junk (a - base)) (memory (attempt.mem c k) i) (hit c) (base + i) i ctl
  · constructor; /-> ⊢ attempt.mem c k i = memShape kernel (attempt.mem c k) … (memory (attempt.mem c k) i) (hit c) (base + i) i ?h.h.refine_2.w -/ link_mirror
  --> j : ℕ  ⊢ (long)
  · link_mirror

theorem attempt_proved (F : Tables) (c k p) : Proved c (attempt c k p) := by
  obtain ⟨T, A, e, hT, hA⟩ := attempt_eq c k p
  --> T : ℕ → ℕ;  A : ℕ → ℝ;  e : attempt c k p = result T A c (64 * p)
  --> hT : ∀ (i : ℕ), ∃ ctl, T i = memShape kernel T (fun a => if a < base then bootR a else if a - base < i then T (a - base) else junk (a - base)) (memory T i) (hit c) (base + i) i ctl
  --> hA : ∀ (j : ℕ), A j = total (memory T (64 * p)) (fun a => if a < base then bootact (a / 64) else if (a - base) / 64 < j then A ((a - base) / 64) else 0) (base + 64 * j)
  replace hT (i) : Runs T (memory T i) (hit c) (base + i) i := by
    obtain ⟨_, h⟩ := hT i
    --> h : T i = memShape kernel T (fun a => if a < base then bootR a else if a - base < i then T (a - base) else junk (a - base)) (memory T i) (hit c) (base + i) i w✝
    delta memShape at h
    exact runs h (by and_intros <;> first | decide | rfl) (by simp only [junk_eq, readers]; /-> ⊢ (fun a => if a < base then boot a else if a - base < i then T (a - base) else 0) = memory T i -/ rfl)
  have hb : base % 64 = 0 := by simp [base]
  rw [e]
  --> ⊢ Proved c (result T A c (64 * p))
  refine iteInduction (Machine.certify (W := fun a => bootact (a / 64)) fun ok => ⟨F, status_le, fun t h u hh hu k => ?_, fun a ha => ?_⟩) fun _ => .zero
  --> e : attempt c k✝ p = result T A c (64 * p);  ok : mk_faults c = 0;  t h u : ℕ
  --> hh : memory T (64 * p) (t - t % 64) = h;  hu : ucode (h / 4294967296 - 1048576 + t % 64) = u
  --> k : 0 < t % 64 ∧ 1048576 ≤ h / 4294967296 ∧ u % 8 ≠ 0
  --> ⊢ ∃ m back probe, (∀ a < t, m a = memory T (64 * p) a) ∧ (∀ n < 131072, back n = memory T (64 * p) (t - 1 - n)) ∧ Sound (status c) probe ∧ memory T (64 * p) t = if u % 8 > 4 then V.field m probe t (h % 4294967296) (u / 8) else if back 0 = 0 then 0 else V.execute m back h u (u / 8 % 4) (u / 32 % 4) (u / 256 % 256) (u / 65536)
  · have h0 : 0 ≠ h := by omega
    by_cases l : t < base
    --> l : t < base
    · rw [memory, if_pos (by omega)] at hh
      --> hh : boot (t - t % 64) = h
      have : ¬t < 131072 := fun _ => h0 (((boot_runs _).1 (by omega)).symm.trans hh)
      refine ⟨_, _, _, fun a _ => ?_, fun n _ => (if_pos (by omega)).symm, sound_far ok,
        (if_pos l).trans ((boot_runs t).2 h u (by omega) (.trans (congrArg _ (by omega)) hh) hu k)⟩
      --> a : ℕ;  x✝ : a < t  ⊢ below t a = memory T (64 * p) a
      simp (disch := omega) only [below, memory, if_pos]
    --> l : ¬t < base
    obtain ⟨i, rfl⟩ := Nat.exists_eq_add_of_le (not_lt.1 l)
    --> i : ℕ;  hh : memory T (64 * p) (base + i - (base + i) % 64) = h
    --> hu : ucode (h / 4294967296 - 1048576 + (base + i) % 64) = u
    --> k : 0 < (base + i) % 64 ∧ 1048576 ≤ h / 4294967296 ∧ u % 8 ≠ 0;  l : ¬base + i < base
    --> ⊢ ∃ m back probe, (∀ a < base + i, m a = memory T (64 * p) a) ∧ (∀ n < 131072, back n = memory T (64 * p) (base + i - 1 - n)) ∧ Sound (status c) probe ∧ memory T (64 * p) (base + i) = if u % 8 > 4 then V.field m probe (base + i) (h % 4294967296) (u / 8) else …
    rw [show (base + i) % 64 = i % 64 by omega] at hh hu k
    --> hh : memory T (64 * p) (base + i - i % 64) = h;  hu : ucode (h / 4294967296 - 1048576 + i % 64) = u
    --> k : 0 < i % 64 ∧ 1048576 ≤ h / 4294967296 ∧ u % 8 ≠ 0
    rw [memory, if_neg (by omega)] at hh
    --> hh : (if base + i - i % 64 - base < 64 * p then T (base + i - i % 64 - base) else 0) = h
    split_ifs at hh
    swap; /-> h✝ : ¬base + i - i % 64 - base < 64 * p;  hh : 0 = h -/ exact (h0 hh).elim
    --> h✝ : base + i - i % 64 - base < 64 * p;  hh : T (base + i - i % 64 - base) = h
    have : ¬i < 131072 := fun _ => h0 (((hT _).1 (by omega)).symm.trans hh)
    refine ⟨_, fun n => T (i - 1 - n), _, fun a _ => ?_, fun n _ => ?_, sound_hit ok, .trans ?_ ((hT i).2 h u (by omega) (.trans (congrArg _ (by omega)) hh) hu k)⟩
    --> a : ℕ;  x✝ : a < base + i  ⊢ memory T i a = memory T (64 * p) a
    all_goals unfold memory; split_ifs <;> first | omega | exact congrArg T (by omega)
  --> ok : mk_faults c = 0;  a : ℕ;  ha : a % 64 = 0
  --> ⊢ ∃ m old, (∀ a_1 < a + 64, m a_1 = memory T (64 * p) a_1) ∧ (∀ a_1 < a, old a_1 = if a_1 < base then bootact (a_1 / 64) else A ((a_1 - base) / 64)) ∧ (if a < base then bootact (a / 64) else A ((a - base) / 64)) = if m a / 4294967296 ≥ 1048576 ∧ m a % 4294967296 = a ∧ m (a + 1) > 1 then old (m (a + 12)) + old (m (a + 13)) + V.val m (m (a + 12)) (item 71 0 0) * two (m (m (a + 12) + 9 - 2)) else 0
  by_cases l : a < base
  --> l : a < base
  · have := bootact_eq (a / 64)
    --> this : bootact (a / 64) = total (below base) (fun a_1 => if a_1 / 64 < a / 64 then bootact (a_1 / 64) else 0) (0 + 64 * (a / 64))
    rw [show 0 + 64 * (a / 64) = a by omega] at this
    --> this : bootact (a / 64) = total (below base) (fun a_1 => if a_1 / 64 < a / 64 then bootact (a_1 / 64) else 0) a
    refine ⟨_, fun b => if b / 64 < a / 64 then bootact (b / 64) else 0, fun b _ => ?_, fun b _ => ?_, (if_pos l).trans this⟩ <;>
      simp (disch := omega) only [below, memory, if_pos]
  --> l : ¬a < base
  have := hA ((a - base) / 64)
  --> this : A ((a - base) / 64) = total (memory T (64 * p)) (fun a_1 => if a_1 < base then bootact (a_1 / 64) else if (a_1 - base) / 64 < (a - base) / 64 then A ((a_1 - base) / 64) else 0) (base + 64 * ((a - base) / 64))
  rw [show base + 64 * ((a - base) / 64) = a by omega] at this
  --> this : A ((a - base) / 64) = total (memory T (64 * p)) … a
  refine ⟨_, fun b => if b < base then bootact (b / 64) else if (b - base) / 64 < (a - base) / 64 then A ((b - base) / 64) else 0,
    fun _ _ => rfl, fun b _ => ite_congr rfl (fun _ => rfl) fun _ => if_pos (by omega), (if_neg l).trans this⟩

theorem verify_proved (F : Tables) (c need n) : Proved c (sp_verify c need n) := by
  induction n using Nat.strong_induction_on with | _ n ih
  --> ih : ∀ m < n, Proved c (sp_verify c need m)
  have h : Proved c (if n = 0 then 0 else sp_verify c need (n - 1)) := iteInduction (fun _ => .zero) fun _ => ih _ (by omega)
  rw [sp_verify]
  exact iteInduction (fun _ => h) fun _ => max_rec' _ h (attempt_proved F _ _ _)

/-- `h` holds by unfolding, for the bound that the program asserts. -/
theorem lower_of_facts {b : ℝ} (h : ∀ d, Passes d ↔ b + 20.73 * sp_unit ≤ sp_total d ∧ True) : Facts → Lower b := by
  intro ⟨f1, f2, f3, a, p, _⟩
  --> f1 : ∀ i < 4096, 18014398509481984 * rpow i ≤ ↑(geo i) ∧ ↑(i + 1) ≤ ex2 ↑(lgtab i) ∧ 1 + ex2 (-↑(4 * i)) ≤ ex2 ↑(addtab i)
  --> f2 : ∀ n < 25, ∀ b < n / 2 + 1, mono ((n + 1) * (n + 1) / 4 + b) = 30 * b + n
  --> f3 : ∀ f < nfmt, fsize f % 64 = 0 ∧ 0 < fsize f ∧ fsize f ≤ 65536 ∧ (∀ k < 26, ucode (fpc f + fsize f - 26 + k) = 5 + 8 * k) ∧ if f > 1 then fmtok f = 1 else ∀ c < 3, ∀ b < 15, ∀ a < 32, pos f (item (69 + c) a b) + 26 < fsize f ∧ min (pos f (item (69 + c) a b)) 1 = if b = 0 ∧ a ≤ 1 + 2 * f ∨ a + b = 1 then 1 else 0
  --> a : 0 < sp_unit;  p : 1 / 10 ^ 9 < Chance.law.real {d | Passes d};  right✝ : True
  simp only [h, and_true] at p
  --> p : 1 / 10 ^ 9 < Chance.law.real {d | b + 20.73 * sp_unit ≤ sp_total d}
  exact spot (X := sp_credit) (T := fun i => |sp_top i|) (δ := fun i => ↑(sp_eighths i + 1) / 8) Proved a (fun _ => by positivity) sum_proved
    (fun i u => ⟨_, ⟨min_le_left .., (verify_proved ⟨f1, f2, f3⟩ _ _ _).mono (min_le_right ..)⟩, rfl⟩) p

end
end Hn.L

end

section -- L.Main


theorem main : Facts → Lower (0.749391145728684) := Hn.L.lower_of_facts fun _ => Iff.rfl

end
```

## Numerical facts for the upper bound

The proof assumes some finite numerical facts, as the proposition `Facts`, with their definitions in the namespace `Numerics`. They were checked in ball arithmetic by a generated program, which isn't shown.

Some assertions are random. `Passes d` says that those hold for a draw `d` of independent uniform numbers, whose law is `Chance.law`. Of them, `Facts` says only that they hold with probability above 10⁻⁹.

## Proof for the upper bound

What is the same as in the lower bound's proof, or nearly so, is left out.

```lean
section -- 0.U.Walk.Poly
namespace Hn.U.Walk


namespace Fix
noncomputable section

variable {β : Type}

noncomputable abbrev sel (b : Bool) (x y : β) : β := Bool.rec y x b

@[simp] theorem sel_eq (b : Bool) (x y : β) : sel b x y = if b then x else y := by cases b <;> rfl

noncomputable abbrev below (z : β) (v : ℕ → β) (i j : ℕ) : β := sel (i.ble j) z (v j)


noncomputable def all (f : ℕ → Bool) (a n : ℕ) : Bool := Nat.rec true (fun k r => sel (f (a.add k)) r false) n

theorem all_step {f : ℕ → Bool} {a n : ℕ} (h : ∀ i < a, f i) (c : all f a n) : ∀ i < a + n, f i := by
  induction n with
  --> c : all f a 0 = true  ⊢ ∀ i < a + 0, f i = true
  | zero => exact h
  | succ n ih =>
    --> ih : all f a n = true → ∀ i < a + n, f i = true;  c : all f a (n + 1) = true
    --> ⊢ ∀ i < a + (n + 1), f i = true
    change sel (f (a + n)) (all f a n) false = true at c
    rw [sel_eq] at c
    --> c : (if f (a + n) = true then all f a n else false) = true
    grind

namespace D

end D


namespace P

end P

end
end Fix
end Hn.U.Walk


end

section -- 0.U.Walk.Fix
namespace Hn.U.Walk.Fix
noncomputable section

variable {α : ℕ → ℕ}

namespace G

end G

namespace R

variable  {x : ℝ} {bound : ℕ → ℕ}

end R

noncomputable abbrev Loc := ℕ

namespace Prog

end Prog

end
end Hn.U.Walk.Fix


end

section -- 0.Common.Basic
namespace Hn
open MeasureTheory Set


noncomputable def F {R : Type*} [Field R] (z : R × R) : R × R := (z.2, z.2 ^ 2 + 24 / 25 - z.1)


noncomputable def Finv {R : Type*} [Field R] (z : R × R) : R × R := (z.1 ^ 2 + 24 / 25 - z.2, z.1)


noncomputable def K : Set (ℝ × ℝ) := {z | ∀ n : ℕ, (F^[n] z).2 ≤ 6 / 5 ∧ (F^[n] z.swap).2 ≤ 6 / 5}

section
variable {R : Type*} [Field R ]

@[simp] theorem Finv_F (z : R × R) : Finv (F z) = z := by simp [F, Finv]

@[simp] theorem F_Finv (z : R × R) : F (Finv z) = z := by simp [F, Finv]

theorem F_swap (z : R × R) : F z.swap = (Finv z).swap := rfl

theorem F_swap_F (z : R × R) : F (F z).swap = z.swap := by rw [F_swap, Finv_F]

theorem iterate_F_swap (n : ℕ) (z : R × R) : F^[n] z.swap = (Finv^[n] z).swap := …  -- left out, as it's much like another proof

theorem F_injective : Function.Injective (F : R × R → R × R) :=
  Function.LeftInverse.injective Finv_F

end

theorem iterate_F_ofReal (n : ℕ) (z : ℝ × ℝ) :
    F^[n] ((z.1 : ℂ), (z.2 : ℂ)) = (((F^[n] z).1 : ℂ), ((F^[n] z).2 : ℂ)) := …  -- left out, as it's much like another proof

@[fun_prop] theorem continuous_F : Continuous (F : ℝ × ℝ → ℝ × ℝ) := by unfold F; fun_prop

@[fun_prop] theorem continuous_Finv : Continuous (Finv : ℝ × ℝ → ℝ × ℝ) := by unfold Finv; fun_prop

@[fun_prop] theorem differentiable_F : Differentiable ℂ (F : ℂ × ℂ → ℂ × ℂ) := by unfold F; fun_prop


noncomputable def Fh : ℝ × ℝ ≃ₜ ℝ × ℝ where
  toFun := F
  invFun := Finv
  left_inv := Finv_F
  right_inv := F_Finv
  continuous_toFun := continuous_F
  continuous_invFun := continuous_Finv

theorem measurePreserving_F : MeasurePreserving (F : ℝ × ℝ → ℝ × ℝ) := …  -- left out, as it's much like another proof

theorem measurePreserving_Finv : MeasurePreserving (Finv : ℝ × ℝ → ℝ × ℝ) :=
  MeasurePreserving.symm Fh.toMeasurableEquiv measurePreserving_F

theorem volume_preimage_F (n : ℕ) (A : Set (ℝ × ℝ)) : volume (F^[n] ⁻¹' A) = volume A := …  -- left out, as it's much like another proof

theorem volume_preimage_Finv (n : ℕ) (A : Set (ℝ × ℝ)) : volume (Finv^[n] ⁻¹' A) = volume A := …  -- left out, as it's much like another proof

theorem swap_mem_K {z : ℝ × ℝ} : z.swap ∈ K ↔ z ∈ K := by simp [K, and_comm]

theorem F_mem_K {z : ℝ × ℝ} : F z ∈ K ↔ z ∈ K := …  -- left out, as it's much like another proof

theorem iterate_mem_K {z : ℝ × ℝ} (n : ℕ) : F^[n] z ∈ K ↔ z ∈ K := …  -- left out, as it's much like another proof

theorem K_bounds {z : ℝ × ℝ} (h : z ∈ K) : z.1 ∈ Icc (-6 / 25) (6 / 5) ∧ z.2 ∈ Icc (-6 / 25) (6 / 5) := …  -- left out, as it's much like another proof

theorem isClosed_K : IsClosed K := …  -- left out, as it's much like another proof

theorem isCompact_K : IsCompact K :=
  (isCompact_Icc.prod isCompact_Icc).of_isClosed_subset isClosed_K fun _ => K_bounds

theorem volume_K_ne_top : volume K ≠ ⊤ := isCompact_K.measure_ne_top


noncomputable def Kplus : Set (ℝ × ℝ) := {z | ∃ R : ℝ, ∀ n : ℕ, (F^[n] z).2 ≤ R}

theorem iterate_mem_Kplus {z : ℝ × ℝ} (h : z ∈ Kplus) (k : ℕ) : F^[k] z ∈ Kplus :=
  h.imp fun R h n => by rw [← Function.iterate_add_apply]; exact h _

theorem lt_of_mem_Kplus {z : ℝ × ℝ} (h : z ∈ Kplus) (hb : 6 / 5 < z.2) : z.2 < z.1 := …  -- left out, as it's much like another proof

theorem subset_K {A : Set (ℝ × ℝ)} (hF : MapsTo F A A) (hG : MapsTo Finv A A) {R : ℝ}
    (hR : ∀ z ∈ A, z.2 ≤ R) : A ⊆ K := …  -- left out, as it's much like another proof

theorem volume_Kplus_le : volume Kplus ≤ volume K := …  -- left out, as it's much like another proof


theorem volume_le_K {A : Set (ℝ × ℝ)} (hF : MapsTo F A A) {R : ℝ} (hR : ∀ z ∈ A, z.2 ≤ R) :
    volume A ≤ volume K := …  -- left out, as it's much like another proof

theorem value_eq : value = 25 / 4 * volume.real K := …  -- left out, as it's much like another proof

end Hn


end

section -- 0.U.Val
namespace Hn.U
open MeasureTheory Set


noncomputable def sqr : Set (ℝ × ℝ) := {z | |z.1| ≤ 1 ∧ |z.2| ≤ 1}


noncomputable def par (c V N z : ℝ × ℝ) : ℝ × ℝ := (c.1 + z.1 * V.1 + z.2 * N.1, c.2 + z.1 * V.2 + z.2 * N.2)


noncomputable def slab (M i : ℕ) (z : ℝ × ℝ) : ℝ × ℝ := ((z.1 + 2 * i + 1) / M - 1, z.2)


noncomputable def slabs (M a m : ℕ) (z : ℝ × ℝ) : ℝ × ℝ := ((m * (z.1 + 1) + 2 * a) / M - 1, z.2)


noncomputable def Cmp (κ : ℝ) (z w : ℝ × ℝ) : Prop := |z.2 - w.2| ≤ κ * |z.1 - w.1|

noncomputable def Thin (κ a : ℝ) (S : Set (ℝ × ℝ)) : Prop := ∀ z ∈ S, ∀ w ∈ S, Cmp κ z w → |z.1 - w.1| ≤ 2 * a

variable {κ κ' a b W : ℝ} {A B S T : Set (ℝ × ℝ)} {X Y : ℝ × ℝ → ℝ × ℝ}

theorem exists_slab {M : ℕ} (hM : 0 < M) {x : ℝ} (hx : |x| ≤ 1) :
    ∃ i < M, (i : ℝ) ≤ (x + 1) * M / 2 ∧ (x + 1) * M / 2 ≤ i + 1 := by
  obtain ⟨h0, h1⟩ := abs_le.1 hx
  --> h0 : -1 ≤ x;  h1 : x ≤ 1
  have hM' : (0 : ℝ) < M := by exact_mod_cast hM
  have h2 : 0 ≤ (x + 1) * M / 2 := by nlinarith
  rcases h1.eq_or_lt with rfl | h1
  --> hx : |1| ≤ 1;  h0 : -1 ≤ 1;  h1 : 1 ≤ 1;  h2 : 0 ≤ (1 + 1) * ↑M / 2
  --> ⊢ ∃ i < M, ↑i ≤ (1 + 1) * ↑M / 2 ∧ (1 + 1) * ↑M / 2 ≤ ↑i + 1
  · exact ⟨M - 1, by omega, by rw [Nat.cast_pred hM]; /-> ⊢ ↑M - 1 ≤ (1 + 1) * ↑M / 2 ∧ (1 + 1) * ↑M / 2 ≤ ↑M - 1 + 1 -/ constructor <;> linarith⟩
  --> h1 : x < 1
  · exact ⟨_, (Nat.floor_lt h2).2 (by nlinarith), Nat.floor_le h2, (Nat.lt_floor_add_one _).le⟩


theorem par_slab (c V N : ℝ × ℝ) (M i : ℕ) : par c V N ∘ slab M i =
    par (c.1 + ((2 * i + 1) / M - 1) * V.1, c.2 + ((2 * i + 1) / M - 1) * V.2) (V.1 / M, V.2 / M) N := by
  funext z; simp only [Function.comp, par, slab]; /-> z : ℝ × ℝ  ⊢ (c.1 + ((z.1 + 2 * ↑i + 1) / ↑M - 1) * V.1 + z.2 * N.1, c.2 + ((z.1 + 2 * ↑i + 1) / ↑M - 1) * V.2 + z.2 * N.2) = (c.1 + ((2 * ↑i + 1) / ↑M - 1) * V.1 + z.1 * (V.1 / ↑M) + z.2 * N.1, c.2 + ((2 * ↑i + 1) / ↑M - 1) * V.2 + z.1 * (V.2 / ↑M) + z.2 * N.2) -/ congr 1 <;> ring

theorem par_slabs (c V N : ℝ × ℝ) (M a m : ℕ) : par c V N ∘ slabs M a m =
    par (c.1 + ((2 * a + m) / M - 1) * V.1, c.2 + ((2 * a + m) / M - 1) * V.2) (m * V.1 / M, m * V.2 / M) N := by
  funext z; simp only [Function.comp, par, slabs]; /-> z : ℝ × ℝ  ⊢ (c.1 + ((↑m * (z.1 + 1) + 2 * ↑a) / ↑M - 1) * V.1 + z.2 * N.1, c.2 + ((↑m * (z.1 + 1) + 2 * ↑a) / ↑M - 1) * V.2 + z.2 * N.2) = (… + z.1 * (↑m * V.1 / ↑M) + z.2 * N.1, … + z.1 * (↑m * V.2 / ↑M) + z.2 * N.2) -/ congr 1 <;> ring



theorem Thin.volume_le (hκ : 0 < κ) (ha : 0 ≤ a) (h : Thin κ a S) (hb : ∀ z ∈ S, ∀ w ∈ S, |z.2 - w.2| ≤ 2 * b) :
    volume S ≤ ENNReal.ofReal (4 * a * b) := by
  have hc : closure (S ×ˢ S) ⊆ {p | |p.1.2 - p.2.2| ≤ 2 * b} ∩ {p | |p.1.1 - p.2.1| ≤ 2 * a + |p.1.2 - p.2.2| / κ} := by
    refine closure_minimal (fun p hp => ⟨hb _ hp.1 _ hp.2, ?_⟩)
      ((isClosed_le (by fun_prop) (by fun_prop)).inter (isClosed_le (by fun_prop) (by fun_prop)))
    --> p : (ℝ × ℝ) × ℝ × ℝ;  hp : p ∈ S ×ˢ S  ⊢ p ∈ {p | |p.1.1 - p.2.1| ≤ 2 * a + |p.1.2 - p.2.2| / κ}
    by_cases c : Cmp κ p.1 p.2
    --> c : Cmp κ p.1 p.2
    · exact le_add_of_le_of_nonneg (h _ hp.1 _ hp.2 c) (by positivity)
    --> c : ¬Cmp κ p.1 p.2
    · exact le_add_of_nonneg_of_le (by positivity) ((le_div_iff₀' hκ).2 (not_le.1 c).le)
  rw [closure_prod_eq] at hc
  --> hc : closure S ×ˢ closure S ⊆ {p | |p.1.2 - p.2.2| ≤ 2 * b} ∩ {p | |p.1.1 - p.2.1| ≤ 2 * a + |p.1.2 - p.2.2| / κ}
  have diam {T : Set ℝ} {d : ℝ} (h : ∀ x ∈ T, ∀ y ∈ T, |x - y| ≤ d) : volume T ≤ ENNReal.ofReal d :=
    (Real.volume_le_diam T).trans (Metric.ediam_le_of_forall_dist_le h)
  refine (measure_mono subset_closure).trans ?_
  --> ⊢ volume (closure S) ≤ ENNReal.ofReal (4 * a * b)
  rw [Measure.volume_eq_prod, Measure.prod_apply_symm isClosed_closure.measurableSet,
    show 4 * a * b = 2 * a * (2 * b) by ring, ENNReal.ofReal_mul (by positivity)]
  --> ⊢ ∫⁻ (y : ℝ), volume ((fun x => (x, y)) ⁻¹' closure S) ≤ ENNReal.ofReal (2 * a) * ENNReal.ofReal (2 * b)
  refine le_trans (lintegral_mono fun y => ?_) ((lintegral_indicator_const_le (Prod.snd '' closure S) _).trans
    (mul_le_mul_right (diam ?_) _))
  --> y : ℝ  ⊢ … ≤ (Prod.snd '' closure S).indicator (fun x => ENNReal.ofReal (2 * a)) y
  · by_cases hy : y ∈ Prod.snd '' closure S
    --> hy : y ∈ Prod.snd '' closure S
    · rw [indicator_of_mem hy]
      --> ⊢ volume ((fun x => (x, y)) ⁻¹' closure S) ≤ ENNReal.ofReal (2 * a)
      exact diam fun x hx x' hx' => by simpa using (hc (mk_mem_prod (a := (x, y)) (b := (x', y)) hx hx')).2
    --> hy : y ∉ Prod.snd '' closure S
    · rw [eq_empty_of_forall_notMem (s := (fun x => (x, y)) ⁻¹' closure S) fun x hx => hy ⟨_, hx, rfl⟩]
      --> ⊢ volume ∅ ≤ (Prod.snd '' closure S).indicator (fun x => ENNReal.ofReal (2 * a)) y
      simp
  --> ⊢ ∀ x ∈ Prod.snd '' closure S, ∀ y ∈ Prod.snd '' closure S, |x - y| ≤ 2 * b
  · rintro _ ⟨z, hz, rfl⟩ _ ⟨w, hw, rfl⟩
    --> z : ℝ × ℝ;  hz : z ∈ closure S;  w : ℝ × ℝ;  hw : w ∈ closure S  ⊢ |z.2 - w.2| ≤ 2 * b
    exact (hc (mk_mem_prod hz hw)).1

theorem volume_swap (A : Set (ℝ × ℝ)) : volume (Prod.swap ⁻¹' A) = volume A :=
  MeasurePreserving.measure_preimage_equiv (f := MeasurableEquiv.prodComm) Measure.measurePreserving_swap _

theorem volume_inter_swap (S T : Set (ℝ × ℝ)) : volume (S ∩ Prod.swap ⁻¹' T) = volume (T ∩ Prod.swap ⁻¹' S) := by
  rw [← volume_swap, inter_comm]; /-> ⊢ volume (Prod.swap ⁻¹' (Prod.swap ⁻¹' T ∩ S)) = volume (T ∩ Prod.swap ⁻¹' S) -/ rfl

theorem Thin.volume_inter (ha : 0 ≤ a) (hb : 0 ≤ b) (hS : Thin 1 a S) (hT : Thin 1 b T) :
    volume (S ∩ Prod.swap ⁻¹' T) ≤ ENNReal.ofReal (4 * a * b) := by
  wlog hab : a ≤ b
  --> this : ∀ {a b : ℝ} {S T : Set (ℝ × ℝ)}, 0 ≤ a → 0 ≤ b → Thin 1 a S → Thin 1 b T → a ≤ b → volume (S ∩ Prod.swap ⁻¹' T) ≤ ENNReal.ofReal (4 * a * b)
  --> hab : ¬a ≤ b
  · rw [volume_inter_swap, mul_right_comm]
    --> ⊢ volume (T ∩ Prod.swap ⁻¹' S) ≤ ENNReal.ofReal (4 * b * a)
    exact this hb ha hT hS (not_le.1 hab).le
  --> hab : a ≤ b
  refine Thin.volume_le one_pos ha (fun z hz w hw => hS z hz.1 w hw.1) fun z hz w hw => ?_
  --> z : ℝ × ℝ;  hz : z ∈ S ∩ Prod.swap ⁻¹' T;  w : ℝ × ℝ;  hw : w ∈ S ∩ Prod.swap ⁻¹' T
  --> ⊢ |z.2 - w.2| ≤ 2 * b
  rcases le_total |z.2 - w.2| |z.1 - w.1| with h | h
  --> h : |z.2 - w.2| ≤ |z.1 - w.1|
  · linarith [hS z hz.1 w hw.1 (by simpa [Cmp] using h)]
  --> h : |z.1 - w.1| ≤ |z.2 - w.2|
  · exact hT _ hz.2 _ hw.2 (by simpa [Cmp] using h)

end Hn.U


end

section -- 0.U.ValHopf
namespace Hn.U
open MeasureTheory Set

variable {H S : ℕ → Set (ℝ × ℝ)} {cr : ℕ → ℕ} {D D' n b : ℕ} {z : ℝ × ℝ}

noncomputable def need (c : ℝ × ℝ → ℕ) : ℕ → ℝ × ℝ → ℕ
  | 0, _ => 0
  | n + 1, z => c z + (need c n (F z) - 1)

variable {c : ℝ × ℝ → ℕ}

theorem need_mono : Monotone (need c) := monotone_nat_of_le_succ fun n => by
  --> ⊢ need c n ≤ need c (n + 1)
  induction n with
  --> ⊢ need c 0 ≤ need c (0 + 1)
  | zero => exact fun _ => Nat.zero_le _
  --> ih : need c n ≤ need c (n + 1)  ⊢ need c (n + 1) ≤ need c (n + 1 + 1)
  | succ n ih => exact fun z => Nat.add_le_add_left (Nat.sub_le_sub_right (ih (F z)) 1) _


theorem hopf (hc : Measurable c) : volume (⋃ n, {z | 0 < need c n z}) ≤ ∫⁻ z, c z := by
  have hm (n) : Measurable (need c n) := by
    induction n with
    --> ⊢ Measurable (need c 0)
    | zero => exact measurable_const
    --> ih : Measurable (need c n)  ⊢ Measurable (need c (n + 1))
    | succ n ih => exact hc.add ((ih.comp measurePreserving_F.measurable).sub_const 1)
  have cast {f : ℝ × ℝ → ℕ} (h : Measurable f) : Measurable fun z => (f z : ENNReal) := measurable_from_nat.comp h
  have key (n) : (∫⁻ z, need c (n + 1) z) + volume {z | 0 < need c n z} = (∫⁻ z, c z) + ∫⁻ z, need c n z := by
    simp only [need, Nat.cast_add]
    --> ⊢ (∫⁻ (z : ℝ × ℝ), ↑(c z) + ↑(need c n (F z) - 1)) + volume {z | 0 < need c n z} = …
    rw [lintegral_add_left (cast hc), measurePreserving_F.lintegral_comp (cast ((hm n).sub_const 1)), add_assoc,
      ← lintegral_indicator_one (measurableSet_lt measurable_const (hm n)), ← lintegral_add_left (cast ((hm n).sub_const 1))]
    --> ⊢ ∫⁻ (a : ℝ × ℝ), ↑(c a) ∂volume + ∫⁻ (a : ℝ × ℝ), ↑(need c n a - 1) + {a | 0 < need c n a}.indicator 1 a ∂volume = …
    congr 2; funext z
    --> z : ℝ × ℝ  ⊢ ↑(need c n z - 1) + {a | 0 < need c n a}.indicator 1 z = ↑(need c n z)
    cases h : need c n z <;> simp [h]
  by_cases top : ∫⁻ z, c z = ⊤
  --> top : ∫⁻ (z : ℝ × ℝ), ↑(c z) = ⊤
  · simp [top]
  --> top : ¬∫⁻ (z : ℝ × ℝ), ↑(c z) = ⊤
  have fin (n) : ∫⁻ z, need c n z ≠ ⊤ := by
    induction n with
    --> ⊢ ∫⁻ (z : ℝ × ℝ), ↑(need c 0 z) ≠ ⊤
    | zero => simp [need]
    --> ih : ∫⁻ (z : ℝ × ℝ), ↑(need c n z) ≠ ⊤  ⊢ ∫⁻ (z : ℝ × ℝ), ↑(need c (n + 1) z) ≠ ⊤
    | succ n ih => exact (ENNReal.add_ne_top.1 (key n ▸ ENNReal.add_ne_top.2 ⟨top, ih⟩)).1
  rw [Monotone.measure_iUnion (s := fun n => {z | 0 < need c n z}) fun _ _ h z hz => lt_of_lt_of_le hz (need_mono h z)]
  --> ⊢ ⨆ i, volume {z | 0 < need c i z} ≤ ∫⁻ (z : ℝ × ℝ), ↑(c z)
  refine iSup_le fun n => ENNReal.le_of_add_le_add_left (fin (n + 1)) ?_
  --> n : ℕ
  --> ⊢ (∫⁻ (z : ℝ × ℝ), ↑(need c (n + 1) z)) + volume {z | 0 < need c n z} ≤ (∫⁻ (z : ℝ × ℝ), ↑(need c (n + 1) z)) + ∫⁻ (z : ℝ × ℝ), ↑(c z)
  rw [key, add_comm]
  --> ⊢ (∫⁻ (z : ℝ × ℝ), ↑(need c n z)) + ∫⁻ (z : ℝ × ℝ), ↑(c z) ≤ …
  gcongr with z
  --> z : ℝ × ℝ  ⊢ need c n z ≤ need c (n + 1) z
  exact need_mono n.le_succ z


end Hn.U


end

section -- 0.U.Walk.Spec
namespace Hn.U.Walk

noncomputable def cheb (i : ℕ) (x : ℝ) : ℝ := (Polynomial.Chebyshev.T ℝ i).eval x

noncomputable def cheb' (i : ℕ) (x : ℝ) : ℝ := (Polynomial.Chebyshev.T ℝ i).derivative.eval x

noncomputable def chebUp (j : ℕ) (y : ℝ) : ℝ := if j = 0 then 1 else 1 + cheb j y


noncomputable def poly (len : ℕ → ℕ) (c : ℕ → ℕ → ℝ) (a b : ℕ → ℝ → ℝ) (z : ℝ × ℝ) : ℝ :=
  ∑ i ∈ Finset.range (len 0), a i z.1 * ∑ j ∈ Finset.range (len i), c i j * b j z.2


noncomputable def Fits (len : ℕ → ℕ) (c : ℕ → ℕ → ℝ) (R₁ R₂ E Λ : ℝ) (G : ℝ × ℝ → ℝ) : Prop :=
  ∀ z ∈ sqr, |G z - poly len c cheb chebUp z| ≤ E ∧
    ∀ (u v : ℝ × ℝ) (ρ : ℝ), 0 ≤ ρ → |u.1| ≤ R₁ → |u.2| ≤ R₂ → |v.1| ≤ R₁ → |v.2| ≤ R₂ → |u.1 - v.1| ≤ ρ * R₁ → |u.2 - v.2| ≤ ρ * R₂ →
      |G (z + u) - G (z + v) - (poly len c cheb' chebUp z * (u.1 - v.1) + poly len c cheb cheb' z * (u.2 - v.2))| ≤ ρ * Λ


variable (P : ℕ → ℕ) (p : ℕ)

noncomputable def pR (j : ℕ) : ℕ := P (8 * p + (4 + j))

end Hn.U.Walk


end

section -- 0.U.Walk.Blocks
namespace Hn.U.Walk
open Walk.Fix Finset Polynomial
noncomputable section

@[simp] theorem cheb_zero (x : ℝ) : cheb 0 x = 1 := by simp [cheb]

@[simp] theorem cheb_one (x : ℝ) : cheb 1 x = x := by simp [cheb]

theorem cheb_half (n : ℕ) (x : ℝ) : cheb n x = 2 * cheb (n / 2) x * cheb (n - n / 2) x - cheb (n % 2) x := by
  have := congrArg (eval x) (Chebyshev.T_mul_T ℝ (n - n / 2 : ℕ) (n / 2 : ℕ))
  --> this : eval x (2 * Chebyshev.T ℝ ↑(n - n / 2) * Chebyshev.T ℝ ↑(n / 2)) = eval x (Chebyshev.T ℝ (↑(n - n / 2) + ↑(n / 2)) + Chebyshev.T ℝ (↑(n - n / 2) - ↑(n / 2)))
  rw [show ((n - n / 2 : ℕ) + (n / 2 : ℕ) : ℤ) = n by omega, show ((n - n / 2 : ℕ) - (n / 2 : ℕ) : ℤ) = (n % 2 : ℕ) by omega] at this
  --> this : … = eval x (Chebyshev.T ℝ ↑n + Chebyshev.T ℝ ↑(n % 2))
  simp only [eval_mul, eval_add, eval_ofNat] at this
  --> this : 2 * eval x (Chebyshev.T ℝ ↑(n - n / 2)) * eval x (Chebyshev.T ℝ ↑(n / 2)) = eval x (Chebyshev.T ℝ ↑n) + eval x (Chebyshev.T ℝ ↑(n % 2))
  unfold cheb
  --> ⊢ eval x (Chebyshev.T ℝ ↑n) = 2 * eval x (Chebyshev.T ℝ ↑(n / 2)) * eval x (Chebyshev.T ℝ ↑(n - n / 2)) - eval x (Chebyshev.T ℝ ↑(n % 2))
  linarith

theorem abs_cheb_le (n : ℕ) {x : ℝ} (h : |x| ≤ 1) : |cheb n x| ≤ 1 := Chebyshev.abs_eval_T_real_le_one _ h

noncomputable def twice (i : ℕ) : ℕ := if i = 0 then 1 else 2


noncomputable def term (x : ℝ) (b : ℕ → ℝ) (i : ℕ) : ℝ := (3 - 2 * twice i) * (b i - b (i + 1)) - twice i * b (i + 1) * (1 - x) + (b (i + 1) - b (i + 2))

theorem reinsch (x : ℝ) (n : ℕ) (b : ℕ → ℝ) (h : ∀ i, n ≤ i → b i = 0) :
    ∑ i ∈ range n, cheb i x * term x b i = b 0 - b 1 ∧ ∑ i ∈ range n, (cheb' i x * term x b i + cheb i x * (twice i * b (i + 1))) = 0 := by
  rcases n with _ | n
  --> h : ∀ (i : ℕ), 0 ≤ i → b i = 0
  --> ⊢ ∑ i ∈ range 0, cheb i x * term x b i = b 0 - b 1 ∧ ∑ i ∈ range 0, … = 0
  · simp [h]
  --> h : ∀ (i : ℕ), n + 1 ≤ i → b i = 0
  --> ⊢ ∑ i ∈ range (n + 1), cheb i x * term x b i = b 0 - b 1 ∧ ∑ i ∈ range (n + 1), … = 0
  suffices ∀ n, ∑ i ∈ range (n + 1), cheb i x * term x b i = b 0 - b 1 + cheb (n + 1) x * b (n + 1) - cheb n x * b (n + 2) ∧
      ∑ i ∈ range (n + 1), (cheb' i x * term x b i + cheb i x * (twice i * b (i + 1))) =
        cheb' (n + 1) x * b (n + 1) - cheb' n x * b (n + 2) by simpa [h] using this n
  intro n
  --> h : ∀ (i : ℕ), n✝ + 1 ≤ i → b i = 0
  induction n with
  --> h : ∀ (i : ℕ), n + 1 ≤ i → b i = 0
  --> ⊢ ∑ i ∈ range (0 + 1), cheb i x * term x b i = b 0 - b 1 + cheb (0 + 1) x * b (0 + 1) - cheb 0 x * b (0 + 2) ∧ ∑ i ∈ range (0 + 1), … = cheb' (0 + 1) x * b (0 + 1) - cheb' 0 x * b (0 + 2)
  | zero => norm_num [term, twice, cheb']; /-> ⊢ b 0 - b 1 - b 1 * (1 - x) + (b 1 - b 2) = b 0 - b 1 + x * b 1 - b 2 -/ ring
  | succ n ih =>
    --> ih : ∑ i ∈ range (n + 1), cheb i x * term x b i = b 0 - b 1 + cheb (n + 1) x * b (n + 1) - cheb n x * b (n + 2) ∧ ∑ i ∈ range (n + 1), (cheb' i x * term x b i + cheb i x * (↑(twice i) * b (i + 1))) = cheb' (n + 1) x * b (n + 1) - cheb' n x * b (n + 2)
    --> ⊢ ∑ i ∈ range (n + 1 + 1), cheb i x * term x b i = b 0 - b 1 + cheb (n + 1 + 1) x * b (n + 1 + 1) - cheb (n + 1) x * b (n + 1 + 2) ∧ ∑ i ∈ range (n + 1 + 1), … = cheb' (n + 1 + 1) x * b (n + 1 + 1) - cheb' (n + 1) x * b (n + 1 + 2)
    simp only [sum_range_succ _ (n + 1), ih]
    --> ⊢ b 0 - b 1 + cheb (n + 1) x * b (n + 1) - cheb n x * b (n + 2) + cheb (n + 1) x * term x b (n + 1) = … ∧ cheb' (n + 1) x * b (n + 1) - cheb' n x * b (n + 2) + (cheb' (n + 1) x * term x b (n + 1) + cheb (n + 1) x * (↑(twice (n + 1)) * b (n + 1 + 1))) = …
    simp [term, twice, cheb, cheb', add_assoc]
    constructor <;> ring

noncomputable def sgn (b : ℕ) : ℝ := 2 * b - 1

theorem abs_sgn {b : ℕ} (h : b < 2) : |sgn b| = 1 := by interval_cases b <;> norm_num [sgn]

theorem sgn_sgn {b : ℕ} (h : b < 2) (x : ℝ) : sgn b * (sgn b * x) = x := by interval_cases b <;> norm_num [sgn]


noncomputable abbrev push {β : Type} (a : β) (f : ℕ → β) (i : ℕ) : β := sel (i.beq 0) a (f (i - 1))

noncomputable def gain (Z : ℕ) : ℕ := min 29 (Z - 66)


namespace Centre

end Centre

namespace Kernel

end Kernel

end
end Hn.U.Walk


end

section -- 0.U.ValProb
namespace Hn.U
open MeasureTheory ProbabilityTheory Chance Finset

noncomputable def Pr (ok : Draw → Prop) : ℝ := law.real {d | ok d}

noncomputable def PrB (n : ℕ) (ok : Draw → ℕ → Prop) : ℝ := (∑ b ∈ range n, Pr (ok · b)) / n

noncomputable def reidx (f : List ℕ × ℕ → List ℕ × ℕ) (d : Draw) : Draw := fun k => d (f k)

noncomputable def shiftIdx (c : ℕ) : List ℕ × ℕ → List ℕ × ℕ
  | ([], j) => ([], c + j)
  | k => k


noncomputable def shift (d : Draw) (c : ℕ) : Draw := reidx (shiftIdx c) d

@[simp] theorem part_shift (d : Draw) (c i : ℕ) : part (shift d c) i = part d i := rfl

@[simp] theorem randint_shift (d : Draw) (c j n : ℕ) : randint (shift d c) j n = randint d (c + j) n := rfl

@[simp] theorem shift_shift (d : Draw) (c e : ℕ) : shift (shift d c) e = shift d (c + e) := by
  funext ⟨l, j⟩; /-> l : List ℕ;  j : ℕ  ⊢ shift (shift d c) e (l, j) = shift d (c + e) (l, j) -/ cases l <;> simp [shift, reidx, shiftIdx, add_assoc]

@[simp] theorem shift_zero (d : Draw) : shift d 0 = d := by
  funext ⟨l, j⟩; /-> l : List ℕ;  j : ℕ  ⊢ shift d 0 (l, j) = d (l, j) -/ cases l <;> simp [shift, reidx, shiftIdx]

theorem shiftIdx_injective (c : ℕ) : (shiftIdx c).Injective := by
  rintro ⟨_ | _, _⟩ ⟨_ | _, _⟩ <;> simp [shiftIdx]

variable {p q : Draw → Prop} {ok ok' : Draw → ℕ → Prop} {n m M : ℕ} {W₀ r r' : ℝ}

theorem Pr_nonneg : 0 ≤ Pr p := measureReal_nonneg

theorem Pr_le_one : Pr p ≤ 1 := measureReal_le_one

theorem Pr_mono (h : ∀ d, p d → q d) : Pr p ≤ Pr q := measureReal_mono h

theorem Pr_le {A : Set Draw} (h : ∀ d, p d → d ∈ A) : Pr p ≤ law.real A := measureReal_mono h

theorem Pr_or : Pr (fun d => p d ∨ q d) ≤ Pr p + Pr q := measureReal_union_le _ _

theorem Pr_eq_zero (h : ∀ d, ¬p d) : Pr p = 0 := by simp [Pr, h]

theorem exists_hull (p : Draw → Prop) : ∃ A, MeasurableSet A ∧ (∀ d, p d → d ∈ A) ∧ law.real A = Pr p :=
  ⟨toMeasurable law {d | p d}, measurableSet_toMeasurable _ _, fun _ h => subset_toMeasurable _ _ h,
    congrArg ENNReal.toReal (measure_toMeasurable _)⟩

theorem law_reidx {f} (hf : Function.Injective f) : MeasurePreserving (reidx f) law law :=
  ⟨by unfold reidx; fun_prop, Measure.map_infinitePi_infinitePi_of_inj hf⟩

theorem Pr_comp {f : Draw → Draw} (hf : MeasurePreserving f law law) : Pr (fun d => p (f d)) ≤ Pr p :=
  ENNReal.toReal_mono (measure_ne_top _ _) (hf.measure_preimage_le {d | p d})

theorem Pr_part (i : ℕ) : Pr (fun d => p (part d i)) ≤ Pr p := Pr_comp (law_part i)

theorem Pr_shift (c : ℕ) : Pr (fun d => p (shift d c)) ≤ Pr p := Pr_comp (law_reidx (shiftIdx_injective c))

theorem indep_reidx {f g} (h : ∀ a b, f a ≠ g b) : IndepFun (reidx f) (reidx g) law := by
  have h0 : iIndepFun (fun k (d : Draw) => d k) law := iIndepFun_infinitePi (X := fun _ u => u) (by fun_prop)
  have h1 := indep_iSup_of_disjoint (fun k => (measurable_pi_apply k).comap_le) h0.iIndep
    (Set.disjoint_range_iff.2 h)
  --> h1 : Indep (⨆ i ∈ Set.range f, MeasurableSpace.comap (fun f => f i) Subtype.instMeasurableSpace) (⨆ i ∈ Set.range g, MeasurableSpace.comap (fun f => f i) Subtype.instMeasurableSpace) law
  have key (f) : MeasurableSpace.pi.comap (reidx f) ≤
      ⨆ k ∈ Set.range f, MeasurableSpace.comap (fun d : Draw => d k) inferInstance := by
    simp only [MeasurableSpace.pi, MeasurableSpace.comap_iSup, MeasurableSpace.comap_comp, iSup_range]
    --> ⊢ ⨆ i, MeasurableSpace.comap ((fun b => b i) ∘ reidx f) Subtype.instMeasurableSpace ≤ ⨆ i, MeasurableSpace.comap (fun d => d (f i)) inferInstance
    rfl
  exact indep_of_indep_of_le_right (indep_of_indep_of_le_left h1 (key f)) (key g)


theorem Pr_forall_part (s : Finset ℕ) (p : ℕ → Draw → Prop) :
    Pr (fun d => ∀ i ∈ s, p i (part d i)) ≤ ∏ i ∈ s, Pr (p i) := by
  choose A hA hp e using fun i => exists_hull (p i)
  refine (Pr_le (A := ⋂ i ∈ s, (part · i) ⁻¹' A i)
    fun d h => Set.mem_iInter₂.2 fun i hi => hp _ _ (h i hi)).trans_eq ?_
  rw [Measure.real, indep_part.meas_biInter fun i _ => ⟨_, hA i, rfl⟩, ENNReal.toReal_prod]
  exact prod_congr rfl fun i _ => ((law_part i).measureReal_preimage (hA i).nullMeasurableSet).trans (e i)

theorem Pr_randint_reidx {f} {j : ℕ} (hf : Function.Injective f) (hj : ∀ k, f k ≠ ([], j)) (hn : 0 < n) :
    Pr (fun d => ok (reidx f d) (randint d j n)) ≤ PrB n ok := by
  choose A hA hp e using fun b => exists_hull (ok · b)
  --> A : ℕ → Set Draw;  hA : ∀ (b : ℕ), MeasurableSet (A b);  hp : ∀ (b : ℕ) (d : Draw), ok d b → d ∈ A b
  --> e : ∀ (b : ℕ), law.real (A b) = Pr fun x => ok x b
  rw [PrB, sum_div]
  --> ⊢ (Pr fun d => ok (reidx f d) (randint d j n)) ≤ ∑ i ∈ range n, (Pr fun x => ok x i) / ↑n
  refine (Pr_le (A := ⋃ b ∈ range n, reidx f ⁻¹' A b ∩ {d | randint d j n = b})
    fun d h => Set.mem_iUnion₂.2 ⟨_, mem_range.2 (randint_lt d j hn), hp _ _ h, rfl⟩).trans
    ((measureReal_biUnion_finset_le _ _).trans (sum_le_sum fun b hb => le_of_eq ?_))
  --> b : ℕ;  hb : b ∈ range n
  --> ⊢ law.real (reidx f ⁻¹' A b ∩ {d | randint d j n = b}) = (Pr fun x => ok x b) / ↑n
  rw [Measure.real, (indep_reidx (g := fun _ => ([], j)) fun a _ => hj a).meas_inter (t := {d | randint d j n = b}) ⟨_, hA b, rfl⟩
    ⟨_, measurable_randint j n (measurableSet_singleton b), rfl⟩, ENNReal.toReal_mul, ← Measure.real, ← Measure.real,
    law_randint j (mem_range.1 hb), (law_reidx hf).measureReal_preimage (hA b).nullMeasurableSet, e, mul_one_div]

theorem Pr_randint_part (i j : ℕ) (hn : 0 < n) : Pr (fun d => ok (part d i) (randint d j n)) ≤ PrB n ok :=
  Pr_randint_reidx (f := … (left out)

theorem Pr_randint_shift {c j : ℕ} (h : j < c) (hn : 0 < n) : Pr (fun d => ok (shift d c) (randint d j n)) ≤ PrB n ok :=
  Pr_randint_reidx (shiftIdx_injective c) (by rintro ⟨_ | _, _⟩ <;> simp [shiftIdx]; omega) hn

theorem PrB_nonneg : 0 ≤ PrB n ok := div_nonneg (sum_nonneg fun _ _ => Pr_nonneg) n.cast_nonneg

theorem PrB_le (h0 : 0 ≤ r) (h : ∀ b < n, Pr (ok · b) ≤ r) : PrB n ok ≤ r :=
  div_le_of_le_mul₀ n.cast_nonneg h0 ((sum_le_sum fun b hb => h b (mem_range.1 hb)).trans (by simp [mul_comm]))

theorem PrB_le_one : PrB n ok ≤ 1 := PrB_le zero_le_one fun _ _ => Pr_le_one

theorem PrB_one : PrB 1 ok = Pr (ok · 0) := by simp [PrB]

theorem PrB_mono (h : ∀ d, ∀ b < n, ok d b → ok' d b) : PrB n ok ≤ PrB n ok' :=
  div_le_div_of_nonneg_right (sum_le_sum fun b hb => Pr_mono fun d => h d b (mem_range.1 hb)) n.cast_nonneg

theorem sum_range_mul (f : ℕ → ℝ) (M n : ℕ) : ∑ b ∈ range (M * n), f b = ∑ i ∈ range M, ∑ b ∈ range n, f (i * n + b) := by
  induction M with
  | zero => simp
  | succ M ih => rw [Nat.succ_mul, sum_range_add, ih, sum_range_succ]

theorem PrB_mul_high : PrB (M * n) ok = (∑ i ∈ range M, PrB n fun d b => ok d (i * n + b)) / M := by
  simp only [PrB, sum_range_mul, ← sum_div, Nat.cast_mul]; /-> ⊢ (∑ i ∈ range M, ∑ b ∈ range n, Pr fun x => ok x (i * n + b)) / (↑M * ↑n) = (∑ i ∈ range M, ∑ b ∈ range n, Pr fun x => ok x (i * n + b)) / ↑n / ↑M -/ ring

theorem PrB_mul_low : PrB (M * n) ok = (∑ i ∈ range M, PrB n fun d b => ok d (b * M + i)) / M := by
  rw [mul_comm, PrB, sum_range_mul, sum_comm]
  --> ⊢ (∑ y ∈ range M, ∑ x ∈ range n, Pr fun x_1 => ok x_1 (x * M + y)) / ↑(n * M) = …
  simp only [PrB, ← sum_div, Nat.cast_mul]; /-> ⊢ … / (↑n * ↑M) = (∑ y ∈ range M, ∑ x ∈ range n, Pr fun x_1 => ok x_1 (x * M + y)) / ↑n / ↑M -/ ring


noncomputable def harm (x : Draw → ℝ) : ℝ := (∑ t ∈ range 256, (1 - Pr (x · * 256 ≤ t))) / 256

theorem sum_below (x c : ℝ) (n) : ∑ t ∈ range n, (if t < x then c else 0) = min (n : ℝ) ⌈x⌉₊ * c := by
  simp only [← Nat.lt_ceil, ← mem_range, sum_ite_mem, range_inter_range, sum_const, card_range, nsmul_eq_mul, Nat.cast_min]

theorem harm_const (x : ℝ) : harm (fun _ => x) = min (256 : ℝ) ⌈x * 256⌉₊ / 256 := by
  rw [harm, (sum_congr rfl fun t _ => ?_).trans (sum_below (x * 256) 1 256), mul_one, Nat.cast_ofNat]
  --> t : ℕ;  x✝ : t ∈ range 256  ⊢ (1 - Pr fun x_1 => x * 256 ≤ ↑t) = if ↑t < x * 256 then 1 else 0
  split <;> simp [Pr, ← not_lt, *]

theorem lt_one_of_level {x : ℝ} (h : n ∈ range 256) (hx : x * 256 ≤ n) : x < 1 := by
  grw [mem_range_succ_iff.1 h, Nat.cast_ofNat] at hx; /-> hx : x * 256 ≤ 255 -/ linarith

theorem harm_mono {x y : Draw → ℝ} (h : ∀ d, y d < 1 → x d ≤ y d) : harm x ≤ harm y := by
  unfold harm; gcongr with t ht
  --> t : ℕ;  ht : t ∈ range 256  ⊢ (Pr fun x => y x * 256 ≤ ↑t) ≤ Pr fun x_1 => x x_1 * 256 ≤ ↑t
  exact Pr_mono fun d o => by grw [h d (lt_one_of_level ht o), o]

theorem le_harm {x : Draw → ℝ} (h : ∀ d, x d < 1 → p d) : 1 - Pr p ≤ harm x := by
  grw [harm, ← sum_le_sum fun t ht => sub_le_sub_left (Pr_mono fun d o => h d (lt_one_of_level ht o)) 1, sum_const]
  --> ⊢ 1 - Pr p ≤ #(range 256) • (1 - Pr p) / 256
  simp

noncomputable def Sound (W₀ : ℝ) (n : ℕ) (ok : Draw → ℕ → Prop) (r : ℝ) : Prop := r ≤ W₀ * (1 - PrB n ok)


theorem Sound.fail (h : ∀ d, ∀ b < n, ¬ok d b) (hr : r ≤ W₀) : Sound W₀ n ok r := by
  have : PrB n ok = 0 := (PrB_le le_rfl fun b hb => (Pr_eq_zero fun d => h d b hb).le).antisymm PrB_nonneg
  simpa [Sound, this] using hr


theorem Sound.stop (hW : 0 ≤ W₀) (hr : r ≤ 0) : Sound W₀ n ok r :=
  hr.trans (mul_nonneg hW (sub_nonneg.2 PrB_le_one))


theorem Sound.mono (h : Sound W₀ n ok' r') (hW : 0 ≤ W₀) (hr : r ≤ r') (hok : ∀ d, ∀ b < n, ok d b → ok' d b) :
    Sound W₀ n ok r := by
  unfold Sound at *
  --> h : r' ≤ W₀ * (1 - PrB n ok')  ⊢ r ≤ W₀ * (1 - PrB n ok)
  linarith [mul_le_mul_of_nonneg_left (PrB_mono hok) hW]

theorem Sound.average {oks : ℕ → Draw → ℕ → Prop} {rs : ℕ → ℝ} (hM : 0 < M)
    (e : PrB m ok = (∑ i ∈ range M, PrB n (oks i)) / M) (hr : r ≤ (∑ i ∈ range M, rs i) / M)
    (h : ∀ i < M, Sound W₀ n (oks i) (rs i)) : Sound W₀ m ok r := by
  refine hr.trans ((div_le_div_of_nonneg_right (sum_le_sum fun i hi => h i (mem_range.1 hi)) M.cast_nonneg).trans_eq ?_)
  --> ⊢ (∑ i ∈ range M, W₀ * (1 - PrB n (oks i))) / ↑M = W₀ * (1 - PrB m ok)
  have : (0 : ℝ) < M := by exact_mod_cast hM
  simp only [e, ← mul_sum, sum_sub_distrib, sum_const, card_range, nsmul_eq_mul]
  --> ⊢ W₀ * (↑M * 1 - ∑ x ∈ range M, PrB n (oks x)) / ↑M = W₀ * (1 - (∑ x ∈ range M, PrB n (oks x)) / ↑M)
  field_simp


theorem Sound.split (oks : ℕ → Draw → ℕ → Prop) (rs : ℕ → ℝ) (hW : 0 ≤ W₀) (hM : 0 < M)
    (hr : r ≤ (∑ i ∈ range M, rs i) / M) (hok : ∀ d, ∀ b < M * n, ok d b → oks (b % M) d (b / M))
    (h : ∀ i < M, Sound W₀ n (oks i) (rs i)) : Sound W₀ (M * n) ok r :=
  .average hM PrB_mul_low hr fun i hi => (h i hi).mono hW le_rfl fun d b hb o => by
    --> ⊢ oks i d b
    obtain ⟨e1, e2⟩ := (Nat.div_mod_unique (a := b * M + i) (d := b) hM).2 ⟨by ring, hi⟩
    --> e1 : (b * M + i) / M = b;  e2 : (b * M + i) % M = i
    simpa only [e1, e2] using hok d _ (by nlinarith) o


theorem Sound.split_high (oks : ℕ → Draw → ℕ → Prop) (rs : ℕ → ℝ) (hW : 0 ≤ W₀) (hM : 0 < M)
    (hr : r ≤ (∑ i ∈ range M, rs i) / M) (hok : ∀ d, ∀ b < M * n, ok d b → oks (b / n) d (b % n))
    (h : ∀ i < M, Sound W₀ n (oks i) (rs i)) : Sound W₀ (M * n) ok r :=
  .average hM PrB_mul_high hr fun i hi => (h i hi).mono hW le_rfl fun d b hb o => by
    --> ⊢ oks i d b
    obtain ⟨e1, e2⟩ := (Nat.div_mod_unique (a := i * n + b) (d := i) (b.zero_le.trans_lt hb)).2 ⟨by ring, hb⟩
    --> e1 : (i * n + b) / n = i;  e2 : (i * n + b) % n = b
    simpa only [e1, e2] using hok d _ (by nlinarith) o

theorem Sound.of_Pr_le (h : Sound W₀ m ok' r) (hW : 0 ≤ W₀) (hok : ∀ b < n, Pr (ok · b) ≤ PrB m ok') :
    Sound W₀ n ok r := by
  unfold Sound at *
  --> h : r ≤ W₀ * (1 - PrB m ok')  ⊢ r ≤ W₀ * (1 - PrB n ok)
  linarith [mul_le_mul_of_nonneg_left (PrB_le PrB_nonneg hok) hW]


theorem Sound.refill (h : Sound W₀ m ok' r) (hW : 0 ≤ W₀) (hm : 0 < m) (i j : ℕ)
    (hok : ∀ d, ∀ b < n, ok d b → ok' (part d i) (randint d j m)) : Sound W₀ n ok r :=
  h.of_Pr_le hW fun b hb => (Pr_mono fun d => hok d b hb).trans (Pr_randint_part i j hm)

theorem Sound.refill_shift (h : Sound W₀ m ok' r) (hW : 0 ≤ W₀) (hm : 0 < m) {c j : ℕ} (hj : j < c)
    (hok : ∀ d, ∀ b < n, ok d b → ok' (shift d c) (randint d j m)) : Sound W₀ n ok r :=
  h.of_Pr_le hW fun b hb => (Pr_mono fun d => hok d b hb).trans (Pr_randint_shift hj hm)



theorem Sound.clone {W w v v' : ℝ} {k : ℕ} (p : ℕ → Draw → Prop) (hW₀ : 1 ≤ W₀) (hw : 1 ≤ w)
    (hv0 : 0 ≤ v) (hv1 : v ≤ 1) (hv : v ≤ w * v') (hk : (1 - 1 / (w * W₀)) ^ k ≤ 1 - W / W₀)
    (hok : ∀ d, ∀ b < n, ok d b → ∀ i < k, p i (part d i)) (h : ∀ i < k, Sound W₀ 1 (fun d _ => p i d) v') :
    Sound W₀ n ok (W * v) := by
  have h1 : 1 ≤ w * W₀ := by nlinarith
  have hp (i) (hi : i ∈ range k) : Pr (p i) ≤ 1 - v / (w * W₀) := by
    have := mul_le_mul_of_nonneg_left (h i (mem_range.1 hi)) (zero_le_one.trans hw)
    --> this : w * v' ≤ w * (W₀ * (1 - PrB 1 fun d x => p i d))
    rw [PrB_one] at this
    --> this : w * v' ≤ w * (W₀ * (1 - Pr fun x => p i x))
    rw [le_sub_comm, div_le_iff₀ (by linarith)]
    --> ⊢ v ≤ (1 - Pr (p i)) * (w * W₀)
    linarith
  have h2 : PrB n ok ≤ (1 - v / (w * W₀)) ^ k :=
    PrB_le (pow_nonneg (sub_nonneg.2 (div_le_one_of_le₀ (by linarith) (by linarith))) _) fun b hb =>
      (Pr_mono fun d o i hi => hok d b hb o i (mem_range.1 hi)).trans <| (Pr_forall_part (range k) p).trans <|
      (prod_le_prod (fun _ _ => Pr_nonneg) hp).trans (by simp)
  have h3 := (convexOn_pow (𝕜 := ℝ) k).2 (Set.mem_Ici.2 (sub_nonneg.2 (div_le_one_of_le₀ h1 (by linarith))))
    (Set.mem_Ici.2 zero_le_one) hv0 (sub_nonneg.2 hv1) (by ring)
  --> h3 : (fun x => x ^ k) (v • (1 - 1 / (w * W₀)) + (1 - v) • 1) ≤ v • (fun x => x ^ k) (1 - 1 / (w * W₀)) + (1 - v) • (fun x => x ^ k) 1
  simp only [smul_eq_mul, one_pow] at h3
  --> h3 : (v * (1 - 1 / (w * W₀)) + (1 - v) * 1) ^ k ≤ v * (1 - 1 / (w * W₀)) ^ k + (1 - v) * 1
  rw [show v * (1 - 1 / (w * W₀)) + (1 - v) * 1 = 1 - v / (w * W₀) by ring] at h3
  --> h3 : (1 - v / (w * W₀)) ^ k ≤ v * (1 - 1 / (w * W₀)) ^ k + (1 - v) * 1
  have h4 : v * W / W₀ ≤ 1 - PrB n ok := by
    rw [mul_div_assoc]; /-> ⊢ v * (W / W₀) ≤ 1 - PrB n ok -/ linarith [mul_le_mul_of_nonneg_left hk hv0]
  rw [div_le_iff₀ (by linarith)] at h4
  --> h4 : v * W ≤ (1 - PrB n ok) * W₀
  unfold Sound; /-> ⊢ W * v ≤ W₀ * (1 - PrB n ok) -/ linarith


theorem clone_count {x c : ℝ} {k : ℕ} (hx : 1 < x) (hk : c * (x - 1 / 2) ≤ k) : (1 - 1 / x) ^ k ≤ Real.exp (-c) := by
  have h0 : 0 < x - 1 := by linarith
  have h1 : 0 < x - 1 / 2 := by linarith
  have h := Real.le_log_one_add_of_nonneg (x := 1 / (x - 1)) (by positivity)
  --> h : 2 * (1 / (x - 1)) / (1 / (x - 1) + 2) ≤ Real.log (1 + 1 / (x - 1))
  have e : 1 - 1 / x = (1 + 1 / (x - 1))⁻¹ := eq_inv_of_mul_eq_one_left (by field_simp; /-> ⊢ x - 1 + 1 = x -/ ring)
  rw [show 2 * (1 / (x - 1)) / (1 / (x - 1) + 2) = 1 / (x - 1 / 2) by
    rw [div_eq_div_iff (by positivity) h1.ne']; field_simp; ring] at h
  --> h : 1 / (x - 1 / 2) ≤ Real.log (1 + 1 / (x - 1))
  rw [e, ← Real.log_le_iff_le_exp (by positivity), Real.log_pow, Real.log_inv]
  --> ⊢ ↑k * -Real.log (1 + 1 / (x - 1)) ≤ -c
  rw [← le_div_iff₀ h1, ← mul_one_div] at hk
  --> hk : c ≤ ↑k * (1 / (x - 1 / 2))
  linarith [mul_le_mul_of_nonneg_left h k.cast_nonneg]

end Hn.U


end

section -- 0.U.Walk.Prog
namespace Hn.U.Walk
open Walk.Fix Chance
noncomputable section
set_option genInjectivity false
set_option genSizeOf false

noncomputable abbrev frameErr (a e : ℕ) : ℕ := a % 65536 * e / 16384 + 19

noncomputable abbrev boost (k : ℕ) : ℕ := if k = 2 then 1100 else if k = 3 then 1261 else 214 * k + 495

namespace World

end World

end
end Hn.U.Walk


end

section -- 0.U.Atlas.Arc
namespace Hn.Atlas
open Finset Real intervalIntegral

noncomputable def Near (z : ℂ) : Prop := ∃ t : ℝ, |t| ≤ 1 ∧ ‖z - t‖ ≤ 1 / 65536

theorem Near.norm_le {z} (h : Near z) : ‖z‖ ≤ 17 / 16 := by
  obtain ⟨t, h, e⟩ := h
  --> t : ℝ;  h : |t| ≤ 1;  e : ‖z - ↑t‖ ≤ 1 / 65536
  linarith [norm_sub_norm_le z t, (Complex.norm_real t).trans_le h]

noncomputable def arc (k : ℕ) : ℝ := π * k / 12

noncomputable def arcW (k : ℕ) : ℝ := ((sin (arc (k + 1)) - sin (arc k)) / arc 1 - cos (arc (k + 1))) / (cos (arc k) - cos (arc (k + 1)))

noncomputable def arcMean (φ : ℝ → ℝ) : ℝ := (∑ k ∈ range 12, (arcW k * φ (cos (arc k)) + (1 - arcW k) * φ (cos (arc (k + 1))))) / 12

variable {φ G : ℝ → ℝ} {R t c : ℝ}

theorem half_mean (hφ : ConvexOn ℝ (Set.Icc (-1) 1) φ) (hG : Continuous G) (h : ∀ θ, G θ ≤ φ (cos θ)) : ∫ θ in 0..π, G θ ≤ π * arcMean φ := by
  refine le_of_eq_of_le (((sum_integral_adjacent_intervals (a := arc) (n := 12) (μ := MeasureTheory.volume) fun _ _ => hG.intervalIntegrable _ _)).trans (by simp [arc])).symm ?_
  --> ⊢ ∑ k ∈ range 12, ∫ (x : ℝ) in arc k..arc (k + 1), G x ≤ π * arcMean φ
  rw [arcMean, sum_div, mul_sum]
  --> ⊢ … ≤ ∑ i ∈ range 12, π * ((arcW i * φ (cos (arc i)) + (1 - arcW i) * φ (cos (arc (i + 1)))) / 12)
  refine sum_le_sum fun k hk => ?_
  --> k : ℕ;  hk : k ∈ range 12
  --> ⊢ … ≤ π * ((arcW k * φ (cos (arc k)) + (1 - arcW k) * φ (cos (arc (k + 1)))) / 12)
  have hk : (k + 1 : ℝ) ≤ 12 := by exact_mod_cast mem_range.1 hk
  have e : arc (k + 1) - arc k = π / 12 := by simp [arc]; /-> ⊢ π * (↑k + 1) / 12 - π * ↑k / 12 = π / 12 -/ ring
  have a : 0 ≤ arc k := by unfold arc; /-> ⊢ 0 ≤ π * ↑k / 12 -/ positivity
  have b : arc k < arc (k + 1) := by linarith [pi_pos]
  have c : arc (k + 1) ≤ π := by grw [arc, Nat.cast_succ, hk]; /-> ⊢ π * 12 / 12 ≤ π -/ simp
  have d := sub_pos.2 (cos_lt_cos_of_nonneg_of_le_pi a c b)
  --> d : 0 < cos (arc k) - cos (arc (k + 1))
  have m {θ} (h : θ ∈ Set.Icc (arc k) (arc (k + 1))) := And.intro (cos_le_cos_of_nonneg_of_le_pi a (h.2.trans c) h.1) (cos_le_cos_of_nonneg_of_le_pi (a.trans h.1) c h.2)
  --> m : ∀ {θ : ℝ}, θ ∈ Set.Icc (arc k) (arc (k + 1)) → cos θ ≤ cos (arc k) ∧ cos (arc (k + 1)) ≤ cos θ
  replace hφ := hφ.2 (cos_mem_Icc (arc k)) (cos_mem_Icc (arc (k + 1)))
  --> hφ : ∀ ⦃a b : ℝ⦄, 0 ≤ a → 0 ≤ b → a + b = 1 → φ (a • cos (arc k) + b • cos (arc (k + 1))) ≤ a • φ (cos (arc k)) + b • φ (cos (arc (k + 1)))
  rw [arcW, arc.eq_1 1]
  --> ⊢ … ≤ π * ((((sin (arc (k + 1)) - sin (arc k)) / (π * ↑1 / 12) - cos (arc (k + 1))) / (cos (arc k) - cos (arc (k + 1))) * φ (cos (arc k)) + (1 - ((sin (arc (k + 1)) - sin (arc k)) / (π * ↑1 / 12) - cos (arc (k + 1))) / (cos (arc k) - cos (arc (k + 1)))) * φ (cos (arc (k + 1)))) / 12)
  generalize cos (arc k) = u, cos (arc (k + 1)) = v at *
  --> u v : ℝ;  d : 0 < u - v;  m : ∀ {θ : ℝ}, θ ∈ Set.Icc (arc k) (arc (k + 1)) → cos θ ≤ u ∧ v ≤ cos θ
  --> hφ : ∀ ⦃a b : ℝ⦄, 0 ≤ a → 0 ≤ b → a + b = 1 → φ (a • u + b • v) ≤ a • φ u + b • φ v
  --> ⊢ … ≤ π * (((… - v) / (u - v) * φ u + (1 - (… - v) / (u - v)) * φ v) / 12)
  refine (integral_mono_on (g := fun θ => φ v + (cos θ - v) * ((φ u - φ v) / (u - v))) b.le (hG.intervalIntegrable _ _)
    (Continuous.intervalIntegrable (by fun_prop) _ _) fun θ hθ => (h θ).trans ?_).trans_eq ?_
  --> θ : ℝ;  hθ : θ ∈ Set.Icc (arc k) (arc (k + 1))
  --> ⊢ φ (cos θ) ≤ φ v + (cos θ - v) * ((φ u - φ v) / (u - v))
  · refine le_of_eq_of_le (congrArg φ ?_) ((hφ (div_nonneg (sub_nonneg.2 (m hθ).2) d.le) (div_nonneg (sub_nonneg.2 (m hθ).1) d.le) ?_).trans_eq ?_) <;>
      (try simp only [smul_eq_mul]) <;> field_simp <;> ring
  --> ⊢ ∫ (u_1 : ℝ) in arc k..arc (k + 1), φ v + (cos u_1 - v) * ((φ u - φ v) / (u - v)) = …
  · rw [integral_add, integral_mul_const, integral_sub]
    any_goals exact Continuous.intervalIntegrable (by fun_prop) _ _
    --> ⊢ (∫ (x : ℝ) in arc k..arc (k + 1), φ v) + ((∫ (x : ℝ) in arc k..arc (k + 1), cos x) - ∫ (x : ℝ) in arc k..arc (k + 1), v) * ((φ u - φ v) / (u - v)) = …
    simp [e]; field_simp; /-> ⊢ π * φ v * (u - v) + (12 * (sin (arc (k + 1)) - sin (arc k)) - π * v) * (φ u - φ v) = (12 * (sin (arc (k + 1)) - sin (arc k)) - π * v) * φ u + φ v * (π * (u - v) - (12 * (sin (arc (k + 1)) - sin (arc k)) - π * v)) -/ ring

theorem full_mean (hφ : ConvexOn ℝ (Set.Icc (-1) 1) φ) (hG : Continuous G) (h : ∀ θ, G θ ≤ φ (cos θ)) : ∫ θ in 0..2 * π, G θ ≤ 2 * π * arcMean φ := by
  have := half_mean (G := fun θ => G (2 * π - θ)) hφ (by fun_prop) fun θ => (h _).trans (by simp)
  --> this : ∫ (θ : ℝ) in 0..π, G (2 * π - θ) ≤ π * arcMean φ
  rw [integral_comp_sub_left, sub_zero, show 2 * π - π = π by ring] at this
  --> this : ∫ (x : ℝ) in π..2 * π, G x ≤ π * arcMean φ
  rw [← integral_add_adjacent_intervals (hG.intervalIntegrable _ π) (hG.intervalIntegrable _ _)]
  --> ⊢ (∫ (x : ℝ) in 0..π, G x) + ∫ (x : ℝ) in π..2 * π, G x ≤ 2 * π * arcMean φ
  linarith [half_mean hφ hG h]

noncomputable def hker (x : ℕ → ℝ) (R : ℝ) (n : ℕ) (t c : ℝ) : ℝ := R / √(∏ a ∈ range n, (R ^ 2 + x a ^ 2 - 2 * R * (x a * c))) / (R - 1 / 65536 - t * c)

theorem far_pos (hR : 17 / 16 < R) (ht : |t| ≤ 1) (hc : c ∈ Set.Icc (-1) 1) : 0 < R - 1 / 65536 - t * c ∧ 0 < R ^ 2 + t ^ 2 - 2 * R * (t * c) := by
  have : t * c ≤ |t| := by grw [le_abs_self (t * c), abs_mul, abs_le.2 hc, mul_one]
  exact ⟨by linarith, by nlinarith [sq_abs t]⟩

variable {x : ℕ → ℝ} {n : ℕ} {z : ℂ}

theorem hker_convex (hR : 17 / 16 < R) (hx : ∀ a ∈ range n, |x a| ≤ 1) (ht : |t| ≤ 1) : ConvexOn ℝ (Set.Icc (-1) 1) (hker x R n t) := by
  have e {c} (hc : c ∈ Set.Icc (-1) 1) : hker x R n t c = exp (log R - (∑ a ∈ range n, log (R ^ 2 + x a ^ 2 - 2 * R * (x a * c))) / 2 - log (R - 1 / 65536 - t * c)) := by
    rw [exp_sub, exp_sub, exp_half, exp_sum, exp_log (by linarith), exp_log (far_pos hR ht hc).1, prod_congr rfl fun a ha => exp_log (far_pos hR (hx a ha) hc).2, hker]
  refine ⟨convex_Icc _ _, fun u hu v hv a b ha hb s => ?_⟩
  --> u : ℝ;  hu : u ∈ Set.Icc (-1) 1;  v : ℝ;  hv : v ∈ Set.Icc (-1) 1;  a b : ℝ;  ha : 0 ≤ a;  hb : 0 ≤ b
  --> s : a + b = 1  ⊢ hker x R n t (a • u + b • v) ≤ a • hker x R n t u + b • hker x R n t v
  have l {p q} (hp : 0 < p) (hq : 0 < q) (r) (e : a * p + b * q = r) : a * log p + b * log q ≤ log r := by
    simpa [e] using strictConcaveOn_log_Ioi.concaveOn.2 hp hq ha hb s
  rw [e hu, e hv, e (convex_Icc _ _ hu hv ha hb s)]
  --> ⊢ rexp (log R - (∑ a_1 ∈ range n, log (R ^ 2 + x a_1 ^ 2 - 2 * R * (x a_1 * (a • u + b • v)))) / 2 - log (R - 1 / 65536 - t * (a • u + b • v))) ≤ a • rexp (log R - (∑ a ∈ range n, log (R ^ 2 + x a ^ 2 - 2 * R * (x a * u))) / 2 - log (R - 1 / 65536 - t * u)) + b • rexp (log R - (∑ a ∈ range n, log (R ^ 2 + x a ^ 2 - 2 * R * (x a * v))) / 2 - log (R - 1 / 65536 - t * v))
  refine (exp_le_exp.2 ?_).trans (convexOn_exp.2 trivial trivial ha hb s)
  --> ⊢ … - … ≤ a • … + b • …
  simp only [smul_eq_mul]
  --> ⊢ log R - (∑ x_1 ∈ range n, log (R ^ 2 + x x_1 ^ 2 - 2 * R * (x x_1 * (a * u + b * v)))) / 2 - log (R - 1 / 65536 - t * (a * u + b * v)) ≤ a * … + b * …
  refine (sub_le_sub (sub_le_sub_left (div_le_div_of_nonneg_right (sum_le_sum fun i hi => l (far_pos hR (hx i hi) hu).2 (far_pos hR (hx i hi) hv).2 _ (by linear_combination (R ^ 2 + x i ^ 2) * s)) zero_le_two) _)
    (l (far_pos hR ht hu).1 (far_pos hR ht hv).1 _ (by linear_combination (R - 1 / 65536) * s))).trans_eq ?_
  --> ⊢ log R - (∑ i ∈ range n, (a * log (R ^ 2 + x i ^ 2 - 2 * R * (x i * u)) + b * log (R ^ 2 + x i ^ 2 - 2 * R * (x i * v)))) / 2 - (a * log (R - 1 / 65536 - t * u) + b * log (R - 1 / 65536 - t * v)) = …
  rw [sum_add_distrib, ← mul_sum, ← mul_sum]; /-> ⊢ log R - (a * ∑ i ∈ range n, … + b * ∑ i ∈ range n, …) / 2 - … = … -/ linear_combination -log R * s

theorem hker_mix (hR : 17 / 16 < R) (ht : |t| ≤ 1) (hc : c ∈ Set.Icc (-1) 1) : hker x R n t c ≤ (1 + t) / 2 * hker x R n 1 c + (1 - t) / 2 * hker x R n (-1) c := by
  have := (convexOn_zpow (𝕜 := ℝ) (-1)).2 (@far_pos R 1 c hR (by simp) hc).1 (@far_pos R (-1) c hR (by simp) hc).1
    (show 0 ≤ (1 + t) / 2 by linarith [abs_le.1 ht]) (show 0 ≤ (1 - t) / 2 by linarith [abs_le.1 ht]) (by ring)
  --> this : (fun x => x ^ (-1)) (((1 + t) / 2) • (R - 1 / 65536 - 1 * c) + ((1 - t) / 2) • (R - 1 / 65536 - -1 * c)) ≤ ((1 + t) / 2) • (fun x => x ^ (-1)) (R - 1 / 65536 - 1 * c) + ((1 - t) / 2) • (fun x => x ^ (-1)) (R - 1 / 65536 - -1 * c)
  simp only [smul_eq_mul, zpow_neg_one] at this
  --> this : ((1 + t) / 2 * (R - 1 / 65536 - 1 * c) + (1 - t) / 2 * (R - 1 / 65536 - -1 * c))⁻¹ ≤ (1 + t) / 2 * (R - 1 / 65536 - 1 * c)⁻¹ + (1 - t) / 2 * (R - 1 / 65536 - -1 * c)⁻¹
  simp only [hker, div_eq_mul_inv (R / _), mul_left_comm (_ / 2 : ℝ), ← mul_add]
  --> ⊢ R / √(∏ a ∈ range n, (R ^ 2 + x a ^ 2 - 2 * R * (x a * c))) * (R - 1 / 65536 - t * c)⁻¹ ≤ R / √(∏ a ∈ range n, (R ^ 2 + x a ^ 2 - 2 * R * (x a * c))) * ((1 + t) / 2 * (R - 1 / 65536 - 1 * c)⁻¹ + (1 - t) / 2 * (R - 1 / 65536 - -1 * c)⁻¹)
  exact mul_le_mul_of_nonneg_left (le_of_eq_of_le (congrArg _ (by ring)) this) (by positivity)

theorem hker_le (hR : 17 / 16 < R) (ht : |t| ≤ 1) (hz : ‖z - t‖ ≤ 1 / 65536) (θ) :
    R / ‖∏ a ∈ range n, (circleMap 0 R θ - x a)‖ / ‖circleMap 0 R θ - z‖ ≤ hker x R n t (cos θ) := by
  have e (t : ℝ) : R ^ 2 + t ^ 2 - 2 * R * (t * cos θ) = ‖circleMap 0 R θ - t‖ ^ 2 := by
    simp [Complex.sq_norm, Complex.normSq_apply, circleMap]
    --> ⊢ R ^ 2 + t ^ 2 - 2 * R * (t * cos θ) = (R * cos θ - t) * (R * cos θ - t) + R * sin θ * (R * sin θ)
    linear_combination -R ^ 2 * sin_sq_add_cos_sq θ
  have : R - t * cos θ ≤ ‖circleMap 0 R θ - t‖ := le_of_sq_le_sq (by rw [← e]; nlinarith only [cos_sq_le_one θ]) (norm_nonneg _)
  simp only [hker, e, prod_pow, ← norm_prod, sqrt_sq (norm_nonneg _)]
  --> ⊢ … ≤ R / ‖∏ a ∈ range n, (circleMap 0 R θ - ↑(x a))‖ / (R - 1 / 65536 - t * cos θ)
  exact div_le_div_of_nonneg_left (by positivity) (far_pos hR ht (cos_mem_Icc θ)).1 (by linarith [norm_sub_le_norm_sub_add_norm_sub (circleMap 0 R θ) z t])

end Hn.Atlas


end

section -- 0.U.Atlas.Newton
namespace Hn.Atlas
open Finset

noncomputable def npi (x : ℕ → ℝ) (n : ℕ) (z : ℂ) : ℂ := ∏ a ∈ range n, (z - x a)

noncomputable def npd (x : ℕ → ℝ) (n a : ℕ) : ℝ := ∏ b ∈ range n, if b = a then 1 else x a - x b


noncomputable def dd (x : ℕ → ℝ) (f : ℂ → ℂ) (n : ℕ) : ℂ := ∑ a ∈ range (n + 1), f (x a) / npd x (n + 1) a

noncomputable def kapAt (x : ℕ → ℝ) (R : ℝ) (n : ℕ) (t : ℝ) : ℝ := arcMean (hker x R n t)

noncomputable def kap (x : ℕ → ℝ) (R : ℝ) (n : ℕ) : ℝ := max (kapAt x R n 1) (kapAt x R n (-1))

variable {x : ℕ → ℝ} {N n : ℕ} {R M : ℝ} {f : ℂ → ℂ} {m z : ℂ}

theorem npi_succ : npi x (n + 1) z = npi x n z * (z - x n) := prod_range_succ _ _

end Hn.Atlas


end

section -- 0.U.Atlas.Cheb
namespace Hn.Atlas
open Finset

noncomputable def cheb {R : Type*} [CommRing R] (z : R) : ℕ → R
  | 0 => 1
  | 1 => z
  | n + 2 => 2 * z * cheb z (n + 1) - cheb z n

variable {z : ℂ}

theorem Near.sub (h : Near z) {c r : ℝ} (h0 : 0 ≤ r) (h1 : -1 ≤ c - r) (h2 : c + r ≤ 1) : Near (c + r * z) := by
  obtain ⟨t, h, e⟩ := h
  --> t : ℝ;  h : |t| ≤ 1;  e : ‖z - ↑t‖ ≤ 1 / 65536
  rw [abs_le] at h
  --> h : -1 ≤ t ∧ t ≤ 1
  refine ⟨c + r * t, abs_le.2 ⟨by nlinarith [h.1], by nlinarith [h.2]⟩, ?_⟩
  --> ⊢ ‖↑c + ↑r * z - ↑(c + r * t)‖ ≤ 1 / 65536
  push_cast
  --> ⊢ ‖↑c + ↑r * z - (↑c + ↑r * ↑t)‖ ≤ 1 / 65536
  rw [add_sub_add_left_eq_sub, ← mul_sub, norm_mul, Complex.norm_of_nonneg h0]
  --> ⊢ r * ‖z - ↑t‖ ≤ 1 / 65536
  nlinarith

theorem Near.cheb_le (h : Near z) {τ : ℝ} {N : ℕ} (h1 : 1 ≤ τ) (hτ : N ^ 2 * (τ / 65536) + 1 ≤ τ) : ∀ i ≤ N, ‖cheb z i‖ ≤ τ := by
  obtain ⟨t, ht, e⟩ := h
  --> t : ℝ;  ht : |t| ≤ 1;  e : ‖z - ↑t‖ ≤ 1 / 65536
  obtain ⟨θ, rfl⟩ : ∃ θ, Real.cos θ = t := ⟨_, Real.cos_arccos (abs_le.1 ht).1 (abs_le.1 ht).2⟩
  obtain ⟨u, v, hu, hv, uv, s⟩ : ∃ u v : ℂ, ‖u‖ = 1 ∧ ‖v‖ = 1 ∧ u * v = 1 ∧ Real.cos θ = (u + v) / 2 :=
    ⟨_, _, Complex.norm_exp_ofReal_mul_I θ, Complex.norm_exp_ofReal_mul_I (-θ), by simp [← Complex.exp_add], by simp [Complex.cos]⟩
  rw [s] at e
  --> e : ‖z - (u + v) / 2‖ ≤ 1 / 65536
  let d i := cheb z i - (u ^ i + v ^ i) / 2
  have fin {i} (hi : i ≤ N) (h : ‖d i‖ ≤ i ^ 2 * (τ / 65536)) : ‖cheb z i‖ ≤ τ := by
    refine le_trans ?_ hτ
    --> ⊢ ‖cheb z i‖ ≤ ↑N ^ 2 * (τ / 65536) + 1
    rw [← sub_add_cancel (cheb z i) ((u ^ i + v ^ i) / 2)]
    --> ⊢ ‖cheb z i - (u ^ i + v ^ i) / 2 + (u ^ i + v ^ i) / 2‖ ≤ ↑N ^ 2 * (τ / 65536) + 1
    refine norm_add_le_of_le (h.trans (by gcongr)) ?_
    --> ⊢ ‖(u ^ i + v ^ i) / 2‖ ≤ 1
    rw [norm_div, div_le_one (by simp)]
    --> ⊢ ‖u ^ i + v ^ i‖ ≤ ‖2‖
    exact (norm_add_le _ _).trans (by norm_num [hu, hv])
  have key (i) (hi : i ≤ N) : ‖d i‖ ≤ i ^ 2 * (τ / 65536) ∧ ‖d (i + 1) - u * d i‖ ≤ (2 * i + 1) * (τ / 65536) := by
    induction i with
    --> hi : 0 ≤ N  ⊢ ‖d 0‖ ≤ ↑0 ^ 2 * (τ / 65536) ∧ ‖d (0 + 1) - u * d 0‖ ≤ (2 * ↑0 + 1) * (τ / 65536)
    | zero => norm_num [d, cheb]; /-> ⊢ ‖z - (u + v) / 2‖ ≤ τ / 65536 -/ linarith
    | succ i ih =>
      --> ih : i ≤ N → ‖d i‖ ≤ ↑i ^ 2 * (τ / 65536) ∧ ‖d (i + 1) - u * d i‖ ≤ (2 * ↑i + 1) * (τ / 65536)
      --> hi : i + 1 ≤ N
      --> ⊢ ‖d (i + 1)‖ ≤ ↑(i + 1) ^ 2 * (τ / 65536) ∧ ‖d (i + 1 + 1) - u * d (i + 1)‖ ≤ (2 * ↑(i + 1) + 1) * (τ / 65536)
      obtain ⟨a, b⟩ := ih (by omega)
      --> a : ‖d i‖ ≤ ↑i ^ 2 * (τ / 65536);  b : ‖d (i + 1) - u * d i‖ ≤ (2 * ↑i + 1) * (τ / 65536)
      have c : ‖d (i + 1)‖ ≤ (i + 1 : ℕ) ^ 2 * (τ / 65536) := by
        rw [← sub_add_cancel (d _) (u * d i)]
        --> ⊢ ‖d (i + 1) - u * d i + u * d i‖ ≤ ↑(i + 1) ^ 2 * (τ / 65536)
        exact (norm_add_le_of_le b (norm_mul_le_of_le hu.le a)).trans_eq (by push_cast; /-> ⊢ (2 * ↑i + 1) * (τ / 65536) + 1 * (↑i ^ 2 * (τ / 65536)) = (↑i + 1) ^ 2 * (τ / 65536) -/ ring)
      refine ⟨c, le_of_eq_of_le (congrArg _ ?_) ((norm_add_le_of_le (norm_mul_le_of_le hv.le b)
        (norm_mul_le_of_le Complex.norm_two.le (norm_mul_le_of_le e (fin hi c)))).trans_eq (by push_cast; /-> ⊢ 1 * ((2 * ↑i + 1) * (τ / 65536)) + 2 * (1 / 65536 * τ) = (2 * (↑i + 1) + 1) * (τ / 65536) -/ ring))⟩
      --> ⊢ d (i + 1 + 1) - u * d (i + 1) = v * (d (i + 1) - u * d i) + 2 * ((z - (u + v) / 2) * cheb z (i + 1))
      simp only [d, cheb]
      --> ⊢ 2 * z * cheb z (i + 1) - cheb z i - (u ^ (i + 1 + 1) + v ^ (i + 1 + 1)) / 2 - u * (cheb z (i + 1) - (u ^ (i + 1) + v ^ (i + 1)) / 2) = v * (cheb z (i + 1) - (u ^ (i + 1) + v ^ (i + 1)) / 2 - u * (cheb z i - (u ^ i + v ^ i) / 2)) + …
      linear_combination (cheb z i - (u ^ i + v ^ i) / 2 + (u ^ i + v ^ i) / 2) * uv
  exact fun i hi => fin hi (key i hi).1

theorem Near.cheb_small (h : Near z) {i} (hi : i ≤ 31) : ‖cheb z i‖ ≤ 66 / 65 := h.cheb_le (by norm_num) (by norm_num) i hi

theorem Near.npi_le (h : Near z) {x g : ℕ → ℝ} {K n : ℕ} {s : ℝ} (h0 : g 0 = -1) (h1 : g (K + 1) = 1)
    (hs : ∀ k < K + 1, ∏ a ∈ range n, (max |g k - x a| |g (k + 1) - x a| + 0.0000152587890625) ≤ s) : ‖npi x n z‖ ≤ s := by
  obtain ⟨t, ht, e⟩ := h
  --> t : ℝ;  ht : |t| ≤ 1;  e : ‖z - ↑t‖ ≤ 1 / 65536
  have ivt (K) (h : t ≤ g (K + 1)) : ∃ k < K + 1, g k ≤ t ∧ t ≤ g (k + 1) := by
    induction K with
    --> h1 : g (K + 1) = 1
    --> hs : ∀ k < K + 1, ∏ a ∈ range n, (max |g k - x a| |g (k + 1) - x a| + 152587890625e-16) ≤ s
    --> h : t ≤ g (0 + 1)  ⊢ ∃ k < 0 + 1, g k ≤ t ∧ t ≤ g (k + 1)
    | zero => exact ⟨0, one_pos, h0 ▸ (abs_le.1 ht).1, h⟩
    | succ K ih =>
      --> ih : t ≤ g (K + 1) → ∃ k < K + 1, g k ≤ t ∧ t ≤ g (k + 1);  h : t ≤ g (K + 1 + 1)
      --> ⊢ ∃ k < K + 1 + 1, g k ≤ t ∧ t ≤ g (k + 1)
      rcases le_total t (g (K + 1)) with c | c
      --> c : t ≤ g (K + 1)
      · exact (ih c).imp fun k h => ⟨by omega, h.2⟩
      --> c : g (K + 1) ≤ t
      · exact ⟨K + 1, by omega, c, h⟩
  obtain ⟨k, hk, l, r⟩ := ivt K (h1 ▸ (abs_le.1 ht).2)
  --> k : ℕ;  hk : k < K + 1;  l : g k ≤ t;  r : t ≤ g (k + 1)
  rw [npi, norm_prod]
  --> ⊢ ∏ b ∈ range n, ‖z - ↑(x b)‖ ≤ s
  refine (prod_le_prod (fun _ _ => norm_nonneg _) fun a _ => ?_).trans (hs k hk)
  --> a : ℕ;  x✝ : a ∈ range n  ⊢ ‖z - ↑(x a)‖ ≤ max |g k - x a| |g (k + 1) - x a| + 152587890625e-16
  rw [← sub_add_sub_cancel' (t : ℂ), ← Complex.ofReal_sub]
  --> ⊢ ‖↑(t - x a) + (z - ↑t)‖ ≤ max |g k - x a| |g (k + 1) - x a| + 152587890625e-16
  exact norm_add_le_of_le ((Complex.norm_real _).trans_le (abs_le_max_abs_abs (by linarith) (by linarith))) (e.trans (by norm_num))

theorem npi_cheb {x : ℕ → ℝ} {A : ℕ → ℕ → ℝ} {c r : ℝ} (h : ∀ n i, A n i = if n < i then 0 else if n = 0 then 1 else
    (c - x (n - 1)) * A (n - 1) i + r * 0.5 * (A (n - 1) (i + 1) + if i = 0 then 0 else if i = 1 then 2 * A (n - 1) 0 else A (n - 1) (i - 1)))
    (z : ℂ) {n N : ℕ} (hN : n < N) : npi x n (c + r * z) = ∑ i ∈ range N, A n i * cheb z i := by
  have h0 {n i} (l : n < i) : A n i = 0 := by rw [h, if_pos l]
  have key (a : ℕ → ℝ) (N) : ∑ i ∈ range (N + 2), (a (i + 1) + if i = 0 then 0 else if i = 1 then 2 * a 0 else a (i - 1) : ℝ) * cheb z i =
      2 * z * ∑ i ∈ range (N + 1), a i * cheb z i + a (N + 1) * cheb z N + a (N + 2) * cheb z (N + 1) := by
    induction N with
    --> hN : n < N
    --> ⊢ ∑ i ∈ range (0 + 2), … = 2 * z * ∑ i ∈ range (0 + 1), ↑(a i) * cheb z i + ↑(a (0 + 1)) * cheb z 0 + ↑(a (0 + 2)) * cheb z (0 + 1)
    | zero => simp [sum_range_succ, cheb]; /-> ⊢ ↑(a 1) + (↑(a 2) + 2 * ↑(a 0)) * z = 2 * z * ↑(a 0) + ↑(a 1) + ↑(a 2) * z -/ ring
    --> ih : ∑ i ∈ range (N + 2), ↑(a (i + 1) + if i = 0 then 0 else if i = 1 then 2 * a 0 else a (i - 1)) * cheb z i = 2 * z * ∑ i ∈ range (N + 1), ↑(a i) * cheb z i + ↑(a (N + 1)) * cheb z N + ↑(a (N + 2)) * cheb z (N + 1)
    --> ⊢ ∑ i ∈ range (N + 1 + 2), … = 2 * z * ∑ i ∈ range (N + 1 + 1), ↑(a i) * cheb z i + ↑(a (N + 1 + 1)) * cheb z (N + 1) + ↑(a (N + 1 + 2)) * cheb z (N + 1 + 1)
    | succ N ih => rw [sum_range_succ, ih, sum_range_succ _ (N + 1)]; simp [cheb]; /-> ⊢ 2 * z * ∑ i ∈ range (N + 1), ↑(a i) * cheb z i + ↑(a (N + 1)) * cheb z N + ↑(a (N + 2)) * cheb z (N + 1) + (↑(a (N + 2 + 1)) + ↑(a (N + 1))) * (2 * z * cheb z (N + 1) - cheb z N) = 2 * z * (∑ i ∈ range (N + 1), ↑(a i) * cheb z i + ↑(a (N + 1)) * cheb z (N + 1)) + ↑(a (N + 1 + 1)) * cheb z (N + 1) + ↑(a (N + 1 + 2)) * (2 * z * cheb z (N + 1) - cheb z N) -/ ring
  rw [eventually_constant_sum (N := n + 1) (fun i hi => by simp [h0 hi]) hN]
  --> ⊢ npi x n (↑c + ↑r * z) = ∑ k ∈ range (n + 1), ↑(A n k) * cheb z k
  clear hN
  induction n with
  --> ⊢ npi x 0 (↑c + ↑r * z) = ∑ k ∈ range (0 + 1), ↑(A 0 k) * cheb z k
  | zero => simp [npi, cheb, h 0 0]
  | succ n ih =>
    --> ih : npi x n (↑c + ↑r * z) = ∑ k ∈ range (n + 1), ↑(A n k) * cheb z k
    --> ⊢ npi x (n + 1) (↑c + ↑r * z) = ∑ k ∈ range (n + 1 + 1), ↑(A (n + 1) k) * cheb z k
    have k := key (A n) n
    --> k : ∑ i ∈ range (n + 2), ↑(A n (i + 1) + if i = 0 then 0 else if i = 1 then 2 * A n 0 else A n (i - 1)) * cheb z i = 2 * z * ∑ i ∈ range (n + 1), ↑(A n i) * cheb z i + ↑(A n (n + 1)) * cheb z n + ↑(A n (n + 2)) * cheb z (n + 1)
    rw [h0 n.lt_add_one, h0 (show n < n + 2 by omega), ← ih] at k
    --> k : … = 2 * z * npi x n (↑c + ↑r * z) + ↑0 * cheb z n + ↑0 * cheb z (n + 1)
    have s : ∑ i ∈ range (n + 2), A n i * cheb z i = npi x n (c + r * z) := by simp [sum_range_succ _ (n + 1), h0, ih]
    rw [npi_succ]
    --> ⊢ npi x n (↑c + ↑r * z) * (↑c + ↑r * z - ↑(x n)) = ∑ k ∈ range (n + 1 + 1), ↑(A (n + 1) k) * cheb z k
    linear_combination (norm := skip) -(r / 2 * k) - (c - x n) * s
    --> ⊢ … + (↑r / 2 * ∑ i ∈ range (n + 2), ↑(A n (i + 1) + if i = 0 then 0 else if i = 1 then 2 * A n 0 else A n (i - 1)) * cheb z i + (↑c - ↑(x n)) * ∑ i ∈ range (n + 2), ↑(A n i) * cheb z i) - (… + (↑r / 2 * (2 * z * npi x n (↑c + ↑r * z) + ↑0 * cheb z n + ↑0 * cheb z (n + 1)) + (↑c - ↑(x n)) * npi x n (↑c + ↑r * z))) = 0
    have e : ∑ i ∈ range (n + 1 + 1), A (n + 1) i * cheb z i = (c - x n) * ∑ i ∈ range (n + 2), A n i * cheb z i +
        r / 2 * ∑ i ∈ range (n + 2), (A n (i + 1) + if i = 0 then 0 else if i = 1 then 2 * A n 0 else A n (i - 1) : ℝ) * cheb z i := by
      rw [mul_sum, mul_sum, ← sum_add_distrib]
      --> ⊢ … = ∑ x_1 ∈ range (n + 2), ((↑c - ↑(x n)) * (↑(A n x_1) * cheb z x_1) + ↑r / 2 * (↑(A n (x_1 + 1) + if x_1 = 0 then 0 else if x_1 = 1 then 2 * A n 0 else A n (x_1 - 1)) * cheb z x_1))
      refine sum_congr rfl fun i hi => ?_
      --> i : ℕ;  hi : i ∈ range (n + 2)
      --> ⊢ ↑(A (n + 1) i) * cheb z i = (↑c - ↑(x n)) * (↑(A n i) * cheb z i) + ↑r / 2 * (↑(A n (i + 1) + if i = 0 then 0 else if i = 1 then 2 * A n 0 else A n (i - 1)) * cheb z i)
      rw [h, if_neg (by rw [mem_range] at hi; omega), if_neg n.add_one_ne_zero, Nat.add_sub_cancel, show (0.5 : ℝ) = 1 / 2 by norm_num]
      --> ⊢ ↑((c - x n) * A n i + r * (1 / 2) * …) * cheb z i = (↑c - ↑(x n)) * (↑(A n i) * cheb z i) + ↑r / 2 * (↑(A n (i + 1) + if i = 0 then 0 else if i = 1 then 2 * A n 0 else A n (i - 1)) * cheb z i)
      push_cast; /-> ⊢ ((↑c - ↑(x n)) * ↑(A n i) + ↑r * (1 / 2) * (↑(A n (i + 1)) + ↑(if i = 0 then 0 else …))) * cheb z i = … + ↑r / 2 * ((↑(A n (i + 1)) + ↑(if i = 0 then 0 else …)) * cheb z i) -/ ring
    rw [e]; push_cast; /-> ⊢ … + (↑r / 2 * ∑ x ∈ range (n + 2), (↑(A n (x + 1)) + ↑(if x = 0 then 0 else if x = 1 then 2 * A n 0 else A n (x - 1))) * cheb z x + …) - ((↑c - ↑(x n)) * ∑ i ∈ range (n + 2), ↑(A n i) * cheb z i + ↑r / 2 * ∑ x ∈ range (n + 2), (↑(A n (x + 1)) + ↑(if x = 0 then 0 else if x = 1 then 2 * A n 0 else A n (x - 1))) * cheb z x + (↑r / 2 * (2 * z * npi x n (↑c + ↑r * z) + 0 * cheb z n + 0 * cheb z (n + 1)) + …)) = 0 -/ ring

theorem Near.tail (h : Near z) {a : ℕ → ℝ} {p : ℂ} {n : ℕ} (hp : ∀ {N}, n < N → p = ∑ i ∈ range N, a i * cheb z i) (hn : n < 64) (k : ℕ) :
    ‖p - ∑ i ∈ range k, a i * cheb z i‖ ≤ (∑ j ∈ range (n + 1 - k), |a (k + j)|) * (66 / 65 * 1.0625) := by
  rw [@hp (k + (n + 1 - k)) (by omega), sum_range_add, add_sub_cancel_left, sum_mul]
  --> ⊢ ‖∑ x ∈ range (n + 1 - k), ↑(a (k + x)) * cheb z (k + x)‖ ≤ ∑ i ∈ range (n + 1 - k), |a (k + i)| * (66 / 65 * 1.0625)
  exact norm_sum_le_of_le _ fun j hj => norm_mul_le_of_le (Complex.norm_real _).le
    (h.cheb_le (N := 64) (by norm_num) (by norm_num) _ (by rw [mem_range] at hj; /-> j : ℕ;  hj : j < n + 1 - k  ⊢ k + j ≤ 64 -/ omega))

end Hn.Atlas


end

section -- 0.U.Atlas.Search
namespace Hn.Atlas

variable {α : Type} [LinearOrder α ] {key : ℕ → α} {x : α} {l n : ℕ}

noncomputable def Br (key : ℕ → α) (x : α) (l n : ℕ) : Prop := key l ≤ x ∧ x < key (l + n)

noncomputable def bstep (key : ℕ → α) (x : α) (k : ℕ → ℕ → ℕ) (l n : ℕ) : ℕ :=
  k (if n ≤ 1 ∨ x < key (l + n / 2) then l else l + n / 2) ((n + 1) / 2)

noncomputable def IsSearch (key : ℕ → α) (f : α → ℕ → ℕ → ℕ) : Prop := ∀ x l n, f x l n =
  (bstep key x <| bstep key x <| bstep key x <| bstep key x <| bstep key x <| bstep key x <| bstep key x <| bstep key x
    fun l _ => if n ≤ 256 then l else f x l ((n + 255) / 256)) l n

theorem Br.mono (hm : Monotone key) (h : Br key x l n) {m} (e : n ≤ m) : Br key x l m := ⟨h.1, h.2.trans_le (hm (by omega))⟩

theorem Br.step (hm : Monotone key) {k} (h : Br key x l n) (hk : ∀ l, Br key x l ((n + 1) / 2) → Br key x (k l ((n + 1) / 2)) 1) :
    Br key x (bstep key x k l n) 1 := by
  apply hk
  --> ⊢ Br key x (if n ≤ 1 ∨ x < key (l + n / 2) then l else l + n / 2) ((n + 1) / 2)
  split_ifs with c
  --> c : n ≤ 1 ∨ x < key (l + n / 2)  ⊢ Br key x l ((n + 1) / 2)
  · exact c.elim (fun _ => h.mono hm (by omega)) fun c => Br.mono hm ⟨h.1, c⟩ (by omega)
  --> c : ¬(n ≤ 1 ∨ x < key (l + n / 2))  ⊢ Br key x (l + n / 2) ((n + 1) / 2)
  · exact ⟨not_lt.1 (c ∘ .inr), h.2.trans_le (hm (by omega))⟩

theorem IsSearch.spec {f} (hf : IsSearch key f) (hm : Monotone key) (h : Br key x l n) : Br key x (f x l n) 1 := by
  induction n using Nat.strong_induction_on generalizing l with | _ n ih =>
  --> ih : ∀ m < n, ∀ {l : ℕ}, Br key x l m → Br key x (f x l m) 1
  rw [hf]
  --> ⊢ Br key x (bstep key x (bstep key x (bstep key x (bstep key x (bstep key x (bstep key x (bstep key x (bstep key x fun l x_1 => if n ≤ 256 then l else f x l ((n + 255) / 256)))))))) l n) 1
  iterate 8 refine h.step hm fun l h => ?_
  --> h✝⁷ : Br key x l✝⁷ n;  h✝⁶ : Br key x l✝⁶ ((n + 1) / 2);  h✝⁵ : Br key x l✝⁵ (((n + 1) / 2 + 1) / 2)
  --> h✝⁴ : Br key x l✝⁴ ((((n + 1) / 2 + 1) / 2 + 1) / 2)
  --> h✝³ : Br key x l✝³ (((((n + 1) / 2 + 1) / 2 + 1) / 2 + 1) / 2)
  --> h✝² : Br key x l✝² ((((((n + 1) / 2 + 1) / 2 + 1) / 2 + 1) / 2 + 1) / 2)
  --> h✝¹ : Br key x l✝¹ (((((((n + 1) / 2 + 1) / 2 + 1) / 2 + 1) / 2 + 1) / 2 + 1) / 2)
  --> h✝ : Br key x l✝ ((((((((n + 1) / 2 + 1) / 2 + 1) / 2 + 1) / 2 + 1) / 2 + 1) / 2 + 1) / 2)
  --> h : Br key x l (((((((((n + 1) / 2 + 1) / 2 + 1) / 2 + 1) / 2 + 1) / 2 + 1) / 2 + 1) / 2 + 1) / 2)
  --> ⊢ Br key x (if n ≤ 256 then l else f x l ((n + 255) / 256)) 1
  split_ifs with c
  --> c : n ≤ 256  ⊢ Br key x l 1
  · exact h.mono hm (by omega)
  --> c : ¬n ≤ 256  ⊢ Br key x (f x l ((n + 255) / 256)) 1
  · exact ih _ (by omega) (h.mono hm (by omega))

theorem IsSearch.floor {f} {x : ℝ} (hf : IsSearch Nat.cast f) (h0 : l ≤ x) (h1 : x < l + n) : f x l n = ⌊x⌋₊ :=
  ((Nat.floor_eq_iff (l.cast_nonneg.trans h0)).2 (by simpa [Br] using hf.spec Nat.mono_cast (n := n) ⟨h0, by simpa using h1⟩)).symm

end Hn.Atlas


end

section -- 0.U.Atlas.Digit
namespace Hn.Atlas
open Finset

noncomputable def mh (d a : ℕ) : ℕ := d / 268435456 * (a / 268435456) + (d / 268435456 * (a % 268435456) + d % 268435456 * (a / 268435456)) / 268435456 + (144115188075855872 - d - a) / 2

noncomputable def ml (d a : ℕ) : ℕ := d % 268435456 * (a % 268435456) + (d / 268435456 * (a % 268435456) + d % 268435456 * (a / 268435456)) % 268435456 * 268435456 + (d + a) % 2 * 36028797018963968


noncomputable def full (d a : ℕ) : ℝ := (mh d a - 54043195528445952) * 72057594037927936 + ml d a


noncomputable def half (d a : ℕ) : ℝ := mh d a - 54043195528445951

noncomputable def nxt (v : ℝ) (m : ℕ) : ℝ := v * 72057594037927936 - (m - 36028797018963968)


noncomputable def Dig (v : ℝ) (m : ℕ) : Prop := m < 72057594037927936 ∧ |nxt v m| ≤ 0.51

noncomputable def Dig3 (v : ℝ) (a b c : ℕ) : Prop := Dig v a ∧ Dig (nxt v a) b ∧ Dig (nxt (nxt v a) b) c

noncomputable def Rem (v y : ℝ) : Prop := y = (v + 36028797018963968 / 72057594037927935) * 72057594037927936 ∧ 0 ≤ y ∧ y < 72057594037927936

variable {v y : ℝ} {d a b c : ℕ}

theorem abs_add_le_of {a b c d : ℝ} (h : |a| ≤ c) (k : |b| ≤ d) : |a + b| ≤ c + d := (abs_add_le a b).trans (add_le_add h k)

theorem full_eq (hd : d ≤ 72057594037927936) (ha : a < 72057594037927936) : full d a = (d - 36028797018963968) * (a - 36028797018963968) := by
  have : d * a = d / 268435456 * (a / 268435456) * 72057594037927936 + (d / 268435456 * (a % 268435456) + d % 268435456 * (a / 268435456)) * 268435456 + d % 268435456 * (a % 268435456) := by
    conv_lhs => rw [← d.div_add_mod 268435456, ← a.div_add_mod 268435456]
    --> ⊢ (268435456 * (d / 268435456) + d % 268435456) * (268435456 * (a / 268435456) + a % 268435456) = …
    ring
  have : mh d a * 72057594037927936 + ml d a + (d + a) * 36028797018963968 = d * a + 72057594037927936 * 72057594037927936 := by
    rw [this, mh, ml]
    generalize d / 268435456 * (a % 268435456) + d % 268435456 * (a / 268435456) = m
    --> m : ℕ
    --> ⊢ (d / 268435456 * (a / 268435456) + m / 268435456 + (144115188075855872 - d - a) / 2) * 72057594037927936 + (d % 268435456 * (a % 268435456) + m % 268435456 * 268435456 + (d + a) % 2 * 36028797018963968) + (d + a) * 36028797018963968 = d / 268435456 * (a / 268435456) * 72057594037927936 + m * 268435456 + d % 268435456 * (a % 268435456) + …
    have := m.div_add_mod 268435456
    --> this : 268435456 * (m / 268435456) + m % 268435456 = m
    have : (144115188075855872 - d - a) / 2 * 2 + (d + a) % 2 + d + a = 144115188075855872 := by clear * - hd ha; omega
    linarith
  rify at this
  --> this : ↑(mh d a) * 72057594037927936 + ↑(ml d a) + (↑d + ↑a) * 36028797018963968 = ↑d * ↑a + …
  unfold full; /-> ⊢ (↑(mh d a) - 54043195528445952) * 72057594037927936 + ↑(ml d a) = … -/ linarith

theorem Dig.half (h : Dig v a) (hd : d ≤ 72057594037927936) : |half d a - (d - 36028797018963968) * v| ≤ 2 := by
  have e := full_eq hd h.1
  --> e : full d a = (↑d - 36028797018963968) * (↑a - 36028797018963968)
  have l : ml d a ≤ 5 * 36028797018963968 := by
    have := Nat.mul_le_mul (d.mod_lt (y := 268435456) (by norm_num)).le (a.mod_lt (y := 268435456) (by norm_num)).le
    --> this : d % 268435456 * (a % 268435456) ≤ 268435456 * 268435456
    unfold ml; /-> ⊢ d % 268435456 * (a % 268435456) + (d / 268435456 * (a % 268435456) + d % 268435456 * (a / 268435456)) % 268435456 * 268435456 + (d + a) % 2 * 36028797018963968 ≤ 5 * 36028797018963968 -/ omega
  rify at hd l
  --> hd : ↑d ≤ 72057594037927936;  l : ↑(ml d a) ≤ 5 * 36028797018963968
  have s : |(d - 36028797018963968) * nxt v a| ≤ 36028797018963968 * 0.51 := by
    rw [abs_mul]
    --> ⊢ |↑d - 36028797018963968| * |nxt v a| ≤ 36028797018963968 * 0.51
    exact mul_le_mul (abs_le.2 ⟨by simp, by linarith⟩) h.2 (abs_nonneg _) (by norm_num)
  have := (ml d a).cast_nonneg (α := ℝ)
  --> this : 0 ≤ ↑(ml d a)
  simp only [abs_le, nxt, full, Atlas.half] at *
  --> e : (↑(mh d a) - 54043195528445952) * 72057594037927936 + ↑(ml d a) = …
  --> s : -(36028797018963968 * 0.51) ≤ (↑d - 36028797018963968) * (v * 72057594037927936 - (↑a - 36028797018963968)) ∧ (↑d - 36028797018963968) * (v * 72057594037927936 - (↑a - 36028797018963968)) ≤ 36028797018963968 * 0.51
  --> ⊢ -2 ≤ ↑(mh d a) - 54043195528445951 - (↑d - 36028797018963968) * v ∧ ↑(mh d a) - 54043195528445951 - (↑d - 36028797018963968) * v ≤ 2
  constructor <;> linarith [s.1, s.2]

theorem rem_first (h : |v| < 0.49) : Rem v ((v + 36028797018963968 / 72057594037927935) * 72057594037927936) :=
  ⟨rfl, by linarith [(abs_lt.1 h).1], by linarith [(abs_lt.1 h).2]⟩

theorem Rem.next {f : ℝ → ℕ} (h : Rem v y) (hf : ∀ y : ℝ, 0 ≤ y → y < 72057594037927936 → f y = ⌊y⌋₊) (e : a = f y) : Dig v a ∧ Rem (nxt v a) ((y - a) * 72057594037927936) := by
  obtain ⟨h, h0, h1⟩ := h
  --> h : y = (v + 36028797018963968 / 72057594037927935) * 72057594037927936;  h0 : 0 ≤ y
  --> h1 : y < 72057594037927936
  rw [hf y h0 h1] at e
  --> e : a = ⌊y⌋₊
  have a0 := e ▸ Nat.floor_le h0
  --> a0 : ↑a ≤ y
  have a1 := e ▸ Nat.lt_floor_add_one y
  --> a1 : y < ↑a + 1
  unfold Dig Rem nxt
  --> ⊢ (a < 72057594037927936 ∧ |v * 72057594037927936 - (↑a - 36028797018963968)| ≤ 0.51) ∧ (y - ↑a) * 72057594037927936 = (v * 72057594037927936 - (↑a - 36028797018963968) + 36028797018963968 / 72057594037927935) * 72057594037927936 ∧ 0 ≤ (y - ↑a) * 72057594037927936 ∧ (y - ↑a) * 72057594037927936 < 72057594037927936
  exact ⟨⟨by exact_mod_cast a0.trans_lt h1, abs_le.2 ⟨by linarith, by linarith⟩⟩, by linarith, by linarith, by linarith⟩

theorem Dig.two (h : Dig v a) (k : Dig (nxt v a) b) (hd : d ≤ 72057594037927936) : |full d a + Atlas.half d b - (d - 36028797018963968) * (72057594037927936 * v)| ≤ 2 := by
  convert k.half hd using 2
  --> ⊢ … = Atlas.half d b - (↑d - 36028797018963968) * nxt v a
  rw [full_eq hd h.1, nxt]; /-> ⊢ (↑d - 36028797018963968) * (↑a - 36028797018963968) + Atlas.half d b - … = Atlas.half d b - (↑d - 36028797018963968) * (v * 72057594037927936 - (↑a - 36028797018963968)) -/ ring

theorem Dig3.three (h : Dig3 v a b c) (hd : d ≤ 72057594037927936) : |full d a * 72057594037927936 + full d b + half d c - (d - 36028797018963968) * (72057594037927936 ^ 2 * v)| ≤ 2 := by
  convert h.2.2.half hd using 2
  --> ⊢ … = half d c - (↑d - 36028797018963968) * nxt (nxt v a) b
  rw [full_eq hd h.1.1, full_eq hd h.2.1.1, nxt, nxt]; /-> ⊢ (↑d - 36028797018963968) * (↑a - 36028797018963968) * 72057594037927936 + (↑d - 36028797018963968) * (↑b - 36028797018963968) + half d c - … = half d c - (↑d - 36028797018963968) * ((v * 72057594037927936 - (↑a - 36028797018963968)) * 72057594037927936 - (↑b - 36028797018963968)) -/ ring




noncomputable def IsLoop (f : ℕ → ℕ → ℕ) (rd mat : ℕ → ℕ) (F : ℕ → ℕ → ℕ → ℕ) : Prop :=
  ∀ n i m, n < 64 → F n i m = ∑ k ∈ range n, f (rd (i + k)) (mat (m + k) % 72057594037927936)

noncomputable def terms (f : ℕ → ℕ) (n U : ℕ) : ℕ → ℕ := U.rec (fun _ => 0) fun _ r k => if k < n then f k + r (k + 1) else 0

theorem terms_eq (f n U k) : terms f n U k = ∑ j ∈ Ico k (min n (k + U)), f j := by
  induction U generalizing k with
  --> ⊢ terms f n 0 k = ∑ j ∈ Ico k (min n (k + 0)), f j
  | zero => simp [terms]
  | succ U ih =>
    --> ih : ∀ (k : ℕ), terms f n U k = ∑ j ∈ Ico k (min n (k + U)), f j
    --> ⊢ terms f n (U + 1) k = ∑ j ∈ Ico k (min n (k + (U + 1))), f j
    refine ite_eq_iff'.2 ⟨fun h => ?_, fun h => by rw [Ico_eq_empty (by omega), sum_empty]⟩
    --> h : k < n
    --> ⊢ f k + Nat.rec (motive := fun x => ℕ → ℕ) (fun x => 0) (fun x r k => if k < n then f k + r (k + 1) else 0) U (k + 1) = …
    rw [sum_eq_sum_Ico_succ_bot (by omega), add_comm U, ← add_assoc, ← ih]; /-> ⊢ … = f k + terms f n U (k + 1) -/ rfl

noncomputable def Blocks (U : ℕ) (B F : ℕ → ℕ → ℕ → ℕ) : Prop := ∀ n i m, F n i m = B n i m + if U < n then F (n - U) (i + U) (m + U) else 0

theorem either {P} {_ : Decidable P} (h : c = if P then a else b) : c = a ∨ c = b := h ▸ ite_eq_or_eq ..

theorem isLoop {f : ℕ → ℕ → ℕ} {rd mat : ℕ → ℕ} (U) (S B F : ℕ → ℕ → ℕ → ℕ) (hU : 0 < U)
    (hS : ∀ n i m, S n i m = if n = 0 then 0 else S (n - 1) i m + f (rd (i + (n - 1))) (mat (m + (n - 1)) % 72057594037927936))
    (hB : ∀ n i m, B n i m = terms (fun k => f (rd (i + k)) (mat (m + k) % 72057594037927936)) n U 0 ∨ B n i m = S (min n U) i m)
    (hF : Blocks U B F) : IsLoop f rd mat F := by
  replace hB (n i m) : B n i m = ∑ k ∈ range (min n U), f (rd (i + k)) (mat (m + k) % 72057594037927936) := by
    rcases hB n i m with e | e <;> rw [e]
    --> e : B n i m = terms (fun k => f (rd (i + k)) (mat (m + k) % 72057594037927936)) n U 0
    --> ⊢ terms (fun k => …) n U 0 = ∑ k ∈ range (min n U), f (rd (i + k)) (mat (m + k) % 72057594037927936)
    · simp [terms_eq]
    --> e : B n i m = S (min n U) i m
    --> ⊢ S (min n U) i m = ∑ k ∈ range (min n U), f (rd (i + k)) (mat (m + k) % 72057594037927936)
    · induction min n U with
      --> ⊢ S 0 i m = ∑ k ∈ range 0, f (rd (i + k)) (mat (m + k) % 72057594037927936)
      | zero => rw [hS]; /-> ⊢ (if 0 = 0 then 0 else S (0 - 1) i m + f (rd (i + (0 - 1))) (mat (m + (0 - 1)) % 72057594037927936)) = … -/ rfl
      --> e : B n✝ i m = S (min n✝ U) i m
      --> ih : S n i m = ∑ k ∈ range n, f (rd (i + k)) (mat (m + k) % 72057594037927936)
      --> ⊢ S (n + 1) i m = ∑ k ∈ range (n + 1), f (rd (i + k)) (mat (m + k) % 72057594037927936)
      | succ n ih => rw [hS, sum_range_succ, ← ih]; /-> ⊢ (if n + 1 = 0 then 0 else S (n + 1 - 1) i m + f (rd (i + (n + 1 - 1))) (mat (m + (n + 1 - 1)) % 72057594037927936)) = S n i m + f (rd (i + n)) (mat (m + n) % 72057594037927936) -/ rfl
  rintro n i m -
  --> n i m : ℕ  ⊢ F n i m = ∑ k ∈ range n, f (rd (i + k)) (mat (m + k) % 72057594037927936)
  induction n using Nat.strong_induction_on generalizing i m with | _ n ih =>
  --> ih : ∀ m < n, ∀ (i m_1 : ℕ), F m i m_1 = ∑ k ∈ range m, f (rd (i + k)) (mat (m_1 + k) % 72057594037927936)
  rw [hF, hB]
  --> ⊢ (∑ k ∈ range (min n U), … + if U < n then F (n - U) (i + U) (m + U) else 0) = ∑ k ∈ range n, f (rd (i + k)) (mat (m + k) % 72057594037927936)
  split_ifs with c
  --> c : U < n  ⊢ … + F (n - U) (i + U) (m + U) = …
  · rw [min_eq_right c.le, ih _ (by omega), ← Nat.add_sub_cancel' c.le, sum_range_add]; /-> ⊢ ∑ k ∈ range U, … + ∑ k ∈ range (U + (n - U) - U), f (rd (i + U + k)) (mat (m + U + k) % 72057594037927936) = ∑ x ∈ range U, f (rd (i + x)) (mat (m + x) % 72057594037927936) + ∑ x ∈ range (n - U), f (rd (i + (U + x))) (mat (m + (U + x)) % 72057594037927936) -/ simp only [add_assoc, Nat.add_sub_cancel_left]
  --> c : ¬U < n
  --> ⊢ ∑ k ∈ range (min n U), f (rd (i + k)) (mat (m + k) % 72057594037927936) + 0 = ∑ k ∈ range n, f (rd (i + k)) (mat (m + k) % 72057594037927936)
  · rw [min_eq_left (by omega), add_zero]


noncomputable def Digs (l : ℕ → ℕ) (n : ℕ) (v : ℝ) (a b c : ℕ) : Prop := Dig v a ∧ (n < l 1 → Dig (nxt v a) b) ∧ (n < l 2 → Dig3 v a b c)

namespace Arr
variable  (mat : ℕ → ℕ) (Fh Fl : ℕ → ℕ → ℕ → ℕ) (r c w lo hi : ℕ)

variable {mat Fh Fl }

variable {w lo hi }

end Arr



noncomputable def Finds (S cp find : ℕ → ℕ) (count : ℕ) : Prop := ∀ g < count, ∀ c < cp g, ∀ n < S g % 64,
  S g / 64 + c * (S g % 64) + n < S count / 64 ∧ find (S g / 64 + c * (S g % 64) + n) = g

theorem finds {S cp l find : ℕ → ℕ} {f} {count : ℕ}
    (hS : ∀ g, S g = (if g = 0 then 0 else S (g - 1) / 64 + cp (g - 1) * (S (g - 1) % 64)) * 64 + l g % 64)
    (hf : IsSearch (S · / 64) f) (h : ∀ i, find i = let t k := f (min (32 * k) (S count / 64 - 1)) 0 count
      if t (i / 32) = t (i / 32 + 1) then t (i / 32) else f i (t (i / 32)) (t (i / 32 + 1) + 1 - t (i / 32))) : Finds S cp find count := by
  have s0 : S 0 / 64 = 0 := by rw [hS, if_pos rfl]; /-> ⊢ (0 * 64 + l 0 % 64) / 64 = 0 -/ omega
  have s1 (g) : S (g + 1) / 64 = S g / 64 + cp g * (S g % 64) := by rw [hS, if_neg g.add_one_ne_zero, Nat.add_sub_cancel]; /-> ⊢ ((S g / 64 + cp g * (S g % 64)) * 64 + l (g + 1) % 64) / 64 = S g / 64 + cp g * (S g % 64) -/ omega
  have m : Monotone (S · / 64) := monotone_nat_of_le_succ fun g => by simp [s1]
  intro g hg c hc n hn
  --> g : ℕ;  hg : g < count;  c : ℕ;  hc : c < cp g;  n : ℕ;  hn : n < S g % 64
  --> ⊢ S g / 64 + c * (S g % 64) + n < S count / 64 ∧ find (S g / 64 + c * (S g % 64) + n) = g
  have b : Br (S · / 64) (S g / 64 + c * (S g % 64) + n) g 1 := ⟨by dsimp only; omega, by simp only [s1]; /-> ⊢ S g / 64 + c * (S g % 64) + n < S g / 64 + cp g * (S g % 64) -/ nlinarith⟩
  generalize S g / 64 + c * (S g % 64) + n = i at b ⊢
  --> i : ℕ;  b : Br (fun x => S x / 64) i g 1  ⊢ i < S count / 64 ∧ find i = g
  have hi : i < S count / 64 := b.2.trans_le (m hg)
  suffices k : Br (S · / 64) i (find i) 1 from
    ⟨hi, by have := m.reflect_lt (b.1.trans_lt k.2); have := m.reflect_lt (k.1.trans_lt b.2); /-> k : Br (fun x => S x / 64) i (find i) 1;  this✝ : g < find i + 1;  this : find i < g + 1  ⊢ find i = g -/ omega⟩
  rw [h]
  --> ⊢ Br (fun x => S x / 64) i (let t := fun k => f (min (32 * k) (S count / 64 - 1)) 0 count; if t (i / 32) = t (i / 32 + 1) then t (i / 32) else f i (t (i / 32)) (t (i / 32 + 1) + 1 - t (i / 32))) 1
  extract_lets t
  --> t : ℕ → ℕ  ⊢ Br (fun x => S x / 64) i (if t (i / 32) = t (i / 32 + 1) then t (i / 32) else …) 1
  have k (k) : Br (S · / 64) (min (32 * k) (S count / 64 - 1)) (t k) 1 := hf.spec m (by simp only [Br, zero_add]; /-> k : ℕ  ⊢ S 0 / 64 ≤ min (32 * k) (S count / 64 - 1) ∧ min (32 * k) (S count / 64 - 1) < S count / 64 -/ omega)
  have k0 : S (t (i / 32)) / 64 ≤ i := (k _).1.trans (by omega)
  have k1 : i < S (t (i / 32 + 1) + 1) / 64 := lt_of_le_of_lt (by omega) (k _).2
  split_ifs with e
  --> e : t (i / 32) = t (i / 32 + 1)  ⊢ Br (fun x => S x / 64) i (t (i / 32)) 1
  · exact ⟨k0, e ▸ k1⟩
  --> e : ¬t (i / 32) = t (i / 32 + 1)
  --> ⊢ Br (fun x => S x / 64) i (f i (t (i / 32)) (t (i / 32 + 1) + 1 - t (i / 32))) 1
  · exact hf.spec m ⟨k0, k1.trans_le (m (by omega))⟩

end Hn.Atlas


end

section -- 0.U.Atlas.Raw
namespace Hn.Atlas

noncomputable def cx (z : ℝ × ℝ) : ℂ × ℂ := (z.1, z.2)

noncomputable def wedge (u v : ℂ × ℂ) : ℂ := u.1 * v.2 - u.2 * v.1

noncomputable def lin (α β : ℂ) (z : ℂ × ℂ) : ℂ := α * z.1 + β * z.2

noncomputable def tang (z D : ℂ × ℂ) : ℕ → ℂ × ℂ
  | 0 => D
  | t + 1 => ((tang z D t).2, 2 * (F^[t] z).2 * (tang z D t).2 - (tang z D t).1)


noncomputable def Pseudo (ε : ℝ) : ℕ → ℝ × ℝ → ℝ × ℝ → Prop
  | 0, z, w => w = z
  | n + 1, z, w => ∃ v, Pseudo ε n z v ∧ w.1 = v.2 ∧ |w.2 - (v.2 ^ 2 + 24 / 25 - v.1)| ≤ ε

variable {z D D₁ D₂ : ℂ × ℂ} {t n : ℕ} {α β m : ℂ} {M ε : ℝ}

theorem Pseudo.cons {a b c : ℝ} {w} (h : Pseudo ε n (b, c) w) (e : |c - (b ^ 2 + 24 / 25 - a)| ≤ ε) : Pseudo ε (n + 1) (a, b) w := by
  induction n generalizing w with
  --> h : Pseudo ε 0 (b, c) w  ⊢ Pseudo ε (0 + 1) (a, b) w
  | zero => cases h; /-> ⊢ Pseudo ε (0 + 1) (a, b) (b, c) -/ exact ⟨_, rfl, rfl, e⟩
  --> ih : ∀ {w : ℝ × ℝ}, Pseudo ε n (b, c) w → Pseudo ε (n + 1) (a, b) w;  h : Pseudo ε (n + 1) (b, c) w
  --> ⊢ Pseudo ε (n + 1 + 1) (a, b) w
  | succ n ih => obtain ⟨v, h, r⟩ := h; /-> v : ℝ × ℝ;  h : Pseudo ε n (b, c) v;  r : w.1 = v.2 ∧ |w.2 - (v.2 ^ 2 + 24 / 25 - v.1)| ≤ ε -/ exact ⟨v, ih h, r⟩

theorem norm_iterate_le (h0 : ‖z‖ ≤ 12 / 5) (hn : ‖F^[n] z‖ ≤ 12 / 5) (ht : t ≤ n) : ‖F^[t] z‖ ≤ 12 / 5 := by
  have esc (n) (z : ℂ × ℂ) (h1 : ‖z.1‖ ≤ ‖z.2‖) (h2 : 12 / 5 < ‖z.2‖) : 12 / 5 < ‖F^[n] z‖ := by
    induction n generalizing z with
    --> hn : ‖F^[n] z✝‖ ≤ 12 / 5;  ht : t ≤ n  ⊢ 12 / 5 < ‖F^[0] z‖
    | zero => exact h2.trans_le (norm_snd_le z)
    | succ n ih =>
      --> ih : ∀ (z : ℂ × ℂ), ‖z.1‖ ≤ ‖z.2‖ → 12 / 5 < ‖z.2‖ → 12 / 5 < ‖F^[n] z‖  ⊢ 12 / 5 < ‖F^[n + 1] z‖
      have : ‖z.2‖ ^ 2 ≤ ‖(F z).2‖ + 24 / 25 + ‖z.1‖ := by
        rw [← norm_pow, show z.2 ^ 2 = (F z).2 - 24 / 25 + z.1 by simp only [F]; /-> ⊢ z.2 ^ 2 = z.2 ^ 2 + 24 / 25 - z.1 - 24 / 25 + z.1 -/ ring]
        --> ⊢ ‖(F z).2 - 24 / 25 + z.1‖ ≤ ‖(F z).2‖ + 24 / 25 + ‖z.1‖
        exact norm_add_le_of_le (norm_sub_le_of_le le_rfl (by norm_num)) le_rfl
      have : ‖z.2‖ ≤ ‖(F z).2‖ := by nlinarith
      exact ih (F z) this (h2.trans_le this)
  induction t generalizing z n with
  --> ht : 0 ≤ n  ⊢ ‖F^[0] z‖ ≤ 12 / 5
  | zero => exact h0
  | succ t ih =>
    --> ih : ∀ {z : ℂ × ℂ} {n : ℕ}, ‖z‖ ≤ 12 / 5 → ‖F^[n] z‖ ≤ 12 / 5 → t ≤ n → ‖F^[t] z‖ ≤ 12 / 5
    --> ht : t + 1 ≤ n  ⊢ ‖F^[t + 1] z‖ ≤ 12 / 5
    obtain _ | n := n
    --> hn : ‖F^[0] z‖ ≤ 12 / 5;  ht : t + 1 ≤ 0
    · omega
    --> hn : ‖F^[n + 1] z‖ ≤ 12 / 5;  ht : t + 1 ≤ n + 1
    have h1 : ‖(F z).1‖ ≤ 12 / 5 := (norm_snd_le z).trans h0
    exact ih (z := F z) (max_le h1 (not_lt.1 fun h => (esc n _ (h1.trans h.le) h).not_ge hn)) hn (by omega)

theorem wedge_tang : wedge (tang z D₁ t) (tang z D₂ t) = wedge D₁ D₂ := by
  induction t with
  --> ⊢ wedge (tang z D₁ 0) (tang z D₂ 0) = wedge D₁ D₂
  | zero => rfl
  --> ih : wedge (tang z D₁ t) (tang z D₂ t) = wedge D₁ D₂
  --> ⊢ wedge (tang z D₁ (t + 1)) (tang z D₂ (t + 1)) = wedge D₁ D₂
  | succ t ih => rw [← ih]; simp only [tang, wedge]; /-> ⊢ (tang z D₁ t).2 * (2 * (F^[t] z).2 * (tang z D₂ t).2 - (tang z D₂ t).1) - (2 * (F^[t] z).2 * (tang z D₁ t).2 - (tang z D₁ t).1) * (tang z D₂ t).2 = (tang z D₁ t).1 * (tang z D₂ t).2 - (tang z D₁ t).2 * (tang z D₂ t).1 -/ ring

theorem tang_le (h : ∀ s : ℂ, ‖s‖ ≤ 1 → ‖lin α β (F^[t] (z + s • D)) - m‖ ≤ M) : ‖lin α β (tang z D t)‖ ≤ M := by
  have d (t) : HasDerivAt (fun s : ℂ => (F^[t] (z + s • D)).1) (tang z D t).1 0 ∧
      HasDerivAt (fun s : ℂ => (F^[t] (z + s • D)).2) (tang z D t).2 0 := by
    induction t with
    --> h : ∀ (s : ℂ), ‖s‖ ≤ 1 → ‖lin α β (F^[t] (z + s • D)) - m‖ ≤ M
    --> ⊢ HasDerivAt (fun s => (F^[0] (z + s • D)).1) (tang z D 0).1 0 ∧ HasDerivAt (fun s => (F^[0] (z + s • D)).2) (tang z D 0).2 0
    | zero => exact ⟨(hasDerivAt_mul_const _).const_add _, (hasDerivAt_mul_const _).const_add _⟩
    | succ t ih =>
      --> ih : HasDerivAt (fun s => (F^[t] (z + s • D)).1) (tang z D t).1 0 ∧ HasDerivAt (fun s => (F^[t] (z + s • D)).2) (tang z D t).2 0
      --> ⊢ HasDerivAt (fun s => (F^[t + 1] (z + s • D)).1) (tang z D (t + 1)).1 0 ∧ HasDerivAt (fun s => (F^[t + 1] (z + s • D)).2) (tang z D (t + 1)).2 0
      simp only [Function.iterate_succ_apply']
      --> ⊢ HasDerivAt (fun s => (F (F^[t] (z + s • D))).1) (tang z D (t + 1)).1 0 ∧ HasDerivAt (fun s => (F (F^[t] (z + s • D))).2) (tang z D (t + 1)).2 0
      exact ⟨ih.2, (((ih.2.pow 2).add_const _).sub ih.1).congr_deriv (by simp [tang])⟩
  have : Differentiable ℂ fun s : ℂ => F^[t] (z + s • D) := (differentiable_F.iterate t).comp (by fun_prop)
  have c := Complex.norm_deriv_le_of_forall_mem_sphere_norm_le (c := 0) one_pos
    (((this.fst.const_mul α).add (this.snd.const_mul β)).sub_const m).diffContOnCl fun s hs => h s (mem_sphere_zero_iff_norm.1 hs).le
  --> c : ‖deriv (fun y => ((fun y => α * (F^[t] (z + y • D)).1) + fun y => β * (F^[t] (z + y • D)).2) y - m) 0‖ ≤ M / 1
  rwa [((((d t).1.const_mul α).add ((d t).2.const_mul β)).sub_const m).deriv, div_one] at c

theorem norm_tang_le (h : ∀ s : ℂ, ‖s‖ ≤ 1 → ‖F^[t] (z + s • D)‖ ≤ M) : ‖tang z D t‖ ≤ M := by
  refine max_le ?_ ?_
  --> ⊢ ‖(tang z D t).1‖ ≤ M
  · simpa [lin] using tang_le (α := 1) (β := 0) (m := 0) fun s hs => by simpa [lin] using (norm_fst_le _).trans (h s hs)
  --> ⊢ ‖(tang z D t).2‖ ≤ M
  · simpa [lin] using tang_le (α := 0) (β := 1) (m := 0) fun s hs => by simpa [lin] using (norm_snd_le _).trans (h s hs)

theorem norm_wedge_le {u v : ℂ × ℂ} {a b : ℝ} (hu : ‖u‖ ≤ a) (hv : ‖v‖ ≤ b) : ‖wedge u v‖ ≤ 2 * b * a :=
  (norm_sub_le_of_le (norm_mul_le_of_le ((norm_fst_le _).trans hu) ((norm_snd_le _).trans hv))
    (norm_mul_le_of_le ((norm_snd_le _).trans hu) ((norm_fst_le _).trans hv))).trans_eq (by ring)

theorem lin_le_of_wedge {e : ℂ × ℂ} {b Δ : ℝ} (h0 : 0 < Δ) (hΔ : Δ ≤ ‖wedge D₁ D₂‖)
    (h : ∀ D, D = D₁ ∨ D = D₂ → ‖wedge e D‖ ≤ b) (hM : ∀ D, D = D₁ ∨ D = D₂ → ‖lin α β D‖ ≤ M) : ‖lin α β e‖ ≤ 2 * M * b / Δ := by
  rw [le_div_iff₀ h0]
  --> ⊢ ‖lin α β e‖ * Δ ≤ 2 * M * b
  refine (mul_le_mul_of_nonneg_left hΔ (norm_nonneg _)).trans ?_
  --> ⊢ ‖lin α β e‖ * ‖wedge D₁ D₂‖ ≤ 2 * M * b
  rw [← norm_mul, show lin α β e * wedge D₁ D₂ = wedge e D₂ * lin α β D₁ - wedge e D₁ * lin α β D₂ by simp only [lin, wedge]; /-> ⊢ (α * e.1 + β * e.2) * (D₁.1 * D₂.2 - D₁.2 * D₂.1) = (e.1 * D₂.2 - e.2 * D₂.1) * (α * D₁.1 + β * D₁.2) - (e.1 * D₁.2 - e.2 * D₁.1) * (α * D₂.1 + β * D₂.2) -/ ring]
  --> ⊢ ‖wedge e D₂ * lin α β D₁ - wedge e D₁ * lin α β D₂‖ ≤ 2 * M * b
  exact (norm_sub_le_of_le (norm_mul_le_of_le (h _ (.inr rfl)) (hM _ (.inl rfl)))
    (norm_mul_le_of_le (h _ (.inl rfl)) (hM _ (.inr rfl)))).trans_eq (by ring)


noncomputable def Tube (B : ℕ → ℂ × ℝ) (n : ℕ) (z : ℂ × ℂ) : Prop := ∀ t < n, ‖(F^[t] z).2 - (B t).1‖ ≤ (B t).2

open Finset

theorem Tube.append {B C} (h : Tube B n z) (k : Tube C t (F^[n] z)) : Tube (fun i => if i < n then B i else C (i - n)) (t + n) z := fun i hi => by
  --> ⊢ ‖(F^[i] z).2 - ((fun i => if i < n then B i else C (i - n)) i).1‖ ≤ ((fun i => if i < n then B i else C (i - n)) i).2
  dsimp only
  --> ⊢ ‖(F^[i] z).2 - (if i < n then B i else C (i - n)).1‖ ≤ (if i < n then B i else C (i - n)).2
  split_ifs with c
  --> c : i < n  ⊢ ‖(F^[i] z).2 - (B i).1‖ ≤ (B i).2
  · exact h i c
  --> c : ¬i < n  ⊢ ‖(F^[i] z).2 - (C (i - n)).1‖ ≤ (C (i - n)).2
  · simpa [← Function.iterate_add_apply, not_lt.1 c] using k (i - n) (by omega)


noncomputable def Good (n : ℕ) (α β m : ℂ) (M : ℝ) (B : ℕ → ℂ × ℝ) (z : ℂ × ℂ) : Prop := (‖z‖ ≤ 12 / 5 ∧ ‖F^[n] z‖ ≤ 12 / 5) ∧ Tube B n z ∧ ‖lin α β (F^[n] z) - m‖ ≤ M

theorem Pseudo.error {z₀ w : ℝ × ℝ} {ε₀ Δ : ℝ} {B} (hp : Pseudo ε n z₀ w) (hz : ‖cx z₀ - z‖ ≤ ε₀) (h0 : 0 < Δ) (hΔ : Δ ≤ ‖wedge D₁ D₂‖)
    (hg : ∀ D, D = D₁ ∨ D = D₂ → ∀ s : ℂ, ‖s‖ ≤ 1 → Good n α β m M B (z + s • D)) (hs : (24 * (ε₀ + n * ε) / Δ) ^ 2 ≤ ε / 8) :
    ‖lin α β (cx w) - lin α β (F^[n] z)‖ ≤ 2 * M * (5 * ε₀ + 9 / 8 * ε * ∑ t ∈ range n, (B t).2) / Δ := by
  have e0 := (norm_nonneg _).trans hz
  --> e0 : 0 ≤ ε₀
  have e1 : 0 ≤ ε := by linarith [(sq_nonneg _).trans hs]
  have J {t} (ht : t ≤ n) (D) (hD : D = D₁ ∨ D = D₂) : ‖tang z D t‖ ≤ 12 / 5 :=
    norm_tang_le fun s hs => norm_iterate_le (hg D hD s hs).1.1 (hg D hD s hs).1.2 ht
  have L {t e b α β M} (h : ∀ D, D = D₁ ∨ D = D₂ → ‖wedge e (tang z D t)‖ ≤ b)
      (hM : ∀ D, D = D₁ ∨ D = D₂ → ‖lin α β (tang z D t)‖ ≤ M) : ‖lin α β e‖ ≤ 2 * M * b / Δ :=
    lin_le_of_wedge (D₁ := tang z D₁ t) (D₂ := tang z D₂ t) h0 (by rwa [wedge_tang])
      (by rintro _ (rfl | rfl) <;> simp [h]) (by rintro _ (rfl | rfl) <;> simp [hM])
  have key (t) (ht : t ≤ n) (w) (hp : Pseudo ε t z₀ w) (D) (hD : D = D₁ ∨ D = D₂) :
      ‖wedge (cx w - F^[t] z) (tang z D t)‖ ≤ 2 * (12 / 5) * ε₀ + 9 / 8 * ε * ∑ i ∈ range t, min (12 / 5) (B i).2 := by
    induction t generalizing w D with
    --> ht : 0 ≤ n;  hp : Pseudo ε 0 z₀ w
    --> ⊢ ‖wedge (cx w - F^[0] z) (tang z D 0)‖ ≤ 2 * (12 / 5) * ε₀ + 9 / 8 * ε * ∑ i ∈ range 0, min (12 / 5) (B i).2
    | zero => cases hp; /-> hp : Pseudo ε n z₀ w  ⊢ ‖wedge (cx z₀ - F^[0] z) (tang z D 0)‖ ≤ 2 * (12 / 5) * ε₀ + 9 / 8 * ε * ∑ i ∈ range 0, min (12 / 5) (B i).2 -/ simpa using norm_wedge_le hz (J ht D hD)
    | succ t ih =>
      --> ih : t ≤ n → ∀ (w : ℝ × ℝ), Pseudo ε t z₀ w → ∀ (D : ℂ × ℂ), D = D₁ ∨ D = D₂ → ‖wedge (cx w - F^[t] z) (tang z D t)‖ ≤ 2 * (12 / 5) * ε₀ + 9 / 8 * ε * ∑ i ∈ range t, min (12 / 5) (B i).2
      --> ht : t + 1 ≤ n;  hp : Pseudo ε (t + 1) z₀ w
      --> ⊢ ‖wedge (cx w - F^[t + 1] z) (tang z D (t + 1))‖ ≤ 2 * (12 / 5) * ε₀ + 9 / 8 * ε * ∑ i ∈ range (t + 1), min (12 / 5) (B i).2
      obtain ⟨v, hp, h1, h2⟩ := hp
      --> v : ℝ × ℝ;  hp : Pseudo ε t z₀ v;  h1 : w.1 = v.2;  h2 : |w.2 - (v.2 ^ 2 + 24 / 25 - v.1)| ≤ ε
      have tn : t ≤ n := by omega
      have ih := ih tn v hp
      --> ih : ∀ (D : ℂ × ℂ), D = D₁ ∨ D = D₂ → ‖wedge (cx v - F^[t] z) (tang z D t)‖ ≤ …
      have a : ‖v.2 - (F^[t] z).2‖ ≤ 24 * (ε₀ + n * ε) / Δ := by
        have := L (α := 0) (β := 1) ih fun D hD => by simpa [lin] using (norm_snd_le _).trans (J tn D hD)
        --> this : ‖lin 0 1 (cx v - F^[t] z)‖ ≤ 2 * (12 / 5) * (2 * (12 / 5) * ε₀ + 9 / 8 * ε * ∑ i ∈ range t, min (12 / 5) (B i).2) / Δ
        simp only [lin, zero_mul, one_mul, zero_add] at this
        --> this : ‖(cx v - F^[t] z).2‖ ≤ …
        refine this.trans (div_le_div_of_nonneg_right ?_ h0.le)
        --> ⊢ 2 * (12 / 5) * (2 * (12 / 5) * ε₀ + 9 / 8 * ε * ∑ i ∈ range t, min (12 / 5) (B i).2) ≤ 24 * (ε₀ + ↑n * ε)
        grw [sum_le_card_nsmul _ _ _ fun _ _ => min_le_left _ _, card_range, nsmul_eq_mul, tn]
        --> ⊢ 2 * (12 / 5) * (2 * (12 / 5) * ε₀ + 9 / 8 * ε * (↑n * (12 / 5))) ≤ 24 * (ε₀ + ↑n * ε)
        linarith [mul_nonneg e1 n.cast_nonneg]
      have c := tang_le (α := 0) (β := 1) (m := (B t).1) fun s hs => le_of_eq_of_le (by rw [lin, zero_mul, one_mul, zero_add]) ((hg D hD s hs).2.1 t ht)
      --> c : ‖lin 0 1 (tang z D t)‖ ≤ (B t).2
      have b : wedge (cx w - F^[t + 1] z) (tang z D (t + 1)) = wedge (cx v - F^[t] z) (tang z D t) -
          ((v.2 - (F^[t] z).2) ^ 2 + (w.2 - (v.2 ^ 2 + 24 / 25 - v.1) : ℝ)) * (tang z D t).2 := by
        simp only [Function.iterate_succ_apply', wedge, tang, cx, Prod.fst_sub, Prod.snd_sub, h1, F]
        --> ⊢ (↑v.2 - (F^[t] z).2) * (2 * (F^[t] z).2 * (tang z D t).2 - (tang z D t).1) - (↑w.2 - ((F^[t] z).2 ^ 2 + 24 / 25 - (F^[t] z).1)) * (tang z D t).2 = (↑v.1 - (F^[t] z).1) * (tang z D t).2 - (↑v.2 - (F^[t] z).2) * (tang z D t).1 - …
        push_cast; /-> ⊢ … = … - ((↑v.2 - (F^[t] z).2) ^ 2 + (↑w.2 - (↑v.2 ^ 2 + 24 / 25 - ↑v.1))) * (tang z D t).2 -/ ring
      rw [b]
      --> ⊢ ‖wedge (cx v - F^[t] z) (tang z D t) - ((↑v.2 - (F^[t] z).2) ^ 2 + ↑(w.2 - (v.2 ^ 2 + 24 / 25 - v.1))) * (tang z D t).2‖ ≤ …
      refine (norm_sub_le_of_le (ih D hD) (norm_mul_le_of_le (norm_add_le_of_le (le_trans ?_ hs)
        ((Complex.norm_real _).trans_le h2)) (le_min ((norm_snd_le _).trans (J tn D hD)) (by simpa [lin] using c)))).trans_eq (by rw [sum_range_succ]; /-> ⊢ 2 * (12 / 5) * ε₀ + 9 / 8 * ε * ∑ i ∈ range t, min (12 / 5) (B i).2 + (ε / 8 + ε) * min (12 / 5) (B t).2 = 2 * (12 / 5) * ε₀ + 9 / 8 * ε * (∑ x ∈ range t, min (12 / 5) (B x).2 + min (12 / 5) (B t).2) -/ ring)
      --> ⊢ ‖(↑v.2 - (F^[t] z).2) ^ 2‖ ≤ (24 * (ε₀ + ↑n * ε) / Δ) ^ 2
      rw [norm_pow]; /-> ⊢ ‖↑v.2 - (F^[t] z).2‖ ^ 2 ≤ (24 * (ε₀ + ↑n * ε) / Δ) ^ 2 -/ gcongr
  refine le_of_eq_of_le (congrArg _ ?_) (L (fun D hD => (key n le_rfl w hp D hD).trans ?_) fun D hD => tang_le fun s hs => (hg D hD s hs).2.2)
  --> ⊢ lin α β (cx w) - lin α β (F^[n] z) = lin α β (cx w - F^[n] z)
  · simp only [lin, Prod.fst_sub, Prod.snd_sub]; /-> ⊢ α * (cx w).1 + β * (cx w).2 - (α * (F^[n] z).1 + β * (F^[n] z).2) = α * ((cx w).1 - (F^[n] z).1) + β * ((cx w).2 - (F^[n] z).2) -/ ring
  --> D : ℂ × ℂ;  hD : D = D₁ ∨ D = D₂
  --> ⊢ 2 * (12 / 5) * ε₀ + 9 / 8 * ε * ∑ i ∈ range n, min (12 / 5) (B i).2 ≤ 5 * ε₀ + 9 / 8 * ε * ∑ t ∈ range n, (B t).2
  · gcongr <;> norm_num

end Hn.Atlas


end

section -- 0.U.Atlas.Kernel
namespace Hn.Atlas

noncomputable def v4 (a0 a1 a2 a3 : ℕ) : ℕ := a0 + a1 * 72057594037927936 + a2 * 5192296858534827628530496329220096 + a3 * 374144419156711147060143317175368453031918731001856

noncomputable def Le4 (a0 a1 a2 a3 : ℕ) : Prop := a0 ≤ 72057594037927936 ∧ a1 ≤ 72057594037927936 ∧ a2 ≤ 72057594037927936 ∧ a3 ≤ 72057594037927936


variable  {geo : ℕ → ℕ → ℝ} {p : ℕ}

noncomputable def affR (geo : ℕ → ℕ → ℝ) (r : ℕ) (z : ℝ × ℝ) : ℝ := geo r 0 * z.1 + geo r 1 * z.2 + geo r 2

noncomputable def gv (geo : ℕ → ℕ → ℝ) (r c : ℕ) : ℝ :=
  if r < 2 then if c < 2 then 2 * geo r c else geo r c / 2 - 13479973333575320084405… (a table of numbers)

noncomputable def Word3 (h1 h2 : ℕ) (t : ℝ) (u0 u1 u2 : ℕ) : Prop :=
  (u0 < 72057594037927936 ∧ u1 < 72057594037927936 ∧ u2 < 72057594037927936) ∧ (36028797018963968 - h1 ≤ u1 ∧ u1 ≤ 36028797018963968 + (h1 - 1) ∧ 36028797018963968 - h2 ≤ u2 ∧ u2 ≤ 36028797018963968 + (h2 - 1)) ∧ |u0 - 36028797018963968 + (u1 - 36028797018963968) * 72057594037927936 + (u2 - 36028797018963968) * 72057594037927936 ^ 2 - 256 * t| ≤ 17

noncomputable def Out (geo : ℕ → ℕ → ℝ) (h1 h2 : ℕ) (w : ℝ × ℝ) (X : ℝ) : Prop := ∃ u0 u1 u2 v0 v1 v2 : ℕ,
  X = ((((u0 * 72057594037927936 + v0) * 72057594037927936 + u1) * 72057594037927936 + v1) * 72057594037927936 + u2) * 72057594037927936 + v2 ∧ Word3 h1 h2 (affR geo 2 w) u0 u1 u2 ∧ Word3 h1 h2 (affR geo 3 w) v0 v1 v2

noncomputable abbrev Kont4 := ℕ → ℕ → ℕ → ℕ → ℕ → ℕ → ℕ → ℕ → ℝ

noncomputable def r4 (x0 x1 x2 x3 : ℕ) : ℝ := v4 x0 x1 x2 x3 / 13479973333575319897333507543509815336818572211270286240551805124608

noncomputable def Ends (Q : ℝ × ℝ → ℝ → Prop) (k : Kont4) : Prop := ∀ ⦃x0 x1 x2 x3 y0 y1 y2 y3⦄, Le4 x0 x1 x2 x3 → Le4 y0 y1 y2 y3 → 0 ≤ k x0 x1 x2 x3 y0 y1 y2 y3 → Q (r4 x0 x1 x2 x3, r4 y0 y1 y2 y3) (k x0 x1 x2 x3 y0 y1 y2 y3)

noncomputable def Starts (ε : ℝ) (Q : ℝ × ℝ → ℝ → Prop) (n : ℕ) (k : Kont4) : Prop := ∀ ⦃x0 x1 x2 x3 y0 y1 y2 y3⦄, x0 < 72057594037927936 ∧ x1 < 72057594037927936 ∧ x2 < 72057594037927936 → x3 < 72057594037927936 → y0 < 72057594037927936 ∧ y1 < 72057594037927936 ∧ y2 < 72057594037927936 → y3 < 72057594037927936 →
  0 ≤ k x0 x1 x2 x3 y0 y1 y2 y3 → ∃ z w, |z.1 - r4 x0 x1 x2 x3| ≤ ε - 17 / 13479973333575319897333507543509815336818572211270286240551805124608 ∧ |z.2 - r4 y0 y1 y2 y3| ≤ ε - 17 / 13479973333575319897333507543509815336818572211270286240551805124608 ∧ Pseudo ε n z w ∧ Q w (k x0 x1 x2 x3 y0 y1 y2 y3)

namespace L6

noncomputable def lv (a0 a1 a2 a3 a4 a5 : ℕ) : ℕ := a0 * 1427247692705959881058285969449495136382746624 + a1 * 1329227995784915872903807060280344576 + a2 * 1237940039285380274899124224 + a3 * 1152921504606846976 + a4 * 1073741824 + a5 * 1

noncomputable def ry (n : ℕ) : ℝ := n / 1532495540865888858358347027150309183618739122183602176

noncomputable def Nm (a0 a1 a2 a3 a4 a5 : ℕ) : Prop := a0 < 2147483648 ∧ a1 < 1073741824 ∧ a2 < 1073741824 ∧ a3 < 1073741824 ∧ a4 < 1073741824 ∧ a5 < 1073741824

noncomputable abbrev Kont := ℕ → ℕ → ℕ → ℕ → ℕ → ℕ → ℕ → ℕ → ℕ → ℕ → ℕ → ℕ → ℝ

noncomputable def rstep (k : ℕ → Kont) : ℕ → Kont := fun f a0 a1 a2 a3 a4 a5 b0 b1 b2 b3 b4 b5 =>
  let ct5 : ℕ := 17293822570219396140 - a5 - (17293822569102704640 - (18446744073709551614 - (18446744073709551614 - (b0 * b4) - (b1 * b3))) - (18446744073709551614 - (18446744073709551614 - (b0 * b4) - (b1 * b3))) - b2 * b2 - (18446744073709551614 - (18446744073709551614 - (b0 * b5) - (b1 * b4) - (b2 * b3))) / 536870912)
  let c5 : ℕ := ct5 % 1073741824
  let ct4 : ℕ := 17293822571207238614 - a4 - (17293822569102704640 - (18446744073709551614 - (18446744073709551614 - (b0 * b3) - (b1 * b2))) - (18446744073709551614 - (18446744073709551614 - (b0 * b3) - (b1 * b2))) - ct5 / 1073741824)
  let c4 : ℕ := ct4 % 1073741824
  let ct3 : ℕ := 17293822570219396135 - a3 - (17293822569102704640 - b0 * b2 - b0 * b2 - b1 * b1 - ct4 / 1073741824)
  let c3 : ℕ := ct3 % 1073741824
  let ct2 : ℕ := 17293822571207238614 - a2 - (17293822569102704640 - b0 * b1 - b0 * b1 - ct3 / 1073741824)
  let c2 : ℕ := ct2 % 1073741824
  let ct1 : ℕ := 17293822570219396135 - a1 - (17293822569102704640 - b0 * b0 - ct2 / 1073741824)
  let c1 : ℕ := ct1 % 1073741824
  let cv : ℕ := (9620726742 - a0 + ct1 / 1073741824) % 8589934592
  let c0 : ℕ := cv % 2147483648
  k (if cv < 2147483648 then f else 18446744073709551614 + 2) b0 b1 b2 b3 b4 b5 c0 c1 c2 c3 c4 c5

theorem rstep_spec {a0 a1 a2 a3 a4 a5 b0 b1 b2 b3 b4 b5 : ℕ} (ct5 c5 ct4 c4 ct3 c3 ct2 c2 ct1 c1 cv c0 : ℕ) (ha : Nm a0 a1 a2 a3 a4 a5) (hb : Nm b0 b1 b2 b3 b4 b5)
    (ect5 : ct5 = 17293822570219396140 - a5 - (17293822569102704640 - (18446744073709551614 - (18446744073709551614 - (b0 * b4) - (b1 * b3))) - (18446744073709551614 - (18446744073709551614 - (b0 * b4) - (b1 * b3))) - b2 * b2 - (18446744073709551614 - (18446744073709551614 - (b0 * b5) - (b1 * b4) - (b2 * b3))) / 536870912))
    (ec5 : c5 = ct5 % 1073741824)
    (ect4 : ct4 = 17293822571207238614 - a4 - (17293822569102704640 - (18446744073709551614 - (18446744073709551614 - (b0 * b3) - (b1 * b2))) - (18446744073709551614 - (18446744073709551614 - (b0 * b3) - (b1 * b2))) - ct5 / 1073741824))
    (ec4 : c4 = ct4 % 1073741824)
    (ect3 : ct3 = 17293822570219396135 - a3 - (17293822569102704640 - b0 * b2 - b0 * b2 - b1 * b1 - ct4 / 1073741824))
    (ec3 : c3 = ct3 % 1073741824)
    (ect2 : ct2 = 17293822571207238614 - a2 - (17293822569102704640 - b0 * b1 - b0 * b1 - ct3 / 1073741824))
    (ec2 : c2 = ct2 % 1073741824)
    (ect1 : ct1 = 17293822570219396135 - a1 - (17293822569102704640 - b0 * b0 - ct2 / 1073741824))
    (ec1 : c1 = ct1 % 1073741824)
    (ecv : cv = (9620726742 - a0 + ct1 / 1073741824) % 8589934592)
    (ec0 : c0 = cv % 2147483648)
    : Nm c0 c1 c2 c3 c4 c5 ∧ (cv < 2147483648 → |ry (lv c0 c1 c2 c3 c4 c5) - (ry (lv b0 b1 b2 b3 b4 b5) ^ 2 + 24 / 25 - ry (lv a0 a1 a2 a3 a4 a5))| ≤ (1 / 383123885216472214589586756787577295904684780545900544)) := by
  obtain ⟨ha0, ha1, ha2, ha3, ha4, ha5⟩ := ha
  obtain ⟨hb0, hb1, hb2, hb3, hb4, hb5⟩ := hb
  have p00 := Nat.mul_le_mul (@Nat.le_of_lt_succ _ 2147483647 hb0) (@Nat.le_of_lt_succ _ 2147483647 hb0)
  have p01 := Nat.mul_le_mul (@Nat.le_of_lt_succ _ 2147483647 hb0) (@Nat.le_of_lt_succ _ 1073741823 hb1)
  have p02 := Nat.mul_le_mul (@Nat.le_of_lt_succ _ 2147483647 hb0) (@Nat.le_of_lt_succ _ 1073741823 hb2)
  have p03 := Nat.mul_le_mul (@Nat.le_of_lt_succ _ 2147483647 hb0) (@Nat.le_of_lt_succ _ 1073741823 hb3)
  have p04 := Nat.mul_le_mul (@Nat.le_of_lt_succ _ 2147483647 hb0) (@Nat.le_of_lt_succ _ 1073741823 hb4)
  have p05 := Nat.mul_le_mul (@Nat.le_of_lt_succ _ 2147483647 hb0) (@Nat.le_of_lt_succ _ 1073741823 hb5)
  … (14 more lines like those above)
  have p55 := Nat.mul_le_mul (@Nat.le_of_lt_succ _ 1073741823 hb5) (@Nat.le_of_lt_succ _ 1073741823 hb5)
  have lct5 : ct5 ≤ 17293822570219396140 := ect5 ▸ (Nat.sub_le _ _).trans (Nat.sub_le _ _)
  rw [show 18446744073709551614 - (18446744073709551614 - (b0 * b4) - (b1 * b3)) = b0 * b4 + b1 * b3 by clear * - p04 p05 p13 p14 p22 p23; omega] at ect5
  rw [show 18446744073709551614 - (18446744073709551614 - (b0 * b5) - (b1 * b4) - (b2 * b3)) = b0 * b5 + b1 * b4 + b2 * b3 by clear * - p04 p05 p13 p14 p22 p23; omega] at ect5
  replace ect5 : ct5 + a5 = 1116691500 + 2 * (b0 * b4 + b1 * b3) + b2 * b2 + (b0 * b5 + b1 * b4 + b2 * b3) / 536870912 := by clear * - ect5 ha5 lct5 p04 p05 p13 p14 p22 p23; omega
  have hc5 : c5 < 1073741824 := ec5 ▸ Nat.mod_lt _ (by norm_num)
  have qc5 := ec5 ▸ Nat.div_add_mod ct5 1073741824
  have lct4 : ct4 ≤ 17293822571207238614 := ect4 ▸ (Nat.sub_le _ _).trans (Nat.sub_le _ _)
  rw [show 18446744073709551614 - (18446744073709551614 - (b0 * b3) - (b1 * b2)) = b0 * b3 + b1 * b2 by clear * - p03 p12; omega] at ect4
  replace ect4 : ct4 + a4 = 2104533974 + 2 * (b0 * b3 + b1 * b2) + ct5 / 1073741824 := by clear * - ect4 ha4 lct5 p03 p12; omega
  have hc4 : c4 < 1073741824 := ec4 ▸ Nat.mod_lt _ (by norm_num)
  have qc4 := ec4 ▸ Nat.div_add_mod ct4 1073741824
  have lct3 : ct3 ≤ 17293822570219396135 := ect3 ▸ (Nat.sub_le _ _).trans (Nat.sub_le _ _)
  replace ect3 : ct3 + a3 = 1116691495 + 2 * (b0 * b2) + b1 * b1 + ct4 / 1073741824 := by clear * - ect3 ha3 lct4 p02 p11; omega
  have hc3 : c3 < 1073741824 := ec3 ▸ Nat.mod_lt _ (by norm_num)
  have qc3 := ec3 ▸ Nat.div_add_mod ct3 1073741824
  have lct2 : ct2 ≤ 17293822571207238614 := ect2 ▸ (Nat.sub_le _ _).trans (Nat.sub_le _ _)
  replace ect2 : ct2 + a2 = 2104533974 + 2 * (b0 * b1) + ct3 / 1073741824 := by clear * - ect2 ha2 lct3 p01; omega
  have hc2 : c2 < 1073741824 := ec2 ▸ Nat.mod_lt _ (by norm_num)
  have qc2 := ec2 ▸ Nat.div_add_mod ct2 1073741824
  have lct1 : ct1 ≤ 17293822570219396135 := ect1 ▸ (Nat.sub_le _ _).trans (Nat.sub_le _ _)
  replace ect1 : ct1 + a1 = 1116691495 + b0 * b0 + ct2 / 1073741824 := by clear * - ect1 ha1 lct2 p00; omega
  have hc1 : c1 < 1073741824 := ec1 ▸ Nat.mod_lt _ (by norm_num)
  have qc1 := ec1 ▸ Nat.div_add_mod ct1 1073741824
  replace ecv : cv < 2147483648 → c0 + a0 + 8589934592 = 9620726742 + ct1 / 1073741824 := by clear * - ecv ha0 ec0 ect1 lct2 p00; omega
  have hc0 : c0 < 2147483648 := ec0 ▸ Nat.mod_lt _ (by norm_num)
  refine ⟨⟨hc0, hc1, hc2, hc3, hc4, hc5⟩, fun h => ?_⟩
  obtain ⟨t, e, ht⟩ : ∃ t, t = (b0 * b5 + b1 * b4 + b2 * b3) % 536870912 * 2854495385411919762116571938898990272765493248 + b1 * b5 * 2658455991569831745807614120560689152 + b2 * b4 * 2658455991569831745807614120560689152 + b2 * b5 * 2475880078570760549798248448 + b3 * b3 * 1329227995784915872903807060280344576 + b3 * b4 * 2475880078570760549798248448 + b3 * b5 * 2305843009213693952 + b4 * b4 * 1152921504606846976 + b4 * b5 * 2147483648 + b5 * b5 * 1 ∧ t ≤ 9194973245195333150150082162901855101712434733101613056 :=
    ⟨_, rfl, by clear * - p15 p24 p25 p33 p34 p35 p44 p45 p55; omega⟩
  have : (lv c0 c1 c2 c3 c4 c5 + lv a0 a1 a2 a3 a4 a5) * 1532495540865888858358347027150309183618739122183602176 + t = lv b0 b1 b2 b3 b4 b5 ^ 2 + 225460087946287989877390…(109 characters) := by
    unfold lv
    linear_combination e + 218725072478301192437250…(100 characters) * ecv h + 2037035976334486086268445688409378161051468393665936250636140449354381299763336706183397376 * (ect1 + qc1) + 1897137590064188545819787018382342682267975428761855001222473056385648716020711424 * (ect2 + qc2) + 1766847064778384329583297500742918515827483896875618958121606201292619776 * (ect3 + qc3) + 1645504557321206042154969182557350504982735865633579863348609024 * (ect4 + qc4) + 1532495540865888858358347027150309183618739122183602176 * (ect5 + qc5) + 2854495385411919762116571938898990272765493248 * Nat.div_add_mod (b0 * b5 + b1 * b4 + b2 * b3) 536870912
  clear * - this ht
  rify at this ht
  have := t.cast_nonneg (α := ℝ)
  unfold ry
  exact abs_le.2 ⟨by linarith, by linarith⟩

noncomputable def Runs (Q : ℝ × ℝ → ℝ → Prop) (n : ℕ) (k : Kont) (ok : Prop) : Prop := ∀ ⦃a0 a1 a2 a3 a4 a5 b0 b1 b2 b3 b4 b5⦄, Nm a0 a1 a2 a3 a4 a5 → Nm b0 b1 b2 b3 b4 b5 →
  0 ≤ k a0 a1 a2 a3 a4 a5 b0 b1 b2 b3 b4 b5 → ok ∧ ∃ w, Pseudo (1 / 383123885216472214589586756787577295904684780545900544) n (ry (lv a0 a1 a2 a3 a4 a5), ry (lv b0 b1 b2 b3 b4 b5)) w ∧ Q w (k a0 a1 a2 a3 a4 a5 b0 b1 b2 b3 b4 b5)

theorem runs_step {Q n} {k : ℕ → Kont} (h : ∀ f, Runs Q n (k f) (f < 2147483648)) (f) : Runs Q (n + 1) (rstep k f) (f < 2147483648) := by
  intro a0 a1 a2 a3 a4 a5 b0 b1 b2 b3 b4 b5 ha hb
  --> a0 a1 a2 a3 a4 a5 b0 b1 b2 b3 b4 b5 : ℕ;  ha : Nm a0 a1 a2 a3 a4 a5;  hb : Nm b0 b1 b2 b3 b4 b5
  --> ⊢ 0 ≤ rstep k f a0 a1 a2 a3 a4 a5 b0 b1 b2 b3 b4 b5 → f < 2147483648 ∧ ∃ w, Pseudo (1 / 383123885216472214589586756787577295904684780545900544) (n + 1) (ry (lv a0 a1 a2 a3 a4 a5), ry (lv b0 b1 b2 b3 b4 b5)) w ∧ Q w (rstep k f a0 a1 a2 a3 a4 a5 b0 b1 b2 b3 b4 b5)
  unfold rstep
  extract_lets ct5 c5 ct4 c4 ct3 c3 ct2 c2 ct1 c1 cv c0
  --> ct5 c5 ct4 c4 ct3 c3 ct2 c2 ct1 c1 cv c0 : ℕ
  --> ⊢ 0 ≤ k (if cv < 2147483648 then f else 18446744073709551614 + 2) b0 b1 b2 b3 b4 b5 c0 c1 c2 c3 c4 c5 → f < 2147483648 ∧ ∃ w, … ∧ Q w (k (if cv < 2147483648 then f else 18446744073709551614 + 2) b0 b1 b2 b3 b4 b5 c0 c1 c2 c3 c4 c5)
  obtain ⟨hc, e⟩ := rstep_spec ct5 c5 ct4 c4 ct3 c3 ct2 c2 ct1 c1 cv c0 ha hb rfl rfl rfl rfl rfl rfl rfl rfl rfl rfl rfl rfl
  --> hc : Nm c0 c1 c2 c3 c4 c5
  --> e : cv < 2147483648 → |ry (lv c0 c1 c2 c3 c4 c5) - (ry (lv b0 b1 b2 b3 b4 b5) ^ 2 + 24 / 25 - ry (lv a0 a1 a2 a3 a4 a5))| ≤ 1 / 383123885216472214589586756787577295904684780545900544
  intro h0
  --> h0 : 0 ≤ k (if cv < 2147483648 then f else 18446744073709551614 + 2) b0 b1 b2 b3 b4 b5 c0 c1 c2 c3 c4 c5
  obtain ⟨hf, w, p, q⟩ := h _ hb hc h0
  --> hf : (if cv < 2147483648 then f else 18446744073709551614 + 2) < 2147483648;  w : ℝ × ℝ
  --> p : Pseudo (1 / 383123885216472214589586756787577295904684780545900544) n (ry (lv b0 b1 b2 b3 b4 b5), ry (lv c0 c1 c2 c3 c4 c5)) w
  --> q : Q w (k (if cv < 2147483648 then f else 18446744073709551614 + 2) b0 b1 b2 b3 b4 b5 c0 c1 c2 c3 c4 c5)
  have c : cv < 2147483648 := by_contra fun c => absurd ((if_neg c).symm.trans_lt hf) (by norm_num)
  exact ⟨(if_pos c).symm.trans_lt hf, w, p.cons (e c), q⟩

noncomputable def rguard (k : Kont) : ℕ → Kont := fun f a0 a1 a2 a3 a4 a5 b0 b1 b2 b3 b4 b5 => if f < 2147483648 then k a0 a1 a2 a3 a4 a5 b0 b1 b2 b3 b4 b5 else -1

noncomputable def Loop (U : ℕ) (raw go rest : ℕ → Kont) : Prop :=
  (∀ n a0 a1 a2 a3 a4 a5 b0 b1 b2 b3 b4 b5, raw n a0 a1 a2 a3 a4 a5 b0 b1 b2 b3 b4 b5 = rstep^[U] (rguard (go n)) 0 (a0 % 2147483648) (a1 % 1073741824) (a2 % 1073741824) (a3 % 1073741824) (a4 % 1073741824) (a5 % 1073741824) (b0 % 2147483648) (b1 % 1073741824) (b2 % 1073741824) (b3 % 1073741824) (b4 % 1073741824) (b5 % 1073741824)) ∧
  ∀ n a0 a1 a2 a3 a4 a5 b0 b1 b2 b3 b4 b5, go n a0 a1 a2 a3 a4 a5 b0 b1 b2 b3 b4 b5 = if n < U then rest n a0 a1 a2 a3 a4 a5 b0 b1 b2 b3 b4 b5 else raw (n - U) a0 a1 a2 a3 a4 a5 b0 b1 b2 b3 b4 b5

theorem runs_loop {Q U raw go rest} (hl : Loop U raw go rest) (hU : 0 < U) (h : ∀ n < U, Runs Q n (rest n) True) (n) : Runs Q n (go n) True := by
  obtain ⟨hraw, hgo⟩ := hl
  --> hraw : ∀ (n a0 a1 a2 a3 a4 a5 b0 b1 b2 b3 b4 b5 : ℕ), raw n a0 a1 a2 a3 a4 a5 b0 b1 b2 b3 b4 b5 = rstep^[U] (rguard (go n)) 0 (a0 % 2147483648) (a1 % 1073741824) (a2 % 1073741824) (a3 % 1073741824) (a4 % 1073741824) (a5 % 1073741824) (b0 % 2147483648) (b1 % 1073741824) (b2 % 1073741824) (b3 % 1073741824) (b4 % 1073741824) (b5 % 1073741824)
  --> hgo : ∀ (n a0 a1 a2 a3 a4 a5 b0 b1 b2 b3 b4 b5 : ℕ), go n a0 a1 a2 a3 a4 a5 b0 b1 b2 b3 b4 b5 = if n < U then rest n a0 a1 a2 a3 a4 a5 b0 b1 b2 b3 b4 b5 else raw (n - U) a0 a1 a2 a3 a4 a5 b0 b1 b2 b3 b4 b5
  induction n using Nat.strong_induction_on with | _ n ih =>
  --> ih : ∀ m < n, Runs Q m (go m) True
  intro a0 a1 a2 a3 a4 a5 b0 b1 b2 b3 b4 b5 ha hb
  --> a0 a1 a2 a3 a4 a5 b0 b1 b2 b3 b4 b5 : ℕ;  ha : Nm a0 a1 a2 a3 a4 a5;  hb : Nm b0 b1 b2 b3 b4 b5
  --> ⊢ 0 ≤ go n a0 a1 a2 a3 a4 a5 b0 b1 b2 b3 b4 b5 → True ∧ ∃ w, Pseudo (1 / 383123885216472214589586756787577295904684780545900544) n (ry (lv a0 a1 a2 a3 a4 a5), ry (lv b0 b1 b2 b3 b4 b5)) w ∧ Q w (go n a0 a1 a2 a3 a4 a5 b0 b1 b2 b3 b4 b5)
  rw [hgo]
  --> ⊢ (0 ≤ if n < U then rest n a0 a1 a2 a3 a4 a5 b0 b1 b2 b3 b4 b5 else raw (n - U) a0 a1 a2 a3 a4 a5 b0 b1 b2 b3 b4 b5) → True ∧ ∃ w, … ∧ Q w (if n < U then rest n a0 a1 a2 a3 a4 a5 b0 b1 b2 b3 b4 b5 else raw (n - U) a0 a1 a2 a3 a4 a5 b0 b1 b2 b3 b4 b5)
  split_ifs with c
  --> c : n < U  ⊢ 0 ≤ … → True ∧ ∃ w, … ∧ Q w (rest n a0 a1 a2 a3 a4 a5 b0 b1 b2 b3 b4 b5)
  · exact h n c ha hb
  --> c : ¬n < U  ⊢ 0 ≤ … → True ∧ ∃ w, … ∧ Q w (raw (n - U) a0 a1 a2 a3 a4 a5 b0 b1 b2 b3 b4 b5)
  have key (u) : ∀ f, Runs Q (n - U + u) (rstep^[u] (rguard (go (n - U))) f) (f < 2147483648) := by
    induction u with
    | zero =>
      --> ⊢ ∀ (f : ℕ), Runs Q (n - U + 0) (rstep^[0] (rguard (go (n - U))) f) (f < 2147483648)
      intro f a0 a1 a2 a3 a4 a5 b0 b1 b2 b3 b4 b5 ha hb
      --> ha✝ : Nm a0✝ a1✝ a2✝ a3✝ a4✝ a5✝;  hb✝ : Nm b0✝ b1✝ b2✝ b3✝ b4✝ b5✝;  f : ℕ
      --> ⊢ 0 ≤ rstep^[0] (rguard (go (n - U))) f a0 a1 a2 a3 a4 a5 b0 b1 b2 b3 b4 b5 → f < 2147483648 ∧ ∃ w, Pseudo (1 / 383123885216472214589586756787577295904684780545900544) (n - U + 0) (ry (lv a0 a1 a2 a3 a4 a5), ry (lv b0 b1 b2 b3 b4 b5)) w ∧ Q w (rstep^[0] (rguard (go (n - U))) f a0 a1 a2 a3 a4 a5 b0 b1 b2 b3 b4 b5)
      rw [Function.iterate_zero_apply, rguard]
      --> ⊢ (0 ≤ if f < 2147483648 then go (n - U) a0 a1 a2 a3 a4 a5 b0 b1 b2 b3 b4 b5 else -1) → f < 2147483648 ∧ ∃ w, … ∧ Q w (if f < 2147483648 then go (n - U) a0 a1 a2 a3 a4 a5 b0 b1 b2 b3 b4 b5 else -1)
      split_ifs with c
      --> c : f < 2147483648
      --> ⊢ 0 ≤ … → f < 2147483648 ∧ ∃ w, … ∧ Q w (go (n - U) a0 a1 a2 a3 a4 a5 b0 b1 b2 b3 b4 b5)
      · exact fun h => ⟨c, (ih _ (by omega) ha hb h).2⟩
      --> c : ¬f < 2147483648  ⊢ 0 ≤ -1 → f < 2147483648 ∧ ∃ w, … ∧ Q w (-1)
      · norm_num
    --> ih : ∀ (f : ℕ), Runs Q (n - U + u) (rstep^[u] (rguard (go (n - U))) f) (f < 2147483648)
    --> ⊢ ∀ (f : ℕ), Runs Q (n - U + (u + 1)) (rstep^[u + 1] (rguard (go (n - U))) f) (f < 2147483648)
    | succ u ih => rw [Function.iterate_succ_apply']; /-> ⊢ ∀ (f : ℕ), Runs Q (n - U + (u + 1)) (rstep (rstep^[u] (rguard (go (n - U)))) f) (f < 2147483648) -/ exact runs_step ih
  have := key U 0 ha hb
  --> this : 0 ≤ rstep^[U] (rguard (go (n - U))) 0 a0 a1 a2 a3 a4 a5 b0 b1 b2 b3 b4 b5 → 0 < 2147483648 ∧ ∃ w, Pseudo (1 / 383123885216472214589586756787577295904684780545900544) (n - U + U) (ry (lv a0 a1 a2 a3 a4 a5), ry (lv b0 b1 b2 b3 b4 b5)) w ∧ Q w (rstep^[U] (rguard (go (n - U))) 0 a0 a1 a2 a3 a4 a5 b0 b1 b2 b3 b4 b5)
  obtain ⟨ha0, ha1, ha2, ha3, ha4, ha5⟩ := ha
  --> ha0 : a0 < 2147483648;  ha1 : a1 < 1073741824;  ha2 : a2 < 1073741824;  ha3 : a3 < 1073741824
  --> ha4 : a4 < 1073741824;  ha5 : a5 < 1073741824
  obtain ⟨hb0, hb1, hb2, hb3, hb4, hb5⟩ := hb
  --> hb0 : b0 < 2147483648;  hb1 : b1 < 1073741824;  hb2 : b2 < 1073741824;  hb3 : b3 < 1073741824
  --> hb4 : b4 < 1073741824;  hb5 : b5 < 1073741824
  rw [hraw, Nat.mod_eq_of_lt ha0, Nat.mod_eq_of_lt ha1, Nat.mod_eq_of_lt ha2, Nat.mod_eq_of_lt ha3, Nat.mod_eq_of_lt ha4, Nat.mod_eq_of_lt ha5, Nat.mod_eq_of_lt hb0, Nat.mod_eq_of_lt hb1, Nat.mod_eq_of_lt hb2, Nat.mod_eq_of_lt hb3, Nat.mod_eq_of_lt hb4, Nat.mod_eq_of_lt hb5]
  --> ⊢ 0 ≤ rstep^[U] (rguard (go (n - U))) 0 a0 a1 a2 a3 a4 a5 b0 b1 b2 b3 b4 b5 → True ∧ ∃ w, … ∧ Q w (rstep^[U] (rguard (go (n - U))) 0 a0 a1 a2 a3 a4 a5 b0 b1 b2 b3 b4 b5)
  rw [Nat.sub_add_cancel (not_lt.1 c)] at this
  --> this : … → 0 < 2147483648 ∧ ∃ w, Pseudo … n … w ∧ …
  exact fun h => ⟨trivial, (this h).2⟩

noncomputable def toDigits (a0 a1 a2 a3 a4 a5 : ℕ) (k : ℕ → ℕ → ℕ → ℕ → ℝ) : ℝ := k (a5 % 8192 * 8796093022208) (a3 % 512 * 140737488355328 + a4 * 131072 + a5 / 8192) (a1 % 32 * 2251799813685248 + a2 * 2097152 + a3 / 512) (a0 * 33554432 + a1 / 32)

theorem Nm.digits {a0 a1 a2 a3 a4 a5} (h : Nm a0 a1 a2 a3 a4 a5) : ∃ x0 x1 x2 x3, (∀ k, toDigits a0 a1 a2 a3 a4 a5 k = k x0 x1 x2 x3) ∧ Le4 x0 x1 x2 x3 ∧ v4 x0 x1 x2 x3 = lv a0 a1 a2 a3 a4 a5 * 8796093022208 := by
  refine ⟨_, _, _, _, fun _ => rfl, ?_, ?_⟩
  --> ⊢ Le4 (a5 % 8192 * 8796093022208) (a3 % 512 * 140737488355328 + a4 * 131072 + a5 / 8192) (a1 % 32 * 2251799813685248 + a2 * 2097152 + a3 / 512) (a0 * 33554432 + a1 / 32)
  · unfold Nm at h; /-> h : a0 < 2147483648 ∧ a1 < 1073741824 ∧ a2 < 1073741824 ∧ a3 < 1073741824 ∧ a4 < 1073741824 ∧ a5 < 1073741824 -/ refine ⟨?_, ?_, ?_, ?_⟩ <;> omega
  --> ⊢ v4 (a5 % 8192 * 8796093022208) (a3 % 512 * 140737488355328 + a4 * 131072 + a5 / 8192) (a1 % 32 * 2251799813685248 + a2 * 2097152 + a3 / 512) (a0 * 33554432 + a1 / 32) = …
  · unfold v4 lv; /-> ⊢ a5 % 8192 * 8796093022208 + … * 72057594037927936 + … * 5192296858534827628530496329220096 + (a0 * 33554432 + a1 / 32) * 374144419156711147060143317175368453031918731001856 = (a0 * 1427247692705959881058285969449495136382746624 + a1 * 1329227995784915872903807060280344576 + a2 * 1237940039285380274899124224 + a3 * 1152921504606846976 + a4 * 1073741824 + a5 * 1) * 8796093022208 -/ linarith [a5.div_add_mod 8192, a3.div_add_mod 512, a1.div_add_mod 32]

noncomputable def toLimbs (u0 u1 u2 u3 : ℕ) (k : ℕ → ℕ → ℕ → ℕ → ℕ → ℕ → ℝ) : ℝ := k (u3 / 33554432) (u2 / 2251799813685248 + u3 % 33554432 * 32) (u2 / 2097152 % 1073741824) (u1 / 140737488355328 + u2 % 2097152 * 512) (u1 / 131072 % 1073741824) (u0 / 8796093022208 + u1 % 131072 * 8192)

theorem limbs_spec {u0 u1 u2 u3} (h : u0 < 72057594037927936 ∧ u1 < 72057594037927936 ∧ u2 < 72057594037927936) (h3 : u3 < 72057594037927936) : ∃ a0 a1 a2 a3 a4 a5, (∀ k, toLimbs u0 u1 u2 u3 k = k a0 a1 a2 a3 a4 a5) ∧ Nm a0 a1 a2 a3 a4 a5 ∧
    lv a0 a1 a2 a3 a4 a5 * 8796093022208 ≤ v4 u0 u1 u2 u3 ∧ v4 u0 u1 u2 u3 ≤ (lv a0 a1 a2 a3 a4 a5 + 1) * 8796093022208 := by
  refine ⟨_, _, _, _, _, _, fun _ => rfl, by refine ⟨?_, ?_, ?_, ?_, ?_, ?_⟩ <;> omega, ?_⟩
  unfold lv v4
  constructor <;> omega

noncomputable def finish (k : Kont4) (_ : ℕ) : Kont := fun a0 a1 a2 a3 a4 a5 b0 b1 b2 b3 b4 b5 => toDigits a0 a1 a2 a3 a4 a5 fun x0 x1 x2 x3 => toDigits b0 b1 b2 b3 b4 b5 (k x0 x1 x2 x3)

theorem starts {Q k} (hk : Ends Q k) (raw1 go1 raw go) (h1 : Loop 1 raw1 go1 (finish k)) (h : Loop 16 raw go go1) (n) :
    Starts (1 / 383123885216472214589586756787577295904684780545900544) Q n fun x0 x1 x2 x3 y0 y1 y2 y3 => toLimbs x0 x1 x2 x3 fun a0 a1 a2 a3 a4 a5 => toLimbs y0 y1 y2 y3 (go n a0 a1 a2 a3 a4 a5) := by
  have r := runs_loop h (by decide) (fun n _ => runs_loop (Q := Q) h1 one_pos (fun n hn a0 a1 a2 a3 a4 a5 b0 b1 b2 b3 b4 b5 ha hb => ?_) n) n
  --> r : Runs Q n (go n) True
  · intro x0 x1 x2 x3 y0 y1 y2 y3 hx hx3 hy hy3
    --> x0 x1 x2 x3 y0 y1 y2 y3 : ℕ
    --> hx : x0 < 72057594037927936 ∧ x1 < 72057594037927936 ∧ x2 < 72057594037927936
    --> hx3 : x3 < 72057594037927936
    --> hy : y0 < 72057594037927936 ∧ y1 < 72057594037927936 ∧ y2 < 72057594037927936
    --> hy3 : y3 < 72057594037927936  ⊢ (long)
    obtain ⟨a0, a1, a2, a3, a4, a5, e1, ha, ea⟩ := limbs_spec hx hx3
    --> a0 a1 a2 a3 a4 a5 : ℕ
    --> e1 : ∀ (k : ℕ → ℕ → ℕ → ℕ → ℕ → ℕ → ℝ), toLimbs x0 x1 x2 x3 k = k a0 a1 a2 a3 a4 a5
    --> ha : Nm a0 a1 a2 a3 a4 a5
    --> ea : lv a0 a1 a2 a3 a4 a5 * 8796093022208 ≤ v4 x0 x1 x2 x3 ∧ v4 x0 x1 x2 x3 ≤ (lv a0 a1 a2 a3 a4 a5 + 1) * 8796093022208
    --> ⊢ (long)
    obtain ⟨b0, b1, b2, b3, b4, b5, e2, hb, eb⟩ := limbs_spec hy hy3
    --> b0 b1 b2 b3 b4 b5 : ℕ
    --> e2 : ∀ (k : ℕ → ℕ → ℕ → ℕ → ℕ → ℕ → ℝ), toLimbs y0 y1 y2 y3 k = k b0 b1 b2 b3 b4 b5
    --> hb : Nm b0 b1 b2 b3 b4 b5
    --> eb : lv b0 b1 b2 b3 b4 b5 * 8796093022208 ≤ v4 y0 y1 y2 y3 ∧ v4 y0 y1 y2 y3 ≤ (lv b0 b1 b2 b3 b4 b5 + 1) * 8796093022208
    --> ⊢ (long)
    simp only [e1, e2]
    intro h0
    obtain ⟨w, hw⟩ := (r ha hb h0).2
    have m {l v : ℕ} (h : l * 8796093022208 ≤ v ∧ v ≤ (l + 1) * 8796093022208) : |ry l - v / 13479973333575319897333507543509815336818572211270286240551805124608| ≤ (1 / 383123885216472214589586756787577295904684780545900544) - 17 / 13479973333575319897333507543509815336818572211270286240551805124608 := by
      --> h0 : 0 ≤ go n a0 a1 a2 a3 a4 a5 b0 b1 b2 b3 b4 b5;  w : ℝ × ℝ
      --> hw : Pseudo (1 / 383123885216472214589586756787577295904684780545900544) n (ry (lv a0 a1 a2 a3 a4 a5), ry (lv b0 b1 b2 b3 b4 b5)) w ∧ Q w (go n a0 a1 a2 a3 a4 a5 b0 b1 b2 b3 b4 b5)
      rify at h; rw [ry, abs_le]; /-> h : ↑l * 8796093022208 ≤ ↑v ∧ ↑v ≤ (↑l + 1) * 8796093022208  ⊢ (long) -/ constructor <;> linarith only [h.1, h.2]
    exact ⟨(_, _), w, m ea, m eb, hw⟩
  --> x✝ : n✝ < 16;  hn : n < 1;  a0 a1 a2 a3 a4 a5 b0 b1 b2 b3 b4 b5 : ℕ;  ha : Nm a0 a1 a2 a3 a4 a5
  --> hb : Nm b0 b1 b2 b3 b4 b5
  --> ⊢ 0 ≤ finish k n a0 a1 a2 a3 a4 a5 b0 b1 b2 b3 b4 b5 → True ∧ ∃ w, Pseudo … n (ry (lv a0 a1 a2 a3 a4 a5), ry (lv b0 b1 b2 b3 b4 b5)) w ∧ Q w (finish k n a0 a1 a2 a3 a4 a5 b0 b1 b2 b3 b4 b5)
  · obtain ⟨x0, x1, x2, x3, e1, hx, ex⟩ := ha.digits
    --> x0 x1 x2 x3 : ℕ;  e1 : ∀ (k : ℕ → ℕ → ℕ → ℕ → ℝ), toDigits a0 a1 a2 a3 a4 a5 k = k x0 x1 x2 x3
    --> hx : Le4 x0 x1 x2 x3;  ex : v4 x0 x1 x2 x3 = lv a0 a1 a2 a3 a4 a5 * 8796093022208
    obtain ⟨y0, y1, y2, y3, e2, hy, ey⟩ := hb.digits
    --> y0 y1 y2 y3 : ℕ;  e2 : ∀ (k : ℕ → ℕ → ℕ → ℕ → ℝ), toDigits b0 b1 b2 b3 b4 b5 k = k y0 y1 y2 y3
    --> hy : Le4 y0 y1 y2 y3;  ey : v4 y0 y1 y2 y3 = lv b0 b1 b2 b3 b4 b5 * 8796093022208
    rw [finish, e1, e2, Nat.lt_one_iff.1 hn]
    --> ⊢ 0 ≤ k x0 x1 x2 x3 y0 y1 y2 y3 → True ∧ ∃ w, Pseudo … 0 … w ∧ Q w (k x0 x1 x2 x3 y0 y1 y2 y3)
    refine fun h => ⟨trivial, _, Prod.ext ?_ ?_, hk hx hy h⟩ <;> simp only [r4, ry, ex, ey] <;> push_cast <;> ring

end L6

end Hn.Atlas


end

section -- 0.U.Atlas.Patch
namespace Hn.Atlas
open Finset

noncomputable def affC (geo : ℕ → ℕ → ℝ) (r : ℕ) (z : ℂ × ℂ) : ℂ := geo r 0 * z.1 + geo r 1 * z.2 + geo r 2

noncomputable def chart (geo : ℕ → ℕ → ℝ) (z : ℂ × ℂ) : ℂ × ℂ := (affC geo 0 z, affC geo 1 z)


noncomputable def jump (geo : ℕ → ℕ → ℝ) (n k : ℕ) (z : ℂ × ℂ) : ℂ := affC geo (2 + k) (F^[n] (chart geo z))

noncomputable def Cert (geo : ℕ → ℕ → ℝ) (n k : ℕ) (R₀ R₁ M S : ℝ) : Prop :=
  ∃ m B, ∑ t ∈ range n, (B t).2 = S ∧ ∀ X Y : ℂ, ‖X‖ ≤ R₀ → ‖Y‖ ≤ R₁ → Good n (geo (2 + k) 0) (geo (2 + k) 1) m M B (chart geo (X, Y))

variable {geo : ℕ → ℕ → ℝ} {n k : ℕ} {R₀ R₁ M S ε : ℝ}

theorem differentiable_jump : Differentiable ℂ (jump geo n k) := by
  have a (r) : Differentiable ℂ (affC geo r) := by unfold affC; /-> ⊢ Differentiable ℂ fun z => ↑(geo r 0) * z.1 + ↑(geo r 1) * z.2 + ↑(geo r 2) -/ fun_prop
  exact (a _).comp ((differentiable_F.iterate n).comp ((a 0).prodMk (a 1)))

theorem Cert.bound (h : Cert geo n k R₀ R₁ M S) : ∃ m, ∀ X Y : ℂ, ‖X‖ ≤ R₀ → ‖Y‖ ≤ R₁ → ‖jump geo n k (X, Y) - m‖ ≤ M := by
  obtain ⟨m, _, -, h⟩ := h
  --> m : ℂ;  w✝ : ℕ → ℂ × ℝ
  --> h : ∀ (X Y : ℂ), ‖X‖ ≤ R₀ → ‖Y‖ ≤ R₁ → Good n (↑(geo (2 + k) 0)) (↑(geo (2 + k) 1)) m M w✝ (chart geo (X, Y))
  exact ⟨m + geo (2 + k) 2, fun X Y a b => by rw [jump, affC, add_sub_add_right_eq_sub]; /-> X Y : ℂ;  a : ‖X‖ ≤ R₀;  b : ‖Y‖ ≤ R₁  ⊢ ‖↑(geo (2 + k) 0) * (F^[n] (chart geo (X, Y))).1 + ↑(geo (2 + k) 1) * (F^[n] (chart geo (X, Y))).2 - m‖ ≤ M -/ exact (h X Y a b).2.2⟩

theorem Cert.node (h : Cert geo n k R₀ R₁ M S) (h₀ : 1 ≤ R₀) (h₁ : 1 ≤ R₁) {x y Δ : ℝ} {z w : ℝ × ℝ} (hx : |x| ≤ 1) (hy : |y| ≤ 1)
    (z0 : |z.1 - affR geo 0 (x, y)| ≤ ε) (z1 : |z.2 - affR geo 1 (x, y)| ≤ ε) (hp : Pseudo ε n z w)
    (e : Δ = (R₀ - 1) * (R₁ - 1) * |geo 0 0 * geo 1 1 - geo 1 0 * geo 0 1|) (hΔ : 0 < Δ) (hs : (24 * (ε + n * ε) / Δ) ^ 2 ≤ ε / 8) :
    ‖affR geo (2 + k) w - jump geo n k (x, y)‖ ≤ 2 * M * (5 * ε + 9 / 8 * ε * S) / Δ := by
  obtain ⟨m, B, rfl, h⟩ := h
  --> m : ℂ;  B : ℕ → ℂ × ℝ
  --> h : ∀ (X Y : ℂ), ‖X‖ ≤ R₀ → ‖Y‖ ≤ R₁ → Good n (↑(geo (2 + k) 0)) (↑(geo (2 + k) 1)) m M B (chart geo (X, Y))
  --> ⊢ ‖↑(affR geo (2 + k) w) - jump geo n k (↑x, ↑y)‖ ≤ 2 * M * (5 * ε + 9 / 8 * ε * ∑ t ∈ range n, (B t).2) / Δ
  have r {x R : ℝ} {s : ℂ} (hx : |x| ≤ 1) (h : 1 ≤ R) (hs : ‖s‖ ≤ 1) : ‖x + s * (R - 1 : ℝ)‖ ≤ R :=
    (norm_add_le_of_le ((Complex.norm_real _).trans_le hx) (norm_mul_le_of_le hs (Complex.norm_of_nonneg (sub_nonneg.2 h)).le)).trans_eq (by ring)
  have c {t r} (h : |t - affR geo r (x, y)| ≤ ε) : ‖t - affC geo r (x, y)‖ ≤ ε := by
    simpa only [affR, affC, Complex.ofReal_sub, Complex.ofReal_add, Complex.ofReal_mul] using (Complex.norm_real _).trans_le h
  refine le_of_eq_of_le (congrArg _ ?_) (hp.error (z := chart geo (x, y)) (D₁ := cx ((R₀ - 1) * geo 0 0, (R₀ - 1) * geo 1 0))
    (D₂ := cx ((R₁ - 1) * geo 0 1, (R₁ - 1) * geo 1 1)) (α := geo (2 + k) 0) (β := geo (2 + k) 1) (m := m) (max_le (c z0) (c z1)) hΔ ?_ ?_ hs)
  --> ⊢ … = lin (↑(geo (2 + k) 0)) (↑(geo (2 + k) 1)) (cx w) - lin (↑(geo (2 + k) 0)) (↑(geo (2 + k) 1)) (F^[n] (chart geo (↑x, ↑y)))
  · simp only [jump, affR, affC, lin, cx]; push_cast; /-> ⊢ ↑(geo (2 + k) 0) * ↑w.1 + ↑(geo (2 + k) 1) * ↑w.2 + ↑(geo (2 + k) 2) - (↑(geo (2 + k) 0) * (F^[n] (chart geo (↑x, ↑y))).1 + ↑(geo (2 + k) 1) * (F^[n] (chart geo (↑x, ↑y))).2 + ↑(geo (2 + k) 2)) = ↑(geo (2 + k) 0) * ↑w.1 + ↑(geo (2 + k) 1) * ↑w.2 - (↑(geo (2 + k) 0) * (F^[n] (chart geo (↑x, ↑y))).1 + ↑(geo (2 + k) 1) * (F^[n] (chart geo (↑x, ↑y))).2) -/ ring
  --> ⊢ Δ ≤ ‖wedge (cx ((R₀ - 1) * geo 0 0, (R₀ - 1) * geo 1 0)) (cx ((R₁ - 1) * geo 0 1, (R₁ - 1) * geo 1 1))‖
  · rw [e, ← abs_of_nonneg (mul_nonneg (sub_nonneg.2 h₀) (sub_nonneg.2 h₁)), ← abs_mul, ← Real.norm_eq_abs, ← Complex.norm_real]
    --> ⊢ ‖↑((R₀ - 1) * (R₁ - 1) * (geo 0 0 * geo 1 1 - geo 1 0 * geo 0 1))‖ ≤ …
    exact (congrArg _ (by simp only [wedge, cx]; push_cast; ring)).le
  --> ⊢ ∀ (D : ℂ × ℂ), D = cx ((R₀ - 1) * geo 0 0, (R₀ - 1) * geo 1 0) ∨ D = cx ((R₁ - 1) * geo 0 1, (R₁ - 1) * geo 1 1) → ∀ (s : ℂ), ‖s‖ ≤ 1 → Good n (↑(geo (2 + k) 0)) (↑(geo (2 + k) 1)) m M B (chart geo (↑x, ↑y) + s • D)
  · rintro _ (rfl | rfl) s hs
    --> s : ℂ;  hs : ‖s‖ ≤ 1
    --> ⊢ Good n (↑(geo (2 + k) 0)) (↑(geo (2 + k) 1)) m M B (chart geo (↑x, ↑y) + s • …)
    · convert h _ _ (r hx h₀ hs) (r hy h₁ (s := 0) (by simp)) using 1
      --> ⊢ chart geo (↑x, ↑y) + … = chart geo (↑x + s * ↑(R₀ - 1), ↑y + 0 * ↑(R₁ - 1))
      ext <;> simp [chart, affC, cx] <;> ring
    --> s : ℂ;  hs : ‖s‖ ≤ 1
    --> ⊢ Good n (↑(geo (2 + k) 0)) (↑(geo (2 + k) 1)) m M B (chart geo (↑x, ↑y) + s • …)
    · convert h _ _ (r hx h₀ (s := 0) (by simp)) (r hy h₁ hs) using 1
      --> ⊢ chart geo (↑x, ↑y) + … = chart geo (↑x + 0 * ↑(R₀ - 1), ↑y + s * ↑(R₁ - 1))
      ext <;> simp [chart, affC, cx] <;> ring

theorem norm_sum_mul_sub {s : Finset ℕ} {a b w : ℕ → ℂ} {e t : ℕ → ℝ} (h : ∀ i ∈ s, ‖a i - b i‖ ≤ e i) (hw : ∀ i ∈ s, ‖w i‖ ≤ t i) :
    ‖∑ i ∈ s, a i * w i - ∑ i ∈ s, b i * w i‖ ≤ ∑ i ∈ s, e i * t i := by
  rw [← sum_sub_distrib]
  --> ⊢ ‖∑ x ∈ s, (a x * w x - b x * w x)‖ ≤ ∑ i ∈ s, e i * t i
  exact norm_sum_le_of_le _ fun i hi => sub_mul (a i) _ _ ▸ norm_mul_le_of_le (h i hi) (hw i hi)

theorem norm_trans {a b c : ℂ} {d e : ℝ} (h : ‖a - b‖ ≤ d) (k : ‖b - c‖ ≤ e) : ‖a - c‖ ≤ d + e :=
  (norm_sub_le_norm_sub_add_norm_sub a b c).trans (add_le_add h k)


noncomputable def RowOK (mat : ℕ → ℕ) (m : ℕ → ℕ → ℝ) (l : ℕ → ℕ) (w lo hi : ℕ) : Prop := ∀ n < 64, (n < lo ∨ hi ≤ n → m w n = 0) ∧
  Digs l n (m w n) (mat (192 * w + n + 0) % 72057594037927936) (mat (192 * w + n + 64) % 72057594037927936) (mat (192 * w + n + 128) % 72057594037927936)

end Hn.Atlas


end

section -- 0.U.Atlas.Pair
namespace Hn.Atlas
open Finset

noncomputable def limb (d f : ℕ) : ℕ := if f = 0 then (134217728 + d % 72057594037927936) % 268435456 else (134217728 + d % 72057594037927936) / 268435456

theorem limb_le (d f) : limb d f ≤ 268435456 := by unfold limb; /-> ⊢ (if f = 0 then (134217728 + d % 72057594037927936) % 268435456 else (134217728 + d % 72057594037927936) / 268435456) ≤ 268435456 -/ split <;> omega

theorem limb_abs (d f) : |(limb d f - 134217728 : ℝ)| ≤ 134217728 := abs_le.2 ⟨by simp, by grw [limb_le]; /-> ⊢ ↑268435456 - 134217728 ≤ 134217728 -/ norm_num⟩

theorem limb_zero (f) : limb 36028797018963968 f = 134217728 := by simp [limb]

theorem limb_eq (d) : (d % 72057594037927936 : ℕ) - 36028797018963968 = (limb d 1 - 134217728) * 268435456 + (limb d 0 - 134217728 : ℝ) := by
  have : limb d 1 * 268435456 + limb d 0 = 134217728 + d % 72057594037927936 := by rw [limb, limb, if_neg one_ne_zero, if_pos rfl]; /-> ⊢ (134217728 + d % 72057594037927936) / 268435456 * 268435456 + (134217728 + d % 72057594037927936) % 268435456 = 134217728 + d % 72057594037927936 -/ omega
  generalize d % 72057594037927936 = x at this
  --> x : ℕ;  this : limb d 1 * 268435456 + limb d 0 = 134217728 + x
  --> ⊢ ↑x - 36028797018963968 = (↑(limb d 1) - 134217728) * 268435456 + (↑(limb d 0) - 134217728)
  rify at this; /-> this : ↑(limb d 1) * 268435456 + ↑(limb d 0) = 134217728 + ↑x -/ linarith

seal limb

variable (S T mat : ℕ → ℕ)

noncomputable def lhs (s c f j : ℕ) : ℕ := limb (if j < s % 64 then T (s / 64 + c * (s % 64) + j) else 36028797018963968) f

noncomputable def rhs (w t j : ℕ) : ℕ := limb (mat (192 * w + j + 64 * (t / 2))) (1 - t % 2)

noncomputable def dots (x a : ℕ → ℕ) (n : ℕ) : ℤ := ∑ j ∈ range n, (x j - 134217728 : ℤ) * (a j - 134217728)

noncomputable def limbDot (r c w q t : ℕ) : ℤ := dots (lhs T (S (3 * r + q / 2)) c (q % 2)) (rhs mat w t) 64

noncomputable def wdot (r c w : ℕ) : ℤ := ∑ q ∈ range 6, ∑ t ∈ range (q + 1), limbDot S T mat r c w q t * 268435456 ^ (q - t)

variable {S T mat } {r c w : ℕ}

theorem div_le_succ (a b : ℕ) : (a / b : ℝ) ≤ (a / b + 1 : ℕ) := by simpa [Nat.floor_div_eq_div] using (Nat.lt_floor_add_one (a / b : ℝ)).le

theorem eq_sum {F f : ℕ → ℕ} (h : ∀ n, F n = if n = 0 then 0 else F (n - 1) + f (n - 1)) (n) : F n = ∑ k ∈ range n, f k :=
  (sum_range_induction f F (h 0) n fun k _ => h (k + 1)).symm

theorem winograd {x a : ℕ → ℕ} (h : ∀ j, x j ≤ 268435456) (n) : let q (x : ℕ → ℕ) k := (134217728 + x (2 * k + 0)) * (134217728 + x (2 * k + 1))
    dots x a (2 * n) = (∑ k ∈ range n, (x (2 * k) + a (2 * k + 1)) * (x (2 * k + 1) + a (2 * k)) + ∑ k ∈ range n, (9 * 134217728 * 134217728 - q x k) : ℕ) - (∑ k ∈ range n, (5 * 134217728 * 134217728 + q a k) : ℕ) := by
  induction n with
  --> ⊢ let q := …; dots x a (2 * 0) = ↑(∑ k ∈ range 0, … + ∑ k ∈ range 0, (9 * 134217728 * 134217728 - q x k)) - ↑(∑ k ∈ range 0, (5 * 134217728 * 134217728 + q a k))
  | zero => simp [dots]
  | succ n ih =>
    --> ih : let q := fun x k => (134217728 + x (2 * k + 0)) * (134217728 + x (2 * k + 1)); dots x a (2 * n) = ↑(∑ k ∈ range n, (x (2 * k) + a (2 * k + 1)) * (x (2 * k + 1) + a (2 * k)) + ∑ k ∈ range n, (9 * 134217728 * 134217728 - q x k)) - ↑(∑ k ∈ range n, (5 * 134217728 * 134217728 + q a k))
    --> ⊢ let q := …; dots x a (2 * (n + 1)) = ↑(∑ k ∈ range (n + 1), … + ∑ k ∈ range (n + 1), (9 * 134217728 * 134217728 - q x k)) - ↑(∑ k ∈ range (n + 1), (5 * 134217728 * 134217728 + q a k))
    simp only [dots, Nat.mul_succ 2, sum_range_succ, Nat.cast_add] at ih ⊢
    --> ih : ∑ j ∈ range (2 * n), (↑(x j) - 134217728) * (↑(a j) - 134217728) = ↑(∑ k ∈ range n, …) + ↑(∑ x_1 ∈ range n, (9 * 134217728 * 134217728 - (134217728 + x (2 * x_1 + 0)) * (134217728 + x (2 * x_1 + 1)))) - ↑(∑ x ∈ range n, (5 * 134217728 * 134217728 + (134217728 + a (2 * x + 0)) * (134217728 + a (2 * x + 1))))
    --> ⊢ (long)
    rw [ih, Nat.cast_sub (by grw [h, h])]
    push_cast; ring_nf

theorem le_limbDot (q t) : -16 * 72057594037927936 ≤ limbDot S T mat r c w q t := by
  unfold limbDot dots
  --> ⊢ -16 * 72057594037927936 ≤ ∑ j ∈ range 64, (↑(lhs T (S (3 * r + q / 2)) c (q % 2) j) - 134217728) * (↑(rhs mat w t j) - 134217728)
  refine le_of_eq_of_le (b := #(range 64) • -(134217728 * 134217728)) (by norm_num) (card_nsmul_le_sum _ _ _ fun j _ => ?_)
  --> j : ℕ;  x✝ : j ∈ range 64  ⊢ -(134217728 * 134217728) ≤ …
  rw [← Int.cast_le (R := ℝ)]
  --> ⊢ ↑(-(134217728 * 134217728)) ≤ ↑(… * (↑(rhs mat w t j) - 134217728))
  push_cast
  --> ⊢ -18014398509481984 ≤ (↑(lhs T (S (3 * r + q / 2)) c (q % 2) j) - 134217728) * (↑(rhs mat w t j) - 134217728)
  exact neg_le_of_abs_le (by grw [abs_mul, lhs, rhs, limb_abs, limb_abs]; /-> ⊢ 134217728 * 134217728 ≤ 18014398509481984 -/ norm_num)

noncomputable def upto (f : ℕ → ℕ) (n U : ℕ) : ℕ → ℕ := U.rec (fun _ => 0) fun _ r k => if k ≠ n then f (2 * k) + f (2 * k + 1) + r (k + 1) else 0

theorem upto_eq (f) {n U} (h : n ≤ U) : upto f n U 0 = ∑ j ∈ range (2 * n), f j := by
  suffices ∀ U, ∀ k ≤ n, n ≤ k + U → ∑ j ∈ range (2 * k), f j + upto f n U k = ∑ j ∈ range (2 * n), f j by simpa using this U 0 n.zero_le (by omega)
  refine Nat.rec (fun k a b => by simp [upto, a.antisymm b]) fun U ih k a b => ?_
  --> h : n ≤ U✝
  --> ih : ∀ k ≤ n, n ≤ k + U → ∑ j ∈ range (2 * k), f j + upto f n U k = ∑ j ∈ range (2 * n), f j;  k : ℕ
  --> a : k ≤ n;  b : n ≤ k + U.succ
  --> ⊢ ∑ j ∈ range (2 * k), f j + upto f n U.succ k = ∑ j ∈ range (2 * n), f j
  by_cases e : k = n
  --> e : k = n
  · simp [upto, e]
  --> e : ¬k = n
  simp [← ih (k + 1) (by omega) (by omega), upto, e, Nat.mul_succ 2, sum_range_succ, add_assoc]

end Hn.Atlas


end

section -- 0.U.Atlas.Link
namespace Hn.Atlas
open Finset Numerics

noncomputable def Capped (l : ℕ → ℕ) : Prop := l 1 ≤ at_cap 1 ∧ l 2 ≤ min (at_cap 1) (at_cap 2)

noncomputable def cap (q : ℕ) : ℕ := if q = 0 then 16 else if q = 1 then 13 else if q = 2 then 10 else if q = 3 then 6 else if q = 4 then 3 else 0


theorem m_dd {w} (hw : w < 64) (n) : at_m w n = if w < n then 0 else at_sig w / npd at_x (w + 1) n / 4 := if_pos hw

theorem m_coef {i} (hi : i < 20) (s n) : at_m (64 + 60 * s + i) n = at_A s n i / at_sig n / 4 := by
  obtain ⟨a, b, c⟩ : ¬64 + 60 * s + i < 64 ∧ (64 + 60 * s + i - 64) / 60 = s ∧ (64 + 60 * s + i - 64) % 60 = i := by omega
  simp only [at_m, a, b, c, hi, if_true, if_false]

theorem m_tail {i} (hi : i < 20) (s n) : at_m (84 + 60 * s + i) n = 1.0625 * (∑ j ∈ range (n + 1 - i), |at_A s n (i + j)|) / at_sig n / 4 := by
  obtain ⟨a, b, c, d, e⟩ : ¬84 + 60 * s + i < 64 ∧ (84 + 60 * s + i - 64) / 60 = s ∧ (84 + 60 * s + i - 64) % 60 = i + 20 ∧ ¬i + 20 < 20 ∧ i + 20 < 40 := by omega
  simp only [at_m, a, b, c, d, e, if_true, if_false, Nat.add_sub_cancel]

noncomputable def sub (s : ℕ) (z : ℂ) : ℂ := at_cen s + at_hw s * z

noncomputable def om (n : ℕ) (z : ℂ) : ℂ := npi at_x n z / at_sig n / 4

variable {p k c : ℕ}

noncomputable def fr : List ℕ → ℝ
  | [] => 0
  | w :: l => w + fr l / 72057594037927936

theorem fr_mem {l} (h : ∀ w ∈ l, w < 72057594037927936) : 0 ≤ fr l ∧ fr l < 72057594037927936 := by
  induction l with
  --> h : ∀ w ∈ [], w < 72057594037927936  ⊢ 0 ≤ fr [] ∧ fr [] < 72057594037927936
  | nil => simp [fr]
  | cons w l ih =>
    --> w : ℕ;  ih : (∀ w ∈ l, w < 72057594037927936) → 0 ≤ fr l ∧ fr l < 72057594037927936
    --> h : ∀ w_1 ∈ w :: l, w_1 < 72057594037927936  ⊢ 0 ≤ fr (w :: l) ∧ fr (w :: l) < 72057594037927936
    rw [List.forall_mem_cons] at h
    --> h : w < 72057594037927936 ∧ ∀ x ∈ l, x < 72057594037927936
    have : (w + 1 : ℝ) ≤ 72057594037927936 := by exact_mod_cast h.1
    rw [fr]; /-> ⊢ 0 ≤ ↑w + fr l / 72057594037927936 ∧ ↑w + fr l / 72057594037927936 < 72057594037927936 -/ constructor <;> linarith [(ih h.2).1, (ih h.2).2, w.cast_nonneg (α := ℝ)]

noncomputable def Certified (p : ℕ) : Prop := ∀ k < 2, 0 < ct_bound p → Cert (at_geo p) (at_time p) k (at_R p 0) (at_R p 1) (ct_bound p) (ct_spread p)

noncomputable def coef (r c s j : ℕ) : ℤ := wdot at_S3 at_T3 at_mat r c (64 + 60 * s + j) / 268435456

end Hn.Atlas


end

section -- 0.U.Atlas.Fits
namespace Hn.Atlas
open Finset Polynomial
open U.Walk (cheb' chebUp poly Fits)

variable {x u v ρ R : ℝ} {i : ℕ}

theorem cheb_eq (x : ℝ) : ∀ i, cheb (x : ℂ) i = U.Walk.cheb i x
  | 0 | 1 => by simp [cheb, U.Walk.cheb]
  | n + 2 => by simp [cheb, cheb_eq x n, cheb_eq x (n + 1), U.Walk.cheb]

@[fun_prop]
theorem differentiable_cheb : ∀ i, Differentiable ℂ fun z : ℂ => cheb z i
  | 0 | 1 => by simp [cheb]
  | n + 2 => ((differentiable_id.const_mul 2).mul (differentiable_cheb (n + 1))).sub (differentiable_cheb n)

theorem near_add {s : ℂ} (hx : |x| ≤ 1) (hs : ‖s‖ ≤ 1 / 65536) : Near (x + s) := ⟨x, hx, by rwa [add_sub_cancel_left]⟩

theorem Near.markov (h : Near x) (hi : i ≤ 31) (k) :
    |(derivative^[k] (Chebyshev.T ℝ i)).eval x| ≤ 66 / 65 * (derivative^[k] (Chebyshev.T ℝ i)).eval 1 := by
  have := Chebyshev.T_iterate_derivative_mem_span_T (R := ℝ) i k
  --> this : (⇑derivative)^[k] (Chebyshev.T ℝ ↑i) ∈ Submodule.span ℕ ((fun m => Chebyshev.T ℝ ↑m) '' Set.Icc 0 (i - k))
  generalize derivative^[k] (Chebyshev.T ℝ i) = p at this
  --> p : ℝ[X];  this : p ∈ Submodule.span ℕ ((fun m => Chebyshev.T ℝ ↑m) '' Set.Icc 0 (i - k))
  --> ⊢ |eval x p| ≤ 66 / 65 * eval 1 p
  induction this using Submodule.span_induction with
  | mem p hp =>
    --> hp : p ∈ (fun m => Chebyshev.T ℝ ↑m) '' Set.Icc 0 (i - k)
    obtain ⟨m, ⟨-, hm⟩, rfl⟩ := hp
    --> m : ℕ;  hm : m ≤ i - k
    --> ⊢ |eval x ((fun m => Chebyshev.T ℝ ↑m) m)| ≤ 66 / 65 * eval 1 ((fun m => Chebyshev.T ℝ ↑m) m)
    have := h.cheb_small (i := m) (by omega)
    --> this : ‖cheb (↑x) m‖ ≤ 66 / 65
    rwa [cheb_eq, Complex.norm_real, ← mul_one (66 / 65 : ℝ), ← Chebyshev.T_eval_one ℝ m] at this
  --> ⊢ |eval x 0| ≤ 66 / 65 * eval 1 0
  | zero => simp
  --> q : ℝ[X];  hy✝ : q ∈ Submodule.span ℕ ((fun m => Chebyshev.T ℝ ↑m) '' Set.Icc 0 (i - k))
  --> a : |eval x p| ≤ 66 / 65 * eval 1 p;  b : |eval x q| ≤ 66 / 65 * eval 1 q
  --> ⊢ |eval x (p + q)| ≤ 66 / 65 * eval 1 (p + q)
  | add p q _ _ a b => simpa [mul_add] using abs_add_le_of a b
  --> n : ℕ;  a : |eval x p| ≤ 66 / 65 * eval 1 p  ⊢ |eval x (n • p)| ≤ 66 / 65 * eval 1 (n • p)
  | smul n p _ a => simpa [mul_left_comm] using mul_le_mul_of_nonneg_left a n.cast_nonneg

theorem poly_lip {p : ℝ[X]} {C e : ℝ} (h : ∀ t, |t| ≤ R → |p.derivative.eval (x + t)| ≤ C) (hu : |u| ≤ R) (hv : |v| ≤ R) (he : |u - v| ≤ e) :
    |p.eval (x + u) - p.eval (x + v)| ≤ C * e :=
  ((convex_Icc (-R) R).norm_image_sub_le_of_norm_hasDerivWithin_le (fun t _ => ((p.hasDerivAt _).comp_const_add x t).hasDerivWithinAt)
    (fun t ht => h t (abs_le.2 ht)) (abs_le.1 hv) (abs_le.1 hu)).trans (mul_le_mul_of_nonneg_left he ((abs_nonneg _).trans (h u hu)))


noncomputable def Jet (a b c d ρ m₀ m₁ m₂ : ℝ) : Prop := |a| ≤ m₀ ∧ |b - a| ≤ m₁ ∧ |c - a| ≤ m₁ ∧ |b - c| ≤ ρ * m₁ ∧ |b - c - d| ≤ ρ * m₂

theorem abs_mul_le_of {a b c d : ℝ} (h : |a| ≤ c) (k : |b| ≤ d) : |a * b| ≤ c * d := norm_mul_le_of_le (a₁ := a) h k

theorem Jet.mul {a b c d m₀ m₁ m₂ a' b' c' d' n₀ n₁ n₂} (h : Jet a b c d ρ m₀ m₁ m₂) (k : Jet a' b' c' d' ρ n₀ n₁ n₂) :
    |b * b' - c * c' - (d * a' + a * d')| ≤ ρ * (m₂ * n₀ + 2 * m₁ * n₁ + m₀ * n₂) := by
  obtain ⟨h0, -, h1, h2, h3⟩ := h
  --> h0 : |a| ≤ m₀;  h1 : |c - a| ≤ m₁;  h2 : |b - c| ≤ ρ * m₁;  h3 : |b - c - d| ≤ ρ * m₂
  obtain ⟨k0, k1, -, k2, k3⟩ := k
  --> k0 : |a'| ≤ n₀;  k1 : |b' - a'| ≤ n₁;  k2 : |b' - c'| ≤ ρ * n₁;  k3 : |b' - c' - d'| ≤ ρ * n₂
  exact le_of_eq_of_le (congrArg _ (by ring)) ((abs_add_le_of (abs_add_le_of (abs_mul_le_of h3 k0) (abs_mul_le_of h2 k1))
    (abs_add_le_of (abs_mul_le_of h1 k2) (abs_mul_le_of h0 k3))).trans_eq (by ring))

theorem jet_cheb (hx : |x| ≤ 1) (hi : i ≤ 31) (hR : R ≤ 1 / 268435456) (hu : |u| ≤ R) (hv : |v| ≤ R) (he : |u - v| ≤ ρ * R) :
    Jet (U.Walk.cheb i x) (U.Walk.cheb i (x + u)) (U.Walk.cheb i (x + v)) (cheb' i x * (u - v)) ρ
      (66 / 65) (66 / 65 * i ^ 2 * R) (66 / 65 * ((i ^ 2 - 1) * i ^ 2 / 3) * R * R) := by
  have m (k t) (ht : |t| ≤ R) := Near.markov (x := x + t) (by push_cast; exact near_add hx (by rw [Complex.norm_real]; exact ht.trans (by linarith))) hi k
  --> m : ∀ (k : ℕ) (t : ℝ), |t| ≤ R → |eval (x + t) ((⇑derivative)^[k] (Chebyshev.T ℝ ↑i))| ≤ 66 / 65 * eval 1 ((⇑derivative)^[k] (Chebyshev.T ℝ ↑i))
  have z : |0| ≤ R := by simpa using (abs_nonneg _).trans hu
  have m1 := m 1
  --> m1 : ∀ (t : ℝ), |t| ≤ R → |eval (x + t) ((⇑derivative)^[1] (Chebyshev.T ℝ ↑i))| ≤ 66 / 65 * eval 1 ((⇑derivative)^[1] (Chebyshev.T ℝ ↑i))
  have m2 := m 2
  --> m2 : ∀ (t : ℝ), |t| ≤ R → |eval (x + t) ((⇑derivative)^[2] (Chebyshev.T ℝ ↑i))| ≤ 66 / 65 * eval 1 ((⇑derivative)^[2] (Chebyshev.T ℝ ↑i))
  have e := Chebyshev.iterate_derivative_T_eval_one_recurrence (R := ℝ) i 1
  --> e : (2 * ↑1 + 1) * eval 1 ((⇑derivative)^[1 + 1] (Chebyshev.T ℝ ↑i)) = (↑↑i ^ 2 - ↑1 ^ 2) * eval 1 ((⇑derivative)^[1] (Chebyshev.T ℝ ↑i))
  simp only [Function.iterate_succ_apply, Function.iterate_zero_apply, Chebyshev.derivative_T_eval_one, Int.cast_natCast, Nat.cast_one] at m1 m2 e
  --> m2 : ∀ (t : ℝ), |t| ≤ R → |eval (x + t) (derivative (derivative (Chebyshev.T ℝ ↑i)))| ≤ 66 / 65 * eval 1 (derivative (derivative (Chebyshev.T ℝ ↑i)))
  --> m1 : ∀ (t : ℝ), |t| ≤ R → |eval (x + t) (derivative (Chebyshev.T ℝ ↑i))| ≤ 66 / 65 * ↑i ^ 2
  --> e : (2 * 1 + 1) * eval 1 (derivative (derivative (Chebyshev.T ℝ ↑i))) = (↑i ^ 2 - 1 ^ 2) * ↑i ^ 2
  rw [show (Chebyshev.T ℝ i).derivative.derivative.eval 1 = (i ^ 2 - 1) * i ^ 2 / 3 by linarith] at m2
  --> m2 : ∀ (t : ℝ), |t| ≤ R → … ≤ 66 / 65 * ((↑i ^ 2 - 1) * ↑i ^ 2 / 3)
  have l {p : ℝ[X]} {C} (h : ∀ t, |t| ≤ R → |p.derivative.eval (x + t)| ≤ C) (u) (hu : |u| ≤ R) : |p.eval (x + u) - p.eval x| ≤ C * R := by
    simpa using poly_lip h hu z (e := R) (by simpa)
  refine ⟨by simpa [U.Walk.cheb] using m 0 0 z, l m1 u hu, l m1 v hv, (poly_lip m1 hu hv he).trans_eq (by ring), ?_⟩
  --> ⊢ |U.Walk.cheb i (x + u) - U.Walk.cheb i (x + v) - cheb' i x * (u - v)| ≤ ρ * …
  exact le_of_eq_of_le (congrArg _ (by simp [U.Walk.cheb]; ring)) ((poly_lip (x := x) (p := Chebyshev.T ℝ i - C (cheb' i x) * X)
    (fun t ht => le_of_eq_of_le (by simp [cheb']) (l m2 t ht)) hu hv he).trans_eq (by ring))

theorem Jet.up {a b c d m₁ m₂} (h : Jet (U.Walk.cheb i a) (U.Walk.cheb i b) (U.Walk.cheb i c) d ρ (66 / 65) m₁ m₂) :
    Jet (chebUp i a) (chebUp i b) (chebUp i c) d ρ (66 / 65 * if i = 0 then 1 else 2) m₁ m₂ := by
  unfold chebUp
  --> ⊢ Jet (if i = 0 then 1 else 1 + U.Walk.cheb i a) (if i = 0 then 1 else 1 + U.Walk.cheb i b) (if i = 0 then 1 else 1 + U.Walk.cheb i c) d ρ (66 / 65 * if i = 0 then 1 else 2) m₁ m₂
  split_ifs with e
  --> e : i = 0  ⊢ Jet 1 1 1 d ρ (66 / 65 * 1) m₁ m₂
  · simpa [e, U.Walk.cheb] using h
  --> e : ¬i = 0
  --> ⊢ Jet (1 + U.Walk.cheb i a) (1 + U.Walk.cheb i b) (1 + U.Walk.cheb i c) d ρ (66 / 65 * 2) m₁ m₂
  · exact ⟨(abs_add_le_of abs_one.le h.1).trans (by norm_num), by simpa only [add_sub_add_left_eq_sub] using h.2⟩

theorem near_lip {e : ℂ × ℂ → ℂ} {ε y u' v' : ℝ} (hd : Differentiable ℂ e) (h : ∀ x y, Near x → Near y → ‖e (x, y)‖ ≤ ε) (hρ : 0 ≤ ρ) (hx : |x| ≤ 1) (hy : |y| ≤ 1)
    (a : |u| ≤ 1 / 268435456 ∧ |v| ≤ 1 / 268435456 ∧ |u - v| ≤ ρ * (1 / 268435456)) (b : |u'| ≤ 1 / 268435456 ∧ |v'| ≤ 1 / 268435456 ∧ |u' - v'| ≤ ρ * (1 / 268435456)) :
    ‖e ((x + u : ℝ), (y + u' : ℝ)) - e ((x + v : ℝ), (y + v' : ℝ))‖ ≤ ρ * ε / 1024 := by
  obtain rfl | hρ := hρ.eq_or_lt
  --> hρ : 0 ≤ 0;  a : |u| ≤ 1 / 268435456 ∧ |v| ≤ 1 / 268435456 ∧ |u - v| ≤ 0 * (1 / 268435456)
  --> b : |u'| ≤ 1 / 268435456 ∧ |v'| ≤ 1 / 268435456 ∧ |u' - v'| ≤ 0 * (1 / 268435456)
  --> ⊢ ‖e (↑(x + u), ↑(y + u')) - e (↑(x + v), ↑(y + v'))‖ ≤ 0 * ε / 1024
  · simp only [zero_mul, abs_nonpos_iff, sub_eq_zero] at a b; /-> a : |u| ≤ 1 / 268435456 ∧ |v| ≤ 1 / 268435456 ∧ u = v;  b : |u'| ≤ 1 / 268435456 ∧ |v'| ≤ 1 / 268435456 ∧ u' = v' -/ simp [a, b]
  --> hρ : 0 < ρ
  have r : 0 < min ρ 2 := by positivity
  have n {x u v : ℝ} {t : ℂ} (hx : |x| ≤ 1) (a : |u| ≤ 1 / 268435456 ∧ |v| ≤ 1 / 268435456 ∧ |u - v| ≤ ρ * (1 / 268435456)) (ht : ‖t‖ < 2048 / min ρ 2) : Near (x + (v + t * (u - v : ℝ))) := by
    have : |u - v| ≤ min ρ 2 * (1 / 268435456) := by rcases min_choice ρ 2 with e | e <;> linarith [a.1, a.2.1, a.2.2, abs_sub u v]
    exact near_add hx ((norm_add_le_of_le ((Complex.norm_real _).trans_le a.2.1) (norm_mul_le_of_le ht.le ((Complex.norm_real _).trans_le this))).trans (by field_simp; /-> ⊢ (1 + 2048) * 65536 ≤ 268435456 -/ norm_num))
  have k {t} (ht) := h _ _ (n (t := t) hx a ht) (n hy b ht)
  --> k : ∀ {t : ℂ}, ‖t‖ < 2048 / min ρ 2 → ‖e (↑x + (↑v + t * ↑(u - v)), ↑y + (↑v' + t * ↑(u' - v')))‖ ≤ ε
  have k0 := @k 0 (by rw [norm_zero]; /-> ⊢ 0 < 2048 / min ρ 2 -/ positivity)
  --> k0 : ‖e (↑x + (↑v + 0 * ↑(u - v)), ↑y + (↑v' + 0 * ↑(u' - v')))‖ ≤ ε
  have := Complex.dist_le_div_mul_dist_of_mapsTo_ball (f := fun t : ℂ => e (x + (v + t * (u - v : ℝ)), y + (v' + t * (u' - v' : ℝ)))) (c := 0) (z := 1) (by fun_prop)
    (fun t ht => mem_closedBall_iff_norm.2 (norm_sub_le_of_le (k (mem_ball_zero_iff.1 ht)) k0)) (by rw [mem_ball_zero_iff, lt_div_iff₀ r]; /-> ⊢ ‖1‖ * min ρ 2 < 2048 -/ norm_num)
  --> this : dist (e (↑x + (↑v + 1 * ↑(u - v)), ↑y + (↑v' + 1 * ↑(u' - v')))) (e (↑x + (↑v + 0 * ↑(u - v)), ↑y + (↑v' + 0 * ↑(u' - v')))) ≤ (ε + ε) / (2048 / min ρ 2) * dist 1 0
  refine le_of_eq_of_le (by simp [dist_eq_norm]) (this.trans ?_)
  --> ⊢ (ε + ε) / (2048 / min ρ 2) * dist 1 0 ≤ ρ * ε / 1024
  rw [dist_zero_right, norm_one, div_div_eq_mul_div]
  --> ⊢ (ε + ε) * min ρ 2 / 2048 * 1 ≤ ρ * ε / 1024
  nlinarith [(norm_nonneg _).trans k0, min_le_left ρ 2]

noncomputable def up (y : ℂ) (j : ℕ) : ℂ := (if j = 0 then 0 else 1) + cheb y j

noncomputable def wt (i j a b t : ℕ) : ℕ := 3 * (i * i) * (j * j) * (a * b) + if t = 0 then (if j = 0 then 1 else 2) * (i * i * (i * i - 1)) * (a * a) else j * j * (j * j - 1) * (b * b)

theorem fits {g : ℂ × ℂ → ℂ} {len : ℕ → ℕ} {c : ℕ → ℕ → ℝ} {E R₁ R₂ t A C α β Z : ℝ} {a b : ℕ} (hg : Differentiable ℂ g) (l0 : len 0 ≤ 20) (l1 : ∀ i < len 0, len i ≤ 20)
    (h : ∀ x y, Near x → Near y → ‖g (x, y) - ∑ i ∈ range (len 0), (∑ j ∈ range (len i), c i j * up y j) * cheb x i‖ ≤ E)
    (h₁ : R₁ ≤ a * t) (k₁ : Z * (a * t) ≤ 1 / 268435456) (h₂ : R₂ ≤ b * t) (k₂ : Z * (b * t) ≤ 1 / 268435456)
    (hα : α ∈ Set.Icc 0 Z) (hA : 2.77 * t ^ 2 * ∑ i ∈ range (len 0), ∑ j ∈ range (len i), wt i j a b 0 * |c i j| ≤ 256 * A)
    (hβ : β ∈ Set.Icc 0 Z) (hC : 2.77 * t ^ 2 * ∑ i ∈ range (len 0), ∑ j ∈ range (len i), wt i j a b 1 * |c i j| ≤ 256 * C) :
    Fits len c (α * R₁) (β * R₂) E (E / 1024 + 32 * (A * α ^ 2 + C * β ^ 2)) fun z => (g (z.1, z.2)).re := by
  rintro ⟨x, y⟩ ⟨hx : |x| ≤ 1, hy : |y| ≤ 1⟩
  --> x y : ℝ;  hx : |x| ≤ 1;  hy : |y| ≤ 1  ⊢ (long)
  let e (z : ℂ × ℂ) := g z - ∑ i ∈ range (len 0), (∑ j ∈ range (len i), c i j * up z.2 j) * cheb z.1 i
  have re (x y : ℝ) : (e (x, y)).re = (g (x, y)).re - poly len c U.Walk.cheb chebUp (x, y) := by
    have k (j) : up y j = chebUp j y := by by_cases e : j = 0 <;> simp [up, chebUp, e, U.Walk.cheb, cheb_eq]
    simp [e, k, cheb_eq, poly, mul_comm]
  have h0 := h x y ⟨x, hx, by simp⟩ ⟨y, hy, by simp⟩
  --> h0 : ‖g (↑x, ↑y) - ∑ i ∈ range (len 0), (∑ j ∈ range (len i), ↑(c i j) * up (↑y) j) * cheb (↑x) i‖ ≤ E
  --> ⊢ (long)
  refine ⟨re x y ▸ (Complex.abs_re_le_norm _).trans h0, ?_⟩
  --> ⊢ ∀ (u v : ℝ × ℝ) (ρ : ℝ), 0 ≤ ρ → |u.1| ≤ α * R₁ → |u.2| ≤ β * R₂ → |v.1| ≤ α * R₁ → |v.2| ≤ β * R₂ → |u.1 - v.1| ≤ ρ * (α * R₁) → |u.2 - v.2| ≤ ρ * (β * R₂) → |(fun z => (g (↑z.1, ↑z.2)).re) ((x, y) + u) - (fun z => (g (↑z.1, ↑z.2)).re) ((x, y) + v) - (poly len c cheb' chebUp (x, y) * (u.1 - v.1) + poly len c U.Walk.cheb cheb' (x, y) * (u.2 - v.2))| ≤ ρ * …
  rintro ⟨u, u'⟩ ⟨v, v'⟩ ρ hρ u1 u2 v1 v2 d1 d2
  --> u u' v v' ρ : ℝ;  hρ : 0 ≤ ρ;  u1 : |(u, u').1| ≤ α * R₁;  u2 : |(u, u').2| ≤ β * R₂
  --> v1 : |(v, v').1| ≤ α * R₁;  v2 : |(v, v').2| ≤ β * R₂;  d1 : |(u, u').1 - (v, v').1| ≤ ρ * (α * R₁)
  --> d2 : |(u, u').2 - (v, v').2| ≤ ρ * (β * R₂)
  --> ⊢ |(fun z => (g (↑z.1, ↑z.2)).re) ((x, y) + (u, u')) - (fun z => (g (↑z.1, ↑z.2)).re) ((x, y) + (v, v')) - (poly len c cheb' chebUp (x, y) * ((u, u').1 - (v, v').1) + poly len c U.Walk.cheb cheb' (x, y) * ((u, u').2 - (v, v').2))| ≤ …
  have mono {u v R S : ℝ} (h : |u| ≤ R ∧ |v| ≤ R ∧ |u - v| ≤ ρ * R) (k : R ≤ S) : |u| ≤ S ∧ |v| ≤ S ∧ |u - v| ≤ ρ * S :=
    ⟨h.1.trans k, h.2.1.trans k, h.2.2.trans (by gcongr)⟩
  have p := mono ⟨u1, v1, d1⟩ (mul_le_mul_of_nonneg_left h₁ hα.1)
  --> p : |(u, u').1| ≤ α * (↑a * t) ∧ |(v, v').1| ≤ α * (↑a * t) ∧ |(u, u').1 - (v, v').1| ≤ ρ * (α * (↑a * t))
  have q := mono ⟨u2, v2, d2⟩ (mul_le_mul_of_nonneg_left h₂ hβ.1)
  --> q : |(u, u').2| ≤ β * (↑b * t) ∧ |(v, v').2| ≤ β * (↑b * t) ∧ |(u, u').2 - (v, v').2| ≤ ρ * (β * (↑b * t))
  have small {α x} (h : α ∈ Set.Icc 0 Z) (k : Z * x ≤ 1 / 268435456) : α * x ≤ 1 / 268435456 := by rcases le_total 0 x with c | c <;> nlinarith only [k, h.1, h.2, c]
  replace k₁ : α * (a * t) ≤ 1 / 268435456 := small hα k₁
  replace k₂ : β * (b * t) ≤ 1 / 268435456 := small hβ k₂
  have D := (Complex.abs_re_le_norm _).trans (near_lip (e := e) (by unfold e up; fun_prop) h hρ hx hy (mono p k₁) (mono q k₂))
  --> D : |(e (↑(x + (u, u').1), ↑(y + (u, u').2)) - e (↑(x + (v, v').1), ↑(y + (v, v').2))).re| ≤ ρ * E / 1024
  rw [Complex.sub_re, re, re] at D
  --> D : |(g …).re - poly len c U.Walk.cheb chebUp (x + (u, u').1, y + (u, u').2) - ((g …).re - poly len c U.Walk.cheb chebUp (x + (v, v').1, y + (v, v').2))| ≤ ρ * E / 1024
  let bend k := 2.77 * t ^ 2 * ∑ i ∈ range (len 0), ∑ j ∈ range (len i), wt i j a b k * |c i j|
  have B : |poly len c U.Walk.cheb chebUp (x + u, y + u') - poly len c U.Walk.cheb chebUp (x + v, y + v') -
      (poly len c cheb' chebUp (x, y) * (u - v) + poly len c U.Walk.cheb cheb' (x, y) * (u' - v'))| ≤ ρ * ((66 / 65) ^ 2 / 8.31) * (α ^ 2 * bend 0 + β ^ 2 * bend 1) := by
    simp only [bend, poly, mul_sum, sum_mul, ← sum_add_distrib, ← sum_sub_distrib]
    refine norm_sum_le_of_le (E := ℝ) _ fun i hi => norm_sum_le_of_le _ fun j hj => ?_
    --> i : ℕ;  hi : i ∈ range (len 0);  j : ℕ;  hj : j ∈ range (len i)
    --> ⊢ ‖U.Walk.cheb i (x + u) * (c i j * chebUp j (y + u')) - U.Walk.cheb i (x + v) * (c i j * chebUp j (y + v')) - (cheb' i x * (c i j * chebUp j y) * (u - v) + U.Walk.cheb i x * (c i j * cheb' j y) * (u' - v'))‖ ≤ ρ * ((66 / 65) ^ 2 / 8.31) * (α ^ 2 * (2.77 * t ^ 2 * (↑(wt i j a b 0) * |c i j|)) + β ^ 2 * (2.77 * t ^ 2 * (↑(wt i j a b 1) * |c i j|)))
    rw [mem_range] at hi hj
    --> hi : i < len 0;  hj : j < len i
    have := l1 i hi
    --> this : len i ≤ 20
    have k (i : ℕ) : (i * (i - 1) : ℕ) = (i * (i - 1) : ℝ) := by cases i <;> simp
    refine le_of_eq_of_le (congrArg abs (by ring)) ((abs_mul_le_of (le_refl |c i j|)
      ((jet_cheb (i := i) hx (by omega) k₁ p.1 p.2.1 p.2.2).mul (jet_cheb (i := j) hy (by omega) k₂ q.1 q.2.1 q.2.2).up)).trans ?_)
    --> ⊢ |c i j| * (ρ * (66 / 65 * ((↑i ^ 2 - 1) * ↑i ^ 2 / 3) * (α * (↑a * t)) * (α * (↑a * t)) * (66 / 65 * if j = 0 then 1 else 2) + 2 * (66 / 65 * ↑i ^ 2 * (α * (↑a * t))) * (66 / 65 * ↑j ^ 2 * (β * (↑b * t))) + 66 / 65 * (66 / 65 * ((↑j ^ 2 - 1) * ↑j ^ 2 / 3) * (β * (↑b * t)) * (β * (↑b * t))))) ≤ …
    simp only [wt, ↓k, push_cast, one_ne_zero, reduceIte]
    --> ⊢ … ≤ ρ * ((66 / 65) ^ 2 / 8.31) * (α ^ 2 * (2.77 * t ^ 2 * ((3 * (↑i * ↑i) * (↑j * ↑j) * (↑a * ↑b) + (if j = 0 then 1 else 2) * (↑i * ↑i * (↑i * ↑i - 1)) * (↑a * ↑a)) * |c i j|)) + β ^ 2 * (2.77 * t ^ 2 * ((3 * (↑i * ↑i) * (↑j * ↑j) * (↑a * ↑b) + ↑j * ↑j * (↑j * ↑j - 1) * (↑b * ↑b)) * |c i j|)))
    linear_combination (ρ * (66 / 65 * i * j * t) ^ 2 * a * b * |c i j|) * sq_nonneg (α - β)
  refine le_of_eq_of_le (congrArg _ (by simp only [Prod.mk_add_mk]; ring)) ((abs_add_le_of D B).trans ?_)
  --> ⊢ ρ * E / 1024 + ρ * ((66 / 65) ^ 2 / 8.31) * (α ^ 2 * bend 0 + β ^ 2 * bend 1) ≤ …
  have : ρ * (α ^ 2 * bend 0 + β ^ 2 * bend 1) ∈ Set.Icc 0 (ρ * (α ^ 2 * (256 * A) + β ^ 2 * (256 * C))) := ⟨by positivity, by gcongr⟩
  linarith only [this.1, this.2]

end Hn.Atlas


end

section -- 0.U.Atlas.Pack
namespace Hn.Atlas
open Finset
theorem add_mul_lt_pow {x y a b : ℕ} (hx : x < 2 ^ a) (hy : y < 2 ^ b) : x + y * 2 ^ a < 2 ^ (a + b) := by rw [pow_add]; /-> ⊢ x + y * 2 ^ a < 2 ^ a * 2 ^ b -/ nlinarith

noncomputable def cut3 (P : ℕ → ℕ) (a b h0 h1 h2 q : ℕ) : ℕ :=
  let s1 := h1 + h0 / 72057594037927936
  let s2 := h2 + s1 / 72057594037927936
  let x := h0 % 72057594037927936 / 256 + s1 % 32768 * 281474976710656
  let z := s1 % 72057594037927936 / 32768 + s2 % 4194304 * 2199023255552
  let y := x / P a + (if P a < z then P a else z) * P (63 - a)
  if s2 / 4194304 = 274877906944 ∧ y < P b then if q = 0 then x % P a else y else 18446744073709551615

theorem cut3_spec {P : ℕ → ℕ} {a b q h0 h1 h2} (hP : ∀ a < 64, P a = 2 ^ a) (ha : a < 64) (hb : b < 64) : let f := cut3 P a b h0 h1 h2
    f q ≠ 18446744073709551615 → f 0 < 2 ^ a ∧ f 1 < 2 ^ b ∧ |(h0 + (h1 + (h2 - 16 * 72057594037927936) * 72057594037927936) * 72057594037927936 - 128 - 256 * (f 0 + 2 ^ a * f 1) : ℝ)| ≤ 128 := by
  dsimp only
  --> ⊢ cut3 P a b h0 h1 h2 q ≠ 18446744073709551615 → cut3 P a b h0 h1 h2 0 < 2 ^ a ∧ cut3 P a b h0 h1 h2 1 < 2 ^ b ∧ |… - 256 * (↑(cut3 P a b h0 h1 h2 0) + 2 ^ a * ↑(cut3 P a b h0 h1 h2 1))| ≤ 128
  unfold cut3
  extract_lets s1 s2 x z y
  --> s1 s2 x z y : ℕ  ⊢ (long)
  intro h
  --> h : (if s2 / 4194304 = 274877906944 ∧ y < P b then if q = 0 then x % P a else y else 18446744073709551615) ≠ 18446744073709551615
  --> ⊢ (long)
  replace h := (ite_ne_right_iff.1 h).1
  --> h : s2 / 4194304 = 274877906944 ∧ y < P b  ⊢ (long)
  simp only [if_pos h, if_true, one_ne_zero, if_false, hP a ha]
  --> ⊢ x % 2 ^ a < 2 ^ a ∧ y < 2 ^ b ∧ |… - 256 * (↑(x % 2 ^ a) + 2 ^ a * ↑y)| ≤ 128
  rw [hP b hb] at h
  --> h : s2 / 4194304 = 274877906944 ∧ y < 2 ^ b
  refine ⟨Nat.mod_lt _ (by simp), h.2, ?_⟩
  --> ⊢ |↑h0 + (↑h1 + (↑h2 - 16 * 72057594037927936) * 72057594037927936) * 72057594037927936 - 128 - 256 * (↑(x % 2 ^ a) + 2 ^ a * ↑y)| ≤ 128
  have e : 2 ^ a * P (63 - a) = 2 ^ 63 := by rw [hP _ (by omega), ← pow_add, Nat.add_sub_cancel' (Nat.le_of_lt_succ ha)]
  have m : ¬2 ^ a < z := fun k => h.2.not_ge <| by
    --> k : 2 ^ a < z  ⊢ 2 ^ b ≤ y
    simp only [y, hP a ha, if_pos k, e]; /-> ⊢ 2 ^ b ≤ x / 2 ^ a + 2 ^ 63 -/ exact le_add_left (Nat.pow_le_pow_right two_pos (Nat.le_of_lt_succ hb))
  obtain ⟨r, hr, e⟩ : ∃ r < 256, 256 * (x % 2 ^ a + 2 ^ a * y) + r + 16 * 72057594037927936 ^ 3 = h0 + (h1 + h2 * 72057594037927936) * 72057594037927936 := by
    rw [show x % 2 ^ a + 2 ^ a * y = x + z * 2 ^ 63 by simp only [y, hP a ha, if_neg m, ← e]; /-> ⊢ x % 2 ^ a + 2 ^ a * (x / 2 ^ a + z * P (63 - a)) = x + z * (2 ^ a * P (63 - a)) -/ linarith [x.mod_add_div (2 ^ a)]]
    --> ⊢ ∃ r < 256, 256 * (x + z * 2 ^ 63) + r + 16 * 72057594037927936 ^ 3 = …
    have := h.1
    --> this : s2 / 4194304 = 274877906944
    exact ⟨h0 % 72057594037927936 % 256, Nat.mod_lt _ (by simp), by clear * - this; /-> ⊢ 256 * (x + z * 2 ^ 63) + h0 % 72057594037927936 % 256 + 16 * 72057594037927936 ^ 3 = … -/ omega⟩
  generalize x % 2 ^ a = x at e
  --> e : 256 * (x + 2 ^ a * y) + r + 16 * 72057594037927936 ^ 3 = …  ⊢ |… - 256 * (↑x + 2 ^ a * ↑y)| ≤ 128
  rify at e hr
  --> e : 256 * (↑x + 2 ^ a * ↑y) + ↑r + 16 * 72057594037927936 ^ 3 = ↑h0 + (↑h1 + ↑h2 * 72057594037927936) * 72057594037927936
  --> hr : ↑r < 256
  exact abs_le.2 ⟨by linarith only [e, r.cast_nonneg (α := ℝ)], by linarith only [e, hr]⟩

noncomputable def bit (n t : ℕ) : ℕ := if (n - 1 + 8) / 56 = t then 2 ^ ((n - 1 + 8) % 56) else 0

theorem bit_eq {n} (h : n < 128) : bit n 0 + (bit n 1 + bit n 2 * 72057594037927936) * 72057594037927936 = 2 ^ (n - 1 + 8) := by
  rw [← (n - 1 + 8).mod_add_div 56, pow_add]
  --> ⊢ … = 2 ^ ((n - 1 + 8) % 56) * 2 ^ (56 * ((n - 1 + 8) / 56))
  have : (n - 1 + 8) / 56 < 3 := by omega
  simp only [bit]
  --> ⊢ (if (n - 1 + 8) / 56 = 0 then 2 ^ ((n - 1 + 8) % 56) else 0) + ((if (n - 1 + 8) / 56 = 1 then 2 ^ ((n - 1 + 8) % 56) else 0) + (if (n - 1 + 8) / 56 = 2 then 2 ^ ((n - 1 + 8) % 56) else 0) * 72057594037927936) * 72057594037927936 = …
  interval_cases (n - 1 + 8) / 56 <;> simp [mul_assoc]

theorem half_le {x y a b : ℕ} (hx : x < 2 ^ a) (hy : y < 2 ^ b) (u) : |(x + 2 ^ a * y - 2 ^ (a + b - 1) : ℝ)| ≤ (2 ^ (a + b - 1 - u) : ℕ) * 2 ^ u := by
  have h := (add_mul_lt_pow hx hy).trans_le (Nat.pow_le_pow_right two_pos (le_tsub_add (a := 1)))
  --> h : x + y * 2 ^ a < 2 ^ (a + b - 1 + 1)
  have k := Nat.pow_le_pow_right two_pos (le_tsub_add (b := a + b - 1) (a := u))
  --> k : 2 ^ (a + b - 1) ≤ 2 ^ (a + b - 1 - u + u)
  rify [pow_add] at h k ⊢
  --> h : ↑x + ↑y * 2 ^ a < 2 ^ (a + b - 1) * 2 ^ 1;  k : 2 ^ (a + b - 1) ≤ 2 ^ (a + b - 1 - u) * 2 ^ u
  --> ⊢ |↑x + 2 ^ a * ↑y - 2 ^ (a + b - 1)| ≤ 2 ^ (a + b - 1 - u) * 2 ^ u
  exact abs_le.2 ⟨by linarith [show (0 : ℝ) ≤ x + 2 ^ a * y by positivity], by linarith⟩

theorem abs_sub_half (w n : ℕ) : |(w - n : ℝ)| ≤ (max w (2 * n - w) - n : ℕ) := by
  simp only [abs_sub_le_iff, sub_le_iff_le_add]
  --> ⊢ ↑w ≤ ↑(max w (2 * n - w) - n) + ↑n ∧ ↑n ≤ ↑(max w (2 * n - w) - n) + ↑w
  norm_cast; /-> ⊢ w ≤ max w (2 * n - w) - n + n ∧ n ≤ max w (2 * n - w) - n + w -/ omega

theorem round_row {d c : ℕ → ℂ} {F o y : ℂ} {n : ℕ} {N : ℝ} (hy : Near y) (hn : n < 20) (h : ‖F - (d 0 - ∑ j ∈ range n, d (j + 1))‖ ≤ N * (n + 2))
    (h0 : ‖F + o - c 0‖ ≤ 128) (h1 : ∀ j < n, ‖d (j + 1) - c (j + 1)‖ ≤ 128) :
    ‖∑ j ∈ range (n + 1), d j * cheb y j + o - ∑ j ∈ range (n + 1), c j * up y j‖ ≤ (N + 258) * (n + 2) := by
  have := norm_sum_mul_sub (fun j hj => h1 j (mem_range.1 hj)) fun j hj => norm_add_le_of_le norm_one.le (hy.cheb_small (i := j + 1) (by rw [mem_range] at hj; /-> j : ℕ;  hj : j < n  ⊢ j + 1 ≤ 31 -/ omega))
  --> this : ‖∑ i ∈ range n, d (i + 1) * (1 + cheb y (i + 1)) - ∑ i ∈ range n, c (i + 1) * (1 + cheb y (i + 1))‖ ≤ ∑ i ∈ range n, 128 * (1 + 66 / 65)
  rw [sum_const, card_range, nsmul_eq_mul] at this
  --> this : … ≤ ↑n * (128 * (1 + 66 / 65))
  refine le_of_eq_of_le (congrArg _ ?_) ((norm_add_le_of_le (norm_sub_le_of_le h0 h) this).trans (by linarith [n.cast_nonneg (α := ℝ)]))
  --> ⊢ … = F + o - c 0 - (F - (d 0 - ∑ j ∈ range n, d (j + 1))) + (∑ i ∈ range n, d (i + 1) * (1 + cheb y (i + 1)) - ∑ i ∈ range n, c (i + 1) * (1 + cheb y (i + 1)))
  simp [sum_range_succ', up, mul_add (d _), sum_add_distrib, cheb]; /-> ⊢ ∑ k ∈ range n, d (k + 1) * cheb y (k + 1) + d 0 + o - (∑ x ∈ range n, c (x + 1) * (1 + cheb y (x + 1)) + c 0) = … + (∑ j ∈ range n, d (j + 1) + ∑ k ∈ range n, d (k + 1) * cheb y (k + 1) - …) -/ ring

end Hn.Atlas


end

section -- 0.U.Atlas.Piece
namespace Hn.Atlas
open Finset Numerics

variable {p m s k i j w l q g r c t : ℕ}

noncomputable def addDot (g c m q t v : ℕ) : ℕ :=
  let G := at_S4 (g + q); let n := G % 64 / 2; let i := at_min (G / 64 + c * (G % 64)) at_topU
  let y k := at_U (i + (k + 1)) + at_M (m + (64 * t + k))
  if n = 0 then v else v + upto (fun k => y k % 4294967296 * (y k / 4294967296)) n (cap q) 0 + at_U i - at_M (18446744073709551614 - (18446744073709551614 - m - n) + (64 * t + 32))

noncomputable def column (g c m q n : ℕ) : ℕ := n.rec (80 * 72057594037927936) fun t => addDot g c m (q + t) t

noncomputable def part (p m s k i j w l : ℕ) : ℕ → ℕ :=
  let v q := column (at_min (6 * ((64 * p + i) % 4294967296)) (at_topS - 6)) ((2 * m + k) % 512) (at_min (320 * ((64 + 60 * s + w) % 4294967296)) at_topM) q (5 - q)
  let a := l / 65536 % 64; let b := l / 4194304 / 65536 % 64
  let o t := if j = 0 then at_offs (4 * p + t + k) else 36028797018963968; let z t := at_z (4 * ((a + b) % 128) + t)
  cut3 (fun a => at_z (4 * a + 3)) a b (z 0 + v 0 / 268435456 + v 1 + v 2 % 268435456 * 268435456) (z 1 + v 2 / 268435456 + o 0 + v 3 + v 4 % 268435456 * 268435456) (z 2 + v 4 / 268435456 + o 2)

noncomputable def piece (p m s e : ℕ) : ℕ := part p m s (e / 2 % 2) (e / 4 % 32) (e / 4 % 32 + 32 * (e / 128 % 32)) (e / 4096 % 128) (e / 524288) (e % 2)

theorem z_eq (a) (h : t < 4) : at_z (4 * a + t) = if t = 0 then at_z0 a else if t = 1 then at_z1 a else if t = 2 then at_z2 a else 2 ^ (a % 64) := by
  simp only [at_z, at_pow, show (4 * a + t) / 4 = a ∧ (4 * a + t) % 4 = t by omega]

theorem z_pow (a) (h : a < 64) : at_z (4 * a + 3) = 2 ^ a := by simp [z_eq, h]

theorem min_eq {a b} (h : a ≤ b) : at_min a b = a := if_neg h.not_gt

theorem scan_spec {C} (hc : c < C) (J) : at_scan s C q J ≤ j → j < J → lhs at_T3 s c q j = 134217728 := by
  have : at_some s C q j = 0 → at_left s c q j = 134217728 := by fun_induction at_some s C q j <;> grind
  change _ → _ → at_left s c q j = _
  --> ⊢ at_scan s C q J ≤ j → j < J → at_left s c q j = 134217728
  fun_induction at_scan s C q J <;> grind

theorem tops : at_topS < 4294967296 ∧ at_topM < 4294967296 := by decide

noncomputable def Place (p m s : ℕ) : Prop := p < at_np ∧ s < at_ns ∧ m < at_par p 3 ∧ m < 256

theorem wid_lt (l q) : at_wid l q < 64 := Nat.mod_lt _ (by decide)

theorem part_lt (h : part p m s k i j w l q ≠ 18446744073709551615) : part p m s k i j w l 0 < 2 ^ at_wid l 0 ∧ part p m s k i j w l 1 < 2 ^ at_wid l 1 :=
  (cut3_spec z_pow (wid_lt l 0) (wid_lt l 1) h).imp_right And.left

end Hn.Atlas


end

section -- 0.U.Atlas.Cell
namespace Hn.Atlas
open Finset Numerics

variable {p r c s n f k m : ℕ} {x y : ℂ}

theorem lt_of_sum_lt {s : Finset ℕ} {f : ℕ → ℕ} (h : ∑ i ∈ s, f i < n) (hk : k ∈ s) : f k < n := (single_le_sum_of_canonicallyOrdered hk).trans_lt h

noncomputable def Rounded (p m s k i j : ℕ) (C : ℝ) : Prop :=
  |coef (64 * p + i) (2 * m + k) s (at_row (wk_len (at_par p 8) i) j) + (if i + 32 * j = 0 then at_off p k else 0) - 256 * C| ≤ 128

noncomputable def cellMap (p m s k : ℕ) (z : ℂ × ℂ) : ℂ := (jump (at_geo p) (at_time p) k (sub (at_par p 2 + m) z.1, sub s z.2) + at_off p k) / 256

end Hn.Atlas


end

section -- 0.U.Push.Shadow
namespace Hn.Push
open Filter Topology

variable {f g g' : ℂ × ℂ → ℂ} {G : ℂ × ℂ → ℂ × ℂ} {A B A' B' L L' m : ℝ}


noncomputable def wedge (p q : ℂ × ℂ →L[ℂ] ℂ) : ℂ := p (1, 0) * q (0, 1) - p (0, 1) * q (1, 0)

noncomputable def jac (f g : ℂ × ℂ → ℂ) (z : ℂ × ℂ) : ℂ := wedge (fderiv ℂ f z) (fderiv ℂ g z)

noncomputable def ham (p : ℂ × ℂ →L[ℂ] ℂ) : ℂ × ℂ := (-p (0, 1), p (1, 0))

theorem apply_ham (p q : ℂ × ℂ →L[ℂ] ℂ) : q (ham p) = wedge p q := by
  rw [show ham p = p (1, 0) • (0, 1) - p (0, 1) • (1, 0) by simp [ham], map_sub, map_smul, map_smul]
  --> ⊢ p (1, 0) • q (0, 1) - p (0, 1) • q (1, 0) = wedge p q
  rfl

theorem norm_ham (p : ℂ × ℂ →L[ℂ] ℂ) : ‖ham p‖ ≤ ‖p‖ :=
  norm_prod_le_iff.2 ⟨by simpa [ham] using p.le_opNorm (0, 1), by simpa [ham] using p.le_opNorm (1, 0)⟩

theorem exists_newton {p q : ℂ × ℂ →L[ℂ] ℂ} (h : wedge p q ≠ 0) (hp : ‖p‖ ≤ L) (hq : ‖q‖ ≤ L') (a b : ℂ) :
    ∃ v, p v = -a ∧ q v = -b ∧ ‖wedge p q‖ * ‖v‖ ≤ L' * ‖a‖ + L * ‖b‖ := by
  refine ⟨(wedge p q)⁻¹ • (a • ham q - b • ham p), ?_, ?_, ?_⟩
  --> ⊢ p ((wedge p q)⁻¹ • (a • ham q - b • ham p)) = -a
  iterate 2
    simp only [map_smul, map_sub, apply_ham, smul_eq_mul, inv_mul_eq_iff_eq_mul₀ h]
    unfold wedge; ring
  --> ⊢ ‖wedge p q‖ * ‖(wedge p q)⁻¹ • (a • ham q - b • ham p)‖ ≤ L' * ‖a‖ + L * ‖b‖
  rw [← norm_smul, smul_inv_smul₀ h]
  --> ⊢ ‖a • ham q - b • ham p‖ ≤ L' * ‖a‖ + L * ‖b‖
  apply norm_sub_le_of_le <;> rw [norm_smul, mul_comm] <;> gcongr <;> exact (norm_ham _).trans ‹_›

theorem descent {x v : ℂ × ℂ} {a : ℂ} {η : ℝ} (hf : DifferentiableAt ℂ f x) (hv : fderiv ℂ f x v = -(f x - a))
    (hL : 0 < L) (hη : 0 < η) : ∀ᶠ τ : ℝ in 𝓝[>] 0, L * ‖f (x + τ • v) - a‖ ≤ (1 - τ) * L * ‖f x - a‖ + τ * η := by
  filter_upwards [Metric.tendsto_nhds.1 ((hf.hasFDerivAt.restrictScalars ℝ).hasLineDerivAt v).tendsto_slope_zero_right _
    (div_pos hη hL), Ioo_mem_nhdsGT one_pos] with τ h ⟨h0, h1⟩
  --> τ : ℝ
  --> h : dist (τ⁻¹ • (f (x + τ • v) - f x)) ((ContinuousLinearMap.restrictScalars ℝ (fderiv ℂ f x)) v) < η / L
  --> h0 : 0 < τ;  h1 : τ < 1
  rw [ContinuousLinearMap.coe_restrictScalars', hv, dist_eq_norm, lt_div_iff₀' hL] at h
  --> h : L * ‖τ⁻¹ • (f (x + τ • v) - f x) - -(f x - a)‖ < η
  have e : f (x + τ • v) - a = (1 - τ) • (f x - a) + τ • (τ⁻¹ • (f (x + τ • v) - f x) - -(f x - a)) := by
    rw [smul_sub τ, smul_inv_smul₀ h0.ne']; /-> ⊢ f (x + τ • v) - a = (1 - τ) • (f x - a) + (f (x + τ • v) - f x - τ • -(f x - a)) -/ module
  have := (congrArg norm e).trans_le (norm_add_le _ _)
  --> this : ‖f (x + τ • v) - a‖ ≤ ‖(1 - τ) • (f x - a)‖ + ‖τ • (τ⁻¹ • (f (x + τ • v) - f x) - -(f x - a))‖
  rw [norm_smul_of_nonneg h0.le, norm_smul_of_nonneg (by linarith)] at this
  --> this : ‖f (x + τ • v) - a‖ ≤ (1 - τ) * ‖f x - a‖ + τ * ‖τ⁻¹ • (f (x + τ • v) - f x) - -(f x - a)‖
  linarith [mul_le_mul_of_nonneg_left this hL.le, mul_le_mul_of_nonneg_left h.le h0.le]


theorem exists_preimage (hf : Differentiable ℂ f) (hg : Differentiable ℂ g) {z : ℂ × ℂ} {ε : ℝ} (hm : 0 < m)
    (hL : 0 < L) (hL' : 0 < L') (h : ∀ x, ‖x - z‖ ≤ ε → m < ‖jac f g x‖ ∧ ‖fderiv ℂ f x‖ ≤ L ∧ ‖fderiv ℂ g x‖ ≤ L')
    (a b : ℂ) (hab : L' * ‖f z - a‖ + L * ‖g z - b‖ ≤ m * ε) : ∃ w, ‖w - z‖ ≤ ε ∧ f w = a ∧ g w = b := by
  have cf := hf.continuous
  --> cf : Continuous f
  have cg := hg.continuous
  --> cg : Continuous g
  let φ (x) := L' * ‖f x - a‖ + L * ‖g x - b‖
  have sub {x} (hx : φ x + m * ‖x - z‖ ≤ m * ε) : ‖x - z‖ ≤ ε :=
    le_of_mul_le_mul_left (le_of_add_le_of_nonneg_right hx (by positivity)) hm
  have cpt : IsCompact {x | φ x + m * ‖x - z‖ ≤ m * ε} := (isCompact_closedBall z ε).of_isClosed_subset
    (isClosed_le (by fun_prop) (by fun_prop)) fun x hx => mem_closedBall_iff_norm.2 (sub hx)
  obtain ⟨x, hx : φ x + _ ≤ _, hmin⟩ := cpt.exists_isMinOn (f := φ) ⟨z, by simpa using hab⟩ (by fun_prop)
  --> x : ℂ × ℂ;  hx : φ x + m * ‖x - z‖ ≤ m * ε;  hmin : IsMinOn φ {x | φ x + m * ‖x - z‖ ≤ m * ε} x
  refine ⟨x, sub hx, ?_⟩
  --> ⊢ f x = a ∧ g x = b
  suffices φ x = 0 by
    --> this : φ x = 0
    simpa [hL.ne', hL'.ne', sub_eq_zero] using (add_eq_zero_iff_of_nonneg (by positivity) (by positivity)).1 this
  refine le_antisymm (not_lt.1 fun pos => ?_) (by positivity)
  --> pos : 0 < φ x  ⊢ False
  obtain ⟨h1, h2, h3⟩ := h x (sub hx)
  --> h1 : m < ‖jac f g x‖;  h2 : ‖fderiv ℂ f x‖ ≤ L;  h3 : ‖fderiv ℂ g x‖ ≤ L'
  obtain ⟨v, v1, v2, v3 : ‖jac f g x‖ * _ ≤ φ x⟩ := exists_newton (norm_pos_iff.1 (hm.trans h1)) h2 h3 (f x - a) (g x - b)
  --> v : ℂ × ℂ;  v1 : (fderiv ℂ f x) v = -(f x - a);  v2 : (fderiv ℂ g x) v = -(g x - b)
  --> v3 : ‖jac f g x‖ * ‖v‖ ≤ φ x
  have hη : 0 < (φ x - m * ‖v‖) / 2 := by
    rcases (norm_nonneg v).eq_or_lt with e | e <;> nlinarith
  obtain ⟨τ, ⟨t1, t2⟩, t0 : 0 < τ⟩ := (((descent (hf x) v1 hL' hη).and (descent (hg x) v2 hL hη)).and self_mem_nhdsWithin).exists
  --> τ : ℝ;  t0 : 0 < τ
  --> t1 : L' * ‖f (x + τ • v) - a‖ ≤ (1 - τ) * L' * ‖f x - a‖ + τ * ((φ x - m * ‖v‖) / 2)
  --> t2 : L * ‖g (x + τ • v) - b‖ ≤ (1 - τ) * L * ‖g x - b‖ + τ * ((φ x - m * ‖v‖) / 2)
  have k1 : φ (x + τ • v) ≤ φ x - τ * m * ‖v‖ := by simp only [φ] at t1 t2 ⊢; /-> t1 : L' * ‖f (x + τ • v) - a‖ ≤ (1 - τ) * L' * ‖f x - a‖ + τ * ((L' * ‖f x - a‖ + L * ‖g x - b‖ - m * ‖v‖) / 2);  t2 : L * ‖g (x + τ • v) - b‖ ≤ (1 - τ) * L * ‖g x - b‖ + τ * ((L' * ‖f x - a‖ + L * ‖g x - b‖ - m * ‖v‖) / 2)  ⊢ L' * ‖f (x + τ • v) - a‖ + L * ‖g (x + τ • v) - b‖ ≤ L' * ‖f x - a‖ + L * ‖g x - b‖ - τ * m * ‖v‖ -/ linarith
  have k2 : ‖x + τ • v - z‖ ≤ ‖x - z‖ + τ * ‖v‖ := by
    rw [add_sub_right_comm, ← norm_smul_of_nonneg t0.le]; /-> ⊢ ‖x - z + τ • v‖ ≤ ‖x - z‖ + ‖τ • v‖ -/ exact norm_add_le _ _
  have k3 : φ x ≤ φ (x + τ • v) := hmin (show φ _ + _ ≤ _ by linarith [mul_le_mul_of_nonneg_left k2 hm.le])
  obtain rfl : v = 0 := norm_le_zero_iff.1 (nonpos_of_mul_nonpos_right (by linarith) (mul_pos t0 hm))
  rw [map_zero, zero_eq_neg] at v1 v2
  --> v1 : f x - a = 0;  v2 : g x - b = 0
  simp [φ, v1, v2] at pos


variable {Δ k E δ : ℝ}

noncomputable def Near (G : ℂ × ℂ → ℂ × ℂ) (f g : ℂ × ℂ → ℂ) (e : ℝ) : Prop :=
  ∀ z, ‖z‖ + e ≤ 1 → ∃ w, ‖w - z‖ ≤ e ∧ G z = (f w, g w)

end Hn.Push


end

section -- 0.U.Push.Poly
namespace Hn.Push
open Finset

noncomputable def hom (a : ℕ → ℕ → ℝ) (k : ℕ) (z : ℂ × ℂ) : ℂ := ∑ l ∈ range (k + 2), a k l * (z.1 ^ (k + 1 - l) * z.2 ^ l)

noncomputable def poly (d : ℕ) (a : ℕ → ℕ → ℝ) (z : ℂ × ℂ) : ℂ := ∑ k ∈ range d, hom a k z

variable {a : ℕ → ℕ → ℝ} {p : ℕ → ℝ} {d k l : ℕ}

theorem poly_lin (x y : ℝ) (a b : ℕ → ℕ → ℝ) (z : ℂ × ℂ) :
    poly d (fun k l => x * a k l + y * b k l) z = x * poly d a z + y * poly d b z := by
  simp [poly, hom, mul_sum, ← sum_add_distrib, add_mul, mul_assoc]

theorem poly_sub (a b : ℕ → ℕ → ℝ) (z : ℂ × ℂ) : poly d (fun k l => a k l - b k l) z = poly d a z - poly d b z := by
  simpa [← sub_eq_add_neg] using poly_lin 1 (-1) a b z

theorem poly_of_le {n : ℕ} (hn : n ≤ d) (h : ∀ k l, a (k + n) l = 0) : poly d a = poly n a := by
  obtain ⟨d, rfl⟩ := Nat.exists_eq_add_of_le hn
  --> hn : n ≤ n + d  ⊢ poly (n + d) a = poly n a
  funext z
  --> z : ℂ × ℂ  ⊢ poly (n + d) a z = poly n a z
  rw [poly, sum_range_add]
  --> ⊢ ∑ x ∈ range n, hom a x z + ∑ x ∈ range d, hom a (n + x) z = poly n a z
  simp [poly, hom, add_comm n, h]

end Hn.Push


end

section -- 0.U.Push.Kernel
namespace Hn.Push
open Finset

noncomputable def ix (k l : ℕ) : ℕ := (k + 1) * (k + 2) / 2 + l + 1

noncomputable def mh (x y : ℕ) : ℕ := x / 2 ^ 30 * (y / 2 ^ 30) + (x / 2 ^ 30 * (y % 2 ^ 30) + x % 2 ^ 30 * (y / 2 ^ 30)) / 2 ^ 30

noncomputable def pp (x y : ℕ) : ℕ := mh x y + (2 ^ 62 - (x + y))

noncomputable def lowW (h l m : ℕ) : ℕ := 2 * (h / 2 ^ 30 * (l / 2 ^ 30 % 2 ^ 30)) + h % 2 ^ 30 * (h % 2 ^ 30)
  + (h / 2 ^ 30 * (l % 2 ^ 30) + h % 2 ^ 30 * (l / 2 ^ 30 % 2 ^ 30)) / 2 ^ 29
  + h / 2 ^ 30 * (h % 2 ^ 30) % 2 ^ 29 * 2 ^ 31 + (2259726149029420072 - m % 2 ^ 60)

noncomputable def highW (h l m g : ℕ) : ℕ :=
  min (h / 2 ^ 30 * (h / 2 ^ 30) + h / 2 ^ 30 * (h % 2 ^ 30) / 2 ^ 29 + lowW h l m / 2 ^ 60 + 1106804644422573095 - g) (2 ^ 61)

noncomputable section

noncomputable def cen (x : ℕ → ℕ) : ℝ := (x 0 * 2 ^ 60 + (x 1 % 2 ^ 60 : ℕ)) / 2 ^ 120

noncomputable def word (x : ℕ → ℕ) (k l : ℕ) : ℝ := x (ix k l) - 2 ^ 60

noncomputable def un (s ρ k : ℕ) : ℝ := s / 2 ^ 120 / ρ ^ k

noncomputable def co (s ρ : ℕ) (x : ℕ → ℕ) (k l : ℕ) : ℝ := word x k l * un s ρ k

noncomputable def row (d s ρ : ℕ) (x : ℕ → ℕ) (z : ℂ × ℂ) : ℂ := cen x + poly d (co s ρ x) z

noncomputable def rnd (d s ρ : ℕ) : ℝ := 6 / 2 ^ 120 + (4 + 20000 * s * ρ / 2 ^ 60) * ∑ k ∈ range d, (k + 2) * un s ρ k

noncomputable def err (d s : ℕ) (δ : ℝ) (E : ℕ) : ℝ :=
  (2 * (s / 2 ^ 60) + 2 * d * δ) * δ + E * (s / 2 ^ 68 * max ((2 ^ 44 / s + 1 : ℕ) * (s ^ 2 / 2 ^ 164 : ℝ)) (δ / 8))

end

theorem div_spec (a : ℕ) {b : ℕ} (h : 0 < b) : ((a / b : ℕ) : ℝ) * b ≤ a ∧ (a : ℝ) ≤ ((a / b : ℕ) + 1) * b :=
  ⟨mod_cast Nat.div_mul_le_self a b, by rw [add_one_mul]; exact_mod_cast (Nat.lt_div_mul_add h).le⟩

theorem mh_spec (x y : ℕ) : (mh x y : ℝ) * 2 ^ 60 ≤ x * y ∧ (x : ℝ) * y ≤ (mh x y + 2) * 2 ^ 60 := by
  have e (G : ℕ) : x * y = x / G * (y / G) * G * G + (x / G * (y % G) + x % G * (y / G)) * G + x % G * (y % G) := by
    conv_lhs => rw [← Nat.div_add_mod x G, ← Nat.div_add_mod y G]
    --> ⊢ (G * (x / G) + x % G) * (G * (y / G) + y % G) = …
    ring
  have := e (2 ^ 30)
  --> this : x * y = x / 2 ^ 30 * (y / 2 ^ 30) * 2 ^ 30 * 2 ^ 30 + (x / 2 ^ 30 * (y % 2 ^ 30) + x % 2 ^ 30 * (y / 2 ^ 30)) * 2 ^ 30 + x % 2 ^ 30 * (y % 2 ^ 30)
  have := Nat.mul_lt_mul'' (x.mod_lt (Nat.two_pow_pos 30)) (y.mod_lt (Nat.two_pow_pos 30))
  --> this : x % 2 ^ 30 * (y % 2 ^ 30) < 2 ^ 30 * 2 ^ 30
  exact_mod_cast show mh x y * 2 ^ 60 ≤ x * y ∧ x * y ≤ (mh x y + 2) * 2 ^ 60 by unfold mh; /-> ⊢ (x / 2 ^ 30 * (y / 2 ^ 30) + (x / 2 ^ 30 * (y % 2 ^ 30) + x % 2 ^ 30 * (y / 2 ^ 30)) / 2 ^ 30) * 2 ^ 60 ≤ x * y ∧ x * y ≤ (x / 2 ^ 30 * (y / 2 ^ 30) + (x / 2 ^ 30 * (y % 2 ^ 30) + x % 2 ^ 30 * (y / 2 ^ 30)) / 2 ^ 30 + 2) * 2 ^ 60 -/ omega

variable {x y w : ℕ → ℕ} {d s ρ k l : ℕ}

theorem clamp_spec {r a b : ℕ} (e : r = min (a - b) (2 ^ 61) % 2 ^ 61) (h : r ≠ 0) : (r : ℝ) + b = a := by
  norm_cast; /-> ⊢ r + b = a -/ omega

theorem cen_step (h0 : w 0 = highW (x 0) (x 1) (y 1) (y 0) % 2 ^ 61) (h1 : w 1 = lowW (x 0) (x 1) (y 1) % 2 ^ 61)
    (ok : w 0 ≠ 0) : |cen w - (cen x ^ 2 + 24 / 25 - cen y)| ≤ 6 / 2 ^ 120 := by
  have dm (a n : ℕ) : (a : ℝ) = 2 ^ n * (a / 2 ^ n : ℕ) + (a % 2 ^ n : ℕ) := mod_cast (Nat.div_add_mod a _).symm
  have lt (a n : ℕ) : (0 : ℝ) ≤ (a % 2 ^ n : ℕ) ∧ ((a % 2 ^ n : ℕ) : ℝ) ≤ 2 ^ n :=
    ⟨Nat.cast_nonneg _, mod_cast (a.mod_lt n.two_pow_pos).le⟩
  have pr (a b : ℕ) := And.intro (mul_nonneg (lt a 30).1 (lt b 30).1) (mul_le_mul (lt a 30).2 (lt b 30).2 (lt b 30).1 (by simp))
  --> pr : ∀ (a b : ℕ), 0 ≤ ↑(a % 2 ^ 30) * ↑(b % 2 ^ 30) ∧ ↑(a % 2 ^ 30) * ↑(b % 2 ^ 30) ≤ 2 ^ 30 * 2 ^ 30
  have e0 := clamp_spec h0 ok
  --> e0 : ↑(w 0) + ↑(y 0) = ↑(x 0 / 2 ^ 30 * (x 0 / 2 ^ 30) + x 0 / 2 ^ 30 * (x 0 % 2 ^ 30) / 2 ^ 29 + lowW (x 0) (x 1) (y 1) / 2 ^ 60 + 1106804644422573095)
  have e1 := dm (lowW (x 0) (x 1) (y 1)) 60
  --> e1 : ↑(lowW (x 0) (x 1) (y 1)) = 2 ^ 60 * ↑(lowW (x 0) (x 1) (y 1) / 2 ^ 60) + ↑(lowW (x 0) (x 1) (y 1) % 2 ^ 60)
  nth_rw 1 [lowW, Nat.cast_add, Nat.cast_sub (by omega)] at e1
  --> e1 : ↑(2 * (x 0 / 2 ^ 30 * (x 1 / 2 ^ 30 % 2 ^ 30)) + x 0 % 2 ^ 30 * (x 0 % 2 ^ 30) + (x 0 / 2 ^ 30 * (x 1 % 2 ^ 30) + x 0 % 2 ^ 30 * (x 1 / 2 ^ 30 % 2 ^ 30)) / 2 ^ 29 + x 0 / 2 ^ 30 * (x 0 % 2 ^ 30) % 2 ^ 29 * 2 ^ 31) + (↑2259726149029420072 - ↑(y 1 % 2 ^ 60)) = …
  have e2 := dm (x 0 / 2 ^ 30 * (x 0 % 2 ^ 30)) 29
  --> e2 : ↑(x 0 / 2 ^ 30 * (x 0 % 2 ^ 30)) = 2 ^ 29 * ↑(x 0 / 2 ^ 30 * (x 0 % 2 ^ 30) / 2 ^ 29) + ↑(x 0 / 2 ^ 30 * (x 0 % 2 ^ 30) % 2 ^ 29)
  have e3 := And.intro (dm (x 0 / 2 ^ 30 * (x 1 % 2 ^ 30) + x 0 % 2 ^ 30 * (x 1 / 2 ^ 30 % 2 ^ 30)) 29)
    (lt (x 0 / 2 ^ 30 * (x 1 % 2 ^ 30) + x 0 % 2 ^ 30 * (x 1 / 2 ^ 30 % 2 ^ 30)) 29)
  rw [cen, cen, cen, h1, Nat.mod_mod_of_dvd _ (by norm_num), dm (x 0) 30, show x 1 % 2 ^ 60 = _ from Nat.mod_mul (a := 2 ^ 30) (b := 2 ^ 30)]
  --> ⊢ |(↑(w 0) * 2 ^ 60 + ↑(lowW (x 0) (x 1) (y 1) % 2 ^ 60)) / 2 ^ 120 - ((((2 ^ 30 * ↑(x 0 / 2 ^ 30) + ↑(x 0 % 2 ^ 30)) * 2 ^ 60 + ↑(x 1 % 2 ^ 30 + 2 ^ 30 * (x 1 / 2 ^ 30 % 2 ^ 30))) / 2 ^ 120) ^ 2 + 24 / 25 - (↑(y 0) * 2 ^ 60 + ↑(y 1 % 2 ^ 60)) / 2 ^ 120)| ≤ 6 / 2 ^ 120
  simp only [Nat.cast_add, Nat.cast_mul, Nat.cast_pow, Nat.cast_ofNat] at e0 e1 e2 e3 ⊢
  --> e0 : ↑(w 0) + ↑(y 0) = ↑(x 0 / 2 ^ 30) * ↑(x 0 / 2 ^ 30) + ↑(x 0 / 2 ^ 30 * (x 0 % 2 ^ 30) / 2 ^ 29) + ↑(lowW (x 0) (x 1) (y 1) / 2 ^ 60) + 1106804644422573095
  --> e1 : 2 * (↑(x 0 / 2 ^ 30) * ↑(x 1 / 2 ^ 30 % 2 ^ 30)) + ↑(x 0 % 2 ^ 30) * ↑(x 0 % 2 ^ 30) + ↑(… / 2 ^ 29) + ↑(x 0 / 2 ^ 30 * (x 0 % 2 ^ 30) % 2 ^ 29) * 2 ^ 31 + (2259726149029420072 - ↑(y 1 % 2 ^ 60)) = …
  --> e2 : ↑(x 0 / 2 ^ 30) * ↑(x 0 % 2 ^ 30) = …
  --> ⊢ |… - (((… + (↑(x 1 % 2 ^ 30) + 2 ^ 30 * ↑(x 1 / 2 ^ 30 % 2 ^ 30))) / 2 ^ 120) ^ 2 + 24 / 25 - …)| ≤ 6 / 2 ^ 120
  rw [abs_le]
  --> ⊢ -(6 / 2 ^ 120) ≤ … ∧ (↑(w 0) * 2 ^ 60 + ↑(lowW (x 0) (x 1) (y 1) % 2 ^ 60)) / 2 ^ 120 - ((((2 ^ 30 * ↑(x 0 / 2 ^ 30) + ↑(x 0 % 2 ^ 30)) * 2 ^ 60 + (↑(x 1 % 2 ^ 30) + 2 ^ 30 * ↑(x 1 / 2 ^ 30 % 2 ^ 30))) / 2 ^ 120) ^ 2 + 24 / 25 - (↑(y 0) * 2 ^ 60 + ↑(y 1 % 2 ^ 60)) / 2 ^ 120) ≤ 6 / 2 ^ 120
  obtain ⟨⟨_, _⟩, ⟨_, _⟩, ⟨_, _⟩, ⟨_, _⟩, _, _, _⟩ : _ ∧ _ ∧ _ ∧ _ ∧ _ :=
    ⟨pr (x 0) (x 1), pr (x 1 / 2 ^ 30) (x 1 / 2 ^ 30), pr (x 1 / 2 ^ 30) (x 1), pr (x 1) (x 1), e3⟩
  --> left✝⁵ : 0 ≤ ↑(x 0 % 2 ^ 30) * ↑(x 1 % 2 ^ 30)
  --> right✝⁴ : ↑(x 0 % 2 ^ 30) * ↑(x 1 % 2 ^ 30) ≤ 2 ^ 30 * 2 ^ 30
  --> left✝⁴ : 0 ≤ ↑(x 1 / 2 ^ 30 % 2 ^ 30) * ↑(x 1 / 2 ^ 30 % 2 ^ 30)
  --> right✝³ : ↑(x 1 / 2 ^ 30 % 2 ^ 30) * ↑(x 1 / 2 ^ 30 % 2 ^ 30) ≤ 2 ^ 30 * 2 ^ 30
  --> left✝³ : 0 ≤ ↑(x 1 / 2 ^ 30 % 2 ^ 30) * ↑(x 1 % 2 ^ 30)
  --> right✝² : ↑(x 1 / 2 ^ 30 % 2 ^ 30) * ↑(x 1 % 2 ^ 30) ≤ 2 ^ 30 * 2 ^ 30
  --> left✝² : 0 ≤ ↑(x 1 % 2 ^ 30) * ↑(x 1 % 2 ^ 30)
  --> right✝¹ : ↑(x 1 % 2 ^ 30) * ↑(x 1 % 2 ^ 30) ≤ 2 ^ 30 * 2 ^ 30
  --> left✝¹ : ↑(x 0 / 2 ^ 30) * ↑(x 1 % 2 ^ 30) + ↑(x 0 % 2 ^ 30) * ↑(x 1 / 2 ^ 30 % 2 ^ 30) = 2 ^ 29 * ↑((x 0 / 2 ^ 30 * (x 1 % 2 ^ 30) + x 0 % 2 ^ 30 * (x 1 / 2 ^ 30 % 2 ^ 30)) / 2 ^ 29) + ↑((x 0 / 2 ^ 30 * (x 1 % 2 ^ 30) + x 0 % 2 ^ 30 * (x 1 / 2 ^ 30 % 2 ^ 30)) % 2 ^ 29)
  --> left✝ : 0 ≤ ↑((x 0 / 2 ^ 30 * (x 1 % 2 ^ 30) + x 0 % 2 ^ 30 * (x 1 / 2 ^ 30 % 2 ^ 30)) % 2 ^ 29)
  --> right✝ : ↑((x 0 / 2 ^ 30 * (x 1 % 2 ^ 30) + x 0 % 2 ^ 30 * (x 1 / 2 ^ 30 % 2 ^ 30)) % 2 ^ 29) ≤ 2 ^ 29
  simp only [Nat.reducePow] at *
  --> h0 : w 0 = highW (x 0) (x 1) (y 1) (y 0) % 2305843009213693952
  --> h1 : w 1 = lowW (x 0) (x 1) (y 1) % 2305843009213693952
  --> pr : ∀ (a b : ℕ), 0 ≤ ↑(a % 1073741824) * ↑(b % 1073741824) ∧ ↑(a % 1073741824) * ↑(b % 1073741824) ≤ 2 ^ 30 * 2 ^ 30
  --> e0 : ↑(w 0) + ↑(y 0) = ↑(x 0 / 1073741824) * ↑(x 0 / 1073741824) + ↑(x 0 / 1073741824 * (x 0 % 1073741824) / 536870912) + ↑(lowW (x 0) (x 1) (y 1) / 1152921504606846976) + 1106804644422573095
  --> e2 : ↑(x 0 / 1073741824) * ↑(x 0 % 1073741824) = 2 ^ 29 * ↑(x 0 / 1073741824 * (x 0 % 1073741824) / 536870912) + ↑(x 0 / 1073741824 * (x 0 % 1073741824) % 536870912)
  --> left✝⁵ : 0 ≤ ↑(x 0 % 1073741824) * ↑(x 1 % 1073741824)
  --> right✝⁴ : ↑(x 0 % 1073741824) * ↑(x 1 % 1073741824) ≤ 2 ^ 30 * 2 ^ 30
  --> left✝⁴ : 0 ≤ ↑(x 1 / 1073741824 % 1073741824) * ↑(x 1 / 1073741824 % 1073741824)
  --> right✝³ : ↑(x 1 / 1073741824 % 1073741824) * ↑(x 1 / 1073741824 % 1073741824) ≤ 2 ^ 30 * 2 ^ 30
  --> left✝³ : 0 ≤ ↑(x 1 / 1073741824 % 1073741824) * ↑(x 1 % 1073741824)
  --> right✝² : ↑(x 1 / 1073741824 % 1073741824) * ↑(x 1 % 1073741824) ≤ 2 ^ 30 * 2 ^ 30
  --> left✝² : 0 ≤ ↑(x 1 % 1073741824) * ↑(x 1 % 1073741824)
  --> right✝¹ : ↑(x 1 % 1073741824) * ↑(x 1 % 1073741824) ≤ 2 ^ 30 * 2 ^ 30
  --> left✝¹ : ↑(x 0 / 1073741824) * ↑(x 1 % 1073741824) + ↑(x 0 % 1073741824) * ↑(x 1 / 1073741824 % 1073741824) = 2 ^ 29 * ↑((x 0 / 1073741824 * (x 1 % 1073741824) + x 0 % 1073741824 * (x 1 / 1073741824 % 1073741824)) / 536870912) + ↑((x 0 / 1073741824 * (x 1 % 1073741824) + x 0 % 1073741824 * (x 1 / 1073741824 % 1073741824)) % 536870912)
  --> left✝ : 0 ≤ ↑((x 0 / 1073741824 * (x 1 % 1073741824) + x 0 % 1073741824 * (x 1 / 1073741824 % 1073741824)) % 536870912)
  --> right✝ : ↑((x 0 / 1073741824 * (x 1 % 1073741824) + x 0 % 1073741824 * (x 1 / 1073741824 % 1073741824)) % 536870912) ≤ 2 ^ 29
  --> ⊢ (long)
  constructor <;> linarith

noncomputable def curve {R : Type*} [Field R] (d : ℕ) (γ : ℕ → R) (t : R) : R := ∑ k ∈ range d, γ (k + 1) * t ^ (k + 1)

noncomputable def chart (R : Type*) [Field R] (d : ℕ) (γ : ℕ → R) (c u v : R) (z : R × R) : R := c + (z.1 + curve d γ z.2) * u + z.2 * v

noncomputable def chartCo (γ : ℕ → ℝ) (u v : ℝ) (k l : ℕ) : ℝ :=
  (if l = 0 then if k = 0 then u else 0 else 0) + if l = k + 1 then γ (k + 1) * u + if k = 0 then v else 0 else 0

variable {c u v c' u' v' : ℝ}

theorem chart_eq {γ : ℕ → ℝ} (hd : 0 < d) (z : ℂ × ℂ) : chart ℂ d (γ ·) c u v z = c + poly d (chartCo γ u v) z := by
  simp [poly, hom, chart, curve, chartCo, add_mul, sum_add_distrib, apply_ite Complex.ofReal, hd, sum_mul, mul_right_comm _ (u : ℂ)]
  --> ⊢ ↑c + (z.1 * ↑u + ∑ i ∈ range d, ↑(γ (i + 1)) * z.2 ^ (i + 1) * ↑u) + z.2 * ↑v = ↑c + (↑u * z.1 + (∑ x ∈ range d, ↑(γ (x + 1)) * z.2 ^ (x + 1) * ↑u + ↑v * z.2))
  ring

theorem jac_chart {γ : ℕ → ℂ} (z : ℂ × ℂ) : |u * v' - u' * v| ≤ ‖jac (chart ℂ d γ c u v) (chart ℂ d γ c' u' v') z‖ := by
  have h : DifferentiableAt ℂ (curve d γ) z.2 := by unfold curve; /-> ⊢ DifferentiableAt ℂ (fun t => ∑ k ∈ range d, γ (k + 1) * t ^ (k + 1)) z.2 -/ fun_prop
  replace h := h.hasDerivAt
  --> h : HasDerivAt (curve d γ) (deriv (curve d γ) z.2) z.2
  generalize deriv (F := ℂ) _ z.2 = p at h
  --> p : ℂ;  h : HasDerivAt (curve d γ) p z.2
  have e (c u v : ℂ) : fderiv ℂ (chart ℂ d γ c u v) z = _ :=
    ((((hasFDerivAt_fst.add (h.comp_hasFDerivAt z hasFDerivAt_snd)).mul_const u).const_add c).add (hasFDerivAt_snd.mul_const v)).fderiv
  --> e : ∀ (c u v : ℂ), fderiv ℂ (chart ℂ d γ c u v) z = u • (ContinuousLinearMap.fst ℂ ℂ ℂ + p • ContinuousLinearMap.snd ℂ ℂ ℂ) + v • ContinuousLinearMap.snd ℂ ℂ ℂ
  rw [← Real.norm_eq_abs, ← Complex.norm_real, jac, e, e]
  --> ⊢ ‖↑(u * v' - u' * v)‖ ≤ ‖wedge (↑u • (ContinuousLinearMap.fst ℂ ℂ ℂ + p • ContinuousLinearMap.snd ℂ ℂ ℂ) + ↑v • ContinuousLinearMap.snd ℂ ℂ ℂ) (↑u' • (ContinuousLinearMap.fst ℂ ℂ ℂ + p • ContinuousLinearMap.snd ℂ ℂ ℂ) + ↑v' • ContinuousLinearMap.snd ℂ ℂ ℂ)‖
  refine le_of_eq (congrArg _ ?_)
  --> ⊢ ↑(u * v' - u' * v) = …
  simp [wedge]; /-> ⊢ ↑u * ↑v' - ↑u' * ↑v = ↑u * (↑u' * p + ↑v') - (↑u * p + ↑v) * ↑u' -/ ring

end Hn.Push


end

section -- 0.U.Push.Table
namespace Hn.Push
open Finset

noncomputable def acc (f : ℕ → ℕ) (n : ℕ) : ℕ := n.rec 0 fun t a => a + f t

theorem acc_eq (f n) : acc f n = ∑ t ∈ range n, f t := (sum_range_induction _ _ rfl _ fun _ _ => rfl).symm

variable  {d s ρ k l nb K : ℕ} {A T : ℕ → ℕ} {start : ℕ → ℕ → ℕ}

theorem ix_add (k l) : ix k l = ix k 0 + l := by unfold ix; /-> ⊢ (k + 1) * (k + 2) / 2 + l + 1 = (k + 1) * (k + 2) / 2 + 0 + 1 + l -/ omega

theorem ix_lt (hk : k < d) (hl : l < k + 2) : 2 ≤ ix k l ∧ ix k l < ix d 0 := by
  have : 2 ≤ (k + 1) * (k + 2) := by nlinarith
  have : (k + 1) * (k + 2) + 2 * (k + 2) ≤ (d + 1) * (d + 2) := by nlinarith
  unfold ix; /-> ⊢ 2 ≤ (k + 1) * (k + 2) / 2 + l + 1 ∧ (k + 1) * (k + 2) / 2 + l + 1 < (d + 1) * (d + 2) / 2 + 0 + 1 -/ omega

noncomputable def centreW (i h l m g : ℕ) : ℕ := if i = 0 then highW h l m g else lowW h l m

noncomputable def rowW (T : ℕ → ℕ) (o i : ℕ) : ℕ := T (o + i) % 2 ^ 61



noncomputable section



end

end Hn.Push


end

section -- 0.U.Atlas.C.Model
namespace Hn.Tree
open Finset Push

noncomputable section

variable (d lo hi dY dZ : ℕ) (a b : ℕ → ℕ → ℝ)

noncomputable def nrm (k : ℕ) : ℝ := ∑ l ∈ range (k + 2), |a k l|

noncomputable def suf (m : ℕ) : ℝ := ∑ k ∈ Ico m d, nrm a k

noncomputable def cv (k m l : ℕ) : ℝ := ∑ t ∈ Ico (l - (k + 1)) (min (l + 1) (m + 2)), a k (l - t) * b m t

noncomputable def mulP (k l : ℕ) : ℝ := ∑ m ∈ Ico (k - hi) (min dY (k - lo)), cv a b (k - 1 - m) m l

noncomputable abbrev cut (k : ℕ) : ℕ := if lo ≤ k ∧ k < hi then min dY (dZ - 1 - k) else 0

noncomputable abbrev place (b a : ℕ) : ℕ := if a = 0 then ix b (b + 1) else ix (b + a - 1) b

end

variable {d lo hi dY dZ k m : ℕ} {a b : ℕ → ℕ → ℝ} {z : ℂ × ℂ} {δ e e' : ℝ} {f g : ℂ}

theorem nrm_nonneg : 0 ≤ nrm a k := by unfold nrm; /-> ⊢ 0 ≤ ∑ l ∈ range (k + 2), |a k l| -/ positivity

theorem suf_nonneg : 0 ≤ suf d a m := sum_nonneg fun _ _ => nrm_nonneg

theorem suf_step (h : m < d) : suf d a m = nrm a m + suf d a (m + 1) := sum_eq_sum_Ico_succ_bot h _

theorem ix_succ (d) : ix (d + 1) 0 = ix d 0 + d + 2 := by
  have : (d + 1 + 1) * (d + 1 + 2) = (d + 1) * (d + 2) + 2 * (d + 2) := by ring
  unfold ix; /-> ⊢ (d + 1 + 1) * (d + 1 + 2) / 2 + 0 + 1 = (d + 1) * (d + 2) / 2 + 0 + 1 + d + 2 -/ omega

theorem suf_le (h : ∀ k < d, ∀ l < k + 2, |a k l| ≤ δ) : suf d a 0 ≤ (ix d 0 - 2) * δ := by
  induction d with
  --> h : ∀ k < 0, ∀ l < k + 2, |a k l| ≤ δ  ⊢ suf 0 a 0 ≤ (↑(ix 0 0) - 2) * δ
  | zero => simp [suf, ix]
  | succ d ih =>
    --> ih : (∀ k < d, ∀ l < k + 2, |a k l| ≤ δ) → suf d a 0 ≤ (↑(ix d 0) - 2) * δ
    --> h : ∀ k < d + 1, ∀ l < k + 2, |a k l| ≤ δ  ⊢ suf (d + 1) a 0 ≤ (↑(ix (d + 1) 0) - 2) * δ
    rw [suf, sum_Ico_succ_top d.zero_le, ix_succ]
    --> ⊢ ∑ k ∈ Ico 0 d, nrm a k + nrm a d ≤ (↑(ix d 0 + d + 2) - 2) * δ
    exact (add_le_add (ih fun k hk => h k (by omega)) (sum_le_sum fun l hl => h d d.lt_add_one l (mem_range.1 hl))).trans_eq (by simp; /-> ⊢ (↑(ix d 0) - 2) * δ + (↑d + 2) * δ = (↑(ix d 0) + ↑d) * δ -/ ring)

theorem hom_mul : hom a k z * hom b m z = hom (fun _ => cv a b k m) (k + m + 1) z := by
  simp only [hom, cv, Complex.ofReal_sum, sum_mul, mul_sum]
  --> ⊢ ∑ x ∈ range (m + 2), ∑ i ∈ range (k + 2), ↑(a k i) * (z.1 ^ (k + 1 - i) * z.2 ^ i) * (↑(b m x) * (z.1 ^ (m + 1 - x) * z.2 ^ x)) = ∑ x ∈ range (k + m + 1 + 2), ∑ i ∈ Ico (x - (k + 1)) (min (x + 1) (m + 2)), ↑(a k (x - i) * b m i) * (z.1 ^ (k + m + 1 + 1 - x) * z.2 ^ x)
  rw [sum_comm' (s := range (k + m + 1 + 2)) (s' := fun t => Ico t (t + (k + 2))) (t' := range (m + 2)) (by simp only [mem_range, mem_Ico]; /-> ⊢ ∀ (x y : ℕ), x < k + m + 1 + 2 ∧ x - (k + 1) ≤ y ∧ y < min (x + 1) (m + 2) ↔ (y ≤ x ∧ x < y + (k + 2)) ∧ y < m + 2 -/ omega)]
  --> ⊢ … = ∑ y ∈ range (m + 2), ∑ x ∈ Ico y (y + (k + 2)), ↑(a k (x - y) * b m y) * …
  refine sum_congr rfl fun t ht => ?_
  --> t : ℕ;  ht : t ∈ range (m + 2)
  --> ⊢ ∑ i ∈ range (k + 2), … * (↑(b m t) * (z.1 ^ (m + 1 - t) * z.2 ^ t)) = ∑ x ∈ Ico t (t + (k + 2)), ↑(a k (x - t) * b m t) * …
  rw [sum_Ico_eq_sum_range, Nat.add_sub_cancel_left]
  --> ⊢ … = ∑ k_1 ∈ range (k + 2), ↑(a k (t + k_1 - t) * b m t) * (z.1 ^ (k + m + 1 + 1 - (t + k_1)) * z.2 ^ (t + k_1))
  refine sum_congr rfl fun l hl => ?_
  --> l : ℕ;  hl : l ∈ range (k + 2)
  --> ⊢ ↑(a k l) * (z.1 ^ (k + 1 - l) * z.2 ^ l) * … = ↑(a k (t + l - t) * b m t) * (z.1 ^ (k + m + 1 + 1 - (t + l)) * z.2 ^ (t + l))
  rw [mem_range] at ht hl
  --> ht : t < m + 2;  hl : l < k + 2
  rw [show k + m + 1 + 1 - (t + l) = (k + 1 - l) + (m + 1 - t) by omega, Nat.add_sub_cancel_left]
  --> ⊢ … = ↑(a k l * b m t) * (z.1 ^ (k + 1 - l + (m + 1 - t)) * z.2 ^ (t + l))
  push_cast; /-> ⊢ … = ↑(a k l) * ↑(b m t) * … -/ ring

theorem poly_mulP (h : dZ ≤ d) : poly dZ (mulP lo hi dY a b) z = ∑ k ∈ range d, hom a k z * poly (cut lo hi dY dZ k) b z := by
  have e (k) : hom (mulP lo hi dY a b) k z = ∑ m ∈ Ico (k - hi) (min dY (k - lo)), hom (fun _ => cv a b (k - 1 - m) m) k z := by
    simp only [hom, mulP, Complex.ofReal_sum, sum_mul]; /-> ⊢ ∑ x ∈ range (k + 2), ∑ i ∈ Ico (k - hi) (min dY (k - lo)), ↑(cv a b (k - 1 - i) i x) * (z.1 ^ (k + 1 - x) * z.2 ^ x) = ∑ m ∈ Ico (k - hi) (min dY (k - lo)), ∑ x ∈ range (k + 2), ↑(cv a b (k - 1 - m) m x) * (z.1 ^ (k + 1 - x) * z.2 ^ x) -/ exact sum_comm
  --> e : ∀ (k : ℕ), hom (mulP lo hi dY a b) k z = ∑ m ∈ Ico (k - hi) (min dY (k - lo)), hom (fun x => cv a b (k - 1 - m) m) k z
  simp only [poly, e, mul_sum, hom_mul, sum_sigma']
  --> ⊢ ∑ x ∈ (range dZ).sigma fun a => Ico (a - hi) (min dY (a - lo)), hom (fun x_1 => cv a b (x.fst - 1 - x.snd) x.snd) x.fst z = ∑ x ∈ (range d).sigma fun a => range (cut lo hi dY dZ a), hom (fun x_1 => cv a b x.fst x.snd) (x.fst + x.snd + 1) z
  refine (sum_nbij' (fun x => ⟨x.1 + x.2 + 1, x.2⟩) (fun x => ⟨x.1 - 1 - x.2, x.2⟩) ?_ ?_ ?_ ?_ (by simp)).symm <;>
    simp only [mem_sigma, mem_range, mem_Ico, Sigma.forall, Sigma.mk.injEq, heq_eq_eq, cut, and_true] <;> intro k m <;> (try split_ifs) <;> omega

theorem poly_add : poly d (fun k l => a k l + b k l) z = poly d a z + poly d b z := by simpa using poly_lin 1 1 a b z

theorem poly_smul : poly d (fun k l => δ * a k l) z = δ * poly d a z := by simpa using poly_lin δ 0 a a z

theorem poly_sum (a : ℕ → ℕ → ℕ → ℝ) : poly d (fun k l => ∑ i ∈ range m, a i k l) z = ∑ i ∈ range m, poly d (a i) z := by
  induction m with
  --> ⊢ poly d (fun k l => ∑ i ∈ range 0, a i k l) z = ∑ i ∈ range 0, poly d (a i) z
  | zero => simp [poly, hom]
  --> ih : poly d (fun k l => ∑ i ∈ range m, a i k l) z = ∑ i ∈ range m, poly d (a i) z
  --> ⊢ poly d (fun k l => ∑ i ∈ range (m + 1), a i k l) z = ∑ i ∈ range (m + 1), poly d (a i) z
  | succ m ih => simp only [sum_range_succ, poly_add, ih]

theorem poly_ite (h : m ≤ d) : poly d (fun k l => if k < m then a k l else 0) = poly m a := by
  rw [poly_of_le h (by simp)]
  --> ⊢ (poly m fun k l => if k < m then a k l else 0) = poly m a
  exact funext fun z => sum_congr rfl fun k hk => by simp [hom, mem_range.1 hk]

end Hn.Tree


end

section -- 0.U.Atlas.C.Prog
namespace Hn.Tree
open Finset Push

noncomputable def up (a b : ℕ) : ℕ := mh a b + 2

noncomputable def chain (f : ℕ → ℕ) (n size : ℕ) : ℕ → ℕ := size.rec (fun _ => 0) fun _ r k => if k < n then f k + r (k + 1) else 0

noncomputable def mag (B x : ℕ) : ℕ := max x (2 * B - x) - B

variable    (pos j r i : ℕ)

variable {pos j r i } {a b k l m o t : ℕ}

theorem dm (a n : ℕ) [NeZero n] : (a : ℝ) = n * (a / n : ℕ) + (a % n : ℕ) ∧ (0 : ℝ) ≤ (a % n : ℕ) ∧ ((a % n : ℕ) : ℝ) ≤ n :=
  ⟨mod_cast (a.div_add_mod n).symm, Nat.cast_nonneg _, mod_cast (a.mod_lt (NeZero.pos n)).le⟩

theorem abs_mul_le {x y u v : ℝ} (h : |x| ≤ u) (k : |y| ≤ v) : -(u * v) ≤ x * y ∧ x * y ≤ u * v := abs_le.1 (norm_mul_le_of_le (a₁ := x) h k)

theorem chain_eq (f n m k) : chain f n m k = ∑ t ∈ Ico k (min n (k + m)), f t := by
  induction m generalizing k with
  | zero => simp [chain]
  | succ m ih =>
    change ite _ (_ + chain f n m _) _ = _
    split
    · rw [sum_eq_sum_Ico_succ_bot (by omega), ih, add_right_comm]; rfl
    · rw [Ico_eq_empty (by omega)]; rfl

theorem cast_mag (B x) : (mag B x : ℝ) = |(x - B : ℝ)| := by
  have : (mag B x : ℤ) = |(x - B : ℤ)| := by rw [mag, abs_eq_max_neg]; /-> ⊢ ↑(max x (2 * B - x) - B) = max (↑x - ↑B) (-(↑x - ↑B)) -/ omega
  exact_mod_cast this

end Hn.Tree


end

section -- 0.U.Atlas.C.Rows
namespace Hn.Tree
open Finset Push

variable    {pos j r s i k l m : ℕ} {z : ℂ × ℂ} {f : ℂ}

theorem ix_le (h : k ≤ m) : ix k 0 ≤ ix m 0 := monotone_nat_of_le_succ (f := (ix · 0)) (fun k => by rw [ix_succ]; omega) h

namespace Env.Is
end Env.Is
end Hn.Tree


end

section -- 0.U.Atlas.C.Leaf
namespace Hn.Tree
open Finset Push

noncomputable section

noncomputable def aff (φ : ℕ → ℕ → ℝ) (r : ℕ) (z : ℂ × ℂ) : ℂ := φ r 0 * z.1 + φ r 1 * z.2 + φ r 2

end

variable   {j r k l c : ℕ} {φ : ℕ → ℕ → ℝ}

theorem cast_dist (a b : ℕ) : (a - b + (b - a) : ℕ) = |(a - b : ℝ)| := by
  exact_mod_cast show (a - b + (b - a) : ℕ) = |(a - b : ℤ)| by rw [abs_eq_max_neg]; omega

namespace Env.Is
end Env.Is
end Hn.Tree


end

section -- 0.U.Atlas.C.Comp
namespace Hn.Tree
open Finset Push

variable    {pos j r a b c p q : ℕ} {x z : ℂ × ℂ} {f v : ℂ}

theorem fl (a b : ℕ) : ((a / b : ℕ) : ℝ) ≤ a / b ∧ (a / b : ℝ) < (a / b : ℕ) + 1 := ⟨Nat.cast_div_le, Nat.floor_div_eq_div (K := ℝ) a b ▸ Nat.lt_floor_add_one _⟩

namespace Env.Is
end Env.Is
end Hn.Tree


end

section -- 0.U.Atlas.C.Tree
namespace Hn.Tree
end Hn.Tree


end

section -- 0.U.Atlas.C.Root
namespace Hn.Tree
end Hn.Tree


end

section -- 0.U.Atlas.Main
namespace Hn.Atlas
open Finset Numerics
noncomputable def L (σ : ℕ) (z : ℝ × ℝ) : ℝ × ℝ := (affR (at_sec σ) 0 (6 / 5 - z.1, 6 / 5 - z.2), affR (at_sec σ) 1 (6 / 5 - z.1, 6 / 5 - z.2))

theorem L_eq (σ z) : L σ z = (2 ^ at_k σ * (6 / 5 - z.1), 2 ^ at_k σ * (6 / 5 - z.2)) := by simp [L, affR, at_sec]

variable {p m s k i j w l q f e : ℕ} {W : ℕ → ℕ}

noncomputable def Words (f : ℕ) (W : ℕ → ℕ) (p m s : ℕ) : Prop := ∀ w < wk_size f, W w ≠ 18446744073709551615 ∧ W w = at_pack p m s (256 * f + w) (at_slot f w 0)

end Hn.Atlas


end

section -- 0.U.Top.World
namespace Hn.U.Walk
open Walk.Fix Numerics
suppress_compilation
noncomputable def cut0 : ℕ → ℕ → ℕ := (push (push 32 <| push 62 <| fun _ => 0) <| fun _ => (push 34 <| push 60 <| fun _ => 0))
noncomputable def cut1 : ℕ → ℕ → ℕ := (push (push 50 <| push 62 <| fun _ => 0) <| fun _ => (push 52 <| push 60 <| fun _ => 0))
end Hn.U.Walk


end

section -- 0.U.Walk.Run
namespace Hn.U.Walk
open Chance Finset

theorem sound_shift {n ok r} (h : Sound (100 / 99) n ok r) (c : ℕ) : Sound (100 / 99) n (fun d => ok (shift d c)) r := by
  refine le_trans h ?_
  --> ⊢ 100 / 99 * (1 - PrB n ok) ≤ 100 / 99 * (1 - PrB n fun d => ok (shift d c))
  unfold PrB
  --> ⊢ 100 / 99 * (1 - (∑ b ∈ range n, Pr fun x => ok x b) / ↑n) ≤ 100 / 99 * (1 - (∑ b ∈ range n, Pr fun x => (fun d => ok (shift d c)) x b) / ↑n)
  gcongr with b
  --> b : ℕ;  a✝ : b ∈ range n  ⊢ (Pr fun x => (fun d => ok (shift d c)) x b) ≤ Pr fun x => ok x b
  exact Pr_shift (p := (ok · b)) c

namespace World
end World
end Hn.U.Walk


end

section -- 0.U.Top.Stat
namespace Hn.Top
open MeasureTheory ProbabilityTheory Chance Finset U


noncomputable def fl (f : Draw → ℕ) : ℝ := 1 - Pr (f · = 0)

open Classical in
noncomputable def miss (p : Prop) : ℕ := if p then 0 else 1

theorem miss_eq {p} : miss p = 0 ↔ p := by simp [miss]

theorem fl_nonneg {f} : 0 ≤ fl f := sub_nonneg.2 Pr_le_one

theorem fl_le_one {f} : fl f ≤ 1 := sub_le_self _ Pr_nonneg

end Hn.Top


end

section -- 0.U.Top.Engine
namespace Hn.Top
open Chance Finset U Walk
noncomputable section

noncomputable abbrev dispatch (n x z : ℕ) (F : ℕ → ℕ) : ℕ := Nat.rec z (fun k r => if _ : x = 2 * k + 2 then F k else r) n

theorem miss_le_one (p) : miss p ≤ 1 := by unfold miss; /-> ⊢ (if p then 0 else 1) ≤ 1 -/ split <;> omega

theorem miss_le {p q : Prop} (h : q → p) : miss p ≤ miss q := by unfold miss; /-> ⊢ (if p then 0 else 1) ≤ if q then 0 else 1 -/ grind

theorem sum_last {n} (h : 0 < n) (f : ℕ → ℕ) : ∑ i ∈ range n, f i = ∑ i ∈ range (n - 1), f i + f (n - 1) := by
  rw [← sum_range_succ, Nat.sub_add_cancel h]

theorem branch {p x y m} [Decidable p] (hx : p → x / 1048576 ≤ m) (hy : ¬p → y / 1048576 ≤ m) : (if _ : p then x else y) / 1048576 ≤ (m : ℕ) := by
  split; /-> h✝ : p  ⊢ x / 1048576 ≤ m -/ exacts [hx ‹_›, hy ‹_›]

theorem dispatch_le {n x z m F} (hz : z / 1048576 ≤ m) (h : ∀ k, x = 2 * k + 2 → F k / 1048576 ≤ m) : dispatch n x z F / 1048576 ≤ m :=
  n.rec hz fun k ih => branch (h k) fun _ => ih

namespace Engine
end Engine
end
end Hn.Top


end

section -- 0.U.Top.Wedge
namespace Hn.Top
open MeasureTheory Set U

noncomputable section

noncomputable def turn (z : ℝ × ℝ) : ℝ × ℝ := (6 / 5 - z.1, 6 / 5 - z.2)

noncomputable def φ (x : ℝ) : ℝ := 12 / 5 * x - x ^ 2

noncomputable def G (z : ℝ × ℝ) : ℝ × ℝ := (z.2, φ z.2 - z.1)

noncomputable def Kw : Set (ℝ × ℝ) := turn ⁻¹' K

noncomputable def Run (j : ℕ) (z : ℝ × ℝ) : Prop := ∀ i ≤ j, (G^[i] z).1 < (G^[i] z).2

variable {z : ℝ × ℝ}

theorem turn_G : Function.Semiconj turn G F := fun z => by
  --> ⊢ turn (G z) = F (turn z)
  simp only [turn, G, F, φ]; congr 1; /-> ⊢ 6 / 5 - (12 / 5 * z.2 - z.2 ^ 2 - z.1) = (6 / 5 - z.2) ^ 2 + 24 / 25 - (6 / 5 - z.1) -/ ring

theorem turn_turn (z) : turn (turn z) = z := by simp [turn]

theorem volume_turn (A : Set (ℝ × ℝ)) : volume (turn ⁻¹' A) = volume A :=
  MeasurePreserving.measure_preimage_equiv (f := MeasurableEquiv.subLeft (6 / 5, 6 / 5)) (Measure.measurePreserving_sub_left _ _) _

theorem iterate_mem_Kw (h : z ∈ Kw) (n : ℕ) : G^[n] z ∈ Kw := by
  rwa [Kw, mem_preimage, turn_G.iterate_right, iterate_mem_K]

theorem Kw_bounds (h : z ∈ Kw) : 0 ≤ z.1 ∧ z.1 ≤ 3 / 2 := by
  obtain ⟨a, b⟩ := (K_bounds h).1
  --> a : -6 / 25 ≤ (turn z).1;  b : (turn z).1 ≤ 6 / 5
  simp only [turn] at a b
  --> a : -6 / 25 ≤ 6 / 5 - z.1;  b : 6 / 5 - z.1 ≤ 6 / 5
  constructor <;> linarith

theorem G_swap_G (n : ℕ) (z : ℝ × ℝ) : G^[n] (G^[n] z).swap = z.swap := by
  induction n with
  --> ⊢ G^[0] (G^[0] z).swap = z.swap
  | zero => rfl
  --> ih : G^[n] (G^[n] z).swap = z.swap  ⊢ G^[n + 1] (G^[n + 1] z).swap = z.swap
  | succ n ih => rw [Function.iterate_succ_apply, Function.iterate_succ_apply', ← ih]; /-> ⊢ G^[n] (G (G (G^[n] z)).swap) = G^[n] (G^[n] z).swap -/ simp [G, Prod.swap]

theorem G_injective (n : ℕ) : (G^[n]).Injective := fun a b h =>
  Prod.swap_injective (by rw [← G_swap_G n, h, G_swap_G])

theorem volume_image_G (n : ℕ) (A : Set (ℝ × ℝ)) : volume (G^[n] '' A) = volume A := by
  rw [← volume_turn, ← volume_preimage_F n, ← volume_turn]
  --> ⊢ volume (turn ⁻¹' F^[n] ⁻¹' turn ⁻¹' G^[n] '' A) = volume A
  congr 1; ext z
  --> z : ℝ × ℝ  ⊢ z ∈ turn ⁻¹' F^[n] ⁻¹' turn ⁻¹' G^[n] '' A ↔ z ∈ A
  simp only [mem_preimage, ← turn_G.iterate_right n z, turn_turn, (G_injective n).mem_set_image]

theorem long_run (h : z ∈ Kw) (hr : Run 64 z) : z.2 ≤ 3e-8 := by
  obtain ⟨x, e⟩ : ∃ x : ℕ → ℝ, ∀ n, G^[n] z = (x n, x (n + 1)) :=
    ⟨fun n => (G^[n] z).1, fun n => by simp only [Function.iterate_succ_apply', G]⟩
  have h0 (n) : 0 ≤ x n := (Kw_bounds (e n ▸ iterate_mem_Kw h n)).1
  have hx (n) : x (n + 2) = 12 / 5 * x (n + 1) - x (n + 1) ^ 2 - x n := by
    have := e (n + 1)
    --> this : G^[n + 1] z = (x (n + 1), x (n + 1 + 1))
    rw [Function.iterate_succ_apply', e] at this
    --> this : G (x n, x (n + 1)) = (x (n + 1), x (n + 1 + 1))
    exact congrArg Prod.snd this.symm
  simp only [Run, e] at hr
  --> hr : ∀ i ≤ 64, x i < x (i + 1)
  have small : x 57 ≤ 0.3 := by
    by_contra! big
    --> big : 0.3 < x 57  ⊢ False
    have key (n) (hn : n ≤ 64) (hb : 0.3 < x n) : 0.3 < x (n + 1) := hb.trans (hr n hn)
    have osc (n) (hn : n < 64) (hb : 0.3 < x n) : x (n + 3) - x n ≤ 2.8 * (x (n + 2) - x (n + 1)) := by
      nlinarith [hx n, hx (n + 1), hr n hn.le, hr (n + 1) hn]
    have b1 := key _ (by omega) big
    --> b1 : 0.3 < x (57 + 1)
    have b2 := key _ (by omega) b1
    --> b2 : 0.3 < x (57 + 1 + 1)
    have b3 := key _ (by omega) b2
    --> b3 : 0.3 < x (57 + 1 + 1 + 1)
    have b4 := key _ (by omega) b3
    --> b4 : 0.3 < x (57 + 1 + 1 + 1 + 1)
    linarith [osc 57 (by omega) big, osc 58 (by omega) b1, osc 59 (by omega) b2, osc 60 (by omega) b3, osc 61 (by omega) b4,
      osc 62 (by omega) (key _ (by omega) b4), hr 57 (by omega), hr 58 (by omega), hr 64 le_rfl]
  have grow (n) (hn : n ≤ 64) (hs : x (n + 1) ≤ 0.3) : 1.37 ^ n * (1.37 * x 1 - x 0) ≤ 1.37 * x (n + 1) - x n := by
    induction n with
    --> hn : 0 ≤ 64;  hs : x (0 + 1) ≤ 0.3  ⊢ 1.37 ^ 0 * (1.37 * x 1 - x 0) ≤ 1.37 * x (0 + 1) - x 0
    | zero => simp
    | succ n ih =>
      --> ih : n ≤ 64 → x (n + 1) ≤ 0.3 → 1.37 ^ n * (1.37 * x 1 - x 0) ≤ 1.37 * x (n + 1) - x n
      --> hn : n + 1 ≤ 64;  hs : x (n + 1 + 1) ≤ 0.3
      --> ⊢ 1.37 ^ (n + 1) * (1.37 * x 1 - x 0) ≤ 1.37 * x (n + 1 + 1) - x (n + 1)
      have := (hr _ hn).le.trans hs
      --> this : x (n + 1) ≤ 0.3
      rw [pow_succ, hx]
      --> ⊢ 1.37 ^ n * 1.37 * (1.37 * x 1 - x 0) ≤ 1.37 * (12 / 5 * x (n + 1) - x (n + 1) ^ 2 - x n) - x (n + 1)
      linarith [ih (by omega) this, mul_le_mul_of_nonneg_left this (h0 (n + 1)), h0 (n + 1)]
  rw [show z = _ from e 0]
  --> ⊢ (x 0, x (0 + 1)).2 ≤ 3e-8
  linarith [grow 56 (by omega) small, h0 56, hr 0 (by omega)]

theorem volume_long_run : volume {z | z ∈ Kw ∧ Run 64 z} ≤ ENNReal.ofReal 9e-16 := by
  refine le_of_le_of_eq (measure_mono (t := Icc (0 : ℝ) 3e-8 ×ˢ Icc (0 : ℝ) 3e-8) fun z ⟨h, hr⟩ => ?_) ?_
  --> z : ℝ × ℝ;  x✝ : z ∈ {z | z ∈ Kw ∧ Run 64 z};  h : z ∈ Kw;  hr : Run 64 z
  --> ⊢ z ∈ Icc 0 3e-8 ×ˢ Icc 0 3e-8
  · have := (hr 0 (by omega)).le
    --> this : (G^[0] z).1 ≤ (G^[0] z).2
    exact ⟨⟨(Kw_bounds h).1, this.trans (long_run h hr)⟩, (Kw_bounds h).1.trans this, long_run h hr⟩
  --> ⊢ volume (Icc 0 3e-8 ×ˢ Icc 0 3e-8) = ENNReal.ofReal 9e-16
  · rw [Measure.volume_eq_prod, Measure.prod_prod, Real.volume_Icc, ← ENNReal.ofReal_mul] <;> norm_num

theorem Run.succ {j : ℕ} : Run (j + 1) z ↔ z.1 < z.2 ∧ Run j (G z) := by
  simp only [Run, ← Nat.lt_succ_iff]; /-> ⊢ (∀ i < (j + 1).succ, (G^[i] z).1 < (G^[i] z).2) ↔ z.1 < z.2 ∧ ∀ i < j.succ, (G^[i] (G z)).1 < (G^[i] (G z)).2 -/ exact Nat.forall_lt_succ_left

theorem exists_start (h : z.1 < z.2) (J : ℕ) :
    ∃ j w, G^[j] w = z ∧ Run j w ∧ (j = J ∨ j < J ∧ w.1 + w.2 ≤ φ w.1) := by
  induction J with
  --> ⊢ ∃ j w, G^[j] w = z ∧ Run j w ∧ (j = 0 ∨ j < 0 ∧ w.1 + w.2 ≤ φ w.1)
  | zero => exact ⟨0, z, rfl, by simpa [Run], .inl rfl⟩
  | succ J ih =>
    --> ih : ∃ j w, G^[j] w = z ∧ Run j w ∧ (j = J ∨ j < J ∧ w.1 + w.2 ≤ φ w.1)
    --> ⊢ ∃ j w, G^[j] w = z ∧ Run j w ∧ (j = J + 1 ∨ j < J + 1 ∧ w.1 + w.2 ≤ φ w.1)
    obtain ⟨j, w, e, hr, rfl | hj⟩ := ih
    --> j : ℕ;  w : ℝ × ℝ;  e : G^[j] w = z;  hr : Run j w
    --> ⊢ ∃ j_1 w, G^[j_1] w = z ∧ Run j_1 w ∧ (j_1 = j + 1 ∨ j_1 < j + 1 ∧ w.1 + w.2 ≤ φ w.1)
    · rcases le_or_gt (w.1 + w.2) (φ w.1) with hw | hw
      --> hw : w.1 + w.2 ≤ φ w.1
      · exact ⟨j, w, e, hr, .inr ⟨j.lt_succ_self, hw⟩⟩
      --> hw : φ w.1 < w.1 + w.2
      have : G (φ w.1 - w.2, w.1) = w := by simp [G]
      rw [← this] at e hr
      --> e : G^[j] (G (φ w.1 - w.2, w.1)) = z;  hr : Run j (G (φ w.1 - w.2, w.1))
      exact ⟨j + 1, _, e, Run.succ.2 ⟨sub_lt_iff_lt_add.2 hw, hr⟩, .inl rfl⟩
    --> j : ℕ;  w : ℝ × ℝ;  e : G^[j] w = z;  hr : Run j w;  hj : j < J ∧ w.1 + w.2 ≤ φ w.1
    · exact ⟨j, w, e, hr, .inr ⟨by omega, hj.2⟩⟩

end

end Hn.Top


end

section -- 0.U.Top.Barrier
namespace Hn.Top
open MeasureTheory Set U

noncomputable def lerp (u : ℕ → ℝ) (i : ℕ) (t : ℝ) : ℝ := (1 - t) * u i + t * u (i + 1)

variable {u v : ℕ → ℝ} {N M i k : ℕ} {ε s t x : ℝ} {z : ℝ × ℝ}

theorem lerp_mono (ht : t ∈ Icc 0 1) (h0 : u i ≤ v k) (h1 : u (i + 1) ≤ v (k + 1)) : lerp u i t ≤ lerp v k t :=
  add_le_add (mul_le_mul_of_nonneg_left h0 (sub_nonneg.2 ht.2)) (mul_le_mul_of_nonneg_left h1 ht.1)

theorem lerp_le (ht : t ∈ Icc 0 1) (h0 : u i ≤ x) (h1 : u (i + 1) ≤ x) : lerp u i t ≤ x :=
  (lerp_mono (v := fun _ => x) (k := 0) ht h0 h1).trans_eq (by unfold lerp; /-> ⊢ (1 - t) * (fun x_1 => x) 0 + t * (fun x_1 => x) (0 + 1) = x -/ ring)

theorem le_lerp (ht : t ∈ Icc 0 1) (h0 : x ≤ u i) (h1 : x ≤ u (i + 1)) : x ≤ lerp u i t :=
  (lerp_mono (u := fun _ => x) (i := 0) ht h0 h1).trans_eq' (by unfold lerp; ring)

theorem exists_lerp (h : u i < u (i + 1)) (h0 : u i ≤ x) (h1 : x ≤ u (i + 1)) : ∃ t ∈ Icc 0 1, x = lerp u i t := by
  obtain ⟨a, t, ha, ht, e, rfl⟩ := Icc_subset_segment ⟨h0, h1⟩
  --> a t : ℝ;  ha : 0 ≤ a;  ht : 0 ≤ t;  e : a + t = 1;  h0 : u i ≤ a • u i + t • u (i + 1)
  --> h1 : a • u i + t • u (i + 1) ≤ u (i + 1)  ⊢ ∃ t_1 ∈ Icc 0 1, a • u i + t • u (i + 1) = lerp u i t_1
  exact ⟨t, ⟨ht, by linarith⟩, by rw [eq_sub_of_add_eq e]; /-> ⊢ (1 - t) • u i + t • u (i + 1) = lerp u i t -/ rfl⟩

noncomputable def trapez (u lo ht : ℕ → ℝ) (i : ℕ) : Set (ℝ × ℝ) :=
  (fun p : ℝ × ℝ => (lerp u i p.1, p.2)) '' {p | p.1 ∈ Icc 0 1 ∧ p.2 ∈ Icc (lerp lo i p.1) (lerp (lo + ht) i p.1)}

theorem volume_trapez {lo ht : ℕ → ℝ} (h : u i ≤ u (i + 1)) (h0 : ∀ i, 0 ≤ ht i) :
    volume (trapez u lo ht i) = ENNReal.ofReal ((u (i + 1) - u i) * ((ht i + ht (i + 1)) / 2)) := by
  let L := Matrix.toLin (Module.Basis.finTwoProd ℝ) (Module.Basis.finTwoProd ℝ) !![u (i + 1) - u i, 0; 0, 1]
  have e : (fun p : ℝ × ℝ => (lerp u i p.1, p.2)) = (· + (u i, 0)) ∘ L := by
    funext p; simp [L, Matrix.toLin_finTwoProd_apply, lerp]; /-> p : ℝ × ℝ  ⊢ (1 - p.1) * u i + p.1 * u (i + 1) = (u (i + 1) - u i) * p.1 + u i -/ ring
  have c (u) : Continuous (lerp u i) := by unfold lerp; /-> ⊢ Continuous fun t => (1 - t) * u i + t * u (i + 1) -/ fun_prop
  rw [trapez, e, image_comp, image_add_right, measure_preimage_add_right, Measure.addHaar_image_linearMap,
    ENNReal.ofReal_mul (sub_nonneg.2 h)]
  --> ⊢ ENNReal.ofReal |LinearMap.det L| * volume {p | p.1 ∈ Icc 0 1 ∧ p.2 ∈ Icc (lerp lo i p.1) (lerp (lo + ht) i p.1)} = ENNReal.ofReal (u (i + 1) - u i) * ENNReal.ofReal ((ht i + ht (i + 1)) / 2)
  congr 1
  --> ⊢ ENNReal.ofReal |LinearMap.det L| = ENNReal.ofReal (u (i + 1) - u i)
  · simp [L, LinearMap.det_toLin, h]
  --> ⊢ volume {p | p.1 ∈ Icc 0 1 ∧ p.2 ∈ Icc (lerp lo i p.1) (lerp (lo + ht) i p.1)} = ENNReal.ofReal ((ht i + ht (i + 1)) / 2)
  have : ∫ t in Icc 0 1, lerp ht i t = (ht i + ht (i + 1)) / 2 := by
    rw [integral_Icc_eq_integral_Ioc, ← intervalIntegral.integral_of_le zero_le_one]
    --> ⊢ ∫ (x : ℝ) in 0..1, lerp ht i x = (ht i + ht (i + 1)) / 2
    have e (t : ℝ) : lerp ht i t = ht i + t * (ht (i + 1) - ht i) := by unfold lerp; /-> ⊢ (1 - t) * ht i + t * ht (i + 1) = ht i + t * (ht (i + 1) - ht i) -/ ring
    simp [e]; /-> ⊢ ht i + 2⁻¹ * (ht (i + 1) - ht i) = (ht i + ht (i + 1)) / 2 -/ ring
  rw [← this, ofReal_integral_eq_lintegral_ofReal (c _).integrableOn_Icc
    (ae_restrict_of_forall_mem measurableSet_Icc fun t m => le_lerp m (h0 _) (h0 _)), Measure.volume_eq_prod,
    Measure.prod_apply (measurableSet_region_between_cc (c _).measurable (c _).measurable measurableSet_Icc),
    ← lintegral_indicator measurableSet_Icc]
  --> ⊢ ∫⁻ (x : ℝ), volume (Prod.mk x ⁻¹' …) ∂volume = ∫⁻ (a : ℝ), (Icc 0 1).indicator (fun x => ENNReal.ofReal (lerp ht i x)) a ∂volume
  congr 1; funext t
  --> t : ℝ  ⊢ volume (Prod.mk t ⁻¹' …) = (Icc 0 1).indicator … t
  by_cases m : t ∈ Icc 0 1
  --> m : t ∈ Icc 0 1
  · simp only [preimage_ofPred_eq, m, true_and, ofPred_mem_eq, Real.volume_Icc, indicator_of_mem, lerp, Pi.add_apply]
    --> ⊢ ENNReal.ofReal ((1 - t) * (lo i + ht i) + t * (lo (i + 1) + ht (i + 1)) - ((1 - t) * lo i + t * lo (i + 1))) = ENNReal.ofReal ((1 - t) * ht i + t * ht (i + 1))
    congr 1; /-> ⊢ … - ((1 - t) * lo i + t * lo (i + 1)) = (1 - t) * ht i + t * ht (i + 1) -/ ring
  --> m : t ∉ Icc 0 1
  · simp [-mem_Icc, m]


noncomputable def Lo (u v : ℕ → ℝ) (M : ℕ) (z : ℝ × ℝ) : Prop := ∃ i < M, ∃ t ∈ Icc 0 1, z.2 = lerp v i t ∧ lerp u i t ≤ z.1

noncomputable def Hi (v : ℕ → ℝ) (N M : ℕ) (z : ℝ × ℝ) : Prop := ∃ i < M, ∃ t ∈ Icc 0 1, z.1 = lerp v i t ∧ z.2 ≤ lerp v (i + N) t

theorem locate (h0 : v 0 < x) (h1 : x ≤ v M) : ∃ i < M, v i < x ∧ ∃ t ∈ Icc 0 1, x = lerp v i t := by
  induction M with
  --> h1 : x ≤ v 0  ⊢ ∃ i < 0, v i < x ∧ ∃ t ∈ Icc 0 1, x = lerp v i t
  | zero => exact (h0.not_ge h1).elim
  | succ M ih =>
    --> ih : x ≤ v M → ∃ i < M, v i < x ∧ ∃ t ∈ Icc 0 1, x = lerp v i t;  h1 : x ≤ v (M + 1)
    --> ⊢ ∃ i < M + 1, v i < x ∧ ∃ t ∈ Icc 0 1, x = lerp v i t
    rcases le_or_gt x (v M) with h | h
    --> h : x ≤ v M
    · exact (ih h).imp fun _ => And.imp_left Nat.lt_succ_of_lt
    --> h : v M < x
    · exact ⟨M, M.lt_succ_self, h, exists_lerp (h.trans_le h1) h.le h1⟩

namespace Barrier
end Barrier

end Hn.Top


end

section -- 0.U.Top.Lat
namespace Hn.Top
open Finset

noncomputable abbrev N4 := ℕ × ℕ × ℕ × ℕ

noncomputable def AtMost {α : Type} (p : α → Prop) (n : ℕ) : Prop := ∃ s : Finset α, #s ≤ n ∧ ∀ x, p x → x ∈ s

theorem AtMost.rel {α β : Type} {p : α → Prop} {q : β → Prop} {n : ℕ} (h : AtMost q n) (r : α → β → Prop)
    (ex : ∀ x, p x → ∃ y, q y ∧ r x y) (un : ∀ x x' y, p x → p x' → q y → r x y → r x' y → x = x') : AtMost p n := by
  classical
  obtain ⟨s, hs, h⟩ := h
  --> s : Finset β;  hs : #s ≤ n;  h : ∀ (x : β), q x → x ∈ s
  rcases isEmpty_or_nonempty α with _ | _
  --> h✝ : IsEmpty α
  · exact ⟨∅, by simp⟩
  --> h✝ : Nonempty α
  choose! f hf using fun y (h : ∃ x, p x ∧ r x y) => h
  --> f : β → α;  hf : ∀ (y : β), (∃ x, p x ∧ r x y) → p (f y) ∧ r (f y) y
  refine ⟨s.image f, card_image_le.trans hs, fun x hx => ?_⟩
  --> x : α;  hx : p x  ⊢ x ∈ image f s
  obtain ⟨y, hy, hr⟩ := ex x hx
  --> y : β;  hy : q y;  hr : r x y
  have := hf y ⟨x, hx, hr⟩
  --> this : p (f y) ∧ r (f y) y
  exact mem_image.2 ⟨y, h y hy, un _ _ y this.1 hx hy this.2 hr⟩

noncomputable def Zero4 (f : ℕ → ℕ → ℕ → ℕ → ℕ) : N4 → Prop
  | (a, a', b, b') => a' < 2147483648 ∧ b' < 2147483648 ∧ f a a' b b' = 0

namespace Lat
noncomputable def Down : N4 → Prop
  | (a, a', b, b') => a' < 2147483648 ∧ b' < 2147483648 ∧ 0 < b ∧ b < a

end Lat

end Hn.Top


end

section -- 0.U.Top.Samp
namespace Hn.Top
open MeasureTheory Chance Finset U

noncomputable def cell (c : ℝ) (i k : ℕ) : Set (ℝ × ℝ) := Set.Icc (i * c) (i * c + c) ×ˢ Set.Icc (k * c) (k * c + c)

theorem volume_cell {c : ℝ} (hc : 0 ≤ c) (i k A) : volume.real (cell c i k ∩ A) ≤ c ^ 2 :=
  (measureReal_mono Set.inter_subset_left (isCompact_Icc.prod isCompact_Icc).measure_ne_top).trans_eq
    (by simp [Measure.volume_eq_prod, -Set.Icc_prod_Icc, hc, sq])

noncomputable def dens (c : ℝ) (i k : ℕ) : ℝ := volume.real (cell c i k ∩ Kw) / c ^ 2

theorem dens_le {c : ℝ} (hc : 0 ≤ c) (i k) : dens c i k ≤ 1 := div_le_one_of_le₀ (volume_cell hc _ _ _) (sq_nonneg _)


noncomputable def owned (owner : ℕ → ℕ → ℕ → ℕ → ℕ → ℕ) (c : ℝ) : ℕ × N4 → ℝ
  | (q, i, k, r, s) => if owner q i k r s = 0 then 0 else dens c i k

theorem owned_nonneg (owner c y) : 0 ≤ owned owner c y := by simp only [owned, dens]; /-> ⊢ 0 ≤ if owner y.1 y.2.1 y.2.2.1 y.2.2.2.1 y.2.2.2.2 = 0 then 0 else volume.real (cell c y.2.1 y.2.2.1 ∩ Kw) / c ^ 2 -/ positivity

theorem fl_randint (f : Draw → ℕ → ℕ) (n : ℕ) : ∑ b ∈ range n, fl (f · b) ≤ n * fl fun d => f (shift d 1) (randint d 0 n) := by
  rcases n.eq_zero_or_pos with rfl | h
  --> ⊢ (∑ b ∈ range 0, fl fun x => f x b) ≤ ↑0 * fl fun d => f (shift d 1) (randint d 0 0)
  · simp
  --> h : n > 0
  have := (le_div_iff₀' (Nat.cast_pos.2 h)).1 (Pr_randint_shift (ok := (f · · = 0)) one_pos h)
  --> this : (↑n * Pr fun d => f (shift d 1) (randint d 0 n) = 0) ≤ ∑ b ∈ range n, Pr fun x => (fun x1 x2 => f x1 x2 = 0) x b
  simp only [fl, sum_sub_distrib, sum_const, card_range, nsmul_eq_mul]
  --> ⊢ (↑n * 1 - ∑ x ∈ range n, Pr fun x_1 => f x_1 x = 0) ≤ ↑n * (1 - Pr fun x => f (shift x 1) (randint x 0 n) = 0)
  linarith

theorem fl_part (f : Draw → ℕ) (i : ℕ) : fl f ≤ fl fun d => f (part d i) := sub_le_sub_left (Pr_part (p := (f · = 0)) i) _

theorem fl_four (f : Draw → N4 → ℕ) (a b c e : ℕ) : ∑ x ∈ range a ×ˢ range b ×ˢ range c ×ˢ range e, fl (f · x) ≤
    e * (c * (b * (a * fl fun d => f (part d 0) (randint d 0 a, randint d 1 b, randint d 2 c, randint d 3 e)))) := by
  have h (x) := fl_part (f · x) 0
  --> h : ∀ (x : N4), (fl fun x_1 => f x_1 x) ≤ fl fun d => f (part d 0) x
  have h0 := fl_randint (fun d x => f (part d 0) (x, randint d 0 b, randint d 1 c, randint d 2 e)) a
  --> h0 : (∑ b_1 ∈ range a, fl fun x => f (part x 0) (b_1, randint x 0 b, randint x 1 c, randint x 2 e)) ≤ ↑a * fl fun d => f (part (shift d 1) 0) (randint d 0 a, randint (shift d 1) 0 b, randint (shift d 1) 1 c, randint (shift d 1) 2 e)
  have h1 (x) := fl_randint (fun d y => f (part d 0) (x, y, randint d 0 c, randint d 1 e)) b
  --> h1 : ∀ (x : ℕ), (∑ b ∈ range b, fl fun x_1 => f (part x_1 0) (x, b, randint x_1 0 c, randint x_1 1 e)) ≤ ↑b * fl fun d => f (part (shift d 1) 0) (x, randint d 0 b, randint (shift d 1) 0 c, randint (shift d 1) 1 e)
  have h2 (x y) := fl_randint (fun d z => f (part d 0) (x, y, z, randint d 0 e)) c
  --> h2 : ∀ (x y : ℕ), (∑ b ∈ range c, fl fun x_1 => f (part x_1 0) (x, y, b, randint x_1 0 e)) ≤ ↑c * fl fun d => f (part (shift d 1) 0) (x, y, randint d 0 c, randint (shift d 1) 0 e)
  have h3 (x y z) := fl_randint (fun d w => f (part d 0) (x, y, z, w)) e
  --> h3 : ∀ (x y z : ℕ), (∑ b ∈ range e, fl fun x_1 => f (part x_1 0) (x, y, z, b)) ≤ ↑e * fl fun d => f (part (shift d 1) 0) (x, y, z, randint d 0 e)
  simp only [part_shift, randint_shift, Nat.reduceAdd] at h0 h1 h2 h3
  --> h0 : … ≤ ↑a * fl fun d => f (part d 0) (randint d 0 a, randint d 1 b, randint d 2 c, randint d 3 e)
  --> h1 : ∀ (x : ℕ), … ≤ ↑b * fl fun d => f (part d 0) (x, randint d 0 b, randint d 1 c, randint d 2 e)
  --> h2 : ∀ (x y : ℕ), … ≤ ↑c * fl fun d => f (part d 0) (x, y, randint d 0 c, randint d 1 e)
  --> h3 : ∀ (x y z : ℕ), … ≤ ↑e * fl fun d => f (part d 0) (x, y, z, randint d 0 e)
  grw [h, ← h0, mul_sum, ← h1]
  --> ⊢ (∑ x ∈ …, fl fun d => f (part d 0) x) ≤ ↑e * (↑c * ∑ i ∈ range a, ∑ b ∈ range b, fl fun x => f (part x 0) (i, b, randint x 0 c, randint x 1 e))
  simp only [sum_product, mul_sum]
  --> ⊢ (∑ x ∈ range a, ∑ x_1 ∈ range b, ∑ x_2 ∈ range c, ∑ y ∈ range e, fl fun d => f (part d 0) (x, x_1, x_2, y)) ≤ ∑ x ∈ range a, ∑ i ∈ range b, ↑e * (↑c * fl fun x_1 => f (part x_1 0) (x, i, randint x_1 0 c, randint x_1 1 e))
  grw [← h2]
  --> ⊢ … ≤ ∑ x ∈ range a, ∑ i ∈ range b, ↑e * ∑ b ∈ range c, fl fun x_1 => f (part x_1 0) (x, i, b, randint x_1 0 e)
  simp only [mul_sum]
  --> ⊢ … ≤ ∑ x ∈ range a, ∑ x_1 ∈ range b, ∑ i ∈ range c, ↑e * fl fun x_2 => f (part x_2 0) (x, x_1, i, randint x_2 0 e)
  grw [← h3]

namespace Samp
end Samp

end Hn.Top


end

section -- 0.U.Walk.Absorb
namespace Hn.U.Walk

end Hn.U.Walk


end

section -- 0.U.Walk.Glue
namespace Hn.U.Walk
noncomputable section

theorem fl (a : ℕ) {b : ℕ} (hb : 0 < b := by positivity) : ((a / b : ℕ) * b : ℝ) ≤ a ∧ (a : ℝ) < (a / b : ℕ) * b + b := by
  exact_mod_cast And.intro (Nat.div_mul_le_self a b) (Nat.lt_div_mul_add hb)

end
end Hn.U.Walk


end

section -- 0.U.Walk.Jump
namespace Hn.U.Walk
noncomputable section
namespace Format

end Format

namespace World

end World
end
end Hn.U.Walk


end

section -- 0.U.Top.Start
namespace Hn.Top
open MeasureTheory Chance Finset U

theorem volume_par (c V N : ℝ × ℝ) (A : Set (ℝ × ℝ)) :
    volume (par c V N '' A) = ENNReal.ofReal |V.1 * N.2 - N.1 * V.2| * volume A := by
  let L := Matrix.toLin (Module.Basis.finTwoProd ℝ) (Module.Basis.finTwoProd ℝ) !![V.1, N.1; V.2, N.2]
  have e : par c V N = (c + ·) ∘ L := by
    ext p <;> simp [L, Matrix.toLin_finTwoProd_apply, par] <;> ring
  rw [e, Set.image_comp, Set.image_add_left, measure_preimage_add, Measure.addHaar_image_linearMap]
  --> ⊢ ENNReal.ofReal |LinearMap.det L| * volume A = ENNReal.ofReal |V.1 * N.2 - N.1 * V.2| * volume A
  simp [L, LinearMap.det_toLin]

noncomputable def word (u q i r j : ℕ) : ℕ := if j < 2 then 576460752303423488 + i / q else 256 * (i % q * (2 * u) + if j = 2 then 2 * r + 1 else u)

end Hn.Top


end

section -- 0.U.Push.Link
namespace Hn.Push
open Numerics


noncomputable def Checked : Prop := 0 < 1

noncomputable def junk (j : ℕ) : ℕ := gcc_stack 0 0 j j j j j j j j j j j j j j j j j j j j j j j j j j j j j j j j j j j j j j

end Hn.Push


end

section -- 0.U.Hub.Jet
namespace Hn.Hub
open Finset Push


noncomputable def tot {α : Type} (f : α → ℕ) (l : List α) : ℕ := l.rec 0 fun a _ s => s + f a

theorem tot_eq {α : Type} (f : α → ℕ) (l : List α) : tot f l = ∑ t : Fin l.length, f l[t.1] := by
  rw [Fin.sum_univ_fun_getElem]
  --> ⊢ tot f l = (List.map f l).sum
  induction l with
  --> ⊢ tot f [] = (List.map f []).sum
  | nil => rfl
  --> a : α;  ih : tot f l = (List.map f l).sum  ⊢ tot f (a :: l) = (List.map f (a :: l)).sum
  | cons a l ih => exact (congrArg (· + f a) ih).trans (add_comm _ _)

noncomputable def both (p : ℕ × ℕ) : List (ℕ × ℕ) := if p.1 = p.2 then [p] else [p, p.swap]

variable   (sg : ℕ)

noncomputable def magW (x : ℕ) : ℕ := max (x / 2 ^ 30) (2147483647 - x / 2 ^ 30) % 2 ^ 30 + 1

noncomputable def squareW (x : ℕ → ℕ) (l : List (ℕ × ℕ)) : ℕ :=
  tot (fun p => pp (x (p.1 + 2)) (x (p.2 + 2)) / (32 / (both p).length)) l + (2 ^ 62 - tot (fun p => (both p).length) l * (3 * 2 ^ 55))

noncomputable def nextW (h x y q s : ℕ) : ℕ := min (mh (2 * h + 1) x + mh q s + 2 ^ 61 - (2 * h + y + 4 * s)) (2 ^ 61)

noncomputable def select (f : ℕ → ℕ) (i n : ℕ) : ℕ := n.rec 0 fun a r => if i = a + 2 then f a else r

noncomputable section

noncomputable def square (c : ℕ → ℝ) (l : List (ℕ × ℕ)) : ℝ := ∑ t : Fin l.length, (both l[t.1]).length * (c l[t.1].1 * c l[t.1].2)

noncomputable def slip (E E₁ : ℕ) (Δ : ℝ) : ℝ :=
  let x : ℝ := (E + 2 * E₁ + 1) * 2 ^ 38 * (sg / 2 ^ 120) ^ 2
  if 1536 ≤ sg ∧ sg < 2 ^ 55 ∧ E < 2 ^ 62 ∧ 66 * x < Δ then 1001 / 1000 * x / (Δ - 64 * x) else 1

end

variable {sg } {c : ℕ → ℝ} {a : ℕ}

theorem magW_spec {x : ℕ} (h : x < 2 ^ 61) : |(x - 2 ^ 60 : ℝ)| ≤ magW x * 2 ^ 30 := by
  simp only [abs_sub_le_iff, sub_le_iff_le_add]; norm_cast; delta magW; /-> ⊢ x ≤ (max (x / 2 ^ 30) (2147483647 - x / 2 ^ 30) % 2 ^ 30 + 1) * 2 ^ 30 + 2 ^ 60 ∧ 2 ^ 60 ≤ (max (x / 2 ^ 30) (2147483647 - x / 2 ^ 30) % 2 ^ 30 + 1) * 2 ^ 30 + x -/ omega

theorem squareW_spec {x : ℕ → ℕ} (lt : ∀ i, x i < 2 ^ 61) {l : List (ℕ × ℕ)} (h : l.length ≤ 21) :
    |32 * (squareW x l - 2 ^ 62) - square (fun a => x (a + 2) - 2 ^ 60) l / 2 ^ 60| ≤ (36 : ℝ) * l.length := by
  have len (p) : (both p).length = 1 ∨ (both p).length = 2 := by unfold both; /-> ⊢ (if p.1 = p.2 then [p] else [p, p.swap]).length = 1 ∨ (if p.1 = p.2 then [p] else [p, p.swap]).length = 2 -/ split <;> simp
  have one (p) {x y : ℕ} (hx : x < 2 ^ 61) (hy : y < 2 ^ 61) : |32 * ((pp x y / (32 / (both p).length) : ℕ) - (both p).length * (3 * 2 ^ 55))
      - (both p).length * ((x - 2 ^ 60) * (y - 2 ^ 60) : ℝ) / 2 ^ 60| ≤ 36 := by
    have : (pp x y : ℝ) + (x + y) = mh x y + 2 ^ 62 := by norm_cast; unfold pp; /-> ⊢ mh x y + (2 ^ 62 - (x + y)) + (x + y) = mh x y + 2 ^ 62 -/ omega
    have d := @div_spec (pp x y) (32 / (both p).length)
    --> d : 0 < 32 / (both p).length → ↑(pp x y / (32 / (both p).length)) * ↑(32 / (both p).length) ≤ ↑(pp x y) ∧ ↑(pp x y) ≤ (↑(pp x y / (32 / (both p).length)) + 1) * ↑(32 / (both p).length)
    rcases len p with e | e <;> simp only [e, Nat.reduceDiv, Nat.reduceLT, true_imp_iff, Nat.cast_ofNat, Nat.cast_one, abs_le] at d ⊢ <;>
      constructor <;> linarith only [this, d, mh_spec x y]
  have := norm_sum_le_of_le (E := ℝ) univ fun (t : Fin l.length) _ => one l[t.1] (lt (l[t.1].1 + 2)) (lt (l[t.1].2 + 2))
  --> this : ‖∑ b, (32 * (↑(pp (x (l[↑b].1 + 2)) (x (l[↑b].2 + 2)) / (32 / (both l[↑b]).length)) - ↑(both l[↑b]).length * (3 * 2 ^ 55)) - ↑(both l[↑b]).length * ((↑(x (l[↑b].1 + 2)) - 2 ^ 60) * (↑(x (l[↑b].2 + 2)) - 2 ^ 60)) / 2 ^ 60)‖ ≤ ∑ b, 36
  refine (congrArg abs ?_).trans_le (this.trans_eq (by simp [mul_comm]))
  --> ⊢ … = ∑ b, (32 * (↑(pp (x (l[↑b].1 + 2)) (x (l[↑b].2 + 2)) / (32 / (both l[↑b]).length)) - ↑(both l[↑b]).length * (3 * 2 ^ 55)) - ↑(both l[↑b]).length * ((↑(x (l[↑b].1 + 2)) - 2 ^ 60) * (↑(x (l[↑b].2 + 2)) - 2 ^ 60)) / 2 ^ 60)
  have le : tot (fun p => (both p).length) l ≤ l.length * 2 := by
    rw [tot_eq]; /-> ⊢ ∑ t, (both l[↑t]).length ≤ l.length * 2 -/ exact (sum_le_card_nsmul _ _ 2 fun t _ => by have := len l[t.1]; omega).trans (by simp)
  delta squareW
  --> ⊢ 32 * (↑(tot (fun p => pp (x (p.1 + 2)) (x (p.2 + 2)) / (32 / (both p).length)) l + (2 ^ 62 - tot (fun p => (both p).length) l * (3 * 2 ^ 55))) - 2 ^ 62) - … = …
  rw [Nat.cast_add, Nat.cast_sub (by omega)]
  --> ⊢ 32 * (↑(tot … l) + (↑(2 ^ 62) - ↑(tot (fun p => (both p).length) l * (3 * 2 ^ 55))) - 2 ^ 62) - … = …
  simp only [tot_eq, square, sum_sub_distrib, ← mul_sum, ← sum_mul, ← sum_div]
  push_cast; ring

theorem select_eq {f n} (h : a < n) : select f (a + 2) n = f a := by
  induction n with
  --> h : a < 0  ⊢ select f (a + 2) 0 = f a
  | zero => omega
  --> ih : a < n → select f (a + 2) n = f a;  h : a < n + 1  ⊢ select f (a + 2) (n + 1) = f a
  | succ n ih => change ite _ _ (select f (a + 2) n) = _; /-> ⊢ (if a + 2 = n + 2 then f n else select f (a + 2) n) = f a -/ grind only

end Hn.Hub


end

section -- 0.U.Hub.Formats
namespace Hn.Hub
open Numerics

noncomputable def kinds : ℕ := 5

noncomputable def rows (kind sg : ℕ) (start : ℕ → ℕ → ℕ) (r i : ℕ) : ℕ :=
  if kind = 0 then hb_go.stage.T0 sg start (r * 8 + i) else
  if kind = 1 then hb_go.stage.T1 sg start (r * 12 + i) else
  if kind = 2 then hb_go.stage.T2 sg start (r * 23 + i) else
  if kind = 3 then hb_go.stage.T3 sg start (r * 23 + i) else
  if kind = 4 then hb_go.stage.T4 sg start (r * 39 + i) else
  2

end Hn.Hub


end

section -- 0.U.Hub.Stage
namespace Hn.Hub
open Finset Push U

variable {κ A B A' B' a b e : ℝ} {φ ψ : ℝ × ℝ → ℂ}

theorem cauchy {f : ℂ → ℂ} (hf : Differentiable ℂ f) (h : ∀ x, ‖x‖ ≤ 1 - e → ‖f x‖ ≤ A) (a0 : 0 < a) (a1 : a + e < 1)
    {s t : ℝ} (hs : |s| ≤ 1) (ht : |t| ≤ 1) : ‖f (a * s) - f (a * t)‖ ≤ A * (a / (1 - a - e)) * |s - t| := by
  refine ((convex_closedBall 0 a).norm_image_sub_le_of_norm_deriv_le (fun x _ => hf x) (fun x hx =>
    Complex.norm_deriv_le_of_forall_mem_sphere_norm_le (R := 1 - a - e) (by linarith) hf.diffContOnCl fun y hy => h y ?_) ?_ ?_).trans_eq ?_
  --> x : ℂ;  hx : x ∈ Metric.closedBall 0 a;  y : ℂ;  hy : y ∈ Metric.sphere x (1 - a - e)  ⊢ ‖y‖ ≤ 1 - e
  · linarith [norm_le_insert' y x, mem_closedBall_zero_iff.1 hx, mem_sphere_iff_norm.1 hy]
  --> ⊢ ↑a * ↑t ∈ Metric.closedBall 0 a
  iterate 2 simpa [abs_of_pos, a0]
  --> ⊢ A / (1 - a - e) * ‖↑a * ↑s - ↑a * ↑t‖ = A * (a / (1 - a - e)) * |s - t|
  rw [← mul_sub, ← Complex.ofReal_sub, norm_mul, Complex.norm_of_nonneg a0.le, Complex.norm_real, Real.norm_eq_abs]; /-> ⊢ A / (1 - a - e) * (a * |s - t|) = A * (a / (1 - a - e)) * |s - t| -/ ring

noncomputable section

namespace Stage
end Stage
end
end Hn.Hub


end

section -- 0.U.Hub.Go
namespace Hn.Hub
open Finset Push U Chance


variable {μ : (Draw → ℝ) → ℝ} {W : ℝ}

noncomputable def raise : List ℕ × ℕ → List ℕ × ℕ
  | ((i + 1) :: l, j) => ((i + 1) :: l, j)
  | (l, j) => (0 :: l, j)

noncomputable def thin (d : Draw) (W r : ℝ) : ℝ := if r < 0 then -W else if randint d 0 1048576 < W * 1048576 then r else 0

end Hn.Hub


end

section -- 0.U.Hub.Cross
namespace Hn.Hub
open MeasureTheory Finset Push U

noncomputable def Gentle (L : ℝ) (g : ℝ → ℝ) : Prop := Differentiable ℝ g ∧ ∀ t, |t| ≤ 1 → |deriv g t| ≤ L

noncomputable def strip (δ : ℝ) (g : ℝ → ℝ) : Set (ℝ × ℝ) := {z | |z.2| ≤ 1 ∧ |z.1 - g z.2| ≤ δ}

variable {L δ : ℝ} {g h : ℝ → ℝ} {A : Set (ℝ × ℝ)}

theorem gentle_curve {d : ℕ} {γ : ℕ → ℝ} (h : ∑ k ∈ range d, (k + 1 : ℕ) * |γ (k + 1)| ≤ L) : Gentle L (γ 0 + curve d γ ·) := by
  have D (t : ℝ) : HasDerivAt (γ 0 + curve d γ ·) _ t :=
    (HasDerivAt.fun_sum fun k _ => (hasDerivAt_pow (k + 1) t).const_mul (γ (k + 1))).const_add _
  --> D : ∀ (t : ℝ), HasDerivAt (fun x => γ 0 + curve d γ x) (∑ i ∈ range d, γ (i + 1) * (↑(i + 1) * t ^ (i + 1 - 1))) t
  refine ⟨fun t => (D t).differentiableAt, fun t ht => (D t).deriv ▸ (norm_sum_le_of_le (E := ℝ) _ fun k _ => ?_).trans h⟩
  --> t : ℝ;  ht : |t| ≤ 1;  k : ℕ;  x✝ : k ∈ range d
  --> ⊢ ‖γ (k + 1) * (↑(k + 1) * t ^ (k + 1 - 1))‖ ≤ ↑(k + 1) * |γ (k + 1)|
  grw [Real.norm_eq_abs, abs_mul, abs_mul, abs_pow, ht, Nat.abs_cast, one_pow, mul_one, mul_comm]

theorem Gentle.lip (h : Gentle L g) {s t : ℝ} (hs : |s| ≤ 1) (ht : |t| ≤ 1) : |g s - g t| ≤ L * |s - t| :=
  (convex_Icc (-1) 1).norm_image_sub_le_of_norm_deriv_le (fun x _ => h.1 x) (fun x hx => h.2 x (abs_le.2 hx)) (abs_le.1 ht) (abs_le.1 hs)

theorem Gentle.mem (h : Gentle L g) {z : ℝ × ℝ} {s t a b : ℝ} (hs : |z.1 - s| ≤ a) (ht : |z.2 - t| ≤ b)
    (h1 : |t| + b < 1) (h2 : |s - g t| + a + L * b < δ) : z ∈ strip δ g := by
  have z1 : |z.2| ≤ 1 := by linarith [abs_sub_abs_le_abs_sub z.2 t]
  have := (h.lip (s := t) (by linarith [abs_nonneg (z.2 - t)]) z1).trans (mul_le_mul_of_nonneg_left (abs_sub_comm t _ ▸ ht) ((abs_nonneg _).trans (h.2 _ z1)))
  --> this : |g t - g z.2| ≤ L * b
  exact ⟨z1, by linarith [abs_sub_le z.1 s (g z.2), abs_sub_le s (g t) (g z.2)]⟩

theorem det_prod (f : ℝ × ℝ →ₗ[ℝ] ℝ × ℝ) : f.det = (f (1, 0)).1 * (f (0, 1)).2 - (f (0, 1)).1 * (f (1, 0)).2 := by
  rw [← LinearMap.det_toMatrix (.finTwoProd ℝ), Matrix.det_fin_two]
  --> ⊢ (LinearMap.toMatrix (Module.Basis.finTwoProd ℝ) (Module.Basis.finTwoProd ℝ)) f 0 0 * (LinearMap.toMatrix (Module.Basis.finTwoProd ℝ) (Module.Basis.finTwoProd ℝ)) f 1 1 - (LinearMap.toMatrix (Module.Basis.finTwoProd ℝ) (Module.Basis.finTwoProd ℝ)) f 0 1 * (LinearMap.toMatrix (Module.Basis.finTwoProd ℝ) (Module.Basis.finTwoProd ℝ)) f 1 0 = …
  simp [LinearMap.toMatrix_apply]

theorem volume_image_par (c V N : ℝ × ℝ) : volume (par c V N '' A) = .ofReal |V.1 * N.2 - V.2 * N.1| * volume A := by
  rw [show par c V N = (c + ·) ∘ (LinearMap.toSpanSingleton ℝ _ V).coprod (.toSpanSingleton ℝ _ N) by ext <;> simp [par, add_assoc],
    Set.image_comp, Set.image_add_left, measure_preimage_add, Measure.addHaar_image_linearMap, det_prod]
  simp [mul_comm]

end Hn.Hub


end

section -- 0.U.Hub.Link
namespace Hn.Hub
open Numerics MeasureTheory Finset Chance U

noncomputable def Checked : Prop := ∀ b < pl_hubs, hb_det b ≠ 0 ∧ 0 < pl_hub b 6 ∧ 0 ≤ pl_hub b 7 ∧ pl_hub b 7 ≤ 1 / 2 ∧ 0 < pl_hubn b 0 ∧ 0 < hb_weight b ∧ hb_weight b ≤ 1

noncomputable def Roots (L : ℕ → ℝ × ℝ → ℝ × ℝ) : Prop := ∀ σ < wk_roots, ∀ z, L σ z = (2 ^ at_k σ * (6 / 5 - z.1), 2 ^ at_k σ * (6 / 5 - z.2))

noncomputable section

noncomputable def leaf (b f i : ℕ) (t : ℝ) : ℝ := pl_gamma (2 * b + f) i 0 + Push.curve (pl_hubn b 1) (pl_gamma (2 * b + f) i) t

noncomputable def good (b f : ℕ) : Finset ℕ := {i ∈ range (pl_hubn b 0) | hb_good b f i = 1}

noncomputable def plane (g : ℕ → ℝ) : ℝ × ℝ → ℝ × ℝ := par (g 0, g 1) (g 2, g 3) (g 4, g 5)

noncomputable def H (b : ℕ) : Set (ℝ × ℝ) :=
  plane (pl_hub b) '' ⋃ p ∈ good b 0 ×ˢ good b 1, strip (pl_hub b 6) (leaf b 0 p.1) ∩ Prod.swap ⁻¹' strip (pl_hub b 6) (leaf b 1 p.2)

noncomputable def cr (b : ℕ) : ℕ := if b < pl_hubs then pl_hubn b 2 else 0

end

variable {L : ℕ → ℝ × ℝ → ℝ × ℝ} {S : ℕ → Set (ℝ × ℝ)} {μ : (Draw → ℝ) → ℝ} {b f i : ℕ} {r : ℝ}

theorem cr_pos (h : 0 < cr b) : b < pl_hubs := by_contra fun c => h.ne' (if_neg c)

theorem le_Z (b) : 2 ^ 50 ≤ hb_Z b := by delta hb_Z; /-> ⊢ 2 ^ 50 ≤ 1125899906842624 + mc_group (b + 1) 1 -/ omega

theorem good_spec (h : hb_good b f i = 1) : i ∈ good b f ∧ Gentle (pl_hub b 7) (leaf b f i) := by
  have c := (Ne.ite_eq_left_iff one_ne_zero).1 ((hb_good.eq_1 ..).symm.trans h)
  --> c : i < pl_hubn b 0 ∧ ∑ k ∈ range (pl_hubn b 1), ↑(k + 1) * |pl_gamma (2 * b + f) i (k + 1)| < pl_hub b 7 ∧ pl_good (2 * b + f) i ≠ 0
  exact ⟨mem_filter.2 ⟨mem_range.2 c.1, h⟩, gentle_curve c.2.1.le⟩

theorem in_spec {z : ℝ × ℝ} {s t x y : ℝ} (g : hb_good b f i = 1) (h : hb_in b f i s t x y = 1) (hs : |z.1 - s| ≤ x) (ht : |z.2 - t| ≤ y) :
    z ∈ strip (pl_hub b 6) (leaf b f i) := by
  rw [hb_in, Ne.ite_eq_left_iff one_ne_zero, sub_sub] at h
  --> h : |t| + y < 1 ∧ |s - (pl_gamma (2 * b + f) i 0 + ∑ k ∈ range (pl_hubn b 1), pl_gamma (2 * b + f) i (k + 1) * t ^ (k + 1))| + x + pl_hub b 7 * y < pl_hub b 6
  exact (good_spec g).2.mem hs ht h.1 h.2

open Classical in
noncomputable def blame (r : ℝ) (ok : Prop) : ℝ := if r ≤ 0 then -r else if ok then 0 else 1

end Hn.Hub


end

section -- 0.U.Top.Strata
namespace Hn.Top.Strata
open MeasureTheory Finset U Numerics Chance Hub

noncomputable abbrev N3 := ℕ × ℕ × ℕ

noncomputable def box (n : N3) : Finset N3 := range n.1 ×ˢ range n.2.1 ×ˢ range n.2.2

noncomputable abbrev pick (n : N3) (d : Draw) : N3 := (randint d 0 n.1, randint (part d 0) 0 n.2.1, randint (part (part d 0) 0) 0 n.2.2)

variable {μ : (Draw → ℝ) → ℝ} {b c : ℕ}

theorem exists_mid (j) {i : ℕ} {x : ℝ} (h : x ∈ Set.Icc (i * st_c) (i * st_c + st_c)) :
    ∃ r ∈ range (st_cuts j), ∃ t, |t| ≤ 1 ∧ st_mid j i r + t * -st_half j = 6 / 5 - x := by
  have m0 : 0 < st_cuts j := by delta st_cuts; /-> ⊢ 0 < 1 + if j = 0 then 1152921504606846975 else 8191 -/ omega
  unfold st_c at h
  --> h : x ∈ Set.Icc (↑i * (16 / 2 ^ 62)) (↑i * (16 / 2 ^ 62) + 16 / 2 ^ 62)
  obtain ⟨r, hr, h0, h1⟩ := exists_slab m0 (x := 2 * (x / st_c - i) - 1) (by rw [abs_le, st_c]; /-> ⊢ -1 ≤ 2 * (x / (16 / 2 ^ 62) - ↑i) - 1 ∧ 2 * (x / (16 / 2 ^ 62) - ↑i) - 1 ≤ 1 -/ constructor <;> linarith [h.1, h.2])
  --> r : ℕ;  hr : r < st_cuts j;  h0 : ↑r ≤ (2 * (x / st_c - ↑i) - 1 + 1) * ↑(st_cuts j) / 2
  --> h1 : (2 * (x / st_c - ↑i) - 1 + 1) * ↑(st_cuts j) / 2 ≤ ↑r + 1
  refine ⟨r, mem_range.2 hr, 2 * (x / st_c - i) * st_cuts j - 2 * r - 1, abs_le.2 ⟨by linarith, by linarith⟩, ?_⟩
  --> ⊢ st_mid j i r + (2 * (x / st_c - ↑i) * ↑(st_cuts j) - 2 * ↑r - 1) * -st_half j = 6 / 5 - x
  rw [st_mid, st_half, st_c]; field_simp; /-> ⊢ 6 * 2 ^ 63 * ↑(st_cuts j) - 5 * 16 * (↑i * 2 * ↑(st_cuts j) + (2 * ↑r + 1)) + -(5 * (2 * (↑(st_cuts j) * (2 ^ 62 * x - ↑i * 16) - 16 * ↑r) - 16)) = 2 ^ 63 * ↑(st_cuts j) * (6 - 5 * x) -/ ring

theorem c_pos : 0 < st_c := by unfold st_c; /-> ⊢ 0 < 16 / 2 ^ 62 -/ positivity

noncomputable def decode (c : ℕ) (x : N3) : ℕ × N4 := let f := st_dec c x.1 x.2.1 x.2.2; (f 0, f 1, f 2, f 3, f 4)

noncomputable abbrev five {α} (f : ℕ → ℕ → ℕ → ℕ → ℕ → α) (y : ℕ × N4) := f y.1 y.2.1 y.2.2.1 y.2.2.2.1 y.2.2.2.2

noncomputable def active (c : ℕ) : Finset N3 := {x ∈ box (st_group c 2, 1152921504606846976, 4611686018427387904) | st_act c x.1 x.2.1 x.2.2 ≠ 0}

theorem owner_spec {y} (h : five st_owner y = c + 1) : c < st_groups ∧ y ∈ (active c).image (decode c) := by
  simp only [five, st_owner] at h
  --> h : (if st_enc y.1 y.2.1 y.2.2.1 y.2.2.2.1 y.2.2.2.2 0 = 0 then 0 else st_owns (st_enc y.1 y.2.1 y.2.2.1 y.2.2.2.1 y.2.2.2.2 0 - 1) (st_enc y.1 y.2.1 y.2.2.1 y.2.2.2.1 y.2.2.2.2 1) (st_enc y.1 y.2.1 y.2.2.1 y.2.2.2.1 y.2.2.2.2 2) (st_enc y.1 y.2.1 y.2.2.1 y.2.2.2.1 y.2.2.2.2 3) y.1 y.2.1 y.2.2.1 y.2.2.2.1 y.2.2.2.2) = c + 1
  rw [if_neg (fun c => by simp only [if_pos c] at h; omega), st_owns] at h
  split_ifs at h with o
  --> h : st_enc y.1 y.2.1 y.2.2.1 y.2.2.2.1 y.2.2.2.2 0 - 1 + 1 = c + 1
  rw [Nat.add_right_cancel h] at o
  generalize st_enc _ _ _ _ _ 1 = u, st_enc _ _ _ _ _ 2 = v, st_enc _ _ _ _ _ 3 = w at o
  --> u v w : ℕ
  --> o : c < st_groups ∧ u < st_group c 2 ∧ v < 1152921504606846976 ∧ w < 4611686018427387904 ∧ st_act c u v w ≠ 0 ∧ st_dec c u v w 0 = y.1 ∧ st_dec c u v w 1 = y.2.1 ∧ st_dec c u v w 2 = y.2.2.1 ∧ st_dec c u v w 3 = y.2.2.2.1 ∧ st_dec c u v w 4 = y.2.2.2.2
  obtain ⟨h0, h1, h2, h3, h4, e⟩ := o
  --> h0 : c < st_groups;  h1 : u < st_group c 2;  h2 : v < 1152921504606846976
  --> h3 : w < 4611686018427387904;  h4 : st_act c u v w ≠ 0
  --> e : st_dec c u v w 0 = y.1 ∧ st_dec c u v w 1 = y.2.1 ∧ st_dec c u v w 2 = y.2.2.1 ∧ st_dec c u v w 3 = y.2.2.2.1 ∧ st_dec c u v w 4 = y.2.2.2.2
  exact ⟨h0, mem_image.2 ⟨(u, v, w), by simpa only [active, box, mem_filter, mem_product, mem_range, h1, h2, h3, true_and], by simp only [decode, e]⟩⟩

theorem le_extra {z A B p m a : ℝ} (h1 : A ≤ B * p) (h2 : z ≤ A * m) (h3 : z ≤ A) (B0 : 0 ≤ B) (m0 : 0 ≤ m) (a0 : 0 ≤ a) : z ≤ B * (a * m + max (p - a) 0) := by
  grw [sub_le_iff_le_add'.1 (le_max_left (p - a) 0)] at h1
  --> h1 : A ≤ B * (a + max (p - a) 0)
  rcases le_total m 1 with c | c
  --> c : m ≤ 1
  · grw [h2, h1, mul_assoc, add_mul, mul_le_of_le_one_right (le_max_right ..) c]
  --> c : 1 ≤ m
  grw [h3, h1, ← c, mul_one]

end Hn.Top.Strata


end

section -- 0.U.Top.Tie
namespace Hn.Top
noncomputable section

end
end Hn.Top


end

section -- 0.U.Test.Fair
namespace Hn.Top
open MeasureTheory ProbabilityTheory Chance Finset U Real

noncomputable def Tame {α : Type} (f : Draw → α) : Prop := ∃ (c : Draw → ℕ) (h : ℕ → α), Measurable c ∧ ∀ d, f d = h (c d)

variable {α β : Type} {f : Draw → α}

theorem Tame.const (a : α) : Tame fun _ => a := ⟨0, fun _ => a, measurable_const, fun _ => rfl⟩

theorem Tame.bind (F : α → Draw → β) (hf : Tame f) (hF : ∀ a, Tame (F a)) : Tame fun d => F (f d) d := by
  obtain ⟨c, h, m, e⟩ := hf
  --> c : Draw → ℕ;  h : ℕ → α;  m : Measurable c;  e : ∀ (d : Draw), f d = h (c d)
  choose C H M E using hF
  --> C : α → Draw → ℕ;  H : α → ℕ → β;  M : ∀ (a : α), Measurable (C a)
  --> E : ∀ (a : α) (d : Draw), F a d = H a (C a d)
  exact ⟨fun d => (c d).pair (C (h (c d)) d), fun n => H (h n.unpair.1) n.unpair.2, (measurable_from_prod_countable_right
    (f := fun x : ℕ × Draw => x.1.pair (C (h x.1) x.2)) fun n => (measurable_from_nat (f := n.pair)).comp (M (h n))).comp (m.prodMk measurable_id), by simp [e, E]⟩

theorem Tame.map (hf : Tame f) (F : α → β) : Tame fun d => F (f d) := hf.bind _ fun a => .const (F a)

theorem Tame.comp (hf : Tame f) {φ : Draw → Draw} (hφ : Measurable φ := by fun_prop) : Tame fun d => f (φ d) :=
  let ⟨_, h, m, e⟩ := hf; ⟨_, h, m.comp hφ, fun _ => e _⟩

theorem Tame.randint (j n) : Tame (randint · j n) := ⟨_, id, measurable_randint j n, fun _ => rfl⟩

theorem Tame.sum [AddCommMonoid α] {f : ℕ → Draw → α} (h : ∀ i, Tame (f i)) : ∀ n, Tame fun d => ∑ i ∈ range n, f i d
  | 0 => .const 0
  | n + 1 => by simpa only [sum_range_succ] using (sum h n).bind _ fun a => (h n).map (a + ·)

open Lean in

partial def reader (e : Expr) : Expr := (e.getAppArgs.find? fun a => a.hasLooseBVars && !(a.isBVar || a.isLambda || a.isAppOf ``part)).elim e reader

open Lean Meta in

partial def tame (g : MVarId) : MetaM (List MVarId) := g.withContext do
  let .app T (.lam n D e i) := (← instantiateMVars (← g.getType)).consumeMData | failure
  let lam b := Expr.lam n D b i
  if !e.hasLooseBVars then g.assign (mkApp2 (.const ``Tame.const []) T.appArg! e); return []
  let c := reader e
  let put x := lam (e.replace fun y => if !y.hasLooseBVars then y else if y == c then x else if y.isApp then none else y)
  let next x := do tame (← g.replaceTargetDefEq (T.app (put x)))
  let f := c.getAppFn
  if let .letE _ _ v b _ := f then return ← next ((b.instantiate1 v).beta c.getAppArgs)
  if f.isLambda || f.isMData then return ← next (f.consumeMData.beta c.getAppArgs)
  if f.constName != ``randint && !(← isRecursiveDefinition f.constName) then return ← next ((← getConstInfo f.constName).value!.beta c.getAppArgs)
  let x ← withLocalDeclD n D fun d => inferType (c.instantiate1 d)
  let (F, hF) ← withLocalDeclD `a x fun a => return (← mkLambdaFVars #[a] (put a), ← mkForallFVars #[a] (T.app (put a)))
  let some φ := c.getAppArgs.find? (·.hasLooseBVars) | failure
  let f := lam (mkAppN f (c.getAppArgs.replace φ (.bvar 0)))
  let [hf, hφ, hF] ← [mkApp2 T.appFn! x f, ← mkAppM ``Measurable #[lam φ], hF].mapM mkFreshExprSyntheticOpaqueMVar | failure
  g.assign (mkApp6 (.const ``Tame.bind []) x T.appArg! (lam c) F (mkApp5 (.const ``Tame.comp []) x f hf (lam φ) hφ) hF)
  return hf.mvarId! :: hφ.mvarId! :: (← tame (← hF.mvarId!.intro1).2)

theorem Tame.fix {g : Draw → β} {F : α → Draw → β} (hf : Tame f) (e : ∀ d a, f d = a → g d = F a d) (hF : ∀ a, Tame (F a)) : Tame g :=
  funext (e · _ rfl) ▸ hf.bind F hF


noncomputable def Fair (f : Draw → ℝ) : Prop := ∃ φ : Draw → ENNReal, Measurable φ ∧ (∀ d, .ofReal (exp (f d)) ≤ φ d) ∧ ∫⁻ d, φ d ∂law ≤ 1

theorem Fair.mono {f g : Draw → ℝ} (h : Fair f) (le : ∀ d, g d ≤ f d) : Fair g := h.imp fun _ ⟨m, h, i⟩ => ⟨m, fun d => by grw [le, h], i⟩

theorem Fair.sum (s : Finset ℕ) {f : ℕ → Draw → ℝ} (h : ∀ i ∈ s, Fair (f i)) : Fair fun d => ∑ i ∈ s, f i (part d i) := by
  choose φ m le one using fun i => show Fair (if i ∈ s then f i else 0) by split; /-> h✝ : i ∈ s  ⊢ Fair (f i) -/ exacts [h i ‹_›, ⟨1, measurable_const, by simp⟩]
  --> φ : ℕ → Draw → ENNReal;  m : ∀ (i : ℕ), Measurable (φ i)
  --> le : ∀ (i : ℕ) (d : Draw), ENNReal.ofReal (rexp ((if i ∈ s then f i else 0) d)) ≤ φ i d
  --> one : ∀ (i : ℕ), ∫⁻ (d : Draw), φ i d ∂law ≤ 1
  have M (i) := (m i).comp (measurable_part i)
  --> M : ∀ (i : ℕ), Measurable (φ i ∘ fun x => part x i)
  refine ⟨_, s.measurable_fun_prod fun i _ => M i, fun d => ?_, (lintegral_prod_eq_prod_lintegral_of_indepFun s _ (indep_part.comp φ m) M).trans_le
    (prod_le_one' fun i _ => ((law_part i).lintegral_comp (m i)).trans_le (one i))⟩
  --> d : Draw
  --> ⊢ ENNReal.ofReal (rexp ((fun d => ∑ i ∈ s, f i (part d i)) d)) ≤ ∏ i ∈ s, (φ i ∘ fun x => part x i) d
  rw [exp_sum, ENNReal.ofReal_prod_of_nonneg fun _ _ => exp_nonneg _]
  --> ⊢ ∏ i ∈ s, ENNReal.ofReal (rexp (f i (part d i))) ≤ ∏ i ∈ s, (φ i ∘ fun x => part x i) d
  exact prod_le_prod' fun i hi => by simpa [hi] using le i (part d i)

theorem Fair.trial {x y : Draw → ℝ} {S l p : ℝ} (l0 : 0 ≤ l) (hp : p ≤ harm x) (h : exp S * (1 - p * l) ≤ 1)
    (hy : ∀ d, exp (-y d) ≤ 1 - l * harm fun _ => x d) : Fair fun d => S - y d := by
  choose A hA mem e using fun t : ℕ => exists_hull (x · * 256 ≤ t)
  --> A : ℕ → Set Draw;  hA : ∀ (t : ℕ), MeasurableSet (A t)
  --> mem : ∀ (t : ℕ) (d : Draw), x d * 256 ≤ ↑t → d ∈ A t
  --> e : ∀ (t : ℕ), law.real (A t) = Pr fun x_1 => x x_1 * 256 ≤ ↑t
  let φ (d) := exp S * (1 - l * ((∑ t ∈ range 256, (1 - (A t).indicator 1 d)) / 256))
  have le (d) : exp (S - y d) ≤ φ d := by
    grw [sub_eq_add_neg, exp_add, hy, harm]
    --> ⊢ rexp S * (1 - l * ((∑ t ∈ range 256, (1 - Pr fun x_1 => x d * 256 ≤ ↑t)) / 256)) ≤ φ d
    unfold φ; gcongr with t
    --> t : ℕ;  a✝ : t ∈ range 256  ⊢ (Pr fun x_1 => x d * 256 ≤ ↑t) ≤ (A t).indicator 1 d
    by_cases c : x d * 256 ≤ t <;> simp [Pr, c, mem, Set.indicator_nonneg]
  have M (t) := (measurable_one (α := ℝ)).indicator (hA t)
  --> M : ∀ (t : ℕ), Measurable ((A t).indicator 1)
  have I (t) : Integrable ((A t).indicator (1 : Draw → ℝ)) law := (integrable_const _).indicator (hA t)
  refine ⟨fun d => .ofReal (φ d), by fun_prop, fun d => by grw [le], ?_⟩
  --> ⊢ ∫⁻ (d : Draw), (fun d => ENNReal.ofReal (φ d)) d ∂law ≤ 1
  rw [← ofReal_integral_eq_lintegral_ofReal, ENNReal.ofReal_le_one, integral_const_mul, integral_sub, integral_const_mul, integral_div, integral_finsetSum]
  --> ⊢ rexp S * (∫ (a : Draw), 1 ∂law - l * ((∑ i ∈ range 256, ∫ (a : Draw), 1 - (A i).indicator 1 a ∂law) / 256)) ≤ 1
  · grw [hp, mul_comm _ l] at h
    --> h : rexp S * (1 - l * harm x) ≤ 1
    simpa only [integral_sub (integrable_const _) (I _), integral_indicator_one (hA _), e, integral_const, probReal_univ, one_smul] using! h
  --> ⊢ ∀ i ∈ range 256, Integrable (fun a => 1 - (A i).indicator 1 a) law
  all_goals first | fun_prop | exact .of_forall fun d => (exp_nonneg _).trans (le d)


theorem Fair.step {F : Draw → ℝ} (hF : Fair F) (hf : Tame f) {P : α → Draw → Prop} {Φ : α → ℝ} (hP : ∀ a, Pr (P a) ≤ exp (Φ a)) (x : ℝ) :
    Pr (fun d => Φ (f (part d 0)) - x ≤ F (part d 0) ∧ P (f (part d 0)) (part d 1)) ≤ exp x := by
  obtain ⟨φ, m, le, one⟩ := hF
  --> φ : Draw → ENNReal;  m : Measurable φ;  le : ∀ (d : Draw), ENNReal.ofReal (rexp (F d)) ≤ φ d
  --> one : ∫⁻ (d : Draw), φ d ∂law ≤ 1
  obtain ⟨c, h, mc, e⟩ := hf
  --> c : Draw → ℕ;  h : ℕ → α;  mc : Measurable c;  e : ∀ (d : Draw), f d = h (c d)
  choose A hA mem eA using fun n => exists_hull (P (h n))
  --> A : ℕ → Set Draw;  hA : ∀ (n : ℕ), MeasurableSet (A n)
  --> mem : ∀ (n : ℕ) (d : Draw), P (h n) d → d ∈ A n;  eA : ∀ (n : ℕ), law.real (A n) = Pr (P (h n))
  let W : Set (Draw × Draw) := {z | .ofReal (exp (Φ (h (c z.1)) - x)) ≤ φ z.1 ∧ z.2 ∈ A (c z.1)}
  have hW : MeasurableSet W := by
    convert MeasurableSet.iUnion fun n => ((mc (.singleton n)).inter (m (measurableSet_Ici (a := .ofReal (exp (Φ (h n) - x)))))).prod (hA n)
    --> ⊢ W = ⋃ b, (c ⁻¹' {b} ∩ φ ⁻¹' Set.Ici (ENNReal.ofReal (rexp (Φ (h b) - x)))) ×ˢ A b
    ext; /-> x✝ : Draw × Draw  ⊢ x✝ ∈ W ↔ x✝ ∈ ⋃ b, (c ⁻¹' {b} ∩ φ ⁻¹' Set.Ici (ENNReal.ofReal (rexp (Φ (h b) - x)))) ×ˢ A b -/ simp [W]
  have mp := (measurable_part 0).prodMk (measurable_part 1)
  --> mp : Measurable fun a => (part a 0, part a 1)
  refine (Pr_le (A := (fun d => (part d 0, part d 1)) ⁻¹' W) fun d hd => ?_).trans (ENNReal.toReal_le_of_le_ofReal (exp_nonneg x) ?_)
  --> d : Draw;  hd : Φ (f (part d 0)) - x ≤ F (part d 0) ∧ P (f (part d 0)) (part d 1)
  --> ⊢ d ∈ (fun d => (part d 0, part d 1)) ⁻¹' W
  · rw [e] at hd
    --> hd : Φ (h (c (part d 0))) - x ≤ F (part d 0) ∧ P (h (c (part d 0))) (part d 1)
    exact ⟨by grw [← le, ← hd.1], mem _ _ hd.2⟩
  --> ⊢ law ((fun d => (part d 0, part d 1)) ⁻¹' W) ≤ ENNReal.ofReal (rexp x)
  grw [← Measure.map_apply mp hW, (indepFun_iff_map_prod_eq_prod_map_map (by fun_prop) (by fun_prop)).1 (indep_part.indepFun zero_ne_one), (law_part 0).2, (law_part 1).2,
    Measure.prod_apply hW, ← mul_one (ENNReal.ofReal (exp x)), ← one, ← lintegral_const_mul _ m]
  --> ⊢ ∫⁻ (x : Draw), law (Prod.mk x ⁻¹' W) ∂law ≤ ∫⁻ (a : Draw), ENNReal.ofReal (rexp x) * φ a ∂law
  refine lintegral_mono fun d => ?_
  --> d : Draw  ⊢ law (Prod.mk d ⁻¹' W) ≤ ENNReal.ofReal (rexp x) * φ d
  by_cases o : .ofReal (exp (Φ (h (c d)) - x)) ≤ φ d <;> simp [W, o]
  --> o : ENNReal.ofReal (rexp (Φ (h (c d)) - x)) ≤ φ d  ⊢ law (A (c d)) ≤ ENNReal.ofReal (rexp x) * φ d
  grw [← o, ← ofReal_measureReal, eA, hP, ← ENNReal.ofReal_mul (exp_nonneg x), ← exp_add, add_sub_cancel]

theorem exists_levels {x : ℕ → ℝ} {ok : ℕ → ℕ → Prop} {h : ℝ} {G i : ℕ} (H : ∀ g < G, ok g 0 ∧ ∀ j < i, ok g (j + 1) ∨ x g ≤ j * h)
    (big : i = 0 ∨ max 0 (i * h) < ∑ g ∈ range G, x g) (h0 : 0 ≤ h) : ∃ j : ℕ → ℕ, (∀ g < G, j g ≤ i ∧ ok g (j g)) ∧ ∑ g ∈ range G, j g = i := by
  induction G generalizing i with
  --> H : ∀ g < 0, ok g 0 ∧ ∀ j < i, ok g (j + 1) ∨ x g ≤ ↑j * h
  --> big : i = 0 ∨ max 0 (↑i * h) < ∑ g ∈ range 0, x g
  --> ⊢ ∃ j, (∀ g < 0, j g ≤ i ∧ ok g (j g)) ∧ ∑ g ∈ range 0, j g = i
  | zero => exact ⟨0, by simpa [eq_comm] using big⟩
  | succ G ih =>
    --> ih : ∀ {i : ℕ}, (∀ g < G, ok g 0 ∧ ∀ j < i, ok g (j + 1) ∨ x g ≤ ↑j * h) → i = 0 ∨ max 0 (↑i * h) < ∑ g ∈ range G, x g → ∃ j, (∀ g < G, j g ≤ i ∧ ok g (j g)) ∧ ∑ g ∈ range G, j g = i
    --> H : ∀ g < G + 1, ok g 0 ∧ ∀ j < i, ok g (j + 1) ∨ x g ≤ ↑j * h
    --> big : i = 0 ∨ max 0 (↑i * h) < ∑ g ∈ range (G + 1), x g
    --> ⊢ ∃ j, (∀ g < G + 1, j g ≤ i ∧ ok g (j g)) ∧ ∑ g ∈ range (G + 1), j g = i
    have (n) (hn : n ≤ i) : ∃ k ≤ n, ok G k ∧ (k = n ∨ x G ≤ k * h) := by
      have := H G (by omega)
      --> this : ok G 0 ∧ ∀ j < i, ok G (j + 1) ∨ x G ≤ ↑j * h
      clear ih big H
      induction n with
      --> hn : 0 ≤ i  ⊢ ∃ k ≤ 0, ok G k ∧ (k = 0 ∨ x G ≤ ↑k * h)
      | zero => simp [this]
      | succ n ih =>
        --> ih : n ≤ i → ∃ k ≤ n, ok G k ∧ (k = n ∨ x G ≤ ↑k * h);  hn : n + 1 ≤ i
        --> ⊢ ∃ k ≤ n + 1, ok G k ∧ (k = n + 1 ∨ x G ≤ ↑k * h)
        obtain ⟨k, _⟩ := ih (by omega)
        --> k : ℕ;  h✝ : k ≤ n ∧ ok G k ∧ (k = n ∨ x G ≤ ↑k * h)
        exact (this.2 n hn).elim (⟨_, le_rfl, ·, .inl rfl⟩) fun _ => ⟨k, by grind⟩
    obtain ⟨k, hk, o, c⟩ := this i le_rfl
    --> k : ℕ;  hk : k ≤ i;  o : ok G k;  c : k = i ∨ x G ≤ ↑k * h
    obtain ⟨i, rfl⟩ := Nat.exists_eq_add_of_le' hk
    --> H : ∀ g < G + 1, ok g 0 ∧ ∀ j < i + k, ok g (j + 1) ∨ x g ≤ ↑j * h
    --> big : i + k = 0 ∨ max 0 (↑(i + k) * h) < ∑ g ∈ range (G + 1), x g
    --> this : ∀ n ≤ i + k, ∃ k ≤ n, ok G k ∧ (k = n ∨ x G ≤ ↑k * h);  hk : k ≤ i + k
    --> c : k = i + k ∨ x G ≤ ↑k * h
    --> ⊢ ∃ j, (∀ g < G + 1, j g ≤ i + k ∧ ok g (j g)) ∧ ∑ g ∈ range (G + 1), j g = i + k
    obtain ⟨j, hj, e⟩ := @ih i (fun g hg => (H g (by omega)).imp_right fun h j hj => h j (by omega)) <| or_iff_not_imp_left.2 fun _ => by
      --> x✝ : ¬i = 0  ⊢ max 0 (↑i * h) < ∑ g ∈ range G, x g
      have := (max_lt_iff.1 (big.resolve_left (by omega))).2
      --> this : ↑(i + k) * h < ∑ g ∈ range (G + 1), x g
      rw [max_eq_right (by positivity)]
      --> ⊢ ↑i * h < ∑ g ∈ range G, x g
      push_cast [sum_range_succ] at this
      --> this : (↑i + ↑k) * h < ∑ g ∈ range G, x g + x G
      linarith [c.resolve_left (by omega)]
    --> j : ℕ → ℕ;  hj : ∀ g < G, j g ≤ i ∧ ok g (j g);  e : ∑ g ∈ range G, j g = i
    refine ⟨fun g => if g < G then j g else k, by clear * - hj o; grind, ?_⟩
    --> ⊢ ∑ g ∈ range (G + 1), (fun g => if g < G then j g else k) g = i + k
    rw [sum_range_succ, sum_ite_of_true fun _ => mem_range.1, e, if_neg G.lt_irrefl]

end Hn.Top


end

section -- 0.U.Test.Main
namespace Hn.Top.Test
open Chance Finset U Real Numerics
noncomputable section

noncomputable def Fields : Prop := ∀ g < mc_groups, mc_first (mc_rank g) 1 = g ∧ mc_field 0 g = 0 ∧ mc_field 0 (g + mc_groups) = 0 ∧ mc_rate g 0 = 0

noncomputable def Bet (g s j : ℕ) : Prop := mc_cost g (mc_rate g j) ≤ j * mc_pitch ∧ exp (-(mc_fine g s j / 1099511627776)) ≤ 1 - mc_toll g s j / 4294967296 ∧
  exp (mc_gain g s j / 1099511627776) * (1 - mc_rate g j * (mc_toll g s j / 4294967296)) ≤ 1

noncomputable def paid (g s j k u : ℕ) : ℝ := (k * mc_fine g s j + u * mc_toll g s j) / 1099511627776

noncomputable def earned (g s j n k u : ℕ) : ℝ := n * (mc_gain g s j / 1099511627776) - paid g s j k u

noncomputable def flank (j : ℕ → ℕ) (g : ℕ) : ℕ := if ∑ h ∈ range g, j h < 1836 then 0 else 1

noncomputable def wealth (j : ℕ → ℕ) (ns ks : ℝ) : ℝ := ∑ g ∈ range mc_groups, earned g (flank j g) (j g) (mc_field ns g) (mc_field ks g) (mc_field ks (g + mc_groups))

variable {j : ℕ → ℕ} {g : ℕ}

theorem flank_lt : flank j g < 2 := by unfold flank; /-> ⊢ (if ∑ h ∈ range g, j h < 1836 then 0 else 1) < 2 -/ split <;> omega

theorem rich {ns ks} (hj : ∀ g < mc_groups, j g ≤ 3060 ∧ mc_rate g (j g) ≤ 1) (e : ∑ g ∈ range mc_groups, j g = 3060) (h : mc_judge ns ks = 0) :
    mc_need / 1099511627776 ≤ wealth j ns ks := by
  replace h : mc_weigh 1 ns ns ks = 0 := by rw [mc_judge] at h; /-> h : (if mc_weigh 12 ns ns ks = 0 then mc_weigh 1 ns ns ks else mc_weigh 12 ns ns ks) = 0 -/ split at h <;> omega
  delta mc_weigh at h
  extract_lets -underBinder m side count wins fines luck rows best path back need offer at h
  --> m side : ℕ;  count : ℕ → ℕ → ℕ;  wins fines luck : ℕ → ℕ → ℕ → ℕ;  rows : ℕ;  best : ℕ → ℕ → ℕ
  --> path : ℕ → ℕ → ℕ → ℕ;  back : ℕ → ℕ → ℕ;  need : ℕ;  offer : ℕ → ℕ
  --> h : (if need ≤ best mc_groups (m - 1) ∧ best 0 0 = 0 ∧ (∀ i < m, ∀ g < mc_groups, ∀ j < m - i, best (g + 1) (i + j) ≤ path g i j) ∧ ∀ j < m, ∀ g < mc_groups, ∀ s < 2, 0 < luck g s j then 0 else mc_weigh.advice offer mc_groups % 68719476736 + 32) = 0
  split_ifs at h with c
  --> c : need ≤ best mc_groups (m - 1) ∧ best 0 0 = 0 ∧ (∀ i < m, ∀ g < mc_groups, ∀ j < m - i, best (g + 1) (i + j) ≤ path g i j) ∧ ∀ j < m, ∀ g < mc_groups, ∀ s < 2, 0 < luck g s j
  --> h : 0 = 0
  obtain ⟨top, zero, step, pos⟩ := c
  --> top : need ≤ best mc_groups (m - 1);  zero : best 0 0 = 0
  --> step : ∀ i < m, ∀ g < mc_groups, ∀ j < m - i, best (g + 1) (i + j) ≤ path g i j
  --> pos : ∀ j < m, ∀ g < mc_groups, ∀ s < 2, 0 < luck g s j
  have key (G) (hG : G ≤ mc_groups) : best G (∑ g ∈ range G, j g) ≤ ∑ g ∈ range G, luck g (flank j g) (j g) := by
    induction G with
    --> hG : 0 ≤ mc_groups  ⊢ best 0 (∑ g ∈ range 0, j g) ≤ ∑ g ∈ range 0, luck g (flank j g) (j g)
    | zero => simp [zero]
    | succ G ih =>
      --> ih : G ≤ mc_groups → best G (∑ g ∈ range G, j g) ≤ ∑ g ∈ range G, luck g (flank j g) (j g)
      --> hG : G + 1 ≤ mc_groups
      --> ⊢ best (G + 1) (∑ g ∈ range (G + 1), j g) ≤ ∑ g ∈ range (G + 1), luck g (flank j g) (j g)
      have : _ < m := Nat.lt_succ_of_le ((sum_le_sum_of_subset (f := j) (range_mono hG)).trans_eq e)
      --> this : ∑ x ∈ range (G + 1), j x < m
      simp only [sum_range_succ] at this ⊢
      --> this : ∑ x ∈ range G, j x + j G < m
      --> ⊢ best (G + 1) (∑ g ∈ range G, j g + j G) ≤ ∑ g ∈ range G, luck g (flank j g) (j g) + luck G (flank j G) (j G)
      grw [← ih (Nat.le_of_succ_le hG)]
      --> ⊢ best (G + 1) (∑ g ∈ range G, j g + j G) ≤ best G (∑ g ∈ range G, j g) + luck G (flank j G) (j G)
      exact step _ (Nat.lt_of_add_right_lt this) G hG _ (Nat.lt_sub_iff_add_lt'.2 this)
  specialize key _ le_rfl
  --> key : best mc_groups (∑ g ∈ range mc_groups, j g) ≤ ∑ g ∈ range mc_groups, luck g (flank j g) (j g)
  rw [e.trans (show 3060 = m - 1 from rfl)] at key
  --> key : best mc_groups (m - 1) ≤ ∑ g ∈ range mc_groups, luck g (flank j g) (j g)
  replace top := Nat.mono_cast (α := ℝ) (top.trans key)
  --> top : ↑need ≤ ↑(∑ g ∈ range mc_groups, luck g (flank j g) (j g))
  have : wealth j ns ks * 1099511627776 = ∑ g ∈ range mc_groups, (luck g (flank j g) (j g) - 72057594037927936 : ℝ) :=
    (sum_mul ..).trans <| sum_congr rfl fun g hg => by
      --> g : ℕ;  hg : g ∈ range mc_groups
      --> ⊢ earned g (flank j g) (j g) (mc_field ns g) (mc_field ks g) (mc_field ks (g + mc_groups)) * 1099511627776 = ↑(luck g (flank j g) (j g)) - 72057594037927936
      rw [mem_range] at hg
      --> hg : g < mc_groups
      rw [Nat.cast_sub (Nat.lt_of_sub_pos (pos _ (Nat.lt_succ_of_le (hj g hg).1) g hg _ flank_lt)).le]
      --> ⊢ … = ↑(wins g (flank j g) (j g * 1)) - ↑(fines g (flank j g) (j g * 1)) - 72057594037927936
      simp [wins, fines, count, earned, paid, hj g hg]; ring
  simp only [need, sum_sub_distrib, sum_const, card_range, nsmul_eq_mul] at top this
  --> top : ↑(mc_need + mc_groups * 72057594037927936) ≤ ↑(∑ g ∈ range mc_groups, luck g (flank j g) (j g))
  --> this : wealth j ns ks * 1099511627776 = ∑ x ∈ range mc_groups, ↑(luck x (flank j x) (j x)) - ↑mc_groups * 72057594037927936
  push_cast at top
  --> top : ↑mc_need + ↑mc_groups * 72057594037927936 ≤ ∑ x ∈ range mc_groups, ↑(luck x (flank j x) (j x))
  linarith only [top, this]

noncomputable def burden (r : ℝ) (k : ℕ) : ℝ := if r < 0 then -r else k

theorem harm_le_one {x} : harm x ≤ 1 := (harm_mono (y := fun _ => 1) (by simp)).trans (by simp [harm_const])

theorem Bet.heavy {s j r k} (B : Bet g s j) (one : r < 0 → k ≠ 0) : exp (-paid g s j k 0) ≤ 1 - mc_toll g s j / 4294967296 * harm fun _ => burden r k := by
  obtain rfl | c := k.eq_zero_or_pos
  --> one : r < 0 → 0 ≠ 0
  --> ⊢ rexp (-paid g s j 0 0) ≤ 1 - ↑(mc_toll g s j) / 4294967296 * harm fun x => burden r 0
  · simp [paid, burden, mt one, harm_const]
  --> c : k > 0
  grw [harm_le_one, mul_one, ← B.2.1, paid, ← Nat.succ_le_of_lt c]; /-> ⊢ rexp (-((↑(Nat.succ 0) * ↑(mc_fine g s j) + ↑0 * ↑(mc_toll g s j)) / 1099511627776)) ≤ rexp (-(↑(mc_fine g s j) / 1099511627776)) -/ simp

theorem Bet.light {s j r k} (B : Bet g s j) (one : r < 0 → k ≠ 0) : ∃ h c u, h + c ≤ k ∧ u ≤ 2048 * c ∧ mc_refund r + u = 65536 * c ∧
    exp (-paid g s j h u) ≤ 1 - mc_toll g s j / 4294967296 * harm fun _ => burden r k := by
  delta mc_refund
  --> ⊢ ∃ h c u, h + c ≤ k ∧ u ≤ 2048 * c ∧ (have m := mc_bits (1 - 256 * r) 128; have u := mc_bits (1 - 256 * log (1 - ↑m / 256)) 1024; if r < 0 ∧ -r * 256 ≤ ↑m ∧ rexp (-(↑u / 256)) ≤ 1 - ↑m / 256 ∧ u < 2048 then 65536 - u else 0) + u = 65536 * c ∧ …
  extract_lets m u
  --> m u : ℕ
  --> ⊢ ∃ h c u_1, h + c ≤ k ∧ u_1 ≤ 2048 * c ∧ (if … then 65536 - u else 0) + u_1 = 65536 * c ∧ rexp (-paid g s j h u_1) ≤ …
  clear_value u m
  split_ifs with c; swap; /-> c : ¬(r < 0 ∧ -r * 256 ≤ ↑m ∧ rexp (-(↑u / 256)) ≤ 1 - ↑m / 256 ∧ u < 2048)  ⊢ ∃ h c u, h + c ≤ k ∧ u ≤ 2048 * c ∧ 0 + u = 65536 * c ∧ rexp (-paid g s j h u) ≤ … -/ exact ⟨k, 0, 0, le_rfl, le_rfl, rfl, B.heavy one⟩
  --> c : r < 0 ∧ -r * 256 ≤ ↑m ∧ rexp (-(↑u / 256)) ≤ 1 - ↑m / 256 ∧ u < 2048
  --> ⊢ ∃ h c u_1, h + c ≤ k ∧ u_1 ≤ 2048 * c ∧ 65536 - u + u_1 = 65536 * c ∧ …
  have := one c.1
  --> this : k ≠ 0
  refine ⟨0, 1, u, by omega, by omega, by omega, ?_⟩
  --> ⊢ rexp (-paid g s j 0 u) ≤ 1 - ↑(mc_toll g s j) / 4294967296 * harm fun x => burden r k
  have := convexOn_exp.2 (x := -(u / 256)) (y := 0) trivial trivial (by positivity) ((exp_nonneg _).trans B.2.1) (add_sub_cancel ..)
  --> this : rexp ((↑(mc_toll g s j) / 4294967296) • -(↑u / 256) + (1 - ↑(mc_toll g s j) / 4294967296) • 0) ≤ (↑(mc_toll g s j) / 4294967296) • rexp (-(↑u / 256)) + (1 - ↑(mc_toll g s j) / 4294967296) • rexp 0
  simp only [smul_eq_mul, exp_zero] at this
  --> this : rexp (↑(mc_toll g s j) / 4294967296 * -(↑u / 256) + (1 - ↑(mc_toll g s j) / 4294967296) * 0) ≤ ↑(mc_toll g s j) / 4294967296 * rexp (-(↑u / 256)) + (1 - ↑(mc_toll g s j) / 4294967296) * 1
  grw [c.2.2.1] at this
  --> this : … ≤ ↑(mc_toll g s j) / 4294967296 * (1 - ↑m / 256) + …
  grw [burden, if_pos c.1, harm_const, min_le_right, Nat.ceil_le.2 c.2.1, paid]
  --> ⊢ rexp (-((↑0 * ↑(mc_fine g s j) + ↑u * ↑(mc_toll g s j)) / 1099511627776)) ≤ 1 - ↑(mc_toll g s j) / 4294967296 * (↑m / 256)
  convert this using 1 <;> ring_nf

theorem ville (B : Fields) {N : ℝ} (job : ∀ g n, Tame (mc_job · g n))
    (fair : ∀ g ∈ range mc_groups, ∀ n, Fair fun d => earned g (flank j g) (j g) n (mc_job d g n / 65536) (mc_job d g n % 65536))
    (rich : ∀ ns ks, mc_judge ns ks = 0 → N ≤ wealth j ns ks) (t ns ks goal) : Pr (mc_stage t · ns ks goal = 0) ≤ exp (wealth j ns ks - N) := by
  induction t generalizing ns ks goal with
  --> ⊢ (Pr fun x => mc_stage 0 x ns ks goal = 0) ≤ rexp (wealth j ns ks - N)
  | zero => exact (Pr_eq_zero fun d => by rw [mc_stage.eq_def]; exact (if_neg (·.1.false)).trans_ne one_ne_zero).trans_le (exp_nonneg _)
  | succ t ih => ?_
  --> ih : ∀ (ns ks goal : ℝ), (Pr fun x => mc_stage t x ns ks goal = 0) ≤ rexp (wealth j ns ks - N)
  --> ⊢ (Pr fun x => mc_stage (t + 1) x ns ks goal = 0) ≤ rexp (wealth j ns ks - N)
  let size g x := mc_lot (goal - ns) g x
  have F := Fair.sum _ fun g hg => .sum (range mc_jobs) fun x _ => fair g hg (size g x)
  --> F : Fair fun d => ∑ i ∈ range mc_groups, ∑ i_1 ∈ range mc_jobs, earned i (flank j i) (j i) (size i i_1) (mc_job (part (part d i) i_1) i (size i i_1) / 65536) (mc_job (part (part d i) i_1) i (size i i_1) % 65536)
  have T (f : ℕ → ℕ) (g h) := (Tame.sum (fun x => let g := mc_first (mc_rank g) 1; ((job g (size g x)).map f).comp (φ := fun d => part (part d g) x)) mc_jobs).map
    fun k => (mc_field ks h + k : ℕ) * mc_place h
  --> T : ∀ (f : ℕ → ℕ) (g h : ℕ), Tame fun d => ↑(mc_field ks h + ∑ i ∈ range mc_jobs, f (mc_job (part (part d (mc_first (mc_rank g) 1)) i) (mc_first (mc_rank g) 1) (size (mc_first (mc_rank g) 1) i))) * mc_place h
  replace T := Tame.sum (fun g => (T (· / 65536) g g).bind _ fun a => (T (· % 65536) g (g + mc_groups)).map (a + ·)) mc_groups
  --> T : Tame fun d => ∑ i ∈ range mc_groups, (↑(mc_field ks i + ∑ i_1 ∈ range mc_jobs, mc_job (part (part d (mc_first (mc_rank i) 1)) i_1) (mc_first (mc_rank i) 1) (size (mc_first (mc_rank i) 1) i_1) / 65536) * mc_place i + ↑(mc_field ks (i + mc_groups) + ∑ i_1 ∈ range mc_jobs, mc_job (part (part d (mc_first (mc_rank i) 1)) i_1) (mc_first (mc_rank i) 1) (size (mc_first (mc_rank i) 1) i_1) % 65536) * mc_place (i + mc_groups))
  refine (Pr_mono fun d h => ?_).trans (F.step T (Φ := (wealth j goal · - N))
    (P := fun k d => let a := mc_judge goal k; (if a = 0 then 0 else mc_stage t d goal k (mc_plan 100 goal goal k a)) = 0) (fun k => ?_) _)
  --> d : Draw;  h : mc_stage (t + 1) d ns ks goal = 0  ⊢ (long)
  · rw [mc_stage.eq_def] at h
    obtain ⟨⟨-, c⟩, h⟩ := (ite_eq_iff.1 h).resolve_right (one_ne_zero ·.2)
    refine ⟨le_of_eq ?_, h⟩
    rw [sub_sub_sub_cancel_right, wealth, wealth, ← sum_sub_distrib]
    refine sum_congr rfl fun g hg => ?_
    --> g : ℕ;  hg : g ∈ range mc_groups  ⊢ (long)
    rw [mem_range] at hg
    --> hg : g < mc_groups  ⊢ (long)
    rw [(c g hg).1, (c g hg).2.1, (c g hg).2.2]
    simp [-Nat.cast_ite, (B g hg).1, earned, paid, sum_add_distrib, ← sum_mul, ← sum_div, size]; ring
  --> k : ℝ
  --> ⊢ (Pr fun d => let a := mc_judge goal k; (if a = 0 then 0 else mc_stage t d goal k (mc_plan 100 goal goal k a)) = 0) ≤ rexp (wealth j goal k - N)
  by_cases c : mc_judge goal k = 0
  --> c : mc_judge goal k = 0
  · exact Pr_le_one.trans (one_le_exp (sub_nonneg.2 (rich _ _ c)))
  --> c : ¬mc_judge goal k = 0
  simpa only [if_neg c] using ih _ _ _

end
end Hn.Top.Test


end

section -- 0.U.Test.Steady
namespace Hn.Top
open Chance U Walk

theorem Tame.fork {p} [h : Decidable p] {x y : Draw → ℕ} (hx : p → Tame x) (hy : Tame y) : Tame fun d => if _ : p then x d else y d := by
  cases h; /-> h✝ : ¬p -/ exacts [hy, hx ‹_›]

end Hn.Top


end

section -- 0.U.Walk.Main
namespace Hn.U.Walk
noncomputable section
namespace World

end World

end
end Hn.U.Walk


end

section -- 0.U.Top.Link
namespace Hn.Top
open MeasureTheory Finset U Numerics Chance

theorem mc_orbit_eq (m t a a' b b') : mc_orbit m t a a' b b' =
    if b = 0 then 1 else if m = 0 then mc_inside t a b else mc_orbit (m - 1) t b b' (mc_hi a a' b b') (mc_lo a' b b') := by
  rw [mc_orbit, mc_loop, mc_orbit]
  simp only [add_zero, gcc_dec, gcc_lap]
  split_ifs <;> first | omega | congr 1 <;> omega

end Hn.Top


end

section -- 0.U.Top.Main

end

section -- 1.U.Walk.Poly
namespace Hn.U.Walk


scoped macro_rules | `($x ^ $n:num) => `($x ^ ($n : ℕ))

namespace Fix
noncomputable section

open Lean in

elab "kernel_rfl" : tactic => Elab.Tactic.liftMetaFinishingTactic fun g => do
  g.assign (← Meta.mkEqRefl (← instantiateMVars (← g.getType)).cleanupAnnotations.appArg!)

open Lean in

elab "postfix% " s:str : term =>
  pure <| List.head! <| (s.getString.splitOn " ").foldl (init := []) fun stack t =>
    match t.splitOn ":" with
    | [f, n] => mkAppN (.const (`Hn.U.Walk.Fix ++ f.toName) []) (stack.take n.toNat!).reverse.toArray :: stack.drop n.toNat!
    | _ => mkRawNatLit t.toNat! :: stack

variable {β : Type}

inductive T (β : Type) | leaf (a : β) | node (k : ℕ) (l r : T β)

noncomputable def T.get (t : T β) (i : ℕ) : β := T.rec (fun a => a) (fun k _ _ l r => sel (k.ble i) r l) t

noncomputable abbrev block (z : β) (step : (ℕ → β) → ℕ → β) (d : ℕ) : ℕ → (ℕ → β) → ℕ → β :=
  Nat.rec (fun _ v i => step (below z v i) i)
    (fun d f b v i => sel ((b + 2 ^ d).ble i) (f (b + 2 ^ d) (fun j => sel (b.ble j) (f b v j) (v j)) i) (f b v i)) d


noncomputable def fix (z : β) (step : (ℕ → β) → ℕ → β) : ℕ → β := have _ := Real.pi; block z step 12 0 (Function.const ℕ z)

structure D where (p n d : ℕ)

namespace D

noncomputable def nat (n : ℕ) : D := ⟨n, 0, 0⟩

noncomputable def neg (a : D) : D := rec (fun p n d => ⟨n, p, d⟩) a

noncomputable def add (a b : D) : D := rec (fun p n d => rec (fun q m e =>
  ⟨(p.shiftLeft (e.sub d)).add (q.shiftLeft (d.sub e)), (n.shiftLeft (e.sub d)).add (m.shiftLeft (d.sub e)), d.add (e.sub d)⟩) b) a

noncomputable def mul (a b : D) : D := rec (fun p n d => rec (fun q m e => ⟨(p.mul q).add (n.mul m), (p.mul m).add (n.mul q), d.add e⟩) b) a

noncomputable def pos (k : ℕ) (a : D) : D := rec (fun p n d => ⟨k.mul (p.sub n), 0, d⟩) a

noncomputable def abs (a : D) : D := (a.pos 1).add (a.neg.pos 1)

noncomputable def le (a b : D) : Bool := rec (fun p n _ => p.ble n) (a.add b.neg)

variable (a b : D)

end D


inductive P | c (d : D) | x (a : ℕ) (q r : P)

namespace P

@[simp] noncomputable def zero : P := c (.nat 0)

@[simp] noncomputable def atom (a : ℕ) : P := x a (c (.nat 1)) zero

noncomputable def neg (p : P) : P := rec (fun d => c d.neg) (fun a _ _ q r => x a q r) p

noncomputable def scale (k : D) (p : P) : P := rec (fun d => c (k.mul d)) (fun a _ _ q r => x a q r) p

noncomputable def merge (a : ℕ) (q : P) (f g : P → P) (p : P) : P :=
  rec (fun d => x a q (g (c d))) (fun b s t _ u => sel (b.ble a) (sel (a.ble b) (x a (f s) (g t)) (x a q (g (x b s t)))) (x b s u)) p

noncomputable def add (p : P) : P → P := rec (fun d p => rec (fun e => c (d.add e)) (fun a q _ _ r => x a q r) p) (fun a q _ => merge a q) p

noncomputable def times (a : ℕ) (p : P) : P := rec (fun d => x a (c d) zero) (fun b s t q r => sel (b.ble a) (x a (x b s t) zero) (x b q r)) p

noncomputable def mul (p s : P) : P := rec (fun d => s.scale d) (fun a _ _ q r => (q.times a).add r) p

noncomputable def up (bound : ℕ → ℕ) (p : P) : D := rec (fun d => d) (fun a _ _ q r => (q.pos (bound a)).add r) p

end P

end
end Fix
end Hn.U.Walk


end

section -- 1.U.Walk.Fix
namespace Hn.U.Walk.Fix
noncomputable section


class Ops where
  (min max add sub pin : ℕ → ℕ → ℕ)
  eq a b : min a b = a ⊓ b ∧ max a b = a ⊔ b ∧ add a b = (a + b) ⊓ 18446744073709551615 ∧ sub a b = a - b ∧ pin a b = b

inductive E | C (n : ℕ) | F (j s n : ℕ) | A (a b : E) | B (a b : E) | S (a b : E) | M (a b : E) | K (a : E) (k : ℕ) | Q (a : E) (k : ℕ)

variable [Ops ]

structure V where (ok : Bool) (lo hi : ℕ) (p : P)

noncomputable def V.bad : V := ⟨false, 0, 0, .zero⟩

noncomputable def V.div (a : V) (j s : ℕ) : V := sel (s.beq 0) a ⟨a.ok, a.lo / 2 ^ s, a.hi / 2 ^ s, (a.p.add (P.atom (j + 4096 * s)).neg).scale ⟨1, 0, s⟩⟩

noncomputable def V.mod (a : V) (j k : ℕ) : V := ⟨a.ok, 0, min a.hi (2 ^ k - 1), .atom (j + 4096 * k)⟩

noncomputable def E.abs (v : ℕ → V) (e : E) : V := E.rec
  (fun n => ⟨true, n, n, .c (.nat n)⟩)
  (fun j s n => (sel (n.beq 0) (v j) ((v j).mod j (s + n))).div j s)
  (fun _ _ a b => ⟨a.ok && b.ok, a.lo.add b.lo, a.hi.add b.hi, a.p.add b.p⟩)
  (fun _ _ a b => ⟨a.ok && b.ok && (a.hi.add b.hi).ble 18446744073709551615, a.lo.add b.lo, a.hi.add b.hi, a.p.add b.p⟩)
  (fun _ _ a b => ⟨a.ok && b.ok && b.hi.ble a.lo, a.lo.sub b.hi, a.hi.sub b.lo, a.p.add b.p.neg⟩)
  (fun _ _ a b => ⟨a.ok && b.ok, a.lo.mul b.lo, a.hi.mul b.hi, a.p.mul b.p⟩)
  (fun _ k a => ⟨a.ok && a.hi.blt (2 ^ k), a.lo, a.hi, a.p⟩) (fun _ _ a => a) e

variable {α : ℕ → ℕ}

structure Name where (kind a b c : ℕ)
  deriving DecidableEq


inductive G | c (d : D) | word (e : E) | inp (n : Name) | real (n : Name) | got (n : Name) | miss (u n : Name) | add (a b : G) | mul (a b : G)

structure Env where (v : ℕ → ℕ) (x : Name → ℕ) (got real : Name → ℝ)

namespace G

noncomputable instance : Add G := ⟨add⟩

noncomputable instance : Mul G := ⟨mul⟩

noncomputable instance : Sub G := ⟨fun a b => a + c ⟨0, 1, 0⟩ * b⟩

@[simp] noncomputable def nat (n : ℕ) : G := c (.nat n)

noncomputable def sum (n : ℕ) (f : ℕ → G) : G := Nat.rec (nat 0) (fun k s => s + f k) n

variable (ρ : Env) (a b : G)

end G

structure R where (ok : Bool) (p : P) (err mid rad : D)

namespace R

noncomputable def word (a : V) : R := ⟨a.ok, a.p, .nat 0, ⟨a.hi, 0, 1⟩, ⟨a.hi, 0, 1⟩⟩

noncomputable def bad : R := word .bad

noncomputable def mag (a : R) : D := a.mid.abs.add a.rad

noncomputable def up (bound : ℕ → ℕ) (a : R) : D := (a.p.up bound).add a.err

noncomputable def down (bound : ℕ → ℕ) (a : R) : D := (a.p.neg.up bound).add a.err

noncomputable def cross (m e n f : D) : D := (m.mul f).add (e.mul (n.add f))

variable {a : R} {x : ℝ} {bound : ℕ → ℕ}

end R

noncomputable def G.abs (v : ℕ → V) (inp : Name → V) (num : Name → R) (unit : Name → Bool) (g : G) : R := G.rec
  (fun d => ⟨true, .c d, .nat 0, d, .nat 0⟩) (fun e => .word (e.abs v)) (fun n => .word (inp n)) num
  (fun n => { num n with err := .nat 0, rad := (num n).rad.add (num n).err })
  (fun u n => ⟨unit u && (num n).ok, .zero, (num n).err, .nat 0, (num n).err⟩)
  (fun _ _ a b => ⟨a.ok && b.ok, a.p.add b.p, a.err.add b.err, a.mid.add b.mid, a.rad.add b.rad⟩)
  (fun _ _ a b => ⟨a.ok && b.ok, a.p.mul b.p, R.cross a.mag a.err b.mag b.err, a.mid.mul b.mid, R.cross a.mid.abs a.rad b.mid.abs b.rad⟩) g

structure Num where (e : E) (n wrap : ℕ) (low : E) (t lo : ℕ) (name : Name) (hi : ℕ) (ulp off err mag : D)

inductive I | val (e : E) | inp (name : Name) | num (s : Num)

structure Theory where (width : Name → ℕ) (defn : Name → G) (unit : Name → Bool)

structure Prog where (size : ℕ) (code : T I) (names : T Loc) (outs : T E)

namespace Prog

variable (p : Prog) (th : Theory) (x : Name → ℕ)

noncomputable def abs : ℕ → V := fix .bad fun v i => I.rec (E.abs v) (fun n => ⟨true, 0, 2 ^ th.width n - 1, .atom i⟩)
  (fun s => ⟨true, s.lo, s.hi / 2 ^ s.t, ((P.atom i).add (s.low.abs v).p.neg).scale ⟨1, 0, s.t⟩⟩) (p.code.get i)

noncomputable def bound (a : ℕ) : ℕ :=
  sel (Nat.ble 4096 a) (2 ^ (a / 4096)) (I.rec (fun _ => 0) (fun n => 2 ^ th.width n - 1) Num.hi (p.code.get a))

noncomputable def loc (n : Name) : ℕ := p.names.get (n.kind + 32 * (n.a + 32 * (n.b + 32 * n.c)))

noncomputable def input (v : ℕ → V) (n : Name) : V := sel ((th.width n).beq 0) ⟨true, 0, 0, .zero⟩
  (I.rec (fun _ => .bad) (fun m => if m = n then v (p.loc n) else .bad) (fun _ => .bad) (p.code.get (p.loc n)))

noncomputable def number (n : Name) (j : ℕ) : R :=
  I.rec (fun _ => .bad) (fun _ => .bad) (fun s => ⟨s.name = n, .x j (.c s.ulp) (.c s.off), s.err, .nat 0, s.mag⟩) (p.code.get j)

noncomputable def ghost (i : ℕ) : G → R :=
  G.abs (below .bad (p.abs th) i) (p.input th (below .bad (p.abs th) i)) (fun n => below .bad (p.number n) i (p.loc n)) th.unit

noncomputable def checkNum (i : ℕ) (s : Num) : Bool :=
  let low := s.low.abs (below .bad (p.abs th) i)
  let e := s.e.abs (below .bad (p.abs th) i)
  let r := p.ghost th i (th.defn s.name)
  let δ := p.ghost th i (.c s.ulp * (.word s.low + .nat (2 ^ s.t) * (.word s.e - .nat (s.wrap * 2 ^ s.n))) - th.defn s.name)
  let up := δ.up (p.bound th)
  let down := δ.down (p.bound th)
  low.ok && e.ok && r.ok && δ.ok && (sel (th.unit s.name) (.nat 1) r.mag).le s.mag
    && (up.add s.off).le s.err && down.le (s.err.add s.off)
    && sel (s.n.beq 0) (s.wrap.beq 0 && s.lo.ble e.lo && (low.hi + 2 ^ s.t * e.hi).ble s.hi)
      (s.lo.beq 0 && low.hi.blt (2 ^ s.t) && s.hi.blt (2 ^ s.t * 2 ^ s.n) && !s.ulp.le (.nat 0) && s.mag.le down.neg && (s.mag.add up).le (s.ulp.mul (.nat s.hi)))

noncomputable def check (i : ℕ) : Bool := i.blt 4096 && I.rec (fun _ => true) (fun _ => true) (p.checkNum th i) (p.code.get i)

noncomputable def claim (g : G) (b : D) : Bool :=
  let r := p.ghost th p.size g
  r.ok && (r.mag.le b || (r.up (p.bound th)).le b && (r.down (p.bound th)).le b)

end Prog

end
end Hn.U.Walk.Fix


end

section -- 1.Common.Basic
namespace Hn
section
end

end Hn


end

section -- 1.U.Val
namespace Hn.U
open MeasureTheory Set


inductive Cover (κ : ℝ) : Set (ℝ × ℝ) → ℝ → Prop
  | single {S a} : 0 ≤ a → Thin κ a S → Cover κ S a
  | union {S T U a b} : Cover κ S a → Cover κ T b → U ⊆ S ∪ T → Cover κ U (a + b)

noncomputable def wd (κ : ℝ) (A : Set (ℝ × ℝ)) : ℝ := sInf {a | Cover κ (sqr ∩ A) a}


noncomputable def val (κ : ℝ) (S : Set (ℝ × ℝ)) (X : ℝ × ℝ → ℝ × ℝ) : ℝ := wd κ (X ⁻¹' S)

end Hn.U


end

section -- 1.U.ValHopf
namespace Hn.U
open MeasureTheory Set

structure Ledger (H : ℕ → Set (ℝ × ℝ)) (cr : ℕ → ℕ) (S : ℕ → Set (ℝ × ℝ)) : Prop where
  sub (D) : S D ⊆ K
  mono : Monotone S
  step {D z} : z ∈ S D → F z ∈ S (D + 1)
  visit {D z b} : z ∈ S D → z ∈ H b → cr b ≤ D ∧ F z ∈ S (D - cr b + 1)

end Hn.U


end

section -- 1.U.Walk.Spec
namespace Hn.U.Walk

noncomputable def bits (w s n : ℕ) : ℕ := w / 2 ^ s % 2 ^ n

noncomputable def coef (w : ℕ → ℕ) (l : ℕ) : ℝ :=
  bits (w (bits l 0 10)) (bits l 10 6) (bits l 16 6) + 2 ^ bits l 16 6 * bits (w (bits l 22 10)) (bits l 32 6) (bits l 38 6)
    - 2 ^ (bits l 16 6 + bits l 38 6 - 1)

noncomputable def Bends (u : ℝ) (len : ℕ → ℕ) (c : ℕ → ℕ → ℝ) (R₁ R₂ : ℝ) (h : ℕ) (G : ℝ × ℝ → ℝ) : Prop :=
  ∀ a ∈ Set.Icc 0 u, ∀ b ∈ Set.Icc 0 u,
    Fits len c (a * R₁) (b * R₂) (16 * bits h 32 12) (16 * bits h 32 12 / 1024 + 32 * (bits h 44 10 * a ^ 2 + bits h 54 10 * b ^ 2)) G



variable (P : ℕ → ℕ) (p : ℕ)

noncomputable def pB (j k : ℕ) : ℝ := bits (P (8 * p + j)) (32 * k) 32 / 2 ^ 31 - 1

noncomputable def pO (j : ℕ) : ℝ := bits (P (8 * p + (2 + j))) 0 62 - 2 ^ 61

noncomputable def pTime : ℕ := bits (P (8 * p + 6)) 0 32

noncomputable def pSrc : ℕ := bits (P (8 * p + 6)) 32 16

noncomputable def pDst : ℕ := bits (P (8 * p + 6)) 48 16

noncomputable def pG (j : ℕ) : ℕ := bits (P (8 * p + 7)) (8 * j) 5

noncomputable def pS (j : ℕ) : ℕ := bits (P (8 * p + 7)) (8 * j + 5) 3


noncomputable def coord (Z j m : ℕ) (c : ℝ × ℝ) : ℝ :=
  2 ^ (pG P p j + pS P p j) * (pB P p j 0 * c.1 + pB P p j 1 * c.2) / 2 ^ Z - (pO P p j + 255 * m) / 128

noncomputable def reach (Z j : ℕ) : ℝ := 2 ^ (pG P p j + pS P p j) * pR P p j / 2 ^ Z


noncomputable def CellOK (L : ℕ → ℝ × ℝ → ℝ × ℝ) (Z : ℕ) (len : ℕ → ℕ) (lay : ℕ → ℕ → ℕ → ℕ) (h : ℕ) (w : ℕ → ℕ) : Prop :=
  let p := bits h 16 16
  0 < h / 2 ^ 32 → ∃ G : ℝ × ℝ → ℝ × ℝ,
    (∀ z, L (pDst P p) (F^[pTime P p] z) =
      G (coord P p Z 0 (bits h 0 8) (L (pSrc P p) z), coord P p Z 1 (bits h 8 8) (L (pSrc P p) z))) ∧
    ∀ k < 2, Bends (2 ^ (Z - 96)) len (fun i j => coef w (lay k i j)) (reach P p Z 0) (reach P p Z 1) h fun z => if k = 0 then (G z).1 else (G z).2

structure Enc (f : ℝ × ℝ → ℝ) (c v n e : ℝ) : Prop where
  pos : ∀ z ∈ sqr, |f z - (c + z.1 * v + z.2 * n)| ≤ e
  lip : ∀ z ∈ sqr, ∀ w ∈ sqr, |f z - f w - ((z.1 - w.1) * v + (z.2 - w.2) * n)| ≤ e / 2 * max |z.1 - w.1| |z.2 - w.2|

end Hn.U.Walk


end

section -- 1.U.Walk.Blocks
namespace Hn.U.Walk
open Walk.Fix Finset Polynomial
noncomputable section

noncomputable def fracG (w : ℕ → ℕ) (f : ℕ → G) (n : ℕ) : G := Nat.rec (.nat 0) (fun k s => (s + .nat 2 * f k) * .c ⟨1, 0, w k⟩) n

variable [Ops ]

noncomputable abbrev Fix.T.word (t : T E) (k : ℕ) : G := .word (t.get k)

namespace Centre

noncomputable def theory (Z : ℕ) : Theory where
  width n := [32, 32, 62, 60, 62, 60, gain Z, 63, 32, 61].getD n.a 0
  unit _ := false
  defn n :=
    let x k : G := .inp ⟨0, k, 0, 0⟩
    let signed k e : G := x k - .nat (2 ^ e)
    let sum : G := .sum 2 fun k => (x (2 * k + 2) * .nat (2 ^ 60) + signed (2 * k + 3) 119) * signed k 31
    if n.kind = 6 then sum
    else .c ⟨2 * n.a, 1, 0⟩ * (.c ⟨1, 0, Z⟩ * (.c ⟨1, 0, 31⟩ * (if 106 ≤ Z then .real ⟨6, 0, 0, 0⟩ * x 6 else sum * .nat (2 ^ (Z - 70))) + .c ⟨1, 0, 1⟩ * signed 9 60 * signed 8 31) - .c ⟨1, 0, 7⟩ * signed 7 61)

noncomputable def claims (p : Prog) (Z j : ℕ) (cut : ℕ → ℕ) : Bool :=
  p.claim (theory Z) (fracG cut (fun k => .word (.K (p.outs.get k) (cut k))) 2
    + .nat 2 * p.outs.word 2 + p.outs.word 5 * (p.outs.word 3 - p.outs.word 4) - .nat 1 - .real ⟨7, j, 0, 0⟩) ⟨2, 0, Z⟩

end Centre

namespace Kernel

variable (len : ℕ → ℕ) (lay : ℕ → ℕ → ℕ → ℕ) (cut : ℕ → ℕ → ℕ)

noncomputable def diff (e k i : ℕ) : G := if len 0 ≤ i then .nat 0 else .got ⟨5, e, k, i⟩

noncomputable def row (e k i : ℕ) : G := .sum (len 0 - i) fun m => diff len e k (len 0 - 1 - m)

noncomputable def coefG (k i j : ℕ) : G :=
  .inp ⟨1, k, i, j⟩ + .nat (2 ^ bits (lay k i j) 16 6) * .inp ⟨2, k, i, j⟩ - .nat (2 ^ (bits (lay k i j) 16 6 + bits (lay k i j) 38 6 - 1))

noncomputable def rowG (e k i : ℕ) : G := .c ⟨3, 2 * twice i, 0⟩ *
  ((if e = 2 then .c ⟨0, twice i, 0⟩ * row len 0 k (i + 1) else
    .sum (len i) fun j => coefG lay k i j * (if e = 0 ∧ j ≠ 0 then .nat 1 + .real ⟨3, e, j, 0⟩ else .real ⟨3, e, j, 0⟩))
  + .nat (twice i) * row len e k (i + 1) * fracG (cut 0) (fun k => .inp ⟨0, 0, k, 0⟩) 2 - diff len e k (i + 1))


noncomputable def theory : Theory where
  width n := if n.kind = 0 then cut n.a n.b else bits (lay n.a n.b n.c) (22 * n.kind - 6) 6
  unit n := n.kind = 3 ∧ n.a ≠ 1
  defn n :=
    let T n : G := .real ⟨3, 0, n, 0⟩
    match n with
    | ⟨3, 0, n, _⟩ => if n = 0 then .nat 1 else if n = 1 then fracG (cut 1) (fun k => .inp ⟨0, 1, k, 0⟩) 2 - .nat 1
      else .nat 2 * T (n / 2) * T (n - n / 2) - T (n % 2)
    | ⟨3, 1, n, _⟩ => .nat (2 * n) * .real ⟨4, n, 0, 0⟩
    | ⟨4, n, _, _⟩ => if n < 2 then .c ⟨n, 0, 1⟩ else .real ⟨4, n - 2, 0, 0⟩ + T (n - 1)
    | ⟨5, e, k, i⟩ => rowG len lay cut e k i
    | n => .real n

noncomputable def exact (e k : ℕ) : G :=
  diff len e k 0 - .sum (len 0) fun i => .c ⟨3, 2 * twice i, 0⟩ * (.miss ⟨3, 2, i, 0⟩ ⟨5, e, k, i⟩ + .nat (i ^ 2) * .miss ⟨3, 3, i, 0⟩ ⟨5, 0, k, i⟩ * .nat (e / 2))

noncomputable def claims (p : Prog) (Z : ℕ) (err : ℕ → ℕ) (k : ℕ) : Bool :=
  let claim g n := p.claim (theory len lay cut) g (.nat n)
  let out i := p.outs.word (4 * k + i)
  let slope e := claim (out e - .nat (2 ^ 62) - .c ⟨2 ^ 62, 0, Z⟩ * exact len e k) (err e)
  claim (out 0) (2 ^ 60 - 1) && claim (out 1) (2 ^ 63 - 1) && claim (out 2) (2 ^ 63 - 1) && claim (out 3) (2 ^ 62 - 1)
    && claim ((p.outs.word (8 + k) - p.outs.word 10) * .nat (2 ^ 122) + out 3 * .nat (2 ^ 60) + out 0 - .nat (2 ^ 119) - exact len 0 k) (err 0) && slope 1 && slope 2

structure Jet (Z : ℕ) (err : ℕ → ℕ) (c : ℕ → ℕ → ℝ) (z : ℝ × ℝ) (o : ℕ → ℕ) : Prop where
  lt : o 0 < 2 ^ 60 ∧ o 1 < 2 ^ 63 ∧ o 2 < 2 ^ 63 ∧ o 3 < 2 ^ 62
  val : |o 3 * 2 ^ 60 + o 0 - 2 ^ 119 - poly len c cheb chebUp z| ≤ (err 0 : ℝ)
  dy : |o 1 - 2 ^ 62 - 2 ^ 62 / 2 ^ Z * poly len c cheb cheb' z| ≤ (err 1 : ℝ)
  dx : |o 2 - 2 ^ 62 - 2 ^ 62 / 2 ^ Z * poly len c cheb' chebUp z| ≤ (err 2 : ℝ)

end Kernel

end
end Hn.U.Walk


end

section -- 1.U.ValProb
namespace Hn.U
end Hn.U


end

section -- 1.U.Walk.Prog
namespace Hn.U.Walk
open Walk.Fix Chance
noncomputable section
set_option genInjectivity false
set_option genSizeOf false

variable [Ops ]


structure St where (sec ex ey xh yh xl yl vx vy nx ny mode t buf D Z io : ℕ)


structure Packed where (tag xh yh xl yl vx vy nx ny t debt io : ℕ)

noncomputable def middle (hi lo : ℕ) : ℝ := hi * 2 ^ 60 + lo - 2 ^ 119

noncomputable abbrev pool (d : Draw) (buf t : ℕ) : ℕ := if 2 ^ 30 ≤ buf then buf else 2 ^ 63 + randint d t (2 ^ 63)

scoped infixl:65 " ∔ " => Ops.add
scoped infixl:65 " ∸ " => Ops.sub

structure Absorbed where (ia na nb : ℕ)

structure Axis where (v u e g R lim fit : ℕ)


structure Side where (sign w X lim : ℕ)

noncomputable abbrev Side.W (s : Side) : ℕ := 2 ^ 60 + 2 * (s.sign * s.w) - s.w

noncomputable abbrev Side.N (s : Side) : ℕ := 2 ^ 60 - s.lim + s.X

noncomputable abbrev Side.span (s : Side) : ℕ := Ops.max s.X (2 * s.lim - s.X) + (s.w + 4) - s.lim

noncomputable abbrev Side.Fits (s : Side) : Prop := s.span ≤ s.lim

structure Glue where (a b : Side) (io : ℕ)

structure Format where (Z size last shift id used hints : ℕ) (len W err : ℕ → ℕ) (lay : ℕ → ℕ → ℕ → ℕ) (age : (t K dst zoom : ℕ) → ℕ) (cut : ℕ → ℕ → ℕ) (centre : ℕ → Prog) (kernel : Prog)

structure Format.Checked (f : Format) : Prop where
  x : ∀ i < (f.centre 0).size, (f.centre 0).check (Centre.theory f.Z) i
  y : ∀ i < (f.centre 1).size, (f.centre 1).check (Centre.theory f.Z) i
  kernel : ∀ i < f.kernel.size, f.kernel.check (Kernel.theory f.len f.lay f.cut) i
  claims : (f.err 0 + f.err 1 + f.err 2).ble (2 ^ 18) && [0, 1].all fun k => Centre.claims (f.centre k) f.Z k (f.cut k) && Kernel.claims f.len f.lay f.cut f.kernel f.Z f.err k

structure Cell where (h dst hint : ℕ) (word : ℕ → ℕ)

noncomputable abbrev Cell.src (c : Cell) : ℕ := if 0 < c.h / 2 ^ 32 then bits c.dst 32 11 else 1024

noncomputable abbrev Cell.shift (c : Cell) (j : ℕ) : ℕ := bits c.dst (48 + 8 * j) 3


structure World where
  (P : ℕ → ℕ) (format : ℕ → Format) (hook : (mode p xh xl vx nx yh yl vy ny : ℕ) → ℕ) (roots : ℕ) (k : ℕ → ℕ) (check : (found tag h l v n io : ℕ) → ℕ) (info : ℕ → ℕ → ℕ)
  (formats : ℕ) (log : ℕ → ℕ) (clones : ℕ → ℕ → ℕ) (spare : ℕ → ℕ → ℕ → ℕ) (word : (k found tag x y : ℕ) → ℕ) (move : (tag xh yh xl yl t vx vy nx ny : ℕ) → ℕ) (find : (hint tag xh yh xl yl t : ℕ) → ℕ)

namespace World

variable (w : World) (f : Format) (s : Packed) (c : Cell)

noncomputable abbrev Scaled (p j : ℕ) : Prop :=
  let g := pG w.P p j + pS w.P p j
  let lim := pR w.P p j * 2 ^ pG w.P p j
  let pre k := bits (w.spare p j 6) k 32 * 2 ^ (f.Z - 70) + 2 ^ g * 2 ^ 31 = bits (w.P (8 * p + j)) k 32 * 2 ^ g + 2 ^ (f.Z - 70) * 2 ^ 31
  g < gain f.Z ∧ pS w.P p j ≤ f.shift ∧ 256 ≤ lim ∧ lim ≤ 2 ^ 60 ∧ (106 ≤ f.Z ∨ pre 0 ∧ pre 32)

noncomputable abbrev head (p : ℕ) : ℕ := (if (pSrc w.P p < 256 ∧ pDst w.P p < 256) ∧ pTime w.P p < 2 ^ 22 ∧ w.Scaled f p 0 ∧ w.Scaled f p 1 then
  pTime w.P p + 2 ^ 22 * pDst w.P p + 2 ^ 32 * pSrc w.P p else 2 ^ 42) + 2 ^ 43 * (w.P (8 * p + 7) % 2 ^ 17)

structure Holds (L : ℕ → ℝ × ℝ → ℝ × ℝ) : Prop where
  checked : f.Checked
  id : f.id < 2
  info : ∀ p, w.info p f.id = w.head f p
  cells : ∀ c ≤ f.last, CellOK w.P L f.Z f.len f.lay (f.W (f.size * c + (f.used + 14))) fun i => f.W (f.size * c + (i + 14))

variable {β : Type} (next stay : ℕ → Packed → β)

noncomputable abbrev Covers (found tag h l v n : ℕ) : Prop :=
  let word k := w.word k found tag
  let U tag : ℝ := 2 ^ (4 * bits tag 40 2 - 2)
  let e tag := (tag / 2 ^ 43 : ℕ) * U tag
  let r : ℝ := 2 ^ w.k (bits (2 * found) 32 8) / 2 ^ w.k (bits tag 32 8)
  let side k v := |r * (U tag * ((v % 2 ^ 62 : ℕ) - 2 ^ 61)) - U (2 * found) * ((word k v 0 % 2 ^ 62 : ℕ) - 2 ^ 61)|
  bits tag 32 8 < w.roots ∧ bits (2 * found) 32 8 < w.roots ∧ word 0 h l < 2 ^ 62 ∧ word 1 l h < 2 ^ 60 ∧ e (2 * found) < 2 ^ 30 ∧
    |r * middle h l - middle (word 0 h l) (word 1 l h)| + 8 * (side 2 v + side 3 n) + r * (U tag * e tag) < U (2 * found) * e (2 * found)

noncomputable def Keeps : Prop := ∀ found tag h l v n io, w.check found tag h l v n io = if w.Covers found tag h l v n then io else 0

end World

end
end Hn.U.Walk


end

section -- 1.U.Atlas.Arc
namespace Hn.Atlas
end Hn.Atlas


end

section -- 1.U.Atlas.Newton
namespace Hn.Atlas
open Finset

structure Nodes (x : ℕ → ℝ) (N : ℕ) : Prop where
  le : ∀ a < N, |x a| ≤ 1
  ne : ∀ a < N, ∀ b < a, x a ≠ x b

end Hn.Atlas


end

section -- 1.U.Atlas.Cheb
namespace Hn.Atlas
end Hn.Atlas


end

section -- 1.U.Atlas.Search
namespace Hn.Atlas

open Lean Elab Term in

elab "kernel% " e:term : term <= expected => do
  Meta.mkExpectedTypeHint (← withSynthesize (elabTerm e none)) expected

end Hn.Atlas


end

section -- 1.U.Atlas.Digit
namespace Hn.Atlas
open Finset

variable {v y : ℝ} {d a b c : ℕ}

structure Arr where
  (S st rd : ℕ → ℕ)

namespace Arr
end Arr



end Hn.Atlas


end

section -- 1.U.Atlas.Raw
namespace Hn.Atlas

end Hn.Atlas


end

section -- 1.U.Atlas.Kernel
namespace Hn.Atlas

structure Geo where
  (g0 g1 g2 g3 : ℕ → ℕ)

namespace L6

end L6

end Hn.Atlas


end

section -- 1.U.Atlas.Patch
namespace Hn.Atlas
end Hn.Atlas


end

section -- 1.U.Atlas.Pair
namespace Hn.Atlas
end Hn.Atlas


end

section -- 1.U.Atlas.Link
namespace Hn.Atlas
open Finset Numerics

structure Checked : Prop where
  x : ∀ a < 64, |at_x a| ≤ 1 ∧ 0 < at_sig a ∧ ∀ b < a, at_x a ≠ at_x b
  sig : ∀ k < 1024, ∀ n < 64, ∏ a ∈ range n, (max |at_grid k - at_x a| |at_grid (k + 1) - at_x a| + 0.0000152587890625) ≤ at_sig n
  sub : ∀ s < at_ns, at_sub s 0 < at_sub s 1 ∧ at_sub s 1 ≤ at_sub s 2
  m : ∀ r < at_rows, ∀ n < 64, |at_m r n| < 0.49
  g : ∀ i < 12 * at_np, |at_g i| < 0.49
  node : ∀ i < at_sizeN, 0 ≤ at_node i
  t1 : ∀ i < at_size1, at_T1 i < 72057594037927936
  l1 : ∀ r < 64 * at_np, max (at_len1 r 1) (at_len1 r 2) ≤ at_len1 r 0
  t2 : ∀ i < at_size2, at_T2 i < 72057594037927936
  l2 : ∀ r < 64 * at_np, max (at_len2 r 1) (at_len2 r 2) ≤ at_len2 r 0 ∧ Capped (at_len2 r)
  t3 : ∀ i < at_size3, at_T3 i < 72057594037927936
  l3 : ∀ r < 64 * at_np, max (at_len3 r 1) (at_len3 r 2) ≤ at_len3 r 0 ∧ Capped (at_len3 r)
  p : ∀ p < at_np, 17 / 16 < at_R p 0 ∧ 17 / 16 < at_R p 1 ∧ at_par p 2 + at_par p 3 ≤ at_ns ∧ 0 < at_len1 (64 * p) 0 ∧
    ∀ j < 64, at_keep p j < 20 ∧ ∀ i < 64, min (at_len2 (64 * p + j) 0 - i) 1 = min (at_len1 (64 * p + i) 0 - j) 1 ∧
      min (at_keep p j - i) 1 = min (at_len3 (64 * p + i) 0 - j) 1
  quads : 384 * at_np ≤ at_topS ∧ at_size4 ≤ at_topU ∧ 320 * at_rows ≤ at_topM + 320 ∧ ∀ g < 384 * at_np, at_quads g ≤ cap (g % 6)

variable {p k c : ℕ}

open Lean in
scoped macro "loop% " F:ident U:num : term =>
  let f (s) := mkIdent (F.getId.appendAfter s)
  let e (s) := mkIdent ((f s).getId ++ `eq_def)
  `(isLoop $U $(f "S") $(f "B") $F (by decide) (kernel% $(e "S")) (fun n i m => kernel% either ($(e "B") n i m)) (kernel% $(e "")))

end Hn.Atlas


end

section -- 1.U.Atlas.Fits
namespace Hn.Atlas
end Hn.Atlas


end

section -- 1.U.Atlas.Pack
namespace Hn.Atlas
end Hn.Atlas


end

section -- 1.U.Atlas.Piece
namespace Hn.Atlas
end Hn.Atlas


end

section -- 1.U.Atlas.Cell
namespace Hn.Atlas
end Hn.Atlas


end

section -- 1.U.Push.Shadow
namespace Hn.Push
open Filter Topology

variable {f g g' : ℂ × ℂ → ℂ} {G : ℂ × ℂ → ℂ × ℂ} {A B A' B' L L' m : ℝ}


structure Bd (f : ℂ × ℂ → ℂ) (A B : ℝ) : Prop where
  smooth : ContDiff ℂ 1 f
  val : ∀ z, ‖z‖ ≤ 1 → ‖f z‖ ≤ A
  der : ∀ z, ‖z‖ ≤ 1 → ‖fderiv ℂ f z‖ ≤ B

structure Shadow (Δ k m : ℝ) (G : ℂ × ℂ → ℂ × ℂ) (f g : ℂ × ℂ → ℂ) (E : ℝ) : Prop where
  left : ContDiff ℂ 1 f
  right : ContDiff ℂ 1 g
  det : ∀ z, ‖z‖ ≤ 1 → Δ - k * E ≤ ‖jac f g z‖
  near : m < Δ - k * E → ∀ z, ‖z‖ + E / m ≤ 1 → ∃ w, ‖w - z‖ ≤ E / m ∧ G z = (f w, g w)

end Hn.Push


end

section -- 1.U.Push.Poly
namespace Hn.Push
end Hn.Push


end

section -- 1.U.Push.Kernel
namespace Hn.Push
noncomputable section

end

end Hn.Push


end

section -- 1.U.Push.Table
namespace Hn.Push
open Finset

open Lean Elab Term in

elab "unfolds% " e:term : term <= expected => do
  Meta.mkExpectedTypeHint (← withSynthesize (elabTerm e none)) expected

structure Lib where
  (guess high : ℝ → ℕ)
  low : ℝ → ℕ → ℕ

noncomputable section



end

end Hn.Push


end

section -- 1.U.Atlas.C.Model
namespace Hn.Tree
open Finset Push

scoped macro_rules | `($x ^ $n:num) => `($x ^ ($n : ℕ))

noncomputable section

end

end Hn.Tree


end

section -- 1.U.Atlas.C.Prog
namespace Hn.Tree
open Finset Push

structure Node where (base wd N d rows sg top first last time T0 T1 dv y A B fall dY : ℕ)

structure Env where
  (T own cum pair : ℕ → ℕ)
  nd : ℕ → Node
  first : ℕ → ℕ → ℕ
  div : ℕ → ℕ → ℕ → ℕ

structure Mem where
  X : ℕ → ℕ
  blk : ℕ → ℕ → ℕ → ℕ → ℕ
  norm : ℕ → ℕ → ℕ

noncomputable def term (a b : ℕ) : ℕ :=
  let x := a % 2 ^ 61
  let y := b % 2 ^ 61
  x / 2 ^ 32 * (y / 2 ^ 32) + (x / 2 ^ 32 * (y % 2 ^ 32) + x % 2 ^ 32 * (y / 2 ^ 32)) / 2 ^ 32 + (288230376151711748 - (x + y) / 16)

variable (E : Env) (M : Mem) (n G : Node) (pos j r i : ℕ)

noncomputable def Env.mem (junk : ℕ → ℕ) : Mem :=
  let X (lim a) := if a < lim then E.T a else junk a
  let y := X pos (pos - 1)
  ⟨X pos, fun o0 o1 t n => if 0 < pos then chain (fun k => term (X (pos - 1) (o0 % 2 ^ 62 + E.pair (2 * (t % 65536) + (2 * k + 0)) % 65536))
      (X (pos - 1) (o1 % 2 ^ 62 + E.pair (2 * (t % 65536) + (2 * k + 1)) % 65536))) n 12 0 + 0 * y * y * y * y * y * y * E.pair 131199 - min n 12 * 2 ^ 57 else 0,
    fun o n => if 0 < pos then chain (fun k => mag (2 ^ 60) (X (pos - 1) (o % 2 ^ 62 + k))) n 27 0 + 0 * y * y * y * y * y * y else 0⟩

noncomputable def Mem.dot (o0 o1 t n : ℕ) : ℕ :=
  let f (k) := M.blk o0 o1 (t + 12 * k) (n - 12 * k)
  if n ≤ 12 then M.blk o0 o1 t n else f 0 + f 1 + if n ≤ 24 then 0 else ∑ k ∈ range ((n - 13) / 12), f (2 + k)

noncomputable def total (X : ℕ → ℕ) (z m : ℕ) : ℕ := X (z - m) - 2 ^ 60 + X (z + 1)

noncomputable def tail (X : ℕ → ℕ) (d zX zY eY lo hi dY dZ : ℕ) : ℕ := ∑ k ∈ range d, up (X (zX - k) - X (zX - (k + 1))) (X (zY - cut lo hi dY dZ k) - 2 ^ 60 + eY)

noncomputable def Env.scale (X : ℕ → ℕ) (a c : ℕ) : ℕ := let l := E.nd (a - 1); total X (l.top + c * l.wd + (l.N + l.d)) 0 / (E.nd a).dv + 1

noncomputable def Env.side (ν e t a b : ℕ) : ℕ :=
  let x := E.div (ν * (t - 2 ^ 31 + (2 ^ 31 - t))) (a - b + (b - a)) e
  if (if t < 2 ^ 31 then a < b else b < a) then 2 ^ 60 + x else 2 ^ 60 - x

noncomputable def Env.eps (d dv S a b : ℕ) : ℕ :=
  let det := a - b + (b - a) - (5 + 2 * d * (S / 16384 + 1))
  let e := E.div S (max det 1) 46 + 1
  if 0 < det ∧ dv * 2 ^ 26 + e ≤ 2 ^ 60 then e else 0

noncomputable def Env.start (X : ℕ → ℕ) : ℕ :=
  let e := E.nd (E.nd (j - 1)).last
  let a := if i = 2 then e.T0 else e.T1
  if i < 2 then X (e.base + (e.time + r) * e.wd + i)
  else E.side (E.scale X j (i - 2)) (34 + e.y - (E.nd j).y) (if r = 0 then 2214592512 else a) a (if i = 2 then e.T1 else e.T0)

noncomputable def Mem.lip : ℕ := M.norm (pos - i + n.N) n.d + (M.X (pos - 1) - 2 ^ 60)

noncomputable def Env.leaf : ℕ :=
  let X := M.X
  let o := pos - i
  if r < n.rows then
    if n.N ≤ i then (if r = 0 then 0 else X (pos - n.wd)) + (if r < 2 then 4 else 1) *
      ((M.lip n pos i / 2 ^ 50 + 1) * (up (tail X n.d (pos - 1) (pos - 1) 0 0 n.d n.d n.d) n.sg + n.N * (5 + up (32 * n.N) n.sg)))
    else if 2 ≤ r then centreW i (X (o - n.wd)) (X (o - n.wd + 1)) (X (o - 2 * n.wd + 1)) (X (o - 2 * n.wd)) % 2 ^ 61
    else if 4 ≤ i then 2 ^ 60 else if j = 0 then E.first r i else E.start j r i X
  else if n.N ≤ i then up (M.lip n pos i) (X o) + 1600 * n.N
  else if i < 2 then E.eps n.d n.dv (X (n.top - 1)) (term (X (n.base + 2)) (X (n.base + n.wd + 3))) (term (X (n.base + 3)) (X (n.base + n.wd + 2)))
  else (216172782113783812 + X (n.base + (n.time + 1) * n.wd + i) / 512 - term (X (n.base + n.time * n.wd + i)) ((if r = n.rows then n.T1 else n.T0) * 2 ^ 29)) * 512

noncomputable def Env.load (X : ℕ → ℕ) : ℕ :=
  let l := E.nd (G.first - 1)
  let ν := E.scale X G.first (1 - r)
  let x := if i < l.N then X (l.top + (1 - r) * l.wd + i) else 2 ^ 60
  if i < n.N then 2 ^ 60 + (x - 2 ^ 60) / ν * 2 ^ 26 - (2 ^ 60 - x) / ν * 2 ^ 26
  else (total X (l.top + (1 - r) * l.wd + (l.N + l.d)) (min n.d l.d) / ν + 1 + n.N) * 2 ^ 26

noncomputable def Node.b : ℕ := (n.rows + 1 - r) / 2
noncomputable def Node.dZ : ℕ := n.d - if r ≤ n.A then 0 else n.b r * n.fall / 4
noncomputable def Node.g : ℕ := G.top + (r + 1 - n.A) % 2 * G.wd
noncomputable def Node.oX : ℕ := pos - if r ≤ n.A then n.wd else 2 * n.wd
noncomputable def Node.oY : ℕ := n.base + if r ≤ n.A then n.wd else 0
noncomputable def Node.lo : ℕ := if r ≤ n.A then r - 2 else 0
noncomputable def Node.hi : ℕ := if r ≤ n.A then n.d else if n.b r + 1 < n.B then n.d - (n.b r + 1) * n.fall / 4 else 0
noncomputable def Node.terms : ℕ := if r ≤ n.A then 0 else min n.A (G.d - n.b r) + 1

noncomputable def Mem.error : ℕ :=
  let X := M.X
  let zX := n.oX (pos - i) r + (n.N + n.d)
  let zY := n.oY r + (n.N + n.d)
  64 * n.N * n.N + (if n.rows ≤ r then X (n.g G r + (G.N + G.d) + 1) else 0) + (∑ a ∈ range (if r ≤ n.A then 0 else G.d - n.b r + 1),
    up (M.norm (n.g G r + place (n.b r) a) 1) (if a ≤ n.A then total X (n.base + a * n.wd + (n.N + n.d)) (n.dZ r) else 2 ^ 60)) +
    if r ≤ n.A ∨ n.b r + 1 < n.B then X (zX + 1) + tail X n.d zX zY (X (zY + 1)) (n.lo r) (n.hi r) n.dY (n.dZ r)
    else ∑ k ∈ range (G.d - n.B), M.norm (n.g G r + ix (n.B + k) n.B) (k + 2)

noncomputable def Env.product : ℕ :=
  let k := E.cum (32 * i + 31)
  let t := E.cum (32 * i + (k - n.hi r))
  let m := E.cum (32 * i + min n.dY (k - n.lo r)) - t
  if r ≤ n.A ∨ k < n.d - n.b r * n.fall / 4 then (2 ^ 56 + M.dot (n.oX (pos - i) r) (n.oY r) t m +
    M.dot (n.g G r) (n.base + i) (32768 + 1024 * n.d + 32 * n.b r) (n.terms G r) - 72057594037927940 * (m + n.terms G r)) * 16 else 2 ^ 60

noncomputable def Env.square (o : ℕ) : ℕ :=
  let t := E.cum (32 * i)
  let m := E.cum (32 * i + 30)
  let h := M.X o % 2 ^ 61
  let q := min ((2 ^ 56 + 2 * M.dot o o t (m / 2) + (if m % 2 = 0 then 0 else M.blk o o (t + m / 2) 1) - 72057594037927940 * m) * 16) (2 ^ 61)
  if q % 2 ^ 61 ≠ 0 then 2305843009213693953 + mh (2 * h) (M.X (o + i) % 2 ^ 61) + mh q (n.sg % 2 ^ 61) - (2 * h + n.sg % 2 ^ 61 + M.X (o + i - n.wd)) else 0

noncomputable def Env.body : ℕ :=
  let G := E.nd (j - 1)
  if 2 ≤ i ∧ i < n.N ∧ 2 ≤ r ∧ (r < n.rows ∨ n.sg = 0) then if n.sg = 0 then E.product M n G pos r i else E.square M n i (pos - i - n.wd)
  else if n.N ≤ i ∧ i + 1 < n.wd then if i = n.N then 2 ^ 60 else M.X (pos - 1) + M.norm (pos - i + ((n.wd - i - 1) * (n.wd - i) / 2 + 1)) (n.wd - i)
  else if 0 < n.sg then E.leaf M n pos j r i else if i < 2 then 1 else if r < 2 then E.load n G r i M.X else M.error n G pos r i

noncomputable def Env.Runs (junk : ℕ → ℕ) : Prop := ∀ pos, E.T pos =
  let j := E.own (pos / 256)
  let n := E.nd j
  E.body (E.mem pos junk) n pos j ((pos - n.base) / n.wd) ((pos - n.base) % n.wd)

noncomputable def Env.c (k l m : ℕ) : ℕ := E.cum (32 * ix k l + m)

noncomputable def Env.p (t r : ℕ) : ℕ := E.pair (2 * t + r) % 65536

noncomputable def Env.Lists : Prop := (∀ k < 26, ∀ l < k + 2, E.c k l 31 = k ∧ E.c k l k = E.c k l 0 + E.c k l 30 ∧ E.c k l 30 ≤ ix k l ∧ E.c k l k < 65536 ∧
    (∀ t < E.c k l 30, E.p (E.c k l 0 + (E.c k l 30 - 1 - t)) 0 = E.p (E.c k l 0 + t) 1) ∧
    ∀ m < k, E.c k l (m + 1) = E.c k l m + (min (l + 1) (m + 2) - (l - (k - m))) ∧ ∀ t < min (l + 1) (m + 2) - (l - (k - m)),
      E.p (E.c k l m + t) 0 = ix (k - 1 - m) (l - (l - (k - m) + t)) ∧ E.p (E.c k l m + t) 1 = ix m (l - (k - m) + t)) ∧
  ∀ d < 27, ∀ b < 26, ∀ a < 27, E.p (32768 + 1024 * d + 32 * b + a) 0 = place b a ∧ E.p (32768 + 1024 * d + 32 * b + a) 1 = a * (ix d 0 + d + 2)

noncomputable abbrev Node.Leaf : Prop := n.sg = 2 ^ n.y ∧ 26 ≤ n.y ∧ n.y ≤ 60 ∧ n.rows = n.time + 2 ∧ n.first = j ∧ n.last = j ∧ n.T0 < 2 ^ 32 ∧ n.T1 < 2 ^ 32 ∧ n.T0 ≠ n.T1 ∧ 0 < n.dv

noncomputable abbrev Node.Comp (l : Node) : Prop := 0 < j ∧ 0 < G.first ∧ n.first = l.first ∧ n.last = G.last ∧ n.time = G.time + l.time ∧
  0 < n.A ∧ 0 < n.B ∧ n.B ≤ G.d ∧ n.A ≤ n.d ∧ n.rows + 1 = n.A + 2 * n.B

noncomputable abbrev Env.Placed : Prop := n.N = ix n.d 0 ∧ n.wd = n.N + n.d + 2 ∧ n.top = n.base + n.rows * n.wd ∧ 0 < n.d ∧ n.d ≤ 26 ∧ n.top + 2 * n.wd < 2 ^ 62 ∧
  (j = 0 ∨ G.top + 2 * G.wd ≤ n.base) ∧ ∑ k ∈ range ((n.top + 2 * n.wd) / 256 + 1 - n.base / 256), (if E.own (n.base / 256 + k) = j then 0 else 1) = 0 ∧
  if 0 < n.sg then n.Leaf j else n.Comp G j (E.nd (G.first - 1))

variable {E M n G pos j r i } {a b k l m o t : ℕ}

macro "reals" l:(Lean.Parser.Tactic.location)? : tactic => `(tactic| simp only [Nat.cast_add, Nat.cast_mul, Nat.reducePow, Nat.cast_ofNat, Nat.cast_one, Nat.cast_zero, Nat.cast_sum] $(l)?)

structure Mem.Reads (M : Mem) (E : Env) (pos : ℕ) : Prop where
  lt : pos < 2 ^ 62
  X {a : ℕ} : a < pos → M.X a = E.T a
  norm {o m : ℕ} : m ≤ 27 → o + m < pos → (M.norm o m : ℝ) = ∑ k ∈ range m, |(E.T (o + k) - 2 ^ 60 : ℝ)|
  blk {o0 o1 t m : ℕ} : t + m < 65536 → (∀ k < m, o0 + E.p (t + k) 0 + 1 < pos ∧ o1 + E.p (t + k) 1 + 1 < pos) →
    M.blk o0 o1 t m = ∑ k ∈ range (min m 12), (term (E.T (o0 + E.p (t + k) 0)) (E.T (o1 + E.p (t + k) 1)) - 2 ^ 57)

end Hn.Tree


end

section -- 1.U.Atlas.C.Rows
namespace Hn.Tree
open Finset Push

structure Env.Is (E : Env) (j : ℕ) (n : Node) : Prop where
  nd : E.nd j = n
  runs : ∃ junk, E.Runs junk
  lists : E.Lists
  div : ∀ a b e, E.div a b e = a * 2 ^ e / b
  placed : E.Placed n (E.nd (j - 1)) j
  ok : ∀ r < n.rows + 2, 0 < E.T (n.base + r * n.wd) ∧ max (E.T (n.base + r * n.wd)) (E.T (n.base + r * n.wd + (n.N + n.d))) < 2 ^ 61

macro "reads" "[" s:Lean.Parser.Tactic.simpLemma,* "]" l:(Lean.Parser.Tactic.location)? : tactic =>
  `(tactic| simp (disch := omega) only [↓if_pos, ↓if_neg, Nat.add_sub_cancel, $s,*] $(l)?)

namespace Env.Is
end Env.Is
end Hn.Tree


end

section -- 1.U.Atlas.C.Leaf
namespace Hn.Tree
noncomputable section

end

namespace Env.Is
end Env.Is
end Hn.Tree


end

section -- 1.U.Atlas.C.Comp
namespace Hn.Tree
namespace Env.Is
end Env.Is
end Hn.Tree


end

section -- 1.U.Atlas.C.Tree
namespace Hn.Tree
end Hn.Tree


end

section -- 1.U.Atlas.C.Root
namespace Hn.Tree
open Finset Push

variable (E : Env) (Q : Lib) (geo : ℕ → ℕ → ℝ) (R : ℕ → ℝ) (t j : ℕ)

noncomputable def node (f : ℕ → ℕ) : Node := ⟨f 0, f 1, f 2, f 3, f 4, f 5, f 6, f 7, f 8, f 9, f 10, f 11, f 12, f 13, f 14, f 15, f 16, f 17⟩

end Hn.Tree


end

section -- 1.U.Atlas.Main
namespace Hn.Atlas
open Finset Numerics
open U.Walk (bits CellOK Bends coord reach pSrc pDst pTime)

noncomputable def env (p : ℕ) : Tree.Env := ⟨ct_bound.T p (ct_job p 0) (ct_job p 1), fun g => ct_own (ct_job p 1 + g) % 65536, ct_cum, ct_pair,
  fun j => Tree.node fun f => ct_rec ((ct_job p 0 + 18 * j) % 4294967296 + f), ct_first p, ct_div⟩


structure Built : Prop where
  lib : 0 < 1
  geo : ∀ p < at_np, at_det p 0 1 ≠ 0 ∧ 0 < at_par p 18 ∧ 2.77 * 2 ^ at_par p 17 * at_step p ^ 2 * at_par p 18 ≤ 1 ∧ ∀ j < 2,
    at_gain p j * wk_patch (8 * p + (4 + j)) ≤ at_par p (10 + j) * at_step p ∧ 2 ^ (wk_Z (at_par p 8) - 96) * (at_par p (10 + j) * at_step p) ≤ 1 / 268435456 ∧ ∀ m < at_par p (3 + 4 * j),
    at_par p (2 + 4 * j) + m < at_ns ∧ at_sub (at_par p (2 + 4 * j) + m) 0 = 255 * m ∧ at_sub (at_par p (2 + 4 * j) + m) 1 = 255 * m + 256 ∧
    at_sub (at_par p (2 + 4 * j) + m) 2 = at_den p j
  lists : ∀ {p}, (env p).Lists
  tree : ∀ p < at_np, ∀ j < ct_job p 2 + 1, ct_node (ct_job p 0) (ct_job p 1) j ≠ 0
  core : Checked
  slot : ∀ f < at_nf, (∀ w < wk_size f, ∀ t < at_slot f w 0 - 1, at_pos (at_slot f w (t + 1) / 524288) (at_slot f w (t + 1) % 2) +
    at_wid (at_slot f w (t + 1) / 524288) (at_slot f w (t + 1) % 2) ≤ at_pos (at_slot f w (t + 2) / 524288) (at_slot f w (t + 2) % 2)) ∧
    0 < wk_len f 0 ∧ ∀ i < wk_len f 0, 0 < wk_len f i ∧ wk_len f i ≤ 20 ∧ ∀ j < wk_len f i, ∀ k < 2,
    at_has f k i j (at_lay f k i j) 0 ≠ 0 ∧ (at_wid (at_lay f k i j) 1 = 0 ∨ at_has f k i j (at_lay f k i j) 1 ≠ 0)


end Hn.Atlas


end

section -- 1.U.Top.World
namespace Hn.U.Walk
end Hn.U.Walk


end

section -- 1.U.Walk.Run
namespace Hn.U.Walk
open Chance Finset

inductive Outcome | fail | done | next (buf : ℕ) (s : Packed) | clone (k : ℕ) (s : Packed)

inductive Ok (T : Packed → ℕ → Outcome) : Draw → ℕ → Packed → Prop
  | done {d b s} : T s (pool d b s.t) = .done → Ok T d b s
  | next {d b s b' s'} : T s (pool d b s.t) = .next b' s' → Ok T d b' s' → Ok T d b s
  | clone {d b s k s'} : T s (pool d b s.t) = .clone k s' → (∀ i < k, Ok T (part d i) 1 s') → Ok T d b s

variable {T : Packed → ℕ → Outcome} {W : Packed → ℝ → Prop}

inductive Step (W : Packed → ℝ → Prop) (t : ℕ) (r : ℝ) : (ℕ → Outcome) → Prop
  | fail : Step W t r fun _ => .fail
  | clone {k s} : 2 ≤ k → W s (r / (boost k / 1000)) → Step W t r fun _ => .clone k s
  | next {K c} (s : ℕ → Packed) (rs : ℕ → ℝ) : K ≤ 30 → (∀ i, (s i).t = t + 1 + c) → (∀ i < 2 ^ K, rs i ≤ 1 ∧ W (s i) (rs i)) →
    r ≤ (∑ i ∈ range (2 ^ K), rs i) / (2 ^ K : ℕ) → Step W t r fun b => .next (b / 2 ^ K) (s (b % 2 ^ K))

namespace World
end World
end Hn.U.Walk


end

section -- 1.U.Top.Stat
namespace Hn.Top
end Hn.Top


end

section -- 1.U.Top.Engine
namespace Hn.Top
open Chance Finset U Walk
noncomputable section

structure Lane where (d : Draw) (buf : ℕ) (s : Packed)

structure Engine where
  (w : World) (brood : ℕ → ℕ → ℕ) (place : ℕ → ℕ → ℕ → ℕ → ℕ → ℕ) (sample : Draw → ℕ) (next : Draw → ℕ → ℕ → ℕ) (word : Draw → ℕ → ℕ)
  (fresh : (ℕ → ℕ) → St) (start : Draw → ℕ → ℝ) (state : ℝ → ℕ → St)

namespace Engine
end Engine
end
end Hn.Top


end

section -- 1.U.Top.Wedge
namespace Hn.Top
open MeasureTheory Set U

noncomputable section

structure Live (R : Set (ℝ × ℝ)) (j : ℕ) (z : ℝ × ℝ) : Prop where
  mem : z ∈ Kw
  wedge : z.1 + z.2 ≤ φ z.1
  run : Run j z
  out : G^[j] z ∉ R

end

end Hn.Top


end

section -- 1.U.Top.Barrier
namespace Hn.Top
open MeasureTheory Set U

variable {u v : ℕ → ℝ} {N M i k : ℕ} {ε s t x : ℝ} {z : ℝ × ℝ}

structure Barrier (u v : ℕ → ℝ) (N M : ℕ) (ε : ℝ) : Prop where
  eq : ∀ i, u (i + N) = v i
  inc : ∀ i < M, v i < v (i + 1)
  gap : ∀ i < M, (v (i + 1) - v i) ^ 2 ≤ 4 * ε
  step : ∀ i ≤ M, φ (v i) + ε ≤ u i + v (i + N)
  low : ∀ i ≤ N, u i ≤ v 0
  top : ∀ i ≤ M, v (i + N) ≤ v M
  big : 2 / 5 ≤ v M

namespace Barrier
end Barrier

end Hn.Top


end

section -- 1.U.Top.Lat
namespace Hn.Top
open Finset

structure Lat where
  (hi : ℕ → ℕ → ℕ → ℕ → ℕ) (lo : ℕ → ℕ → ℕ → ℕ) (s0 : ℕ → ℕ) (s1 sh1 sh2 : ℕ → ℕ → ℕ) (wid h0 h1 per : ℕ → ℕ) (T : ℕ)
  (inside : ℕ → ℕ → ℕ → ℕ) (pilot find : ℕ → ℕ → ℕ → ℕ → ℕ) (orbit rise excuse : ℕ → ℕ → ℕ → ℕ → ℕ → ℕ → ℕ)
  hi_eq : ∀ a a' b b', hi a a' b b' = s0 b + (s1 b b' + (2147483647 - a')) / 2147483648 - a
  lo_eq : ∀ a' b b', lo a' b b' = (s1 b b' + (2147483647 - a')) % 2147483648
  inside_eq : ∀ t a b, inside t a b =
    let x := a - sh1 t b
    if sh1 t b ≤ a ∧ x < wid t ∧ sh2 t x ≤ b ∧ ((b - sh2 t x + 1 : ℕ) : ℝ) * (2 * wid t : ℕ) ≤
      (h0 t : ℝ) * (2 * (wid t - 1 - x) + 1 : ℕ) + (h1 t : ℝ) * (2 * x + 1 : ℕ) then 0 else 1
  orbit_eq : ∀ m t a a' b b', orbit m t a a' b b' =
    if b = 0 then 1 else if m = 0 then inside t a b else orbit (m - 1) t b b' (hi a a' b b') (lo a' b b')
  find_eq : ∀ a a' b b', find a a' b b' =
    let h := pilot a a' b b'
    if h % 4294967296 < T ∧ h / 4294967296 < per (h % 4294967296) then orbit (h / 4294967296) (h % 4294967296) a a' b b' else 1
  rise_eq : ∀ j σ a a' b b', rise j σ a a' b b' =
    if 0 < b ∧ b < a then if j = 0 then if σ = 0 then find a a' b b' else find b b' a a'
      else rise (j - 1) σ b b' (hi a a' b b') (lo a' b b') else 1
  excuse_eq : ∀ j σ a a' b b', excuse j σ a a' b b' = if hi b b' a a' ≤ a then rise j σ a a' b b' else 1

namespace Lat
end Lat

end Hn.Top


end

section -- 1.U.Top.Samp
namespace Hn.Top
open MeasureTheory Chance Finset U

structure Samp extends Lat where
  (u phi idx : ℕ → ℕ) (N M eps C X Y top : ℕ) (run : ℕ → ℕ → ℕ → ℕ → ℕ) (bar : ℕ → ℕ → ℕ → ℕ)
  (pick : Draw → ℕ → ℕ) (test owner : ℕ → ℕ → ℕ → ℕ → ℕ → ℕ) (sample : Draw → ℕ)
  phi_eq : ∀ b, phi b = 2 * b + 2 * b / 5 - (b / 2147483648 * (b / 2147483648) + b / 2147483648 * (b % 2147483648) / 1073741824)
  run_eq : ∀ j a b e, run j a b e =
    if b + 3 * e ≤ a then 0 else if j = 0 ∨ 4611686018427387904 < b + 2 * e then 1 else run (j - 1) b (phi b - a) (3 * e)
  bar_eq : ∀ i a b, bar i a b =
    let s : ℝ := u (i + 1) - u i
    let r : ℝ := (a - u i) * (u (i + 1 + N) - u (i + N) : ℕ)
    if i < M ∧ u (i + N) ≤ b ∧ b + C ≤ u (i + 1 + N) ∧ s * (b - u (i + N) : ℕ) ≤ r ∧ s * (b + C - u (i + N) : ℕ) ≤ r then 0 else 1
  test_eq : ∀ q i k r s, test q i k r s =
    if excuse (q / 2) (q % 2) (top - (i * C + r / 2147483648)) (r % 2147483648) (top - (k * C + s / 2147483648)) (s % 2147483648) = 0 ∨
      owner q i k r s ≠ 0 then 0 else 1
  pick_eq : ∀ d j, pick d j = let r := randint d 0 (128 * X); if r / X % 2 = j then r % X else r % X + randint d 1 Y
  sample_eq : ∀ d, sample d =
    let r := randint d 0 (128 * X)
    let k := r % X + randint d 1 Y
    let a := r % X * C
    if phi a + 3 * C < a + k * C ∨ run (r / X / 2) a (k * C) C = 0 ∨ bar (idx (k * C)) a (k * C) = 0 then 0
    else test (r / X) (r % X) k (randint d 2 (C * 2147483648)) (randint d 3 (C * 2147483648))
  inc : ∀ i < M, u (i + N) < u (i + 1 + N) ∧ ((u (i + 1 + N) - u (i + N)) / 4294967296 + 1) ^ 2 ≤ eps
  next : ∀ i < M + 1, u (i + N) ≤ 4611686018427387904 ∧ phi (u (i + N)) + 3 + eps ≤ u i + u (i + N + N) ∧ u (i + N + N) ≤ u (M + N)
  low : ∀ i < N + 1, u i ≤ u N
  sizes : 2305843009213693952 ≤ u (M + N) ∧ u N < X * C ∧ X * C ≤ 2305843009213693952 ∧ 2 * X + 5 < 5 * Y ∧ 15 ≤ C

namespace Samp
end Samp

end Hn.Top


end

section -- 1.U.Walk.Absorb
namespace Hn.U.Walk

structure Small (f : ℝ × ℝ → ℝ) (e : ℝ) : Prop where
  pos : ∀ z ∈ sqr, |f z| ≤ e
  lip : ∀ z ∈ sqr, ∀ w ∈ sqr, ∀ δ, |z.1 - w.1| ≤ 2 * δ → |z.2 - w.2| ≤ δ → |f z - f w| ≤ e * δ

end Hn.U.Walk


end

section -- 1.U.Walk.Glue
namespace Hn.U.Walk
noncomputable section

open Walk.Fix
variable [Ops ]
set_option allowUnsafeReducibility true

structure Axis.Has (a : Axis) (f : ℝ × ℝ → ℝ) : Prop where
  v : a.v ∈ Set.Ioo 0 (2 ^ 63)
  u : a.u ∈ Set.Ioo 0 (2 ^ 63)
  e : a.e ≤ 2 ^ 31 + 2 ^ 17
  g : a.g < 29 ∧ a.lim = a.R * 2 ^ a.g ∧ a.lim ≤ 2 ^ 60
  small : Small (fun z => f z - z.1 * (a.v - 2 ^ 62) - z.2 * (a.u - 2 ^ 62)) a.e

end
end Hn.U.Walk


end

section -- 1.U.Walk.Jump
namespace Hn.U.Walk
open Walk.Fix
noncomputable section
variable [Ops ]
set_option allowUnsafeReducibility true
seal Nat.add Nat.sub Nat.mul

structure Coord (f : ℝ × ℝ → ℝ) (hi lo v n e : ℕ) : Prop where
  enc : Enc f (hi * 2 ^ 60 + lo - 2 ^ 119) (v - 2 ^ 61) (n - 2 ^ 61) e
  hi : hi < 2 ^ 62
  lo : lo < 2 ^ 60
  v : v < 2 ^ 62
  n : n < 2 ^ 62
  e : e < 2 ^ 30

structure St.Has (s : St) (f : ℝ × ℝ → ℝ × ℝ) : Prop where
  x : Coord (fun z => (f z).1) s.xh s.xl s.vx s.nx s.ex
  y : Coord (fun z => (f z).2) s.yh s.yl s.vy s.ny s.ey

structure Zoomed (f : ℝ × ℝ → ℝ) (m hi lo v n e : ℕ) : Prop where
  enc : Enc f (middle hi lo) (2 ^ m * ((v % 2 ^ 62 : ℕ) - 2 ^ 61)) (2 ^ m * ((n % 2 ^ 62 : ℕ) - 2 ^ 61)) (2 ^ m * (e * 2 ^ m : ℕ))
  hi : hi < 2 ^ 62
  lo : lo < 2 ^ 60
  e : e * 2 ^ m < 2 ^ 30

noncomputable def Within (W N R : ℕ) : Prop := |(W - 2 ^ 60 : ℝ)| + |(N - 2 ^ 60 : ℝ)| + 4 ≤ R ∧ R ≤ 2 ^ 60

structure Side.Has (s : Side) (u z : ℝ) (y : ℝ × ℝ → ℝ) : Prop where
  fits : s.Fits
  lim : 256 ≤ s.lim
  within : Within s.W s.N s.span
  eq : ∃ δ, |δ| ≤ 2 ∧ ∀ w, y w = z + (δ + (w.1 * (s.W - 2 ^ 60) + w.2 * (s.N - 2 ^ 60))) / u

namespace Format

variable (f : Format) {n : ℕ}

end Format

namespace World

variable (w : World) (L : ℕ → ℝ × ℝ → ℝ × ℝ) (f : Format) (c : Cell) (s : Packed) (p : ℕ) (G : ℝ × ℝ → ℝ × ℝ)


structure Maps : Prop where
  patch : bits c.h 16 16 = p
  src : pSrc w.P p = c.src
  lt : c.src < 256 ∧ bits c.dst 22 10 < 256
  time : c.dst % 2 ^ 22 = pTime w.P p
  gain : ∀ j < 2, (bits c.dst (43 + 8 * j) 5 = pG w.P p j ∧ c.shift j = pS w.P p j) ∧ w.Scaled f p j
  eq : ∀ z, let y j := coord w.P p f.Z j (bits c.h (8 * j) 8) (L (pSrc w.P p) z); L (bits c.dst 22 10) (F^[pTime w.P p] z) = G (y 0, y 1)
  fits : ∀ k < 2, Bends (2 ^ (f.Z - 96)) f.len (fun i j => coef c.word (f.lay k i j)) (reach w.P p f.Z 0) (reach w.P p f.Z 1) c.h fun z => if k = 0 then (G z).1 else (G z).2


end World
end
end Hn.U.Walk


end

section -- 1.U.Top.Start
namespace Hn.Top
end Hn.Top


end

section -- 1.U.Push.Link
namespace Hn.Push
end Hn.Push


end

section -- 1.U.Hub.Jet
namespace Hn.Hub
open Finset Push


structure Fmt where (n top : ℕ) (i j w : ℕ → ℕ)


structure Code where (pairs : ℕ → List (ℕ × ℕ)) (drops : ℕ → List ℕ) (k : ℕ)

noncomputable section

end

end Hn.Hub


end

section -- 1.U.Hub.Formats
namespace Hn.Hub
end Hn.Hub


end

section -- 1.U.Hub.Stage
namespace Hn.Hub
open Finset Push U

structure Flat (κ : ℝ) (φ : ℝ × ℝ → ℂ) (A B : ℝ) : Prop where
  val : ∀ z ∈ sqr, ‖φ z‖ ≤ A
  lip : ∀ z ∈ sqr, ∀ w ∈ sqr, Cmp κ z w → ‖φ z - φ w‖ ≤ B * |z.1 - w.1|

variable {κ A B A' B' a b e : ℝ} {φ ψ : ℝ × ℝ → ℂ}

structure Box where (deg : ℕ) (W κ c₀ c₁ v₀ v₁ n₀ n₁ : ℝ)

structure Stage extends Box where (M : Fmt) (rows : (ℕ → ℕ → ℕ) → ℕ → ℕ → ℕ) (Q : Lib) (γ : ℕ → ℝ) (sg m : ℕ) (a b N₀ N₁ : ℝ)

noncomputable section

namespace Stage
end Stage
end
end Hn.Hub


end

section -- 1.U.Hub.Go
namespace Hn.Hub
open Finset Push U Chance


structure Mean (μ : (Draw → ℝ) → ℝ) : Prop where
  nonneg (g) : 0 ≤ μ g
  split (g : Draw → ℕ → ℝ) {n : ℕ} : 0 < n → (∑ i ∈ range n, μ (g · i)) / n ≤ μ fun d => g (part d 0) (randint d 0 n)

variable {μ : (Draw → ℝ) → ℝ} {W : ℝ}

structure Plan where (kind sg stop : ℕ) (a b N₀ N₁ : ℝ) (want more note : ℕ)

structure Run where
  Q : Lib
  kinds : ℕ
  fmt : ℕ → Fmt
  rows : ℕ → ℕ → (ℕ → ℕ → ℕ) → ℕ → ℕ → ℕ
  γ : ℕ → ℝ
  hand : ℝ → ℝ → ℝ → ℝ → ℝ → ℝ → ℝ
  go : ℕ → ℕ → Box → Draw → ℝ

end Hn.Hub


end

section -- 1.U.Hub.Cross
namespace Hn.Hub
end Hn.Hub


end

section -- 1.U.Hub.Link
namespace Hn.Hub
open Numerics MeasureTheory Finset Chance U

open Lean Elab Term in

elab "lets% " f:term:max e:term:max xs:ident* : term => do
  let mut b ← Meta.unfoldDefinition (← instantiateMVars (← withSynthesize (elabTerm e none)))
  let mut vs := []
  while b.consumeMData.isLet do
    b := b.consumeMData
    vs := (b.letName!, b.letValue!) :: vs
    b := b.letBody!.instantiate1 b.letValue!
  return mkAppN (← elabTerm f none) (xs.map fun x => (vs.lookup x.getId).get!)

noncomputable section

end

variable {L : ℕ → ℝ × ℝ → ℝ × ℝ} {S : ℕ → Set (ℝ × ℝ)} {μ : (Draw → ℝ) → ℝ} {b f i : ℕ} {r : ℝ}

structure Walks (b : ℕ) (μ : (Draw → ℝ) → ℝ) : Prop where
  mean : Mean μ
  fail : ∀ W, 0 ≤ W → W ≤ 1 → W ≤ μ fun _ => -W
  hand (c v n) : val (1 / 2) K (par c v n) ≤ μ fun _ => hb_hand b c.1 c.2 v.1 v.2 n.1 n.2

end Hn.Hub


end

section -- 1.U.Top.Strata
namespace Hn.Top.Strata
end Hn.Top.Strata


end

section -- 1.U.Top.Tie
namespace Hn.Top
open U Numerics Chance
noncomputable section

open Lean Meta in

elab "kernel_fix " f:ident : tactic => Elab.Tactic.liftMetaFinishingTactic fun g => do
  let some e ← whnfUntil (← instantiateMVars (← g.getType)).cleanupAnnotations.appFn!.appArg! f.getId | failure
  let .app (.const unary _) x := (← getConstInfo f.getId).value!.beta (← e.getAppArgs.mapM whnfR) | failure
  (← getConstInfo unary).value!.withApp fun c args => g.assign (mkAppN (.const ``WellFounded.fix_eq c.constLevels!) (args.push x))


end
end Hn.Top


end

section -- 1.U.Test.Fair
namespace Hn.Top
open MeasureTheory ProbabilityTheory Chance Finset U Real

variable {α β : Type} {f : Draw → α}

elab "tame_calls" : tactic => Lean.Elab.Tactic.liftMetaTactic tame

macro "tame" : tactic => `(tactic| tame_calls <;> with_reducible first | exact .randint .. | apply_assumption -exfalso | fun_prop)

macro "tame_rec " eq:ident : tactic => `(tactic| intro t <;> induction t <;> intros <;>
  (conv => enter [1, _]; rw [$eq:ident]; simp only [lt_self_iff_false, false_and, reduceIte, Nat.add_sub_cancel]) <;> tame)

macro "tame_fix " h:term : tactic => `(tactic| (apply Tame.fix $h; (intro _ _ e; (beta_reduce at e); (rewrite [e]); exact rfl); intro _))


end Hn.Top


end

section -- 1.U.Test.Main
namespace Hn.Top.Test
open Chance Finset U Real Numerics
noncomputable section

variable {j : ℕ → ℕ} {g : ℕ}

structure Jobs (g : ℕ) (trial : Draw → ℕ) : Prop where
  steady : ∀ n, Tame (mc_fails · g n)
  start : Tame (mc_begin · g)
  one : ∀ d, mc_begin d g < 0 → trial d ≠ 0
  le : ∀ d n, ∑ i ∈ range n, trial (part (part d (mc_key g)) i) ≤ mc_fails d g n

end
end Hn.Top.Test


end

section -- 1.U.Test.Steady
namespace Hn.Top
end Hn.Top


end

section -- 1.U.Walk.Main
namespace Hn.U.Walk
open Chance Walk.Fix
noncomputable section
set_option allowUnsafeReducibility true
seal Nat.add Nat.sub Nat.mul
variable [Ops ] {s : Packed} {mode : ℕ} {r : ℝ} {f : ℝ × ℝ → ℝ × ℝ} {L : ℕ → ℝ × ℝ → ℝ × ℝ} {H S : ℕ → Set (ℝ × ℝ)} {cr : ℕ → ℕ} {w : World}

namespace World

structure Valid (w : World) (L : ℕ → ℝ × ℝ → ℝ × ℝ) : Prop where
  roots : ∀ σ < w.roots, ∀ z, L σ z = (2 ^ w.k σ * (6 / 5 - z.1), 2 ^ w.k σ * (6 / 5 - z.2))
  keep : w.Keeps
  formats : ∀ n, w.Holds (w.format n) L

end World

end
end Hn.U.Walk


end

section -- 1.U.Top.Link
namespace Hn.Top
end Hn.Top


end

section -- 1.U.Top.Main

end
elab "#pause" : command => for _ in [:12] do discard <| IO.wait (← IO.asTask (pure ()))

section -- 2.U.Walk.Poly
namespace Hn.U.Walk


namespace Fix
noncomputable section

variable {β : Type}

theorem fix_eq (z : β) (step : (ℕ → β) → ℕ → β) {i : ℕ} (hi : i < 4096) : fix z step i = step (below z (fix z step) i) i := by
  suffices ∀ d b u v, (∀ j < b + 2 ^ d, u j = if b ≤ j then block z step d b v j else v j) → b ≤ i → i < b + 2 ^ d →
      u i = step (below z u i) i from this 12 0 _ (Function.const ℕ z) (fun j _ => (if_pos j.zero_le).symm) i.zero_le hi
  --> ⊢ ∀ (d b : ℕ) (u v : ℕ → β), (∀ j < b + 2 ^ d, u j = if b ≤ j then block z step d b v j else v j) → b ≤ i → i < b + 2 ^ d → u i = step (below z u i) i
  intro d
  --> d : ℕ  ⊢ ∀ (b : ℕ) (u v : ℕ → β), …
  induction d with
  | zero =>
    --> ⊢ ∀ (b : ℕ) (u v : ℕ → β), (∀ j < b + 2 ^ 0, u j = if b ≤ j then block z step 0 b v j else v j) → b ≤ i → i < b + 2 ^ 0 → u i = step (below z u i) i
    intro b u v h h1 h2
    --> b : ℕ;  u v : ℕ → β;  h : ∀ j < b + 2 ^ 0, u j = if b ≤ j then block z step 0 b v j else v j
    --> h1 : b ≤ i;  h2 : i < b + 2 ^ 0
    rw [h i h2, if_pos h1]
    --> ⊢ block z step 0 b v i = step (below z u i) i
    refine congrArg (step · i) (funext fun j => ?_)
    --> j : ℕ  ⊢ below z v i j = below z u i j
    simp only [below, sel_eq, Nat.ble_eq]
    --> ⊢ (if i ≤ j then z else v j) = if i ≤ j then z else u j
    grind
  | succ d ih =>
    --> ih : ∀ (b : ℕ) (u v : ℕ → β), (∀ j < b + 2 ^ d, u j = if b ≤ j then block z step d b v j else v j) → b ≤ i → i < b + 2 ^ d → u i = step (below z u i) i
    --> ⊢ ∀ (b : ℕ) (u v : ℕ → β), (∀ j < b + 2 ^ (d + 1), u j = if b ≤ j then block z step (d + 1) b v j else v j) → b ≤ i → i < b + 2 ^ (d + 1) → u i = step (below z u i) i
    intro b u v h h1 h2
    --> b : ℕ;  u v : ℕ → β
    --> h : ∀ j < b + 2 ^ (d + 1), u j = if b ≤ j then block z step (d + 1) b v j else v j;  h1 : b ≤ i
    --> h2 : i < b + 2 ^ (d + 1)
    have e (j) : block z step (d + 1) b v j = sel ((b + 2 ^ d).ble j)
      (block z step d (b + 2 ^ d) (fun j => sel (b.ble j) (block z step d b v j) (v j)) j) (block z step d b v j) := rfl
    generalize block z step d = f at ih e
    --> f : ℕ → (ℕ → β) → ℕ → β
    --> ih : ∀ (b : ℕ) (u v : ℕ → β), (∀ j < b + 2 ^ d, u j = if b ≤ j then f b v j else v j) → …
    --> e : ∀ (j : ℕ), block z step (d + 1) b v j = sel ((b + 2 ^ d).ble j) (f (b + 2 ^ d) (fun j => sel (b.ble j) (f b v j) (v j)) j) (f b v j)
    generalize block z step (d + 1) = g at h e
    --> g : ℕ → (ℕ → β) → ℕ → β;  h : ∀ j < b + 2 ^ (d + 1), u j = if b ≤ j then g b v j else v j
    --> e : ∀ (j : ℕ), g b v j = …
    simp only [e, sel_eq, Nat.ble_eq, pow_succ] at h h2
    --> h : ∀ j < b + 2 ^ d * 2, u j = if b ≤ j then if b + 2 ^ d ≤ j then f (b + 2 ^ d) (fun j => if b ≤ j then f b v j else v j) j else f b v j else v j
    --> h2 : i < b + 2 ^ d * 2
    generalize 2 ^ d = m at *
    --> m : ℕ
    --> ih : ∀ (b : ℕ) (u v : ℕ → β), (∀ j < b + m, …) → b ≤ i → i < b + m → u i = step (below z u i) i
    --> e : ∀ (j : ℕ), g b v j = sel ((b + m).ble j) (f (b + m) (fun j => sel (b.ble j) (f b v j) (v j)) j) (f b v j)
    --> h : ∀ j < b + m * 2, u j = if b ≤ j then if b + m ≤ j then f (b + m) … j else f b v j else v j
    --> h2 : i < b + m * 2
    by_cases c : b + m ≤ i
    --> c : b + m ≤ i
    · exact ih _ u (fun j => if b ≤ j then f b v j else v j) (fun j hj => by rw [h j (by omega)]; split_ifs <;> first | rfl | omega) c (by omega)
    --> c : ¬b + m ≤ i
    · exact ih b u v (fun j hj => by rw [h j (by omega), if_neg hj.not_ge]) h1 (by omega)

#pause
namespace D

noncomputable def val (a : D) : ℝ := (a.p - a.n) / 2 ^ a.d

variable (a b : D)

@[simp] theorem val_mk (p n d : ℕ) : val ⟨p, n, d⟩ = (p - n) / 2 ^ d := rfl

#pause
@[simp] theorem val_nat (n : ℕ) : (nat n).val = n := by simp [nat]

#pause
@[simp] theorem val_neg : a.neg.val = -a.val := by simp only [neg, val]; /-> ⊢ (↑a.n - ↑a.p) / 2 ^ a.d = -((↑a.p - ↑a.n) / 2 ^ a.d) -/ ring

#pause
@[simp] theorem val_add : (a.add b).val = a.val + b.val := by
  obtain ⟨p, n, d⟩ := a
  --> p n d : ℕ  ⊢ ({ p := p, n := n, d := d }.add b).val = { p := p, n := n, d := d }.val + b.val
  obtain ⟨q, m, e⟩ := b
  --> q m e : ℕ
  --> ⊢ ({ p := p, n := n, d := d }.add { p := q, n := m, d := e }).val = { p := p, n := n, d := d }.val + { p := q, n := m, d := e }.val
  rcases le_total d e with h | h <;> obtain ⟨k, rfl⟩ := Nat.le.dest h <;> simp [add, Nat.shiftLeft_eq] <;> field_simp <;> ring

#pause
@[simp] theorem val_mul : (a.mul b).val = a.val * b.val := by simp [mul, val]; /-> ⊢ (↑a.p * ↑b.p + ↑a.n * ↑b.n - (↑a.p * ↑b.n + ↑a.n * ↑b.p)) / 2 ^ (a.d + b.d) = (↑a.p - ↑a.n) / 2 ^ a.d * ((↑b.p - ↑b.n) / 2 ^ b.d) -/ ring

#pause
@[simp] theorem val_pos (k : ℕ) : (a.pos k).val = k * max a.val 0 := by
  rw [val, val, ← zero_div (2 ^ a.d), max_div_div_right (by positivity)]
  --> ⊢ (↑(pos k a).p - ↑(pos k a).n) / 2 ^ (pos k a).d = ↑k * (max (↑a.p - ↑a.n) 0 / 2 ^ a.d)
  rcases le_total a.p a.n with h | h <;> simp [pos, h, mul_div_assoc]

#pause
@[simp] theorem val_abs : a.abs.val = |a.val| := by simp [abs]

#pause
@[simp] theorem le_iff : a.le b ↔ a.val ≤ b.val := by
  rw [← add_neg_nonpos_iff, ← val_neg, ← val_add, val, div_le_iff₀ (by positivity)]
  --> ⊢ a.le b = true ↔ ↑(a.add b.neg).p - ↑(a.add b.neg).n ≤ 0 * 2 ^ (a.add b.neg).d
  simp [le]

#pause
end D


namespace P

@[simp] noncomputable def val (α : ℕ → ℕ) : P → ℝ
  | c d => d.val
  | x a q r => α a * q.val α + r.val α

variable {α : ℕ → ℕ} (p s : P)

@[simp] theorem val_neg : p.neg.val α = -p.val α := by induction p <;> simp_all [neg, add_comm]

#pause
@[simp] theorem val_scale (k : D) : (p.scale k).val α = k.val * p.val α := by induction p <;> simp_all [scale, mul_add, mul_left_comm]

#pause
@[simp] theorem val_add : (p.add s).val α = p.val α + s.val α := by
  induction p generalizing s with
  --> d : D  ⊢ val α ((c d).add s) = val α (c d) + val α s
  | c d => induction s <;> simp_all [add, add_left_comm]
  | x a q r hq hr =>
    --> a : ℕ;  q r : P;  hq : ∀ (s : P), val α (q.add s) = val α q + val α s
    --> hr : ∀ (s : P), val α (r.add s) = val α r + val α s
    --> ⊢ val α ((x a q r).add s) = val α (x a q r) + val α s
    induction s with
    --> d : D  ⊢ val α ((x a q r).add (c d)) = val α (x a q r) + val α (c d)
    | c d => exact (congrArg _ (hr (c d))).trans (add_assoc ..).symm
    | x b s t _ ht =>
      --> b : ℕ;  t : P;  q_ih✝ : val α ((x a q r).add s) = val α (x a q r) + val α s
      --> ht : val α ((x a q r).add t) = val α (x a q r) + val α t
      --> ⊢ val α ((x a q r).add (x b s t)) = val α (x a q r) + val α (x b s t)
      change val α (sel (b.ble a) (sel (a.ble b) (x a (q.add s) (r.add t)) (x a q (r.add (x b s t)))) (x b s ((x a q r).add t))) = _
      --> ⊢ val α (sel (b.ble a) (sel (a.ble b) (x a (q.add s) (r.add t)) (x a q (r.add (x b s t)))) (x b s ((x a q r).add t))) = val α (x a q r) + val α (x b s t)
      simp only [sel_eq, Nat.ble_eq]
      --> ⊢ val α (if b ≤ a then if a ≤ b then x a (q.add s) (r.add t) else x a q (r.add (x b s t)) else x b s ((x a q r).add t)) = val α (x a q r) + val α (x b s t)
      split_ifs <;> simp only [val, hq, hr, ht] <;> grind

#pause
@[simp] theorem val_times (a : ℕ) : (p.times a).val α = α a * p.val α := by
  induction p with
  --> d : D  ⊢ val α (times a (c d)) = ↑(α a) * val α (c d)
  | c d => simp [times]
  | x b q r hq hr =>
    --> b : ℕ;  q r : P;  hq : val α (times a q) = ↑(α a) * val α q
    --> hr : val α (times a r) = ↑(α a) * val α r  ⊢ val α (times a (x b q r)) = ↑(α a) * val α (x b q r)
    change val α (sel (b.ble a) (x a (x b q r) zero) (x b (q.times a) (r.times a))) = _
    --> ⊢ val α (sel (b.ble a) (x a (x b q r) zero) (x b (times a q) (times a r))) = ↑(α a) * val α (x b q r)
    cases b.ble a <;> simp [hq, hr, mul_add, mul_left_comm]

#pause
@[simp] theorem val_mul : (p.mul s).val α = p.val α * s.val α := by induction p <;> simp_all [mul, add_mul, mul_assoc]

#pause
theorem le_up {bound : ℕ → ℕ} (h : ∀ a, α a ≤ bound a) : p.val α ≤ (p.up bound).val := by
  induction p with
  --> d : D  ⊢ val α (c d) ≤ (up bound (c d)).val
  | c d => rfl
  | x a q r hq hr =>
    --> a : ℕ;  q r : P;  hq : val α q ≤ (up bound q).val;  hr : val α r ≤ (up bound r).val
    --> ⊢ val α (x a q r) ≤ (up bound (x a q r)).val
    change _ ≤ (((q.up bound).pos (bound a)).add (r.up bound)).val
    --> ⊢ val α (x a q r) ≤ ((D.pos (bound a) (up bound q)).add (up bound r)).val
    grw [D.val_add, D.val_pos, val, ← h, ← le_max_left, hq, hr]

#pause
end P

end
end Fix
end Hn.U.Walk


end

section -- 2.U.Walk.Fix
namespace Hn.U.Walk.Fix
noncomputable section


theorem Ops.add_eq [Ops] {a b : ℕ} (h : a + b < 2 ^ 64) : add a b = a + b := by simp only [eq]; /-> ⊢ Min.min (a + b) 18446744073709551615 = a + b -/ omega


#pause
variable [Ops ]

noncomputable abbrev field (x s n : ℕ) : ℕ := sel (n.beq 0) (sel (s.beq 0) x (x / 2 ^ s)) (sel (s.beq 0) x (x / 2 ^ s) % 2 ^ n)

noncomputable abbrev E.val (v : ℕ → ℕ) (e : E) : ℕ :=
  E.rec (fun n => n) (fun j => field (v j)) (fun _ _ a b => a + b) (fun _ _ => Ops.add) (fun _ _ => Ops.sub) (fun _ _ a b => a * b)
    (fun _ k a => a % 2 ^ k) (fun _ => Ops.pin) e

noncomputable def V.Has (α : ℕ → ℕ) (a : V) (x : ℕ) : Prop := a.ok → a.lo ≤ x ∧ x ≤ a.hi ∧ a.p.val α = x

variable {α : ℕ → ℕ}

theorem V.has_bad {x : ℕ} : bad.Has α x := nofun

#pause
theorem V.Has.div {a : V} {x j s : ℕ} (h : a.Has α x) (e : a.ok → s ≠ 0 → α (j + 4096 * s) = x % 2 ^ s) :
    (a.div j s).Has α (x / 2 ^ s) := by
  by_cases hs : s = 0
  --> hs : s = 0
  · simpa [V.div, hs] using h
  --> hs : ¬s = 0
  simp only [V.div, sel_eq, Nat.beq_eq, if_neg hs]
  --> ⊢ Has α { ok := a.ok, lo := a.lo / 2 ^ s, hi := a.hi / 2 ^ s, p := P.scale { p := 1, n := 0, d := s } (a.p.add (P.atom (j + 4096 * s)).neg) } (x / 2 ^ s)
  refine fun o => ⟨Nat.div_le_div_right (h o).1, Nat.div_le_div_right (h o).2.1, ?_⟩
  --> o : { ok := a.ok, lo := a.lo / 2 ^ s, hi := a.hi / 2 ^ s, p := P.scale { p := 1, n := 0, d := s } (a.p.add (P.atom (j + 4096 * s)).neg) }.ok = true
  --> ⊢ P.val α ….p = ↑(x / 2 ^ s)
  have : (x : ℝ) = 2 ^ s * (x / 2 ^ s : ℕ) + (x % 2 ^ s : ℕ) := by exact_mod_cast (Nat.div_add_mod ..).symm
  simp [e o hs, (h o).2.2, this]

#pause
theorem E.has {a : ℕ → V} {v : ℕ → ℕ} (h : ∀ j, (a j).Has α (v j))
    (low : ∀ j k, (a j).ok → k ≠ 0 → α (j + 4096 * k) = v j % 2 ^ k) (e : E) : (e.abs a).Has α (e.val v) := by
  induction e with
  --> n : ℕ  ⊢ V.Has α (abs a (C n)) (val v (C n))
  | C n => exact fun _ => ⟨le_rfl, le_rfl, D.val_nat n⟩
  | F j s n =>
    --> j s n : ℕ  ⊢ V.Has α (abs a (F j s n)) (val v (F j s n))
    have e : sel (s.beq 0) (v j) (v j / 2 ^ s) = v j / 2 ^ s := by cases s <;> simp
    simp only [abs, val, field, e]
    --> ⊢ V.Has α ((sel (n.beq 0) (a j) ((a j).mod j (s + n))).div j s) (sel (n.beq 0) (v j / 2 ^ s) (v j / 2 ^ s % 2 ^ n))
    cases n with
    --> ⊢ V.Has α ((sel (Nat.beq 0 0) (a j) ((a j).mod j (s + 0))).div j s) (sel (Nat.beq 0 0) (v j / 2 ^ s) (v j / 2 ^ s % 2 ^ 0))
    | zero => exact (h j).div (low j s)
    | succ n =>
      --> ⊢ V.Has α ((sel ((n + 1).beq 0) (a j) ((a j).mod j (s + (n + 1)))).div j s) (sel ((n + 1).beq 0) (v j / 2 ^ s) (v j / 2 ^ s % 2 ^ (n + 1)))
      rw [← Nat.mod_mul_right_div_self, ← pow_add]
      --> ⊢ V.Has α … (sel ((n + 1).beq 0) (v j / 2 ^ s) (v j % 2 ^ (s + (n + 1)) / 2 ^ s))
      refine V.Has.div (fun o => ⟨Nat.zero_le _, ?_, ?_⟩) fun o hs => ?_
      --> o : (sel ((n + 1).beq 0) (a j) ((a j).mod j (s + (n + 1)))).ok = true
      --> ⊢ v j % 2 ^ (s + (n + 1)) ≤ (sel ((n + 1).beq 0) (a j) ((a j).mod j (s + (n + 1)))).hi
      · exact le_min ((Nat.mod_le ..).trans (h j o).2.1) (Nat.le_pred_of_lt (Nat.mod_lt _ (by positivity)))
      --> o : (sel ((n + 1).beq 0) (a j) ((a j).mod j (s + (n + 1)))).ok = true
      --> ⊢ P.val α (sel ((n + 1).beq 0) (a j) ((a j).mod j (s + (n + 1)))).p = ↑(v j % 2 ^ (s + (n + 1)))
      · simp [V.mod, low j _ o]
      --> o : (sel ((n + 1).beq 0) (a j) ((a j).mod j (s + (n + 1)))).ok = true;  hs : s ≠ 0
      --> ⊢ α (j + 4096 * s) = v j % 2 ^ (s + (n + 1)) % 2 ^ s
      · rw [low j s o hs, pow_add, Nat.mod_mul_right_mod]
  | K x k hx =>
    --> x : E;  k : ℕ;  hx : V.Has α (abs a x) (val v x)  ⊢ V.Has α (abs a (x.K k)) (val v (x.K k))
    intro o
    --> o : (abs a (x.K k)).ok = true
    --> ⊢ (abs a (x.K k)).lo ≤ val v (x.K k) ∧ val v (x.K k) ≤ (abs a (x.K k)).hi ∧ P.val α (abs a (x.K k)).p = ↑(val v (x.K k))
    obtain ⟨o, c⟩ := Bool.and_eq_true_iff.1 o
    rw [show val v (K x k) = val v x from Nat.mod_eq_of_lt ((hx o).2.1.trans_lt (Nat.blt_eq.mp c))]
    --> ⊢ (abs a (x.K k)).lo ≤ val v x ∧ val v x ≤ (abs a (x.K k)).hi ∧ P.val α (abs a (x.K k)).p = ↑(val v x)
    exact hx o
  --> x : E;  k : ℕ;  hx : V.Has α (abs a x) (val v x)  ⊢ V.Has α (abs a (x.Q k)) (val v (x.Q k))
  | Q x k hx => rwa [show val v (Q x k) = val v x from (Ops.eq ..).2.2.2.2]
  | _ x y hx hy =>
    simp only [abs, val]
    simp only [← abs.eq_1, ← val.eq_1]
    intro o
    simp only [Bool.and_eq_true, Nat.ble_eq, Nat.add_eq] at o
    obtain ⟨_, _, ex⟩ := hx (by tauto)
    obtain ⟨_, _, ey⟩ := hy (by tauto)
    first | rw [Ops.add_eq (by omega)] | try simp only [Ops.eq]
    refine ⟨by dsimp; gcongr, by dsimp; gcongr, ?_⟩
    simp (disch := omega) [ex, ey, sub_eq_add_neg]

#pause
namespace G

@[simp] noncomputable def val (ρ : Env) : G → ℝ
  | c d => d.val
  | word e => e.val ρ.v
  | inp n => ρ.x n
  | real n => ρ.real n
  | got n => ρ.got n
  | miss u n => ρ.real u * (ρ.got n - ρ.real n)
  | add a b => a.val ρ + b.val ρ
  | mul a b => a.val ρ * b.val ρ

variable (ρ : Env) (a b : G)

@[simp] theorem val_add : (a + b).val ρ = a.val ρ + b.val ρ := rfl

#pause
@[simp] theorem val_mul : (a * b).val ρ = a.val ρ * b.val ρ := rfl

#pause
@[simp] theorem val_sub : (a - b).val ρ = a.val ρ - b.val ρ := (val_add ρ a _).trans (by simp [sub_eq_add_neg])

#pause
@[simp] theorem val_sum (n : ℕ) (f : ℕ → G) : (sum n f).val ρ = ∑ k ∈ Finset.range n, (f k).val ρ := by
  induction n <;> simp_all [sum, Finset.sum_range_succ]

#pause
end G

namespace R

noncomputable def Has (α : ℕ → ℕ) (a : R) (x : ℝ) : Prop := a.ok → |x - a.p.val α| ≤ a.err.val ∧ |a.mid.val - x| ≤ a.rad.val

theorem le_cross {m e n f : D} {x x' y y' : ℝ} (hm : |x| ≤ m.val) (he : |x - x'| ≤ e.val) (hn : |y| ≤ n.val) (hf : |y - y'| ≤ f.val) :
    |x * y - x' * y'| ≤ (cross m e n f).val := by
  simp only [cross, D.val_add, D.val_mul]
  --> ⊢ |x * y - x' * y'| ≤ m.val * f.val + e.val * (n.val + f.val)
  have := (abs_nonneg _).trans hm
  --> this : 0 ≤ m.val
  have := (abs_nonneg _).trans he
  --> this : 0 ≤ e.val
  grw [show x * y - x' * y' = x * (y - y') + (x - x') * (y - (y - y')) by ring, abs_add_le, abs_mul, abs_mul, abs_sub y (_ - _)]
  --> ⊢ |x| * |y - y'| + |x - x'| * (|y| + |y - y'|) ≤ m.val * f.val + e.val * (n.val + f.val)
  gcongr

#pause
variable {a : R} {x : ℝ} {bound : ℕ → ℕ}

theorem Has.mag (h : a.Has α x) (o : a.ok) : |x| ≤ a.mag.val := by
  have := (h o).2
  --> this : |a.mid.val - x| ≤ a.rad.val
  rw [R.mag, D.val_add, D.val_abs]
  --> ⊢ |x| ≤ |a.mid.val| + a.rad.val
  grind

#pause
theorem Has.range (h : a.Has α x) (o : a.ok) (hb : ∀ a, α a ≤ bound a) : x ≤ (a.up bound).val ∧ -x ≤ (a.down bound).val := by
  have := abs_le.1 (h o).1
  --> this : -a.err.val ≤ x - P.val α a.p ∧ x - P.val α a.p ≤ a.err.val
  grw [up, down, D.val_add, D.val_add, ← P.le_up _ hb, ← P.le_up _ hb, P.val_neg]
  --> ⊢ x ≤ P.val α a.p + a.err.val ∧ -x ≤ -P.val α a.p + a.err.val
  constructor <;> linarith

#pause
theorem has_word {a : V} {x : ℕ} (h : a.Has α x) : (word a).Has α x := fun o => by
  --> ⊢ |↑x - P.val α (word a).p| ≤ (word a).err.val ∧ |(word a).mid.val - ↑x| ≤ (word a).rad.val
  simpa [word, abs_le, (h o).2.2] using (h o).2.1

#pause
theorem has_bad : bad.Has α x := nofun

#pause
end R

theorem G.has {v inp num} {unit : Name → Bool} {ρ : Env} (hv : ∀ e : E, (e.abs v).Has α (e.val ρ.v)) (hi : ∀ n, V.Has α (inp n) (ρ.x n))
    (hn : ∀ n, R.Has α (num n) (ρ.real n)) (hg : ∀ n, (num n).ok → ρ.got n = (num n).p.val α) (hu : ∀ n, unit n → |ρ.real n| ≤ 1) (g : G) :
    (g.abs v inp num unit).Has α (g.val ρ) := by
  induction g with
  --> d : D  ⊢ R.Has α (abs v inp num unit (c d)) (val ρ (c d))
  | c d => simp [abs, R.Has]
  --> e : E  ⊢ R.Has α (abs v inp num unit (word e)) (val ρ (word e))
  | word e => exact R.has_word (hv e)
  --> n : Name  ⊢ R.Has α (abs v inp num unit (G.inp n)) (val ρ (G.inp n))
  | inp n => exact R.has_word (hi n)
  --> n : Name  ⊢ R.Has α (abs v inp num unit (real n)) (val ρ (real n))
  | real n => exact hn n
  --> n : Name  ⊢ R.Has α (abs v inp num unit (got n)) (val ρ (got n))
  | got n => exact fun o => by simpa [abs, hg n o] using (abs_sub_le ..).trans (add_le_add (hn n o).2 (hn n o).1)
  | miss u n =>
    --> u n : Name  ⊢ R.Has α (abs v inp num unit (miss u n)) (val ρ (miss u n))
    intro o
    --> o : (abs v inp num unit (miss u n)).ok = true
    --> ⊢ |val ρ (miss u n) - P.val α (abs v inp num unit (miss u n)).p| ≤ (abs v inp num unit (miss u n)).err.val ∧ |(abs v inp num unit (miss u n)).mid.val - val ρ (miss u n)| ≤ (abs v inp num unit (miss u n)).rad.val
    obtain ⟨o, q⟩ := Bool.and_eq_true_iff.1 o
    --> o : unit u = true;  q : (num n).ok = true
    simpa [abs, hg n q, abs_sub_comm] using mul_le_mul (hu u o) (hn n q).1 (abs_nonneg _) zero_le_one
  | add a b ha hb =>
    --> a b : G;  ha : R.Has α (abs v inp num unit a) (val ρ a)
    --> hb : R.Has α (abs v inp num unit b) (val ρ b)
    --> ⊢ R.Has α (abs v inp num unit (a.add b)) (val ρ (a.add b))
    intro o
    --> o : (abs v inp num unit (a.add b)).ok = true
    --> ⊢ |val ρ (a.add b) - P.val α (abs v inp num unit (a.add b)).p| ≤ (abs v inp num unit (a.add b)).err.val ∧ |(abs v inp num unit (a.add b)).mid.val - val ρ (a.add b)| ≤ (abs v inp num unit (a.add b)).rad.val
    obtain ⟨o, q⟩ := Bool.and_eq_true_iff.1 o
    simp only [abs, val, P.val_add, D.val_add, add_sub_add_comm]
    exact ⟨norm_add_le_of_le (E := ℝ) (ha o).1 (hb q).1, norm_add_le_of_le (E := ℝ) (ha o).2 (hb q).2⟩
  | mul a b ha hb =>
    --> a b : G;  ha : R.Has α (abs v inp num unit a) (val ρ a)
    --> hb : R.Has α (abs v inp num unit b) (val ρ b)
    --> ⊢ R.Has α (abs v inp num unit (a.mul b)) (val ρ (a.mul b))
    intro o
    --> o : (abs v inp num unit (a.mul b)).ok = true
    --> ⊢ |val ρ (a.mul b) - P.val α (abs v inp num unit (a.mul b)).p| ≤ (abs v inp num unit (a.mul b)).err.val ∧ |(abs v inp num unit (a.mul b)).mid.val - val ρ (a.mul b)| ≤ (abs v inp num unit (a.mul b)).rad.val
    obtain ⟨o, q⟩ := Bool.and_eq_true_iff.1 o
    simp only [abs, val, P.val_mul, D.val_mul]
    exact ⟨R.le_cross (ha.mag o) (ha o).1 (hb.mag q) (hb q).1, R.le_cross (D.val_abs _).ge (ha o).2 (D.val_abs _).ge (hb q).2⟩


#pause
noncomputable def Theory.Holds (th : Theory) (ρ : Env) : Prop := ∀ n, ρ.real n = (th.defn n).val ρ ∧ (th.unit n → |ρ.real n| ≤ 1)

namespace Prog

variable (p : Prog) (th : Theory) (x : Name → ℕ)

noncomputable abbrev run : ℕ → ℕ := fix 0 fun v i => I.rec (E.val v) (fun n => x n % 2 ^ th.width n) (fun s => field (s.e.val v) 0 s.n) (p.code.get i)

noncomputable abbrev out (k : ℕ) : ℕ := (p.outs.get k).val (p.run th x)

noncomputable def atom (a : ℕ) : ℕ := min (p.bound th a) (if 4096 ≤ a then p.run th x (a % 4096) % 2 ^ (a / 4096) else
  if let .num s := p.code.get a then s.low.val (p.run th x) + 2 ^ s.t * p.run th x a else p.run th x a)

noncomputable def got (n : Name) : ℝ := (p.number n (p.loc n)).p.val (p.atom th x)

noncomputable abbrev env (ω : Name → ℝ) : Env := ⟨p.run th x, fun n => x n % 2 ^ th.width n, p.got th x, ω⟩

theorem atom_le (a : ℕ) : p.atom th x a ≤ p.bound th a := min_le_left ..

#pause
noncomputable def Good (ω : Name → ℝ) (j : ℕ) : Prop :=
  j < 4096 ∧ (p.abs th j).Has (p.atom th x) (p.run th x j) ∧ ∀ n, (p.number n j).Has (p.atom th x) (ω n)

variable {p th x } {ω : Name → ℝ} {i : ℕ}

theorem has_word (h : ∀ j < i, p.Good th x ω j) {v : ℕ → ℕ} (hv : ∀ j < i, v j = p.run th x j) (e : E) :
    (e.abs (below .bad (p.abs th) i)).Has (p.atom th x) (e.val v) := by
  refine E.has (fun j => ?_) (fun j k => ?_) e <;> simp only [below, sel_eq, Nat.ble_eq, ← not_lt, ite_not] <;> split_ifs with c
  --> j : ℕ;  c : j < i  ⊢ V.Has (p.atom th x) (p.abs th j) (v j)
  · exact hv j c ▸ (h j c).2.1
  --> j : ℕ;  c : ¬j < i  ⊢ V.Has (p.atom th x) V.bad (v j)
  · nofun
  --> j k : ℕ;  c : j < i  ⊢ (p.abs th j).ok = true → k ≠ 0 → p.atom th x (j + 4096 * k) = v j % 2 ^ k
  · intro _ hk
    --> a✝ : (p.abs th j).ok = true;  hk : k ≠ 0
    have := (h j c).1
    --> this : j < 4096
    have e : 4096 ≤ j + 4096 * k ∧ (j + 4096 * k) / 4096 = k ∧ (j + 4096 * k) % 4096 = j := by omega
    simp only [atom, bound, sel_eq, Nat.ble_eq, e, hv j c]
    --> ⊢ min (if True then 2 ^ k else I.rec (fun x => 0) (fun n => 2 ^ th.width n - 1) Num.hi (p.code.get (j + 4096 * k))) (if True then p.run th x j % 2 ^ k else match p.code.get (j + 4096 * k) with | I.num s => E.val (p.run th x) s.low + 2 ^ s.t * p.run th x (j + 4096 * k) | x_1 => p.run th x (j + 4096 * k)) = p.run th x j % 2 ^ k
    exact min_eq_right (Nat.mod_lt _ (Nat.two_pow_pos k)).le
  --> j k : ℕ;  c : ¬j < i  ⊢ V.bad.ok = true → k ≠ 0 → p.atom th x (j + 4096 * k) = v j % 2 ^ k
  · nofun

#pause
theorem has_ghost (H : th.Holds (p.env th x ω)) (h : ∀ j < i, p.Good th x ω j) (g : G) :
    (p.ghost th i g).Has (p.atom th x) (g.val (p.env th x ω)) := by
  have hw := has_word h fun _ _ => rfl
  --> hw : ∀ (e : E), V.Has (p.atom th x) (E.abs (below V.bad (p.abs th) i) e) (E.val (p.run th x) e)
  refine G.has hw (fun n => ?_) (fun n => ?_) (fun n => ?_) (fun n => (H n).2) g
  --> n : Name  ⊢ V.Has (p.atom th x) (p.input th (below V.bad (p.abs th) i) n) ((p.env th x ω).x n)
  · rw [input, sel_eq]
    --> ⊢ V.Has (p.atom th x) (if (th.width n).beq 0 = true then { ok := true, lo := 0, hi := 0, p := P.zero } else I.rec (fun x => V.bad) (fun m => if m = n then below V.bad (p.abs th) i (p.loc n) else V.bad) (fun x => V.bad) (p.code.get (p.loc n))) ((p.env th x ω).x n)
    split_ifs with c
    --> c : (th.width n).beq 0 = true
    --> ⊢ V.Has (p.atom th x) { ok := true, lo := 0, hi := 0, p := P.zero } ((p.env th x ω).x n)
    · simp [V.Has, Nat.beq_eq.mp c, Nat.mod_one]
    --> c : ¬(th.width n).beq 0 = true
    --> ⊢ V.Has (p.atom th x) (I.rec (fun x => V.bad) … (fun x => V.bad) (p.code.get (p.loc n))) ((p.env th x ω).x n)
    rcases e : p.code.get (p.loc n) with _ | m | _ <;> try exact V.has_bad
    --> m : Name;  e : p.code.get (p.loc n) = I.inp m
    --> ⊢ V.Has (p.atom th x) (I.rec (fun x => V.bad) … (fun x => V.bad) (I.inp m)) ((p.env th x ω).x n)
    dsimp only
    --> ⊢ V.Has (p.atom th x) (if m = n then below V.bad (p.abs th) i (p.loc n) else V.bad) (x n % 2 ^ th.width n)
    split_ifs with hm <;> try exact V.has_bad
    --> hm : m = n  ⊢ V.Has (p.atom th x) (below V.bad (p.abs th) i (p.loc n)) (x n % 2 ^ th.width n)
    by_cases c : i ≤ p.loc n
    --> c : i ≤ p.loc n
    · simp [V.Has, c, V.bad]
    --> c : ¬i ≤ p.loc n
    have : p.run th x (p.loc n) = x n % 2 ^ th.width n := by rw [run, fix_eq _ _ (h _ (not_le.1 c)).1, e, hm]
    rw [← this]
    --> ⊢ V.Has (p.atom th x) (below V.bad (p.abs th) i (p.loc n)) (p.run th x (p.loc n))
    exact hw (.F (p.loc n) 0 0)
  --> n : Name  ⊢ R.Has (p.atom th x) (below R.bad (p.number n) i (p.loc n)) ((p.env th x ω).real n)
  all_goals simp only [below, sel_eq, Nat.ble_eq]; split_ifs with c
  --> c : i ≤ p.loc n  ⊢ R.Has (p.atom th x) R.bad (ω n)
  exacts [R.has_bad, (h _ (not_le.1 c)).2.2 n, (nofun), fun _ => rfl]

#pause
theorem unwrap {l e w N T hi : ℕ} (hl : l < T) (hh : hi < T * N) (h0 : (0 : ℝ) ≤ l + T * (e - w * N)) (h1 : (l + T * (e - w * N) : ℝ) ≤ hi) :
    ((e % N : ℕ) : ℝ) = e - w * N := by
  have h0 : (0 : ℤ) ≤ l + T * (e - w * N) := by exact_mod_cast h0
  have h1 : (l + T * (e - w * N) : ℤ) ≤ hi := by exact_mod_cast h1
  have : (e - w * N : ℤ) % N = e - w * N := Int.emod_eq_of_lt (by nlinarith) (by nlinarith)
  rw [Int.sub_mul_emod_self_right, ← Int.natCast_mod] at this
  --> this : ↑(e % N) = ↑e - ↑w * ↑N
  generalize e % N = r at this
  --> r : ℕ;  this : ↑r = ↑e - ↑w * ↑N  ⊢ ↑r = ↑e - ↑w * ↑N
  simpa using congrArg ((↑) : ℤ → ℝ) this

#pause
theorem good_step (H : th.Holds (p.env th x ω)) (h : ∀ j < i, p.Good th x ω j) (c : p.check th i) : p.Good th x ω i := by
  rw [check, Bool.and_eq_true, Nat.blt_eq] at c
  --> c : i < 4096 ∧ I.rec (fun x => true) (fun x => true) (p.checkNum th i) (p.code.get i) = true
  obtain ⟨hi, c⟩ := c
  --> hi : i < 4096;  c : I.rec (fun x => true) (fun x => true) (p.checkNum th i) (p.code.get i) = true
  have er : p.run th x i = _ := fix_eq _ _ hi
  --> er : p.run th x i = I.rec (E.val (below 0 (fix 0 fun v i => I.rec (E.val v) (fun n => x n % 2 ^ th.width n) (fun s => field (E.val v s.e) 0 s.n) (p.code.get i)) i)) (fun n => x n % 2 ^ th.width n) (fun s => field (E.val (below 0 (fix 0 fun v i => I.rec (E.val v) (fun n => x n % 2 ^ th.width n) (fun s => field (E.val v s.e) 0 s.n) (p.code.get i)) i) s.e) 0 s.n) (p.code.get i)
  have ea := (congrFun (abs.eq_1 p th) i).trans (fix_eq _ _ hi)
  rw [← abs] at ea
  --> ea : p.abs th i = I.rec (E.abs (below V.bad (p.abs th) i)) (fun n => { ok := true, lo := 0, hi := 2 ^ th.width n - 1, p := P.atom i }) (fun s => { ok := true, lo := s.lo, hi := s.hi / 2 ^ s.t, p := P.scale { p := 1, n := 0, d := s.t } ((P.atom i).add (E.abs (below V.bad (p.abs th) i) s.low).p.neg) }) (p.code.get i)
  have eα := atom.eq_1 p th x i
  --> eα : p.atom th x i = min (p.bound th i) (if 4096 ≤ i then p.run th x (i % 4096) % 2 ^ (i / 4096) else match p.code.get i with | I.num s => E.val (p.run th x) s.low + 2 ^ s.t * p.run th x i | x_1 => p.run th x i)
  simp only [bound, sel_eq, Nat.ble_eq, if_neg hi.not_ge] at eα
  --> eα : p.atom th x i = min (I.rec (fun x => 0) (fun n => 2 ^ th.width n - 1) Num.hi (p.code.get i)) (match p.code.get i with | I.num s => … | x_1 => p.run th x i)
  have h1 := has_word h fun _ _ => rfl
  --> h1 : ∀ (e : E), V.Has (p.atom th x) (E.abs (below V.bad (p.abs th) i) e) (E.val (p.run th x) e)
  have h2 := has_word h (v := below 0 (p.run th x) i) fun j hj => by simp [hj.not_ge]
  --> h2 : ∀ (e : E), V.Has (p.atom th x) (E.abs (below V.bad (p.abs th) i) e) (E.val (below 0 (p.run th x) i) e)
  simp only [Good, hi, true_and, number, ea]
  generalize p.code.get i = s at er eα c
  --> s : I;  er : p.run th x i = I.rec … (fun n => x n % 2 ^ th.width n) … s
  --> eα : p.atom th x i = min (I.rec (fun x => 0) (fun n => 2 ^ th.width n - 1) Num.hi s) (match s with | I.num s => … | x_1 => p.run th x i)
  --> c : I.rec (fun x => true) (fun x => true) (p.checkNum th i) s = true  ⊢ (long)
  rcases s with e | n | s <;> dsimp only at er eα c ⊢
  --> e : E;  er : p.run th x i = E.val … e;  eα : p.atom th x i = min 0 (p.run th x i);  c : true = true
  --> ⊢ V.Has (p.atom th x) (E.abs (below V.bad (p.abs th) i) e) (p.run th x i) ∧ ∀ (n : Name), R.Has (p.atom th x) R.bad (ω n)
  · exact ⟨er ▸ h2 e, nofun⟩
  --> n : Name;  er : p.run th x i = x n % 2 ^ th.width n
  --> eα : p.atom th x i = min (2 ^ th.width n - 1) (p.run th x i);  c : true = true
  --> ⊢ V.Has (p.atom th x) { ok := true, lo := 0, hi := 2 ^ th.width n - 1, p := P.atom i } (p.run th x i) ∧ ∀ (n : Name), R.Has (p.atom th x) R.bad (ω n)
  · have : p.run th x i ≤ 2 ^ th.width n - 1 := er ▸ Nat.le_pred_of_lt (Nat.mod_lt _ (Nat.two_pow_pos _))
    exact ⟨by simp [V.Has, eα, this], nofun⟩
  --> s : Num;  er : p.run th x i = …
  --> eα : p.atom th x i = min s.hi (E.val (p.run th x) s.low + 2 ^ s.t * p.run th x i)
  --> c : p.checkNum th i s = true
  --> ⊢ V.Has (p.atom th x) { ok := true, lo := s.lo, hi := s.hi / 2 ^ s.t, p := P.scale { p := 1, n := 0, d := s.t } ((P.atom i).add (E.abs (below V.bad (p.abs th) i) s.low).p.neg) } (p.run th x i) ∧ ∀ (n : Name), R.Has (p.atom th x) { ok := decide (s.name = n), p := P.x i (P.c s.ulp) (P.c s.off), err := s.err, mid := D.nat 0, rad := s.mag } (ω n)
  simp only [checkNum, Bool.and_eq_true, Bool.ite_eq_true_distrib, and_assoc, Nat.blt_eq, Nat.ble_eq, Nat.beq_eq, Bool.not_eq_true', ← Bool.not_eq_true,
    D.le_iff, D.val_add, D.val_mul, D.val_neg, D.val_nat, sel_eq, not_le, Nat.cast_zero] at c
  obtain ⟨ol, oe, or, oδ, hm, hu, hd, c⟩ := c
  --> ol : (E.abs (below V.bad (p.abs th) i) s.low).ok = true
  --> oe : (E.abs (below V.bad (p.abs th) i) s.e).ok = true;  or : (p.ghost th i (th.defn s.name)).ok = true
  --> oδ : (p.ghost th i (G.c s.ulp * (G.word s.low + G.nat (2 ^ s.t) * (G.word s.e - G.nat (s.wrap * 2 ^ s.n))) - th.defn s.name)).ok = true
  --> hm : (if th.unit s.name = true then D.nat 1 else (p.ghost th i (th.defn s.name)).mag).val ≤ s.mag.val
  --> hu : (R.up (p.bound th) (p.ghost th i (G.c s.ulp * (G.word s.low + G.nat (2 ^ s.t) * (G.word s.e - G.nat (s.wrap * 2 ^ s.n))) - th.defn s.name))).val + s.off.val ≤ s.err.val
  --> hd : (R.down (p.bound th) (p.ghost th i (G.c s.ulp * (G.word s.low + G.nat (2 ^ s.t) * (G.word s.e - G.nat (s.wrap * 2 ^ s.n))) - th.defn s.name))).val ≤ s.err.val + s.off.val
  obtain ⟨-, l1, l2⟩ := h1 _ ol
  --> l1 : E.val (p.run th x) s.low ≤ (E.abs (below V.bad (p.abs th) i) s.low).hi
  --> l2 : P.val (p.atom th x) (E.abs (below V.bad (p.abs th) i) s.low).p = ↑(E.val (p.run th x) s.low)
  obtain ⟨e0, e1, e2⟩ := h1 _ oe
  --> e0 : (E.abs (below V.bad (p.abs th) i) s.e).lo ≤ E.val (p.run th x) s.e
  --> e1 : E.val (p.run th x) s.e ≤ (E.abs (below V.bad (p.abs th) i) s.e).hi
  --> e2 : P.val (p.atom th x) (E.abs (below V.bad (p.abs th) i) s.e).p = ↑(E.val (p.run th x) s.e)
  rw [Nat.cast_injective ((h2 _ oe).2.2.symm.trans e2)] at er
  --> er : p.run th x i = field (E.val (p.run th x) s.e) 0 s.n
  replace hm : |ω s.name| ≤ s.mag.val := by
    refine le_trans ?_ hm
    --> ⊢ |ω s.name| ≤ (if th.unit s.name = true then D.nat 1 else (p.ghost th i (th.defn s.name)).mag).val
    split_ifs with u
    --> u : th.unit s.name = true  ⊢ |ω s.name| ≤ (D.nat 1).val
    · simpa using (H _).2 u
    --> u : ¬th.unit s.name = true  ⊢ |ω s.name| ≤ (p.ghost th i (th.defn s.name)).mag.val
    · exact (congrArg _ (H _).1).trans_le ((has_ghost H h _).mag or)
  obtain ⟨up, down⟩ := (has_ghost H h _).range oδ (p.atom_le th x)
  --> up : G.val (p.env th x ω) (G.c s.ulp * (G.word s.low + G.nat (2 ^ s.t) * (G.word s.e - G.nat (s.wrap * 2 ^ s.n))) - th.defn s.name) ≤ (R.up (p.bound th) (p.ghost th i (G.c s.ulp * (G.word s.low + G.nat (2 ^ s.t) * (G.word s.e - G.nat (s.wrap * 2 ^ s.n))) - th.defn s.name))).val
  --> down : -G.val (p.env th x ω) (G.c s.ulp * (G.word s.low + G.nat (2 ^ s.t) * (G.word s.e - G.nat (s.wrap * 2 ^ s.n))) - th.defn s.name) ≤ (R.down (p.bound th) (p.ghost th i (G.c s.ulp * (G.word s.low + G.nat (2 ^ s.t) * (G.word s.e - G.nat (s.wrap * 2 ^ s.n))) - th.defn s.name))).val
  generalize R.up _ _ = U, R.down _ _ = W at *
  --> U W : D;  hu : U.val + s.off.val ≤ s.err.val;  hd : W.val ≤ s.err.val + s.off.val
  --> c : if s.n = 0 then s.wrap = 0 ∧ s.lo ≤ (E.abs (below V.bad (p.abs th) i) s.e).lo ∧ (E.abs (below V.bad (p.abs th) i) s.low).hi + 2 ^ s.t * (E.abs (below V.bad (p.abs th) i) s.e).hi ≤ s.hi else s.lo = 0 ∧ (E.abs (below V.bad (p.abs th) i) s.low).hi < 2 ^ s.t ∧ s.hi < 2 ^ s.t * 2 ^ s.n ∧ 0 < s.ulp.val ∧ s.mag.val ≤ -W.val ∧ s.mag.val + U.val ≤ s.ulp.val * ↑s.hi
  --> up : … ≤ U.val;  down : … ≤ W.val
  simp only [G.val_sub, G.val, G.nat, D.val_nat, ← (H _).1, Nat.cast_mul] at up down
  --> up : s.ulp.val * (↑(E.val (p.run th x) s.low) + ↑(2 ^ s.t) * (↑(E.val (p.run th x) s.e) - ↑s.wrap * ↑(2 ^ s.n))) - ω s.name ≤ U.val
  --> down : -(s.ulp.val * (↑(E.val (p.run th x) s.low) + ↑(2 ^ s.t) * (↑(E.val (p.run th x) s.e) - ↑s.wrap * ↑(2 ^ s.n))) - ω s.name) ≤ W.val
  generalize s.low.val _ = l, s.e.val _ = e at *
  --> l e : ℕ;  er : p.run th x i = field e 0 s.n
  --> eα : p.atom th x i = min s.hi (l + 2 ^ s.t * p.run th x i)
  --> l1 : l ≤ (E.abs (below V.bad (p.abs th) i) s.low).hi
  --> l2 : P.val (p.atom th x) (E.abs (below V.bad (p.abs th) i) s.low).p = ↑l
  --> e0 : (E.abs (below V.bad (p.abs th) i) s.e).lo ≤ e
  --> e1 : e ≤ (E.abs (below V.bad (p.abs th) i) s.e).hi
  --> e2 : P.val (p.atom th x) (E.abs (below V.bad (p.abs th) i) s.e).p = ↑e
  --> up : s.ulp.val * (↑l + ↑(2 ^ s.t) * (↑e - ↑s.wrap * ↑(2 ^ s.n))) - ω s.name ≤ U.val
  --> down : -(s.ulp.val * (↑l + ↑(2 ^ s.t) * (↑e - ↑s.wrap * ↑(2 ^ s.n))) - ω s.name) ≤ W.val
  have m := abs_le.1 hm
  --> m : -s.mag.val ≤ ω s.name ∧ ω s.name ≤ s.mag.val
  obtain ⟨r, r0, r1⟩ : (p.run th x i : ℝ) = e - s.wrap * (2 ^ s.n : ℕ) ∧ s.lo ≤ p.run th x i ∧ (l + (2 ^ s.t : ℕ) * (e - s.wrap * (2 ^ s.n : ℕ)) : ℝ) ≤ s.hi := by
    simp only [er, field, sel_eq, Nat.beq_eq, if_true]
    --> ⊢ ↑(if s.n = 0 then e else e % 2 ^ s.n) = ↑e - ↑s.wrap * ↑(2 ^ s.n) ∧ (s.lo ≤ if s.n = 0 then e else e % 2 ^ s.n) ∧ …
    split_ifs at c ⊢
    --> h✝ : s.n = 0
    --> c : s.wrap = 0 ∧ s.lo ≤ (E.abs (below V.bad (p.abs th) i) s.e).lo ∧ (E.abs (below V.bad (p.abs th) i) s.low).hi + 2 ^ s.t * (E.abs (below V.bad (p.abs th) i) s.e).hi ≤ s.hi
    --> ⊢ ↑e = ↑e - ↑s.wrap * ↑(2 ^ s.n) ∧ s.lo ≤ e ∧ ↑l + ↑(2 ^ s.t) * (↑e - ↑s.wrap * ↑(2 ^ s.n)) ≤ ↑s.hi
    · simp only [c, Nat.cast_zero, zero_mul, sub_zero, true_and]
      --> ⊢ s.lo ≤ e ∧ ↑l + ↑(2 ^ s.t) * ↑e ≤ ↑s.hi
      norm_cast; /-> ⊢ s.lo ≤ e ∧ l + 2 ^ s.t * e ≤ s.hi -/ exact ⟨c.2.1.trans e0, by grw [l1, e1, c.2.2]⟩
    --> h✝ : ¬s.n = 0
    --> c : s.lo = 0 ∧ (E.abs (below V.bad (p.abs th) i) s.low).hi < 2 ^ s.t ∧ s.hi < 2 ^ s.t * 2 ^ s.n ∧ 0 < s.ulp.val ∧ s.mag.val ≤ -W.val ∧ s.mag.val + U.val ≤ s.ulp.val * ↑s.hi
    --> ⊢ ↑(e % 2 ^ s.n) = ↑e - ↑s.wrap * ↑(2 ^ s.n) ∧ s.lo ≤ e % 2 ^ s.n ∧ …
    obtain ⟨z, hl, hh, u, _, _⟩ := c
    --> z : s.lo = 0;  hl : (E.abs (below V.bad (p.abs th) i) s.low).hi < 2 ^ s.t
    --> hh : s.hi < 2 ^ s.t * 2 ^ s.n;  u : 0 < s.ulp.val;  left✝ : s.mag.val ≤ -W.val
    --> right✝ : s.mag.val + U.val ≤ s.ulp.val * ↑s.hi
    refine (fun h => ⟨unwrap (l1.trans_lt hl) hh ?_ h, z ▸ Nat.zero_le _, h⟩) ?_ <;> refine le_of_mul_le_mul_left ?_ u <;> linarith
  rw [← r] at up down r1
  --> up : s.ulp.val * (↑l + ↑(2 ^ s.t) * ↑(p.run th x i)) - ω s.name ≤ U.val
  --> down : -(s.ulp.val * (↑l + ↑(2 ^ s.t) * ↑(p.run th x i)) - ω s.name) ≤ W.val
  --> r1 : ↑l + ↑(2 ^ s.t) * ↑(p.run th x i) ≤ ↑s.hi
  rw [min_eq_right (by exact_mod_cast r1)] at eα
  --> eα : p.atom th x i = l + 2 ^ s.t * p.run th x i
  refine ⟨fun _ => ⟨r0, (Nat.le_div_iff_mul_le (Nat.two_pow_pos _)).2 ?_, by simp [eα, l2]⟩, fun n o => ?_⟩
  --> x✝ : { ok := true, lo := s.lo, hi := s.hi / 2 ^ s.t, p := P.scale { p := 1, n := 0, d := s.t } ((P.atom i).add (E.abs (below V.bad (p.abs th) i) s.low).p.neg) }.ok = true
  --> ⊢ p.run th x i * 2 ^ s.t ≤ s.hi
  · norm_cast at r1; /-> r1 : l + 2 ^ s.t * p.run th x i ≤ s.hi -/ linarith
  --> n : Name
  --> o : { ok := decide (s.name = n), p := P.x i (P.c s.ulp) (P.c s.off), err := s.err, mid := D.nat 0, rad := s.mag }.ok = true
  --> ⊢ |ω n - P.val (p.atom th x) ….p| ≤ { ok := decide (s.name = n), p := P.x i (P.c s.ulp) (P.c s.off), err := s.err, mid := D.nat 0, rad := s.mag }.err.val ∧ |{ ok := decide (s.name = n), p := P.x i (P.c s.ulp) (P.c s.off), err := s.err, mid := D.nat 0, rad := s.mag }.mid.val - ω n| ≤ { ok := decide (s.name = n), p := P.x i (P.c s.ulp) (P.c s.off), err := s.err, mid := D.nat 0, rad := s.mag }.rad.val
  · cases of_decide_eq_true o
    --> o : { ok := decide (s.name = s.name), p := P.x i (P.c s.ulp) (P.c s.off), err := s.err, mid := D.nat 0, rad := s.mag }.ok = true
    --> ⊢ (long)
    refine ⟨abs_le.2 ?_, by simpa using hm⟩
    simp only [P.val, eα, Nat.cast_add, Nat.cast_mul]
    --> ⊢ -s.err.val ≤ ω s.name - ((↑l + ↑(2 ^ s.t) * ↑(p.run th x i)) * s.ulp.val + s.off.val) ∧ ω s.name - ((↑l + ↑(2 ^ s.t) * ↑(p.run th x i)) * s.ulp.val + s.off.val) ≤ s.err.val
    constructor <;> linarith

#pause
theorem sound (c : ∀ i < p.size, p.check th i) (H : th.Holds (p.env th x ω)) {g : G} {b : D} (h : p.claim th g b) :
    |g.val (p.env th x ω)| ≤ b.val := by
  have good (i) : i < p.size → p.Good th x ω i :=
    i.strongRecOn fun i ih hi => good_step H (fun j hj => ih j hj (hj.trans hi)) (c i hi)
  have := has_ghost H good g
  --> this : R.Has (p.atom th x) (p.ghost th p.size g) (G.val (p.env th x ω) g)
  simp only [claim, Bool.and_eq_true, Bool.or_eq_true, D.le_iff] at h
  --> h : (p.ghost th p.size g).ok = true ∧ ((p.ghost th p.size g).mag.val ≤ b.val ∨ (R.up (p.bound th) (p.ghost th p.size g)).val ≤ b.val ∧ (R.down (p.bound th) (p.ghost th p.size g)).val ≤ b.val)
  obtain ⟨o, h | h⟩ := h
  --> o : (p.ghost th p.size g).ok = true;  h : (p.ghost th p.size g).mag.val ≤ b.val
  · exact (this.mag o).trans h
  --> o : (p.ghost th p.size g).ok = true
  --> h : (R.up (p.bound th) (p.ghost th p.size g)).val ≤ b.val ∧ (R.down (p.bound th) (p.ghost th p.size g)).val ≤ b.val
  · exact abs_le'.2 ((this.range o (p.atom_le th x)).imp h.1.trans' h.2.trans')

#pause
end Prog

end
end Hn.U.Walk.Fix


end

section -- 2.Common.Basic
namespace Hn
section
end

end Hn


end

section -- 2.U.Val
namespace Hn.U
open MeasureTheory Set


variable {κ κ' a b W : ℝ} {A B S T : Set (ℝ × ℝ)} {X Y : ℝ × ℝ → ℝ × ℝ}

theorem Cover.nonneg (h : Cover κ S a) : 0 ≤ a := by
  induction h with
  --> h : 0 ≤ a✝¹;  a✝ : Thin κ a✝¹ S✝  ⊢ 0 ≤ a✝¹
  | single h _ => exact h
  --> a✝² : Cover κ S✝ a✝³;  a✝¹ : Cover κ T✝ b✝;  a✝ : U✝ ⊆ S✝ ∪ T✝;  h1 : 0 ≤ a✝³;  h2 : 0 ≤ b✝
  --> ⊢ 0 ≤ a✝³ + b✝
  | union _ _ _ h1 h2 => exact add_nonneg h1 h2

#pause
theorem cover_one : Cover κ (sqr ∩ A) 1 :=
  .single zero_le_one fun z hz w hw _ => by linarith [abs_sub z.1 w.1, hz.1.1, hw.1.1]

#pause
theorem wd_le (h : Cover κ (sqr ∩ A) a) : wd κ A ≤ a := csInf_le ⟨0, fun _ => Cover.nonneg⟩ h

#pause
theorem le_wd (h : ∀ a, Cover κ (sqr ∩ A) a → b ≤ a) : b ≤ wd κ A := le_csInf ⟨1, cover_one⟩ h

#pause
theorem le_mul_wd (hW : 0 ≤ W) (h : ∀ a, Cover κ (sqr ∩ A) a → b ≤ W * a) : b ≤ W * wd κ A := by
  rcases hW.eq_or_lt with rfl | hW
  --> hW : 0 ≤ 0;  h : ∀ (a : ℝ), Cover κ (sqr ∩ A) a → b ≤ 0 * a  ⊢ b ≤ 0 * wd κ A
  · simpa using h 1 cover_one
  --> hW : 0 < W
  · exact (div_le_iff₀' hW).1 (le_wd fun a ha => (div_le_iff₀' hW).2 (h a ha))

#pause
theorem wd_nonneg : 0 ≤ wd κ A := le_wd fun _ => Cover.nonneg

#pause
theorem wd_le_one : wd κ A ≤ 1 := wd_le cover_one

#pause
theorem wd_eq_zero (h : ∀ z ∈ sqr, z ∉ A) : wd κ A = 0 :=
  (wd_le (.single le_rfl fun z hz => (h z hz.1 hz.2).elim)).antisymm wd_nonneg

#pause
theorem wd_map (h : ℝ × ℝ → ℝ × ℝ) (hW : 0 ≤ W) (hm : MapsTo h (sqr ∩ A) (sqr ∩ B))
    (hc : ∀ z ∈ sqr ∩ A, ∀ w ∈ sqr ∩ A, Cmp κ z w → Cmp κ' (h z) (h w) ∧ |z.1 - w.1| ≤ W * |(h z).1 - (h w).1|) :
    wd κ A ≤ W * wd κ' B := by
  have key {S a} (hS : Cover κ' S a) : Cover κ (sqr ∩ A ∩ h ⁻¹' S) (W * a) := by
    induction hS with
    | single h0 ht =>
      --> h0 : 0 ≤ a✝;  ht : Thin κ' a✝ S✝  ⊢ Cover κ (sqr ∩ A ∩ h ⁻¹' S✝) (W * a✝)
      refine .single (mul_nonneg hW h0) fun z hz w hw c => ?_
      --> z : ℝ × ℝ;  hz : z ∈ sqr ∩ A ∩ h ⁻¹' S✝;  w : ℝ × ℝ;  hw : w ∈ sqr ∩ A ∩ h ⁻¹' S✝;  c : Cmp κ z w
      --> ⊢ |z.1 - w.1| ≤ 2 * (W * a✝)
      obtain ⟨c1, c2⟩ := hc z hz.1 w hw.1 c
      --> c1 : Cmp κ' (h z) (h w);  c2 : |z.1 - w.1| ≤ W * |(h z).1 - (h w).1|
      linarith [mul_le_mul_of_nonneg_left (ht _ hz.2 _ hw.2 c1) hW]
    | union _ _ hs h1 h2 =>
      --> a✝¹ : Cover κ' S✝ a✝²;  a✝ : Cover κ' T✝ b✝;  hs : U✝ ⊆ S✝ ∪ T✝
      --> h1 : Cover κ (sqr ∩ A ∩ h ⁻¹' S✝) (W * a✝²);  h2 : Cover κ (sqr ∩ A ∩ h ⁻¹' T✝) (W * b✝)
      --> ⊢ Cover κ (sqr ∩ A ∩ h ⁻¹' U✝) (W * (a✝² + b✝))
      rw [mul_add]
      --> ⊢ Cover κ (sqr ∩ A ∩ h ⁻¹' U✝) (W * a✝² + W * b✝)
      exact .union h1 h2 fun z hz => (hs hz.2).imp (⟨hz.1, ·⟩) (⟨hz.1, ·⟩)
  refine le_mul_wd hW fun a ha => wd_le ?_
  --> a : ℝ;  ha : Cover κ' (sqr ∩ B) a  ⊢ Cover κ (sqr ∩ A) (W * a)
  simpa only [inter_eq_left.2 hm.subset_preimage] using key ha

#pause
theorem wd_mono (hκ : κ ≤ κ') (h : ∀ z ∈ sqr, z ∈ A → z ∈ B) : wd κ A ≤ wd κ' B := by
  simpa using wd_map (κ := κ) (κ' := κ') (A := A) (B := B) id zero_le_one (fun z hz => ⟨hz.1, h z hz.1 hz.2⟩)
    fun z _ w _ c => ⟨c.trans (mul_le_mul_of_nonneg_right hκ (abs_nonneg _)), by simp⟩

#pause
theorem wd_union : wd κ (A ∪ B) ≤ wd κ A + wd κ B := by
  rw [← sub_le_iff_le_add]
  --> ⊢ wd κ (A ∪ B) - wd κ B ≤ wd κ A
  refine le_wd fun a ha => sub_le_comm.1 (le_wd fun b hb => ?_)
  --> a : ℝ;  ha : Cover κ (sqr ∩ A) a;  b : ℝ;  hb : Cover κ (sqr ∩ B) b  ⊢ wd κ (A ∪ B) - a ≤ b
  linarith [wd_le (.union ha hb (inter_union_distrib_left _ _ _).le)]

#pause
theorem wd_biUnion {ι : Type*} (s : Finset ι) (A : ι → Set (ℝ × ℝ)) :
    wd κ (⋃ i ∈ s, A i) ≤ ∑ i ∈ s, wd κ (A i) := by
  classical
  induction s using Finset.induction with
  --> ⊢ wd κ (⋃ i ∈ ∅, A i) ≤ ∑ i ∈ ∅, wd κ (A i)
  | empty => simp [wd_eq_zero]
  | insert i s hi ih =>
    --> i : ι;  hi : i ∉ s;  ih : wd κ (⋃ i ∈ s, A i) ≤ ∑ i ∈ s, wd κ (A i)
    --> ⊢ wd κ (⋃ i_1 ∈ insert i s, A i_1) ≤ ∑ i ∈ insert i s, wd κ (A i)
    rw [Finset.set_biUnion_insert, Finset.sum_insert hi]
    --> ⊢ wd κ (A i ∪ ⋃ x ∈ s, A x) ≤ wd κ (A i) + ∑ x ∈ s, wd κ (A x)
    exact wd_union.trans (by linarith)


#pause
theorem wd_strips {ι : Type*} (s : Finset ι) (c r k : ι → ℝ) (hr : ∀ i ∈ s, 0 < r i ∧ κ * r i ≤ k i)
    (hs : ∀ x : ℝ, |x| ≤ 1 → ∃ i ∈ s, |x - c i| ≤ r i) :
    wd κ A ≤ ∑ i ∈ s, r i * wd (k i) ((fun z => (c i + r i * z.1, z.2)) ⁻¹' A) := by
  refine le_trans (wd_mono le_rfl fun z hz hA => ?_)
    ((wd_biUnion s fun i => A ∩ {z | |z.1 - c i| ≤ r i}).trans (Finset.sum_le_sum fun i hi => ?_))
  --> z : ℝ × ℝ;  hz : z ∈ sqr;  hA : z ∈ A  ⊢ z ∈ ⋃ i ∈ s, A ∩ {z | |z.1 - c i| ≤ r i}
  · obtain ⟨i, hi, h⟩ := hs _ hz.1
    --> i : ι;  hi : i ∈ s;  h : |z.1 - c i| ≤ r i
    exact mem_iUnion₂.2 ⟨i, hi, hA, h⟩
  --> i : ι;  hi : i ∈ s
  --> ⊢ wd κ (A ∩ {z | |z.1 - c i| ≤ r i}) ≤ r i * wd (k i) ((fun z => (c i + r i * z.1, z.2)) ⁻¹' A)
  obtain ⟨h0, hk⟩ := hr i hi
  --> h0 : 0 < r i;  hk : κ * r i ≤ k i
  refine wd_map (fun z => ((z.1 - c i) / r i, z.2)) h0.le (fun z hz => ⟨⟨?_, hz.1.2⟩, ?_⟩) fun z _ w _ h => ?_
  --> z : ℝ × ℝ;  hz : z ∈ sqr ∩ (A ∩ {z | |z.1 - c i| ≤ r i})
  --> ⊢ |((fun z => ((z.1 - c i) / r i, z.2)) z).1| ≤ 1
  · rw [abs_div, abs_of_pos h0, div_le_one h0]; /-> ⊢ |z.1 - c i| ≤ r i -/ exact hz.2.2
  --> z : ℝ × ℝ;  hz : z ∈ sqr ∩ (A ∩ {z | |z.1 - c i| ≤ r i})
  --> ⊢ (fun z => ((z.1 - c i) / r i, z.2)) z ∈ (fun z => (c i + r i * z.1, z.2)) ⁻¹' A
  · simpa [mul_div_cancel₀ _ h0.ne'] using hz.2.1
  --> z : ℝ × ℝ;  x✝¹ : z ∈ sqr ∩ (A ∩ {z | |z.1 - c i| ≤ r i});  w : ℝ × ℝ
  --> x✝ : w ∈ sqr ∩ (A ∩ {z | |z.1 - c i| ≤ r i});  h : Cmp κ z w
  --> ⊢ Cmp (k i) ((z.1 - c i) / r i, z.2) ((w.1 - c i) / r i, w.2) ∧ |z.1 - w.1| ≤ r i * |((z.1 - c i) / r i, z.2).1 - ((w.1 - c i) / r i, w.2).1|
  · have e : |z.1 - w.1| = r i * |(z.1 - c i) / r i - (w.1 - c i) / r i| := by
      rw [← sub_div, abs_div, abs_of_pos h0, mul_div_cancel₀ _ h0.ne', sub_sub_sub_cancel_right]
    refine ⟨h.trans ?_, e.le⟩
    --> ⊢ κ * |z.1 - w.1| ≤ k i * |((z.1 - c i) / r i, z.2).1 - ((w.1 - c i) / r i, w.2).1|
    rw [e, ← mul_assoc]
    --> ⊢ κ * r i * |(z.1 - c i) / r i - (w.1 - c i) / r i| ≤ …
    exact mul_le_mul_of_nonneg_right hk (abs_nonneg _)

#pause
theorem val_nonneg : 0 ≤ val κ S X := wd_nonneg

#pause
theorem val_le_one : val κ S X ≤ 1 := wd_le_one

#pause
theorem val_mono (h : κ ≤ κ') (hS : S ⊆ T) : val κ S X ≤ val κ' T X := wd_mono h fun _ _ => @hS _


#pause
theorem val_eq_zero (h : ∀ z ∈ sqr, X z ∉ S) : val κ S X = 0 := wd_eq_zero h

#pause
theorem val_le_val (h : ∀ z ∈ sqr, X z ∈ S → Y z ∈ T) : val κ S X ≤ val κ T Y := wd_mono le_rfl h

#pause
theorem val_congr (h : ∀ z ∈ sqr, X z ∈ S ↔ Y z ∈ T) : val κ S X = val κ T Y :=
  (val_le_val fun z hz => (h z hz).1).antisymm (val_le_val fun z hz => (h z hz).2)

#pause
theorem val_iterate (n : ℕ) : val κ K (F^[n] ∘ X) = val κ K X := val_congr fun _ _ => iterate_mem_K n

#pause
theorem val_swap : val κ K (Prod.swap ∘ X) = val κ K X := val_congr fun _ _ => swap_mem_K


#pause
theorem val_map (h : ℝ × ℝ → ℝ × ℝ) (hW : 0 ≤ W) (hm : ∀ z ∈ sqr, X z ∈ S → h z ∈ sqr ∧ Y (h z) ∈ T)
    (hc : ∀ z ∈ sqr, ∀ w ∈ sqr, Cmp κ z w → Cmp κ' (h z) (h w) ∧ |z.1 - w.1| ≤ W * |(h z).1 - (h w).1|) :
    val κ S X ≤ W * val κ' T Y :=
  wd_map h hW (fun z hz => hm z hz.1 hz.2) fun z hz w hw => hc z hz.1 w hw.1

#pause
theorem val_split_group {M a m : ℕ} {κ₁ κ₂ : ℝ} (hm : 0 < m) (ha : a < M) (h₁ : κ / M ≤ κ₁) (h₂ : κ * m / M ≤ κ₂) :
    val κ S X ≤ (m * val κ₂ S (X ∘ slabs M a m) + ∑ i ∈ Finset.range M \ Finset.Ico a (a + m), val κ₁ S (X ∘ slab M i)) / M := by
  have hM : (0 : ℝ) < M := by exact_mod_cast a.zero_le.trans_lt ha
  have key {x a m : ℝ} (h0 : a ≤ (x + 1) * M / 2) (h1 : (x + 1) * M / 2 ≤ a + m) : |x - ((m + 2 * a) / M - 1)| ≤ m / M := by
    rw [show x - ((m + 2 * a) / M - 1) = ((x + 1) * M - m - 2 * a) / M by field_simp; ring, abs_div, abs_of_pos hM]
    --> ⊢ |(x + 1) * ↑M - m - 2 * a| / ↑M ≤ m / ↑M
    gcongr
    --> ⊢ |(x + 1) * ↑M - m - 2 * a| ≤ m
    exact abs_le.2 ⟨by linarith, by linarith⟩
  refine (wd_strips (Finset.range M \ Finset.Ico a (a + m)).insertNone
    (·.elim ((m + 2 * a) / M - 1) fun i => (1 + 2 * i) / M - 1) (·.elim (m / M) fun _ => 1 / M) (·.elim κ₂ fun _ => κ₁) ?_ ?_).trans_eq ?_
  --> ⊢ ∀ i ∈ Finset.insertNone (Finset.range M \ Finset.Ico a (a + m)), (0 < i.elim (↑m / ↑M) fun x => 1 / ↑M) ∧ (κ * i.elim (↑m / ↑M) fun x => 1 / ↑M) ≤ i.elim κ₂ fun x => κ₁
  · rintro (_ | i) _ <;> simp only [Option.elim, ← mul_div_assoc, mul_one] <;> exact ⟨by positivity, by assumption⟩
  --> ⊢ ∀ (x : ℝ), |x| ≤ 1 → ∃ i ∈ Finset.insertNone (Finset.range M \ Finset.Ico a (a + m)), |x - i.elim ((↑m + 2 * ↑a) / ↑M - 1) fun i => (1 + 2 * ↑i) / ↑M - 1| ≤ i.elim (↑m / ↑M) fun x => 1 / ↑M
  · intro x hx
    --> x : ℝ;  hx : |x| ≤ 1
    obtain ⟨i, hi, h0, h1⟩ := exists_slab (a.zero_le.trans_lt ha) hx
    --> i : ℕ;  hi : i < M;  h0 : ↑i ≤ (x + 1) * ↑M / 2;  h1 : (x + 1) * ↑M / 2 ≤ ↑i + 1
    by_cases h : i ∈ Finset.Ico a (a + m)
    --> h : i ∈ Finset.Ico a (a + m)
    · rw [Finset.mem_Ico] at h
      --> h : a ≤ i ∧ i < a + m
      exact ⟨none, by simp, key (le_trans (by exact_mod_cast h.1) h0) (h1.trans (by exact_mod_cast h.2))⟩
    --> h : i ∉ Finset.Ico a (a + m)
    · exact ⟨some i, Finset.some_mem_insertNone.2 (Finset.mem_sdiff.2 ⟨Finset.mem_range.2 hi, h⟩), key h0 h1⟩
  --> ⊢ ∑ i ∈ Finset.insertNone (Finset.range M \ Finset.Ico a (a + m)), (i.elim (↑m / ↑M) fun x => 1 / ↑M) * wd (i.elim κ₂ fun x => κ₁) ((fun z => ((i.elim ((↑m + 2 * ↑a) / ↑M - 1) fun i => (1 + 2 * ↑i) / ↑M - 1) + (i.elim (↑m / ↑M) fun x => 1 / ↑M) * z.1, z.2)) ⁻¹' X ⁻¹' S) = …
  · simp only [Finset.sum_insertNone, Option.elim]
    --> ⊢ ↑m / ↑M * wd κ₂ ((fun z => ((↑m + 2 * ↑a) / ↑M - 1 + ↑m / ↑M * z.1, z.2)) ⁻¹' X ⁻¹' S) + ∑ x ∈ …, 1 / ↑M * wd κ₁ ((fun z => ((1 + 2 * ↑x) / ↑M - 1 + 1 / ↑M * z.1, z.2)) ⁻¹' X ⁻¹' S) = (↑m * val κ₂ S (X ∘ slabs M a m) + ∑ i ∈ Finset.range M \ Finset.Ico a (a + m), val κ₁ S (X ∘ slab M i)) / ↑M
    rw [add_div (m * val _ _ _), Finset.sum_div, mul_div_right_comm]
    --> ⊢ … = ↑m / ↑M * val κ₂ S (X ∘ slabs M a m) + ∑ i ∈ …, val κ₁ S (X ∘ slab M i) / ↑M
    simp only [val, preimage_comp, one_div_mul_eq_div]
    --> ⊢ … + ∑ x ∈ …, wd κ₁ ((fun z => ((1 + 2 * ↑x) / ↑M - 1 + z.1 / ↑M, z.2)) ⁻¹' X ⁻¹' S) / ↑M = ↑m / ↑M * wd κ₂ (slabs M a m ⁻¹' X ⁻¹' S) + ∑ i ∈ …, wd κ₁ (slab M i ⁻¹' X ⁻¹' S) / ↑M
    congr 1
    --> ⊢ ↑m / ↑M * wd κ₂ ((fun z => ((↑m + 2 * ↑a) / ↑M - 1 + ↑m / ↑M * z.1, z.2)) ⁻¹' X ⁻¹' S) = ↑m / ↑M * wd κ₂ (slabs M a m ⁻¹' X ⁻¹' S)
    · congr 3; funext z; simp only [slabs]; congr 1; /-> z : ℝ × ℝ  ⊢ (↑m + 2 * ↑a) / ↑M - 1 + ↑m / ↑M * z.1 = (↑m * (z.1 + 1) + 2 * ↑a) / ↑M - 1 -/ ring
    --> ⊢ ∑ x ∈ Finset.range M \ Finset.Ico a (a + m), wd κ₁ ((fun z => ((1 + 2 * ↑x) / ↑M - 1 + z.1 / ↑M, z.2)) ⁻¹' X ⁻¹' S) / ↑M = ∑ i ∈ Finset.range M \ Finset.Ico a (a + m), wd κ₁ (slab M i ⁻¹' X ⁻¹' S) / ↑M
    · refine Finset.sum_congr rfl fun i _ => ?_
      --> i : ℕ;  x✝ : i ∈ Finset.range M \ Finset.Ico a (a + m)
      --> ⊢ wd κ₁ ((fun z => ((1 + 2 * ↑i) / ↑M - 1 + z.1 / ↑M, z.2)) ⁻¹' X ⁻¹' S) / ↑M = wd κ₁ (slab M i ⁻¹' X ⁻¹' S) / ↑M
      congr 3; funext z; simp only [slab]; congr 1; /-> z : ℝ × ℝ  ⊢ (1 + 2 * ↑i) / ↑M - 1 + z.1 / ↑M = (z.1 + 2 * ↑i + 1) / ↑M - 1 -/ ring


#pause
theorem val_split {M : ℕ} (hM : 0 < M) (h : κ / M ≤ κ') :
    val κ S X ≤ (∑ i ∈ Finset.range M, val κ' S (X ∘ slab M i)) / M := by
  refine (val_split_group (κ₂ := κ') one_pos hM h (by simpa using h)).trans_eq ?_
  --> ⊢ (↑1 * val κ' S (X ∘ slabs M 0 1) + ∑ i ∈ Finset.range M \ Finset.Ico 0 (0 + 1), val κ' S (X ∘ slab M i)) / ↑M = …
  have : slabs M 0 1 = slab M 0 := by funext z; /-> z : ℝ × ℝ  ⊢ slabs M 0 1 z = slab M 0 z -/ simp [slabs, slab]
  rw [Finset.sum_sdiff_eq_sub (by simpa using hM), this]
  --> ⊢ (↑1 * val κ' S (X ∘ slab M 0) + (∑ x ∈ Finset.range M, val κ' S (X ∘ slab M x) - ∑ x ∈ Finset.Ico 0 (0 + 1), val κ' S (X ∘ slab M x))) / ↑M = …
  simp

#pause
theorem Cover.volume_le (hW : 0 ≤ W) (h : ∀ S a, 0 ≤ a → Thin κ a S → volume (S ∩ T) ≤ ENNReal.ofReal (W * a))
    (hS : Cover κ S a) : volume (S ∩ T) ≤ ENNReal.ofReal (W * a) := by
  induction hS with
  --> h0 : 0 ≤ a✝;  ht : Thin κ a✝ S✝  ⊢ volume (S✝ ∩ T) ≤ ENNReal.ofReal (W * a✝)
  | single h0 ht => exact h _ _ h0 ht
  | union c1 c2 hs h1 h2 =>
    --> c1 : Cover κ S✝ a✝;  c2 : Cover κ T✝ b✝;  hs : U✝ ⊆ S✝ ∪ T✝
    --> h1 : volume (S✝ ∩ T) ≤ ENNReal.ofReal (W * a✝);  h2 : volume (T✝ ∩ T) ≤ ENNReal.ofReal (W * b✝)
    --> ⊢ volume (U✝ ∩ T) ≤ ENNReal.ofReal (W * (a✝ + b✝))
    rw [mul_add, ENNReal.ofReal_add (mul_nonneg hW c1.nonneg) (mul_nonneg hW c2.nonneg)]
    --> ⊢ volume (U✝ ∩ T) ≤ ENNReal.ofReal (W * a✝) + ENNReal.ofReal (W * b✝)
    refine le_trans (measure_mono ?_) ((measure_union_le _ _).trans (add_le_add h1 h2))
    --> ⊢ U✝ ∩ T ⊆ S✝ ∩ T ∪ T✝ ∩ T
    exact fun z hz => (hs hz.1).imp (⟨·, hz.2⟩) (⟨·, hz.2⟩)

#pause
theorem volume_le_wd (hκ : 0 < κ) : volume.real (sqr ∩ A) ≤ 4 * wd κ A := by
  refine le_mul_wd (by norm_num) fun a ha => ENNReal.toReal_le_of_le_ofReal (by linarith [ha.nonneg]) ?_
  --> a : ℝ;  ha : Cover κ (sqr ∩ A) a  ⊢ volume (sqr ∩ A) ≤ ENNReal.ofReal (4 * a)
  refine le_trans (measure_mono (subset_inter subset_rfl inter_subset_left)) (ha.volume_le (by norm_num) fun S a h0 h => ?_)
  --> ha : Cover κ (sqr ∩ A) a✝;  S : Set (ℝ × ℝ);  h0 : 0 ≤ a;  h : Thin κ a S
  --> ⊢ volume (S ∩ sqr) ≤ ENNReal.ofReal (4 * a)
  simpa using Thin.volume_le (S := S ∩ sqr) (b := 1) hκ h0 (fun z hz w hw => h z hz.1 w hw.1)
    fun z hz w hw => by linarith [abs_sub z.2 w.2, hz.2.2, hw.2.2]

#pause
theorem volume_le_wd_mul : volume.real (sqr ∩ A) ≤ 4 * wd 1 A * wd 1 (Prod.swap ⁻¹' A) := by
  refine le_mul_wd (mul_nonneg (by norm_num) wd_nonneg) fun b hb => ?_
  --> b : ℝ;  hb : Cover 1 (sqr ∩ Prod.swap ⁻¹' A) b  ⊢ volume.real (sqr ∩ A) ≤ 4 * wd 1 A * b
  have b0 := hb.nonneg
  --> b0 : 0 ≤ b
  rw [mul_right_comm]
  --> ⊢ volume.real (sqr ∩ A) ≤ 4 * b * wd 1 A
  refine le_mul_wd (by positivity) fun a ha => ?_
  --> a : ℝ;  ha : Cover 1 (sqr ∩ A) a  ⊢ volume.real (sqr ∩ A) ≤ 4 * b * a
  have a0 := ha.nonneg
  --> a0 : 0 ≤ a
  refine ENNReal.toReal_le_of_le_ofReal (by positivity) (le_trans (measure_mono ?_)
    (ha.volume_le (T := Prod.swap ⁻¹' (sqr ∩ Prod.swap ⁻¹' A)) (by positivity) fun S a a0 hS => ?_))
  --> ⊢ sqr ∩ A ⊆ sqr ∩ A ∩ Prod.swap ⁻¹' (sqr ∩ Prod.swap ⁻¹' A)
  · exact fun z hz => ⟨hz, hz.1.symm, hz.2⟩
  --> ha : Cover 1 (sqr ∩ A) a✝;  a0✝ : 0 ≤ a✝;  S : Set (ℝ × ℝ);  hS : Thin 1 a S
  --> ⊢ volume (S ∩ Prod.swap ⁻¹' (sqr ∩ Prod.swap ⁻¹' A)) ≤ ENNReal.ofReal (4 * b * a)
  rw [volume_inter_swap, mul_right_comm]
  --> ⊢ volume (sqr ∩ Prod.swap ⁻¹' A ∩ Prod.swap ⁻¹' S) ≤ ENNReal.ofReal (4 * a * b)
  refine hb.volume_le (by positivity) fun T b b0 hT => ?_
  --> hb : Cover 1 (sqr ∩ Prod.swap ⁻¹' A) b✝;  b0✝ : 0 ≤ b✝;  T : Set (ℝ × ℝ);  hT : Thin 1 b T
  --> ⊢ volume (T ∩ Prod.swap ⁻¹' S) ≤ ENNReal.ofReal (4 * a * b)
  rw [mul_right_comm]
  --> ⊢ volume (T ∩ Prod.swap ⁻¹' S) ≤ ENNReal.ofReal (4 * b * a)
  exact hT.volume_inter b0 a0 hS


#pause
theorem volume_le_val (hκ : 0 < κ) : volume.real (sqr ∩ X ⁻¹' S) ≤ 4 * val κ S X := volume_le_wd hκ


#pause
theorem volume_le_val_mul : volume.real (sqr ∩ X ⁻¹' K) ≤ 4 * val 1 K X * val 1 K (Prod.swap ∘ X ∘ Prod.swap) := by
  rw [val_swap]; /-> ⊢ volume.real (sqr ∩ X ⁻¹' K) ≤ 4 * val 1 K X * val 1 K (X ∘ Prod.swap) -/ exact volume_le_wd_mul

#pause
end Hn.U


end

section -- 2.U.ValHopf
namespace Hn.U
open MeasureTheory Set

variable {H S : ℕ → Set (ℝ × ℝ)} {cr : ℕ → ℕ} {D D' n b : ℕ} {z : ℝ × ℝ}

theorem Ledger.iterate (L : Ledger H cr S) (h : z ∈ S D) (hn : D + n ≤ D') : F^[n] z ∈ S D' := by
  induction n generalizing D z with
  --> hn : D + 0 ≤ D'  ⊢ F^[0] z ∈ S D'
  | zero => exact L.mono hn h
  --> ih : ∀ {D : ℕ} {z : ℝ × ℝ}, z ∈ S D → D + n ≤ D' → F^[n] z ∈ S D';  hn : D + (n + 1) ≤ D'
  --> ⊢ F^[n + 1] z ∈ S D'
  | succ n ih => exact ih (L.step h) (by omega)

#pause
theorem Ledger.visit_iterate (L : Ledger H cr S) (h : z ∈ S D) (hb : z ∈ H b) (h0 : 0 < n) (hn : D - cr b + n ≤ D') :
    F^[n] z ∈ S D' := by
  obtain ⟨n, rfl⟩ := Nat.exists_eq_add_one.2 h0
  --> h0 : 0 < n + 1;  hn : D - cr b + (n + 1) ≤ D'  ⊢ F^[n + 1] z ∈ S D'
  exact L.iterate (n := n) (L.visit h hb).2 (by omega)


#pause
theorem ledger_K (h : ∀ b, cr b = 0) : Ledger H cr fun _ => K :=
  ⟨fun _ => subset_rfl, monotone_const, F_mem_K.2, fun hz _ => ⟨by simp [h], F_mem_K.2 hz⟩⟩

#pause
variable {c : ℝ × ℝ → ℕ}

theorem exists_ledger (H : ℕ → Set (ℝ × ℝ)) (cr : ℕ → ℕ) (B : ℕ) (hB : ∀ b, ∀ z ∈ H b, 0 < cr b → b < B) :
    ∃ S, Ledger H cr S ∧ volume.real (K \ S 0) ≤ ∑ b ∈ Finset.range B, cr b * volume.real (K ∩ H b) := by
  let f (b) : ℝ × ℝ → ℕ := (toMeasurable volume (K ∩ H b)).indicator fun _ => cr b
  have hf (b) : Measurable (f b) := measurable_const.indicator (measurableSet_toMeasurable _ _)
  let c (z) := ∑ b ∈ Finset.range B, f b z
  have key {D z k} (h : ∀ n, need c n z ≤ D) (hk : k ≤ c z) (n) : k ≤ D ∧ need c n (F z) ≤ D - k + 1 := by
    have := h (n + 1)
    --> this : need c (n + 1) z ≤ D
    rw [need] at this
    --> this : c z + (need c n (F z) - 1) ≤ D
    omega
  refine ⟨fun D => {z | z ∈ K ∧ ∀ n, need c n z ≤ D}, ⟨fun _ _ h => h.1, fun _ _ h _ hz => ⟨hz.1, fun n => (hz.2 n).trans h⟩,
    fun h => ⟨F_mem_K.2 h.1, fun n => (key h.2 (Nat.zero_le _) n).2⟩, fun {D z b} h hb => ?_⟩, ?_⟩
  --> D : ℕ;  z : ℝ × ℝ;  b : ℕ;  h : z ∈ {z | z ∈ K ∧ ∀ (n : ℕ), need c n z ≤ D};  hb : z ∈ H b
  --> ⊢ cr b ≤ D ∧ F z ∈ {z | z ∈ K ∧ ∀ (n : ℕ), need c n z ≤ D - cr b + 1}
  · have : cr b ≤ c z := (cr b).eq_zero_or_pos.elim (·.trans_le (Nat.zero_le _)) fun h0 =>
      (indicator_of_mem (subset_toMeasurable volume (K ∩ H b) ⟨h.1, hb⟩) fun _ => cr b).ge.trans
        (Finset.single_le_sum_of_canonicallyOrdered (f := (f · z)) (Finset.mem_range.2 (hB b z hb h0)))
    exact ⟨(key h.2 this 0).1, F_mem_K.2 h.1, fun n => (key h.2 this n).2⟩
  --> ⊢ volume.real (K \ (fun D => {z | z ∈ K ∧ ∀ (n : ℕ), need c n z ≤ D}) 0) ≤ …
  refine ENNReal.toReal_le_of_le_ofReal (by positivity) (le_trans (measure_mono fun z hz => ?_)
    ((hopf (c := c) (Finset.measurable_sum _ fun b _ => hf b)).trans_eq ?_))
  --> z : ℝ × ℝ;  hz : z ∈ K \ (fun D => {z | z ∈ K ∧ ∀ (n : ℕ), need c n z ≤ D}) 0
  --> ⊢ z ∈ ⋃ n, {z | 0 < need c n z}
  · simpa [hz.1, Nat.pos_iff_ne_zero] using hz.2
  --> ⊢ ∫⁻ (z : ℝ × ℝ), ↑(c z) = ENNReal.ofReal (∑ b ∈ Finset.range B, ↑(cr b) * volume.real (K ∩ H b))
  simp only [c, Nat.cast_sum]
  --> ⊢ ∫⁻ (z : ℝ × ℝ), ∑ x ∈ Finset.range B, ↑(f x z) = …
  rw [lintegral_finsetSum (f := fun b z => f b z) _ fun b _ => measurable_from_nat.comp (hf b),
    ENNReal.ofReal_sum_of_nonneg fun _ _ => by positivity]
  --> ⊢ ∑ b ∈ Finset.range B, ∫⁻ (a : ℝ × ℝ), ↑(f b a) ∂volume = ∑ i ∈ Finset.range B, ENNReal.ofReal (↑(cr i) * volume.real (K ∩ H i))
  refine Finset.sum_congr rfl fun b _ => ?_
  --> b : ℕ;  x✝ : b ∈ Finset.range B
  --> ⊢ ∫⁻ (a : ℝ × ℝ), ↑(f b a) ∂volume = ENNReal.ofReal (↑(cr b) * volume.real (K ∩ H b))
  rw [ENNReal.ofReal_mul (by positivity), ofReal_measureReal (measure_inter_ne_top_of_left_ne_top volume_K_ne_top),
    ← measure_toMeasurable, ← lintegral_indicator_const (measurableSet_toMeasurable _ _)]
  --> ⊢ ∫⁻ (a : ℝ × ℝ), ↑(f b a) ∂volume = ∫⁻ (a : ℝ × ℝ), (toMeasurable volume (K ∩ H b)).indicator (fun x => ENNReal.ofReal ↑(cr b)) a
  congr 1; funext z
  --> z : ℝ × ℝ  ⊢ ↑(f b z) = (toMeasurable volume (K ∩ H b)).indicator (fun x => ENNReal.ofReal ↑(cr b)) z
  simp [f, indicator]

#pause
end Hn.U


end

section -- 2.U.Walk.Spec
namespace Hn.U.Walk

variable (P : ℕ → ℕ) (p : ℕ)

noncomputable def Near (a : ℝ) (hi lo v n : ℕ) : Prop :=
  lo < 2 ^ 60 ∧ |a - (hi * 2 ^ 60 + lo - 2 ^ 119)| ≤ |((v % 2 ^ 62 : ℕ) - 2 ^ 61 : ℝ)| + |((n % 2 ^ 62 : ℕ) - 2 ^ 61 : ℝ)| + 2 ^ 30


noncomputable def HookOK (L : ℕ → ℝ × ℝ → ℝ × ℝ) (S : ℕ → Set (ℝ × ℝ)) (hook : (p xh xl vx nx yh yl vy ny : ℕ) → ℕ) : Prop :=
  ∀ ⦃p xh xl vx nx yh yl vy ny D z⦄, z ∈ S D → Near (L (pSrc P p) z).1 xh xl vx nx → Near (L (pSrc P p) z).2 yh yl vy ny →
    hook p xh xl vx nx yh yl vy ny ≤ D + pTime P p ∧ F^[pTime P p] z ∈ S (D + pTime P p - hook p xh xl vx nx yh yl vy ny)


theorem Enc.exact {f : ℝ × ℝ → ℝ} {c v n : ℝ} (h : ∀ z, f z = c + z.1 * v + z.2 * n) : Enc f c v n 0 :=
  ⟨fun z _ => by simp [h], fun z _ w _ => by rw [h, h, zero_div, zero_mul, abs_nonpos_iff]; /-> ⊢ c + z.1 * v + z.2 * n - (c + w.1 * v + w.2 * n) - ((z.1 - w.1) * v + (z.2 - w.2) * n) = 0 -/ ring⟩

#pause
end Hn.U.Walk


end

section -- 2.U.Walk.Blocks
namespace Hn.U.Walk
open Walk.Fix Finset Polynomial
noncomputable section

theorem abs_cheb'_le (n : ℕ) {x : ℝ} (h : |x| ≤ 1) : |cheb' n x| ≤ n ^ 2 := by
  simpa [Chebyshev.derivative_T_eval_one, cheb'] using Chebyshev.abs_iterate_derivative_T_real_le n 1 h

#pause
noncomputable def frac (w x : ℕ → ℕ) : ℕ → ℝ
  | 0 => 0
  | k + 1 => (frac w x k + 2 * (x k % 2 ^ w k : ℕ)) / 2 ^ w k


noncomputable def point (j : ℕ) (w x : ℕ → ℕ) : ℝ := sgn j * (frac w x 2 - 1)

theorem abs_point_le {j : ℕ} (hj : j < 2) (w x : ℕ → ℕ) : |point j w x| ≤ 1 := by
  suffices ∀ n, 0 ≤ frac w x n ∧ frac w x n ≤ 1 + 1 by simp [point, abs_sgn hj, abs_le, this]
  refine Nat.rec (by simp [frac]) fun k ⟨h, h'⟩ => ?_
  --> k : ℕ;  x✝ : 0 ≤ frac w x k ∧ frac w x k ≤ 1 + 1;  h : 0 ≤ frac w x k;  h' : frac w x k ≤ 1 + 1
  --> ⊢ 0 ≤ frac w x k.succ ∧ frac w x k.succ ≤ 1 + 1
  have := Nat.add_one_le_of_lt (Nat.mod_lt (x k) (Nat.two_pow_pos (w k)))
  --> this : x k % 2 ^ w k + 1 ≤ 2 ^ w k
  rw [frac, div_le_iff₀ (by positivity)]
  --> ⊢ 0 ≤ (frac w x k + 2 * ↑(x k % 2 ^ w k)) / 2 ^ w k ∧ frac w x k + 2 * ↑(x k % 2 ^ w k) ≤ (1 + 1) * 2 ^ w k
  generalize x k % _ = r at this ⊢
  --> r : ℕ;  this : r + 1 ≤ 2 ^ w k
  --> ⊢ 0 ≤ (frac w x k + 2 * ↑r) / 2 ^ w k ∧ frac w x k + 2 * ↑r ≤ (1 + 1) * 2 ^ w k
  rify at this
  --> this : ↑r + 1 ≤ 2 ^ w k
  exact ⟨by positivity, by linarith⟩

#pause
variable [Ops ]

theorem val_fracG {w x : ℕ → ℕ} {f : ℕ → G} {ρ} (h : ∀ k, (f k).val ρ = (x k % 2 ^ w k : ℕ)) (n) : (fracG w f n).val ρ = frac w x n := by
  induction n <;> simp_all [fracG, frac, div_eq_mul_inv]

#pause
noncomputable def lift (Z g : ℕ) : ℕ := if 106 ≤ Z then g else 2 ^ (Z - 70)

namespace Centre

noncomputable abbrev out (p : Prog) (Z a b xh xl yh yl g o s w : ℕ) : ℕ → ℕ := p.out (theory Z) fun n =>
  (push a <| push b <| push xh <| push xl <| push yh <| push yl <| push g <| push o <| push s fun _ => w) n.a

theorem sound {p : Prog} {cut} {Z j a b xh xl yh yl g o s w : ℕ} (hj : j < 2) (hc : ∀ i < p.size, p.check (theory Z) i) (c : claims p Z j cut)
    {z : ℕ → ℕ} (hz : z = out p Z a b xh xl yh yl g o s w) (flag : z 2 = 0 ∧ z 3 = z 4)
    (h : a < 2 ^ 32 ∧ b < 2 ^ 32 ∧ xh < 2 ^ 62 ∧ xl < 2 ^ 60 ∧ yh < 2 ^ 62 ∧ yl < 2 ^ 60 ∧ g < 2 ^ gain Z ∧ o < 2 ^ 63 ∧ s < 2 ^ 32 ∧ w < 2 ^ 61) :
    |point j cut z - ((lift Z g * ((a / 2 ^ 31 - 1) * (xh * 2 ^ 60 + xl - 2 ^ 119) + (b / 2 ^ 31 - 1) * (yh * 2 ^ 60 + yl - 2 ^ 119))
      + (s - 2 ^ 31) / 2 * (w - 2 ^ 60)) / 2 ^ Z - (o - 2 ^ 61) / 128)| ≤ 2 / 2 ^ Z := by
  obtain ⟨x, e, hx⟩ : ∃ x, z = p.out (theory Z) x ∧ x = _ := ⟨_, hz, rfl⟩
  --> x : Name → ℕ;  e : z = p.out (theory Z) x
  --> hx : x = fun n => push a (push b (push xh (push xl (push yh (push yl (push g (push o (push s fun x => w)))))))) n.a
  let step (ω : Name → ℝ) (n) := ((theory Z).defn n).val (p.env (theory Z) x ω)
  have H : (theory Z).Holds (p.env (theory Z) x (step (step 0))) := fun n => ⟨by by_cases c : n.kind = 6 <;> by_cases d : 106 ≤ Z <;> simp [d, step, theory, c], nofun⟩
  have ez (k) : (p.outs.get k).val (p.run (theory Z) x) = z k := e ▸ rfl
  have := Prog.sound hc H c
  --> this : |G.val (p.env (theory Z) x (step (step 0))) (fracG cut (fun k => G.word ((p.outs.get k).K (cut k))) 2 + G.nat 2 * p.outs.word 2 + p.outs.word 5 * (p.outs.word 3 - p.outs.word 4) - G.nat 1 - G.real { kind := 7, a := j, b := 0, c := 0 })| ≤ { p := 2, n := 0, d := Z }.val
  simp only [G.val_sub, G.val_add] at this
  --> this : |G.val … (fracG cut … 2) + G.val (p.env (theory Z) x (step (step 0))) (G.nat 2 * p.outs.word 2) + G.val (p.env (theory Z) x (step (step 0))) (p.outs.word 5 * (p.outs.word 3 - p.outs.word 4)) - G.val (p.env (theory Z) x (step (step 0))) (G.nat 1) - G.val (p.env (theory Z) x (step (step 0))) (G.real …)| ≤ { p := 2, n := 0, d := Z }.val
  rw [val_fracG (x := z) fun k => by rw [← ez]; rfl, ← one_mul |_|, ← abs_sgn hj, ← abs_mul] at this
  --> this : |sgn j * (frac cut z 2 + … + … - … - …)| ≤ { p := 2, n := 0, d := Z }.val
  simp only [G.val_sub, G.val, ez, flag] at this
  --> this : |sgn j * (frac cut z 2 + G.val … (G.nat 2) * ↑0 + ↑(z 5) * (↑(z 4) - ↑(z 4)) - … - step (step 0) …)| ≤ { p := 2, n := 0, d := Z }.val
  refine le_of_eq_of_le (congrArg _ ?_) (this.trans_eq (by simp))
  --> ⊢ … = sgn j * (frac cut z 2 + G.val (p.env (theory Z) x (step (step 0))) (G.nat 2) * ↑0 + ↑(z 5) * (↑(z 4) - ↑(z 4)) - G.val (p.env (theory Z) x (step (step 0))) (G.nat 1) - step (step 0) { kind := 7, a := j, b := 0, c := 0 })
  norm_num at h
  --> h : a < 4294967296 ∧ b < 4294967296 ∧ xh < 4611686018427387904 ∧ xl < 1152921504606846976 ∧ yh < 4611686018427387904 ∧ yl < 1152921504606846976 ∧ g < 2 ^ gain Z ∧ o < 9223372036854775808 ∧ s < 4294967296 ∧ w < 2305843009213693952
  by_cases d : 106 ≤ Z <;> simp [d, lift, step, theory, hx, sum_range_succ, push, Nat.mod_eq_of_lt, h, point, sgn] <;> interval_cases j <;> ring

#pause
end Centre

namespace Kernel

variable (len : ℕ → ℕ) (lay : ℕ → ℕ → ℕ → ℕ) (cut : ℕ → ℕ → ℕ)

noncomputable abbrev input (w : ℕ → ℕ) (z₀ z₁ : ℕ → ℕ) (n : Name) : ℕ := sel (n.kind.beq 0) (sel (n.a.beq 0) (z₀ n.b) (z₁ n.b))
  (w (bits (lay n.a n.b n.c) (22 * n.kind - 22) 10) / 2 ^ bits (lay n.a n.b n.c) (22 * n.kind - 12) 6)

noncomputable def basis (z : ℝ × ℝ) (rows : ℕ → ℕ → ℕ → ℝ) : Name → ℝ
  | ⟨3, e, n, _⟩ => if e = 0 then cheb n z.2 else if e = 1 then cheb' n z.2 else if e = 2 then cheb n z.1 else cheb' n z.1 / n ^ 2
  | ⟨4, n, _, _⟩ => (Chebyshev.U ℝ (n - 1)).eval z.2 / 2
  | ⟨_, e, k, i⟩ => rows e k i


theorem exists_real (p : Prog) (w z₀ z₁ : ℕ → ℕ) : ∃ ω, let ρ := p.env (theory len lay cut) (input lay w z₀ z₁) ω
    (theory len lay cut).Holds ρ ∧ ∀ k, let P a b := poly len (fun i j => coef w (lay k i j)) a b (point 0 (cut 0) z₀, point 1 (cut 1) z₁)
      (exact len 0 k).val ρ = P cheb chebUp ∧ (exact len 1 k).val ρ = P cheb cheb' ∧ (exact len 2 k).val ρ = P cheb' chebUp := by
  have h0 := abs_point_le two_pos (cut 0) z₀
  --> h0 : |point 0 (cut 0) z₀| ≤ 1
  have h1 := abs_point_le one_lt_two (cut 1) z₁
  --> h1 : |point 1 (cut 1) z₁| ≤ 1
  obtain ⟨ρ, hρ⟩ : ∃ ρ : _ → Env, ∀ r, p.env (theory len lay cut) (input lay w z₀ z₁) (basis (point 0 (cut 0) z₀, point 1 (cut 1) z₁) r) = ρ r := ⟨_, fun _ => rfl⟩
  --> ρ : (ℕ → ℕ → ℕ → ℝ) → Env
  --> hρ : ∀ (r : ℕ → ℕ → ℕ → ℝ), p.env (theory len lay cut) (input lay w z₀ z₁) (basis (point 0 (cut 0) z₀, point 1 (cut 1) z₁) r) = ρ r
  have real (r) : (ρ r).real = basis (point 0 (cut 0) z₀, point 1 (cut 1) z₁) r := by rw [← hρ]
  have pt (r) : (fracG (cut 0) (fun k => .inp ⟨0, 0, k, 0⟩) 2).val (ρ r) = 1 - point 0 (cut 0) z₀ ∧
      (fracG (cut 1) (fun k => .inp ⟨0, 1, k, 0⟩) 2).val (ρ r) = point 1 (cut 1) z₁ + 1 := by
    rw [val_fracG (x := z₀), val_fracG (x := z₁)] <;> norm_num [← hρ, point, sgn, theory, input]
  have cf (r k i j) : (coefG lay k i j).val (ρ r) = coef w (lay k i j) := by simp [← hρ, coefG, coef, theory, input, bits]
  obtain ⟨b, zero, hb⟩ : ∃ b : ℕ → ℕ → ℕ → ℝ, (∀ e k i, len 0 ≤ i → b e k i = 0) ∧ ∀ r e k i, (row len e k i).val (ρ r) = b e k i :=
    ⟨fun e k i => (row len e k i).val (ρ 0), by simp +contextual [row], by simp [row, diff, ← hρ, apply_ite (G.val _)]⟩
  have hd (r e k i) : (diff len e k i).val (ρ r) = b e k i - b e k (i + 1) := by
    rcases le_or_gt (len 0) i with c | c
    --> c : len 0 ≤ i
    · simp [diff, zero, c, c.trans]
    --> c : i < len 0
    simp [← hb r, row, show len 0 - i = len 0 - (i + 1) + 1 by omega, sum_range_succ, show len 0 - 1 - (len 0 - (i + 1)) = i by omega]
  have rows (r e k i) : (rowG len lay cut e k i).val (ρ r) = (3 - 2 * twice i) * ((if e = 2 then -twice i * b 0 k (i + 1) else ∑ j ∈ range (len i),
      coef w (lay k i j) * if e = 0 then chebUp j (point 1 (cut 1) z₁) else basis (point 0 (cut 0) z₀, point 1 (cut 1) z₁) 0 ⟨3, e, j, 0⟩)
      + twice i * b e k (i + 1) * (1 - point 0 (cut 0) z₀) - (b e k (i + 1) - b e k (i + 2))) := by
    by_cases c : e = 0 <;> simp +contextual [rowG, apply_ite (G.val _), hb, hd, pt, cf, real, basis, chebUp, c]
  use basis (point 0 (cut 0) z₀, point 1 (cut 1) z₁) fun e k i => (rowG len lay cut e k i).val (ρ 0)
  --> ⊢ let ρ := p.env (theory len lay cut) (input lay w z₀ z₁) (basis … fun e k i => G.val (ρ 0) (rowG len lay cut e k i)); (theory len lay cut).Holds ρ ∧ ∀ (k : ℕ), let P := fun a b => poly len (fun i j => coef w (lay k i j)) a b (point 0 (cut 0) z₀, point 1 (cut 1) z₁); …
  simp only [hρ]
  refine ⟨fun n => ⟨?_, ?_⟩, fun k => ?_⟩
  --> n : Name
  --> ⊢ (ρ …).real n = G.val (ρ fun e k i => G.val (ρ 0) (rowG len lay cut e k i)) ((theory len lay cut).defn n)
  · simp only [theory]
    split
    --> n✝ c✝ : ℕ
    --> ⊢ … { kind := 3, a := 0, b := n✝, c := c✝ } = G.val … (if n✝ = 0 then G.nat 1 else if n✝ = 1 then fracG (cut 1) (fun k => G.inp { kind := 0, a := 1, b := k, c := 0 }) 2 - G.nat 1 else G.nat 2 * G.real { kind := 3, a := 0, b := n✝ / 2, c := 0 } * G.real { kind := 3, a := 0, b := n✝ - n✝ / 2, c := 0 } - G.real { kind := 3, a := 0, b := n✝ % 2, c := 0 })
    next n _ => split_ifs with c c <;> simp [real, basis, c, pt, ← cheb_half]
    --> n✝ c✝ : ℕ
    --> ⊢ … { kind := 3, a := 1, b := n✝, c := c✝ } = G.val … (G.nat (2 * n✝) * G.real { kind := 4, a := n✝, b := 0, c := 0 })
    next n _ => simp [real, basis, cheb', Chebyshev.T_derivative_eq_U]; /-> n : ℕ  ⊢ ↑n * eval (point 1 (cut 1) z₁) (Chebyshev.U ℝ (↑n - 1)) = 2 * ↑n * (eval (point 1 (cut 1) z₁) (Chebyshev.U ℝ (↑n - 1)) / 2) -/ ring
    --> n✝ b✝ c✝ : ℕ
    --> ⊢ … { kind := 4, a := n✝, b := b✝, c := c✝ } = G.val … (if n✝ < 2 then G.c { p := n✝, n := 0, d := 1 } else G.real { kind := 4, a := n✝ - 2, b := 0, c := 0 } + G.real { kind := 3, a := 0, b := n✝ - 1, c := 0 })
    next n _ _ =>
      --> n : ℕ
      --> ⊢ … { kind := 4, a := n, b := b✝, c := c✝ } = G.val … (if n < 2 then G.c { p := n, n := 0, d := 1 } else G.real { kind := 4, a := n - 2, b := 0, c := 0 } + G.real { kind := 3, a := 0, b := n - 1, c := 0 })
      rcases n with _ | _ | n
      --> ⊢ … { kind := 4, a := 0, b := b✝, c := c✝ } = G.val … (if 0 < 2 then G.c { p := 0, n := 0, d := 1 } else G.real { kind := 4, a := 0 - 2, b := 0, c := 0 } + G.real { kind := 3, a := 0, b := 0 - 1, c := 0 })
      iterate 2 simp [real, basis]
      --> ⊢ … { kind := 4, a := n + 1 + 1, b := b✝, c := c✝ } = G.val … (if n + 1 + 1 < 2 then G.c { p := n + 1 + 1, n := 0, d := 1 } else G.real { kind := 4, a := n + 1 + 1 - 2, b := 0, c := 0 } + G.real { kind := 3, a := 0, b := n + 1 + 1 - 1, c := 0 })
      have := congrArg (eval (point 1 (cut 1) z₁)) (Chebyshev.U_eq_two_mul_T_add_U ℝ (n - 1))
      --> this : eval (point 1 (cut 1) z₁) (Chebyshev.U ℝ (↑n - 1 + 2)) = eval (point 1 (cut 1) z₁) (2 * Chebyshev.T ℝ (↑n - 1 + 2) + Chebyshev.U ℝ (↑n - 1))
      rw [show (n - 1 + 2 : ℤ) = n + 1 by ring] at this
      --> this : eval (point 1 (cut 1) z₁) (Chebyshev.U ℝ (↑n + 1)) = eval (point 1 (cut 1) z₁) (2 * Chebyshev.T ℝ (↑n + 1) + Chebyshev.U ℝ (↑n - 1))
      simp [real, basis, cheb, this]; /-> ⊢ (2 * eval (point 1 (cut 1) z₁) (Chebyshev.T ℝ (↑n + 1)) + eval (point 1 (cut 1) z₁) (Chebyshev.U ℝ (↑n - 1))) / 2 = eval (point 1 (cut 1) z₁) (Chebyshev.U ℝ (↑n - 1)) / 2 + eval (point 1 (cut 1) z₁) (Chebyshev.T ℝ (↑n + 1)) -/ ring
    --> e✝ k✝ i✝ : ℕ  ⊢ … { kind := 5, a := e✝, b := k✝, c := i✝ } = G.val … (rowG len lay cut e✝ k✝ i✝)
    · simp only [real, basis, rows]
    --> x✝³ : ∀ (n_1 c : ℕ), n = { kind := 3, a := 0, b := n_1, c := c } → False
    --> x✝² : ∀ (n_1 c : ℕ), n = { kind := 3, a := 1, b := n_1, c := c } → False
    --> x✝¹ : ∀ (n_1 b c : ℕ), n = { kind := 4, a := n_1, b := b, c := c } → False
    --> x✝ : ∀ (e k i : ℕ), n = { kind := 5, a := e, b := k, c := i } → False  ⊢ … = G.val … (G.real n)
    · rfl
  --> n : Name
  --> ⊢ (theory len lay cut).unit n = true → |(ρ fun e k i => G.val (ρ 0) (rowG len lay cut e k i)).real n| ≤ 1
  · obtain ⟨_, e, n, _⟩ := n
    --> kind✝ e n c✝ : ℕ
    --> ⊢ (theory len lay cut).unit { kind := kind✝, a := e, b := n, c := c✝ } = true → |… { kind := kind✝, a := e, b := n, c := c✝ }| ≤ 1
    simp only [theory, decide_eq_true_eq]
    --> ⊢ kind✝ = 3 ∧ e ≠ 1 → …
    rintro ⟨rfl, c⟩
    --> c : e ≠ 1
    --> ⊢ |(ρ fun e k i => G.val (ρ 0) (rowG len lay cut e k i)).real { kind := 3, a := e, b := n, c := c✝ }| ≤ 1
    simp only [real, basis, if_neg c]
    --> ⊢ |if e = 0 then cheb n (point 1 (cut 1) z₁) else if e = 2 then cheb n (point 0 (cut 0) z₀) else cheb' n (point 0 (cut 0) z₀) / ↑n ^ 2| ≤ 1
    split_ifs
    --> h✝ : e = 0  ⊢ |cheb n (point 1 (cut 1) z₁)| ≤ 1
    exacts [abs_cheb_le n h1, abs_cheb_le n h0, by simpa [abs_div] using div_le_one_of_le₀ (abs_cheb'_le n h0) (sq_nonneg _)]
  --> k : ℕ  ⊢ (long)
  have got (r e i) (h : i ∈ range (len 0)) : (ρ r).got ⟨5, e, k, i⟩ = b e k i - b e k (i + 1) := by rw [← hd r, diff, if_neg (mem_range.1 h).not_ge, G.val]
  have cl (e) := reinsch (point 0 (cut 0) z₀) _ _ (zero e k)
  --> cl : ∀ (e : ℕ), ∑ i ∈ range (len 0), cheb i (point 0 (cut 0) z₀) * term (point 0 (cut 0) z₀) (b e k) i = b e k 0 - b e k 1 ∧ ∑ i ∈ range (len 0), (cheb' i (point 0 (cut 0) z₀) * term (point 0 (cut 0) z₀) (b e k) i + cheb i (point 0 (cut 0) z₀) * (↑(twice i) * b e k (i + 1))) = 0
  --> ⊢ (long)
  have e (i : ℕ) : i ^ 2 * (cheb' i (point 0 (cut 0) z₀) / i ^ 2) = cheb' i (point 0 (cut 0) z₀) := mul_div_cancel_of_imp' (by simp +contextual [cheb'])
  refine ⟨?_, ?_, (add_eq_left.2 (cl 0).2).symm.trans ?_⟩ <;>
    rw [exact, G.val_sub, G.val_sum, hd, ← (cl _).1] <;> simp only [← sum_sub_distrib, ← sum_add_distrib] <;>
    refine sum_congr rfl fun i h => ?_ <;> simp [real, basis, rows, got _ _ i h, e, ← mul_assoc, term, twice] <;> split_ifs <;> ring

#pause
theorem sound {p : Prog} {Z k : ℕ} {err : ℕ → ℕ} (hc : ∀ i < p.size, p.check (theory len lay cut) i) (c : claims len lay cut p Z err k) {w z₀ z₁ : ℕ → ℕ}
    (flag : p.out (theory len lay cut) (input lay w z₀ z₁) (8 + k) = p.out (theory len lay cut) (input lay w z₀ z₁) 10) :
    Jet len Z err (fun i j => coef w (lay k i j)) (point 0 (cut 0) z₀, point 1 (cut 1) z₁) fun i => p.out (theory len lay cut) (input lay w z₀ z₁) (4 * k + i) := by
  obtain ⟨ω, H, e⟩ := exists_real len lay cut p w z₀ z₁
  --> ω : Name → ℝ;  H : (theory len lay cut).Holds (p.env (theory len lay cut) (input lay w z₀ z₁) ω)
  --> e : ∀ (k : ℕ), have P := fun a b => poly len (fun i j => coef w (lay k i j)) a b (point 0 (cut 0) z₀, point 1 (cut 1) z₁); G.val (p.env (theory len lay cut) (input lay w z₀ z₁) ω) (exact len 0 k) = P cheb chebUp ∧ G.val (p.env (theory len lay cut) (input lay w z₀ z₁) ω) (exact len 1 k) = P cheb cheb' ∧ G.val (p.env (theory len lay cut) (input lay w z₀ z₁) ω) (exact len 2 k) = P cheb' chebUp
  simp only [claims, Bool.and_eq_true, and_assoc] at c e
  --> e : ∀ (k : ℕ), … = poly len (fun i j => coef w (lay k i j)) cheb chebUp (point 0 (cut 0) z₀, point 1 (cut 1) z₁) ∧ … = poly len (fun i j => coef w (lay k i j)) cheb cheb' (point 0 (cut 0) z₀, point 1 (cut 1) z₁) ∧ … = poly len (fun i j => coef w (lay k i j)) cheb' chebUp (point 0 (cut 0) z₀, point 1 (cut 1) z₁)
  obtain ⟨a0, a1, a2, a3, b0, b1, b2⟩ := c
  --> a0 : p.claim (theory len lay cut) (p.outs.word (4 * k + 0)) (D.nat (2 ^ 60 - 1)) = true
  --> a1 : p.claim (theory len lay cut) (p.outs.word (4 * k + 1)) (D.nat (2 ^ 63 - 1)) = true
  --> a2 : p.claim (theory len lay cut) (p.outs.word (4 * k + 2)) (D.nat (2 ^ 63 - 1)) = true
  --> a3 : p.claim (theory len lay cut) (p.outs.word (4 * k + 3)) (D.nat (2 ^ 62 - 1)) = true
  --> b0 : p.claim (theory len lay cut) ((p.outs.word (8 + k) - p.outs.word 10) * G.nat (2 ^ 122) + p.outs.word (4 * k + 3) * G.nat (2 ^ 60) + p.outs.word (4 * k + 0) - G.nat (2 ^ 119) - exact len 0 k) (D.nat (err 0)) = true
  --> b1 : p.claim (theory len lay cut) (p.outs.word (4 * k + 1) - G.nat (2 ^ 62) - G.c { p := 2 ^ 62, n := 0, d := Z } * exact len 1 k) (D.nat (err 1)) = true
  --> b2 : p.claim (theory len lay cut) (p.outs.word (4 * k + 2) - G.nat (2 ^ 62) - G.c { p := 2 ^ 62, n := 0, d := Z } * exact len 2 k) (D.nat (err 2)) = true
  have lt {i n} (h : p.claim (theory len lay cut) (p.outs.word i) (.nat (2 ^ n - 1))) : p.out (theory len lay cut) (input lay w z₀ z₁) i < 2 ^ n :=
    Nat.lt_of_le_pred (Nat.two_pow_pos _) (Nat.cast_le.1 ((le_of_abs_le (Prog.sound hc H h)).trans_eq (D.val_nat _)))
  refine ⟨⟨lt a0, lt a1, lt a2, lt a3⟩, ?_, ?_, ?_⟩ <;> [convert Prog.sound hc H b0 using 2; convert Prog.sound hc H b1 using 2; convert Prog.sound hc H b2 using 2]
    <;> norm_num [e k, flag]

#pause
end Kernel

end
end Hn.U.Walk


end

section -- 2.U.ValProb
namespace Hn.U
end Hn.U


end

section -- 2.U.Walk.Prog
namespace Hn.U.Walk
open Walk.Fix Chance
noncomputable section
set_option genInjectivity false
set_option genSizeOf false

variable [Ops ]


noncomputable abbrev St.pack (s : St) : Packed := ⟨(s.sec + 2048 * max s.ex s.ey) * 2 ^ 32 + 14, s.xh, s.yh, s.xl, s.yl, s.vx, s.vy, s.nx, s.ny, s.t,
  (2 ^ 56 - 1) / (s.Z / 1024) + 65536 * s.mode + 2 ^ 17 * s.D, if s.sec < 256 ∧ s.mode < 2 then s.io else 0⟩

noncomputable abbrev recode (tag code : ℕ) : ℕ := tag / 2 ^ 32 * 2 ^ 32 + code

noncomputable abbrev pow (i : ℕ) : ℕ := 2 ^ (i - 32)

noncomputable abbrev image (p q v w : ℕ) : ℕ :=
  let hi x := x % 2 ^ 61 / 2 ^ 30
  let lo x := x % 2 ^ 61 % 2 ^ 30
  hi p * hi v ∔ hi q * hi w ∔ (hi p * lo v ∔ lo p * hi v ∔ hi q * lo w ∔ lo q * hi w) / 2 ^ 30
    ∔ (2 ^ 63 + 2 ∸ p % 2 ^ 61 ∸ q % 2 ^ 61 ∸ (v % 2 ^ 61 ∔ w % 2 ^ 61))

noncomputable abbrev frame (b₀ b₁ x y : ℕ) : ℕ :=
  (b₀ * bits x 31 31 ∔ b₁ * bits y 31 31 ∔ (b₀ * (x % 2 ^ 31) ∔ b₁ * (y % 2 ^ 31)) / 2 ^ 31
    + (2 ^ 64 - 1 ∸ x % 2 ^ 62 ∸ y % 2 ^ 62 ∸ (b₀ ∔ b₁) * 2 ^ 30)) % 2 ^ 63

noncomputable abbrev rowNorm (a b : ℕ) : ℕ := (max a (2 ^ 32 - a) - 2 ^ 31 + (max b (2 ^ 32 - b) - 2 ^ 31)) / 2 ^ 17 + 1

noncomputable abbrev size (v : ℕ) : ℕ := Ops.max v (2 ^ 63 - v) % 2 ^ 62

noncomputable abbrev scale (x m : ℕ) : ℕ := x / 2 ^ 31 * m + x % 2 ^ 31 * m / 2 ^ 31

noncomputable abbrev slope (la lb : ℕ) : ℕ := lb / (la / 2 ^ 32 + 1) % 2 ^ 32 * 2 ^ 31 / (la / (la / 2 ^ 32 + 1)) % 2 ^ 32

noncomputable abbrev across (ub tt sign : ℕ) : ℕ := ub + 2 ^ 62 + tt - 2 * (sign % 2 * tt)


noncomputable abbrev absorb (grain K dn la m nu ua ub ea eb tw : ℕ) : Absorbed :=
  let T := Ops.max tw (2 ^ 64 - 1 - tw) % 2 ^ 63
  let dt := nu / 2 ^ 30 + 3
  let x₀ := eb + ea * m / 2 ^ 31 + 8 * dn + 32
  let r := Ops.min (nu / (T / 17)) (2 ^ 28) + 1
  let x := x₀ + x₀ * r / 2 ^ 28
  let y := Ops.min (T / grain) 16384
  let lazy := if K = 0 ∧ 8 * x ≤ T ∧ r < y * y ∧ 4 * r ≤ la then 1 else 0
  ⟨ea + if lazy = 0 then nu else r * x / 8 + 1, if lazy = 0 then 2 ^ 62 else ua,
    if lazy = 0 then 2 ^ 62 + (T + x₀ + 3 * dn + 10 * dt) else ub + 2 * (tw / 2 ^ 63 * x) - x⟩

noncomputable abbrev tilt (io la c : ℕ) : ℕ := io - ((io + 2 ^ 61) / (la + c) + 1) * c

noncomputable abbrev Packed.stay (s : Packed) (code : ℕ) : Packed := { s with
  tag := recode s.tag code
  t := s.t + 1
  debt := if code % 2 = 0 then s.debt / 1 else s.debt / 1 / 65536 * 65536 + (s.debt / 1 % 65536 * 1000 + 999) / boost (code / 2) }


noncomputable abbrev Axis.side (a : Axis) (K i n : ℕ) : Side :=
  ⟨a.v / 2 ^ 62, (if K ≤ a.g then (size a.v + i) * pow (32 - K + a.g) else (size a.v + i) / pow (32 - a.g + K)) + 1, Ops.min (n + a.R - 2 ^ 62) (2 * a.R) * pow (32 + a.g), a.lim⟩

noncomputable abbrev Side.fill (s : Side) : ℕ := Ops.min (s.span / (s.lim / 256)) 255 + 1

noncomputable abbrev count (log : ℕ → ℕ) (a b : Axis) : ℕ :=
  let nu := size (if size a.v < size b.v then b.u else a.u)
  let k := Ops.max ((size a.v + 3 * nu) / a.fit) ((size b.v + 3 * nu) / b.fit)
  Ops.min (if k < 4096 then log k else if k < 2 ^ 24 then 12 + log (k / 4096) else 24 + log (bits k 24 12)) 30

noncomputable abbrev glue (grain : ℕ) (a b : Axis) (K io : ℕ) : Glue :=
  let pick (x y : ℕ) := if size a.v < size b.v then y else x
  let la := Ops.max (size a.v) (size b.v)
  let m := slope la (Ops.min (size a.v) (size b.v))
  let ua := pick a.u b.u
  let ub := pick b.u a.u
  let dn := Ops.max (pow (32 - a.g + K)) (pow (32 - b.g + K))
  let r := absorb grain K dn la m (size ua) ua ub (pick a.e b.e) (pick b.e a.e) (across ub (scale (size ua) m) (a.v / 2 ^ 62 + b.v / 2 ^ 62 + ua / 2 ^ 62))
  ⟨a.side K (pick r.ia (scale r.ia m)) (pick r.na r.nb), b.side K (pick (scale r.ia m) r.ia) (pick r.nb r.na), tilt io la (r.ia + dn)⟩

noncomputable abbrev Glue.land (g : Glue) (o X Y : ℕ → ℕ) (tag t debt io : ℕ) : Packed :=
  let map k := image (X (o (k + 2))) (Y (o (k + 1)))
  ⟨tag, o 3, o 7, o 0, o 4, map 0 g.a.W g.b.W, map 4 g.a.W g.b.W, map 0 g.a.N g.b.N, map 4 g.a.N g.b.N, t, debt, io⟩

noncomputable abbrev keep (x y o X Y : ℕ → ℕ) (io : ℕ) : ℕ := if (x 2 = 0 ∧ x 3 = x 4) ∧ (y 2 = 0 ∧ y 3 = y 4) ∧ o 8 = o 10 ∧ o 9 = o 10 ∧
  X (o 2) < 2 ^ 61 ∧ Y (o 1) < 2 ^ 61 ∧ X (o 6) < 2 ^ 61 ∧ Y (o 5) < 2 ^ 61 then io else 0

noncomputable def Format.Full (f : Format) : Prop := ∀ i < (f.last + 1) * f.size + 14, f.W i ≠ 2 ^ 64 - 1

noncomputable abbrev Format.unit (f : Format) (shift : ℕ) : ℕ := sel (f.shift.beq 0) 1 (pow (32 + shift))

noncomputable abbrev Format.zoom (f : Format) (tag : ℕ) : ℕ := sel (Nat.ble 106 f.Z) (bits tag 40 2) 0

noncomputable abbrev Format.factor (f : Format) (zoom : ℕ) : ℕ := sel (Nat.ble 106 f.Z) (pow (32 + (4 * zoom - 2))) 1

noncomputable abbrev Format.grain (f : Format) : ℕ := sel (Nat.ble 106 f.Z) 64 256


noncomputable abbrev Format.slope (f : Format) (shift P : ℕ) : ℕ :=
  let half := pow (62 - shift) * 2 ^ 32
  sel (f.shift.beq 0) (P % 2 ^ 63) (Ops.min ((P + (2 ^ 62 + half)) % 2 ^ 63) (2 * half) * f.unit shift) / 4

noncomputable abbrev Format.error (f : Format) (h S T U : ℕ) (a b : Side) : ℕ :=
  let bend := (bits h 44 10 * (a.fill * a.fill) ∔ bits h 54 10 * (b.fill * b.fill)) * U ∔ 32 * bits h 32 12
  let lip := (bend + (bits a.span 51 10 + 1) * S * f.err 2 + (bits b.span 51 10 + 1) * T * f.err 1) / 2048 + 7
  Ops.max (2 * lip) (lip + ((16 * bits h 32 12 + f.err 0) / U + 9)) / U + 1


namespace World

variable (w : World) (f : Format) (s : Packed) (c : Cell)

noncomputable abbrev entry (p j k : ℕ) : ℕ :=
  let b := w.P (8 * p + j)
  if k = 0 then b else if k = 1 then rowNorm (bits b 0 32) (bits b 32 32) + 65536 * w.spare p j k else if k = 2 then bits (w.P (8 * p + (2 + j))) 0 62
  else if k = 3 then pR w.P p j else if k < 7 then w.spare p j k else w.info p j

noncomputable abbrev field (p j k : ℕ) : ℕ :=
  let i := 16 * p + (14 + j + 2 * k) - 14
  w.entry (i / 16) (i % 2) (i / 2 % 8)

noncomputable abbrev cell (tag : ℕ) : Cell :=
  let word i := f.W (Ops.min (f.size * bits tag 7 25) (f.size * f.last) + i)
  let h := word (f.used + 14)
  ⟨h, w.field (bits h 16 16) f.id 7, word (bits tag 4 3 * f.hints / 8 ∔ (f.used + 15)), fun i => word (i + 14)⟩

noncomputable abbrev axis (j : ℕ) : Axis :=
  let r := w.field (bits c.h 16 16) j
  let frame := frame (bits (r 0) 0 32) (bits (r 0) 32 32)
  let g := bits c.dst (43 + 8 * j) 5
  ⟨frame s.vx s.vy, frame s.nx s.ny, frameErr (r 1) (s.tag / 2 ^ 43 * f.factor (f.zoom s.tag)), g, r 3, r 3 * pow (32 + g), r 3 / 32 * 31⟩

noncomputable abbrev digits (j K i W : ℕ) : ℕ → ℕ :=
  let r := w.field (bits c.h 16 16) j
  let S := f.unit (c.shift j)
  let T := S * f.factor (f.zoom s.tag)
  let b := r (sel (Nat.ble 106 f.Z) 0 6)
  Centre.out (f.centre j) f.Z (bits b 0 32) (bits b 32 32) s.xh s.xl s.yh s.yl (pow (32 + bits c.dst (43 + 8 * j) 5) * S)
    (r 2 + 255 * bits c.h (8 * j) 8) ((4 * i + 2) * T + (2 ^ 31 - 2 * pow (32 + K) * T)) W

noncomputable abbrev credit : ℕ := if c.dst < 2 ^ 59 ∨ 0 < bits s.tag 40 2 then 0 else 2 ^ 17 * w.hook (bits s.debt 16 1) (bits c.h 16 16) (s.xh / 1) (s.xl / 1) (s.vx / 1) (s.nx / 1) (s.yh / 1) (s.yl / 1) (s.vy / 1) (s.ny / 1)

noncomputable abbrev target (g : Glue) : ℕ := (bits c.dst 22 10 + 256 * f.zoom s.tag + 2048 * f.error c.h (f.unit (c.shift 0)) (f.unit (c.shift 1)) (f.factor (f.zoom s.tag)) g.a g.b) * 2 ^ 32

noncomputable abbrev child (K : ℕ) (g : Glue) (debt : ℕ) (x y : ℕ → ℕ) : Packed :=
  let o := f.kernel.out (Kernel.theory f.len f.lay f.cut) (Kernel.input f.lay c.word x y)
  let J j := f.slope (c.shift j)
  let found := w.find c.hint (target f s c g) (o 3) (o 7) (o 0) (o 4) s.t
  g.land o (J 0) (J 1) (recode (target f s c g) (2 * (found % 2 ^ 31))) (s.t + 1 + f.age s.t K c.dst (f.zoom s.tag)) debt (keep x y o (J 0) (J 1) g.io)

noncomputable abbrev verdict (tag src debt io owed credit : ℕ) : ℕ :=
  if bits tag 32 8 = src ∧ 0 < io / 2 ^ 46 then
    if owed < credit then 1 else if debt % 65536 < io / 2 ^ 46 then 30 else 2 * (w.clones debt io % 256 + 2) + 1
  else 30

variable {β : Type} (next stay : ℕ → Packed → β)

noncomputable abbrev outcome (K : ℕ) (g : Glue) (owed credit b : ℕ) : β :=
  let i := b % pow (32 + K)
  if _ : (if bits s.tag 32 10 = c.src + 256 * f.zoom s.tag ∧ s.debt % 65536 < g.io / 2 ^ 46 ∧ g.a.Fits ∧ g.b.Fits ∧ K + (f.shift + (4 * f.zoom s.tag - 2)) < 31 then 1 else 0) = 1 ∧ credit ≤ owed then
    next (b / pow (32 + K)) (w.child f s c K g (owed - credit) (w.digits f s c 0 K i g.a.W) (w.digits f s c 1 K i g.b.W))
  else stay b (s.stay (w.verdict (s.tag / 1) (c.src / 1) (s.debt / 1) (g.io / 1) (owed / 1) (credit / 1)))

noncomputable abbrev jump : ℕ → β :=
  let a := w.axis f s c
  let K := count w.log (a 0) (a 1)
  w.outcome f s c next stay K (glue f.grain (a 0) (a 1) K s.io) (s.debt + 2 ^ 17 * (c.dst % 2 ^ 22)) (w.credit s c)


noncomputable abbrev moved (found : ℕ) : Packed :=
  let pick (x y : ℕ) := if found / 2 ^ 31 = s.tag / 2 ^ 32 then x else y
  let word k x y := pick x (w.word k (found / 1) (s.tag / 1) (x / 1) (y / 1))
  let keep h l v n := w.check (found / 1) (s.tag / 1) (h / 1) (l / 1) (v / 1) (n / 1)
  ⟨2 * found, word 0 s.xh s.xl, word 0 s.yh s.yl, word 1 s.xl s.xh, word 1 s.yl s.yh, word 2 s.vx 0, word 2 s.vy 0, word 3 s.nx 0, word 3 s.ny 0,
    s.t + 1 + pick 0 (2 ^ 32 - s.t % 2 ^ 32), s.debt, pick s.io (keep s.xh s.xl s.vx s.nx (keep s.yh s.yl s.vy s.ny (s.io / 1)))⟩

noncomputable abbrev lookUp : Packed := w.moved s <|
  if s.tag % 16 = 14 then w.move (s.tag / 1) (s.xh / 1) (s.yh / 1) (s.xl / 1) (s.yl / 1) (s.t / 1) (s.vx / 1) (s.vy / 1) (s.nx / 1) (s.ny / 1) else s.tag / 2

noncomputable abbrev Exits : Prop := bits (s.tag / 1) 32 8 < w.roots ∧ bits (s.tag / 1) 40 2 = 0 ∧ s.yh / 1 < 2 ^ 59 - 4096 ∧ 0 < s.io / 1

end World

end
end Hn.U.Walk


end

section -- 2.U.Atlas.Arc
namespace Hn.Atlas
end Hn.Atlas


end

section -- 2.U.Atlas.Newton
namespace Hn.Atlas
open Finset

variable {x : ℕ → ℝ} {N n : ℕ} {R M : ℝ} {f : ℂ → ℂ} {m z : ℂ}

theorem Nodes.norm_le (h : Nodes x N) (hn : n < N) : ‖(x n : ℂ)‖ ≤ 17 / 16 := Near.norm_le ⟨_, h.le n hn, by simp⟩

#pause
theorem Nodes.convex (h : Nodes x N) (hR : 17 / 16 < R) (hn : n ≤ N) (t) (ht : |t| ≤ 1 := by simp) : ConvexOn ℝ (Set.Icc (-1) 1) (hker x R n t) :=
  hker_convex hR (fun a ha => h.le a ((mem_range.1 ha).trans_le hn)) ht

#pause
theorem Nodes.tower (h : Nodes x N) (hR : 17 / 16 < R) (hf : Differentiable ℂ f) (hM : ∀ z, ‖z‖ ≤ R → ‖f z - m‖ ≤ M) :
    ∃ K : ℕ → ℂ → ℂ, ∀ z : ℂ, ‖z‖ ≤ 17 / 16 → K 0 z = f z ∧ (∀ n < N, K n z = K n (x n) + (z - x n) * K (n + 1) z) ∧
      ∀ n ≤ N, ∀ t φ, |t| ≤ 1 → ‖z - (t : ℝ)‖ ≤ 1 / 65536 → ConvexOn ℝ (Set.Icc (-1) 1) φ → (∀ c ∈ Set.Icc (-1) 1, hker x R n t c ≤ φ c) →
        ‖K n z - if n = 0 then m else 0‖ ≤ M * arcMean φ := by
  have R0 : 0 ≤ R := by linarith
  have far {z w : ℂ} (hz : ‖z‖ ≤ 17 / 16) (hw : w ∈ Metric.sphere 0 R) : R - 17 / 16 ≤ ‖w - z‖ := by
    linarith [norm_sub_norm_le w z, mem_sphere_zero_iff_norm.1 hw]
  have ne1 {z w : ℂ} (hz : ‖z‖ ≤ 17 / 16) (hw : w ∈ Metric.sphere 0 R) : w - z ≠ 0 :=
    norm_pos_iff.1 (by linarith [far hz hw])
  have ne2 {n} (hn : n ≤ N) {w : ℂ} (hw : w ∈ Metric.sphere 0 R) : npi x n w ≠ 0 :=
    prod_ne_zero_iff.2 fun a ha => ne1 (h.norm_le ((mem_range.1 ha).trans_le hn)) hw
  have int {n} (hn : n ≤ N) {z : ℂ} (hz : ‖z‖ ≤ 17 / 16) : CircleIntegrable (fun w => (w - z)⁻¹ • ((f w - m) / npi x n w)) 0 R :=
    ((ContinuousOn.inv₀ (by fun_prop) fun w hw => ne1 hz hw).smul
      ((hf.continuous.sub continuous_const).continuousOn.div (by unfold npi; fun_prop) fun w hw => ne2 hn hw)).circleIntegrable R0
  refine ⟨fun n z => (2 * Real.pi * Complex.I : ℂ)⁻¹ • (∮ w in C(0, R), (w - z)⁻¹ • ((f w - m) / npi x n w)) + if n = 0 then m else 0,
    fun z hz => ⟨?_, fun n hn => ?_, fun n hn t φ ht e hφ l => ?_⟩⟩
  --> z : ℂ;  hz : ‖z‖ ≤ 17 / 16
  --> ⊢ (fun n z => ((2 * ↑Real.pi * Complex.I)⁻¹ • ∮ (w : ℂ) in C(0, R), (w - z)⁻¹ • ((f w - m) / npi x n w)) + if n = 0 then m else 0) 0 z = f z
  · simp only [npi, prod_range_zero, div_one, if_true]
    --> ⊢ ((2 * ↑Real.pi * Complex.I)⁻¹ • ∮ (w : ℂ) in C(0, R), (w - z)⁻¹ • (f w - m)) + m = f z
    rw [(hf.sub_const m).diffContOnCl.two_pi_i_inv_smul_circleIntegral_sub_inv_smul (mem_ball_zero_iff.2 (hz.trans_lt hR))]
    --> ⊢ f z - m + m = f z
    ring
  --> z : ℂ;  hz : ‖z‖ ≤ 17 / 16;  n : ℕ;  hn : n < N  ⊢ (long)
  · have : (∮ w in C(0, R), (w - z)⁻¹ • ((f w - m) / npi x n w)) - (∮ w in C(0, R), (w - x n)⁻¹ • ((f w - m) / npi x n w)) =
        (z - x n) * ∮ w in C(0, R), (w - z)⁻¹ • ((f w - m) / npi x (n + 1) w) := by
      rw [← circleIntegral.integral_sub (int hn.le hz) (int hn.le (h.norm_le hn)), ← circleIntegral.integral_const_mul]
      --> ⊢ ∮ (z_1 : ℂ) in C(0, R), (z_1 - z)⁻¹ • ((f z_1 - m) / npi x n z_1) - (z_1 - ↑(x n))⁻¹ • ((f z_1 - m) / npi x n z_1) = ∮ (z_1 : ℂ) in C(0, R), (z - ↑(x n)) * (z_1 - z)⁻¹ • ((f z_1 - m) / npi x (n + 1) z_1)
      refine circleIntegral.integral_congr R0 fun w hw => ?_
      --> w : ℂ;  hw : w ∈ Metric.sphere 0 R
      --> ⊢ (w - z)⁻¹ • ((f w - m) / npi x n w) - (w - ↑(x n))⁻¹ • ((f w - m) / npi x n w) = (z - ↑(x n)) * (w - z)⁻¹ • ((f w - m) / npi x (n + 1) w)
      have := ne1 hz hw; have := ne1 (h.norm_le hn) hw; have := ne2 hn.le hw
      --> this✝¹ : w - z ≠ 0;  this✝ : w - ↑(x n) ≠ 0;  this : npi x n w ≠ 0
      simp only [npi_succ, smul_eq_mul]
      --> ⊢ (w - z)⁻¹ * ((f w - m) / npi x n w) - (w - ↑(x n))⁻¹ * ((f w - m) / npi x n w) = (z - ↑(x n)) * ((w - z)⁻¹ * ((f w - m) / (npi x n w * (w - ↑(x n)))))
      field_simp
      --> ⊢ (f w - m) * (w - ↑(x n) - (w - z)) = (f w - m) * (z - ↑(x n))
      ring
    simp only [smul_eq_mul, n.add_one_ne_zero, if_false] at this ⊢
    --> this : (∮ (w : ℂ) in C(0, R), (w - z)⁻¹ * ((f w - m) / npi x n w)) - ∮ (w : ℂ) in C(0, R), (w - ↑(x n))⁻¹ * ((f w - m) / npi x n w) = (z - ↑(x n)) * ∮ (w : ℂ) in C(0, R), (w - z)⁻¹ * ((f w - m) / npi x (n + 1) w)
    --> ⊢ (((2 * ↑Real.pi * Complex.I)⁻¹ * ∮ (w : ℂ) in C(0, R), (w - z)⁻¹ * ((f w - m) / npi x n w)) + if n = 0 then m else 0) = (((2 * ↑Real.pi * Complex.I)⁻¹ * ∮ (w : ℂ) in C(0, R), (w - ↑(x n))⁻¹ * ((f w - m) / npi x n w)) + if n = 0 then m else 0) + (z - ↑(x n)) * (((2 * ↑Real.pi * Complex.I)⁻¹ * ∮ (w : ℂ) in C(0, R), (w - z)⁻¹ * ((f w - m) / npi x (n + 1) w)) + 0)
    linear_combination (2 * Real.pi * Complex.I : ℂ)⁻¹ * this
  --> z : ℂ;  hz : ‖z‖ ≤ 17 / 16;  n : ℕ;  hn : n ≤ N;  t : ℝ;  φ : ℝ → ℝ;  ht : |t| ≤ 1
  --> e : ‖z - ↑t‖ ≤ 1 / 65536;  hφ : ConvexOn ℝ (Set.Icc (-1) 1) φ
  --> l : ∀ c ∈ Set.Icc (-1) 1, hker x R n t c ≤ φ c
  --> ⊢ ‖(fun n z => ((2 * ↑Real.pi * Complex.I)⁻¹ • ∮ (w : ℂ) in C(0, R), (w - z)⁻¹ • ((f w - m) / npi x n w)) + if n = 0 then m else 0) n z - if n = 0 then m else 0‖ ≤ M * arcMean φ
  · have c := circleMap_mem_sphere 0 R0
    --> c : ∀ (θ : ℝ), circleMap 0 R θ ∈ Metric.sphere 0 R
    have G : Continuous fun θ => R / ‖npi x n (circleMap 0 R θ)‖ / ‖circleMap 0 R θ - z‖ :=
      (continuous_const.div₀ (by unfold npi; fun_prop) fun θ => norm_ne_zero_iff.2 (ne2 hn (c θ))).div₀ (by fun_prop) fun θ => norm_ne_zero_iff.2 (ne1 hz (c θ))
    rw [add_sub_cancel_right, norm_smul, norm_inv, show ‖(2 * Real.pi * Complex.I : ℂ)‖ = 2 * Real.pi by simp [Real.pi_nonneg], inv_mul_le_iff₀ Real.two_pi_pos, mul_left_comm]
    --> ⊢ ‖∮ (w : ℂ) in C(0, R), (w - z)⁻¹ • ((f w - m) / npi x n w)‖ ≤ M * (2 * Real.pi * arcMean φ)
    refine (intervalIntegral.norm_integral_le_of_norm_le Real.two_pi_pos.le (.of_forall fun θ _ => ?_) ((G.intervalIntegrable _ _).const_mul M)).trans ?_
    --> θ : ℝ;  x✝ : θ ∈ Set.Ioc 0 (2 * Real.pi)
    --> ⊢ ‖deriv (circleMap 0 R) θ • (fun w => (w - z)⁻¹ • ((f w - m) / npi x n w)) (circleMap 0 R θ)‖ ≤ M * (R / ‖npi x n (circleMap 0 R θ)‖ / ‖circleMap 0 R θ - z‖)
    · grw [← hM _ (mem_sphere_zero_iff_norm.1 (c θ)).le]
      --> ⊢ … ≤ ‖f (circleMap 0 R θ) - m‖ * …
      exact le_of_eq (by simp [abs_of_nonneg R0]; /-> ⊢ R * (‖circleMap 0 R θ - z‖⁻¹ * (‖f (circleMap 0 R θ) - m‖ / ‖npi x n (circleMap 0 R θ)‖)) = … -/ ring)
    --> ⊢ ∫ (t : ℝ) in 0..2 * Real.pi, M * (R / ‖npi x n (circleMap 0 R t)‖ / ‖circleMap 0 R t - z‖) ≤ M * (2 * Real.pi * arcMean φ)
    rw [intervalIntegral.integral_const_mul]
    --> ⊢ M * ∫ (x_1 : ℝ) in 0..2 * Real.pi, R / ‖npi x n (circleMap 0 R x_1)‖ / ‖circleMap 0 R x_1 - z‖ ≤ M * (2 * Real.pi * arcMean φ)
    exact mul_le_mul_of_nonneg_left (full_mean hφ G fun θ => (hker_le hR ht e θ).trans (l _ θ.cos_mem_Icc)) ((norm_nonneg _).trans (hM z (by linarith)))

#pause
theorem Nodes.npd_ne (h : Nodes x N) (hn : n ≤ N) {a} (ha : a < N) : npd x n a ≠ 0 := by
  refine prod_ne_zero_iff.2 fun b hb => ?_
  --> b : ℕ;  hb : b ∈ range n  ⊢ (if b = a then 1 else x a - x b) ≠ 0
  split_ifs with e
  --> e : b = a  ⊢ 1 ≠ 0
  · exact one_ne_zero
  --> e : ¬b = a  ⊢ x a - x b ≠ 0
  rcases Nat.lt_or_gt_of_ne e with l | l
  --> l : b < a
  · exact sub_ne_zero.2 (h.ne a ha b l)
  --> l : b > a
  · exact sub_ne_zero.2 (h.ne b ((mem_range.1 hb).trans_le hn) a l).symm

#pause
theorem Nodes.newton (h : Nodes x N) (hR : 17 / 16 < R) (hf : Differentiable ℂ f) (hM : ∀ z, ‖z‖ ≤ R → ‖f z - m‖ ≤ M) :
    (∀ n < N, ‖dd x f n - if n = 0 then m else 0‖ ≤ M * kapAt x R n (x n)) ∧
    ∀ n ≤ N, n ≠ 0 → ∀ z, Near z → ‖f z - ∑ I ∈ range n, dd x f I * npi x I z‖ ≤ M * kap x R n * ‖npi x n z‖ := by
  obtain ⟨K, hK⟩ := h.tower hR hf hM
  --> K : ℕ → ℂ → ℂ
  --> hK : ∀ (z : ℂ), ‖z‖ ≤ 17 / 16 → K 0 z = f z ∧ (∀ n < N, K n z = K n ↑(x n) + (z - ↑(x n)) * K (n + 1) z) ∧ ∀ n ≤ N, ∀ (t : ℝ) (φ : ℝ → ℝ), |t| ≤ 1 → ‖z - ↑t‖ ≤ 1 / 65536 → ConvexOn ℝ (Set.Icc (-1) 1) φ → (∀ c ∈ Set.Icc (-1) 1, hker x R n t c ≤ φ c) → ‖K n z - if n = 0 then m else 0‖ ≤ M * arcMean φ
  have xne {n a} (hn : n < N) (ha : a ∈ range n) : (x a - x n : ℂ) ≠ 0 :=
    sub_ne_zero.2 (by exact_mod_cast (h.ne n hn a (mem_range.1 ha)).symm)
  have pne {n} (hn : n < N) : npi x n (x n) ≠ 0 := prod_ne_zero_iff.2 fun a ha => sub_ne_zero.2 (sub_ne_zero.1 (xne hn ha)).symm
  have d1 (n) : (npd x (n + 1) n : ℂ) = npi x n (x n) := by
    rw [npd, prod_range_succ, if_pos rfl, mul_one, Complex.ofReal_prod]
    --> ⊢ ∏ i ∈ range n, ↑(if i = n then 1 else x n - x i) = npi x n ↑(x n)
    exact prod_congr rfl fun a ha => by simp [(mem_range.1 ha).ne]
  have d2 {n a} (ha : a ∈ range n) : (npd x (n + 1) a : ℂ) = npd x n a * (x a - x n) := by
    rw [npd, prod_range_succ, if_neg (mem_range.1 ha).ne', Complex.ofReal_mul, Complex.ofReal_sub]; /-> ⊢ ↑(∏ x_1 ∈ range n, if x_1 = a then 1 else x a - x x_1) * (↑(x a) - ↑(x n)) = ↑(npd x n a) * (↑(x a) - ↑(x n)) -/ rfl
  have form (n) (hn : n ≤ N) (z : ℂ) (hz : ‖z‖ ≤ 17 / 16) (h0 : npi x n z ≠ 0) :
      K n z = f z / npi x n z + ∑ a ∈ range n, f (x a) / (npd x n a * (x a - z)) := by
    induction n generalizing z with
    --> hn : 0 ≤ N;  h0 : npi x 0 z ≠ 0
    --> ⊢ K 0 z = f z / npi x 0 z + ∑ a ∈ range 0, f ↑(x a) / (↑(npd x 0 a) * (↑(x a) - z))
    | zero => simp [npi, (hK z hz).1]
    | succ n ih =>
      --> ih : n ≤ N → ∀ (z : ℂ), ‖z‖ ≤ 17 / 16 → npi x n z ≠ 0 → K n z = f z / npi x n z + ∑ a ∈ range n, f ↑(x a) / (↑(npd x n a) * (↑(x a) - z))
      --> hn : n + 1 ≤ N;  h0 : npi x (n + 1) z ≠ 0
      --> ⊢ K (n + 1) z = f z / npi x (n + 1) z + ∑ a ∈ range (n + 1), f ↑(x a) / (↑(npd x (n + 1) a) * (↑(x a) - z))
      rw [npi_succ, mul_ne_zero_iff] at h0
      --> h0 : npi x n z ≠ 0 ∧ z - ↑(x n) ≠ 0
      obtain ⟨h0, h1⟩ := h0
      --> h0 : npi x n z ≠ 0;  h1 : z - ↑(x n) ≠ 0
      have e := (hK z hz).2.1 n hn
      --> e : K n z = K n ↑(x n) + (z - ↑(x n)) * K (n + 1) z
      rw [ih (by omega) z hz h0, ih (by omega) _ (h.norm_le hn) (pne hn)] at e
      --> e : f z / npi x n z + ∑ a ∈ range n, f ↑(x a) / (↑(npd x n a) * (↑(x a) - z)) = f ↑(x n) / npi x n ↑(x n) + ∑ a ∈ range n, f ↑(x a) / (↑(npd x n a) * (↑(x a) - ↑(x n))) + (z - ↑(x n)) * K (n + 1) z
      have s : (z - x n) * ∑ a ∈ range n, f (x a) / (npd x (n + 1) a * (x a - z)) =
          ∑ a ∈ range n, f (x a) / (npd x n a * (x a - z)) - ∑ a ∈ range n, f (x a) / (npd x n a * (x a - x n)) := by
        rw [mul_sum, ← sum_sub_distrib]
        --> ⊢ ∑ i ∈ range n, (z - ↑(x n)) * (f ↑(x i) / (↑(npd x (n + 1) i) * (↑(x i) - z))) = ∑ x_1 ∈ range n, (f ↑(x x_1) / (↑(npd x n x_1) * (↑(x x_1) - z)) - f ↑(x x_1) / (↑(npd x n x_1) * (↑(x x_1) - ↑(x n))))
        refine sum_congr rfl fun a ha => ?_
        --> a : ℕ;  ha : a ∈ range n
        --> ⊢ (z - ↑(x n)) * (f ↑(x a) / (↑(npd x (n + 1) a) * (↑(x a) - z))) = f ↑(x a) / (↑(npd x n a) * (↑(x a) - z)) - f ↑(x a) / (↑(npd x n a) * (↑(x a) - ↑(x n)))
        have := xne hn ha
        --> this : ↑(x a) - ↑(x n) ≠ 0
        have : x a - z ≠ 0 := sub_ne_zero.2 (sub_ne_zero.1 (prod_ne_zero_iff.1 h0 a ha)).symm
        rw [d2 ha]; field_simp; /-> ⊢ (z - ↑(x n)) * f ↑(x a) / ↑(npd x n a) = f ↑(x a) * (↑(x a) - ↑(x n) - (↑(x a) - z)) / ↑(npd x n a) -/ ring
      have h2 : x n - z ≠ 0 := sub_ne_zero.2 (sub_ne_zero.1 h1).symm
      have s1 : (z - x n) * (f z / npi x (n + 1) z) = f z / npi x n z := by rw [npi_succ]; /-> ⊢ (z - ↑(x n)) * (f z / (npi x n z * (z - ↑(x n)))) = f z / npi x n z -/ field_simp
      have s2 : (z - x n) * (f (x n) / (npi x n (x n) * (x n - z))) = -(f (x n) / npi x n (x n)) := by field_simp; /-> ⊢ (z - ↑(x n)) * f ↑(x n) / npi x n ↑(x n) = -(f ↑(x n) * (↑(x n) - z) / npi x n ↑(x n)) -/ ring
      refine mul_left_cancel₀ h1 ?_
      --> ⊢ (z - ↑(x n)) * K (n + 1) z = (z - ↑(x n)) * (f z / npi x (n + 1) z + …)
      rw [sum_range_succ, d1]
      --> ⊢ (z - ↑(x n)) * K (n + 1) z = (z - ↑(x n)) * (f z / npi x (n + 1) z + (∑ x_1 ∈ range n, f ↑(x x_1) / (↑(npd x (n + 1) x_1) * (↑(x x_1) - z)) + f ↑(x n) / (npi x n ↑(x n) * (↑(x n) - z))))
      linear_combination -e - s - s1 - s2
  have coef (n) (hn : n < N) : dd x f n = K n (x n) := by
    rw [form n hn.le _ (h.norm_le hn) (pne hn), dd, sum_range_succ, d1, add_comm]
    --> ⊢ f ↑(x n) / npi x n ↑(x n) + ∑ x_1 ∈ range n, f ↑(x x_1) / ↑(npd x (n + 1) x_1) = f ↑(x n) / npi x n ↑(x n) + ∑ a ∈ range n, f ↑(x a) / (↑(npd x n a) * (↑(x a) - ↑(x n)))
    exact congrArg _ (sum_congr rfl fun a ha => by rw [d2 ha])
  refine ⟨fun n hn => coef n hn ▸ (hK _ (h.norm_le hn)).2.2 n hn.le _ _ (h.le n hn) (by simp) (h.convex hR hn.le _ (h.le n hn)) fun _ _ => le_rfl,
    fun n hn n0 z ⟨t, ht, e⟩ => ?_⟩
  --> n : ℕ;  hn : n ≤ N;  n0 : n ≠ 0;  z : ℂ;  x✝ : Near z;  t : ℝ;  ht : |t| ≤ 1
  --> e : ‖z - ↑t‖ ≤ 1 / 65536
  have hz := Near.norm_le ⟨t, ht, e⟩
  --> hz : ‖z‖ ≤ 17 / 16
  have rem (n) (hn : n ≤ N) : f z - ∑ I ∈ range n, dd x f I * npi x I z = K n z * npi x n z := by
    induction n with
    --> n0 : n ≠ 0;  hn : 0 ≤ N  ⊢ f z - ∑ I ∈ range 0, dd x f I * npi x I z = K 0 z * npi x 0 z
    | zero => simp [npi, (hK z hz).1]
    --> ih : n ≤ N → f z - ∑ I ∈ range n, dd x f I * npi x I z = K n z * npi x n z;  hn : n + 1 ≤ N
    --> ⊢ f z - ∑ I ∈ range (n + 1), dd x f I * npi x I z = K (n + 1) z * npi x (n + 1) z
    | succ n ih => rw [sum_range_succ, ← sub_sub, ih (by omega), coef n hn, (hK z hz).2.1 n hn, npi_succ]; /-> ⊢ (K n ↑(x n) + (z - ↑(x n)) * K (n + 1) z) * npi x n z - K n ↑(x n) * npi x n z = K (n + 1) z * (npi x n z * (z - ↑(x n))) -/ ring
  rw [rem n hn, norm_mul]
  --> ⊢ ‖K n z‖ * ‖npi x n z‖ ≤ M * kap x R n * ‖npi x n z‖
  obtain ⟨a, b⟩ : 0 ≤ (1 + t) / 2 ∧ 0 ≤ (1 - t) / 2 := by constructor <;> linarith [abs_le.1 ht]
  have := (hK z hz).2.2 n hn t _ ht e (((h.convex hR hn 1).smul a).add ((h.convex hR hn (-1)).smul b)) fun c => hker_mix hR ht
  --> this : ‖K n z - if n = 0 then m else 0‖ ≤ M * arcMean ((fun x_1 => ((1 + t) / 2) • hker x R n 1 x_1) + fun x_1 => ((1 - t) / 2) • hker x R n (-1) x_1)
  rw [if_neg n0, sub_zero] at this
  --> this : ‖K n z‖ ≤ …
  have M0 := (norm_nonneg _).trans (hM z (by linarith))
  --> M0 : 0 ≤ M
  grw [this, kap, ← Convex.combo_le_max _ _ a b (by ring)]
  --> ⊢ M * arcMean ((fun x_1 => ((1 + t) / 2) • hker x R n 1 x_1) + fun x_1 => ((1 - t) / 2) • hker x R n (-1) x_1) * ‖npi x n z‖ ≤ M * (((1 + t) / 2) • kapAt x R n 1 + ((1 - t) / 2) • kapAt x R n (-1)) * ‖npi x n z‖
  refine (congrArg (M * · * _) ?_).le
  --> ⊢ … = ((1 + t) / 2) • kapAt x R n 1 + ((1 - t) / 2) • kapAt x R n (-1)
  simp only [kapAt, arcMean, Pi.add_apply, smul_eq_mul, sum_div, mul_sum, ← sum_add_distrib]
  exact sum_congr rfl fun _ _ => by ring


#pause
theorem Nodes.newton2 (h : Nodes x N) {R₁ R₂ : ℝ} (h₁ : 17 / 16 < R₁) (h₂ : 17 / 16 < R₂) {G : ℂ × ℂ → ℂ} (hG : Differentiable ℂ G)
    (hM : ∀ X Y, ‖X‖ ≤ R₁ → ‖Y‖ ≤ R₂ → ‖G (X, Y) - m‖ ≤ M) {len : ℕ → ℕ} (hn : n ≤ N) (n0 : n ≠ 0)
    (hl : ∀ J < n, len J ≤ N ∧ len J ≠ 0) {X Y : ℂ} (hX : Near X) (hY : Near Y) :
    ‖G (X, Y) - ∑ J ∈ range n, (∑ I ∈ range (len J), dd x (fun Y => dd x (fun X => G (X, Y)) I) J * npi x I X) * npi x J Y‖ ≤
      M * (kap x R₂ n * ‖npi x n Y‖ + ∑ J ∈ range n, kap x R₁ (len J) * ‖npi x (len J) X‖ * (kapAt x R₂ J (x J) * ‖npi x J Y‖)) := by
  have a (X : ℂ) (hX : ‖X‖ ≤ R₁) := h.newton h₂ (f := fun Y => G (X, Y)) (by fun_prop) fun Y hY => hM X Y hX hY
  --> a : ∀ (X : ℂ), ‖X‖ ≤ R₁ → (∀ n < N, ‖dd x (fun Y => G (X, Y)) n - if n = 0 then m else 0‖ ≤ M * kapAt x R₂ n (x n)) ∧ ∀ n ≤ N, n ≠ 0 → ∀ (z : ℂ), Near z → ‖G (X, z) - ∑ I ∈ range n, dd x (fun Y => G (X, Y)) I * npi x I z‖ ≤ M * kap x R₂ n * ‖npi x n z‖
  refine (norm_sub_le_norm_sub_add_norm_sub _ (∑ J ∈ range n, dd x (fun Y => G (X, Y)) J * npi x J Y) _).trans ?_
  --> ⊢ ‖G (X, Y) - ∑ J ∈ range n, dd x (fun Y => G (X, Y)) J * npi x J Y‖ + ‖∑ J ∈ range n, dd x (fun Y => G (X, Y)) J * npi x J Y - …‖ ≤ …
  rw [mul_add, ← mul_assoc, ← sum_sub_distrib, mul_sum]
  --> ⊢ … + ‖∑ x_1 ∈ range n, (dd x (fun Y => G (X, Y)) x_1 * npi x x_1 Y - (∑ I ∈ range (len x_1), dd x … x_1 * npi x I X) * npi x x_1 Y)‖ ≤ M * kap x R₂ n * ‖npi x n Y‖ + ∑ i ∈ range n, M * (kap x R₁ (len i) * ‖npi x (len i) X‖ * (kapAt x R₂ i (x i) * ‖npi x i Y‖))
  refine add_le_add ((a X (hX.norm_le.trans h₁.le)).2 n hn n0 Y hY) (norm_sum_le_of_le _ fun J hJ => ?_)
  --> J : ℕ;  hJ : J ∈ range n
  --> ⊢ ‖… - (∑ I ∈ range (len J), dd x … J * npi x I X) * npi x J Y‖ ≤ M * (kap x R₁ (len J) * ‖npi x (len J) X‖ * (kapAt x R₂ J (x J) * ‖npi x J Y‖))
  rw [mem_range] at hJ
  --> hJ : J < n
  have b := (h.newton h₁ (f := fun X => dd x (fun Y => G (X, Y)) J) (by unfold dd; /-> ⊢ Differentiable ℂ fun X => ∑ a ∈ range (J + 1), (fun Y => G (X, Y)) ↑(x a) / ↑(npd x (J + 1) a) -/ fun_prop)
    fun X hX => (a X hX).1 J (by omega)).2 _ (hl J hJ).1 (hl J hJ).2 X hX
  --> b : ‖dd x (fun Y => G (X, Y)) J - ∑ I ∈ range (len J), dd x (fun X => dd x (fun Y => G (X, Y)) J) I * npi x I X‖ ≤ M * kapAt x R₂ J (x J) * kap x R₁ (len J) * ‖npi x (len J) X‖
  have c (I) : dd x (fun Y => dd x (fun X => G (X, Y)) I) J = dd x (fun X => dd x (fun Y => G (X, Y)) J) I := by
    simp only [dd, sum_div]
    --> ⊢ ∑ x_1 ∈ range (J + 1), ∑ i ∈ range (I + 1), G (↑(x i), ↑(x x_1)) / ↑(npd x (I + 1) i) / ↑(npd x (J + 1) x_1) = ∑ x_1 ∈ range (I + 1), ∑ i ∈ range (J + 1), G (↑(x x_1), ↑(x i)) / ↑(npd x (J + 1) i) / ↑(npd x (I + 1) x_1)
    rw [sum_comm]
    --> ⊢ ∑ y ∈ range (I + 1), ∑ x_1 ∈ range (J + 1), G (↑(x y), ↑(x x_1)) / ↑(npd x (I + 1) y) / ↑(npd x (J + 1) x_1) = …
    simp only [div_right_comm _ (npd x (J + 1) _ : ℂ)]
  simp only [c]
  --> ⊢ ‖… - (∑ x_1 ∈ range (len J), dd x (fun X => dd x (fun Y => G (X, Y)) J) x_1 * npi x x_1 X) * npi x J Y‖ ≤ …
  rw [← sub_mul, norm_mul]
  --> ⊢ ‖dd x (fun Y => G (X, Y)) J - ∑ x_1 ∈ range (len J), …‖ * ‖npi x J Y‖ ≤ …
  exact (mul_le_mul_of_nonneg_right b (norm_nonneg _)).trans_eq (by ring)

#pause
end Hn.Atlas


end

section -- 2.U.Atlas.Cheb
namespace Hn.Atlas
end Hn.Atlas


end

section -- 2.U.Atlas.Search
namespace Hn.Atlas

end Hn.Atlas


end

section -- 2.U.Atlas.Digit
namespace Hn.Atlas
open Finset

variable {v y : ℝ} {d a b c : ℕ}

namespace Arr
variable (A : Arr) (mat : ℕ → ℕ) (Fh Fl : ℕ → ℕ → ℕ → ℕ) (r c w lo hi : ℕ)

noncomputable def len (q : ℕ) : ℕ := A.S (3 * r + q) % 64

noncomputable def addr (q : ℕ) : ℕ := A.S (3 * r + q) / 64 + c * A.st (A.len r q)

noncomputable def dig (n q : ℕ) : ℝ := if n < A.len r q then A.rd (A.addr r c q + n) - 36028797018963968 else 0

noncomputable def val (n : ℕ) : ℝ := A.dig r c n 0 + A.dig r c n 1 * 72057594037927936 + A.dig r c n 2 * 72057594037927936 ^ 2

noncomputable def num (q : ℕ) : ℕ := min (A.len r q) hi - lo

noncomputable def sum (f : ℕ → ℕ → ℕ) (q t : ℕ) : ℕ := ∑ n ∈ Ico lo (min (A.len r q) hi), f (A.rd (A.addr r c q + n)) (mat (192 * w + n + t) % 72057594037927936)


noncomputable def dot : ℤ :=
  let s := A.sum mat r c w lo hi; let n := A.num r lo hi
  s mh 0 0 + s mh 1 64 + s mh 2 128 - (n 0 + n 1 + n 2) * 54043195528445951 + s ml 1 0 + s ml 2 64 +
    (s mh 1 0 + s mh 2 64 - (n 1 + n 2) * 54043195528445952 + s ml 2 0 + (s mh 2 0 - n 2 * 54043195528445952) * 72057594037927936) * 72057594037927936

noncomputable def call (q t : ℕ) : ℕ := if A.num r lo hi q = 0 then 0 else Fh (A.num r lo hi q) (A.addr r c q + lo) (192 * w + lo + t)

noncomputable def cols (k0 k1 k2 : ℕ) (fin : ℕ → ℕ → ℕ → ℕ → ℕ → ℕ → ℕ) : ℕ :=
  let h := A.call Fh r c w lo hi; let l := A.call Fl r c w lo hi; let n := A.num r lo hi
  let h0 := k0 + h 0 0 + h 1 64 + h 2 128 - (n 0 + n 1 + n 2) * 54043195528445951
  let s0 := h0 + l 1 0 + l 2 64
  let h1 := k1 + h 1 0 + h 2 64 - (n 1 + n 2) * 54043195528445952
  let s1 := h1 + l 2 0 + s0 / 72057594037927936
  let h2 := k2 + h 2 0 - n 2 * 54043195528445952
  fin h0 h1 h2 s0 s1 (h2 + s1 / 72057594037927936)

noncomputable def word (q f1 f2 : ℕ) : ℕ :=
  A.cols Fh Fl r c w lo hi 1188950301625810944 1188950301625810928 1188950301625810928 fun h0 h1 h2 s0 s1 s2 =>
    if (0 < h0 ∧ 0 < h1 ∧ 0 < h2 ∧ s2 / 72057594037927936 = 16) ∧ (0 < f1 ∨ s1 % 72057594037927936 = 36028797018963968) ∧ (0 < f2 ∨ s2 % 72057594037927936 = 36028797018963968) then
      (if q = 0 then s0 else if q = 1 then s1 else s2) % 72057594037927936 else 72057594037927936

noncomputable def IsDot (f : ℕ → ℕ → ℕ → ℕ → ℕ → ℕ → ℕ → ℕ → ℕ) : Prop := ∀ r c w lo hi f1 f2, f r c w lo hi 0 f1 f2 < 72057594037927936 →
  (A.dot mat r c w lo hi : ℝ) = f r c w lo hi 0 f1 f2 - 36028797018963968 + (if 0 < f1 then (f r c w lo hi 1 f1 f2 - 36028797018963968 : ℝ) else 0) * 72057594037927936 +
    (if 0 < f2 then (f r c w lo hi 2 f1 f2 - 36028797018963968 : ℝ) else 0) * 72057594037927936 ^ 2

noncomputable def abs : Arr := ⟨A.S, A.st, fun i => max (A.rd i) (72057594037927936 - A.rd i)⟩

variable {A mat Fh Fl }

theorem call_eq {f} (h : IsLoop f A.rd mat Fh) : A.call Fh r c w lo hi = A.sum mat r c w lo hi f := by
  funext q t
  --> q t : ℕ  ⊢ A.call Fh r c w lo hi q t = A.sum mat r c w lo hi f q t
  rw [call, sum, sum_Ico_eq_sum_range, ← num, h _ _ _ (by unfold num len; /-> ⊢ min (A.S (3 * r + q) % 64) hi - lo < 64 -/ omega)]
  --> ⊢ (if A.num r lo hi q = 0 then 0 else ∑ k ∈ range (A.num r lo hi q), f (A.rd (A.addr r c q + lo + k)) (mat (192 * w + lo + t + k) % 72057594037927936)) = ∑ k ∈ range (A.num r lo hi q), f (A.rd (A.addr r c q + (lo + k))) (mat (192 * w + (lo + k) + t) % 72057594037927936)
  split_ifs with e
  --> e : A.num r lo hi q = 0
  --> ⊢ 0 = ∑ k ∈ range (A.num r lo hi q), f (A.rd (A.addr r c q + (lo + k))) (mat (192 * w + (lo + k) + t) % 72057594037927936)
  · simp [e]
  --> e : ¬A.num r lo hi q = 0
  --> ⊢ ∑ k ∈ range (A.num r lo hi q), f (A.rd (A.addr r c q + lo + k)) (mat (192 * w + lo + t + k) % 72057594037927936) = ∑ k ∈ range (A.num r lo hi q), f (A.rd (A.addr r c q + (lo + k))) (mat (192 * w + (lo + k) + t) % 72057594037927936)
  · simp only [add_assoc, add_comm t]

#pause
theorem cols_spec (hh : IsLoop mh A.rd mat Fh) (hl : IsLoop ml A.rd mat Fl) (k0 k1 k2 : ℕ) : ∃ h0 h1 h2 s0 s1 s2 : ℕ,
    (∀ fin, A.cols Fh Fl r c w lo hi k0 k1 k2 fin = fin h0 h1 h2 s0 s1 s2) ∧
    (0 < h0 → 0 < h1 → 0 < h2 → s0 % 72057594037927936 + (s1 % 72057594037927936 + s2 * 72057594037927936) * 72057594037927936 = A.dot mat r c w lo hi + k0 + (k1 + k2 * 72057594037927936) * 72057594037927936) := by
  simp only [cols, call_eq _ _ _ _ _ hh, call_eq _ _ _ _ _ hl, dot]
  refine ⟨_, _, _, _, _, _, fun _ => rfl, fun a b c => ?_⟩
  --> a : 0 < k0 + A.sum mat r c✝ w lo hi mh 0 0 + A.sum mat r c✝ w lo hi mh 1 64 + A.sum mat r c✝ w lo hi mh 2 128 - (A.num r lo hi 0 + A.num r lo hi 1 + A.num r lo hi 2) * 54043195528445951
  --> b : 0 < k1 + A.sum mat r c✝ w lo hi mh 1 0 + A.sum mat r c✝ w lo hi mh 2 64 - (A.num r lo hi 1 + A.num r lo hi 2) * 54043195528445952
  --> c : 0 < k2 + A.sum mat r c✝ w lo hi mh 2 0 - A.num r lo hi 2 * 54043195528445952  ⊢ (long)
  push_cast [Nat.cast_sub (Nat.lt_of_sub_pos a).le, Nat.cast_sub (Nat.lt_of_sub_pos b).le, Nat.cast_sub (Nat.lt_of_sub_pos c).le, Int.emod_def]
  ring

#pause
theorem isDot {f} (hh : IsLoop mh A.rd mat Fh) (hl : IsLoop ml A.rd mat Fl)
    (hf : ∀ r c w lo hi q f1 f2, f r c w lo hi q f1 f2 = A.word Fh Fl r c w lo hi q f1 f2) : A.IsDot mat f := by
  intro r c w lo hi f1 f2
  --> r c w lo hi f1 f2 : ℕ
  --> ⊢ f r c w lo hi 0 f1 f2 < 72057594037927936 → ↑(A.dot mat r c w lo hi) = ↑(f r c w lo hi 0 f1 f2) - 36028797018963968 + (if 0 < f1 then ↑(f r c w lo hi 1 f1 f2) - 36028797018963968 else 0) * 72057594037927936 + (if 0 < f2 then ↑(f r c w lo hi 2 f1 f2) - 36028797018963968 else 0) * 72057594037927936 ^ 2
  obtain ⟨h0, h1, h2, s0, s1, s2, e, h⟩ := cols_spec r c w lo hi hh hl 1188950301625810944 1188950301625810928 1188950301625810928
  --> h0 h1 h2 s0 s1 s2 : ℕ
  --> e : ∀ (fin : ℕ → ℕ → ℕ → ℕ → ℕ → ℕ → ℕ), A.cols Fh Fl r c w lo hi 1188950301625810944 1188950301625810928 1188950301625810928 fin = fin h0 h1 h2 s0 s1 s2
  --> h : 0 < h0 → 0 < h1 → 0 < h2 → ↑s0 % 72057594037927936 + (↑s1 % 72057594037927936 + ↑s2 * 72057594037927936) * 72057594037927936 = A.dot mat r c w lo hi + ↑1188950301625810944 + (↑1188950301625810928 + ↑1188950301625810928 * 72057594037927936) * 72057594037927936
  simp only [hf, word, e]
  by_cases ok : (0 < h0 ∧ 0 < h1 ∧ 0 < h2 ∧ s2 / 72057594037927936 = 16) ∧ (0 < f1 ∨ s1 % 72057594037927936 = 36028797018963968) ∧ (0 < f2 ∨ s2 % 72057594037927936 = 36028797018963968)
  --> ok : (0 < h0 ∧ 0 < h1 ∧ 0 < h2 ∧ s2 / 72057594037927936 = 16) ∧ (0 < f1 ∨ s1 % 72057594037927936 = 36028797018963968) ∧ (0 < f2 ∨ s2 % 72057594037927936 = 36028797018963968)
  --> ⊢ (long)
  · have k {f s : ℕ} (h : 0 < f ∨ s = 36028797018963968) : (if 0 < f then (s - 36028797018963968 : ℝ) else 0) = s - 36028797018963968 := by rcases h with h | h <;> simp [h]
    simp only [if_pos ok, one_ne_zero, OfNat.ofNat_ne_zero, OfNat.ofNat_ne_one, if_true, if_false, k ok.2.1, k ok.2.2]
    --> ⊢ s0 % 72057594037927936 < 72057594037927936 → ↑(A.dot mat r c w lo hi) = ↑(s0 % 72057594037927936) - 36028797018963968 + (↑(s1 % 72057594037927936) - 36028797018963968) * 72057594037927936 + (↑(s2 % 72057594037927936) - 36028797018963968) * 72057594037927936 ^ 2
    have h := h ok.1.1 ok.1.2.1 ok.1.2.2.1
    --> h : ↑s0 % 72057594037927936 + (↑s1 % 72057594037927936 + ↑s2 * 72057594037927936) * 72057594037927936 = A.dot mat r c w lo hi + ↑1188950301625810944 + (↑1188950301625810928 + ↑1188950301625810928 * 72057594037927936) * 72057594037927936
    have : (s2 : ℤ) = s2 % 72057594037927936 + 16 * 72057594037927936 := by have := ok.1.2.2.2; clear * - this; /-> this : s2 / 72057594037927936 = 16 -/ omega
    have : A.dot mat r c w lo hi = (s0 % 72057594037927936 : ℕ) - 36028797018963968 + ((s1 % 72057594037927936 : ℕ) - 36028797018963968) * 72057594037927936 + ((s2 % 72057594037927936 : ℕ) - 36028797018963968) * 72057594037927936 ^ 2 := by push_cast at h ⊢; /-> h : … = A.dot mat r c w lo hi + 1188950301625810944 + 6173382916085733929088513162660992136370402619293696  ⊢ A.dot mat r c w lo hi = ↑s0 % 72057594037927936 - 36028797018963968 + (↑s1 % 72057594037927936 - 36028797018963968) * 72057594037927936 + (↑s2 % 72057594037927936 - 36028797018963968) * 5192296858534827628530496329220096 -/ linarith
    simp only [this, Int.cast_add, Int.cast_sub, Int.cast_mul, Int.cast_pow, Int.cast_ofNat, Int.cast_natCast, implies_true]
  --> ok : ¬((0 < h0 ∧ 0 < h1 ∧ 0 < h2 ∧ s2 / 72057594037927936 = 16) ∧ (0 < f1 ∨ s1 % 72057594037927936 = 36028797018963968) ∧ (0 < f2 ∨ s2 % 72057594037927936 = 36028797018963968))
  --> ⊢ (long)
  · simp only [if_neg ok, lt_irrefl, false_implies]

#pause
variable {w lo hi }

theorem dot_approx {m : ℕ → ℝ} (hr : ∀ i, A.rd i ≤ 72057594037927936) (h0 : ∀ n < 64, n < lo ∨ hi ≤ n → m n = 0)
    (hm : ∀ n < 64, Digs (A.len r) n (m n) (mat (192 * w + n + 0) % 72057594037927936) (mat (192 * w + n + 64) % 72057594037927936) (mat (192 * w + n + 128) % 72057594037927936)) :
    |A.dot mat r c w lo hi - ∑ n ∈ range 64, A.val r c n * m n| ≤ 2 * (A.num r lo hi 0 + A.num r lo hi 1 + A.num r lo hi 2 : ℕ) := by
  have key (q) (k : ℝ) (u : ℕ → ℝ) (h : ∀ n < 64, n < A.len r q → |u n - (A.rd (A.addr r c q + n) - 36028797018963968) * (k * m n)| ≤ 2) :
      |∑ n ∈ Ico lo (min (A.len r q) hi), u n - ∑ n ∈ range 64, A.dig r c n q * (k * m n)| ≤ A.num r lo hi q * 2 := by
    have l : A.len r q < 64 := Nat.mod_lt _ (by norm_num)
    have s : Ico lo (min (A.len r q) hi) ⊆ range 64 := fun n => by simp only [mem_Ico, mem_range]; /-> n : ℕ  ⊢ lo ≤ n ∧ n < min (A.len r q) hi → n < 64 -/ omega
    rw [← sum_subset s, ← sum_sub_distrib]
    --> ⊢ |∑ x ∈ Ico lo (min (A.len r q) hi), (u x - A.dig r c x q * (k * m x))| ≤ ↑(A.num r lo hi q) * 2
    · refine (abs_sum_le_sum_abs _ _).trans ((sum_le_card_nsmul _ _ 2 fun n hn => ?_).trans_eq (by simp [num]))
      --> n : ℕ;  hn : n ∈ Ico lo (min (A.len r q) hi)  ⊢ |u n - A.dig r c n q * (k * m n)| ≤ 2
      rw [dig, if_pos (lt_min_iff.1 (mem_Ico.1 hn).2).1]
      --> ⊢ |u n - (↑(A.rd (A.addr r c q + n)) - 36028797018963968) * (k * m n)| ≤ 2
      exact h n (mem_range.1 (s hn)) (lt_min_iff.1 (mem_Ico.1 hn).2).1
    --> ⊢ ∀ x ∈ range 64, x ∉ Ico lo (min (A.len r q) hi) → A.dig r c x q * (k * m x) = 0
    · intro n hn h
      --> n : ℕ;  hn : n ∈ range 64;  h : n ∉ Ico lo (min (A.len r q) hi)  ⊢ A.dig r c n q * (k * m n) = 0
      rw [dig]; split_ifs
      --> h✝ : n < A.len r q  ⊢ (↑(A.rd (A.addr r c q + n)) - 36028797018963968) * (k * m n) = 0
      · rw [h0 n (mem_range.1 hn) (by rw [mem_Ico] at h; omega)]; /-> ⊢ (↑(A.rd (A.addr r c q + n)) - 36028797018963968) * (k * 0) = 0 -/ simp
      --> h✝ : ¬n < A.len r q  ⊢ 0 * (k * m n) = 0
      · simp
  have a := abs_le.1 (key 0 1 _ fun n hn _ => (one_mul (m n)).symm ▸ (hm n hn).1.half (hr _))
  --> a : -(↑(A.num r lo hi 0) * 2) ≤ ∑ n ∈ Ico lo (min (A.len r 0) hi), half (A.rd (A.addr r c 0 + n)) (mat (192 * w + n + 0) % 72057594037927936) - ∑ n ∈ range 64, A.dig r c n 0 * (1 * m n) ∧ ∑ n ∈ Ico lo (min (A.len r 0) hi), half (A.rd (A.addr r c 0 + n)) (mat (192 * w + n + 0) % 72057594037927936) - ∑ n ∈ range 64, A.dig r c n 0 * (1 * m n) ≤ ↑(A.num r lo hi 0) * 2
  have b := abs_le.1 (key 1 _ _ fun n hn l => (hm n hn).1.two ((hm n hn).2.1 l) (hr _))
  have c := abs_le.1 (key 2 _ _ fun n hn l => ((hm n hn).2.2 l).three (hr _))
  --> key : ∀ (q : ℕ) (k : ℝ) (u : ℕ → ℝ), (∀ n < 64, n < A.len r q → |u n - (↑(A.rd (A.addr r c✝ q + n)) - 36028797018963968) * (k * m n)| ≤ 2) → |… - ∑ n ∈ range 64, A.dig r c✝ n q * (k * m n)| ≤ ↑(A.num r lo hi q) * 2
  --> a : -(↑(A.num r lo hi 0) * 2) ≤ ∑ n ∈ Ico lo (min (A.len r 0) hi), half (A.rd (A.addr r c✝ 0 + n)) … - ∑ n ∈ range 64, A.dig r c✝ n 0 * (1 * m n) ∧ ∑ n ∈ Ico lo (min (A.len r 0) hi), half (A.rd (A.addr r c✝ 0 + n)) … - ∑ n ∈ range 64, A.dig r c✝ n 0 * (1 * m n) ≤ ↑(A.num r lo hi 0) * 2
  --> ⊢ |↑(A.dot mat r c✝ w lo hi) - ∑ n ∈ range 64, A.val r c✝ n * m n| ≤ …
  simp only [full, half, sum_add_distrib, sum_sub_distrib, ← sum_mul, sum_const, Nat.card_Ico, nsmul_eq_mul, one_mul, num] at a b c
  simp only [val, add_mul _ _ (m _), mul_assoc, sum_add_distrib, dot, sum, num]
  push_cast
  exact abs_le.2 ⟨by linarith [a.1, b.1, c.1], by linarith [a.2, b.2, c.2]⟩

#pause
theorem abs_val_le (hr : ∀ i, A.rd i ≤ 72057594037927936) (n) : |A.val r c n| ≤ A.abs.val r c n := by
  have this (q) : |A.dig r c n q| ≤ A.abs.dig r c n q := by
    change _ ≤ ite (n < A.len r q) ((max (A.rd (A.addr r c q + n)) (72057594037927936 - A.rd (A.addr r c q + n)) : ℕ) - (36028797018963968 : ℝ)) 0
    --> ⊢ |A.dig r c n q| ≤ if n < A.len r q then ↑(max (A.rd (A.addr r c q + n)) (72057594037927936 - A.rd (A.addr r c q + n))) - 36028797018963968 else 0
    rw [dig]; split_ifs
    --> h✝ : n < A.len r q  ⊢ |↑(A.rd (A.addr r c q + n)) - 36028797018963968| ≤ …
    · push_cast [hr]
      --> ⊢ … ≤ max (↑(A.rd (A.addr r c q + n))) (72057594037927936 - ↑(A.rd (A.addr r c q + n))) - 36028797018963968
      generalize (A.rd _ : ℝ) = x
      --> x : ℝ  ⊢ |x - 36028797018963968| ≤ max x (72057594037927936 - x) - 36028797018963968
      exact abs_le.2 ⟨by linarith [le_max_right x (72057594037927936 - x)], by simp⟩
    --> h✝ : ¬n < A.len r q  ⊢ |0| ≤ 0
    · simp
  simp only [val, abs_le] at this ⊢
  --> this : ∀ (q : ℕ), -A.abs.dig r c n q ≤ A.dig r c n q ∧ A.dig r c n q ≤ A.abs.dig r c n q
  --> ⊢ -(A.abs.dig r c n 0 + A.abs.dig r c n 1 * 72057594037927936 + A.abs.dig r c n 2 * 72057594037927936 ^ 2) ≤ A.dig r c n 0 + A.dig r c n 1 * 72057594037927936 + A.dig r c n 2 * 72057594037927936 ^ 2 ∧ A.dig r c n 0 + A.dig r c n 1 * 72057594037927936 + A.dig r c n 2 * 72057594037927936 ^ 2 ≤ A.abs.dig r c n 0 + A.abs.dig r c n 1 * 72057594037927936 + A.abs.dig r c n 2 * 72057594037927936 ^ 2
  exact ⟨by linarith [(this 0).1, (this 1).1, (this 2).1], by linarith [(this 0).2, (this 1).2, (this 2).2]⟩

#pause
end Arr



noncomputable def tab (S T : ℕ → ℕ) : Arr := ⟨S, fun l => l, fun i => T i % 72057594037927936⟩

theorem tab_le {S T} (i) : (tab S T).rd i ≤ 72057594037927936 := (Nat.mod_lt _ (by norm_num)).le

#pause
theorem Finds.sweep {A : Arr} {mat S cp find T lo hi : ℕ → ℕ} {W : ℕ → ℕ → ℕ → ℕ} {f} {np : ℕ}
    (hS : Finds S (fun g => cp (g / 192)) find (192 * np)) (hf : A.IsDot mat f)
    (hT : ∀ i < S (192 * np) / 64, T i = let g := find i; let c := (i - S g / 64) / (S g % 64); let n := (i - S g / 64) % (S g % 64)
      f (64 * (g / 192) + n) (c % 2) (W (g / 192) c (g / 3 % 64)) (lo (g / 3 % 64)) (hi (g / 3 % 64)) (g % 3)
        (S (g / 3 * 3 + 1) % 64 - n) (S (g / 3 * 3 + 2) % 64 - n))
    (ok : ∀ i < S (192 * np) / 64, T i < 72057594037927936) (nest : ∀ r < 64 * np, max ((tab S T).len r 1) ((tab S T).len r 2) ≤ (tab S T).len r 0)
    {p r c : ℕ} (hp : p < np) (hr : r < 64) (hc : c < cp p) (n : ℕ) : (tab S T).val (64 * p + r) c n =
      if n < (tab S T).len (64 * p + r) 0 then (A.dot mat (64 * p + n) (c % 2) (W p c r) (lo r) (hi r) : ℝ) else 0 := by
  have nest := nest (64 * p + r) (by omega)
  --> nest : max ((tab S T).len (64 * p + r) 1) ((tab S T).len (64 * p + r) 2) ≤ (tab S T).len (64 * p + r) 0
  split_ifs with hn
  --> hn : n < (tab S T).len (64 * p + r) 0
  --> ⊢ (tab S T).val (64 * p + r) c n = ↑(A.dot mat (64 * p + n) (c % 2) (W p c r) (lo r) (hi r))
  · have key (q) (hq : q < 3) (hn : n < (tab S T).len (64 * p + r) q) :
        let v := f (64 * p + n) (c % 2) (W p c r) (lo r) (hi r) q ((tab S T).len (64 * p + r) 1 - n) ((tab S T).len (64 * p + r) 2 - n)
        v < 72057594037927936 ∧ (tab S T).rd ((tab S T).addr (64 * p + r) c q + n) = v := by
      simp only [Arr.len, Arr.addr, tab] at hn ⊢
      --> hn : n < S (3 * (64 * p + r) + q) % 64
      --> ⊢ f (64 * p + n) (c % 2) (W p c r) (lo r) (hi r) q (S (3 * (64 * p + r) + 1) % 64 - n) (S (3 * (64 * p + r) + 2) % 64 - n) < 72057594037927936 ∧ T (S (3 * (64 * p + r) + q) / 64 + c * (S (3 * (64 * p + r) + q) % 64) + n) % 72057594037927936 = f (64 * p + n) (c % 2) (W p c r) (lo r) (hi r) q (S (3 * (64 * p + r) + 1) % 64 - n) (S (3 * (64 * p + r) + 2) % 64 - n)
      generalize hg : 3 * (64 * p + r) + q = g at hn ⊢
      --> g : ℕ;  hg : 3 * (64 * p + r) + q = g;  hn : n < S g % 64
      --> ⊢ … ∧ T (S g / 64 + c * (S g % 64) + n) % 72057594037927936 = …
      obtain ⟨e0, e1, e2, e3, e4⟩ : g < 192 * np ∧ g / 192 = p ∧ g / 3 % 64 = r ∧ g % 3 = q ∧ g / 3 * 3 = 3 * (64 * p + r) := by omega
      obtain ⟨a, b⟩ := hS g e0 c (by simpa only [e1]) n hn
      --> a : S g / 64 + c * (S g % 64) + n < S (192 * np) / 64;  b : find (S g / 64 + c * (S g % 64) + n) = g
      specialize hT _ a
      --> hT : T (S g / 64 + c * (S g % 64) + n) = let g_1 := find (S g / 64 + c * (S g % 64) + n); let c_1 := (S g / 64 + c * (S g % 64) + n - S g_1 / 64) / (S g_1 % 64); let n := (S g / 64 + c * (S g % 64) + n - S g_1 / 64) % (S g_1 % 64); f (64 * (g_1 / 192) + n) (c_1 % 2) (W (g_1 / 192) c_1 (g_1 / 3 % 64)) (lo (g_1 / 3 % 64)) (hi (g_1 / 3 % 64)) (g_1 % 3) (S (g_1 / 3 * 3 + 1) % 64 - n) (S (g_1 / 3 * 3 + 2) % 64 - n)
      have a := ok _ a
      --> a : T (S g / 64 + c * (S g % 64) + n) < 72057594037927936
      rw [Nat.mod_eq_of_lt a]
      --> ⊢ … ∧ T (S g / 64 + c * (S g % 64) + n) = …
      simp only [hT, b] at a ⊢
      simp only [add_assoc (S g / 64), Nat.add_sub_cancel_left, Nat.mul_add_mod_of_lt hn, e1, e2, e3, e4,
        show (c * (S g % 64) + n) / (S g % 64) = c from Nat.div_eq_of_lt_le (by omega) (by linarith)] at a ⊢
      --> a : f (64 * p + n) (c % 2) (W p c r) (lo r) (hi r) q (S (3 * (64 * p + r) + 1) % 64 - n) (S (3 * (64 * p + r) + 2) % 64 - n) < 72057594037927936
      --> ⊢ f (64 * p + n) (c % 2) (W p c r) (lo r) (hi r) q (S (3 * (64 * p + r) + 1) % 64 - n) (S (3 * (64 * p + r) + 2) % 64 - n) < 72057594037927936 ∧ True
      exact ⟨a, trivial⟩
    rw [hf _ _ _ _ _ _ _ (key 0 (by omega) hn).1]
    simp only [Arr.val, Arr.dig, if_pos hn, (key 0 (by omega) hn).2, Nat.sub_pos_iff_lt]
    congr 2
    --> ⊢ (if n < (tab S T).len (64 * p + r) 1 then ↑((tab S T).rd ((tab S T).addr (64 * p + r) c 1 + n)) - 36028797018963968 else 0) * 72057594037927936 = (if n < (tab S T).len (64 * p + r) 1 then ↑(f (64 * p + n) (c % 2) (W p c r) (lo r) (hi r) 1 ((tab S T).len (64 * p + r) 1 - n) ((tab S T).len (64 * p + r) 2 - n)) - 36028797018963968 else 0) * 72057594037927936
    · congr 1; /-> ⊢ … = if n < (tab S T).len (64 * p + r) 1 then … else 0 -/ exact if_ctx_congr .rfl (fun h => by rw [(key 1 (by omega) h).2]) fun _ => rfl
    --> ⊢ (if n < (tab S T).len (64 * p + r) 2 then ↑((tab S T).rd ((tab S T).addr (64 * p + r) c 2 + n)) - 36028797018963968 else 0) = if n < (tab S T).len (64 * p + r) 2 then ↑(f (64 * p + n) (c % 2) (W p c r) (lo r) (hi r) 2 ((tab S T).len (64 * p + r) 1 - n) ((tab S T).len (64 * p + r) 2 - n)) - 36028797018963968 else 0
    · exact if_ctx_congr .rfl (fun h => by rw [(key 2 (by omega) h).2]) fun _ => rfl
  --> hn : ¬n < (tab S T).len (64 * p + r) 0  ⊢ (tab S T).val (64 * p + r) c n = 0
  · simp only [Arr.val, Arr.dig]
    rw [if_neg hn, if_neg (by omega), if_neg (by omega)]; /-> ⊢ 0 + 0 * 72057594037927936 + 0 * 72057594037927936 ^ 2 = 0 -/ simp

#pause
end Hn.Atlas


end

section -- 2.U.Atlas.Raw
namespace Hn.Atlas

end Hn.Atlas


end

section -- 2.U.Atlas.Kernel
namespace Hn.Atlas

noncomputable def Geo.Has (G : Geo) (i : ℕ) (v : ℝ) : Prop := Dig v (G.g0 i) ∧ Dig3 (nxt v (G.g0 i)) (G.g1 i) (G.g2 i) (G.g3 i)

noncomputable def Geo.aff (G : Geo) (i a0 a1 a2 a3 b0 b1 b2 b3 : ℕ) (k : ℕ → ℕ → ℕ → ℕ → ℝ) : ℝ :=
  let s0 := (mh a0 (G.g0 i) + mh a1 (G.g1 i) + mh a2 (G.g2 i) + mh a3 (G.g3 i) + ml a1 (G.g0 i) + ml a2 (G.g1 i) + ml a3 (G.g2 i)) + (mh b0 (G.g0 (i + 1)) + mh b1 (G.g1 (i + 1)) + mh b2 (G.g2 (i + 1)) + mh b3 (G.g3 (i + 1)) + ml b1 (G.g0 (i + 1)) + ml b2 (G.g1 (i + 1)) + ml b3 (G.g2 (i + 1))) + G.g3 (i + 2) + 720575940379279368
  let s1 := (mh a1 (G.g0 i) + mh a2 (G.g1 i) + mh a3 (G.g2 i) + ml a2 (G.g0 i) + ml a3 (G.g1 i)) + (mh b1 (G.g0 (i + 1)) + mh b2 (G.g1 (i + 1)) + mh b3 (G.g2 (i + 1)) + ml b2 (G.g0 (i + 1)) + ml b3 (G.g1 (i + 1))) + G.g2 (i + 2) + 828662331436171248 + s0 / 72057594037927936
  let s2 := (mh a2 (G.g0 i) + mh a3 (G.g1 i) + ml a3 (G.g0 i)) + (mh b2 (G.g0 (i + 1)) + mh b3 (G.g1 (i + 1)) + ml b3 (G.g0 (i + 1))) + G.g1 (i + 2) + 936748722493063152 + s1 / 72057594037927936
  let s3 := (mh a3 (G.g0 i)) + (mh b3 (G.g0 (i + 1))) + G.g0 (i + 2) + 1044835113549955056 + s2 / 72057594037927936
  k (s0 % 72057594037927936) (s1 % 72057594037927936) (s2 % 72057594037927936) s3

variable {G : Geo} {geo : ℕ → ℕ → ℝ} {p : ℕ}

theorem Geo.Has.mul {i v a0 a1 a2 a3} (h : G.Has i v) (ha : Le4 a0 a1 a2 a3) :
    |v4 (mh a0 (G.g0 i) + mh a1 (G.g1 i) + mh a2 (G.g2 i) + mh a3 (G.g3 i) + ml a1 (G.g0 i) + ml a2 (G.g1 i) + ml a3 (G.g2 i)) (mh a1 (G.g0 i) + mh a2 (G.g1 i) + mh a3 (G.g2 i) + ml a2 (G.g0 i) + ml a3 (G.g1 i)) (mh a2 (G.g0 i) + mh a3 (G.g1 i) + ml a3 (G.g0 i)) (mh a3 (G.g0 i)) + (4 - 20219960000362980407216890050331455278110765783320489275104658718720) - (v4 a0 a1 a2 a3 - 13479973333575320084405717121865391463038660066368363050556354199552) * v| ≤ 8 := by
  obtain ⟨l0, l1, l2, l3⟩ := ha
  --> l0 : a0 ≤ 72057594037927936;  l1 : a1 ≤ 72057594037927936;  l2 : a2 ≤ 72057594037927936
  --> l3 : a3 ≤ 72057594037927936
  have e := abs_add_le_of (abs_add_le_of (abs_add_le_of (h.1.half l0) (h.2.1.half l1)) (h.2.1.two h.2.2.1 l2)) (h.2.three l3)
  --> e : |half a0 (G.g0 i) - (↑a0 - 36028797018963968) * v + (half a1 (G.g1 i) - (↑a1 - 36028797018963968) * nxt v (G.g0 i)) + (full a2 (G.g1 i) + half a2 (G.g2 i) - (↑a2 - 36028797018963968) * (72057594037927936 * nxt v (G.g0 i))) + (full a3 (G.g1 i) * 72057594037927936 + full a3 (G.g2 i) + half a3 (G.g3 i) - (↑a3 - 36028797018963968) * (72057594037927936 ^ 2 * nxt v (G.g0 i)))| ≤ 2 + 2 + 2 + 2
  convert e using 1
  swap; /-> ⊢ 8 = 2 + 2 + 2 + 2 -/ norm_num
  --> ⊢ … = |half a0 (G.g0 i) - (↑a0 - 36028797018963968) * v + (half a1 (G.g1 i) - (↑a1 - 36028797018963968) * nxt v (G.g0 i)) + (full a2 (G.g1 i) + half a2 (G.g2 i) - (↑a2 - 36028797018963968) * (72057594037927936 * nxt v (G.g0 i))) + (full a3 (G.g1 i) * 72057594037927936 + full a3 (G.g2 i) + half a3 (G.g3 i) - (↑a3 - 36028797018963968) * (72057594037927936 ^ 2 * nxt v (G.g0 i)))|
  congr 1
  linear_combination (norm := skip) full_eq l1 h.1.1 + 72057594037927936 * full_eq l2 h.1.1 + 72057594037927936 ^ 2 * full_eq l3 h.1.1
  --> ⊢ … + ((↑a1 - 36028797018963968) * (↑(G.g0 i) - 36028797018963968) + 72057594037927936 * ((↑a2 - 36028797018963968) * (↑(G.g0 i) - 36028797018963968)) + 72057594037927936 ^ 2 * ((↑a3 - 36028797018963968) * (↑(G.g0 i) - 36028797018963968))) - (… + (full a1 (G.g0 i) + 72057594037927936 * full a2 (G.g0 i) + 72057594037927936 ^ 2 * full a3 (G.g0 i))) = 0
  simp only [v4, full, half, nxt]
  push_cast; ring

#pause
theorem Geo.aff_spec {i α β γ a0 a1 a2 a3 b0 b1 b2 b3} (h0 : G.Has i α) (h1 : G.Has (i + 1) β) (h2 : G.Has (i + 2) γ) (ha : Le4 a0 a1 a2 a3) (hb : Le4 b0 b1 b2 b3) :
    ∃ u0 u1 u2 u3, (∀ k, G.aff i a0 a1 a2 a3 b0 b1 b2 b3 k = k u0 u1 u2 u3) ∧ (u0 < 72057594037927936 ∧ u1 < 72057594037927936 ∧ u2 < 72057594037927936) ∧
      |v4 u0 u1 u2 u3 - 16 * 26959946667150639794667015087019630673637144422540572481103610249216 - 13479973333575320084405717121865391463038660066368363050556354199552 - ((v4 a0 a1 a2 a3 - 13479973333575320084405717121865391463038660066368363050556354199552) * α + (v4 b0 b1 b2 b3 - 13479973333575320084405717121865391463038660066368363050556354199552) * β + 26959946667150639794667015087019630673637144422540572481103610249216 * γ)| ≤ 17 := by
  have e := abs_add_le_of (abs_add_le_of (h0.mul ha) (h1.mul hb)) ((abs_neg _).trans_le h2.2.2.2.2)
  unfold aff
  extract_lets s0 s1 s2 s3
  --> s0 s1 s2 s3 : ℕ
  --> ⊢ ∃ u0 u1 u2 u3, (∀ (k : ℕ → ℕ → ℕ → ℕ → ℝ), k (s0 % 72057594037927936) (s1 % 72057594037927936) (s2 % 72057594037927936) s3 = k u0 u1 u2 u3) ∧ …
  refine ⟨_, _, _, _, fun _ => rfl, by simp [Nat.mod_lt], le_of_eq_of_le (congrArg _ ?_) (e.trans (by norm_num))⟩
  have m (s : ℕ) : ((s % 72057594037927936 : ℕ) : ℝ) = s - 72057594037927936 * (s / 72057594037927936 : ℕ) := eq_sub_of_add_eq (by exact_mod_cast s.mod_add_div 72057594037927936)
  clear e
  clear_value (e3 : s3 = _) (e2 : s2 = _) (e1 : s1 = _) (e0 : s0 = _)
  --> e3 : s3 = mh a3 (G.g0 i) + mh b3 (G.g0 (i + 1)) + G.g0 (i + 2) + 1044835113549955056 + s2 / 72057594037927936
  --> e2 : s2 = mh a2 (G.g0 i) + mh a3 (G.g1 i) + ml a3 (G.g0 i) + (mh b2 (G.g0 (i + 1)) + mh b3 (G.g1 (i + 1)) + ml b3 (G.g0 (i + 1))) + G.g1 (i + 2) + 936748722493063152 + s1 / 72057594037927936
  --> e1 : s1 = mh a1 (G.g0 i) + mh a2 (G.g1 i) + mh a3 (G.g2 i) + ml a2 (G.g0 i) + ml a3 (G.g1 i) + (mh b1 (G.g0 (i + 1)) + mh b2 (G.g1 (i + 1)) + mh b3 (G.g2 (i + 1)) + ml b2 (G.g0 (i + 1)) + ml b3 (G.g1 (i + 1))) + G.g2 (i + 2) + 828662331436171248 + s0 / 72057594037927936
  --> e0 : s0 = mh a0 (G.g0 i) + mh a1 (G.g1 i) + mh a2 (G.g2 i) + mh a3 (G.g3 i) + ml a1 (G.g0 i) + ml a2 (G.g1 i) + ml a3 (G.g2 i) + (mh b0 (G.g0 (i + 1)) + mh b1 (G.g1 (i + 1)) + mh b2 (G.g2 (i + 1)) + mh b3 (G.g3 (i + 1)) + ml b1 (G.g0 (i + 1)) + ml b2 (G.g1 (i + 1)) + ml b3 (G.g2 (i + 1))) + G.g3 (i + 2) + 720575940379279368
  --> ⊢ (long)
  rw [← Nat.cast_inj (R := ℝ)] at e0 e1 e2 e3
  --> e3 : ↑s3 = ↑(mh a3 (G.g0 i) + mh b3 (G.g0 (i + 1)) + G.g0 (i + 2) + 1044835113549955056 + s2 / 72057594037927936)
  --> e2 : ↑s2 = ↑(… + s1 / 72057594037927936);  e1 : ↑s1 = ↑(… + s0 / 72057594037927936)
  --> e0 : ↑s0 = ↑(… + 720575940379279368)  ⊢ (long)
  linear_combination (norm := skip) e0 + 72057594037927936 * e1 + 72057594037927936 ^ 2 * e2 + 72057594037927936 ^ 3 * e3
  simp only [v4, nxt, Nat.cast_add, Nat.cast_mul, m, Nat.cast_ofNat]
  ring


#pause
noncomputable def Geo.OK (G : Geo) (p : ℕ) (geo : ℕ → ℕ → ℝ) : Prop := ∀ r < 4, ∀ c < 3, G.Has (12 * p + 3 * r + c) (gv geo r c)

theorem Geo.OK.row (h : G.OK p geo) (r j) (hr : r < 4) (hj : j = 3 * r) {a0 a1 a2 a3 b0 b1 b2 b3} (ha : Le4 a0 a1 a2 a3) (hb : Le4 b0 b1 b2 b3) :
    ∃ u0 u1 u2 u3, (∀ k, G.aff (12 * p + j) a0 a1 a2 a3 b0 b1 b2 b3 k = k u0 u1 u2 u3) ∧ (u0 < 72057594037927936 ∧ u1 < 72057594037927936 ∧ u2 < 72057594037927936) ∧
      |v4 u0 u1 u2 u3 - 16 * 26959946667150639794667015087019630673637144422540572481103610249216 - 13479973333575320084405717121865391463038660066368363050556354199552 - ((v4 a0 a1 a2 a3 - 13479973333575320084405717121865391463038660066368363050556354199552) * gv geo r 0 + (v4 b0 b1 b2 b3 - 13479973333575320084405717121865391463038660066368363050556354199552) * gv geo r 1 + 26959946667150639794667015087019630673637144422540572481103610249216 * gv geo r 2)| ≤ 17 :=
  hj ▸ aff_spec (h r hr 0 (by omega)) (h r hr 1 (by omega)) (h r hr 2 (by omega)) ha hb

#pause
noncomputable def Geo.fin (G : Geo) (p h1 h2 : ℕ) : Kont4 := fun x0 x1 x2 x3 y0 y1 y2 y3 =>
  G.aff (12 * p + 6) x0 x1 x2 x3 y0 y1 y2 y3 fun u0 u1 u2 u3 => G.aff (12 * p + 9) x0 x1 x2 x3 y0 y1 y2 y3 fun v0 v1 v2 v3 =>
  if (u3 = 1188950301625810944 ∧ 36028797018963968 - h1 ≤ u1 ∧ u1 ≤ 36028797018963968 + (h1 - 1) ∧ 36028797018963968 - h2 ≤ u2 ∧ u2 ≤ 36028797018963968 + (h2 - 1)) ∧ v3 = 1188950301625810944 ∧ 36028797018963968 - h1 ≤ v1 ∧ v1 ≤ 36028797018963968 + (h1 - 1) ∧ 36028797018963968 - h2 ≤ v2 ∧ v2 ≤ 36028797018963968 + (h2 - 1)
  then ((((u0 * 72057594037927936 + v0) * 72057594037927936 + u1) * 72057594037927936 + v1) * 72057594037927936 + u2) * 72057594037927936 + v2 else -1

theorem Geo.OK.fin (h : G.OK p geo) (h1 h2) : Ends (Out geo h1 h2) (G.fin p h1 h2) := by
  intro x0 x1 x2 x3 y0 y1 y2 y3 hx hy
  --> x0 x1 x2 x3 y0 y1 y2 y3 : ℕ;  hx : Le4 x0 x1 x2 x3;  hy : Le4 y0 y1 y2 y3
  --> ⊢ 0 ≤ G.fin p h1 h2 x0 x1 x2 x3 y0 y1 y2 y3 → Out geo h1 h2 (r4 x0 x1 x2 x3, r4 y0 y1 y2 y3) (G.fin p h1 h2 x0 x1 x2 x3 y0 y1 y2 y3)
  obtain ⟨u0, u1, u2, u3, e3, hu, eu⟩ := h.row 2 6 (by decide) rfl hx hy
  --> u0 u1 u2 u3 : ℕ
  --> e3 : ∀ (k : ℕ → ℕ → ℕ → ℕ → ℝ), G.aff (12 * p + 6) x0 x1 x2 x3 y0 y1 y2 y3 k = k u0 u1 u2 u3
  --> hu : u0 < 72057594037927936 ∧ u1 < 72057594037927936 ∧ u2 < 72057594037927936
  obtain ⟨v0, v1, v2, v3, e4, hv, ev⟩ := h.row 3 9 (by decide) rfl hx hy
  --> v0 v1 v2 v3 : ℕ
  --> e4 : ∀ (k : ℕ → ℕ → ℕ → ℕ → ℝ), G.aff (12 * p + 9) x0 x1 x2 x3 y0 y1 y2 y3 k = k v0 v1 v2 v3
  --> hv : v0 < 72057594037927936 ∧ v1 < 72057594037927936 ∧ v2 < 72057594037927936
  rw [Geo.fin, e3, e4]
  split_ifs with c
  swap; /-> c : ¬((u3 = 1188950301625810944 ∧ 36028797018963968 - h1 ≤ u1 ∧ u1 ≤ 36028797018963968 + (h1 - 1) ∧ 36028797018963968 - h2 ≤ u2 ∧ u2 ≤ 36028797018963968 + (h2 - 1)) ∧ v3 = 1188950301625810944 ∧ 36028797018963968 - h1 ≤ v1 ∧ v1 ≤ 36028797018963968 + (h1 - 1) ∧ 36028797018963968 - h2 ≤ v2 ∧ v2 ≤ 36028797018963968 + (h2 - 1))  ⊢ 0 ≤ -1 → Out geo h1 h2 (r4 x0 x1 x2 x3, r4 y0 y1 y2 y3) (-1) -/ norm_num
  --> c : (u3 = 1188950301625810944 ∧ 36028797018963968 - h1 ≤ u1 ∧ u1 ≤ 36028797018963968 + (h1 - 1) ∧ 36028797018963968 - h2 ≤ u2 ∧ u2 ≤ 36028797018963968 + (h2 - 1)) ∧ v3 = 1188950301625810944 ∧ 36028797018963968 - h1 ≤ v1 ∧ v1 ≤ 36028797018963968 + (h1 - 1) ∧ 36028797018963968 - h2 ≤ v2 ∧ v2 ≤ 36028797018963968 + (h2 - 1)
  --> ⊢ 0 ≤ ((((↑u0 * 72057594037927936 + ↑v0) * 72057594037927936 + ↑u1) * 72057594037927936 + ↑v1) * 72057594037927936 + ↑u2) * 72057594037927936 + ↑v2 → Out geo h1 h2 (r4 x0 x1 x2 x3, r4 y0 y1 y2 y3) (((((↑u0 * 72057594037927936 + ↑v0) * 72057594037927936 + ↑u1) * 72057594037927936 + ↑v1) * 72057594037927936 + ↑u2) * 72057594037927936 + ↑v2)
  refine fun _ => ⟨_, _, _, _, _, _, rfl, ⟨hu, c.1.2, le_of_eq_of_le (congrArg _ ?_) eu⟩, hv, c.2.2, le_of_eq_of_le (congrArg _ ?_) ev⟩ <;>
  · simp +decide only [c.1.1, c.2.1, v4, gv, affR, r4, if_true, if_false]
    push_cast; ring

#pause
noncomputable def Geo.eval (G : Geo) (go : Kont4) (p x y : ℕ) : ℝ :=
  G.aff (12 * p + 0) 36028797018963968 36028797018963968 36028797018963968 x 36028797018963968 36028797018963968 36028797018963968 y fun u0 u1 u2 u3 => G.aff (12 * p + 3) 36028797018963968 36028797018963968 36028797018963968 x 36028797018963968 36028797018963968 36028797018963968 y fun v0 v1 v2 v3 =>
  if u3 / 72057594037927936 = 16 ∧ v3 / 72057594037927936 = 16 then go u0 u1 u2 (u3 % 72057594037927936) v0 v1 v2 (v3 % 72057594037927936) else -1

theorem Geo.OK.eval (h : G.OK p geo) {ε Q n go} {x y : ℕ} (hgo : Starts ε Q n go) (hx : x ≤ 72057594037927936) (hy : y ≤ 72057594037927936) : 0 ≤ G.eval go p x y →
    ∃ z w, |z.1 - affR geo 0 (x / 18014398509481984 - 2, y / 18014398509481984 - 2)| ≤ ε ∧ |z.2 - affR geo 1 (x / 18014398509481984 - 2, y / 18014398509481984 - 2)| ≤ ε ∧
      Pseudo ε n z w ∧ Q w (G.eval go p x y) := by
  have l {x} (h : x ≤ 72057594037927936) : Le4 36028797018963968 36028797018963968 36028797018963968 x := by simpa [Le4]
  obtain ⟨u0, u1, u2, u3, e3, hu, eu⟩ := h.row 0 0 (by decide) rfl (l hx) (l hy)
  --> u0 u1 u2 u3 : ℕ
  --> e3 : ∀ (k : ℕ → ℕ → ℕ → ℕ → ℝ), G.aff (12 * p + 0) 36028797018963968 36028797018963968 36028797018963968 x 36028797018963968 36028797018963968 36028797018963968 y k = k u0 u1 u2 u3
  --> hu : u0 < 72057594037927936 ∧ u1 < 72057594037927936 ∧ u2 < 72057594037927936
  obtain ⟨v0, v1, v2, v3, e4, hv, ev⟩ := h.row 1 3 (by decide) rfl (l hx) (l hy)
  --> v0 v1 v2 v3 : ℕ
  --> e4 : ∀ (k : ℕ → ℕ → ℕ → ℕ → ℝ), G.aff (12 * p + 3) 36028797018963968 36028797018963968 36028797018963968 x 36028797018963968 36028797018963968 36028797018963968 y k = k v0 v1 v2 v3
  --> hv : v0 < 72057594037927936 ∧ v1 < 72057594037927936 ∧ v2 < 72057594037927936
  rw [Geo.eval, e3, e4]
  --> ⊢ (0 ≤ if u3 / 72057594037927936 = 16 ∧ v3 / 72057594037927936 = 16 then go u0 u1 u2 (u3 % 72057594037927936) v0 v1 v2 (v3 % 72057594037927936) else -1) → ∃ z w, … ∧ … ∧ Pseudo ε n z w ∧ Q w (if u3 / 72057594037927936 = 16 ∧ v3 / 72057594037927936 = 16 then go u0 u1 u2 (u3 % 72057594037927936) v0 v1 v2 (v3 % 72057594037927936) else -1)
  split_ifs with c
  swap; /-> c : ¬(u3 / 72057594037927936 = 16 ∧ v3 / 72057594037927936 = 16)  ⊢ 0 ≤ -1 → ∃ z w, … ∧ … ∧ Pseudo ε n z w ∧ Q w (-1) -/ norm_num
  --> c : u3 / 72057594037927936 = 16 ∧ v3 / 72057594037927936 = 16
  --> ⊢ 0 ≤ … → ∃ z w, … ∧ … ∧ Pseudo ε n z w ∧ Q w (go u0 u1 u2 (u3 % 72057594037927936) v0 v1 v2 (v3 % 72057594037927936))
  intro h0
  --> h0 : 0 ≤ go u0 u1 u2 (u3 % 72057594037927936) v0 v1 v2 (v3 % 72057594037927936)
  obtain ⟨z, w, ea, eb, hw⟩ := hgo hu (Nat.mod_lt _ (by decide)) hv (Nat.mod_lt _ (by decide)) h0
  have m {u : ℕ} (h : u / 72057594037927936 = 16) : (u % 72057594037927936 : ℕ) + 72057594037927936 * 16 = (u : ℝ) := by norm_cast; clear * - h; /-> ⊢ u % 72057594037927936 + 72057594037927936 * 16 = u -/ omega
  obtain ⟨cu, cv⟩ := c.imp m m
  refine ⟨z, w, ?_, ?_, hw⟩ <;>
  · clear * - eu ev ea eb cu cv
    simp +decide only [v4, gv, affR, r4, if_true, if_false, abs_le, Nat.cast_add, Nat.cast_mul, Nat.cast_ofNat] at eu ev ea eb ⊢
    constructor <;> linarith [eu.1, eu.2, ev.1, ev.2, ea.1, ea.2, eb.1, eb.2]

#pause
namespace L6

end L6

end Hn.Atlas


end

section -- 2.U.Atlas.Patch
namespace Hn.Atlas
open Finset

variable {geo : ℕ → ℕ → ℝ} {n k : ℕ} {R₀ R₁ M S ε : ℝ}

variable {A : Arr} {mat : ℕ → ℕ} {m : ℕ → ℕ → ℝ} {r c w : ℕ}

theorem RowOK.approx {lo hi} (h : RowOK mat m (A.len r) w lo hi) (hr : ∀ i, A.rd i ≤ 72057594037927936) (c N : ℕ) (hN : A.num r lo hi 0 + A.num r lo hi 1 + A.num r lo hi 2 ≤ N) :
    ‖(A.dot mat r c w lo hi - ∑ n ∈ range 64, (A.val r c n : ℂ) * m w n : ℂ)‖ ≤ 2 * N := by
  have := (Complex.norm_real _).trans_le (A.dot_approx r c hr (fun n hn => (h n hn).1) fun n hn => (h n hn).2)
  --> this : ‖↑(↑(A.dot mat r c w lo hi) - ∑ n ∈ range 64, A.val r c n * m w n)‖ ≤ 2 * ↑(A.num r lo hi 0 + A.num r lo hi 1 + A.num r lo hi 2)
  rify at hN
  --> hN : ↑(A.num r lo hi 0) + ↑(A.num r lo hi 1) + ↑(A.num r lo hi 2) ≤ ↑N
  push_cast at this
  --> this : ‖↑(A.dot mat r c w lo hi) - ∑ x ∈ range 64, ↑(A.val r c x) * ↑(m w x)‖ ≤ 2 * (↑(A.num r lo hi 0) + ↑(A.num r lo hi 1) + ↑(A.num r lo hi 2))
  linarith


#pause
noncomputable def Arr.Approx (A : Arr) (r c : ℕ) (m : ℕ → ℝ) (d : ℤ) : Prop := ‖(d - ∑ n ∈ range 64, (A.val r c n : ℂ) * m n : ℂ)‖ ≤ 2 * (A.len r 0 + A.len r 1 + A.len r 2 : ℕ)

theorem Arr.approx_of {m} {d : ℤ} (h : |d - ∑ n ∈ range 64, A.val r c n * m n| ≤ 2 * (A.len r 0 + A.len r 1 + A.len r 2 : ℕ)) : A.Approx r c m d := by
  simpa only [Approx, push_cast] using (Complex.norm_real _).trans_le h

#pause
theorem RowOK.dot {lo} (hr : ∀ i, A.rd i ≤ 72057594037927936) (h : RowOK mat m (A.len r) w lo 64) : A.Approx r c (m w) (A.dot mat r c w lo 64) :=
  h.approx hr c _ (by simp only [Arr.num]; /-> ⊢ min (A.len r 0) 64 - lo + (min (A.len r 1) 64 - lo) + (min (A.len r 2) 64 - lo) ≤ A.len r 0 + A.len r 1 + A.len r 2 -/ omega)

#pause
theorem RowOK.dd {x : ℕ → ℝ} {σ ν : ℝ} {κ : ℂ} {f : ℂ → ℂ} (h : RowOK mat m (A.len r) w 0 (w + 1)) (hr : ∀ i, A.rd i ≤ 72057594037927936) (hw : w < 64)
    (hm : ∀ n, m w n = if w < n then 0 else σ / npd x (w + 1) n / 4) (hv : ∀ n ≤ w, ‖A.val r c n - κ * f (x n)‖ ≤ ν) :
    ‖A.dot mat r c w 0 (w + 1) - κ * σ / 4 * dd x f w‖ ≤ 6 * (w + 1) + ν * ∑ a ∈ range (w + 1), |m w a| := by
  refine norm_trans ((h.approx hr c (3 * (w + 1)) (by simp only [Arr.num]; omega)).trans_eq (by push_cast; ring)) ?_
  --> ⊢ ‖∑ n ∈ range 64, ↑(A.val r c n) * ↑(m w n) - κ * ↑σ / 4 * Atlas.dd x f w‖ ≤ ν * ∑ a ∈ range (w + 1), |m w a|
  rw [eventually_constant_sum (N := w + 1) (fun i hi => by rw [hm, if_pos (by omega)]; simp) hw, mul_sum]
  --> ⊢ ‖∑ k ∈ range (w + 1), ↑(A.val r c k) * ↑(m w k) - κ * ↑σ / 4 * Atlas.dd x f w‖ ≤ ∑ i ∈ range (w + 1), ν * |m w i|
  convert norm_sum_mul_sub (fun n hn => hv n (mem_range_succ_iff.1 hn)) fun n _ => ((Complex.norm_real (m w n)).trans (Real.norm_eq_abs _)).le using 3
  --> ⊢ κ * ↑σ / 4 * Atlas.dd x f w = ∑ i ∈ range w.succ, κ * f ↑(x i) * ↑(m w i)
  rw [Atlas.dd, mul_sum]
  --> ⊢ ∑ i ∈ range (w + 1), κ * ↑σ / 4 * (f ↑(x i) / ↑(npd x (w + 1) i)) = …
  exact sum_congr rfl fun n hn => by rw [hm, if_neg (mem_range_succ_iff.1 hn).not_gt]; push_cast; /-> n : ℕ;  hn : n ∈ range w.succ  ⊢ κ * ↑σ / 4 * (f ↑(x n) / ↑(npd x (w + 1) n)) = κ * f ↑(x n) * (↑σ / ↑(npd x (w + 1) n) / 4) -/ ring

#pause
theorem sub_row {ω T : ℕ → ℂ} {τ : ℝ} {t : ℕ} (hr : ∀ i, A.rd i ≤ 72057594037927936) {d : ℕ → ℤ} (h : ∀ i < k, A.Approx r c (m (w + i)) (d i)) (ht : RowOK mat m (A.len r) t k 64)
    (h0 : 0 ≤ τ) (hT : ∀ i < k, ‖T i‖ ≤ τ) (hω : ∀ n < 64, ‖ω n - ∑ i ∈ range k, m (w + i) n * T i‖ ≤ m t n * τ) :
    ‖∑ n ∈ range 64, A.val r c n * ω n - ∑ i ∈ range k, d i * T i‖ ≤
      (A.abs.dot mat r c t k 64 + (2 * (A.len r 0 + A.len r 1 + A.len r 2) * (k + 1) : ℕ)) * τ := by
  have l (i) : A.num r i 64 0 + A.num r i 64 1 + A.num r i 64 2 ≤ A.len r 0 + A.len r 1 + A.len r 2 := by simp only [Arr.num]; /-> ⊢ min (A.len r 0) 64 - i + (min (A.len r 1) 64 - i) + (min (A.len r 2) 64 - i) ≤ A.len r 0 + A.len r 1 + A.len r 2 -/ omega
  unfold Arr.Approx at h
  --> h : ∀ i < k, ‖↑(d i) - ∑ n ∈ range 64, ↑(A.val r c n) * ↑(m (w + i) n)‖ ≤ 2 * ↑(A.len r 0 + A.len r 1 + A.len r 2)
  generalize A.len r 0 + A.len r 1 + A.len r 2 = N at h l ⊢
  --> N : ℕ;  h : ∀ i < k, ‖↑(d i) - ∑ n ∈ range 64, ↑(A.val r c n) * ↑(m (w + i) n)‖ ≤ 2 * ↑N
  --> l : ∀ (i : ℕ), A.num r i 64 0 + A.num r i 64 1 + A.num r i 64 2 ≤ N
  --> ⊢ … ≤ (↑(A.abs.dot mat r c t k 64) + ↑(2 * N * (k + 1))) * τ
  have a := norm_sum_mul_sub (fun n hn => hω n (mem_range.1 hn)) fun n _ => (Complex.norm_real _).trans_le (A.abs_val_le r c hr n)
  --> a : ‖∑ i ∈ range 64, ω i * ↑(A.val r c i) - ∑ i ∈ range 64, (∑ i_1 ∈ range k, ↑(m (w + i_1) i) * T i_1) * ↑(A.val r c i)‖ ≤ ∑ i ∈ range 64, m t i * τ * A.abs.val r c i
  have b := norm_sum_mul_sub (fun i hi => h i (mem_range.1 hi)) fun i hi => hT i (mem_range.1 hi)
  --> b : ‖∑ i ∈ range k, ↑(d i) * T i - ∑ i ∈ range k, (∑ n ∈ range 64, ↑(A.val r c n) * ↑(m (w + i) n)) * T i‖ ≤ ∑ i ∈ range k, 2 * ↑N * τ
  have d := ht.approx (A := A.abs) (fun i => max_le (hr i) (Nat.sub_le _ _)) c N (l k)
  --> h : ∀ i < k, ‖↑(d✝ i) - ∑ n ∈ range 64, ↑(A.val r c n) * ↑(m (w + i) n)‖ ≤ 2 * ↑N
  --> b : ‖∑ i ∈ range k, ↑(d✝ i) * T i - …‖ ≤ ∑ i ∈ range k, 2 * ↑N * τ
  --> d : ‖↑(A.abs.dot mat r c t k 64) - ∑ n ∈ range 64, ↑(A.abs.val r c n) * ↑(m t n)‖ ≤ 2 * ↑N
  --> ⊢ ‖… - ∑ i ∈ range k, ↑(d✝ i) * T i‖ ≤ …
  replace d := (abs_le.1 ((Complex.abs_re_le_norm _).trans d)).1
  --> d : -(2 * ↑N) ≤ (↑(A.abs.dot mat r c t k 64) - ∑ n ∈ range 64, ↑(A.abs.val r c n) * ↑(m t n)).re
  simp only [Complex.sub_re, Complex.re_sum, ← Complex.ofReal_mul, Complex.ofReal_re, Complex.intCast_re] at d
  --> d : -(2 * ↑N) ≤ ↑(A.abs.dot mat r c t k 64) - ∑ x ∈ range 64, A.abs.val r c x * m t x
  simp only [mul_comm _ (A.val r c _ : ℂ), mul_comm _ (A.abs.val r c _), mul_sum, ← mul_assoc] at a
  --> a : ‖∑ x ∈ range 64, ↑(A.val r c x) * ω x - ∑ x ∈ range 64, ∑ x_1 ∈ range k, ↑(A.val r c x) * ↑(m (w + x_1) x) * T x_1‖ ≤ ∑ x ∈ range 64, A.abs.val r c x * m t x * τ
  rw [sum_comm] at a
  --> a : ‖… - ∑ y ∈ range k, ∑ x ∈ range 64, ↑(A.val r c x) * ↑(m (w + y) x) * T y‖ ≤ …
  simp only [← sum_mul] at a
  --> a : ‖… - ∑ x ∈ range k, (∑ i ∈ range 64, ↑(A.val r c i) * ↑(m (w + x) i)) * T x‖ ≤ (∑ i ∈ range 64, A.abs.val r c i * m t i) * τ
  rw [norm_sub_rev, sum_const, card_range, nsmul_eq_mul] at b
  --> b : ‖… - ∑ i ∈ range k, ↑(d✝ i) * T i‖ ≤ ↑k * (2 * ↑N * τ)
  refine (norm_trans a b).trans ?_
  --> ⊢ (∑ i ∈ range 64, A.abs.val r c i * m t i) * τ + ↑k * (2 * ↑N * τ) ≤ …
  push_cast
  --> ⊢ … ≤ (↑(A.abs.dot mat r c t k 64) + 2 * ↑N * (↑k + 1)) * τ
  linarith [mul_le_mul_of_nonneg_right d h0]


#pause
theorem Nodes.patch {x σ : ℕ → ℝ} (h : Nodes x 64) (h₀ : 17 / 16 < R₀) (h₁ : 17 / 16 < R₁) {t} (hc : Cert geo t k R₀ R₁ M S)
    (hσ : ∀ n < 64, 0 < σ n) {len a b u v : ℕ → ℕ} (hn : n < 64) (n0 : n ≠ 0) (hl : ∀ J < n, len J < 64 ∧ len J ≠ 0)
    {C E : ℕ → ℕ → ℝ} (hC : ∀ J < n, ∀ I < len J, ‖C J I - 256 * σ I / 4 * σ J / 4 * dd x (fun Y => dd x (fun X => jump geo t k (X, Y)) I) J‖ ≤ E J I)
    {X Y : ℂ} (hX : Near X) (hY : Near Y) (ha : ∀ n < 64, ‖npi x n X / σ n / 4‖ ≤ min (a n / 4096 : ℝ) (1 / 4)) (hb : ∀ n < 64, ‖npi x n Y / σ n / 4‖ ≤ b n / 4096)
    (hw : 1024 * M * (kap x R₁ n * σ n) ≤ w) (hu : ∀ J < n, M * (kap x R₀ (len J) * σ (len J)) * (kapAt x R₁ J (x J) * σ J) ≤ u J ∧ (∑ I ∈ range (len J), E J I) * 64 ≤ v J) :
    ‖jump geo t k (X, Y) - ∑ J ∈ range n, (∑ I ∈ range (len J), C J I * (npi x I X / σ I / 4)) * (npi x J Y / σ J / 4)‖ ≤
      (w * b n + ∑ J ∈ range n, (u J * a (len J) + v J) * b J : ℕ) / 1048576 := by
  obtain ⟨m, hm⟩ := hc.bound
  --> m : ℂ;  hm : ∀ (X Y : ℂ), ‖X‖ ≤ R₀ → ‖Y‖ ≤ R₁ → ‖jump geo t k (X, Y) - m‖ ≤ M
  simp only [le_min_iff] at ha
  --> ha : ∀ n < 64, ‖npi x n X / ↑(σ n) / 4‖ ≤ ↑(a n) / 4096 ∧ ‖npi x n X / ↑(σ n) / 4‖ ≤ 1 / 4
  push_cast [add_mul, sum_add_distrib, add_div, sum_div, ← add_assoc]
  --> ⊢ … ≤ ↑w * ↑(b n) / 1048576 + ∑ i ∈ range n, ↑(u i) * ↑(a (len i)) * ↑(b i) / 1048576 + ∑ i ∈ range n, ↑(v i) * ↑(b i) / 1048576
  refine norm_trans ((h.newton2 h₀ h₁ differentiable_jump hm hn.le n0 (fun J hJ => ⟨(hl J hJ).1.le, (hl J hJ).2⟩) hX hY).trans ?_) ?_
  --> ⊢ M * (kap x R₁ n * ‖npi x n Y‖ + ∑ J ∈ range n, kap x R₀ (len J) * ‖npi x (len J) X‖ * (kapAt x R₁ J (x J) * ‖npi x J Y‖)) ≤ …
  · have e {n} (hn : n < 64) (z) : ‖npi x n z‖ = 4 * σ n * ‖npi x n z / σ n / 4‖ := by
      have := hσ n hn
      --> this : 0 < σ n
      simp [abs_of_pos this]; /-> ⊢ ‖npi x n z‖ = 4 * σ n * (‖npi x n z‖ / σ n / 4) -/ field_simp
    rw [mul_add, mul_sum, e hn]
    --> ⊢ M * (kap x R₁ n * (4 * σ n * ‖npi x n Y / ↑(σ n) / 4‖)) + ∑ i ∈ range n, M * (kap x R₀ (len i) * ‖npi x (len i) X‖ * (kapAt x R₁ i (x i) * ‖npi x i Y‖)) ≤ …
    refine add_le_add (by linarith [mul_le_mul hw (hb n hn) (norm_nonneg _) w.cast_nonneg]) (sum_le_sum fun J hJ => ?_)
    --> J : ℕ;  hJ : J ∈ range n
    --> ⊢ M * (kap x R₀ (len J) * ‖npi x (len J) X‖ * (kapAt x R₁ J (x J) * ‖npi x J Y‖)) ≤ ↑(u J) * ↑(a (len J)) * ↑(b J) / 1048576
    rw [mem_range] at hJ
    --> hJ : J < n
    rw [e (hl J hJ).1, e (hJ.trans hn)]
    --> ⊢ M * (kap x R₀ (len J) * (4 * σ (len J) * ‖npi x (len J) X / ↑(σ (len J)) / 4‖) * (kapAt x R₁ J (x J) * (4 * σ J * ‖npi x J Y / ↑(σ J) / 4‖))) ≤ …
    linarith [mul_le_mul (hu J hJ).1 (mul_le_mul (ha _ (hl J hJ).1).1 (hb J (hJ.trans hn)) (norm_nonneg _) (by positivity)) (by positivity) (by positivity)]
  --> ⊢ ‖∑ J ∈ range n, (∑ I ∈ range (len J), dd x (fun Y => dd x (fun X => jump geo t k (X, Y)) I) J * npi x I X) * npi x J Y - …‖ ≤ …
  · simp only [sum_mul, ← sum_sub_distrib]
    --> ⊢ ‖∑ x_1 ∈ range n, ∑ x_2 ∈ range (len x_1), (dd x (fun Y => dd x (fun X => jump geo t k (X, Y)) x_2) x_1 * npi x x_2 X * npi x x_1 Y - ↑(C x_1 x_2) * (npi x x_2 X / ↑(σ x_2) / 4) * (npi x x_1 Y / ↑(σ x_1) / 4))‖ ≤ …
    refine norm_sum_le_of_le _ fun J hJ => ?_
    --> J : ℕ;  hJ : J ∈ range n
    --> ⊢ ‖∑ x_1 ∈ range (len J), (dd x (fun Y => dd x (fun X => jump geo t k (X, Y)) x_1) J * npi x x_1 X * npi x J Y - ↑(C J x_1) * (npi x x_1 X / ↑(σ x_1) / 4) * (npi x J Y / ↑(σ J) / 4))‖ ≤ ↑(v J) * ↑(b J) / 1048576
    rw [mem_range] at hJ
    --> hJ : J < n
    grw [← (hu J hJ).2, sum_mul, sum_mul, sum_div]
    --> ⊢ … ≤ ∑ i ∈ range (len J), E J i * 64 * ↑(b J) / 1048576
    refine norm_sum_le_of_le _ fun I hI => ?_
    --> I : ℕ;  hI : I ∈ range (len J)
    --> ⊢ ‖dd x (fun Y => dd x (fun X => jump geo t k (X, Y)) I) J * npi x I X * npi x J Y - ↑(C J I) * (npi x I X / ↑(σ I) / 4) * (npi x J Y / ↑(σ J) / 4)‖ ≤ E J I * 64 * ↑(b J) / 1048576
    rw [mem_range] at hI
    --> hI : I < len J
    have i := hI.trans (hl J hJ).1
    --> i : I < 64
    have := Complex.ofReal_ne_zero.2 (hσ I i).ne'
    --> this : ↑(σ I) ≠ 0
    have := Complex.ofReal_ne_zero.2 (hσ J (hJ.trans hn)).ne'
    --> this : ↑(σ J) ≠ 0
    rw [norm_sub_rev]
    --> ⊢ ‖… - dd x (fun Y => dd x (fun X => jump geo t k (X, Y)) I) J * npi x I X * npi x J Y‖ ≤ E J I * 64 * ↑(b J) / 1048576
    exact le_of_eq_of_le (congrArg _ (by field_simp; ring)) ((norm_mul_le_of_le (norm_mul_le_of_le (hC J hJ I hI) (ha I i).2) (hb J (hJ.trans hn))).trans_eq (by ring))

#pause
end Hn.Atlas


end

section -- 2.U.Atlas.Pair
namespace Hn.Atlas
open Finset

seal limb

variable (S T mat : ℕ → ℕ)

variable {S T mat } {r c w : ℕ}

theorem wdot_zero (h : (tab S T).len r 0 + (tab S T).len r 1 + (tab S T).len r 2 = 0) : wdot S T mat r c w = 0 := by
  simp [Arr.len, tab] at h
  --> h : (S (3 * r) % 64 = 0 ∧ S (3 * r + 1) % 64 = 0) ∧ S (3 * r + 2) % 64 = 0
  refine sum_eq_zero fun q hq => ?_
  --> q : ℕ;  hq : q ∈ range 6  ⊢ ∑ t ∈ range (q + 1), limbDot S T mat r c w q t * 268435456 ^ (q - t) = 0
  have : q / 2 < 3 := by rw [mem_range] at hq; /-> hq : q < 6 -/ omega
  simp only [limbDot, dots, lhs]
  --> ⊢ ∑ t ∈ range (q + 1), (∑ j ∈ range 64, (↑(limb (if j < S (3 * r + q / 2) % 64 then T (S (3 * r + q / 2) / 64 + c * (S (3 * r + q / 2) % 64) + j) else 36028797018963968) (q % 2)) - 134217728) * (↑(rhs mat w t j) - 134217728)) * 268435456 ^ (q - t) = 0
  interval_cases q / 2 <;> simp [h, limb_zero]

#pause
theorem RowOK.wdot {M lo hi} (h : RowOK mat M ((tab S T).len r) w lo hi) : (tab S T).Approx r c (M w) (wdot S T mat r c w / 268435456) := by
  let X (q j) : ℝ := lhs T (S (3 * r + q / 2)) c (q % 2) j - 134217728
  have dig (j q) : (tab S T).dig r c j q = (lhs T (S (3 * r + q)) c 1 j - 134217728) * 268435456 + (lhs T (S (3 * r + q)) c 0 j - 134217728) := by
    rw [lhs, lhs, ← limb_eq]
    --> ⊢ (tab S T).dig r c j q = ↑((if j < S (3 * r + q) % 64 then T (S (3 * r + q) / 64 + c * (S (3 * r + q) % 64) + j) else 36028797018963968) % 72057594037927936) - 36028797018963968
    by_cases e : j < S (3 * r + q) % 64 <;> simp [Arr.dig, Arr.len, Arr.addr, tab, e]
  have key (q) (hq : q ∈ range 6) : ‖∑ j ∈ range 64, X q j * (∑ t ∈ range (q + 1), (rhs mat w t j - 134217728 : ℝ) * 268435456 ^ (q - t) - 268435456 ^ (q + 1) * M w j)‖ ≤ (tab S T).len r (q / 2) * 134217728 := by
    have l : (tab S T).len r (q / 2) < 64 := Nat.mod_lt _ (by norm_num)
    rw [eventually_constant_sum (fun j (hj : S _ % 64 ≤ j) => by simp [X, lhs, hj.not_gt, limb_zero]) l.le]
    --> ⊢ ‖∑ k ∈ range (S (3 * r + q / 2) % 64), X q k * (∑ t ∈ range (q + 1), (↑(rhs mat w t k) - 134217728) * 268435456 ^ (q - t) - 268435456 ^ (q + 1) * M w k)‖ ≤ …
    refine (norm_sum_le_of_le _ fun j hj => norm_mul_le_of_le (limb_abs ..) (?_ : |_| ≤ (1 : ℝ))).trans_eq (by simp [Arr.len, tab])
    --> j : ℕ;  hj : j ∈ range (S (3 * r + q / 2) % 64)
    --> ⊢ |∑ t ∈ range (q + 1), (↑(rhs mat w t j) - 134217728) * 268435456 ^ (q - t) - 268435456 ^ (q + 1) * M w j| ≤ 1
    replace hj : j < (tab S T).len r (q / 2) := mem_range.1 hj
    obtain ⟨-, a, b, d⟩ := h j (hj.trans l)
    --> a : Dig (M w j) (mat (192 * w + j + 0) % 72057594037927936)
    --> b : j < (tab S T).len r 1 → Dig (nxt (M w j) (mat (192 * w + j + 0) % 72057594037927936)) (mat (192 * w + j + 64) % 72057594037927936)
    --> d : j < (tab S T).len r 2 → Dig3 (M w j) (mat (192 * w + j + 0) % 72057594037927936) (mat (192 * w + j + 64) % 72057594037927936) (mat (192 * w + j + 128) % 72057594037927936)
    have z (t) := abs_le.1 (limb_abs (mat (192 * w + j + t)) 0)
    --> z : ∀ (t : ℕ), -134217728 ≤ ↑(limb (mat (192 * w + j + t)) 0) - 134217728 ∧ ↑(limb (mat (192 * w + j + t)) 0) - 134217728 ≤ 134217728
    rw [mem_range] at hq
    --> hq : q < 6
    clear * - a b d z hj hq
    interval_cases q <;> simp only [Nat.reduceDiv] at hj <;>
      simp only [hj, true_implies, Dig3, Dig, nxt, limb_eq, abs_le, rhs, sum_range_succ, sum_range_zero, Nat.reduceDiv, Nat.reduceMod, Nat.reduceSub, Nat.reduceAdd, Nat.reduceMul, show (0.51 : ℝ) = 51 / 100 by norm_num] at a b d ⊢ <;>
      constructor <;> linarith only [a, b, d, z 0, z 64, z 128]
  have k : |Atlas.wdot S T mat r c w - 268435456 * ∑ j ∈ range 64, (tab S T).val r c j * M w j| ≤ _ := le_of_eq_of_le (congrArg abs ?_) (norm_sum_le_of_le _ key)
  --> k : |↑(Atlas.wdot S T mat r c w) - 268435456 * ∑ j ∈ range 64, (tab S T).val r c j * M w j| ≤ ∑ b ∈ range 6, ↑((tab S T).len r (b / 2)) * 134217728
  · refine Arr.approx_of ?_
    --> ⊢ |↑… - ∑ n ∈ range 64, (tab S T).val r c n * M w n| ≤ 2 * ↑((tab S T).len r 0 + (tab S T).len r 1 + (tab S T).len r 2)
    have z := @wdot_zero S T mat r c w
    --> z : (tab S T).len r 0 + (tab S T).len r 1 + (tab S T).len r 2 = 0 → Atlas.wdot S T mat r c w = 0
    generalize Atlas.wdot S T mat r c w = N, ∑ j ∈ range 64, (_ : ℝ) = v at k z ⊢
    --> N : ℤ;  v : ℝ;  k : |↑N - 268435456 * v| ≤ ∑ b ∈ range 6, ↑((tab S T).len r (b / 2)) * 134217728
    --> z : (tab S T).len r 0 + (tab S T).len r 1 + (tab S T).len r 2 = 0 → N = 0
    --> ⊢ |↑(N / 268435456) - v| ≤ 2 * ↑((tab S T).len r 0 + (tab S T).len r 1 + (tab S T).len r 2)
    have : N / 268435456 * 268435456 ≤ N ∧ N ≤ (N / 268435456 + (tab S T).len r 0 + (tab S T).len r 1 + (tab S T).len r 2) * 268435456 := by clear * - z; omega
    generalize N / 268435456 = d at this
    --> d : ℤ
    --> this : d * 268435456 ≤ N ∧ N ≤ (d + ↑((tab S T).len r 0) + ↑((tab S T).len r 1) + ↑((tab S T).len r 2)) * 268435456
    --> ⊢ |↑d - v| ≤ 2 * ↑((tab S T).len r 0 + (tab S T).len r 1 + (tab S T).len r 2)
    norm_num [sum_range_succ, abs_le] at k ⊢
    --> ⊢ v ≤ ↑d + 2 * (↑((tab S T).len r 0) + ↑((tab S T).len r 1) + ↑((tab S T).len r 2)) ∧ ↑d ≤ 2 * (↑((tab S T).len r 0) + ↑((tab S T).len r 1) + ↑((tab S T).len r 2)) + v
    rify at this
    --> this : ↑d * 268435456 ≤ ↑N ∧ ↑N ≤ (↑d + ↑((tab S T).len r 0) + ↑((tab S T).len r 1) + ↑((tab S T).len r 2)) * 268435456
    constructor <;> linarith only [k, this]
  --> ⊢ ↑(Atlas.wdot S T mat r c w) - 268435456 * ∑ j ∈ range 64, (tab S T).val r c j * M w j = ∑ b ∈ range 6, ∑ j ∈ range 64, X b j * (∑ t ∈ range (b + 1), (↑(rhs mat w t j) - 134217728) * 268435456 ^ (b - t) - 268435456 ^ (b + 1) * M w j)
  · push_cast [Atlas.wdot, limbDot, dots, sum_mul, sum_comm (t := range 64), mul_sum (range 64), ← sum_sub_distrib]
    --> ⊢ ∑ x ∈ range 64, (∑ x_1 ∈ range 6, ∑ x_2 ∈ range (x_1 + 1), (↑(lhs T (S (3 * r + x_1 / 2)) c (x_1 % 2) x) - 134217728) * (↑(rhs mat w x_2 x) - 134217728) * 268435456 ^ (x_1 - x_2) - 268435456 * ((tab S T).val r c x * M w x)) = ∑ y ∈ range 64, ∑ x ∈ range 6, X x y * (∑ t ∈ range (x + 1), (↑(rhs mat w t y) - 134217728) * 268435456 ^ (x - t) - 268435456 ^ (x + 1) * M w y)
    refine sum_congr rfl fun j _ => ?_
    --> j : ℕ;  x✝ : j ∈ range 64
    --> ⊢ ∑ x ∈ range 6, ∑ x_1 ∈ range (x + 1), (↑(lhs T (S (3 * r + x / 2)) c (x % 2) j) - 134217728) * (↑(rhs mat w x_1 j) - 134217728) * 268435456 ^ (x - x_1) - 268435456 * ((tab S T).val r c j * M w j) = ∑ x ∈ range 6, X x j * (∑ t ∈ range (x + 1), (↑(rhs mat w t j) - 134217728) * 268435456 ^ (x - t) - 268435456 ^ (x + 1) * M w j)
    norm_num [sum_range_succ, Arr.val, dig, X]; ring

#pause
end Hn.Atlas


end

section -- 2.U.Atlas.Link
namespace Hn.Atlas
open Finset Numerics

theorem floor_ok : IsSearch Nat.cast at_floor := fun x l n => kernel% at_floor_by.eq_def n x l

#pause
theorem near_ok (g) (y : ℝ) (h0 : 0 ≤ y) (h1 : y < 72057594037927936) : at_near y g = ⌊y⌋₊ := by
  have k {l n r : ℕ} (e : r = ⌊y⌋₊) : (if (if y < l then 0 else if y < (l + n : ℕ) then 1 else 0) ≠ 0 then at_floor y l n else r) = ⌊y⌋₊ := by
    split_ifs with a b c <;> first | omega | exact floor_ok.floor (not_lt.1 a) (by exact_mod_cast c)
  exact k <| k <| k <| k <| floor_ok.floor (by simpa) (by simpa)

#pause
theorem digit_ok : ∀ y : ℝ, 0 ≤ y → y < 72057594037927936 → at_digit y = ⌊y⌋₊ := near_ok _



#pause
theorem Checked.nodes (h : Checked) : Nodes at_x 64 := ⟨fun a ha => (h.x a ha).1, fun a ha => (h.x a ha).2.2⟩

#pause
theorem Checked.npi_le (h : Checked) (n) (hn : n < 64) : 0 < at_sig n ∧ ∀ z, Near z → ‖npi at_x n z‖ ≤ at_sig n :=
  ⟨(h.x n hn).2.1, fun _ hz => hz.npi_le (K := 1023) (by norm_num [at_grid]) (by norm_num [at_grid]) fun k hk => h.sig k hk n hn⟩

#pause
theorem Checked.rowOK (h : Checked) {l w lo hi} (hl : w < 64 ∨ Capped l) (hw : w < 64 + 60 * at_ns) (h0 : ∀ n < 64, n < lo ∨ hi ≤ n → at_m w n = 0) : RowOK at_mat at_m l w lo hi := by
  refine fun n hn => ⟨h0 n hn, ?_⟩
  --> n : ℕ;  hn : n < 64
  --> ⊢ Digs l n (at_m w n) (at_mat (192 * w + n + 0) % 72057594037927936) (at_mat (192 * w + n + 64) % 72057594037927936) (at_mat (192 * w + n + 128) % 72057594037927936)
  obtain ⟨j, rfl, rfl⟩ : ∃ j, j / 64 = w ∧ j % 64 = n := ⟨64 * w + n, by omega⟩
  --> ⊢ Digs l (j % 64) (at_m (j / 64) (j % 64)) (at_mat (192 * (j / 64) + j % 64 + 0) % 72057594037927936) (at_mat (192 * (j / 64) + j % 64 + 64) % 72057594037927936) (at_mat (192 * (j / 64) + j % 64 + 128) % 72057594037927936)
  obtain ⟨a, r⟩ := (rem_first (h.m _ hw _ hn)).next (a := at_md0 j) (near_ok (at_mg 0 j)) rfl
  --> a : Dig (at_m (j / 64) (j % 64)) (at_md0 j)
  --> r : Rem (nxt (at_m (j / 64) (j % 64)) (at_md0 j)) (((at_m (j / 64) (j % 64) + 36028797018963968 / 72057594037927935) * 72057594037927936 - ↑(at_md0 j)) * 72057594037927936)
  obtain ⟨b, r⟩ := r.next (near_ok (at_mg 1 j)) rfl
  --> b : Dig (nxt (at_m (j / 64) (j % 64)) (at_md0 j)) (at_near (((at_m (j / 64) (j % 64) + 36028797018963968 / 72057594037927935) * 72057594037927936 - ↑(at_md0 j)) * 72057594037927936) (at_mg 1 j))
  --> r : Rem (nxt … (at_near … (at_mg 1 j))) ((((at_m (j / 64) (j % 64) + 36028797018963968 / 72057594037927935) * 72057594037927936 - ↑(at_md0 j)) * 72057594037927936 - ↑(at_near (((at_m (j / 64) (j % 64) + 36028797018963968 / 72057594037927935) * 72057594037927936 - ↑(at_md0 j)) * 72057594037927936) (at_mg 1 j))) * 72057594037927936)
  obtain ⟨c, -⟩ := r.next (near_ok (at_mg 2 j)) rfl
  have e1 (k : j % 64 < l 1 ∨ j % 64 < l 2) := (at_md1.eq_def j).trans (if_pos (hl.imp_right fun ⟨_, _⟩ => by omega))
  --> e1 : j % 64 < l 1 ∨ j % 64 < l 2 → at_md1 j = at_near (((at_m (j / 64) (j % 64) + at_theta) * 72057594037927936 - ↑(at_md0 j)) * 72057594037927936) (at_mg 1 j)
  have e2 (k : j % 64 < l 2) := (at_md2.eq_def j).trans (if_pos (hl.imp_right fun ⟨_, _⟩ => by omega))
  --> e2 : j % 64 < l 2 → at_md2 j = at_near ((((at_m (j / 64) (j % 64) + at_theta) * 72057594037927936 - ↑(at_md0 j)) * 72057594037927936 - ↑(at_md1 j)) * 72057594037927936) (at_mg 2 j)
  have e (t) (ht : t = 0 ∨ t = 64 ∨ t = 128) : (192 * (j / 64) + j % 64 + t) / 192 * 64 + (192 * (j / 64) + j % 64 + t) % 64 = j := by omega
  simp -failIfUnchanged only [at_mat, Nat.mod_mod]
  rw [e 0 (by omega), e 64 (by omega), e 128 (by omega), if_pos (by omega), if_neg (by omega), if_pos (by omega), if_neg (by omega),
    if_neg (by omega), Nat.mod_eq_of_lt a.1]
  --> ⊢ Digs l (j % 64) (at_m (j / 64) (j % 64)) (at_md0 j) (at_md1 j % 72057594037927936) (at_md2 j % 72057594037927936)
  refine ⟨a, fun k => ?_, fun k => ?_⟩
  --> k : j % 64 < l 1  ⊢ Dig (nxt (at_m (j / 64) (j % 64)) (at_md0 j)) (at_md1 j % 72057594037927936)
  · rwa [e1 (.inl k), Nat.mod_eq_of_lt (b := 72057594037927936) (by exact b.1)]
  --> k : j % 64 < l 2
  --> ⊢ Dig3 (at_m (j / 64) (j % 64)) (at_md0 j) (at_md1 j % 72057594037927936) (at_md2 j % 72057594037927936)
  · rw [e2 k, e1 (.inr k), Nat.mod_eq_of_lt (b := 72057594037927936) (by exact b.1), Nat.mod_eq_of_lt (b := 72057594037927936) (by exact c.1)]; /-> ⊢ Dig3 (at_m (j / 64) (j % 64)) (at_md0 j) (at_near (((at_m (j / 64) (j % 64) + at_theta) * 72057594037927936 - ↑(at_md0 j)) * 72057594037927936) (at_mg 1 j)) (at_near ((((at_m (j / 64) (j % 64) + at_theta) * 72057594037927936 - ↑(at_md0 j)) * 72057594037927936 - ↑(at_near (((at_m (j / 64) (j % 64) + at_theta) * 72057594037927936 - ↑(at_md0 j)) * 72057594037927936) (at_mg 1 j))) * 72057594037927936) (at_mg 2 j)) -/ exact ⟨a, b, c⟩

#pause
theorem Checked.rowDD (h : Checked) {l w} (hw : w < 64) : RowOK at_mat at_m l w 0 (w + 1) :=
  h.rowOK (.inl hw) (by omega) fun n _ h => by rw [m_dd hw, if_pos (by omega)]


#pause
theorem Checked.near (h : Checked) {s z} (hs : s < at_ns) (hz : Near z) : Near (Atlas.sub s z) := by
  obtain ⟨a, b⟩ := h.sub s hs
  --> a : at_sub s 0 < at_sub s 1;  b : at_sub s 1 ≤ at_sub s 2
  rify at a b
  --> a : ↑(at_sub s 0) < ↑(at_sub s 1);  b : ↑(at_sub s 1) ≤ ↑(at_sub s 2)
  have c := (at_sub s 0).cast_nonneg (α := ℝ)
  --> c : 0 ≤ ↑(at_sub s 0)
  refine hz.sub (div_nonneg (by linarith) (by linarith)) ?_ ?_ <;> simp only [at_cen, at_hw, Nat.cast_add, add_div, sub_div]
  --> ⊢ -1 ≤ ↑(at_sub s 0) / ↑(at_sub s 2) + ↑(at_sub s 1) / ↑(at_sub s 2) - 1 - (↑(at_sub s 1) / ↑(at_sub s 2) - ↑(at_sub s 0) / ↑(at_sub s 2))
  · linarith [div_nonneg c (at_sub s 2).cast_nonneg]
  --> ⊢ ↑(at_sub s 0) / ↑(at_sub s 2) + ↑(at_sub s 1) / ↑(at_sub s 2) - 1 + (↑(at_sub s 1) / ↑(at_sub s 2) - ↑(at_sub s 0) / ↑(at_sub s 2)) ≤ 1
  · linarith [div_le_one_of_le₀ b (by linarith)]

#pause
theorem Arr.IsDot.small {A : Arr} {mat f} (h : A.IsDot mat f) {r c w lo hi} (e : f r c w lo hi 0 0 0 < 72057594037927936) :
    (A.dot mat r c w lo hi : ℝ) = f r c w lo hi 0 0 0 - 36028797018963968 := by simpa using h _ _ _ _ _ _ _ e

#pause
theorem Arr.dot_zero {A : Arr} {mat r c w lo hi} (h : ¬0 < A.len r 0) (k : max (A.len r 1) (A.len r 2) ≤ A.len r 0) : A.dot mat r c w lo hi = 0 := by
  obtain ⟨a, b, c⟩ : A.len r 0 = 0 ∧ A.len r 1 = 0 ∧ A.len r 2 = 0 := by omega
  --> ⊢ A.dot mat r c✝ w lo hi = 0
  simp [dot, sum, num, a, b, c]

#pause
theorem Checked.split (h : Checked) {A : Arr} {f} (hr : ∀ i, A.rd i ≤ 72057594037927936) (hf : A.abs.IsDot at_mat f) {r c s k t z} {d : ℕ → ℤ} (hs : s < at_ns) (hk : k < 20)
    (hl : Capped (A.len r)) (hd : ∀ i < 20, RowOK at_mat at_m (A.len r) (64 + 60 * s + i) i 64 → A.Approx r c (at_m (64 + 60 * s + i)) (d i))
    (hz : Near z) (ht : t < 36028797018963968) (e : t = f r c (84 + 60 * s + k) k 64 0 0 0 - 36028797018963968 + 2 * (A.len r 0 + A.len r 1 + A.len r 2) * (k + 1)) :
    ‖∑ n ∈ range 64, A.val r c n * om n (Atlas.sub s z) - ∑ i ∈ range k, d i * cheb z i‖ ≤ t * (66 / 65) := by
  refine (sub_row (m := at_m) (t := 84 + 60 * s + k) hr (fun i hi => hd i (by omega) <| h.rowOK (.inr hl) (by omega) fun n _ h => ?_) (h.rowOK (.inr hl) (by omega) fun n _ h => ?_)
    (by norm_num) (fun i hi => hz.cheb_small (by omega)) (fun n hn => ?_)).trans (mul_le_mul_of_nonneg_right ?_ (by norm_num))
  --> i : ℕ;  hi : i < k;  n : ℕ;  x✝ : n < 64;  h : n < i ∨ 64 ≤ n  ⊢ at_m (64 + 60 * s + i) n = 0
  · rw [m_coef (by omega), at_A, if_pos (by omega)]; /-> ⊢ 0 / at_sig n / 4 = 0 -/ simp
  --> n : ℕ;  x✝ : n < 64;  h : n < k ∨ 64 ≤ n  ⊢ at_m (84 + 60 * s + k) n = 0
  · rw [m_tail hk, show n + 1 - k = 0 by omega]; /-> ⊢ (1.0625 * ∑ j ∈ range 0, |at_A s n (k + j)|) / at_sig n / 4 = 0 -/ simp
  --> n : ℕ;  hn : n < 64
  --> ⊢ ‖om n (Atlas.sub s z) - ∑ i ∈ range k, ↑(at_m (64 + 60 * s + i) n) * cheb z i‖ ≤ at_m (84 + 60 * s + k) n * (66 / 65)
  · have s0 := (h.x n hn).2.1.le
    --> s0 : 0 ≤ at_sig n
    have := norm_mul_le_of_le (hz.tail (npi_cheb (at_A.eq_def s) z) hn k) (Complex.norm_of_nonneg (show 0 ≤ 1 / at_sig n / 4 by positivity)).le
    --> this : ‖(npi at_x n (↑(at_cen s) + ↑(at_hw s) * z) - ∑ i ∈ range k, ↑(at_A s n i) * cheb z i) * ↑(1 / at_sig n / 4)‖ ≤ (∑ j ∈ range (n + 1 - k), |at_A s n (k + j)|) * (66 / 65 * 1.0625) * (1 / at_sig n / 4)
    refine le_of_eq_of_le (congrArg _ ?_) (this.trans_eq (by rw [m_tail hk]; generalize (1.0625 : ℝ) = u; /-> u : ℝ  ⊢ (∑ j ∈ range (n + 1 - k), |at_A s n (k + j)|) * (66 / 65 * u) * (1 / at_sig n / 4) = (u * ∑ j ∈ range (n + 1 - k), |at_A s n (k + j)|) / at_sig n / 4 * (66 / 65) -/ ring))
    --> ⊢ … = (npi at_x n (↑(at_cen s) + ↑(at_hw s) * z) - ∑ i ∈ range k, ↑(at_A s n i) * cheb z i) * ↑(1 / at_sig n / 4)
    rw [sub_mul, sum_mul]
    --> ⊢ … = … * ↑(1 / at_sig n / 4) - ∑ i ∈ range k, ↑(at_A s n i) * cheb z i * ↑(1 / at_sig n / 4)
    exact congrArg₂ _ (by simp only [om, Atlas.sub]; push_cast; ring) (sum_congr rfl fun i hi => by rw [m_coef ((mem_range.1 hi).trans hk)]; push_cast; /-> i : ℕ;  hi : i ∈ range k  ⊢ ↑(at_A s n i) / ↑(at_sig n) / 4 * cheb z i = ↑(at_A s n i) * cheb z i * (1 / ↑(at_sig n) / 4) -/ ring)
  --> ⊢ ↑(A.abs.dot at_mat r c (84 + 60 * s + k) k 64) + ↑(2 * (A.len r 0 + A.len r 1 + A.len r 2) * (k + 1)) ≤ ↑t
  · rw [hf.small (by omega), sub_add_eq_add_sub, sub_le_iff_le_add]
    --> ⊢ ↑(f r c (84 + 60 * s + k) k 64 0 0 0) + … ≤ ↑t + 36028797018963968
    norm_cast; /-> ⊢ f r c (84 + 60 * s + k) k 64 0 0 0 + 2 * (A.len r 0 + A.len r 1 + A.len r 2) * (k + 1) ≤ t + 36028797018963968 -/ omega



#pause
noncomputable def theGeo : Geo := ⟨at_gd0, at_gd1, at_gd2, at_gd3⟩

variable {p k c : ℕ}

theorem Checked.geo (h : Checked) (hp : p < at_np) : theGeo.OK p (at_geo p) := by
  intro r hr c hc
  --> r : ℕ;  hr : r < 4;  c : ℕ;  hc : c < 3  ⊢ theGeo.Has (12 * p + 3 * r + c) (gv (at_geo p) r c)
  generalize e : 12 * p + 3 * r + c = j
  --> j : ℕ;  e : 12 * p + 3 * r + c = j  ⊢ theGeo.Has j (gv (at_geo p) r c)
  obtain ⟨a, q⟩ := (rem_first (h.g j (by omega))).next (a := at_gd0 j) digit_ok rfl
  --> a : Dig (at_g j) (at_gd0 j)
  --> q : Rem (nxt (at_g j) (at_gd0 j)) (((at_g j + 36028797018963968 / 72057594037927935) * 72057594037927936 - ↑(at_gd0 j)) * 72057594037927936)
  obtain ⟨b, q⟩ := q.next (a := at_gd1 j) digit_ok rfl
  --> b : Dig (nxt (at_g j) (at_gd0 j)) (at_gd1 j)
  --> q : Rem (nxt (nxt (at_g j) (at_gd0 j)) (at_gd1 j)) ((… * 72057594037927936 - ↑(at_gd1 j)) * 72057594037927936)
  obtain ⟨d, q⟩ := q.next (a := at_gd2 j) digit_ok rfl
  --> d : Dig (nxt (nxt (at_g j) (at_gd0 j)) (at_gd1 j)) (at_gd2 j)
  --> q : Rem (nxt … (at_gd2 j)) ((… * 72057594037927936 - ↑(at_gd2 j)) * 72057594037927936)
  obtain ⟨rfl, rfl, rfl⟩ : j / 12 = p ∧ j / 3 % 4 = r ∧ j % 3 = c := by omega
  --> ⊢ theGeo.Has j (gv (at_geo (j / 12)) (j / 3 % 4) (j % 3))
  exact ⟨a, b, d, (q.next (a := at_gd3 j) digit_ok rfl).1⟩

#pause
theorem Checked.runs (h : Checked) (hp : p < at_np) : Starts (at_eps p) (Out (at_geo p) (at_win p 1) (at_win p 2)) (at_time p) (at_run p) := by
  have f : Ends (Out (at_geo p) (at_win p 1) (at_win p 2)) (at_fin p) := kernel% (h.geo hp).fin (at_win p 1) (at_win p 2)
  unfold at_eps at_run
  --> ⊢ Starts (1 / 383123885216472214589586756787577295904684780545900544) … (at_time p) fun u0 u1 u2 u3 v0 v1 v2 v3 => at_run6 p u0 u1 u2 u3 v0 v1 v2 v3
  exact kernel% L6.starts f (at_raw1_6 p) (at_go1_6 p) (at_raw16_6 p) (at_go16_6 p) ⟨kernel% at_raw1_6.eq_def p, kernel% at_go1_6.eq_def p⟩
    ⟨kernel% at_raw16_6.eq_def p, kernel% at_go16_6.eq_def p⟩ (at_time p)

#pause
theorem findsN : Finds at_SN (fun _ => 1) at_findN (64 * at_np) :=
  finds (f := at_searchN) at_SN.eq_def (fun x l n => kernel% at_searchN_by.eq_def n x l) fun _ => rfl

#pause
theorem peel {y w l} (h : y = fr (w :: l) ∧ ∀ v ∈ w :: l, v < 72057594037927936) : at_floor y 0 72057594037927936 = w ∧
    (∀ t, 36028797018963968 - t ≤ w → w ≤ 36028797018963968 + (t - 1) → (if t = 0 then 36028797018963968 else at_floor y (36028797018963968 - t) (2 * t)) = w) ∧ (y - w) * 72057594037927936 = fr l ∧ ∀ v ∈ l, v < 72057594037927936 := by
  rw [List.forall_mem_cons, fr] at h
  --> h : y = ↑w + fr l / 72057594037927936 ∧ w < 72057594037927936 ∧ ∀ x ∈ l, x < 72057594037927936
  obtain ⟨e, a, b⟩ := h
  --> e : y = ↑w + fr l / 72057594037927936;  a : w < 72057594037927936;  b : ∀ x ∈ l, x < 72057594037927936
  obtain ⟨c, d⟩ := fr_mem b
  --> c : 0 ≤ fr l;  d : fr l < 72057594037927936
  have key {l n : ℕ} (h0 : l ≤ w) (h1 : w + 1 ≤ l + n) : at_floor y l n = w := by
    rify at h0 h1
    --> h0 : ↑l ≤ ↑w;  h1 : ↑w + 1 ≤ ↑l + ↑n
    rw [floor_ok.floor (by linarith) (by linarith)]
    --> ⊢ ⌊y⌋₊ = w
    exact Nat.floor_eq_on_Ico _ _ ⟨by linarith, by linarith⟩
  refine ⟨key (by omega) (by omega), fun t _ _ => ?_, by linarith, b⟩
  --> t : ℕ;  x✝¹ : 36028797018963968 - t ≤ w;  x✝ : w ≤ 36028797018963968 + (t - 1)
  --> ⊢ (if t = 0 then 36028797018963968 else at_floor y (36028797018963968 - t) (2 * t)) = w
  split_ifs
  --> h✝ : t = 0  ⊢ 36028797018963968 = w
  · omega
  --> h✝ : ¬t = 0  ⊢ at_floor y (36028797018963968 - t) (2 * t) = w
  · exact key (by omega) (by omega)

#pause
noncomputable def A0 : Arr := ⟨at_S0, fun _ => at_sizeN, fun i => at_T0 i % 72057594037927936⟩

theorem Checked.val0 (h : Checked) (hp : p < at_np) (hk : k < 2) {a b} (hb : b < 64) (ha : a < at_len2 (64 * p + b) 0) :
    ∃ z w, |z.1 - affR (at_geo p) 0 (at_x a, at_x b)| ≤ at_eps p ∧ |z.2 - affR (at_geo p) 1 (at_x a, at_x b)| ≤ at_eps p ∧
      Pseudo (at_eps p) (at_time p) z w ∧ |A0.val (64 * p + b) k a - 256 * affR (at_geo p) (2 + k) w| ≤ 17 := by
  obtain ⟨g0, g1, g2⟩ : 64 * p + b < 64 * at_np ∧ (64 * p + b) / 64 = p ∧ (64 * p + b) % 64 = b := by omega
  generalize 64 * p + b = g at *
  --> g : ℕ;  ha : a < at_len2 g 0;  g0 : g < 64 * at_np;  g1 : g / 64 = p;  g2 : g % 64 = b
  --> ⊢ ∃ z w, … ∧ … ∧ Pseudo (at_eps p) (at_time p) z w ∧ |A0.val g k a - 256 * affR (at_geo p) (2 + k) w| ≤ 17
  replace ha : a < at_SN g % 64 := by
    rw [at_len2, at_S2, Nat.mul_add_mod', if_pos (by omega), show (3 * g + 0) / 192 = g / 64 by omega, show (3 * g + 0) % 192 = 3 * (g % 64) by omega] at ha
    --> ha : a < at_shape (g / 64) (192 + 3 * (g % 64)) % 64 % 64
    rwa [at_SN, Nat.mul_add_mod', if_pos g0]
  obtain ⟨i0, i1⟩ := findsN g g0 0 one_pos a ha
  --> i0 : at_SN g / 64 + 0 * (at_SN g % 64) + a < at_SN (64 * at_np) / 64
  --> i1 : at_findN (at_SN g / 64 + 0 * (at_SN g % 64) + a) = g
  rw [zero_mul, add_zero] at i0 i1
  --> i0 : at_SN g / 64 + a < at_SN (64 * at_np) / 64;  i1 : at_findN (at_SN g / 64 + a) = g
  generalize hi : at_SN g / 64 + a = i at i0 i1
  --> i : ℕ;  hi : at_SN g / 64 + a = i;  i0 : i < at_SN (64 * at_np) / 64;  i1 : at_findN i = g
  have e : at_node i = theGeo.eval (at_run p) p (at_xi a) (at_xi b) := by
    simp only [at_node, i1, g1, g2, show i - at_SN g / 64 = a by omega]
    --> ⊢ at_eval p (at_xi a) (at_xi b) = theGeo.eval (at_run p) p (at_xi a) (at_xi b)
    exact kernel% at_eval.eq_def p (at_xi a) (at_xi b)
  have xi {a} (ha : a < 64) : at_xi a ≤ 72057594037927936 := by have := (abs_le.1 (h.x a ha).1).2; rw [at_x] at this; rify; /-> this : ↑(at_xi a) / 18014398509481984 - 2 ≤ 1  ⊢ ↑(at_xi a) ≤ 72057594037927936 -/ linarith
  obtain ⟨z, w, z0, z1, ps, u0, u1, u2, v0, v1, v2, X, ⟨ul, uw, ue⟩, vl, vw, ve⟩ :=
    (h.geo hp).eval (h.runs hp) (xi (by omega)) (xi hb) (e ▸ h.node i i0)
  --> z w : ℝ × ℝ
  --> z0 : |z.1 - affR (at_geo p) 0 (↑(at_xi a) / 18014398509481984 - 2, ↑(at_xi b) / 18014398509481984 - 2)| ≤ at_eps p
  --> z1 : |z.2 - affR (at_geo p) 1 (↑(at_xi a) / 18014398509481984 - 2, ↑(at_xi b) / 18014398509481984 - 2)| ≤ at_eps p
  --> ps : Pseudo (at_eps p) (at_time p) z w;  u0 u1 u2 v0 v1 v2 : ℕ
  --> X : theGeo.eval (at_run p) p (at_xi a) (at_xi b) = ((((↑u0 * 72057594037927936 + ↑v0) * 72057594037927936 + ↑u1) * 72057594037927936 + ↑v1) * 72057594037927936 + ↑u2) * 72057594037927936 + ↑v2
  --> ul : u0 < 72057594037927936 ∧ u1 < 72057594037927936 ∧ u2 < 72057594037927936
  --> uw : 36028797018963968 - at_win p 1 ≤ u1 ∧ u1 ≤ 36028797018963968 + (at_win p 1 - 1) ∧ 36028797018963968 - at_win p 2 ≤ u2 ∧ u2 ≤ 36028797018963968 + (at_win p 2 - 1)
  --> ue : |↑u0 - 36028797018963968 + (↑u1 - 36028797018963968) * 72057594037927936 + (↑u2 - 36028797018963968) * 72057594037927936 ^ 2 - 256 * affR (at_geo p) 2 w| ≤ 17
  --> vl : v0 < 72057594037927936 ∧ v1 < 72057594037927936 ∧ v2 < 72057594037927936
  --> vw : 36028797018963968 - at_win p 1 ≤ v1 ∧ v1 ≤ 36028797018963968 + (at_win p 1 - 1) ∧ 36028797018963968 - at_win p 2 ≤ v2 ∧ v2 ≤ 36028797018963968 + (at_win p 2 - 1)
  --> ve : |↑v0 - 36028797018963968 + (↑v1 - 36028797018963968) * 72057594037927936 + (↑v2 - 36028797018963968) * 72057594037927936 ^ 2 - 256 * affR (at_geo p) 3 w| ≤ 17
  obtain ⟨d0 : at_nd0 i = _, -, r⟩ := @peel (at_node i * at_unit) u0 [v0, u1, v1, u2, v2] ⟨by simp only [e, X, fr, at_unit]; ring, by simp [ul, vl]⟩
  --> d0 : at_nd0 i = u0
  --> r : (at_node i * at_unit - ↑u0) * 72057594037927936 = fr [v0, u1, v1, u2, v2] ∧ ∀ v ∈ [v0, u1, v1, u2, v2], v < 72057594037927936
  clear X e
  subst d0
  --> ul : at_nd0 i < 72057594037927936 ∧ u1 < 72057594037927936 ∧ u2 < 72057594037927936
  --> ue : |↑(at_nd0 i) - 36028797018963968 + … + … - 256 * affR (at_geo p) 2 w| ≤ 17
  --> r : (at_node i * at_unit - ↑(at_nd0 i)) * 72057594037927936 = fr [v0, u1, v1, u2, v2] ∧ …
  obtain ⟨d : at_nd1 i = _, -, r⟩ := peel r
  --> d : at_nd1 i = v0
  --> r : (… - ↑v0) * 72057594037927936 = fr [u1, v1, u2, v2] ∧ ∀ v ∈ [u1, v1, u2, v2], v < 72057594037927936
  subst d
  --> vl : at_nd1 i < 72057594037927936 ∧ v1 < 72057594037927936 ∧ v2 < 72057594037927936
  --> ve : |↑(at_nd1 i) - 36028797018963968 + … + … - 256 * affR (at_geo p) 3 w| ≤ 17
  --> r✝ : (at_node i * at_unit - ↑(at_nd0 i)) * 72057594037927936 = fr [at_nd1 i, u1, v1, u2, v2] ∧ ∀ v ∈ [at_nd1 i, u1, v1, u2, v2], v < 72057594037927936
  --> r : (… - ↑(at_nd1 i)) * 72057594037927936 = fr [u1, v1, u2, v2] ∧ …
  have f : at_findN i / 64 = p := by rw [i1, g1]
  obtain rfl : at_nd2 i = _ := (peel r).2.1 _ (f ▸ uw.1) (f ▸ uw.2.1)
  --> uw : 36028797018963968 - at_win p 1 ≤ at_nd2 i ∧ at_nd2 i ≤ … ∧ …
  --> ul : at_nd0 i < 72057594037927936 ∧ at_nd2 i < 72057594037927936 ∧ u2 < 72057594037927936
  --> ue : |↑(at_nd0 i) - 36028797018963968 + (↑(at_nd2 i) - 36028797018963968) * 72057594037927936 + … - 256 * affR (at_geo p) 2 w| ≤ 17
  --> r✝ : … = fr [at_nd1 i, at_nd2 i, v1, u2, v2] ∧ ∀ v ∈ [at_nd1 i, at_nd2 i, v1, u2, v2], v < 72057594037927936
  --> r : … = fr [at_nd2 i, v1, u2, v2] ∧ ∀ v ∈ [at_nd2 i, v1, u2, v2], v < 72057594037927936
  replace r := (peel r).2.2
  --> r : (… - ↑(at_nd2 i)) * 72057594037927936 = fr [v1, u2, v2] ∧ ∀ v ∈ [v1, u2, v2], v < 72057594037927936
  obtain rfl : at_nd3 i = _ := (peel r).2.1 _ (f ▸ vw.1) (f ▸ vw.2.1)
  --> vw : 36028797018963968 - at_win p 1 ≤ at_nd3 i ∧ at_nd3 i ≤ … ∧ …
  --> vl : at_nd1 i < 72057594037927936 ∧ at_nd3 i < 72057594037927936 ∧ v2 < 72057594037927936
  --> ve : |↑(at_nd1 i) - 36028797018963968 + (↑(at_nd3 i) - 36028797018963968) * 72057594037927936 + … - 256 * affR (at_geo p) 3 w| ≤ 17
  --> r✝ : … = fr [at_nd1 i, at_nd2 i, at_nd3 i, u2, v2] ∧ ∀ v ∈ [at_nd1 i, at_nd2 i, at_nd3 i, u2, v2], v < 72057594037927936
  --> r : … = fr [at_nd3 i, u2, v2] ∧ ∀ v ∈ [at_nd3 i, u2, v2], v < 72057594037927936
  replace r := (peel r).2.2
  --> r : (… - ↑(at_nd3 i)) * 72057594037927936 = fr [u2, v2] ∧ ∀ v ∈ [u2, v2], v < 72057594037927936
  obtain rfl : at_nd4 i = _ := (peel r).2.1 _ (f ▸ uw.2.2.1) (f ▸ uw.2.2.2)
  --> uw : … ∧ … ∧ 36028797018963968 - at_win p 2 ≤ at_nd4 i ∧ at_nd4 i ≤ …
  --> ul : at_nd0 i < 72057594037927936 ∧ at_nd2 i < 72057594037927936 ∧ at_nd4 i < 72057594037927936
  --> ue : |… + (↑(at_nd4 i) - 36028797018963968) * 72057594037927936 ^ 2 - 256 * affR (at_geo p) 2 w| ≤ 17
  --> r✝ : … = fr [at_nd1 i, at_nd2 i, at_nd3 i, at_nd4 i, v2] ∧ ∀ v ∈ [at_nd1 i, at_nd2 i, at_nd3 i, at_nd4 i, v2], v < 72057594037927936
  --> r : … = fr [at_nd4 i, v2] ∧ ∀ v ∈ [at_nd4 i, v2], v < 72057594037927936
  replace r := (peel r).2.2
  --> r : (… - ↑(at_nd4 i)) * 72057594037927936 = fr [v2] ∧ ∀ v ∈ [v2], v < 72057594037927936
  obtain rfl : at_nd5 i = _ := (peel r).2.1 _ (f ▸ vw.2.2.1) (f ▸ vw.2.2.2)
  --> vw : … ∧ … ∧ 36028797018963968 - at_win p 2 ≤ at_nd5 i ∧ at_nd5 i ≤ …
  --> vl : at_nd1 i < 72057594037927936 ∧ at_nd3 i < 72057594037927936 ∧ at_nd5 i < 72057594037927936
  --> ve : |… + (↑(at_nd5 i) - 36028797018963968) * 72057594037927936 ^ 2 - 256 * affR (at_geo p) 3 w| ≤ 17
  --> r✝ : … = fr [at_nd1 i, at_nd2 i, at_nd3 i, at_nd4 i, at_nd5 i] ∧ ∀ v ∈ [at_nd1 i, at_nd2 i, at_nd3 i, at_nd4 i, at_nd5 i], v < 72057594037927936
  --> r : … = fr [at_nd5 i] ∧ ∀ v ∈ [at_nd5 i], v < 72057594037927936
  have i2 : i < at_sizeN := i0
  have key (k q) {u} (hq : q < 3) (h0 : u < 72057594037927936) (h1 : at_win p q = 0 → u = 36028797018963968) (e : at_T0 (i + at_sizeN * (2 * q + k)) = u) : A0.dig g k a q = u - 36028797018963968 := by
    obtain ⟨e0, e1, e2⟩ : (3 * g + q) / 192 = p ∧ (3 * g + q) % 3 = q ∧ (3 * g + q) / 3 = g := by clear * - hq g1; omega
    by_cases c : at_win p q = 0 <;> simp only [Arr.dig, Arr.len, Arr.addr, A0, at_S0, e0, e1, e2, c, if_true, if_false]
    --> c : at_win p q = 0
    --> ⊢ (if a < 0 % 64 then ↑(at_T0 (0 / 64 + k * at_sizeN + a) % 72057594037927936) - 36028797018963968 else 0) = ↑u - 36028797018963968
    · simp [h1 c]
    --> c : ¬at_win p q = 0
    --> ⊢ (if a < (at_SN g + 128 * (q * at_sizeN)) % 64 then ↑(at_T0 ((at_SN g + 128 * (q * at_sizeN)) / 64 + k * at_sizeN + a) % 72057594037927936) - 36028797018963968 else 0) = ↑u - 36028797018963968
    · rw [← Nat.mod_eq_of_lt h0, ← e]
      --> ⊢ … = ↑(at_T0 (i + at_sizeN * (2 * q + k)) % 72057594037927936) - 36028797018963968
      clear * - ha hi
      rw [if_pos (by omega), show (at_SN g + 128 * (q * at_sizeN)) / 64 + k * at_sizeN + a = i + at_sizeN * (2 * q + k) by grind]
  have t (j) : at_T0 (i + at_sizeN * j) = if j = 0 then at_nd0 i else if j = 1 then at_nd1 i else if j = 2 then at_nd2 i else
      if j = 3 then at_nd3 i else if j = 4 then at_nd4 i else at_nd5 i := by
    simp only [at_T0, Nat.add_mul_mod_self_left, Nat.mod_eq_of_lt i2, Nat.add_mul_div_left _ _ i2.pos, Nat.div_eq_of_lt i2, zero_add]
  refine ⟨z, w, z0, z1, ps, ?_⟩
  --> ⊢ |A0.val g k a - 256 * affR (at_geo p) (2 + k) w| ≤ 17
  obtain rfl | rfl : k = 0 ∨ k = 1 := by clear * - hk; omega
  --> ⊢ |A0.val g 0 a - 256 * affR (at_geo p) (2 + 0) w| ≤ 17
  · rwa [Arr.val, key 0 0 (by decide) ul.1 nofun (t _), key 0 1 (by decide) ul.2.1 (by clear * - uw; omega) (t _), key 0 2 (by decide) ul.2.2 (by clear * - uw; omega) (t _)]
  --> ⊢ |A0.val g 1 a - 256 * affR (at_geo p) (2 + 1) w| ≤ 17
  · rwa [Arr.val, key 1 0 (by decide) vl.1 nofun (t _), key 1 1 (by decide) vl.2.1 (by clear * - vw; omega) (t _), key 1 2 (by decide) vl.2.2 (by clear * - vw; omega) (t _)]



#pause
noncomputable abbrev A1 := tab at_S1 at_T1
noncomputable abbrev A2 := tab at_S2 at_T2
noncomputable abbrev A3 := tab at_S3 at_T3

theorem dot0 : A0.IsDot at_mat at_dot0 := Arr.isDot (loop% at_hi0 4) (loop% at_lo0 2) (kernel% at_dot0.eq_def)
#pause
theorem dot1 : A1.IsDot at_mat at_dot1 := Arr.isDot (loop% at_hi1 4) (loop% at_lo1 2) (kernel% at_dot1.eq_def)
#pause
theorem dot2 : A2.IsDot at_mat at_dot2 := Arr.isDot (loop% at_hi2 12) (loop% at_lo2 4) (kernel% at_dot2.eq_def)
#pause
theorem dotA2 : A2.abs.IsDot at_mat at_dotA2 := Arr.isDot (loop% at_hiA2 2) (loop% at_loA2 1) (kernel% at_dotA2.eq_def)
#pause
theorem dotA3 : A3.abs.IsDot at_mat at_dotA3 := Arr.isDot (loop% at_hiA3 8) (loop% at_loA3 1) (kernel% at_dotA3.eq_def)

#pause
theorem Checked.val1 (h : Checked) {r} (hp : p < at_np) (hr : r < 64) (hc : c < 2) (n) : A1.val (64 * p + r) c n =
    if n < at_len1 (64 * p + r) 0 then (A0.dot at_mat (64 * p + n) (c % 2) r 0 (r + 1) : ℝ) else 0 :=
  Finds.sweep (cp := fun _ => 2) (find := at_find1) (W := fun _ _ r => r) (lo := fun _ => 0) (hi := (· + 1))
    (finds (f := at_search1) at_S1.eq_def (fun x l n => kernel% at_search1_by.eq_def n x l) fun _ => rfl) dot0 (fun i _ => kernel% at_word1.eq_def i) h.t1 h.l1 hp hr hc n

#pause
theorem Checked.val2 (h : Checked) {r} (hp : p < at_np) (hr : r < 64) (hc : c < 2) (n) : A2.val (64 * p + r) c n =
    if n < at_len2 (64 * p + r) 0 then (A1.dot at_mat (64 * p + n) (c % 2) r 0 (r + 1) : ℝ) else 0 := …  -- left out, as it's much like another proof

#pause
theorem Checked.val3 (h : Checked) {r} (hp : p < at_np) (hr : r < 64) (hc : c < 2 * at_par p 3) (n) : A3.val (64 * p + r) c n =
    if n < at_len3 (64 * p + r) 0 then (A2.dot at_mat (64 * p + n) (c % 2) (64 + 60 * (at_par p 2 + c / 2) + r) r 64 : ℝ) else 0 :=
  Finds.sweep (cp := fun p => 2 * at_par p 3) (find := at_find3) (W := fun p c r => 64 + 60 * (at_par p 2 + c / 2) + r) (lo := fun r => r) (hi := fun _ => 64)
    (finds (f := at_search3) at_S3.eq_def (fun x l n => kernel% at_search3_by.eq_def n x l) fun _ => rfl) dot2 (fun i hi => (at_T3.eq_def i).trans <| (if_pos hi).trans (kernel% at_word3.eq_def i)) h.t3 (fun r k => (h.l3 r k).1) hp hr hc n

#pause
theorem Checked.shape (h : Checked) (hp : p < at_np) {i j} (hi : i < 64) (hj : j < 64) :
    (i < at_len2 (64 * p + j) 0 ↔ j < at_len1 (64 * p + i) 0) ∧ (i < at_keep p j ↔ j < at_len3 (64 * p + i) 0) := by
  have := ((h.p p hp).2.2.2.2 j hj).2 i hi
  --> this : min (at_len2 (64 * p + j) 0 - i) 1 = min (at_len1 (64 * p + i) 0 - j) 1 ∧ min (at_keep p j - i) 1 = min (at_len3 (64 * p + i) 0 - j) 1
  omega

#pause
theorem Checked.keep_lt (h : Checked) (hp : p < at_np) {j} (hj : j < 64) : at_keep p j < 20 := ((h.p p hp).2.2.2.2 j hj).1


#pause
theorem le_ceil {y} : at_ceil y < 68719476736 → y ≤ at_ceil y := fun h => by
  --> ⊢ y ≤ ↑(at_ceil y)
  obtain ⟨a, b⟩ := (ite_ne_right_iff.1 h.ne).1
  --> a : 0 ≤ y + at_theta;  b : y + at_theta < 68719476736
  rw [at_ceil, if_pos ⟨a, b⟩, floor_ok.floor (by simpa) (by split <;> simpa), Nat.cast_succ]
  --> ⊢ y ≤ ↑⌊y + at_theta⌋₊ + 1
  exact (le_add_of_nonneg_right (by norm_num [at_theta])).trans (Nat.lt_floor_add_one _).le

#pause
theorem Checked.om_le (h : Checked) {n z s} (hs : s < at_ns) (hn : n < 64) (hz : Near z) : ‖om n (Atlas.sub s z)‖ ≤ at_loc (64 * s + n) / 4096 ∧ ‖om n (Atlas.sub s z)‖ ≤ 1 / 4 := by
  obtain ⟨a, b⟩ := h.npi_le n hn
  --> a : 0 < at_sig n;  b : ∀ (z : ℂ), Near z → ‖npi at_x n z‖ ≤ at_sig n
  replace b := (div_le_one a).2 (b _ (h.near hs hz))
  --> b : ‖npi at_x n (Atlas.sub s z)‖ / at_sig n ≤ 1
  rw [om, norm_div, norm_div, Complex.norm_of_nonneg a.le, Complex.norm_ofNat, at_loc, show (64 * s + n) / 64 = s by omega, show (64 * s + n) % 64 = n by omega, min_def]
  --> ⊢ ‖npi at_x n (Atlas.sub s z)‖ / at_sig n / 4 ≤ ↑(if at_ceil (at_m (84 + 60 * s + 0) n * 4160) ≤ 1024 then at_ceil (at_m (84 + 60 * s + 0) n * 4160) else 1024) / 4096 ∧ ‖npi at_x n (Atlas.sub s z)‖ / at_sig n / 4 ≤ 1 / 4
  refine ⟨?_, by linarith⟩
  --> ⊢ ‖npi at_x n (Atlas.sub s z)‖ / at_sig n / 4 ≤ ↑(if at_ceil (at_m (84 + 60 * s + 0) n * 4160) ≤ 1024 then at_ceil (at_m (84 + 60 * s + 0) n * 4160) else 1024) / 4096
  split_ifs with c
  swap; push_cast; /-> c : ¬at_ceil (at_m (84 + 60 * s + 0) n * 4160) ≤ 1024  ⊢ ‖npi at_x n (Atlas.sub s z)‖ / at_sig n / 4 ≤ 1024 / 4096 -/ linarith
  --> c : at_ceil (at_m (84 + 60 * s + 0) n * 4160) ≤ 1024
  --> ⊢ ‖npi at_x n (Atlas.sub s z)‖ / at_sig n / 4 ≤ ↑(at_ceil (at_m (84 + 60 * s + 0) n * 4160)) / 4096
  have := hz.tail (npi_cheb (at_A.eq_def s) z) hn 0
  --> this : ‖npi at_x n (↑(at_cen s) + ↑(at_hw s) * z) - ∑ i ∈ range 0, ↑(at_A s n i) * cheb z i‖ ≤ (∑ j ∈ range (n + 1 - 0), |at_A s n (0 + j)|) * (66 / 65 * 1.0625)
  rw [sum_range_zero, sub_zero] at this
  --> this : ‖npi at_x n (↑(at_cen s) + ↑(at_hw s) * z)‖ ≤ (∑ j ∈ range (n + 1 - 0), |at_A s n (0 + j)|) * (66 / 65 * 1.0625)
  grw [← le_ceil (by omega), m_tail (by omega), Atlas.sub, this]
  --> ⊢ (∑ j ∈ range (n + 1 - 0), |at_A s n (0 + j)|) * (66 / 65 * 1.0625) / at_sig n / 4 ≤ (1.0625 * ∑ j ∈ range (n + 1 - 0), |at_A s n (0 + j)|) / at_sig n / 4 * 4160 / 4096
  linear_combination (norm := (ring_nf; norm_num; /-> ⊢ 0 ≤ (∑ x ∈ range (1 + n), |at_A s n x|) * (at_sig n)⁻¹ -/ positivity))

#pause
theorem cuts_eq (r x y n) : at_cuts r x y n = ∑ J ∈ range n, (at_cut (r + J) * at_loc (x + at_len2 (r + J) 0) + at_noise (r + J)) * at_loc (y + J) :=
  eq_sum (F := at_cuts r x y) (kernel% at_cuts.eq_def r x y) n

#pause
theorem Checked.patch (h : Checked) (hp : p < at_np) (hc : Certified p) (hk : k < 2) {s t X Y} (hs : s < at_ns) (ht : t < at_ns) (hX : Near X) (hY : Near Y) : at_trunc p s t < 36028797018963968 →
    ‖jump (at_geo p) (at_time p) k (Atlas.sub s X, Atlas.sub t Y) -
      ∑ J ∈ range (at_len1 (64 * p) 0), (∑ I ∈ range 64, A2.val (64 * p + J) k I * om I (Atlas.sub s X)) * om J (Atlas.sub t Y)‖ ≤ at_trunc p s t := by
  simp only [at_trunc]
  --> ⊢ (if at_last p < 68719476736 then (at_last p * at_loc (64 * t + at_len1 (64 * p) 0) + at_cuts (64 * p) (64 * s) (64 * t) (at_len1 (64 * p) 0)) / 1048576 + 1 else 36028797018963968) < 36028797018963968 → … ≤ ↑(if at_last p < 68719476736 then (at_last p * at_loc (64 * t + at_len1 (64 * p) 0) + at_cuts (64 * p) (64 * s) (64 * t) (at_len1 (64 * p) 0)) / 1048576 + 1 else 36028797018963968)
  split_ifs with c
  swap; /-> c : ¬at_last p < 68719476736  ⊢ 36028797018963968 < 36028797018963968 → … ≤ ↑36028797018963968 -/ simp
  --> c : at_last p < 68719476736  ⊢ … < 36028797018963968 → … ≤ ↑(… + 1)
  have ok := (ite_ne_right_iff.1 c.ne).1
  --> ok : 0 < ct_bound p ∧ 0 < at_room p ∧ (↑(24 * (at_time p + 1)) * at_eps p / at_room p) ^ 2 ≤ at_eps p / 8 ∧ ∑ j ∈ range (at_len1 (64 * p) 0), (at_cut (64 * p + j) + at_noise (64 * p + j)) < 68719476736
  have e : at_last p = _ := if_pos ok
  --> e : at_last p = at_ceil (1024 * ct_bound p * at_kaps (at_par p 1) (at_len1 (64 * p) 0) 0)
  obtain ⟨M0, d0, z0, e1⟩ := ok
  --> M0 : 0 < ct_bound p;  d0 : 0 < at_room p
  --> z0 : (↑(24 * (at_time p + 1)) * at_eps p / at_room p) ^ 2 ≤ at_eps p / 8
  --> e1 : ∑ j ∈ range (at_len1 (64 * p) 0), (at_cut (64 * p + j) + at_noise (64 * p + j)) < 68719476736
  obtain ⟨R0, R1, -, n0, -⟩ := h.p p hp
  --> R0 : 17 / 16 < at_R p 0;  R1 : 17 / 16 < at_R p 1;  n0 : 0 < at_len1 (64 * p) 0
  have hc := hc k hk M0
  --> hc : Cert (at_geo p) (at_time p) k (at_R p 0) (at_R p 1) (ct_bound p) (ct_spread p)
  have l1 (r) : at_len1 r 0 < 64 := Nat.mod_lt _ (by omega)
  have l2 (r) : at_len2 r 0 < 64 := Nat.mod_lt _ (by omega)
  have ez : 24 * (at_eps p + at_time p * at_eps p) = (24 * (at_time p + 1) : ℕ) * at_eps p := by push_cast; /-> ⊢ 24 * (at_eps p + ↑(at_time p) * at_eps p) = 24 * (↑(at_time p) + 1) * at_eps p -/ ring
  have node {a b} (hb : b < 64) (ha : a < at_len2 (64 * p + b) 0) : ‖A0.val (64 * p + b) k a - 256 * jump (at_geo p) (at_time p) k (at_x a, at_x b)‖ ≤ at_nu p := by
    obtain ⟨_, w, a0, a1, ps, v⟩ := h.val0 hp hk hb ha
    --> w✝ w : ℝ × ℝ;  a0 : |w✝.1 - affR (at_geo p) 0 (at_x a, at_x b)| ≤ at_eps p
    --> a1 : |w✝.2 - affR (at_geo p) 1 (at_x a, at_x b)| ≤ at_eps p;  ps : Pseudo (at_eps p) (at_time p) w✝ w
    --> v : |A0.val (64 * p + b) k a - 256 * affR (at_geo p) (2 + k) w| ≤ 17
    have := hc.node (by linarith) (by linarith) (h.x a (ha.trans (l2 _))).1 (h.x b hb).1 a0 a1 ps (at_room.eq_def p) d0 (ez ▸ z0)
    --> this : ‖↑(affR (at_geo p) (2 + k) w) - jump (at_geo p) (at_time p) k (↑(at_x a), ↑(at_x b))‖ ≤ 2 * ct_bound p * (5 * at_eps p + 9 / 8 * at_eps p * ct_spread p) / at_room p
    replace this := norm_mul_le_of_le (Complex.norm_ofNat 256).le this
    --> this : ‖OfNat.ofNat 256 * (↑(affR (at_geo p) (2 + k) w) - …)‖ ≤ OfNat.ofNat 256 * (… / at_room p)
    replace v := (Complex.norm_real _).trans_le v
    --> v : ‖↑(A0.val (64 * p + b) k a - 256 * affR (at_geo p) (2 + k) w)‖ ≤ 17
    rw [mul_sub] at this
    --> this : ‖OfNat.ofNat 256 * ↑(affR (at_geo p) (2 + k) w) - OfNat.ofNat 256 * …‖ ≤ …
    push_cast at v
    --> v : ‖↑(A0.val (64 * p + b) k a) - 256 * ↑(affR (at_geo p) (2 + k) w)‖ ≤ 17
    exact (norm_trans v this).trans_eq (by rw [at_nu]; /-> ⊢ 17 + OfNat.ofNat 256 * (2 * ct_bound p * (5 * at_eps p + 9 / 8 * at_eps p * ct_spread p) / at_room p) = 17 + ct_bound p * (2560 + 576 * ct_spread p) * at_eps p / at_room p -/ ring)
  rw [cuts_eq]
  --> ⊢ (… + ∑ J ∈ range (at_len1 (64 * p) 0), (at_cut (64 * p + J) * at_loc (64 * s + at_len2 (64 * p + J) 0) + at_noise (64 * p + J)) * at_loc (64 * t + J)) / 1048576 + 1 < 36028797018963968 → … ≤ ↑((… + ∑ J ∈ range (at_len1 (64 * p) 0), (at_cut (64 * p + J) * at_loc (64 * s + at_len2 (64 * p + J) 0) + at_noise (64 * p + J)) * at_loc (64 * t + J)) / 1048576 + 1)
  refine fun _ => le_trans (le_of_eq_of_le ?_ (h.nodes.patch R0 R1 hc (fun n hn => (h.x n hn).2.1) (w := at_last p) (u := fun J => at_cut (64 * p + J)) (v := fun J => at_noise (64 * p + J))
    (len := fun J => at_len2 (64 * p + J) 0) (l1 _) n0.ne'
    (fun J hJ => ⟨l2 _, ((h.shape hp (i := 0) (by omega) (hJ.trans (l1 _))).1.2 hJ).ne'⟩) (C := fun J => A2.val (64 * p + J) k)
    (E := fun J I => 6 * (J + 1) + (6 * (I + 1) + at_nu p * at_lam I) * at_lam J) (fun J hJ I hI => ?_) (h.near hs hX) (h.near ht hY)
    (fun n hn => le_min_iff.2 (h.om_le hs hn hX)) (fun n hn => (h.om_le ht hn hY).1) (by rw [e] at c ⊢; exact le_ceil c) fun J hJ => ?_)) (div_le_succ _ 1048576)
  --> x✝ : (at_last p * at_loc (64 * t + at_len1 (64 * p) 0) + ∑ J ∈ range (at_len1 (64 * p) 0), (at_cut (64 * p + J) * at_loc (64 * s + at_len2 (64 * p + J) 0) + at_noise (64 * p + J)) * at_loc (64 * t + J)) / 1048576 + 1 < 36028797018963968
  --> ⊢ … = ‖jump (at_geo p) (at_time p) k (Atlas.sub s X, Atlas.sub t Y) - ∑ J ∈ range (at_len1 (64 * p) 0), (∑ I ∈ range (at_len2 (64 * p + J) 0), ↑(A2.val (64 * p + J) k I) * (npi at_x I (Atlas.sub s X) / ↑(at_sig I) / 4)) * (npi at_x J (Atlas.sub t Y) / ↑(at_sig J) / 4)‖
  · congr! 4 with J
    --> J : ℕ;  a✝ : J ∈ range (at_len1 (64 * p) 0)
    --> ⊢ ∑ I ∈ range 64, … = ∑ I ∈ range (at_len2 (64 * p + J) 0), …
    exact eventually_constant_sum (fun I hI => by rw [h.val2 hp ((mem_range.1 ‹_›).trans (l1 _)) hk, if_neg (by omega)]; simp) (l2 _).le
  --> x✝ : (at_last p * at_loc (64 * t + at_len1 (64 * p) 0) + ∑ J ∈ range (at_len1 (64 * p) 0), (at_cut (64 * p + J) * at_loc (64 * s + at_len2 (64 * p + J) 0) + at_noise (64 * p + J)) * at_loc (64 * t + J)) / 1048576 + 1 < 36028797018963968
  --> J : ℕ;  hJ : J < at_len1 (64 * p) 0;  I : ℕ;  hI : I < at_len2 (64 * p + J) 0
  --> ⊢ ‖↑(A2.val (64 * p + J) k I) - 256 * ↑(at_sig I) / 4 * ↑(at_sig J) / 4 * dd at_x (fun Y => dd at_x (fun X => jump (at_geo p) (at_time p) k (X, Y)) I) J‖ ≤ 6 * (↑J + 1) + (6 * (↑I + 1) + at_nu p * at_lam I) * at_lam J
  · have j := hJ.trans (l1 _)
    --> j : J < 64
    have i := hI.trans (l2 _)
    --> i : I < 64
    rw [h.val2 hp j hk, if_pos hI, Nat.mod_eq_of_lt hk, Complex.ofReal_intCast]
    --> ⊢ ‖↑(A1.dot at_mat (64 * p + I) k J 0 (J + 1)) - …‖ ≤ …
    refine (h.rowDD j).dd tab_le j (m_dd j) fun b hb => ?_
    --> b : ℕ;  hb : b ≤ J
    --> ⊢ ‖↑(A1.val (64 * p + I) k b) - 256 * ↑(at_sig I) / 4 * dd at_x (fun X => jump (at_geo p) (at_time p) k (X, ↑(at_x b))) I‖ ≤ 6 * (↑I + 1) + at_nu p * at_lam I
    have lb := hb.trans_lt ((h.shape hp i j).1.1 hI)
    --> lb : b < at_len1 (64 * p + I) 0
    rw [h.val1 hp i hk, if_pos lb, Nat.mod_eq_of_lt hk, Complex.ofReal_intCast]
    --> ⊢ ‖↑(A0.dot at_mat (64 * p + b) k I 0 (I + 1)) - …‖ ≤ 6 * (↑I + 1) + at_nu p * at_lam I
    exact (h.rowDD i).dd (fun _ => (Nat.mod_lt _ (by omega)).le) i (m_dd i) fun a ha => node (by omega) (ha.trans_lt ((h.shape hp i (by omega)).1.2 lb))
  --> x✝ : (at_last p * at_loc (64 * t + at_len1 (64 * p) 0) + ∑ J ∈ range (at_len1 (64 * p) 0), (at_cut (64 * p + J) * at_loc (64 * s + at_len2 (64 * p + J) 0) + at_noise (64 * p + J)) * at_loc (64 * t + J)) / 1048576 + 1 < 36028797018963968
  --> J : ℕ;  hJ : J < at_len1 (64 * p) 0
  --> ⊢ ct_bound p * (kap at_x (at_R p 0) (at_len2 (64 * p + J) 0) * at_sig (at_len2 (64 * p + J) 0)) * (kapAt at_x (at_R p 1) J (at_x J) * at_sig J) ≤ ↑(at_cut (64 * p + J)) ∧ (∑ I ∈ range (at_len2 (64 * p + J) 0), (6 * (↑J + 1) + (6 * (↑I + 1) + at_nu p * at_lam I) * at_lam J)) * 64 ≤ ↑(at_noise (64 * p + J))
  · have s (l) : ∑ I ∈ range l, (6 * (J + 1) + (6 * (I + 1) + at_nu p * at_lam I) * at_lam J) =
        at_lam J * (at_nu p * at_Lam l + (3 * l * (l + 1) : ℕ)) + (6 * (J + 1) * l : ℕ) := by
      induction l with
      --> ⊢ ∑ I ∈ range 0, … = at_lam J * (at_nu p * at_Lam 0 + ↑(3 * 0 * (0 + 1))) + ↑(6 * (J + 1) * 0)
      | zero => simp [at_Lam]
      --> ih : ∑ I ∈ range l, (6 * (↑J + 1) + (6 * (↑I + 1) + at_nu p * at_lam I) * at_lam J) = at_lam J * (at_nu p * at_Lam l + ↑(3 * l * (l + 1))) + ↑(6 * (J + 1) * l)
      --> ⊢ ∑ I ∈ range (l + 1), … = at_lam J * (at_nu p * at_Lam (l + 1) + ↑(3 * (l + 1) * (l + 1 + 1))) + ↑(6 * (J + 1) * (l + 1))
      | succ l ih => rw [sum_range_succ, ih, at_Lam, at_Lam, sum_range_succ]; push_cast; /-> ⊢ at_lam J * (at_nu p * ∑ i ∈ range l, at_lam i + 3 * ↑l * (↑l + 1)) + 6 * (↑J + 1) * ↑l + (6 * (↑J + 1) + (6 * (↑l + 1) + at_nu p * at_lam l) * at_lam J) = at_lam J * (at_nu p * (∑ i ∈ range l, at_lam i + at_lam l) + 3 * (↑l + 1) * (↑l + 1 + 1)) + 6 * (↑J + 1) * (↑l + 1) -/ ring
    replace e1 := (single_le_sum_of_canonicallyOrdered (mem_range.2 hJ)).trans_lt e1
    --> e1 : at_cut (64 * p + J) + at_noise (64 * p + J) < 68719476736
    have j := hJ.trans (l1 _)
    --> j : J < 64
    simp only [s, at_cut, at_noise, show (64 * p + J) / 64 = p ∧ (64 * p + J) % 64 = J by omega, if_neg ((h.shape hp (i := 0) (by omega) j).1.2 hJ).ne'] at e1 ⊢
    --> e1 : at_ceil (ct_bound p * at_kaps (at_par p 0) (at_len2 (64 * p + J) 0) 0 * at_kaps (at_par p 1) J 1) + at_ceil ((at_lam J * (at_nu p * at_Lam (at_len2 (64 * p + J) 0) + ↑(3 * at_len2 (64 * p + J) 0 * (at_len2 (64 * p + J) 0 + 1))) + ↑(6 * (J + 1) * at_len2 (64 * p + J) 0)) * 64) < 68719476736
    --> ⊢ (long)
    exact ⟨le_ceil (Nat.lt_of_add_right_lt e1), le_ceil (Nat.lt_of_add_left_lt e1)⟩

#pause
theorem Checked.strip (h : Checked) (hp : p < at_np) (hc : Certified p) {t x y} (ht : t < at_ns) (hx : Near x) (hy : Near y) (e : at_trunc p (at_par p 2 + c / 2) t < 36028797018963968) : at_serr p c < 36028797018963968 →
    ‖jump (at_geo p) (at_time p) (c % 2) (Atlas.sub (at_par p 2 + c / 2) x, Atlas.sub t y) -
      ∑ i ∈ range (at_keep p 0), (∑ J ∈ range 64, A3.val (64 * p + i) c J * om J (Atlas.sub t y)) * cheb x i‖ ≤ at_trunc p (at_par p 2 + c / 2) t + at_serr p c * (66 / 65) := by
  simp only [at_serr]
  split_ifs with c0 c1
  rotate_left; simp; /-> c0 : ¬c < 2 * at_par p 3  ⊢ 36028797018963968 < 36028797018963968 → … ≤ … + ↑36028797018963968 * (66 / 65) -/ simp
  --> c0 : c < 2 * at_par p 3
  --> c1 : ∑ j ∈ range (at_len1 (64 * p) 0), at_tail2 (64 * p + j) (c % 2) (at_par p 2 + c / 2) (at_keep p j) < 36028797018963968
  --> ⊢ (∑ j ∈ range (at_len1 (64 * p) 0), at_tail2 (64 * p + j) (c % 2) (at_par p 2 + c / 2) (at_keep p j)) / 4 + 1 < 36028797018963968 → … ≤ … + ↑((∑ j ∈ range (at_len1 (64 * p) 0), at_tail2 (64 * p + j) (c % 2) (at_par p 2 + c / 2) (at_keep p j)) / 4 + 1) * (66 / 65)
  have l1 : at_len1 (64 * p) 0 < 64 := Nat.mod_lt _ (by omega)
  have hs : at_par p 2 + c / 2 < at_ns := by have := (h.p p hp).2.2.1; /-> this : at_par p 2 + at_par p 3 ≤ at_ns -/ omega
  have b := norm_sum_mul_sub (s := range (at_len1 (64 * p) 0)) (fun J hJ => h.split (r := 64 * p + J) (c := c % 2) tab_le dotA2 hs (h.keep_lt hp ((mem_range.1 hJ).trans l1))
    (h.l2 _ (by rw [mem_range] at hJ; omega)).2 (fun _ _ h => h.dot tab_le) hx ((single_le_sum_of_canonicallyOrdered hJ).trans_lt c1) rfl) fun J hJ => (h.om_le ht ((mem_range.1 hJ).trans l1) hy).2
  refine fun _ => le_of_eq_of_le (congrArg _ (congrArg _ ?_)) ((norm_trans (h.patch hp hc (by omega) hs ht hx hy e) b).trans ?_)
  --> x✝ : (∑ j ∈ range (at_len1 (64 * p) 0), at_tail2 (64 * p + j) (c % 2) (at_par p 2 + c / 2) (at_keep p j)) / 4 + 1 < 36028797018963968
  --> ⊢ … = ∑ i ∈ range (at_len1 (64 * p) 0), (∑ i_1 ∈ range (at_keep p i), ↑((tab at_S2 at_T2).dot at_mat (64 * p + i) (c % 2) (64 + 60 * (at_par p 2 + c / 2) + i_1) i_1 64) * cheb x i_1) * om i (Atlas.sub t y)
  · have k0 := h.keep_lt hp (j := 0) (by omega)
    --> k0 : at_keep p 0 < 20
    simp only [sum_mul]
    --> ⊢ ∑ x_1 ∈ range (at_keep p 0), ∑ i ∈ range 64, ↑(A3.val (64 * p + x_1) c i) * om i (Atlas.sub t y) * cheb x x_1 = ∑ x_1 ∈ range (at_len1 (64 * p) 0), ∑ i ∈ range (at_keep p x_1), ↑((tab at_S2 at_T2).dot at_mat (64 * p + x_1) (c % 2) (64 + 60 * (at_par p 2 + c / 2) + i) i 64) * cheb x i * om x_1 (Atlas.sub t y)
    rw [sum_comm]
    --> ⊢ ∑ y_1 ∈ range 64, ∑ x_1 ∈ range (at_keep p 0), ↑(A3.val (64 * p + x_1) c y_1) * om y_1 (Atlas.sub t y) * cheb x x_1 = …
    refine (sum_subset_zero_on_sdiff (range_subset_range.2 l1.le) (fun J hJ => sum_eq_zero fun i hi => ?_) fun J hJ => ?_).symm
    --> J : ℕ;  hJ : J ∈ range 64 \ range (at_len1 (64 * p) 0);  i : ℕ;  hi : i ∈ range (at_keep p 0)
    --> ⊢ ↑(A3.val (64 * p + i) c J) * om J (Atlas.sub t y) * cheb x i = 0
    · simp only [mem_sdiff, mem_range] at hi hJ
      --> hi : i < at_keep p 0;  hJ : J < 64 ∧ ¬J < at_len1 (64 * p) 0
      have := (h.shape hp (i := 0) (by omega) hJ.1).1.not.2 hJ.2
      --> this : ¬0 < at_len2 (64 * p + J) 0
      simp [h.val3 hp (show i < 64 by omega) c0, Arr.dot_zero (A := A2) this (h.l2 (64 * p + J) (by omega)).1]
    --> J : ℕ;  hJ : J ∈ range (at_len1 (64 * p) 0)
    --> ⊢ ∑ i ∈ range (at_keep p J), ↑((tab at_S2 at_T2).dot at_mat (64 * p + J) (c % 2) … i 64) * cheb x i * om J (Atlas.sub t y) = ∑ x_1 ∈ range (at_keep p 0), ↑(A3.val (64 * p + x_1) c J) * om J (Atlas.sub t y) * cheb x x_1
    · have j := (mem_range.1 hJ).trans l1
      --> j : J < 64
      have k1 := h.keep_lt hp j
      --> k1 : at_keep p J < 20
      refine sum_subset_zero_on_sdiff (fun i hi => ?_) (fun i hi => ?_) fun i hi => ?_ <;> simp only [mem_sdiff, mem_range] at hi ⊢ <;>
        have i0 : i < 64 := by clear * - hi k0 k1; omega
      --> i : ℕ;  hi : i < at_keep p J;  i0 : i < 64  ⊢ i < at_keep p 0
      · exact (h.shape hp i0 (by decide)).2.2 (Nat.zero_lt_of_lt ((h.shape hp i0 j).2.1 hi))
      --> i : ℕ;  hi : i < at_keep p 0 ∧ ¬i < at_keep p J;  i0 : i < 64
      --> ⊢ ↑(A3.val (64 * p + i) c J) * om J (Atlas.sub t y) * cheb x i = 0
      · simp [h.val3 hp i0 c0, (h.shape hp i0 j).2.not.1 hi.2]
      --> i : ℕ;  hi : i < at_keep p J;  i0 : i < 64
      --> ⊢ … = ↑(A3.val (64 * p + i) c J) * om J (Atlas.sub t y) * cheb x i
      · rw [h.val3 hp i0 c0, if_pos ((h.shape hp i0 j).2.1 hi), Complex.ofReal_intCast, mul_right_comm]
  --> x✝ : (∑ j ∈ range (at_len1 (64 * p) 0), at_tail2 (64 * p + j) (c % 2) (at_par p 2 + c / 2) (at_keep p j)) / 4 + 1 < 36028797018963968
  --> ⊢ … + ∑ i ∈ range (at_len1 (64 * p) 0), ↑(at_tail2 (64 * p + i) (c % 2) (at_par p 2 + c / 2) (at_keep p i)) * (66 / 65) * (1 / 4) ≤ ↑(at_trunc p (at_par p 2 + c / 2) t) + …
  · rw [← sum_mul, ← sum_mul, ← Nat.cast_sum]
    --> ⊢ … + ↑(∑ x ∈ range (at_len1 (64 * p) 0), at_tail2 (64 * p + x) (c % 2) (at_par p 2 + c / 2) (at_keep p x)) * (66 / 65) * (1 / 4) ≤ …
    linarith only [Nat.cast_ofNat (R := ℝ) (n := 4) ▸ div_le_succ (∑ j ∈ range (at_len1 (64 * p) 0), at_tail2 (64 * p + j) (c % 2) (at_par p 2 + c / 2) (at_keep p j)) 4]


#pause
theorem Checked.approx (h : Checked) {r s j} (hr : r < 64 * at_np) (hs : s < at_ns) (hj : j < 60) : A3.Approx r c (at_m (64 + 60 * s + j)) (coef r c s j) :=
  (@Checked.rowOK h (A3.len r) (64 + 60 * s + j) 0 64 (.inr (h.l3 r hr).2) (by omega) (by omega)).wdot

#pause
theorem Checked.coef_zero (h : Checked) (hp : p < at_np) {i} (h0 : at_keep p 0 ≤ i) (h1 : i < 64) (c s j) : coef (64 * p + i) c s j = 0 := by
  have a := (h.shape hp h1 (by omega)).2.not.1 h0.not_gt
  --> a : ¬0 < at_len3 (64 * p + i) 0
  have b := (h.l3 (64 * p + i) (by omega)).1
  --> b : max (at_len3 (64 * p + i) 1) (at_len3 (64 * p + i) 2) ≤ at_len3 (64 * p + i) 0
  have : at_len3 (64 * p + i) 0 + at_len3 (64 * p + i) 1 + at_len3 (64 * p + i) 2 = 0 := by omega
  rw [coef, wdot_zero this, Int.zero_ediv]

#pause
theorem Checked.row (h : Checked) {r s n y} (hr : r < 64 * at_np) (hs : s < at_ns) (hn : n < 20) (hy : Near y) (e : at_tail3 r c s n < 36028797018963968) :
    ‖∑ J ∈ range 64, A3.val r c J * om J (Atlas.sub s y) - ∑ j ∈ range n, coef r c s j * cheb y j‖ ≤ at_tail3 r c s n * (66 / 65) :=
  h.split tab_le dotA3 hs hn (h.l3 r hr).2 (fun _ _ _ => h.approx hr hs (by omega)) hy e rfl

#pause
end Hn.Atlas


end

section -- 2.U.Atlas.Fits
namespace Hn.Atlas
end Hn.Atlas


end

section -- 2.U.Atlas.Pack
namespace Hn.Atlas
open Finset
open U.Walk (bits)

theorem bits_pack {P x s n : ℕ → ℕ} (h0 : P 0 = 0) (h1 : ∀ t, P (t + 1) = if P t = 18446744073709551615 ∨ x t = 18446744073709551615 then 18446744073709551615 else P t + x t * 2 ^ s t)
    (hx : ∀ t, x t ≠ 18446744073709551615 → x t < 2 ^ n t) {N} (hs : ∀ t < N - 1, s t + n t ≤ s (t + 1)) (h : P N ≠ 18446744073709551615) :
    ∀ t < N, (x t ≠ 18446744073709551615 ∧ bits (P N) (s t) (n t) = x t) ∧ P N < 2 ^ (s (N - 1) + n (N - 1)) ∧ s t + n t ≤ s (N - 1) + n (N - 1) := by
  induction N with
  --> hs : ∀ t < 0 - 1, s t + n t ≤ s (t + 1);  h : P 0 ≠ 18446744073709551615
  --> ⊢ ∀ t < 0, (x t ≠ 18446744073709551615 ∧ bits (P 0) (s t) (n t) = x t) ∧ P 0 < 2 ^ (s (0 - 1) + n (0 - 1)) ∧ s t + n t ≤ s (0 - 1) + n (0 - 1)
  | zero => simp
  | succ N ih =>
    --> ih : (∀ t < N - 1, s t + n t ≤ s (t + 1)) → P N ≠ 18446744073709551615 → ∀ t < N, (x t ≠ 18446744073709551615 ∧ bits (P N) (s t) (n t) = x t) ∧ P N < 2 ^ (s (N - 1) + n (N - 1)) ∧ s t + n t ≤ s (N - 1) + n (N - 1)
    --> hs : ∀ t < N + 1 - 1, s t + n t ≤ s (t + 1);  h : P (N + 1) ≠ 18446744073709551615
    --> ⊢ ∀ t < N + 1, (x t ≠ 18446744073709551615 ∧ bits (P (N + 1)) (s t) (n t) = x t) ∧ P (N + 1) < 2 ^ (s (N + 1 - 1) + n (N + 1 - 1)) ∧ s t + n t ≤ s (N + 1 - 1) + n (N + 1 - 1)
    rw [h1, ite_ne_left_iff] at h
    --> h : ¬(P N = 18446744073709551615 ∨ x N = 18446744073709551615) ∧ 18446744073709551615 ≠ P N + x N * 2 ^ s N
    rw [h1, if_neg h.1, Nat.add_sub_cancel]
    --> ⊢ ∀ t < N + 1, (x t ≠ 18446744073709551615 ∧ bits (P N + x N * 2 ^ s N) (s t) (n t) = x t) ∧ P N + x N * 2 ^ s N < 2 ^ (s N + n N) ∧ s t + n t ≤ s N + n N
    obtain ⟨a, b⟩ := not_or.1 h.1
    --> a : ¬P N = 18446744073709551615;  b : ¬x N = 18446744073709551615
    replace ih := ih (fun t ht => hs t (by omega)) a
    --> ih : ∀ t < N, (x t ≠ 18446744073709551615 ∧ bits (P N) (s t) (n t) = x t) ∧ P N < 2 ^ (s (N - 1) + n (N - 1)) ∧ s t + n t ≤ s (N - 1) + n (N - 1)
    have k (e : 0 < N) : s (N - 1) + n (N - 1) ≤ s N := by simpa only [Nat.sub_add_cancel e] using hs (N - 1) (by omega)
    have l : P N < 2 ^ s N := by
      obtain rfl | e := N.eq_zero_or_pos
      --> hs : ∀ t < 0 + 1 - 1, s t + n t ≤ s (t + 1)
      --> h : ¬(P 0 = 18446744073709551615 ∨ x 0 = 18446744073709551615) ∧ 18446744073709551615 ≠ P 0 + x 0 * 2 ^ s 0
      --> a : ¬P 0 = 18446744073709551615;  b : ¬x 0 = 18446744073709551615
      --> ih : ∀ t < 0, (x t ≠ 18446744073709551615 ∧ bits (P 0) (s t) (n t) = x t) ∧ P 0 < 2 ^ (s (0 - 1) + n (0 - 1)) ∧ s t + n t ≤ s (0 - 1) + n (0 - 1)
      --> k : 0 < 0 → s (0 - 1) + n (0 - 1) ≤ s 0  ⊢ P 0 < 2 ^ s 0
      · simp [h0]
      --> e : N > 0
      · exact (ih 0 e).2.1.trans_le (Nat.pow_le_pow_right two_pos (k e))
    intro t ht
    --> t : ℕ;  ht : t < N + 1
    obtain ht | rfl := Nat.lt_succ_iff_lt_or_eq.1 ht
    --> ht : t < N
    · obtain ⟨⟨c, d⟩, -, e⟩ := ih t ht
      --> c : x t ≠ 18446744073709551615;  d : bits (P N) (s t) (n t) = x t
      --> e : s t + n t ≤ s (N - 1) + n (N - 1)
      obtain ⟨m, e⟩ := Nat.exists_eq_add_of_le (e.trans (k (by omega)))
      --> m : ℕ;  e : s N = s t + n t + m
      refine ⟨⟨c, ?_⟩, add_mul_lt_pow l (hx _ b), by omega⟩
      --> ⊢ bits (P N + x N * 2 ^ s N) (s t) (n t) = x t
      rwa [bits, show x N * 2 ^ s N = x N * 2 ^ m * 2 ^ n t * 2 ^ s t by rw [e]; ring, Nat.add_mul_div_right _ _ (by simp), Nat.add_mul_mod_self_right]
    --> hs : ∀ t_1 < t + 1 - 1, s t_1 + n t_1 ≤ s (t_1 + 1)
    --> h : ¬(P t = 18446744073709551615 ∨ x t = 18446744073709551615) ∧ 18446744073709551615 ≠ P t + x t * 2 ^ s t
    --> a : ¬P t = 18446744073709551615;  b : ¬x t = 18446744073709551615
    --> ih : ∀ t_1 < t, (x t_1 ≠ 18446744073709551615 ∧ bits (P t) (s t_1) (n t_1) = x t_1) ∧ P t < 2 ^ (s (t - 1) + n (t - 1)) ∧ s t_1 + n t_1 ≤ s (t - 1) + n (t - 1)
    --> k : 0 < t → s (t - 1) + n (t - 1) ≤ s t;  l : P t < 2 ^ s t;  ht : t < t + 1
    --> ⊢ (x t ≠ 18446744073709551615 ∧ bits (P t + x t * 2 ^ s t) (s t) (n t) = x t) ∧ P t + x t * 2 ^ s t < 2 ^ (s t + n t) ∧ s t + n t ≤ s t + n t
    · refine ⟨⟨b, ?_⟩, add_mul_lt_pow l (hx _ b), le_rfl⟩
      --> ⊢ bits (P t + x t * 2 ^ s t) (s t) (n t) = x t
      rw [bits, Nat.add_mul_div_right _ _ (by simp), Nat.div_eq_of_lt l, zero_add, Nat.mod_eq_of_lt (hx _ b)]

#pause
end Hn.Atlas


end

section -- 2.U.Atlas.Piece
namespace Hn.Atlas
open Finset Numerics

variable {p m s k i j w l q g r c t : ℕ}

theorem piece_eq (p m s e a) : at_piece p m s e a = let x := piece p m s e
    if a = 18446744073709551615 ∨ x = 18446744073709551615 then 18446744073709551615 else a + x * 2 ^ at_pos (e / 524288) (e % 2) := by
  rw [piece, ← z_pow (at_pos _ _) (Nat.mod_lt _ (by decide)), show e / 4 % 32 + _ = e / 4 % 1024 by omega]
  --> ⊢ at_piece p m s e a = let x := part p m s (e / 2 % 2) (e / 4 % 32) (e / 4 % 1024) (e / 4096 % 128) (e / 524288) (e % 2); if … then 18446744073709551615 else a + x * at_z (4 * at_pos (e / 524288) (e % 2) + 3)
  exact kernel% at_piece.eq_def p m s e a

#pause
theorem Checked.limbDot (h : Checked) (hr : r < 64 * at_np) (hc : c < at_copies (r / 64)) (hq : q < 6) (w t) : at_quads (6 * r + q) ≤ cap q ∧
    limbDot at_S3 at_T3 at_mat r c w q t = dots (lhs at_T3 (at_S3 (3 * r + q / 2)) c (q % 2)) (rhs at_mat w t) (2 * (2 * at_quads (6 * r + q))) := by
  have a := h.quads.2.2.2 (6 * r + q) (by omega)
  --> a : at_quads (6 * r + q) ≤ cap ((6 * r + q) % 6)
  have b := at_quads.eq_def (6 * r + q)
  --> b : at_quads (6 * r + q) = (at_scan (at_S3 ((6 * r + q) / 2)) (at_copies ((6 * r + q) / 384)) ((6 * r + q) % 2) (at_S3 ((6 * r + q) / 2) % 64) + 3) / 4
  generalize e : 6 * r + q = g at *
  --> g : ℕ;  e : 6 * r + q = g;  a : at_quads g ≤ cap (g % 6)
  --> b : at_quads g = (at_scan (at_S3 (g / 2)) (at_copies (g / 384)) (g % 2) (at_S3 (g / 2) % 64) + 3) / 4
  --> ⊢ at_quads g ≤ cap q ∧ … = dots … (rhs at_mat w t) (2 * (2 * at_quads g))
  simp only [show g % 6 = q ∧ g / 2 = 3 * r + q / 2 ∧ g / 384 = r / 64 ∧ g % 2 = q % 2 by omega] at a b
  --> a : at_quads g ≤ cap q
  --> b : at_quads g = (at_scan (at_S3 (3 * r + q / 2)) (at_copies (r / 64)) (q % 2) (at_S3 (3 * r + q / 2) % 64) + 3) / 4
  refine ⟨a, eventually_constant_sum (fun j hj => ?_) (by grind [cap])⟩
  --> j : ℕ;  hj : j ≥ 2 * (2 * at_quads g)
  --> ⊢ (↑(lhs at_T3 (at_S3 (3 * r + q / 2)) c (q % 2) j) - 134217728) * (↑(rhs at_mat w t j) - 134217728) = 0
  by_cases l : j < at_S3 (3 * r + q / 2) % 64
  --> l : j < at_S3 (3 * r + q / 2) % 64
  · simp [scan_spec (s := at_S3 (3 * r + q / 2)) (q := q % 2) hc _ (by omega) l]
  --> l : ¬j < at_S3 (3 * r + q / 2) % 64
  · simp [lhs, l, limb_zero]

#pause
theorem M_eq (ht : t < 5) (hk : k < 64) : at_M (320 * w + (64 * t + k)) = let a := rhs at_mat w t; if k < 32 then a (2 * (k % 32) + 1) + 4294967296 * a (2 * (k % 32)) else
    if k % 32 ≤ cap t then ∑ k ∈ range (2 * (k % 32)), (5 * 134217728 * 134217728 + (134217728 + a (2 * k + 0)) * (134217728 + a (2 * k + 1))) else 0 := by
  generalize e : 320 * w + _ = i
  --> i : ℕ;  e : 320 * w + (64 * t + k) = i  ⊢ at_M i = …
  obtain ⟨rfl, rfl, rfl⟩ : i / 64 / 5 = w ∧ i / 64 % 5 = t ∧ i % 64 = k := by omega
  --> ⊢ at_M i = let a := rhs at_mat (i / 64 / 5) (i / 64 % 5); if i % 64 < 32 then a (2 * (i % 64 % 32) + 1) + 4294967296 * a (2 * (i % 64 % 32)) else if i % 64 % 32 ≤ cap (i / 64 % 5) then ∑ k ∈ range (2 * (i % 64 % 32)), … else 0
  dsimp only
  --> ⊢ at_M i = if i % 64 < 32 then rhs at_mat (i / 64 / 5) (i / 64 % 5) (2 * (i % 64 % 32) + 1) + 4294967296 * rhs at_mat (i / 64 / 5) (i / 64 % 5) (2 * (i % 64 % 32)) else if i % 64 % 32 ≤ cap (i / 64 % 5) then ∑ k ∈ range (2 * (i % 64 % 32)), (5 * 134217728 * 134217728 + (134217728 + rhs at_mat (i / 64 / 5) (i / 64 % 5) (2 * k + 0)) * (134217728 + rhs at_mat (i / 64 / 5) (i / 64 % 5) (2 * k + 1))) else 0
  rw [show i % 64 % 32 = i % 32 by omega, ← eq_sum (F := at_eta (i / 64))]
  --> ⊢ at_M i = if i % 64 < 32 then rhs at_mat (i / 64 / 5) (i / 64 % 5) (2 * (i % 32) + 1) + 4294967296 * rhs at_mat (i / 64 / 5) (i / 64 % 5) (2 * (i % 32)) else if i % 32 ≤ cap (i / 64 % 5) then at_eta (i / 64) (2 * (i % 32)) else 0
  exacts [kernel% at_M.eq_def i, kernel% at_eta.eq_def (i / 64)]

#pause
theorem Checked.U_eq (h : Checked) (hg : g < 384 * at_np) (hc : c < at_copies (g / 384)) (hk : k < at_S4 g % 64) :
    at_U (at_min (at_S4 g / 64 + c * (at_S4 g % 64)) at_topU + k) = at_pair (at_S3 (g / 2)) c (g % 2 + at_S4 g % 64 / 2 * 4) k := by
  obtain ⟨a : _ < at_size4, b⟩ := finds (cp := fun g => at_copies (g / 384)) (find := at_find4) (f := at_search4) at_S4.eq_def (fun x l n => kernel% at_search4_by.eq_def n x l) (fun i => kernel% at_find4.eq_def i) g hg c hc k hk
  --> a : at_S4 g / 64 + c * (at_S4 g % 64) + k < at_size4
  --> b : at_find4 (at_S4 g / 64 + c * (at_S4 g % 64) + k) = g
  rw [min_eq (by have := h.quads.2.1; omega), at_U, if_pos a, show at_word4 = fun i => let g := at_find4 i; let s := at_S4 g
    at_pair (at_S3 (g / 2)) ((i - s / 64) / (s % 64)) (g % 2 + s % 64 / 2 * 4) ((i - s / 64) % (s % 64)) from kernel% Eq.refl at_word4]
  --> ⊢ (fun i => let g := at_find4 i; let s := at_S4 g; at_pair (at_S3 (g / 2)) ((i - s / 64) / (s % 64)) (g % 2 + s % 64 / 2 * 4) ((i - s / 64) % (s % 64))) (at_S4 g / 64 + c * (at_S4 g % 64) + k) = …
  simp only [b]
  --> ⊢ at_pair (at_S3 (g / 2)) ((at_S4 g / 64 + c * (at_S4 g % 64) + k - at_S4 g / 64) / (at_S4 g % 64)) (g % 2 + at_S4 g % 64 / 2 * 4) ((at_S4 g / 64 + c * (at_S4 g % 64) + k - at_S4 g / 64) % (at_S4 g % 64)) = …
  rw [add_assoc, Nat.add_sub_cancel_left, Nat.mul_add_mod_of_lt hk, show _ / (at_S4 g % 64) = c from Nat.div_eq_of_lt_le (by omega) (by linarith)]

#pause
theorem Checked.addDot (h : Checked) (hr : r < 64 * at_np) (hc : c < at_copies (r / 64)) (hw : w < 4294967296) (hq : q < 5) (ht : t ≤ q) (v) :
    addDot (6 * r) c (320 * w) q t v = (v + Atlas.limbDot at_S3 at_T3 at_mat r c w q t).toNat := by
  obtain ⟨a, e⟩ := h.limbDot hr hc (hq.trans (lt_add_one _)) w t
  --> a : at_quads (6 * r + q) ≤ cap q
  --> e : Atlas.limbDot at_S3 at_T3 at_mat r c w q t = dots (lhs at_T3 (at_S3 (3 * r + q / 2)) c (q % 2)) (rhs at_mat w t) (2 * (2 * at_quads (6 * r + q)))
  have b : cap q ≤ cap t ∧ cap t ≤ 16 := by clear * - hq ht; interval_cases q <;> interval_cases t <;> decide
  rw [e, winograd (x := lhs _ _ _ _) fun _ => limb_le ..]
  unfold Atlas.addDot
  clear e
  generalize eg : 6 * r + q = g at *
  --> g : ℕ;  eg : 6 * r + q = g;  a : at_quads g ≤ cap q  ⊢ (long)
  obtain ⟨hg, e0, e1, e2⟩ : g < 384 * at_np ∧ r / 64 = g / 384 ∧ 3 * r + q / 2 = g / 2 ∧ q % 2 = g % 2 := by omega
  have S : at_S4 g % 64 = 2 * at_quads g + min (at_quads g) 1 := by rw [at_S4, Nat.mul_add_mod', if_pos hg]; /-> ⊢ (2 * at_quads g + min (at_quads g) 1) % 64 % 64 = 2 * at_quads g + min (at_quads g) 1 -/ omega
  have U {k} := h.U_eq (k := k) hg (e0 ▸ hc)
  --> U : ∀ {k : ℕ}, k < at_S4 g % 64 → at_U (at_min (at_S4 g / 64 + c * (at_S4 g % 64)) at_topU + k) = at_pair (at_S3 (g / 2)) c (g % 2 + at_S4 g % 64 / 2 * 4) k
  --> ⊢ (long)
  generalize at_quads g = n at *
  --> n : ℕ;  a : n ≤ cap q;  S : at_S4 g % 64 = 2 * n + min n 1  ⊢ (long)
  simp only [e1, e2, at_pair, show at_S4 g % 64 / 2 = n ∧ (g % 2 + n * 4) % 2 = g % 2 ∧ (g % 2 + n * 4) / 2 = 2 * n by omega] at U ⊢
  --> U : ∀ {k : ℕ}, k < at_S4 g % 64 → … = if k = 0 then at_zeta (at_S3 (g / 2)) c (g % 2) (2 * n) else at_left (at_S3 (g / 2)) c (g % 2) (2 * (k - 1)) + 4294967296 * at_left (at_S3 (g / 2)) c (g % 2) (2 * (k - 1) + 1)
  --> ⊢ (long)
  clear e0 e1 e2 eg hc hr hg
  split_ifs with n0
  --> n0 : n = 0  ⊢ (long)
  · simp [n0]
  --> n0 : ¬n = 0  ⊢ (long)
  have U0 := (@U 0 (by omega)).trans (if_pos rfl)
  --> U0 : at_U (at_min (at_S4 g / 64 + c * (at_S4 g % 64)) at_topU + 0) = at_zeta (at_S3 (g / 2)) c (g % 2) (2 * n)
  --> ⊢ (long)
  rw [add_zero] at U0
  --> U0 : at_U (at_min (at_S4 g / 64 + c * (at_S4 g % 64)) at_topU) = at_zeta (at_S3 (g / 2)) c (g % 2) (2 * n)
  --> ⊢ (long)
  rw [U0, upto_eq _ a, Nat.sub_sub, Nat.sub_sub_self (by omega), add_assoc (320 * w), add_left_comm n, M_eq (by omega) (by omega), ← add_sub_assoc, ← Nat.cast_add, Int.toNat_sub, add_assoc]
  simp only [show ¬n + 32 < 32 ∧ (n + 32) % 32 = n ∧ n ≤ cap t by omega, if_true, if_false]
  refine congrArg (v + · - _) (congrArg₂ _ (sum_congr rfl fun k hk => ?_) (eq_sum (kernel% at_zeta.eq_def (at_S3 (g / 2)) c (g % 2)) _))
  --> k : ℕ;  hk : k ∈ range (2 * n)
  --> ⊢ (at_U (at_min (at_S4 g / 64 + c * (at_S4 g % 64)) at_topU + (k + 1)) + at_M (320 * w + (64 * t + k))) % 4294967296 * ((at_U (at_min (at_S4 g / 64 + c * (at_S4 g % 64)) at_topU + (k + 1)) + at_M (320 * w + (64 * t + k))) / 4294967296) = (lhs at_T3 (at_S3 (g / 2)) c (g % 2) (2 * k) + rhs at_mat w t (2 * k + 1)) * (lhs at_T3 (at_S3 (g / 2)) c (g % 2) (2 * k + 1) + rhs at_mat w t (2 * k))
  rw [mem_range] at hk
  --> hk : k < 2 * n
  have k32 : k < 32 := by omega
  have key {x y u v} (_ : x ≤ 268435456) (_ : u ≤ 268435456) : (x + 4294967296 * y + (u + 4294967296 * v)) % 4294967296 * ((x + 4294967296 * y + (u + 4294967296 * v)) / 4294967296) = (x + u) * (y + v) := congrArg₂ _ (by omega) (by omega)
  rw [U (by omega), M_eq (by omega) (by omega)]
  simp only [k32, Nat.mod_eq_of_lt k32, k.add_one_ne_zero, Nat.add_sub_cancel, if_true, if_false, show at_left = lhs at_T3 from kernel% Eq.refl at_left]
  exact key (limb_le ..) (limb_le ..)

#pause
theorem Checked.column (h : Checked) (hr : r < 64 * at_np) (hc : c < at_copies (r / 64)) (hw : w < 4294967296) : let v q := column (6 * r) c (320 * w) q (5 - q)
    wdot at_S3 at_T3 at_mat r c w / 268435456 = (v 0 / 268435456 + v 1 + v 2 % 268435456 * 268435456 + (v 2 / 268435456 + v 3 + v 4 % 268435456 * 268435456 + v 4 / 268435456 * 72057594037927936) * 72057594037927936 : ℕ) - 80 * (268435456 + (1 + 268435456) * (1 + 72057594037927936) * 72057594037927936) := by
  have key (q n) (hn : q + n ≤ 5) : Atlas.column (6 * r) c (320 * w) q n = 80 * 72057594037927936 + ∑ t ∈ range n, Atlas.limbDot at_S3 at_T3 at_mat r c w (q + t) t := by
    induction n with
    --> hn : q + 0 ≤ 5  ⊢ ↑(Atlas.column (6 * r) c (320 * w) q 0) = 80 * 72057594037927936 + ∑ t ∈ range 0, …
    | zero => simp [Atlas.column]
    | succ n ih =>
      --> ih : q + n ≤ 5 → ↑(Atlas.column (6 * r) c (320 * w) q n) = 80 * 72057594037927936 + ∑ t ∈ range n, Atlas.limbDot at_S3 at_T3 at_mat r c w (q + t) t
      --> hn : q + (n + 1) ≤ 5
      --> ⊢ ↑(Atlas.column (6 * r) c (320 * w) q (n + 1)) = 80 * 72057594037927936 + ∑ t ∈ range (n + 1), …
      have := card_nsmul_le_sum (range (n + 1)) _ _ fun t _ => @le_limbDot at_S3 at_T3 at_mat r c w (q + t) t
      --> this : #(range (n + 1)) • (-16 * 72057594037927936) ≤ ∑ t ∈ range (n + 1), Atlas.limbDot at_S3 at_T3 at_mat r c w (q + t) t
      simp only [Atlas.column, sum_range_succ, card_range, nsmul_eq_mul] at this ih ⊢
      --> ih : q + n ≤ 5 → ↑(Nat.rec (80 * 72057594037927936) (fun t => Atlas.addDot (6 * r) c (320 * w) (q + t) t) n) = …
      --> this : ↑(n + 1) * (-16 * 72057594037927936) ≤ ∑ t ∈ range n, … + Atlas.limbDot at_S3 at_T3 at_mat r c w (q + n) n
      --> ⊢ ↑(Atlas.addDot (6 * r) c (320 * w) (q + n) n (Nat.rec (80 * 72057594037927936) (fun t => Atlas.addDot (6 * r) c (320 * w) (q + t) t) n)) = 80 * 72057594037927936 + (∑ t ∈ range n, … + Atlas.limbDot at_S3 at_T3 at_mat r c w (q + n) n)
      rw [h.addDot hr hc hw (by omega) (by omega), ih (by omega)]
      --> ⊢ ↑(80 * 72057594037927936 + … + …).toNat = 80 * 72057594037927936 + (∑ t ∈ range n, Atlas.limbDot at_S3 at_T3 at_mat r c w (q + t) t + Atlas.limbDot at_S3 at_T3 at_mat r c w (q + n) n)
      omega
  intro v
  --> v : ℕ → ℕ
  --> ⊢ wdot at_S3 at_T3 at_mat r c w / 268435456 = ↑(v 0 / 268435456 + v 1 + v 2 % 268435456 * 268435456 + (v 2 / 268435456 + v 3 + v 4 % 268435456 * 268435456 + v 4 / 268435456 * 72057594037927936) * 72057594037927936) - 80 * (268435456 + (1 + 268435456) * (1 + 72057594037927936) * 72057594037927936)
  have : wdot at_S3 at_T3 at_mat r c w = ∑ q ∈ range 5, (v q - 80 * 72057594037927936 : ℤ) * 268435456 ^ q := by
    have z (t) : Atlas.limbDot at_S3 at_T3 at_mat r c w 5 t = 0 := by
      obtain ⟨a, b⟩ := h.limbDot hr hc (lt_add_one 5) w t
      --> a : at_quads (6 * r + 5) ≤ cap 5
      --> b : Atlas.limbDot at_S3 at_T3 at_mat r c w 5 t = dots (lhs at_T3 (at_S3 (3 * r + 5 / 2)) c (5 % 2)) (rhs at_mat w t) (2 * (2 * at_quads (6 * r + 5)))
      simp [b, dots, Nat.le_zero.1 a]
    simp [v, key, wdot, sum_range_succ, z]; ring
  clear_value v
  norm_num [sum_range_succ] at this
  --> this : wdot at_S3 at_T3 at_mat r c w = ↑(v 0) - 5764607523034234880 + (↑(v 1) - 5764607523034234880) * 268435456 + (↑(v 2) - 5764607523034234880) * 72057594037927936 + (↑(v 3) - 5764607523034234880) * 19342813113834066795298816 + (↑(v 4) - 5764607523034234880) * 5192296858534827628530496329220096
  clear * - this; omega

#pause
theorem Checked.part_spec (h : Checked) (P : Place p m s) (b : k < 2 ∧ i < 64 ∧ w < 60) (ok : part p m s k i j w l q ≠ 18446744073709551615) :
    |coef (64 * p + i) (2 * m + k) s w + (if j = 0 then at_off p k else 0) -
      256 * (part p m s k i j w l 0 + 2 ^ at_wid l 0 * part p m s k i j w l 1 - 2 ^ (at_wid l 0 + at_wid l 1 - 1))| ≤ 128 := by
  have key {u v x y : ℝ} (h : |u - 256 * x| ≤ 128) (e : v + 256 * y = u) : |v - 256 * (x - y)| ≤ 128 := by rwa [mul_sub, sub_sub_eq_add_sub, e]
  refine key (cut3_spec z_pow (wid_lt l 0) (wid_lt l 1) ok).2.2 ?_
  have := And.intro tops (And.intro h.quads.1 h.quads.2.2.1)
  --> this : (at_topS < 4294967296 ∧ at_topM < 4294967296) ∧ 384 * at_np ≤ at_topS ∧ 320 * at_rows ≤ at_topM + 320
  --> ⊢ (long)
  unfold Place at_rows at *
  --> P : p < at_np ∧ s < at_ns ∧ m < at_par p 3 ∧ m < 256
  --> this : … ∧ 384 * at_np ≤ at_topS ∧ 320 * (64 + 60 * at_ns) ≤ at_topM + 320  ⊢ (long)
  clear ok key
  obtain ⟨hr, hw, x, y, e⟩ : 64 * p + i < 64 * at_np ∧ 64 + 60 * s + w < 4294967296 ∧ 6 * (64 * p + i) ≤ at_topS - 6 ∧ 320 * (64 + 60 * s + w) ≤ at_topM ∧
    (64 * p + i) % 4294967296 = 64 * p + i ∧ (2 * m + k) % 512 = 2 * m + k ∧ (64 * p + i) / 64 = p := by omega
  have o (t) (_ : t < 3) : at_offs (4 * p + t + k) = at_par p (12 + t + k) := congrArg₂ at_par (by omega) (by omega)
  have W : l / 65536 % 64 = at_wid l 0 ∧ l / 4194304 / 65536 % 64 = at_wid l 1 := ⟨rfl, rfl⟩
  have lt : _ < 128 := add_lt_add (wid_lt l 0) (wid_lt l 1)
  --> lt : at_wid l 0 + at_wid l 1 < 128  ⊢ (long)
  have z := bit_eq lt
  --> z : bit (at_wid l 0 + at_wid l 1) 0 + (bit (at_wid l 0 + at_wid l 1) 1 + bit (at_wid l 0 + at_wid l 1) 2 * 72057594037927936) * 72057594037927936 = 2 ^ (at_wid l 0 + at_wid l 1 - 1 + 8)
  --> ⊢ (long)
  simp (disch := decide) only [coef, h.column (c := 2 * m + k) hr (by simp only [e, at_copies]; omega) hw, e, W, Nat.mod_eq_of_lt hw, Nat.mod_eq_of_lt lt, min_eq x, min_eq y, o, z_eq,
    at_z0, at_z1, at_z2, ← bit.eq_1, Int.cast_sub, Int.cast_natCast, reduceIte, Nat.reduceEqDiff, at_off]
  rify at z
  --> z : ↑(bit (at_wid l 0 + at_wid l 1) 0) + (↑(bit (at_wid l 0 + at_wid l 1) 1) + ↑(bit (at_wid l 0 + at_wid l 1) 2) * 72057594037927936) * 72057594037927936 = …
  --> ⊢ (long)
  split_ifs <;> push_cast <;> linear_combination -z

#pause
theorem piece_one {e} (hw : at_piece p m s e 0 = w) (h : w ≠ 18446744073709551615) : piece p m s e ≠ 18446744073709551615 ∧ piece p m s e * 2 ^ at_pos (e / 524288) (e % 2) = w := by
  simp only [piece_eq] at hw
  --> hw : (if 0 = 18446744073709551615 ∨ piece p m s e = 18446744073709551615 then 18446744073709551615 else 0 + piece p m s e * 2 ^ at_pos (e / 524288) (e % 2)) = w
  have k := (ite_ne_left_iff.1 (hw.trans_ne h)).1
  --> k : ¬(0 = 18446744073709551615 ∨ piece p m s e = 18446744073709551615)
  exact ⟨(not_or.1 k).2, by rwa [if_neg k, zero_add] at hw⟩

#pause
theorem Checked.coef_le (H : Checked) (P : Place (r / 64) (c / 2) s) : at_size r c s j < 36028797018963968 → ‖(coef r c s j : ℂ)‖ ≤ at_size r c s j := by
  simp only [at_size]
  generalize hw : at_piece _ _ _ _ _ = w
  --> w : ℕ;  hw : at_piece (r / 64) (c / 2) s (c % 2 * 2 + r % 64 * 4 + j * 4096 + 1374389534848) 0 = w
  --> ⊢ (if w ≠ 18446744073709551615 ∧ r % 64 < 32 ∧ j < 60 then 256 * (max w (1099511627776 - w) - 549755813888) + 128 else 36028797018963968) < 36028797018963968 → ‖↑(coef r c s j)‖ ≤ ↑(if w ≠ 18446744073709551615 ∧ r % 64 < 32 ∧ j < 60 then 256 * (max w (1099511627776 - w) - 549755813888) + 128 else 36028797018963968)
  generalize he : c % 2 * 2 + r % 64 * 4 + j * 4096 + 1374389534848 = e at hw
  --> e : ℕ;  he : c % 2 * 2 + r % 64 * 4 + j * 4096 + 1374389534848 = e
  --> hw : at_piece (r / 64) (c / 2) s e 0 = w
  split_ifs with h
  swap; /-> h : ¬(w ≠ 18446744073709551615 ∧ r % 64 < 32 ∧ j < 60)  ⊢ 36028797018963968 < 36028797018963968 → ‖↑(coef r c s j)‖ ≤ ↑36028797018963968 -/ simp
  --> h : w ≠ 18446744073709551615 ∧ r % 64 < 32 ∧ j < 60
  --> ⊢ … < 36028797018963968 → ‖↑(coef r c s j)‖ ≤ ↑(… + 128)
  have : e / 2 % 2 = c % 2 ∧ e / 4 % 32 = r % 64 ∧ e / 128 % 32 = 1 ∧ e / 4096 % 128 = j ∧ e / 524288 = 2621440 ∧ e % 2 = 0 := by clear hw; omega
  obtain ⟨k, e⟩ := piece_one hw h.1
  --> he : c % 2 * 2 + r % 64 * 4 + j * 4096 + 1374389534848 = e✝
  --> hw : at_piece (r / 64) (c / 2) s e✝ 0 = w
  --> this : e✝ / 2 % 2 = c % 2 ∧ e✝ / 4 % 32 = r % 64 ∧ e✝ / 128 % 32 = 1 ∧ e✝ / 4096 % 128 = j ∧ e✝ / 524288 = 2621440 ∧ e✝ % 2 = 0
  --> k : piece (r / 64) (c / 2) s e✝ ≠ 18446744073709551615
  --> e : piece (r / 64) (c / 2) s e✝ * 2 ^ at_pos (e✝ / 524288) (e✝ % 2) = w
  simp only [piece, this] at k e
  --> k : part (r / 64) (c / 2) s (c % 2) (r % 64) (r % 64 + 32 * 1) j 2621440 0 ≠ 18446744073709551615
  --> e : part (r / 64) (c / 2) s (c % 2) (r % 64) (r % 64 + 32 * 1) j 2621440 0 * 2 ^ at_pos 2621440 0 = w
  have b := (part_lt k).2
  --> b : part (r / 64) (c / 2) s (c % 2) (r % 64) (r % 64 + 32 * 1) j 2621440 1 < 2 ^ at_wid 2621440 1
  have d := H.part_spec P (by clear * - h; omega) k
  --> d : |(↑(coef (64 * (r / 64) + r % 64) (2 * (c / 2) + c % 2) s j) + if r % 64 + 32 * 1 = 0 then at_off (r / 64) (c % 2) else 0) - 256 * (↑(part (r / 64) (c / 2) s (c % 2) (r % 64) (r % 64 + 32 * 1) j 2621440 0) + 2 ^ at_wid 2621440 0 * ↑(part (r / 64) (c / 2) s (c % 2) (r % 64) (r % 64 + 32 * 1) j 2621440 1) - 2 ^ (at_wid 2621440 0 + at_wid 2621440 1 - 1))| ≤ 128
  simp [at_wid, at_pos, at_fld, Nat.div_add_mod] at b d e
  --> b : part (r / 64) (c / 2) s (c % 2) (r % 64) (r % 64 + 32) j 2621440 1 = 0
  --> d : |↑(coef r c s j) - 256 * (↑(part (r / 64) (c / 2) s (c % 2) (r % 64) (r % 64 + 32) j 2621440 0) + 2 ^ 40 * ↑(part (r / 64) (c / 2) s (c % 2) (r % 64) (r % 64 + 32) j 2621440 1) - 2 ^ 39)| ≤ 128
  --> e : part (r / 64) (c / 2) s (c % 2) (r % 64) (r % 64 + 32) j 2621440 0 = w
  simp only [e, b, abs_le] at d
  --> d : -128 ≤ ↑(coef r c s j) - 256 * (↑w + 2 ^ 40 * ↑0 - 2 ^ 39) ∧ ↑(coef r c s j) - 256 * (↑w + 2 ^ 40 * ↑0 - 2 ^ 39) ≤ 128
  have := abs_le.1 (abs_sub_half w 549755813888)
  --> this : -↑(max w (2 * 549755813888 - w) - 549755813888) ≤ ↑w - ↑549755813888 ∧ ↑w - ↑549755813888 ≤ ↑(max w (2 * 549755813888 - w) - 549755813888)
  rw [Complex.norm_intCast]
  --> ⊢ … → |↑(coef r c s j)| ≤ …
  push_cast at this d ⊢
  --> this : -↑(max w (1099511627776 - w) - 549755813888) ≤ ↑w - 549755813888 ∧ ↑w - 549755813888 ≤ ↑(max w (1099511627776 - w) - 549755813888)
  --> d : -128 ≤ ↑(coef r c s j) - 256 * (↑w + 2 ^ 40 * 0 - 2 ^ 39) ∧ ↑(coef r c s j) - 256 * (↑w + 2 ^ 40 * 0 - 2 ^ 39) ≤ 128
  --> ⊢ … → |↑(coef r c s j)| ≤ 256 * ↑… + 128
  exact fun _ => abs_le.2 ⟨by linarith only [this, d], by linarith only [this, d]⟩

#pause
end Hn.Atlas


end

section -- 2.U.Atlas.Cell
namespace Hn.Atlas
open Finset Numerics

variable {p r c s n f k m : ℕ} {x y : ℂ}

theorem Checked.rerr (h : Checked) (P : Place (r / 64) (c / 2) s) (hy : Near y) : at_rerr r c s n < 36028797018963968 →
    ‖∑ J ∈ range 64, A3.val r c J * om J (Atlas.sub s y) - ∑ j ∈ range n, coef r c s j * cheb y j‖ ≤ at_rerr r c s n * (66 / 65) := by
  unfold at_rerr
  --> ⊢ (if n + 1 < 20 then at_tail3 r c s (n + 1) + at_size r c s (n + 0) else 36028797018963968) < 36028797018963968 → … ≤ ↑(if n + 1 < 20 then at_tail3 r c s (n + 1) + at_size r c s (n + 0) else 36028797018963968) * (66 / 65)
  split_ifs with hn
  swap; /-> hn : ¬n + 1 < 20  ⊢ 36028797018963968 < 36028797018963968 → … ≤ ↑36028797018963968 * (66 / 65) -/ simp
  --> hn : n + 1 < 20
  --> ⊢ … < 36028797018963968 → … ≤ ↑(at_tail3 r c s (n + 1) + at_size r c s (n + 0)) * (66 / 65)
  intro e
  --> e : at_tail3 r c s (n + 1) + at_size r c s (n + 0) < 36028797018963968
  have a (j) (hj : j < 20) (e : at_size r c s j < 36028797018963968) := norm_mul_le_of_le (h.coef_le P e) (hy.cheb_small (i := j) (by omega))
  --> a : ∀ j < 20, at_size r c s j < 36028797018963968 → ‖↑(coef r c s j) * cheb y j‖ ≤ ↑(at_size r c s j) * (66 / 65)
  refine (norm_trans (h.row (r := r) (by have := P.1; omega) P.2.1 hn hy (by omega)) (le_of_eq_of_le ?_ (a (n + 0) (by omega) (by omega)))).trans_eq (by push_cast; /-> ⊢ ↑(at_tail3 r c s (n + 1)) * (66 / 65) + ↑(at_size r c s (n + 0)) * (66 / 65) = (↑(at_tail3 r c s (n + 1)) + ↑(at_size r c s (n + 0))) * (66 / 65) -/ ring)
  --> ⊢ ‖∑ j ∈ range (n + 1), ↑(coef r c s j) * cheb y j - …‖ = ‖↑(coef r c s (n + 0)) * cheb y (n + 0)‖
  simp [sum_range_succ]

#pause
theorem Checked.cell (h : Checked) (P : Place p (c / 2) s) (hc : Certified p) (hx : Near x) (hy : Near y) (l : wk_len f 0 ≤ 20) (e : at_trunc p (at_par p 2 + c / 2) s + at_err p c s f < 36028797018963968) :
    ‖jump (at_geo p) (at_time p) (c % 2) (Atlas.sub (at_par p 2 + c / 2) x, Atlas.sub s y) -
      ∑ i ∈ range (wk_len f 0), (∑ j ∈ range (wk_len f i), coef (64 * p + i) c s j * cheb y j) * cheb x i‖ ≤ at_trunc p (at_par p 2 + c / 2) s + at_err p c s f := by
  have ⟨hp, hs, _⟩ := P
  --> hp : p < at_np;  hs : s < at_ns;  right✝ : c / 2 < at_par p 3 ∧ c / 2 < 256
  simp only [at_err] at e ⊢
  --> e : at_trunc p (at_par p 2 + c / 2) s + (at_serr p c + ∑ i ∈ range (at_keep p 0), at_rerr (64 * p + i) c s (at_kept f i) + (at_serr p c + ∑ i ∈ range (at_keep p 0), at_rerr (64 * p + i) c s (at_kept f i)) / 32 + 1) < 36028797018963968
  --> ⊢ … ≤ … + ↑(at_serr p c + ∑ i ∈ range (at_keep p 0), at_rerr (64 * p + i) c s (at_kept f i) + (at_serr p c + ∑ i ∈ range (at_keep p 0), at_rerr (64 * p + i) c s (at_kept f i)) / 32 + 1)
  have k := h.keep_lt hp (j := 0) (by omega)
  --> k : at_keep p 0 < 20
  have t : ∑ i ∈ range (at_keep p 0), at_rerr (64 * p + i) c s (at_kept f i) < 36028797018963968 := by omega
  refine le_of_eq_of_le (congrArg _ (congrArg _ ?_)) <| (norm_trans (h.strip (c := c) hp hc hs hx hy (by omega) (by omega)) (norm_sum_mul_sub
    (s := range (at_keep p 0)) (fun i hi => h.rerr (r := 64 * p + i) (c := c) (s := s) (n := at_kept f i) (by rwa [show _ / 64 = p by rw [mem_range] at hi; omega]) hy (lt_of_sum_lt t hi :)) fun i hi => hx.cheb_small (i := i) (by rw [mem_range] at hi; omega))).trans ?_
  --> ⊢ … = ∑ i ∈ range (at_keep p 0), (∑ j ∈ range (at_kept f i), ↑(coef (64 * p + i) c s j) * cheb y j) * cheb x i
  · refine sum_congr_of_eq_on_inter ?_ ?_ ?_ <;> intro i a b <;> rw [mem_range] at a b
    --> i : ℕ;  a : i < wk_len f 0;  b : ¬i < at_keep p 0
    --> ⊢ (∑ j ∈ range (wk_len f i), ↑(coef (64 * p + i) c s j) * cheb y j) * cheb x i = 0
    · simp [h.coef_zero hp (not_lt.1 b) (by omega)]
    --> i : ℕ;  a : i < at_keep p 0;  b : ¬i < wk_len f 0
    --> ⊢ (∑ j ∈ range (at_kept f i), ↑(coef (64 * p + i) c s j) * cheb y j) * cheb x i = 0
    · simp [at_kept, b]
    --> i : ℕ;  a : i < wk_len f 0;  b : i < at_keep p 0
    --> ⊢ (∑ j ∈ range (wk_len f i), ↑(coef (64 * p + i) c s j) * cheb y j) * cheb x i = (∑ j ∈ range (at_kept f i), ↑(coef (64 * p + i) c s j) * cheb y j) * cheb x i
    · rw [at_kept, if_pos a]
  --> ⊢ … + ↑(at_serr p c) * (66 / 65) + ∑ i ∈ range (at_keep p 0), ↑(at_rerr (64 * p + i) c s (at_kept f i)) * (66 / 65) * (66 / 65) ≤ ↑(at_trunc p (at_par p 2 + c / 2) s) + …
  rw [← sum_mul, ← sum_mul, ← Nat.cast_sum]
  --> ⊢ … + ↑(∑ x ∈ range (at_keep p 0), at_rerr (64 * p + x) c s (at_kept f x)) * (66 / 65) * (66 / 65) ≤ …
  have key (a t : ℕ) : a * (66 / 65 : ℝ) + t * (66 / 65) * (66 / 65) ≤ (a + t + (a + t) / 32 + 1 : ℕ) := by
    have : a + t ≤ 32 * ((a + t) / 32) + 32 := by omega
    generalize (a + t) / 32 = u at this
    --> u : ℕ;  this : a + t ≤ 32 * u + 32  ⊢ ↑a * (66 / 65) + ↑t * (66 / 65) * (66 / 65) ≤ ↑(a + t + u + 1)
    rify at this; push_cast; /-> this : ↑a + ↑t ≤ 32 * ↑u + 32  ⊢ ↑a * (66 / 65) + ↑t * (66 / 65) * (66 / 65) ≤ ↑a + ↑t + ↑u + 1 -/ linarith [a.cast_nonneg (α := ℝ), t.cast_nonneg (α := ℝ)]
  grw [add_assoc, key]

#pause
theorem Checked.first (h : Checked) (hs : s < at_ns) (hn : n < 20) (hr : r < 64 * at_np) (c) :
    ‖coef r c s (40 + n) - (coef r c s 0 - ∑ j ∈ range n, (coef r c s (j + 1) : ℂ))‖ ≤
      2 * (at_len3 r 0 + at_len3 r 1 + at_len3 r 2 : ℕ) * (n + 2) := by
  have b (j) := h.approx (c := c) (j := j) hr hs
  --> b : ∀ j < 60, A3.Approx r c (at_m (64 + 60 * s + j)) (coef r c s j)
  have m (t) : at_m (64 + 60 * s + (40 + n)) t = at_m (64 + 60 * s + 0) t - ∑ j ∈ range n, at_m (64 + 60 * s + (j + 1)) t := by
    rw [m_coef (i := 0) (by omega), sum_congr rfl fun j hj => m_coef (by rw [mem_range] at hj; omega) s t]
    --> ⊢ at_m (64 + 60 * s + (40 + n)) t = at_A s t 0 / at_sig t / 4 - ∑ j ∈ range n, at_A s t (j + 1) / at_sig t / 4
    generalize e : 64 + 60 * s + (40 + n) = w
    --> w : ℕ;  e : 64 + 60 * s + (40 + n) = w
    --> ⊢ at_m w t = at_A s t 0 / at_sig t / 4 - ∑ j ∈ range n, at_A s t (j + 1) / at_sig t / 4
    have : ¬w < 64 ∧ (w - 64) / 60 = s ∧ (w - 64) % 60 = n + 40 ∧ ¬n + 40 < 20 ∧ ¬n + 40 < 40 := by omega
    simp only [at_m, this, if_false, Nat.add_sub_cancel, sub_div, sum_div]
  refine le_of_eq_of_le (congrArg _ ?_) ((norm_sub_le_of_le (b (40 + n) (by omega)) (norm_sub_le_of_le (b 0 (by omega))
    (norm_sum_le_of_le (range n) fun j hj => b (j + 1) (by rw [mem_range] at hj; omega)))).trans_eq (by simp [show A3.len = at_len3 from rfl]; /-> ⊢ 2 * (↑(at_len3 r 0) + ↑(at_len3 r 1) + ↑(at_len3 r 2)) + (2 * (↑(at_len3 r 0) + ↑(at_len3 r 1) + ↑(at_len3 r 2)) + ↑n * (2 * (↑(at_len3 r 0) + ↑(at_len3 r 1) + ↑(at_len3 r 2)))) = 2 * (↑(at_len3 r 0) + ↑(at_len3 r 1) + ↑(at_len3 r 2)) * (↑n + 2) -/ ring))
  --> ⊢ … = ↑(coef r c s (40 + n)) - ∑ n_1 ∈ range 64, ↑(A3.val r c n_1) * ↑(at_m (64 + 60 * s + (40 + n)) n_1) - (↑(coef r c s 0) - ∑ n ∈ range 64, ↑(A3.val r c n) * ↑(at_m (64 + 60 * s + 0) n) - ∑ b ∈ range n, (↑(coef r c s (b + 1)) - ∑ n ∈ range 64, ↑(A3.val r c n) * ↑(at_m (64 + 60 * s + (b + 1)) n)))
  simp only [m, push_cast, mul_sub, sum_sub_distrib, mul_sum]
  --> ⊢ … = ↑(coef r c s (40 + n)) - (∑ x ∈ range 64, ↑(A3.val r c x) * ↑(at_m (64 + 60 * s + 0) x) - ∑ x ∈ range 64, ∑ i ∈ range n, ↑(A3.val r c x) * ↑(at_m (64 + 60 * s + (i + 1)) x)) - (… - (∑ j ∈ range n, ↑(coef r c s (j + 1)) - ∑ x ∈ range n, ∑ n ∈ range 64, ↑(A3.val r c n) * ↑(at_m (64 + 60 * s + (x + 1)) n)))
  rw [sum_comm]; /-> ⊢ … = ↑(coef r c s (40 + n)) - (… - ∑ y ∈ range n, ∑ x ∈ range 64, ↑(A3.val r c x) * ↑(at_m (64 + 60 * s + (y + 1)) x)) - … -/ ring

#pause
theorem Checked.mag_le (H : Checked) {h i u C} (P : Place (h / 65536) (h % 256) s) (es : at_grid1 (h / 65536) + h / 256 % 256 = s) (hf : at_par (h / 65536) 8 = f)
    (b : k < 2 ∧ i < 3 ∧ wk_len f i ≤ 20) (R : Rounded (h / 65536) (h % 256) s k i (2 - i) C) (le : |C| ≤ at_half (at_lay f k i (2 - i)) u * 2 ^ u) : |C| ≤ at_mag f h k i u * 2 ^ u := by
  have : at_row (wk_len f i) (2 - i) < 60 := by unfold at_row; /-> ⊢ (if 2 - i = 0 then 40 + (wk_len f i - 1) else 2 - i) < 60 -/ split <;> omega
  simp only [at_mag, at_top, es, Rounded, hf] at R ⊢
  --> R : |(↑(coef (64 * (h / 65536) + i) (2 * (h % 256) + k) s (at_row (wk_len f i) (2 - i))) + if i + 32 * (2 - i) = 0 then at_off (h / 65536) k else 0) - 256 * C| ≤ 128
  --> ⊢ (long)
  generalize hw : at_piece _ _ _ _ _ = w
  --> w : ℕ
  --> hw : at_piece (h / 65536) (h % 256) s (2 * k + 4 * i + 128 * (2 - i) + 4096 * at_row (wk_len f i) (2 - i) + 1 + u * 34359738368 + 41 * 144115188075855872) 0 = w
  --> ⊢ |C| ≤ ↑(if w ≠ 18446744073709551615 ∧ u < 64 then max w (2199023255552 - w) - 1099511627776 + 2 else at_half (at_lay f k i (2 - i)) u) * 2 ^ u
  generalize at_row _ _ = j at this hw R
  --> j : ℕ;  this : j < 60
  --> hw : at_piece (h / 65536) (h % 256) s (2 * k + 4 * i + 128 * (2 - i) + 4096 * j + 1 + u * 34359738368 + 41 * 144115188075855872) 0 = w
  --> R : |(↑(coef (64 * (h / 65536) + i) (2 * (h % 256) + k) s j) + …) - 256 * C| ≤ 128
  generalize he : _ + 41 * _ = e at hw
  --> e : ℕ
  --> he : 2 * k + 4 * i + 128 * (2 - i) + 4096 * j + 1 + u * 34359738368 + 41 * 144115188075855872 = e
  --> hw : at_piece (h / 65536) (h % 256) s e 0 = w
  split_ifs with c
  swap; /-> c : ¬(w ≠ 18446744073709551615 ∧ u < 64)  ⊢ |C| ≤ ↑(at_half (at_lay f k i (2 - i)) u) * 2 ^ u -/ exact le
  --> c : w ≠ 18446744073709551615 ∧ u < 64
  --> ⊢ |C| ≤ ↑(max w (2199023255552 - w) - 1099511627776 + 2) * 2 ^ u
  obtain ⟨ok, ew⟩ := piece_one hw c.1
  --> ok : piece (h / 65536) (h % 256) s e ≠ 18446744073709551615
  --> ew : piece (h / 65536) (h % 256) s e * 2 ^ at_pos (e / 524288) (e % 2) = w
  have : e / 2 % 2 = k ∧ e / 4 % 32 = i ∧ e / 128 % 32 = 2 - i ∧ e / 4096 % 128 = j ∧ e % 2 = 1 ∧ at_wid (e / 524288) 0 = u ∧ at_wid (e / 524288) 1 = 41 ∧ at_pos (e / 524288) 1 = 0 := by
    clear * - he b c this
    simp only [at_wid, at_pos, at_fld, one_ne_zero, reduceIte]
    --> ⊢ e / 2 % 2 = k ∧ e / 4 % 32 = i ∧ e / 128 % 32 = 2 - i ∧ e / 4096 % 128 = j ∧ e % 2 = 1 ∧ e / 524288 / 65536 % 64 = u ∧ e / 524288 / 4194304 / 65536 % 64 = 41 ∧ e / 524288 / 4194304 / 1024 % 64 = 0
    obtain rfl | rfl | rfl := show i = 0 ∨ i = 1 ∨ i = 2 by omega
    --> b : k < 2 ∧ 0 < 3 ∧ wk_len f 0 ≤ 20
    --> he : 2 * k + 4 * 0 + 128 * (2 - 0) + 4096 * j + 1 + u * 34359738368 + 41 * 144115188075855872 = e
    --> ⊢ e / 2 % 2 = k ∧ e / 4 % 32 = 0 ∧ e / 128 % 32 = 2 - 0 ∧ …
    all_goals and_intros <;> omega
  simp only [piece, this, pow_zero, mul_one] at ok ew
  --> ok : part (h / 65536) (h % 256) s k i (i + 32 * (2 - i)) j (e / 524288) 1 ≠ 18446744073709551615
  --> ew : part (h / 65536) (h % 256) s k i (i + 32 * (2 - i)) j (e / 524288) 1 = w
  have a := (part_lt ok).1
  --> a : part (h / 65536) (h % 256) s k i (i + 32 * (2 - i)) j (e / 524288) 0 < 2 ^ at_wid (e / 524288) 0
  have d := H.part_spec P ⟨b.1, b.2.1.trans (by decide), ‹_›⟩ ok
  --> d : |(↑(coef (64 * (h / 65536) + i) (2 * (h % 256) + k) s j) + if i + 32 * (2 - i) = 0 then at_off (h / 65536) k else 0) - 256 * (↑(part (h / 65536) (h % 256) s k i (i + 32 * (2 - i)) j (e / 524288) 0) + 2 ^ at_wid (e / 524288) 0 * ↑(part (h / 65536) (h % 256) s k i (i + 32 * (2 - i)) j (e / 524288) 1) - 2 ^ (at_wid (e / 524288) 0 + at_wid (e / 524288) 1 - 1))| ≤ 128
  simp only [this, ew, abs_le, Nat.add_succ_sub_one, pow_add] at a d R
  --> a : part (h / 65536) (h % 256) s k i (i + 32 * (2 - i)) j (e / 524288) 0 < 2 ^ u
  --> d : -128 ≤ … - 256 * (… + 2 ^ u * ↑w - 2 ^ u * 2 ^ 40) ∧ (↑(coef (64 * (h / 65536) + i) (2 * (h % 256) + k) s j) + if i + 32 * (2 - i) = 0 then at_off (h / 65536) k else 0) - 256 * (↑(part (h / 65536) (h % 256) s k i (i + 32 * (2 - i)) j (e / 524288) 0) + 2 ^ u * ↑w - 2 ^ u * 2 ^ 40) ≤ 128
  --> R : -128 ≤ … ∧ (↑(coef (64 * (h / 65536) + i) (2 * (h % 256) + k) s j) + if i + 32 * (2 - i) = 0 then at_off (h / 65536) k else 0) - 256 * C ≤ 128
  generalize part _ _ _ _ _ _ _ _ 0 = x at a d
  --> x : ℕ;  a : x < 2 ^ u
  --> d : -128 ≤ … - 256 * (↑x + 2 ^ u * ↑w - 2 ^ u * 2 ^ 40) ∧ … - 256 * (↑x + 2 ^ u * ↑w - 2 ^ u * 2 ^ 40) ≤ 128
  have z := (abs_le.1 (abs_sub_half w 1099511627776)).imp (mul_le_mul_of_nonneg_left · (pow_nonneg zero_le_two u)) (mul_le_mul_of_nonneg_left · (pow_nonneg zero_le_two u))
  --> z : 2 ^ u * -↑(max w (2 * 1099511627776 - w) - 1099511627776) ≤ 2 ^ u * (↑w - ↑1099511627776) ∧ 2 ^ u * (↑w - ↑1099511627776) ≤ 2 ^ u * ↑(max w (2 * 1099511627776 - w) - 1099511627776)
  rw [← Nat.add_one_le_iff] at a
  --> a : x + 1 ≤ 2 ^ u
  rify at a
  --> a : ↑x + 1 ≤ 2 ^ u
  push_cast at z ⊢
  --> z : 2 ^ u * -↑(max w (2199023255552 - w) - 1099511627776) ≤ 2 ^ u * (↑w - 1099511627776) ∧ 2 ^ u * (↑w - 1099511627776) ≤ 2 ^ u * ↑(max w (2199023255552 - w) - 1099511627776)
  --> ⊢ |C| ≤ (↑(max w (2199023255552 - w) - 1099511627776) + 2) * 2 ^ u
  refine abs_le.2 ⟨?_, ?_⟩ <;> linarith only [z, a, d, R, x.cast_nonneg (α := ℝ)]


#pause
theorem Checked.rounded (h : Checked) (P : Place p m s) (hc : Certified p) (hk : k < 2) (hf : at_par p 8 = f) {C : ℕ → ℕ → ℝ} (l0 : 0 < wk_len f 0)
    (hC : ∀ i < wk_len f 0, 0 < wk_len f i ∧ wk_len f i ≤ 20 ∧ ∀ j < wk_len f i, Rounded p m s k i j (C i j)) (e : at_trunc p (at_par p 2 + m) s + at_err p (2 * m + k) s f < 36028797018963968) (hx : Near x) (hy : Near y) :
    ‖cellMap p m s k (x, y) - ∑ i ∈ range (wk_len f 0), (∑ j ∈ range (wk_len f i), C i j * up y j) * cheb x i‖ * 256 ≤ at_trunc p (at_par p 2 + m) s + at_err p (2 * m + k) s f + at_qerr p := by
  have ⟨hp, hs, _⟩ := P
  --> hp : p < at_np;  hs : s < at_ns;  right✝ : m < at_par p 3 ∧ m < 256
  have a := h.cell (c := 2 * m + k) (s := s) (by rwa [show _ / 2 = m by omega]) hc hx hy (hC 0 l0).2.1
  --> a : at_trunc p (at_par p 2 + (2 * m + k) / 2) s + at_err p (2 * m + k) s f < 36028797018963968 → ‖jump (at_geo p) (at_time p) ((2 * m + k) % 2) (Atlas.sub (at_par p 2 + (2 * m + k) / 2) x, Atlas.sub s y) - ∑ i ∈ range (wk_len f 0), (∑ j ∈ range (wk_len f i), ↑(coef (64 * p + i) (2 * m + k) s j) * cheb y j) * cheb x i‖ ≤ ↑(at_trunc p (at_par p 2 + (2 * m + k) / 2) s) + ↑(at_err p (2 * m + k) s f)
  rw [show (2 * m + k) % 2 = k by omega, show (2 * m + k) / 2 = m by omega] at a
  --> a : at_trunc p (at_par p 2 + m) s + at_err p (2 * m + k) s f < 36028797018963968 → ‖jump (at_geo p) (at_time p) k (Atlas.sub (at_par p 2 + m) x, Atlas.sub s y) - …‖ ≤ ↑(at_trunc p (at_par p 2 + m) s) + ↑(at_err p (2 * m + k) s f)
  rw [← Complex.norm_ofNat 256, ← norm_mul, at_qerr, hf, Nat.cast_sum]
  --> ⊢ ‖(cellMap p m s k (x, y) - …) * OfNat.ofNat 256‖ ≤ … + ∑ x ∈ range (wk_len f 0), ↑((3 * (at_len3 (64 * p + x) 0 + at_len3 (64 * p + x) 1 + at_len3 (64 * p + x) 2) + 262) * (wk_len f x + 1))
  refine le_of_eq_of_le (congrArg _ ?_) (norm_add_le_of_le (a e) (norm_sum_le_of_le (f := fun i => (∑ j ∈ range (wk_len f i), coef (64 * p + i) (2 * m + k) s j * cheb y j +
    (if i = 0 then at_off p k else 0 : ℝ) - ∑ j ∈ range (wk_len f i), 256 * C i j * up y j) * cheb x i) _ fun i hi => ?_))
  --> ⊢ … = jump (at_geo p) (at_time p) k (Atlas.sub (at_par p 2 + m) x, Atlas.sub s y) - ∑ i ∈ range (wk_len f 0), (∑ j ∈ range (wk_len f i), ↑(coef (64 * p + i) (2 * m + k) s j) * cheb y j) * cheb x i + ∑ b ∈ range (wk_len f 0), (∑ j ∈ range (wk_len f b), ↑(coef (64 * p + b) (2 * m + k) s j) * cheb y j + ↑(if b = 0 then at_off p k else 0) - ∑ j ∈ range (wk_len f b), 256 * ↑(C b j) * up y j) * cheb x b
  · simp [cellMap, sub_mul, add_mul, sum_add_distrib, apply_ite Complex.ofReal, l0, mul_assoc (256 : ℂ), ← mul_sum, cheb]; ring
  --> i : ℕ;  hi : i ∈ range (wk_len f 0)
  --> ⊢ ‖(∑ j ∈ range (wk_len f i), ↑(coef (64 * p + i) (2 * m + k) s j) * cheb y j + ↑(if i = 0 then at_off p k else 0) - ∑ j ∈ range (wk_len f i), 256 * ↑(C i j) * up y j) * cheb x i‖ ≤ ↑((3 * (at_len3 (64 * p + i) 0 + at_len3 (64 * p + i) 1 + at_len3 (64 * p + i) 2) + 262) * (wk_len f i + 1))
  have t := hx.cheb_small ((mem_range.1 hi).le.trans ((hC 0 l0).2.1.trans (by decide)))
  --> t : ‖cheb x i‖ ≤ 66 / 65
  have hr : 64 * p + i < 64 * at_np := by have := (hC 0 l0).2.1; rw [mem_range] at hi; /-> hi : i < wk_len f 0;  this : wk_len f 0 ≤ 20 -/ omega
  obtain ⟨l0, l1, hC⟩ := hC i (mem_range.1 hi)
  --> l0 : 0 < wk_len f i;  l1 : wk_len f i ≤ 20;  hC : ∀ j < wk_len f i, Rounded p m s k i j (C i j)
  obtain ⟨n, hn⟩ := Nat.exists_eq_add_one.2 l0
  --> n : ℕ;  hn : wk_len f i = n + 1
  replace hC (j hj) := (Complex.norm_real _).trans_le (hC j hj)
  --> hC : ∀ j < wk_len f i, ‖↑((↑(coef (64 * p + i) (2 * m + k) s (at_row (wk_len (at_par p 8) i) j)) + if i + 32 * j = 0 then at_off p k else 0) - 256 * C i j)‖ ≤ 128
  simp only [hf, hn, at_row, Complex.ofReal_sub, Complex.ofReal_add, Complex.ofReal_mul, Complex.ofReal_ofNat, Complex.ofReal_intCast] at l1 hC ⊢
  --> l1 : n + 1 ≤ 20
  --> hC : ∀ j < n + 1, ‖↑(coef (64 * p + i) (2 * m + k) s (if j = 0 then 40 + (n + 1 - 1) else j)) + ↑(if i + 32 * j = 0 then at_off p k else 0) - 256 * ↑(C i j)‖ ≤ 128
  --> ⊢ ‖(∑ x ∈ range (n + 1), ↑(coef (64 * p + i) (2 * m + k) s x) * cheb y x + ↑(if i = 0 then at_off p k else 0) - ∑ x ∈ range (n + 1), 256 * ↑(C i x) * up y x) * cheb x i‖ ≤ ↑(… * (n + 1 + 1))
  refine (norm_mul_le_of_le (round_row (d := fun j => coef _ _ s j) hy l1 (h.first hs l1 hr _) (by simpa using hC 0 n.succ_pos)
    fun j hj => by simpa using hC (j + 1) (by omega)) t).trans ?_
  --> ⊢ (2 * ↑… + 258) * (↑n + 2) * (66 / 65) ≤ ↑((3 * (at_len3 (64 * p + i) 0 + at_len3 (64 * p + i) 1 + at_len3 (64 * p + i) 2) + 262) * (n + 1 + 1))
  generalize at_len3 _ 0 + _ + _ = N
  --> N : ℕ  ⊢ (2 * ↑N + 258) * (↑n + 2) * (66 / 65) ≤ ↑((3 * N + 262) * (n + 1 + 1))
  push_cast; /-> ⊢ (2 * ↑N + 258) * (↑n + 2) * (66 / 65) ≤ (3 * ↑N + 262) * (↑n + 1 + 1) -/ nlinarith only [n.cast_nonneg (α := ℝ), N.cast_nonneg (α := ℝ)]

#pause
end Hn.Atlas


end

section -- 2.U.Push.Shadow
namespace Hn.Push
open Filter Topology

variable {f g g' : ℂ × ℂ → ℂ} {G : ℂ × ℂ → ℂ × ℂ} {A B A' B' L L' m : ℝ}


theorem Bd.diff (h : Bd f A B) : Differentiable ℂ f := h.smooth.differentiable_one

#pause
theorem Bd.mono (h : Bd f A B) (e : ∀ z, g z = f z) (hA : A ≤ A') (hB : B ≤ B') : Bd g A' B' := by
  rw [funext e]
  --> ⊢ Bd f A' B'
  exact ⟨h.1, fun z hz => (h.2 z hz).trans hA, fun z hz => (h.3 z hz).trans hB⟩

#pause
theorem Bd.const (c : ℂ) : Bd (fun _ => c) ‖c‖ 0 := ⟨contDiff_const, by simp, by simp⟩

#pause
theorem Bd.fst : Bd Prod.fst 1 1 :=
  ⟨contDiff_fst, fun z => (norm_fst_le z).trans, by simp [fderiv_fst]⟩

#pause
theorem Bd.snd : Bd Prod.snd 1 1 :=
  ⟨contDiff_snd, fun z => (norm_snd_le z).trans, by simp [fderiv_snd]⟩

#pause
theorem Bd.add (hf : Bd f A B) (hg : Bd g A' B') : Bd (fun z => f z + g z) (A + A') (B + B') :=
  ⟨hf.1.add hg.1, fun z hz => norm_add_le_of_le (hf.2 z hz) (hg.2 z hz), fun z hz => by
    --> ⊢ ‖fderiv ℂ (fun z => f z + g z) z‖ ≤ B + B'
    rw [fderiv_fun_add (hf.diff z) (hg.diff z)]
    --> ⊢ ‖fderiv ℂ f z + fderiv ℂ g z‖ ≤ B + B'
    exact norm_add_le_of_le (hf.3 z hz) (hg.3 z hz)⟩

#pause
theorem Bd.nonneg (h : Bd f A B) : 0 ≤ A := (norm_nonneg _).trans (h.2 0 (by simp))

#pause
theorem Bd.nonneg' (h : Bd f A B) : 0 ≤ B := (norm_nonneg _).trans (h.3 0 (by simp))

#pause
theorem Bd.mul (hf : Bd f A B) (hg : Bd g A' B') : Bd (fun z => f z * g z) (A * A') (A * B' + A' * B) :=
  ⟨hf.1.mul hg.1, fun z hz => norm_mul_le_of_le (hf.2 z hz) (hg.2 z hz), fun z hz => by
    --> ⊢ ‖fderiv ℂ (fun z => f z * g z) z‖ ≤ A * B' + A' * B
    rw [fderiv_fun_mul (hf.diff z) (hg.diff z)]
    --> ⊢ ‖f z • fderiv ℂ g z + g z • fderiv ℂ f z‖ ≤ A * B' + A' * B
    apply norm_add_le_of_le <;> rw [norm_smul]
    --> ⊢ ‖f z‖ * ‖fderiv ℂ g z‖ ≤ A * B'
    · exact mul_le_mul (hf.2 z hz) (hg.3 z hz) (norm_nonneg _) hf.nonneg
    --> ⊢ ‖g z‖ * ‖fderiv ℂ f z‖ ≤ A' * B
    · exact mul_le_mul (hg.2 z hz) (hf.3 z hz) (norm_nonneg _) hg.nonneg⟩

#pause
theorem Bd.sub (hf : Bd f A B) (hg : Bd g A' B') : Bd (fun z => f z - g z) (A + A') (B + B') :=
  (hf.add ((Bd.const (-1)).mul hg)).mono (fun _ => by ring) (by simp) (by simp)

#pause
theorem Bd.pow (hf : Bd f 1 1) (n : ℕ) : Bd (fun z => f z ^ n) 1 n := by
  induction n with
  --> ⊢ Bd (fun z => f z ^ 0) 1 ↑0
  | zero => simpa using Bd.const 1
  --> ih : Bd (fun z => f z ^ n) 1 ↑n  ⊢ Bd (fun z => f z ^ (n + 1)) 1 ↑(n + 1)
  | succ n ih => exact (ih.mul hf).mono (fun _ => by ring) (by simp) (by simp [add_comm])

#pause
theorem Bd.sum {ι : Type*} (s : Finset ι) {f : ι → ℂ × ℂ → ℂ} {A B : ι → ℝ} (h : ∀ i ∈ s, Bd (f i) (A i) (B i)) :
    Bd (fun z => ∑ i ∈ s, f i z) (∑ i ∈ s, A i) (∑ i ∈ s, B i) := by
  induction s using Finset.cons_induction with
  --> h : ∀ i ∈ ∅, Bd (f i) (A i) (B i)  ⊢ Bd (fun z => ∑ i ∈ ∅, f i z) (∑ i ∈ ∅, A i) (∑ i ∈ ∅, B i)
  | empty => simpa using Bd.const 0
  | cons i s hi ih =>
    --> i : ι;  hi : i ∉ s
    --> ih : (∀ i ∈ s, Bd (f i) (A i) (B i)) → Bd (fun z => ∑ i ∈ s, f i z) (∑ i ∈ s, A i) (∑ i ∈ s, B i)
    --> h : ∀ i_1 ∈ Finset.cons i s hi, Bd (f i_1) (A i_1) (B i_1)
    --> ⊢ Bd (fun z => ∑ i ∈ Finset.cons i s hi, f i z) (∑ i ∈ Finset.cons i s hi, A i) (∑ i ∈ Finset.cons i s hi, B i)
    rw [Finset.forall_mem_cons] at h
    --> h : Bd (f i) (A i) (B i) ∧ ∀ x ∈ s, Bd (f x) (A x) (B x)
    simpa using h.1.add (ih h.2)

#pause
theorem Bd.lip (h : Bd f A B) {z w : ℂ × ℂ} (hz : ‖z‖ ≤ 1) (hw : ‖w‖ ≤ 1) : ‖f w - f z‖ ≤ B * ‖w - z‖ :=
  (convex_closedBall (0 : ℂ × ℂ) 1).norm_image_sub_le_of_norm_fderiv_le (fun x _ => h.diff x)
    (fun x hx => h.3 x (mem_closedBall_zero_iff.1 hx)) (mem_closedBall_zero_iff.2 hz) (mem_closedBall_zero_iff.2 hw)

#pause
variable {Δ k E δ : ℝ}

theorem Shadow.init (hf : ContDiff ℂ 1 f) (hg : ContDiff ℂ 1 g) (h : ∀ z, Δ ≤ ‖jac f g z‖) :
    Shadow Δ k m (fun z => (f z, g z)) f g 0 :=
  ⟨hf, hg, fun z _ => by simpa using h z, fun _ z _ => ⟨z, by simp⟩⟩

#pause
theorem Shadow.swap (h : Shadow Δ k m G f g E) : Shadow Δ k m (fun z => (G z).swap) g f E :=
  ⟨h.2, h.1, fun z hz => (h.3 z hz).trans_eq (by rw [← norm_neg]; congr 1; unfold jac wedge; /-> ⊢ -((fderiv ℂ f z) (1, 0) * (fderiv ℂ g z) (0, 1) - (fderiv ℂ f z) (0, 1) * (fderiv ℂ g z) (1, 0)) = (fderiv ℂ g z) (1, 0) * (fderiv ℂ f z) (0, 1) - (fderiv ℂ g z) (0, 1) * (fderiv ℂ f z) (1, 0) -/ ring),
    fun hm z hz => (h.4 hm z hz).imp fun _ hw => ⟨hw.1, congrArg Prod.swap hw.2⟩⟩

#pause
theorem Shadow.step (h : Shadow Δ k m G f g E) :
    Shadow Δ k m (fun z => F (G z)) g (fun z => g z ^ 2 + 24 / 25 - f z) E := by
  obtain ⟨hf, hg, h3, h4⟩ := h
  --> hf : ContDiff ℂ 1 f;  hg : ContDiff ℂ 1 g;  h3 : ∀ (z : ℂ × ℂ), ‖z‖ ≤ 1 → Δ - k * E ≤ ‖jac f g z‖
  --> h4 : m < Δ - k * E → ∀ (z : ℂ × ℂ), ‖z‖ + E / m ≤ 1 → ∃ w, ‖w - z‖ ≤ E / m ∧ G z = (f w, g w)
  refine ⟨hg, by fun_prop, fun z hz => (h3 z hz).trans_eq ?_, fun hm z hz => (h4 hm z hz).imp fun _ hw => ⟨hw.1, congrArg F hw.2⟩⟩
  --> z : ℂ × ℂ;  hz : ‖z‖ ≤ 1  ⊢ ‖jac f g z‖ = ‖jac g (fun z => g z ^ 2 + 24 / 25 - f z) z‖
  rw [jac, jac, ((((hg.differentiable_one z).hasFDerivAt.pow 2).add_const _).fun_sub (hf.differentiable_one z).hasFDerivAt).fderiv]
  --> ⊢ ‖wedge (fderiv ℂ f z) (fderiv ℂ g z)‖ = ‖wedge (fderiv ℂ g z) ((2 • g z ^ (2 - 1)) • fderiv ℂ g z - fderiv ℂ f z)‖
  congr 1; simp [wedge]; /-> ⊢ (fderiv ℂ f z) (1, 0) * (fderiv ℂ g z) (0, 1) - (fderiv ℂ f z) (0, 1) * (fderiv ℂ g z) (1, 0) = (fderiv ℂ g z) (1, 0) * (2 * g z * (fderiv ℂ g z) (0, 1) - (fderiv ℂ f z) (0, 1)) - (fderiv ℂ g z) (0, 1) * (2 * g z * (fderiv ℂ g z) (1, 0) - (fderiv ℂ f z) (1, 0)) -/ ring

#pause
theorem Shadow.perturb (h : Shadow Δ k m G f g E) (hm : 0 < m) (hL : 0 < L) (hf : Bd f A L)
    (hr : Bd (fun z => g' z - g z) δ (k * δ)) : Shadow Δ k m G f g' (E + L * δ) := by
  have hg : ContDiff ℂ 1 g' := by simpa using hr.1.add h.2
  have det (z) (hz : ‖z‖ ≤ 1) : Δ - k * (E + L * δ) ≤ ‖jac f g' z‖ := by
    have e : jac f g' z - jac f g z = jac f (fun z => g' z - g z) z := by
      simp [jac, fderiv_fun_sub (hg.differentiable_one z) (h.2.differentiable_one z), wedge]; /-> ⊢ (fderiv ℂ f z) (1, 0) * (fderiv ℂ g' z) (0, 1) - (fderiv ℂ f z) (0, 1) * (fderiv ℂ g' z) (1, 0) - ((fderiv ℂ f z) (1, 0) * (fderiv ℂ g z) (0, 1) - (fderiv ℂ f z) (0, 1) * (fderiv ℂ g z) (1, 0)) = (fderiv ℂ f z) (1, 0) * ((fderiv ℂ g' z) (0, 1) - (fderiv ℂ g z) (0, 1)) - (fderiv ℂ f z) (0, 1) * ((fderiv ℂ g' z) (1, 0) - (fderiv ℂ g z) (1, 0)) -/ ring
    have := ContinuousLinearMap.le_of_opNorm_le_of_le _ (hr.3 z hz) ((norm_ham _).trans (hf.3 z hz))
    --> this : ‖(fderiv ℂ (fun z => g' z - g z) z) (ham (fderiv ℂ f z))‖ ≤ k * δ * L
    rw [apply_ham, ← jac, ← e] at this
    --> this : ‖jac f g' z - jac f g z‖ ≤ k * δ * L
    linarith [h.3 z hz, norm_le_insert (jac f g' z) (jac f g z)]
  refine ⟨h.1, hg, det, fun hE z hz => ?_⟩
  --> hE : m < Δ - k * (E + L * δ);  z : ℂ × ℂ;  hz : ‖z‖ + (E + L * δ) / m ≤ 1
  --> ⊢ ∃ w, ‖w - z‖ ≤ (E + L * δ) / m ∧ G z = (f w, g' w)
  have h0 := hr.nonneg
  --> h0 : 0 ≤ δ
  have h1 : 0 ≤ L * δ / m := by positivity
  rw [add_div] at hz ⊢
  --> hz : ‖z‖ + (E / m + L * δ / m) ≤ 1  ⊢ ∃ w, ‖w - z‖ ≤ E / m + L * δ / m ∧ G z = (f w, g' w)
  obtain ⟨w, hw, e⟩ := h.4 (by linarith [mul_nonneg hL.le hr.nonneg']) z (by linarith)
  --> w : ℂ × ℂ;  hw : ‖w - z‖ ≤ E / m;  e : G z = (f w, g w)
  obtain ⟨L', hL', hb⟩ := ((isCompact_closedBall 0 1).image (hg.continuous_fderiv one_ne_zero)).isBounded.exists_pos_norm_le
  --> L' : ℝ;  hL' : L' > 0;  hb : ∀ x ∈ fderiv ℂ g' '' Metric.closedBall 0 1, ‖x‖ ≤ L'
  have tri := norm_le_insert' w z
  --> tri : ‖w‖ ≤ ‖z‖ + ‖w - z‖
  obtain ⟨x, hx, e1, e2⟩ := exists_preimage (z := w) (ε := L * δ / m) hf.diff hg.differentiable_one hm hL hL'
    (fun x hx => by
      --> x : ℂ × ℂ;  hx : ‖x - w‖ ≤ L * δ / m  ⊢ m < ‖jac f g' x‖ ∧ ‖fderiv ℂ f x‖ ≤ L ∧ ‖fderiv ℂ g' x‖ ≤ L'
      have : ‖x‖ ≤ 1 := by linarith [norm_le_insert' x w]
      exact ⟨hE.trans_le (det x this), hf.3 x this, hb _ ⟨x, mem_closedBall_zero_iff.2 this, rfl⟩⟩) (f w) (g w)
    (by simpa [mul_div_cancel₀ _ hm.ne', hL] using hr.2 w (by linarith))
  --> x : ℂ × ℂ;  hx : ‖x - w‖ ≤ L * δ / m;  e1 : f x = f w;  e2 : g' x = g w
  exact ⟨x, by linarith [norm_sub_le_norm_sub_add_norm_sub x w z], by rw [e, e1, e2]⟩


#pause
theorem near_of_pseudo_orbit {p : ℕ → ℂ × ℂ → ℂ} {A L t : ℕ → ℝ} {σ e : ℝ} {n : ℕ} (hk : 0 ≤ k)
    (hΔ : ∀ z, Δ ≤ ‖jac f g z‖) (h0 : Bd (fun z => p 0 z - f z) δ (k * δ)) (h1 : Bd (fun z => p 1 z - g z) δ (k * δ))
    (hL : ∀ j < n + 2, 0 < L j ∧ (j < 2 → L j ≤ σ) ∧ Bd (p j) (A j) (L j))
    (ht : ∀ j < n, Bd (fun z => p (j + 2) z - (p (j + 1) z ^ 2 + 24 / 25 - p j z)) (t (j + 1)) (k * t (j + 1)))
    (hE : (2 * σ + k * δ) * δ + ∑ j ∈ Finset.range n, L (j + 1) * t (j + 1) ≤ E) (E0 : 0 < E) (e0 : 0 < e)
    (he : E * (1 + k * e) < e * Δ) : Near (fun z => F^[n] (f z, g z)) (p n) (p (n + 1)) e := by
  obtain ⟨a1, a2, a3⟩ := hL 0 (by omega)
  --> a1 : 0 < L 0;  a2 : 0 < 2 → L 0 ≤ σ;  a3 : Bd (p 0) (A 0) (L 0)
  obtain ⟨b1, b2, b3⟩ := hL 1 (by omega)
  --> b1 : 0 < L 1;  b2 : 1 < 2 → L 1 ≤ σ;  b3 : Bd (p 1) (A 1) (L 1)
  specialize a2 two_pos
  --> a2 : L 0 ≤ σ
  specialize b2 one_lt_two
  --> b2 : L 1 ≤ σ
  have hm := div_pos E0 e0
  --> hm : 0 < E / e
  have hf : Bd f _ (σ + k * δ) := (a3.sub h0).mono (by simp) le_rfl (by linarith)
  --> hf : Bd f (A 0 + δ) (σ + k * δ)
  have hg : ContDiff ℂ 1 g := by simpa using b3.1.sub h1.1
  have key (i) (hi : i ≤ n) : Shadow Δ k (E / e) (fun z => F^[i] (f z, g z)) (p i) (p (i + 1))
      ((2 * σ + k * δ) * δ + ∑ j ∈ Finset.range i, L (j + 1) * t (j + 1)) := by
    induction i with
    | zero =>
      --> hi : 0 ≤ n
      --> ⊢ Shadow Δ k (E / e) (fun z => F^[0] (f z, g z)) (p 0) (p (0 + 1)) ((2 * σ + k * δ) * δ + ∑ j ∈ Finset.range 0, L (j + 1) * t (j + 1))
      rw [Finset.sum_range_zero, show (2 * σ + k * δ) * δ + 0 = 0 + (σ + k * δ) * δ + σ * δ by ring]
      --> ⊢ Shadow Δ k (E / e) (fun z => F^[0] (f z, g z)) (p 0) (p (0 + 1)) (0 + (σ + k * δ) * δ + σ * δ)
      exact (((Shadow.init hf.1 hg hΔ).perturb hm (by linarith [h0.nonneg']) hf h1).swap.perturb hm (b1.trans_le b2)
        (b3.mono (fun _ => rfl) le_rfl b2) h0).swap
    | succ i ih =>
      --> ih : i ≤ n → Shadow Δ k (E / e) (fun z => F^[i] (f z, g z)) (p i) (p (i + 1)) ((2 * σ + k * δ) * δ + ∑ j ∈ Finset.range i, L (j + 1) * t (j + 1))
      --> hi : i + 1 ≤ n
      --> ⊢ Shadow Δ k (E / e) (fun z => F^[i + 1] (f z, g z)) (p (i + 1)) (p (i + 1 + 1)) ((2 * σ + k * δ) * δ + ∑ j ∈ Finset.range (i + 1), L (j + 1) * t (j + 1))
      obtain ⟨c1, -, c3⟩ := hL (i + 1) (by omega)
      --> c1 : 0 < L (i + 1);  c3 : Bd (p (i + 1)) (A (i + 1)) (L (i + 1))
      simp only [Function.iterate_succ_apply', Finset.sum_range_succ, ← add_assoc]
      --> ⊢ Shadow Δ k (E / e) (fun z => F (F^[i] (f z, g z))) (p (i + 1)) (p (i + 1 + 1)) ((2 * σ + k * δ) * δ + ∑ j ∈ Finset.range i, L (j + 1) * t (j + 1) + L (i + 1) * t (i + 1))
      exact (ih (by omega)).step.perturb hm c1 c3 (ht i hi)
  intro z hz
  --> z : ℂ × ℂ;  hz : ‖z‖ + e ≤ 1
  --> ⊢ ∃ w, ‖w - z‖ ≤ e ∧ (fun z => F^[n] (f z, g z)) z = (p n w, p (n + 1) w)
  have le := (div_le_div_of_nonneg_right hE hm.le).trans_eq (div_div_cancel₀ E0.ne')
  --> le : ((2 * σ + k * δ) * δ + ∑ j ∈ Finset.range n, L (j + 1) * t (j + 1)) / (E / e) ≤ e
  refine ((key n le_rfl).near ?_ z (by linarith)).imp fun w hw => ⟨hw.1.trans le, hw.2⟩
  --> ⊢ E / e < Δ - k * ((2 * σ + k * δ) * δ + ∑ j ∈ Finset.range n, L (j + 1) * t (j + 1))
  rw [div_lt_iff₀ e0]
  --> ⊢ E < (Δ - k * ((2 * σ + k * δ) * δ + ∑ j ∈ Finset.range n, L (j + 1) * t (j + 1))) * e
  linarith [mul_le_mul_of_nonneg_left hE (mul_nonneg hk e0.le)]

#pause
end Hn.Push


end

section -- 2.U.Push.Poly
namespace Hn.Push
open Finset

variable {a : ℕ → ℕ → ℝ} {p : ℕ → ℝ} {d k l : ℕ}

theorem bd_hom {q : ℝ} (h : ∑ l ∈ range (k + 2), |a k l| ≤ q) : Bd (hom a k) q ((k + 1) * q) := by
  refine (Bd.sum (B := fun l => (k + 1) * |a k l|) _ fun l hl =>
    ((Bd.const (a k l)).mul ((Bd.fst.pow (k + 1 - l)).mul (Bd.snd.pow l))).mono (fun _ => rfl) (by simp) ?_).mono
    (fun _ => rfl) h (by rw [← mul_sum]; /-> ⊢ (↑k + 1) * ∑ i ∈ range (k + 2), |a k i| ≤ (↑k + 1) * q -/ gcongr)
  --> l : ℕ;  hl : l ∈ range (k + 2)
  --> ⊢ ‖↑(a k l)‖ * (1 * ↑l + 1 * ↑(k + 1 - l)) + 1 * 1 * 0 ≤ (↑k + 1) * |a k l|
  simp [Nat.cast_sub (mem_range_succ_iff.1 hl), mul_comm]

#pause
theorem bd_poly (h : ∀ k < d, ∑ l ∈ range (k + 2), |a k l| ≤ p k) :
    Bd (poly d a) (∑ k ∈ range d, p k) (∑ k ∈ range d, (k + 1) * p k) :=
  Bd.sum _ fun k hk => bd_hom (h k (mem_range.1 hk))

#pause
end Hn.Push


end

section -- 2.U.Push.Kernel
namespace Hn.Push
open Finset

noncomputable section

end

variable {x y w : ℕ → ℕ} {d s ρ k l : ℕ}

theorem bd_round {c : ℝ} {a : ℕ → ℕ → ℝ} (hc : |c| ≤ 6 / 2 ^ 120)
    (h : ∀ k < d, ∀ l < k + 2, |a k l| ≤ (4 + 20000 * s * ρ / 2 ^ 60) * un s ρ k) :
    Bd (fun z => c + poly d a z) (rnd d s ρ) (2 * d * rnd d s ρ) := by
  rw [rnd, mul_sum, mul_add, mul_sum]
  --> ⊢ Bd (fun z => ↑c + poly d a z) (6 / 2 ^ 120 + ∑ i ∈ range d, (4 + 20000 * ↑s * ↑ρ / 2 ^ 60) * ((↑i + 2) * un s ρ i)) (2 * ↑d * (6 / 2 ^ 120) + ∑ i ∈ range d, 2 * ↑d * ((4 + 20000 * ↑s * ↑ρ / 2 ^ 60) * ((↑i + 2) * un s ρ i)))
  refine ((Bd.const c).mono (fun _ => rfl) (by simpa using hc) (by positivity)).add (Bd.sum _ fun k hk => ?_)
  --> k : ℕ;  hk : k ∈ range d
  --> ⊢ Bd (hom a k) ((4 + 20000 * ↑s * ↑ρ / 2 ^ 60) * ((↑k + 2) * un s ρ k)) (2 * ↑d * ((4 + 20000 * ↑s * ↑ρ / 2 ^ 60) * ((↑k + 2) * un s ρ k)))
  rw [mem_range] at hk
  --> hk : k < d
  refine (bd_hom ((sum_le_sum fun l hl => h k hk l (mem_range.1 hl)).trans_eq ?_)).mono (fun _ => rfl) le_rfl
    (mul_le_mul_of_nonneg_right (by norm_cast; omega) (by unfold un; /-> ⊢ 0 ≤ (4 + 20000 * ↑s * ↑ρ / 2 ^ 60) * ((↑k + 2) * (↑s / 2 ^ 120 / ↑ρ ^ k)) -/ positivity))
  --> ⊢ ∑ i ∈ range (k + 2), (4 + 20000 * ↑s * ↑ρ / 2 ^ 60) * un s ρ k = (4 + 20000 * ↑s * ↑ρ / 2 ^ 60) * ((↑k + 2) * un s ρ k)
  simp; /-> ⊢ (↑k + 2) * ((4 + 20000 * ↑s * ↑ρ / 2 ^ 60) * un s ρ k) = … -/ ring



#pause
end Hn.Push


end

section -- 2.U.Push.Table
namespace Hn.Push
open Finset

variable (Q : Lib) {d s ρ k l nb K : ℕ} {A T : ℕ → ℕ} {start : ℕ → ℕ → ℕ}

noncomputable section



noncomputable def Lib.word (x : ℝ) : ℕ := if |(Q.guess x % 2 ^ 61 : ℕ) - 2 ^ 60 - x| < 0.9 then Q.guess x % 2 ^ 61 else 0

noncomputable def Lib.first (c : ℝ) (i : ℕ) : ℕ :=
  let h := Q.high c % 2 ^ 61
  let l := Q.low c h % 2 ^ 61
  if i = 0 then if |(h * 2 ^ 60 + (l % 2 ^ 60 : ℕ)) / 2 ^ 120 - c| < 5.9 / 2 ^ 120 then h else 0 else l

end

theorem Lib.word_spec {x : ℝ} (h : Q.word x % 2 ^ 61 ≠ 0) : |(Q.word x % 2 ^ 61 : ℕ) - 2 ^ 60 - x| ≤ 2 := by
  unfold Lib.word at h ⊢
  --> h : (if |↑(Q.guess x % 2 ^ 61) - 2 ^ 60 - x| < 0.9 then Q.guess x % 2 ^ 61 else 0) % 2 ^ 61 ≠ 0
  --> ⊢ |↑((if |↑(Q.guess x % 2 ^ 61) - 2 ^ 60 - x| < 0.9 then Q.guess x % 2 ^ 61 else 0) % 2 ^ 61) - 2 ^ 60 - x| ≤ 2
  split_ifs at h ⊢ with c
  --> c : |↑(Q.guess x % 2 ^ 61) - 2 ^ 60 - x| < 0.9;  h : Q.guess x % 2 ^ 61 % 2 ^ 61 ≠ 0
  --> ⊢ |↑(Q.guess x % 2 ^ 61 % 2 ^ 61) - 2 ^ 60 - x| ≤ 2
  · rw [Nat.mod_mod]; /-> ⊢ |↑(Q.guess x % 2 ^ 61) - 2 ^ 60 - x| ≤ 2 -/ exact c.le.trans (by norm_num)
  --> c : ¬|↑(Q.guess x % 2 ^ 61) - 2 ^ 60 - x| < 0.9;  h : 0 % 2 ^ 61 ≠ 0
  --> ⊢ |↑(0 % 2 ^ 61) - 2 ^ 60 - x| ≤ 2
  · omega

#pause
theorem Lib.first_spec {c : ℝ} {x : ℕ → ℕ} (h : ∀ i < 2, x i = Q.first c i % 2 ^ 61) : x 0 ≠ 0 → |cen x - c| ≤ 6 / 2 ^ 120 := by
  simp only [cen, h, Lib.first, Nat.reduceLT, one_ne_zero, if_true, if_false]
  split_ifs with c
  --> h : ∀ i < 2, x i = Q.first c✝ i % 2 ^ 61
  --> c : |(↑(Q.high c✝ % 2 ^ 61) * 2 ^ 60 + ↑(Q.low c✝ (Q.high c✝ % 2 ^ 61) % 2 ^ 61 % 2 ^ 60)) / 2 ^ 120 - c✝| < 5.9 / 2 ^ 120
  --> ⊢ Q.high c✝ % 2 ^ 61 % 2 ^ 61 ≠ 0 → |(↑(Q.high c✝ % 2 ^ 61 % 2 ^ 61) * 2 ^ 60 + ↑(Q.low c✝ (Q.high c✝ % 2 ^ 61) % 2 ^ 61 % 2 ^ 61 % 2 ^ 60)) / 2 ^ 120 - c✝| ≤ 6 / 2 ^ 120
  · rw [Nat.mod_mod, Nat.mod_mod]; /-> ⊢ Q.high c✝ % 2 ^ 61 ≠ 0 → |(↑(Q.high c✝ % 2 ^ 61) * 2 ^ 60 + ↑(… % 2 ^ 60)) / 2 ^ 120 - c✝| ≤ 6 / 2 ^ 120 -/ exact fun _ => c.le.trans (by norm_num)
  --> h : ∀ i < 2, x i = Q.first c✝ i % 2 ^ 61
  --> c : ¬|(↑(Q.high c✝ % 2 ^ 61) * 2 ^ 60 + ↑(Q.low c✝ (Q.high c✝ % 2 ^ 61) % 2 ^ 61 % 2 ^ 60)) / 2 ^ 120 - c✝| < 5.9 / 2 ^ 120
  --> ⊢ 0 % 2 ^ 61 ≠ 0 → |(↑(0 % 2 ^ 61) * 2 ^ 60 + ↑(Q.low c✝ (Q.high c✝ % 2 ^ 61) % 2 ^ 61 % 2 ^ 61 % 2 ^ 60)) / 2 ^ 120 - c✝| ≤ 6 / 2 ^ 120
  · omega

#pause
end Hn.Push


end

section -- 2.U.Atlas.C.Model
namespace Hn.Tree
open Finset Push

noncomputable section

variable (d lo hi dY dZ : ℕ) (a b : ℕ → ℕ → ℝ)

noncomputable def horner (x : ℂ × ℂ) (m : ℕ) : ℂ := ∑ k ∈ range (d - m), ∑ l ∈ range (k + 2), a (m + k) (m + l) * (x.1 ^ (k + 1 - l) * x.2 ^ l)

noncomputable def pw (x : ℂ × ℂ) (k : ℕ) : ℂ := if k = 0 then x.2 else x.1 ^ k

end

variable {d lo hi dY dZ k m : ℕ} {a b : ℕ → ℕ → ℝ} {z : ℂ × ℂ} {δ e e' : ℝ} {f g : ℂ}

theorem bd_nrm (h : k < d) : Bd (hom a k) (nrm a k) (d * nrm a k) :=
  (bd_hom le_rfl).mono (fun _ => rfl) le_rfl (mul_le_mul_of_nonneg_right (mod_cast h) nrm_nonneg)

#pause
theorem bd_suf (a) (h : m ≤ d) : Bd (fun z => poly d a z - poly m a z) (suf d a m) (d * suf d a m) :=
  (Bd.sum (Ico m d) fun _ hk => bd_nrm (mem_Ico.1 hk).2).mono (fun _ => (sum_Ico_eq_sub _ h).symm) le_rfl (mul_sum ..).ge

#pause
theorem bd_near (h : ∀ k < d, ∀ l < k + 2, |a k l - b k l| ≤ δ) : Bd (fun z => poly d a z - poly d b z) ((ix d 0 - 2) * δ) (d * ((ix d 0 - 2) * δ)) :=
  (bd_suf _ d.zero_le).mono (fun z => by rw [poly_sub]; simp [poly]) (suf_le h) (by grw [suf_le h])

#pause
theorem norm_near (hz : ‖z‖ ≤ 1) (h0 : 0 ≤ δ) (h : ∀ k < d, ∀ l < k + 2, |a k l - b k l| ≤ δ) (e0 : ‖f - poly d a z‖ ≤ e) : ‖f - poly d b z‖ ≤ e + ix d 0 * δ := by
  linarith [(bd_near h).val z hz, norm_sub_le_norm_sub_add_norm_sub f (poly d a z) (poly d b z)]

#pause
theorem bd_lip (d a) : Bd (poly d a) (∑ k ∈ range d, nrm a k) (∑ m ∈ range (d + 1), suf d a m) := by
  refine (bd_poly (p := nrm a) fun _ _ => le_rfl).mono (fun _ => rfl) le_rfl ?_
  --> ⊢ ∑ k ∈ range d, (↑k + 1) * nrm a k ≤ ∑ m ∈ range (d + 1), suf d a m
  simp only [suf]
  --> ⊢ ∑ k ∈ range d, (↑k + 1) * nrm a k ≤ ∑ m ∈ range (d + 1), ∑ k ∈ Ico m d, nrm a k
  rw [sum_comm' (s' := fun k => range (k + 1)) (t' := range d) (by simp; /-> ⊢ ∀ (x y : ℕ), x ≤ y → y < d → x ≤ d -/ omega)]
  --> ⊢ ∑ k ∈ range d, (↑k + 1) * nrm a k ≤ ∑ y ∈ range d, ∑ x ∈ range (y + 1), nrm a y
  simp

#pause
theorem norm_trunc (hz : ‖z‖ ≤ 1) (hm : m ≤ d) (h : ‖f - poly d a z‖ ≤ e) : ‖f - poly m a z‖ ≤ suf d a m + e := by
  linarith [(bd_suf a hm).val z hz, norm_sub_le_norm_sub_add_norm_sub f (poly d a z) (poly m a z)]

#pause
theorem bd_mul (lo hi dY a b) (h : dZ ≤ d) : Bd (fun z => poly d a z * poly d b z - poly dZ (mulP lo hi dY a b) z)
    (∑ k ∈ range d, nrm a k * suf d b (cut lo hi dY dZ k)) (2 * d * ∑ k ∈ range d, nrm a k * suf d b (cut lo hi dY dZ k)) := by
  simp only [poly_mulP h, poly.eq_1 d a, sum_mul, ← sum_sub_distrib, mul_sum]
  --> ⊢ Bd (fun z => ∑ x ∈ range d, (hom a x z * poly d b z - hom a x z * poly (cut lo hi dY dZ x) b z)) … (∑ i ∈ range d, 2 * ↑d * (nrm a i * suf d b (cut lo hi dY dZ i)))
  exact Bd.sum _ fun k hk => ((bd_nrm (mem_range.1 hk)).mul (bd_suf b (by unfold cut; split <;> omega))).mono (fun _ => by ring) le_rfl (by linarith)

#pause
theorem norm_mulP (lo hi dY) (hz : ‖z‖ ≤ 1) (h : dZ ≤ d) (hf : ‖f - poly d a z‖ ≤ e) (hg : ‖g - poly d b z‖ ≤ e') (le : ‖g‖ ≤ δ) :
    ‖f * g - poly dZ (mulP lo hi dY a b) z‖ ≤ e * δ + ∑ k ∈ range d, nrm a k * (suf d b (cut lo hi dY dZ k) + e') := by
  simp only [mul_add, sum_add_distrib, ← sum_mul]
  --> ⊢ … ≤ e * δ + (∑ x ∈ range d, nrm a x * suf d b (cut lo hi dY dZ x) + (∑ i ∈ range d, nrm a i) * e')
  exact le_of_eq_of_le (congrArg _ (by ring)) (norm_add_le_of_le (norm_mul_le_of_le hf le)
    (norm_add_le_of_le ((bd_mul lo hi dY a b h).val z hz) (norm_mul_le_of_le ((bd_lip d a).val z hz) hg)))

#pause
theorem horner_zero : horner d a z 0 = poly d a z := by simp [horner, poly, hom]

#pause
theorem horner_step (g : ℕ → ℝ) (h : m < d) : horner d (fun k l => g (ix k l)) z m =
    horner d (fun k l => g (ix k l)) z (m + 1) * z.2 + ∑ i ∈ range (d - m + 1), g (place m i) * pw z i := by
  simp only [horner, sum_range_succ' _ (_ + 1), sum_add_distrib]
  rw [sum_range_succ' _ (d - m), add_comm _ (_ * pw z 0), ← add_assoc]
  rw [show d - m = d - (m + 1) + 1 by omega, sum_range_succ']
  simp [sum_range_succ' _ (_ + 1), pw, place, add_mul, sum_mul, sum_add_distrib, add_assoc, add_comm 1, pow_succ, mul_assoc]

#pause
theorem norm_pw (hz : ‖z‖ ≤ 1) (k) : ‖pw z k‖ ≤ 1 := by
  unfold pw; split
  --> h✝ : k = 0  ⊢ ‖z.2‖ ≤ 1
  · exact (norm_snd_le z).trans hz
  --> h✝ : ¬k = 0  ⊢ ‖z.1 ^ k‖ ≤ 1
  · exact (Bd.fst.pow k).val z hz

#pause
theorem norm_horner (hz : ‖z‖ ≤ 1) : ‖horner d a z m‖ ≤ ∑ k ∈ range (d - m), ∑ l ∈ range (k + 2), |a (m + k) (m + l)| :=
  (bd_lip (d - m) fun k l => a (m + k) (m + l)).val z hz

#pause
end Hn.Tree


end

section -- 2.U.Atlas.C.Prog
namespace Hn.Tree
open Finset Push

variable (E : Env) (M : Mem) (n G : Node) (pos j r i : ℕ)

variable {E M n G pos j r i } {a b k l m o t : ℕ}

theorem abs_word (h : a < 2 ^ 61) : |(a - 2 ^ 60 : ℝ)| ≤ 2 ^ 60 := abs_sub_le_iff.2 (by simp only [sub_le_iff_le_add]; norm_cast; /-> ⊢ a ≤ 2 ^ 60 + 2 ^ 60 ∧ 2 ^ 60 ≤ 2 ^ 60 + a -/ omega)

#pause
theorem term_spec (ha : a < 2 ^ 61) (hb : b < 2 ^ 61) : |(term a b - 216172782113783812 - (a - 2 ^ 60) * (b - 2 ^ 60) / 2 ^ 64 : ℝ)| ≤ 2 := by
  simp only [term, Nat.mod_eq_of_lt ha, Nat.mod_eq_of_lt hb]
  --> ⊢ |↑(a / 2 ^ 32 * (b / 2 ^ 32) + (a / 2 ^ 32 * (b % 2 ^ 32) + a % 2 ^ 32 * (b / 2 ^ 32)) / 2 ^ 32 + (288230376151711748 - (a + b) / 16)) - 216172782113783812 - …| ≤ 2
  rw [Nat.cast_add, Nat.cast_sub (by omega), abs_le]
  --> ⊢ -2 ≤ ↑(a / 2 ^ 32 * (b / 2 ^ 32) + …) + (↑288230376151711748 - ↑((a + b) / 16)) - 216172782113783812 - … ∧ ↑(a / 2 ^ 32 * (b / 2 ^ 32) + (a / 2 ^ 32 * (b % 2 ^ 32) + a % 2 ^ 32 * (b / 2 ^ 32)) / 2 ^ 32) + (↑288230376151711748 - ↑((a + b) / 16)) - 216172782113783812 - (↑a - 2 ^ 60) * (↑b - 2 ^ 60) / 2 ^ 64 ≤ 2
  obtain ⟨⟨e, e0, e1⟩, ⟨f, f0, f1⟩, ⟨_, _, _⟩, _, _, _⟩ : _ ∧ _ ∧ _ ∧ _ :=
    ⟨dm a (2 ^ 32), dm b (2 ^ 32), dm (a + b) 16, dm (a / 2 ^ 32 * (b % 2 ^ 32) + a % 2 ^ 32 * (b / 2 ^ 32)) (2 ^ 32)⟩
  --> e : ↑a = ↑(2 ^ 32) * ↑(a / 2 ^ 32) + ↑(a % 2 ^ 32);  e0 : 0 ≤ ↑(a % 2 ^ 32)
  --> e1 : ↑(a % 2 ^ 32) ≤ ↑(2 ^ 32);  f : ↑b = ↑(2 ^ 32) * ↑(b / 2 ^ 32) + ↑(b % 2 ^ 32)
  --> f0 : 0 ≤ ↑(b % 2 ^ 32);  f1 : ↑(b % 2 ^ 32) ≤ ↑(2 ^ 32)
  --> left✝³ : ↑(a + b) = ↑16 * ↑((a + b) / 16) + ↑((a + b) % 16);  left✝² : 0 ≤ ↑((a + b) % 16)
  --> right✝¹ : ↑((a + b) % 16) ≤ ↑16
  --> left✝¹ : ↑(a / 2 ^ 32 * (b % 2 ^ 32) + a % 2 ^ 32 * (b / 2 ^ 32)) = ↑(2 ^ 32) * ↑((a / 2 ^ 32 * (b % 2 ^ 32) + a % 2 ^ 32 * (b / 2 ^ 32)) / 2 ^ 32) + ↑((a / 2 ^ 32 * (b % 2 ^ 32) + a % 2 ^ 32 * (b / 2 ^ 32)) % 2 ^ 32)
  --> left✝ : 0 ≤ ↑((a / 2 ^ 32 * (b % 2 ^ 32) + a % 2 ^ 32 * (b / 2 ^ 32)) % 2 ^ 32)
  --> right✝ : ↑((a / 2 ^ 32 * (b % 2 ^ 32) + a % 2 ^ 32 * (b / 2 ^ 32)) % 2 ^ 32) ≤ ↑(2 ^ 32)
  have := congr($e * $f)
  --> this : ↑a * ↑b = (↑(2 ^ 32) * ↑(a / 2 ^ 32) + ↑(a % 2 ^ 32)) * (↑(2 ^ 32) * ↑(b / 2 ^ 32) + ↑(b % 2 ^ 32))
  reals at *
  --> ha : a < 2305843009213693952;  hb : b < 2305843009213693952
  --> e : ↑a = 4294967296 * ↑(a / 4294967296) + ↑(a % 4294967296);  e0 : 0 ≤ ↑(a % 4294967296)
  --> e1 : ↑(a % 4294967296) ≤ 4294967296;  f : ↑b = 4294967296 * ↑(b / 4294967296) + ↑(b % 4294967296)
  --> f0 : 0 ≤ ↑(b % 4294967296);  f1 : ↑(b % 4294967296) ≤ 4294967296;  right✝¹ : ↑((a + b) % 16) ≤ 16
  --> left✝² : 0 ≤ ↑((a / 4294967296 * (b % 4294967296) + a % 4294967296 * (b / 4294967296)) % 4294967296)
  --> right✝ : ↑((a / 4294967296 * (b % 4294967296) + a % 4294967296 * (b / 4294967296)) % 4294967296) ≤ 4294967296
  --> this : ↑a * ↑b = (4294967296 * ↑(a / 4294967296) + ↑(a % 4294967296)) * (4294967296 * ↑(b / 4294967296) + ↑(b % 4294967296))
  --> left✝¹ : ↑a + ↑b = 16 * ↑((a + b) / 16) + ↑((a + b) % 16)
  --> left✝ : ↑(a / 4294967296) * ↑(b % 4294967296) + ↑(a % 4294967296) * ↑(b / 4294967296) = 4294967296 * ↑((a / 4294967296 * (b % 4294967296) + a % 4294967296 * (b / 4294967296)) / 4294967296) + ↑((a / 4294967296 * (b % 4294967296) + a % 4294967296 * (b / 4294967296)) % 4294967296)
  --> ⊢ -2 ≤ ↑(a / 4294967296) * ↑(b / 4294967296) + ↑((a / 4294967296 * (b % 4294967296) + a % 4294967296 * (b / 4294967296)) / 4294967296) + (288230376151711748 - ↑((a + b) / 16)) - 216172782113783812 - … ∧ ↑(a / 4294967296) * ↑(b / 4294967296) + ↑((a / 4294967296 * (b % 4294967296) + a % 4294967296 * (b / 4294967296)) / 4294967296) + (288230376151711748 - ↑((a + b) / 16)) - 216172782113783812 - … ≤ 2
  constructor <;> linarith [mul_nonneg e0 f0, mul_le_mul e1 f1 f0 (by simp)]

#pause
theorem le_term (a b) : 2 ^ 57 ≤ term a b := by
  have h (a : ℕ) : a % 2 ^ 61 < 2 ^ 61 := by omega
  have e := (abs_le.1 (term_spec (h a) (h b))).1
  --> e : -2 ≤ ↑(term (a % 2 ^ 61) (b % 2 ^ 61)) - 216172782113783812 - (↑(a % 2 ^ 61) - 2 ^ 60) * (↑(b % 2 ^ 61) - 2 ^ 60) / 2 ^ 64
  rw [show term (a % 2 ^ 61) (b % 2 ^ 61) = term a b by simp only [term, Nat.mod_mod]] at e
  --> e : -2 ≤ ↑(term a b) - 216172782113783812 - (↑(a % 2 ^ 61) - 2 ^ 60) * (↑(b % 2 ^ 61) - 2 ^ 60) / 2 ^ 64
  have := (abs_mul_le (abs_word (h a)) (abs_word (h b))).1
  --> this : -(2 ^ 60 * 2 ^ 60) ≤ (↑(a % 2 ^ 61) - 2 ^ 60) * (↑(b % 2 ^ 61) - 2 ^ 60)
  exact_mod_cast show (2 ^ 57 : ℝ) ≤ term a b by reals at *; /-> h : ∀ (a : ℕ), a % 2305843009213693952 < 2305843009213693952;  e : -2 ≤ ↑(term a b) - 216172782113783812 - (↑(a % 2305843009213693952) - 2 ^ 60) * (↑(b % 2305843009213693952) - 2 ^ 60) / 2 ^ 64;  this : -(2 ^ 60 * 2 ^ 60) ≤ (↑(a % 2305843009213693952) - 2 ^ 60) * (↑(b % 2305843009213693952) - 2 ^ 60) -/ linarith

#pause
theorem le_up (a b : ℕ) : (a * b : ℝ) ≤ up a b * 2 ^ 60 := by simpa [up] using (mh_spec a b).2

#pause
theorem reads (junk) (h : pos < 2 ^ 62) : (E.mem pos junk).Reads E pos := by
  refine ⟨h, fun h => if_pos h, fun {o m} a b => ?_, fun {o0 o1 t m} a b => ?_⟩ <;> simp only [Env.mem, chain_eq, zero_mul, add_zero, zero_add, ← range_eq_Ico]
  --> o m : ℕ;  a : m ≤ 27;  b : o + m < pos
  --> ⊢ ↑(if 0 < pos then ∑ k ∈ range (min m 27), mag (2 ^ 60) (if o % 2 ^ 62 + k < pos - 1 then E.T (o % 2 ^ 62 + k) else junk (o % 2 ^ 62 + k)) else 0) = ∑ k ∈ range m, |↑(E.T (o + k)) - 2 ^ 60|
  · rw [if_pos (by omega), min_eq_left a, Nat.cast_sum, Nat.mod_eq_of_lt (by omega)]
    --> ⊢ ∑ x ∈ range m, ↑(mag (2 ^ 60) (if o + x < pos - 1 then E.T (o + x) else junk (o + x))) = …
    exact sum_congr rfl fun k hk => by rw [mem_range] at hk; /-> k : ℕ;  hk : k < m  ⊢ ↑(mag (2 ^ 60) (if o + k < pos - 1 then E.T (o + k) else junk (o + k))) = |↑(E.T (o + k)) - 2 ^ 60| -/ rw [cast_mag, if_pos (by omega), Nat.cast_pow, Nat.cast_ofNat]
  --> o0 o1 t m : ℕ;  a : t + m < 65536
  --> b : ∀ k < m, o0 + E.p (t + k) 0 + 1 < pos ∧ o1 + E.p (t + k) 1 + 1 < pos  ⊢ (long)
  rcases m.eq_zero_or_pos with rfl | m0
  --> a : t + 0 < 65536;  b : ∀ k < 0, o0 + E.p (t + k) 0 + 1 < pos ∧ o1 + E.p (t + k) 1 + 1 < pos
  --> ⊢ (long)
  · simp
  --> m0 : m > 0  ⊢ (long)
  have := b 0 m0
  --> this : o0 + E.p (t + 0) 0 + 1 < pos ∧ o1 + E.p (t + 0) 1 + 1 < pos  ⊢ (long)
  rw [if_pos (by omega), sum_tsub_distrib _ fun _ _ => le_term _ _, sum_const, card_range, smul_eq_mul, sum_congr rfl fun k hk => ?_]
  --> k : ℕ;  hk : k ∈ range (min m 12)  ⊢ (long)
  have := b k (by grind)
  --> this : o0 + E.p (t + k) 0 + 1 < pos ∧ o1 + E.p (t + k) 1 + 1 < pos  ⊢ (long)
  rw [Nat.mod_eq_of_lt (a := t) (by omega), Nat.mod_eq_of_lt (a := o0) (by omega), Nat.mod_eq_of_lt (a := o1) (by omega)]
  --> ⊢ term (if o0 + E.pair (2 * t + 2 * k) % 65536 < pos - 1 then E.T (o0 + E.pair (2 * t + 2 * k) % 65536) else junk (o0 + E.pair (2 * t + 2 * k) % 65536)) (if o1 + E.pair (2 * t + (2 * k + 1)) % 65536 < pos - 1 then E.T (o1 + E.pair (2 * t + (2 * k + 1)) % 65536) else junk (o1 + E.pair (2 * t + (2 * k + 1)) % 65536)) = term (E.T (o0 + E.p (t + k) 0)) (E.T (o1 + E.p (t + k) 1))
  simp only [Env.p, mul_add, add_zero, add_assoc (2 * t)] at this ⊢
  --> this : o0 + E.pair (2 * t + 2 * k) % 65536 + 1 < pos ∧ o1 + E.pair (2 * t + (2 * k + 1)) % 65536 + 1 < pos
  --> ⊢ … = term (E.T (o0 + E.pair (2 * t + 2 * k) % 65536)) (E.T (o1 + E.pair (2 * t + (2 * k + 1)) % 65536))
  rw [if_pos (by omega), if_pos (by omega)]

#pause
noncomputable def Env.V (E : Env) (a : ℕ) : ℝ := E.T a - 2 ^ 60

noncomputable def Env.W (E : Env) (o k l : ℕ) : ℝ := E.V (o + ix k l)

noncomputable def Env.Old (E : Env) (pos a : ℕ) : Prop := a + 1 < pos ∧ E.T a < 2 ^ 61

theorem Mem.Reads.dot (h : M.Reads E pos) (ht : t + m < 65536) (H : ∀ k < m, E.Old pos (a + E.p (t + k) 0) ∧ E.Old pos (b + E.p (t + k) 1)) :
    |M.dot a b t m - m * 72057594037927940 - (∑ k ∈ range m, E.V (a + E.p (t + k) 0) * E.V (b + E.p (t + k) 1)) / 2 ^ 64| ≤ m * 2 := by
  obtain ⟨f, hf⟩ : ∃ f : ℕ → ℕ, ∀ k, term (E.T (a + E.p (t + k) 0)) (E.T (b + E.p (t + k) 1)) - 2 ^ 57 = f k := ⟨_, fun _ => rfl⟩
  have e (q) (hq : 12 * q ≤ m + 12) : ∑ k ∈ range q, M.blk a b (t + 12 * k) (m - 12 * k) = ∑ k ∈ range (min m (12 * q)), f k := by
    induction q with
    --> hq : 12 * 0 ≤ m + 12
    --> ⊢ ∑ k ∈ range 0, M.blk a b (t + 12 * k) (m - 12 * k) = ∑ k ∈ range (min m (12 * 0)), f k
    | zero => simp
    | succ q ih =>
      --> ih : 12 * q ≤ m + 12 → ∑ k ∈ range q, M.blk a b (t + 12 * k) (m - 12 * k) = ∑ k ∈ range (min m (12 * q)), f k
      --> hq : 12 * (q + 1) ≤ m + 12
      --> ⊢ ∑ k ∈ range (q + 1), M.blk a b (t + 12 * k) (m - 12 * k) = ∑ k ∈ range (min m (12 * (q + 1))), f k
      rw [sum_range_succ, ih (by omega), show min m (12 * (q + 1)) = 12 * q + min (m - 12 * q) 12 by omega, sum_range_add, min_eq_right (by omega),
        h.blk (by omega) fun k hk => by rw [add_assoc t]; /-> k : ℕ;  hk : k < m - 12 * q  ⊢ a + E.p (t + (12 * q + k)) 0 + 1 < pos ∧ b + E.p (t + (12 * q + k)) 1 + 1 < pos -/ exact (H _ (by omega)).imp (·.1) (·.1)]
      --> ⊢ ∑ k ∈ range (12 * q), f k + ∑ k ∈ range (min (m - 12 * q) 12), (term (E.T (a + E.p (t + 12 * q + k) 0)) (E.T (b + E.p (t + 12 * q + k) 1)) - 2 ^ 57) = ∑ x ∈ range (12 * q), f x + ∑ x ∈ range (min (m - 12 * q) 12), f (12 * q + x)
      simp only [add_assoc, hf]
  have e : M.dot a b t m = ∑ k ∈ range m, f k := by
    rw [Mem.dot]
    --> ⊢ (if m ≤ 12 then M.blk a b t m else (fun k => M.blk a b (t + 12 * k) (m - 12 * k)) 0 + (fun k => M.blk a b (t + 12 * k) (m - 12 * k)) 1 + if m ≤ 24 then 0 else ∑ k ∈ range ((m - 13) / 12), (fun k => M.blk a b (t + 12 * k) (m - 12 * k)) (2 + k)) = ∑ k ∈ range m, f k
    split_ifs with c d
    --> c : m ≤ 12  ⊢ M.blk a b t m = ∑ k ∈ range m, f k
    · simpa [c] using e 1 (by omega)
    --> c : ¬m ≤ 12;  d : m ≤ 24  ⊢ … + 0 = ∑ k ∈ range m, f k
    · simpa [d, sum_range_succ] using e 2 (by omega)
    --> c : ¬m ≤ 12;  d : ¬m ≤ 24  ⊢ … + … = ∑ k ∈ range m, f k
    · specialize e (2 + (m - 13) / 12) (by omega)
      --> e : ∑ k ∈ range (2 + (m - 13) / 12), M.blk a b (t + 12 * k) (m - 12 * k) = ∑ k ∈ range (min m (12 * (2 + (m - 13) / 12))), f k
      rwa [sum_range_add, min_eq_left (by omega), sum_range_succ, sum_range_one] at e
  suffices ∀ k ∈ range m, |f k - 72057594037927940 - E.V (a + E.p (t + k) 0) * E.V (b + E.p (t + k) 1) / 2 ^ 64| ≤ 2 by
    --> this : ∀ k ∈ range m, |↑(f k) - 72057594037927940 - E.V (a + E.p (t + k) 0) * E.V (b + E.p (t + k) 1) / 2 ^ 64| ≤ 2
    simpa [e, sum_div] using (abs_sum_le_sum_abs _ _).trans (sum_le_sum this)
  intro k hk
  --> k : ℕ;  hk : k ∈ range m
  specialize H k (mem_range.1 hk)
  --> H : E.Old pos (a + E.p (t + k) 0) ∧ E.Old pos (b + E.p (t + k) 1)
  rw [← hf, Nat.cast_sub (le_term _ _), Env.V, Env.V]
  --> ⊢ |↑(term (E.T (a + E.p (t + k) 0)) (E.T (b + E.p (t + k) 1))) - ↑(2 ^ 57) - 72057594037927940 - (↑(E.T (a + E.p (t + k) 0)) - 2 ^ 60) * (↑(E.T (b + E.p (t + k) 1)) - 2 ^ 60) / 2 ^ 64| ≤ 2
  exact le_of_eq_of_le (congrArg _ (by push_cast; ring)) (term_spec H.1.2 H.2.2)

#pause
theorem Env.Lists.range (h : E.Lists) (hk : k < 26) (hl : l < k + 2) (ab : a ≤ b) (hb : b ≤ k) : E.c k l a ≤ E.c k l b ∧
    (∀ t ∈ Ico (E.c k l a) (E.c k l b), ∀ r < 2, ∃ m < k, ∃ i < m + 2, E.p t r = ix m i) ∧
    ∀ x y, ∑ t ∈ Ico (E.c k l a) (E.c k l b), E.V (x + E.p t 0) * E.V (y + E.p t 1) = ∑ m ∈ Ico a b, cv (E.W x) (E.W y) (k - 1 - m) m l := by
  induction b, ab using Nat.le_induction with
  --> hb : a ≤ k
  --> ⊢ E.c k l a ≤ E.c k l a ∧ (∀ t ∈ Ico (E.c k l a) (E.c k l a), …) ∧ ∀ (x y : ℕ), ∑ t ∈ Ico (E.c k l a) (E.c k l a), … = ∑ m ∈ Ico a a, cv (E.W x) (E.W y) (k - 1 - m) m l
  | base => simp
  | succ b ab ih =>
    --> ih : b ≤ k → E.c k l a ≤ E.c k l b ∧ (∀ t ∈ Ico (E.c k l a) (E.c k l b), ∀ r < 2, ∃ m < k, ∃ i < m + 2, E.p t r = ix m i) ∧ ∀ (x y : ℕ), ∑ t ∈ Ico (E.c k l a) (E.c k l b), E.V (x + E.p t 0) * E.V (y + E.p t 1) = ∑ m ∈ Ico a b, cv (E.W x) (E.W y) (k - 1 - m) m l
    --> hb : b + 1 ≤ k
    --> ⊢ E.c k l a ≤ E.c k l (b + 1) ∧ (∀ t ∈ Ico (E.c k l a) (E.c k l (b + 1)), …) ∧ ∀ (x y : ℕ), ∑ t ∈ Ico (E.c k l a) (E.c k l (b + 1)), … = ∑ m ∈ Ico a (b + 1), cv (E.W x) (E.W y) (k - 1 - m) m l
    obtain ⟨i1, i2, i3⟩ := ih (by omega)
    --> i1 : E.c k l a ≤ E.c k l b
    --> i2 : ∀ t ∈ Ico (E.c k l a) (E.c k l b), ∀ r < 2, ∃ m < k, ∃ i < m + 2, E.p t r = ix m i
    --> i3 : ∀ (x y : ℕ), ∑ t ∈ Ico (E.c k l a) (E.c k l b), E.V (x + E.p t 0) * E.V (y + E.p t 1) = ∑ m ∈ Ico a b, cv (E.W x) (E.W y) (k - 1 - m) m l
    obtain ⟨e, H⟩ := (h.1 k hk l hl).2.2.2.2.2 b hb
    --> e : E.c k l (b + 1) = E.c k l b + (min (l + 1) (b + 2) - (l - (k - b)))
    --> H : ∀ t < min (l + 1) (b + 2) - (l - (k - b)), E.p (E.c k l b + t) 0 = ix (k - 1 - b) (l - (l - (k - b) + t)) ∧ E.p (E.c k l b + t) 1 = ix b (l - (k - b) + t)
    refine ⟨by omega, fun t ht r hr => ?_, fun x y => ?_⟩
    --> t : ℕ;  ht : t ∈ Ico (E.c k l a) (E.c k l (b + 1));  r : ℕ;  hr : r < 2
    --> ⊢ ∃ m < k, ∃ i < m + 2, E.p t r = ix m i
    · rw [mem_Ico] at ht
      --> ht : E.c k l a ≤ t ∧ t < E.c k l (b + 1)
      rcases lt_or_ge t (E.c k l b) with c | c
      --> c : t < E.c k l b
      · exact i2 t (mem_Ico.2 ⟨ht.1, c⟩) r hr
      --> c : E.c k l b ≤ t
      obtain ⟨t, rfl⟩ := Nat.exists_eq_add_of_le c
      --> ht : E.c k l a ≤ E.c k l b + t ∧ E.c k l b + t < E.c k l (b + 1);  c : E.c k l b ≤ E.c k l b + t
      --> ⊢ ∃ m < k, ∃ i < m + 2, E.p (E.c k l b + t) r = ix m i
      specialize H t (by omega)
      --> H : E.p (E.c k l b + t) 0 = ix (k - 1 - b) (l - (l - (k - b) + t)) ∧ E.p (E.c k l b + t) 1 = ix b (l - (k - b) + t)
      interval_cases r
      --> hr : 0 < 2  ⊢ ∃ m < k, ∃ i < m + 2, E.p (E.c k l b + t) 0 = ix m i
      exacts [⟨_, by omega, _, by omega, H.1⟩, ⟨_, by omega, _, by omega, H.2⟩]
    --> x y : ℕ
    rw [sum_Ico_succ_top ab, ← i3, ← sum_Ico_consecutive _ i1 (by omega), add_right_inj, cv, sum_Ico_eq_sum_range, sum_Ico_eq_sum_range, show k - 1 - b + 1 = k - b by omega]
    --> ⊢ ∑ k_1 ∈ Finset.range (E.c k l (b + 1) - E.c k l b), E.V (x + E.p (E.c k l b + k_1) 0) * E.V (y + E.p (E.c k l b + k_1) 1) = ∑ k_1 ∈ Finset.range (min (l + 1) (b + 2) - (l - (k - b))), E.W x (k - 1 - b) (l - (l - (k - b) + k_1)) * E.W y b (l - (k - b) + k_1)
    exact sum_congr (congrArg _ (by omega)) fun t ht => by simp only [H t (mem_range.1 ht), Env.W]

#pause
noncomputable def Env.Olds (E : Env) (pos k o : ℕ) : Prop := ∀ m < k, ∀ i < m + 2, E.Old pos (o + ix m i)

theorem Env.Lists.dot (h : E.Lists) (R : M.Reads E pos) (hk : k < 26) (hl : l < k + 2) (ha : E.Olds pos k a) (hb : E.Olds pos k b) (t m) (ht : E.c k l 0 ≤ t ∧ t + m ≤ E.c k l k) :
    |M.dot a b t m - m * 72057594037927940 - (∑ k ∈ .range m, E.V (a + E.p (t + k) 0) * E.V (b + E.p (t + k) 1)) / 2 ^ 64| ≤ m * 2 := by
  refine R.dot (ht.2.trans_lt (h.1 k hk l hl).2.2.2.1) fun s hs => ?_
  --> s : ℕ;  hs : s < m  ⊢ E.Old pos (a + E.p (t + s) 0) ∧ E.Old pos (b + E.p (t + s) 1)
  choose u hu v hv e using (h.range hk hl k.zero_le le_rfl).2.1 (t + s) (mem_Ico.2 (by omega))
  --> u : (r : ℕ) → r < 2 → ℕ;  hu : ∀ (r : ℕ) (a : r < 2), u r a < k;  v : (r : ℕ) → r < 2 → ℕ
  --> hv : ∀ (r : ℕ) (a : r < 2), v r a < u r a + 2
  --> e : ∀ (r : ℕ) (a : r < 2), E.p (t + s) r = ix (u r a) (v r a)
  rw [e 0 two_pos, e 1 one_lt_two]
  --> ⊢ E.Old pos (a + ix (u 0 ⋯) (v 0 ⋯)) ∧ E.Old pos (b + ix (u 1 ⋯) (v 1 ⋯))
  exact ⟨ha _ (hu ..) _ (hv ..), hb _ (hu ..) _ (hv ..)⟩

#pause
theorem Env.Lists.mul (h : E.Lists) (R : M.Reads E pos) (hk : k < 26) (hl : l < k + 2) (ha : E.Olds pos k a) (hb : E.Olds pos k b) (lo hi dY) :
    let t := E.c k l (k - hi); let m := E.c k l (min dY (k - lo)) - t
    m ≤ ix k l ∧ |M.dot a b t m - m * 72057594037927940 - mulP lo hi dY (E.W a) (E.W b) k l / 2 ^ 64| ≤ m * 2 := by
  intro t m
  --> t m : ℕ
  --> ⊢ m ≤ ix k l ∧ |↑(M.dot a b t m) - ↑m * 72057594037927940 - mulP lo hi dY (E.W a) (E.W b) k l / 2 ^ 64| ≤ ↑m * 2
  have le {a} (ha : a ≤ k) := And.intro (h.range hk hl a.zero_le ha).1 (h.range hk hl ha le_rfl).1
  --> le : ∀ {a : ℕ}, a ≤ k → E.c k l 0 ≤ E.c k l a ∧ E.c k l a ≤ E.c k l k
  have := le (k.sub_le hi)
  --> this : E.c k l 0 ≤ E.c k l (k - hi) ∧ E.c k l (k - hi) ≤ E.c k l k
  have := le (a := min dY (k - lo)) (by omega)
  --> this : E.c k l 0 ≤ E.c k l (min dY (k - lo)) ∧ E.c k l (min dY (k - lo)) ≤ E.c k l k
  obtain ⟨-, _, _, -⟩ := h.1 k hk l hl
  --> left✝¹ : E.c k l k = E.c k l 0 + E.c k l 30;  left✝ : E.c k l 30 ≤ ix k l
  refine ⟨by omega, le_of_eq_of_le ?_ (h.dot R hk hl ha hb t m (by omega))⟩
  --> ⊢ … = |↑(M.dot a b t m) - ↑m * 72057594037927940 - (∑ k ∈ Finset.range m, E.V (a + E.p (t + k) 0) * E.V (b + E.p (t + k) 1)) / 2 ^ 64|
  rw [← sum_Ico_eq_sum_range fun t => E.V (a + E.p t 0) * E.V (b + E.p t 1), mulP]
  --> ⊢ |… - (∑ m ∈ Ico (k - hi) (min dY (k - lo)), cv (E.W a) (E.W b) (k - 1 - m) m l) / 2 ^ 64| = |… - (∑ k ∈ Ico t (E.c k l (min dY (k - lo))), E.V (a + E.p k 0) * E.V (b + E.p k 1)) / 2 ^ 64|
  rcases le_total (k - hi) (min dY (k - lo)) with c | c
  --> c : k - hi ≤ min dY (k - lo)
  · rw [(h.range hk hl c (by omega)).2.2]
  --> c : min dY (k - lo) ≤ k - hi
  · rw [Ico_eq_empty_of_le c, Ico_eq_empty_of_le (h.range hk hl c (by omega)).1]; /-> ⊢ |… - (∑ m ∈ ∅, cv (E.W a) (E.W b) (k - 1 - m) m l) / 2 ^ 64| = |… - (∑ k ∈ ∅, …) / 2 ^ 64| -/ rfl

#pause
theorem Env.Lists.sq (h : E.Lists) (R : M.Reads E pos) (hk : k < 26) (hl : l < k + 2) (ha : E.Olds pos k a) {d} (hd : k < d) :
    let t := E.c k l 0; let m := E.c k l 30
    |2 * M.dot a a t (m / 2) + (if m % 2 = 0 then 0 else M.blk a a (t + m / 2) 1 : ℕ) - m * 72057594037927940 - mulP 0 d d (E.W a) (E.W a) k l / 2 ^ 64| ≤ m * 2 := by
  intro t m
  --> t m : ℕ
  --> ⊢ |2 * ↑(M.dot a a t (m / 2)) + ↑(if m % 2 = 0 then 0 else M.blk a a (t + m / 2) 1) - ↑m * 72057594037927940 - mulP 0 d d (E.W a) (E.W a) k l / 2 ^ 64| ≤ ↑m * 2
  obtain ⟨-, e : _ = t + m, -, -, s : ∀ i < m, E.p (t + (m - 1 - i)) 0 = E.p (t + i) 1, -⟩ := h.1 k hk l hl
  --> e : E.c k l k = t + m;  s : ∀ i < m, E.p (t + (m - 1 - i)) 0 = E.p (t + i) 1
  have d1 := abs_le.1 (h.dot R hk hl ha ha t (m / 2) (by omega))
  --> d1 : -(↑(m / 2) * 2) ≤ ↑(M.dot a a t (m / 2)) - ↑(m / 2) * 72057594037927940 - (∑ k ∈ Finset.range (m / 2), E.V (a + E.p (t + k) 0) * E.V (a + E.p (t + k) 1)) / 2 ^ 64 ∧ ↑(M.dot a a t (m / 2)) - ↑(m / 2) * 72057594037927940 - (∑ k ∈ Finset.range (m / 2), E.V (a + E.p (t + k) 0) * E.V (a + E.p (t + k) 1)) / 2 ^ 64 ≤ ↑(m / 2) * 2
  have d2 := abs_le.1 (h.dot R hk hl ha ha (t + m / 2) (m % 2) (by omega))
  --> d2 : -(↑(m % 2) * 2) ≤ ↑(M.dot a a (t + m / 2) (m % 2)) - ↑(m % 2) * 72057594037927940 - (∑ k ∈ Finset.range (m % 2), E.V (a + E.p (t + m / 2 + k) 0) * E.V (a + E.p (t + m / 2 + k) 1)) / 2 ^ 64 ∧ ↑(M.dot a a (t + m / 2) (m % 2)) - ↑(m % 2) * 72057594037927940 - (∑ k ∈ Finset.range (m % 2), E.V (a + E.p (t + m / 2 + k) 0) * E.V (a + E.p (t + m / 2 + k) 1)) / 2 ^ 64 ≤ ↑(m % 2) * 2
  let f (i) := E.V (a + E.p (t + i) 0) * E.V (a + E.p (t + i) 1)
  have e1 : mulP 0 d d (E.W a) (E.W a) k l = ∑ i ∈ .range (m / 2 + m % 2 + m / 2), f i := by
    rw [mulP, Nat.sub_eq_zero_of_le hd.le, Nat.sub_zero, min_eq_right hd.le, ← (h.range hk hl k.zero_le le_rfl).2.2, sum_Ico_eq_sum_range]
    --> ⊢ ∑ k_1 ∈ Finset.range (E.c k l k - E.c k l 0), E.V (a + E.p (E.c k l 0 + k_1) 0) * E.V (a + E.p (E.c k l 0 + k_1) 1) = …
    exact sum_congr (congrArg _ (by omega)) fun _ _ => rfl
  have e2 : ∑ i ∈ .range (m / 2), f (m / 2 + m % 2 + i) = ∑ i ∈ .range (m / 2), f i := by
    rw [← sum_range_reflect]
    --> ⊢ ∑ j ∈ Finset.range (m / 2), f (m / 2 + m % 2 + (m / 2 - 1 - j)) = ∑ i ∈ Finset.range (m / 2), f i
    refine sum_congr rfl fun i hi => ?_
    --> i : ℕ;  hi : i ∈ Finset.range (m / 2)  ⊢ f (m / 2 + m % 2 + (m / 2 - 1 - i)) = f i
    rw [mem_range] at hi
    --> hi : i < m / 2
    simp (disch := omega) only [f, ← s]
    --> ⊢ E.V (a + E.p (t + (m / 2 + m % 2 + (m / 2 - 1 - i))) 0) * E.V (a + E.p (t + (m - 1 - (m / 2 + m % 2 + (m / 2 - 1 - i)))) 0) = E.V (a + E.p (t + i) 0) * E.V (a + E.p (t + (m - 1 - i)) 0)
    rw [mul_comm]; /-> ⊢ … * E.V (a + E.p (t + (m / 2 + m % 2 + (m / 2 - 1 - i))) 0) = … -/ congr 5 <;> omega
  rw [e1, sum_range_add, e2, sum_range_add, abs_le, (dm m 2).1]
  rcases m.mod_two_eq_zero_or_one with c | c <;> simp [c, f, Mem.dot.eq_1 _ _ _ _ 1] at d2 ⊢ <;> constructor <;> linarith

#pause
end Hn.Tree


end

section -- 2.U.Atlas.C.Rows
namespace Hn.Tree
open Finset Push

noncomputable def Node.o (n : Node) (r : ℕ) : ℕ := n.base + r * n.wd

noncomputable def Env.err (E : Env) (n : Node) (r : ℕ) : ℕ := E.T (n.o r + (n.N + n.d + 1))

noncomputable def Env.Mod (E : Env) (n : Node) (r : ℕ) (f : ℂ) (z : ℂ × ℂ) : Prop := ‖f - poly n.d (E.W (n.o r)) z‖ ≤ E.err n r

variable {E : Env} {M : Mem} {n : Node} {pos j r s i k l m : ℕ} {z : ℂ × ℂ} {f : ℂ}

theorem Node.next (n : Node) (r) : n.o (r + 1) = n.o r + n.wd := by unfold o; /-> ⊢ n.base + (r + 1) * n.wd = n.base + r * n.wd + n.wd -/ ring

#pause
theorem Node.lt (n : Node) (h : r < s) : n.o r + n.wd ≤ n.o s := by rw [← next, o, o]; gcongr; /-> ⊢ r + 1 ≤ s -/ exact h

#pause
theorem Mem.Reads.total (R : M.Reads E pos) (h : i + 1 < pos) : total M.X i m = total E.T i m := by reads [Tree.total, R.X]

#pause
noncomputable def Node.Before (a b : Node) : Prop := ∀ r < a.rows + 2, ∀ s, a.o r + a.wd ≤ b.o s

namespace Env.Is
variable (h : E.Is j n)
include h

theorem N : ix n.d 0 = n.N := h.placed.1.symm

#pause
theorem top (c) : n.top + c * n.wd = n.o (n.rows + c) := by rw [h.placed.2.2.1, Node.o]; /-> ⊢ n.base + n.rows * n.wd + c * n.wd = n.base + (n.rows + c) * n.wd -/ ring

#pause
theorem size : n.wd = n.N + n.d + 2 ∧ 0 < n.d ∧ n.d ≤ 26 ∧ n.d + 2 < n.N ∧ n.N ≤ 379 := by
  obtain ⟨a, b, -, c, d, -⟩ := h.placed
  --> a : n.N = ix n.d 0;  b : n.wd = n.N + n.d + 2;  c : 0 < n.d;  d : n.d ≤ 26
  refine ⟨b, c, d, ?_, a ▸ ix_le d⟩
  --> ⊢ n.d + 2 < n.N
  have := ix_succ (n.d - 1)
  --> this : ix (n.d - 1 + 1) 0 = ix (n.d - 1) 0 + (n.d - 1) + 2
  have : 2 ≤ _ := ix_le (n.d - 1).zero_le
  --> this : 2 ≤ ix (n.d - 1) 0
  rw [Nat.sub_add_cancel c] at *
  --> this✝ : ix n.d 0 = ix (n.d - 1) 0 + (n.d - 1) + 2
  omega

#pause
theorem ix (hk : k < n.d) (hl : l < k + 2) : 2 ≤ ix k l ∧ ix k l < n.N := h.N ▸ ix_lt hk hl

#pause
theorem entry (r i) (hr : r < n.rows + 2 := by omega) (hi : i < n.wd := by omega) :
    ∃ M : Mem, M.Reads E (n.o r + i) ∧ E.T (n.o r + i) = E.body M n (n.o r + i) j r i := by
  obtain ⟨-, -, -, -, -, a, -, b, -⟩ := h.placed
  --> a : n.top + 2 * n.wd < 2 ^ 62
  --> b : (∑ k ∈ range ((n.top + 2 * n.wd) / 256 + 1 - n.base / 256), if E.own (n.base / 256 + k) = j then 0 else 1) = 0
  obtain ⟨junk, e⟩ := h.runs
  --> junk : ℕ → ℕ;  e : E.Runs junk
  have c := h.top 2 ▸ n.lt hr
  --> c : n.o r + n.wd ≤ n.top + 2 * n.wd
  have d : n.o r = n.base + r * n.wd := rfl
  have o := sum_eq_zero_iff.1 b ((n.o r + i) / 256 - n.base / 256) (mem_range.2 (by omega))
  --> o : (if E.own (n.base / 256 + ((n.o r + i) / 256 - n.base / 256)) = j then 0 else 1) = 0
  rw [Nat.add_sub_cancel' (by omega), Ne.ite_eq_left_iff (by simp)] at o
  --> o : E.own ((n.o r + i) / 256) = j
  refine ⟨_, reads junk (by omega), (e _).trans ?_⟩
  --> ⊢ (have j := E.own ((n.o r + i) / 256); have n_1 := E.nd j; E.body (E.mem (n.o r + i) junk) n_1 (n.o r + i) j ((n.o r + i - n_1.base) / n_1.wd) ((n.o r + i - n_1.base) % n_1.wd)) = E.body (E.mem (n.o r + i) junk) n (n.o r + i) j r i
  simp only [o, h.nd, (Nat.div_mod_unique (a := n.o r + i - n.base) (d := r) (i.zero_le.trans_lt hi)).2 ⟨by rw [mul_comm]; omega, hi⟩]

#pause
theorem sum (hr : r < n.rows + 2) (hm : m ≤ n.d) : (E.T (n.o r + (n.N + n.d) - m) : ℝ) = 2 ^ 60 + suf n.d (E.W (n.o r)) m := by
  have := h.size
  --> this : n.wd = n.N + n.d + 2 ∧ 0 < n.d ∧ n.d ≤ 26 ∧ n.d + 2 < n.N ∧ n.N ≤ 379
  rw [Nat.add_sub_assoc (by omega)]
  --> ⊢ ↑(E.T (n.o r + (n.N + n.d - m))) = 2 ^ 60 + suf n.d (E.W (n.o r)) m
  induction hm using Nat.decreasingInduction with
  | self =>
    --> ⊢ ↑(E.T (n.o r + (n.N + n.d - n.d))) = 2 ^ 60 + suf n.d (E.W (n.o r)) n.d
    obtain ⟨M, R, e⟩ := h.entry r n.N
    --> M : Mem;  R : M.Reads E (n.o r + n.N);  e : E.T (n.o r + n.N) = E.body M n (n.o r + n.N) j r n.N
    reads [body] at e
    --> e : E.T (n.o r + n.N) = 2 ^ 60
    norm_num [e, suf]
  | of_succ m hm ih =>
    --> hm : m < n.d;  ih : ↑(E.T (n.o r + (n.N + n.d - (m + 1)))) = 2 ^ 60 + suf n.d (E.W (n.o r)) (m + 1)
    obtain ⟨M, R, e⟩ := h.entry r (n.N + n.d - m)
    --> M : Mem;  R : M.Reads E (n.o r + (n.N + n.d - m))
    --> e : E.T (n.o r + (n.N + n.d - m)) = E.body M n (n.o r + (n.N + n.d - m)) j r (n.N + n.d - m)
    have := (h.ix hm (m + 1).lt_add_one).2
    --> this : Push.ix m (m + 1) < n.N
    reads [body, R.X, show n.wd - (n.N + n.d - m) = m + 1 + 1 by omega] at e
    --> e : E.T (n.o r + (n.N + n.d - m)) = E.T (n.o r + (n.N + n.d - m) - 1) + M.norm (n.o r + ((m + 1) * (m + 1 + 1) / 2 + 1)) (m + 1 + 1)
    rw [e, Nat.cast_add, Nat.add_sub_assoc (by omega), Nat.sub_sub, ih, suf_step hm, add_comm (nrm ..), add_assoc, add_right_inj, add_right_inj,
      R.norm (by omega) (by rw [add_assoc m]; unfold Push.ix at this; simp only [Nat.reduceAdd]; /-> this : (m + 1) * (m + 2) / 2 + (m + 1) + 1 < n.N  ⊢ n.o r + ((m + 1) * (m + 2) / 2 + 1) + (m + 2) < n.o r + (n.N + n.d - m) -/ omega)]
    --> ⊢ ∑ k ∈ range (m + 1 + 1), |↑(E.T (n.o r + ((m + 1) * (m + 1 + 1) / 2 + 1) + k)) - 2 ^ 60| = nrm (E.W (n.o r)) m
    exact sum_congr rfl fun l _ => by rw [W, ix_add, ← add_assoc _ (Push.ix m 0)]; /-> l : ℕ;  x✝ : l ∈ range (m + 2)  ⊢ |↑(E.T (n.o r + ((m + 1) * (m + 1 + 1) / 2 + 1) + l)) - 2 ^ 60| = |E.V (n.o r + Push.ix m 0 + l)| -/ rfl

#pause
theorem word (hr : r < n.rows + 2) (hk : k < n.d) (hl : l < k + 2) : 0 < E.T (n.o r + Push.ix k l) ∧ E.T (n.o r + Push.ix k l) < 2 ^ 61 := by
  have a : |E.W (n.o r) k l| ≤ suf n.d (E.W (n.o r)) 0 := (single_le_sum (fun l _ => abs_nonneg (E.W _ k l)) (mem_range.2 hl)).trans
    (single_le_sum (f := nrm _) (fun _ _ => nrm_nonneg) (mem_Ico.2 ⟨k.zero_le, hk⟩))
  have b : (E.T (n.o r + (n.N + n.d) - 0) : ℝ) < 2 ^ 61 := mod_cast (max_lt_iff.1 (h.ok r hr).2).2
  rw [abs_le, W, V] at a
  --> a : -suf n.d (E.W (n.o r)) 0 ≤ ↑(E.T (n.o r + Push.ix k l)) - 2 ^ 60 ∧ ↑(E.T (n.o r + Push.ix k l)) - 2 ^ 60 ≤ suf n.d (E.W (n.o r)) 0
  constructor <;> rify <;> linarith [h.sum hr n.d.zero_le]

#pause
theorem olds (hr : r < n.rows + 2) (hk : k ≤ n.d) (hp : n.o r + n.wd ≤ pos) : E.Olds pos k (n.o r) := fun m hm l hl =>
  ⟨by have := h.size; have := h.ix (hm.trans_le hk) hl; omega, (h.word hr (by omega) hl).2⟩

#pause
theorem suf (hr : r < n.rows + 2) (hm : m ≤ n.d) : (E.T (n.o r + (n.N + n.d) - m) - 2 ^ 60 : ℕ) = suf n.d (E.W (n.o r)) m := by
  rw [Nat.cast_sub (by rw [← Nat.cast_le (α := ℝ), h.sum hr hm]; norm_num [suf_nonneg]), h.sum hr hm]
  --> ⊢ 2 ^ 60 + Tree.suf n.d (E.W (n.o r)) m - ↑(2 ^ 60) = Tree.suf n.d (E.W (n.o r)) m
  norm_num

#pause
theorem total (hr : r < n.rows + 2) (hm : m ≤ n.d) (hz : ‖z‖ ≤ 1) (H : E.Mod n r f z) : ‖f - poly m (E.W (n.o r)) z‖ ≤ total E.T (n.o r + (n.N + n.d)) m := by
  rw [Tree.total, Nat.cast_add, h.suf hr hm]
  --> ⊢ ‖f - poly m (E.W (n.o r)) z‖ ≤ Tree.suf n.d (E.W (n.o r)) m + ↑(E.T (n.o r + (n.N + n.d) + 1))
  exact norm_trunc hz hm H

#pause
theorem tail (R : M.Reads E pos) (r s e lo hi dY dZ) (hp : dZ ≤ n.d ∧ r < n.rows + 2 ∧ s < n.rows + 2 ∧ n.o r + (n.N + n.d) < pos ∧ n.o s + (n.N + n.d) < pos := by omega) :
    ∑ k ∈ range n.d, nrm (E.W (n.o r)) k * (Tree.suf n.d (E.W (n.o s)) (cut lo hi dY dZ k) + (e : ℕ)) ≤
      tail M.X n.d (n.o r + (n.N + n.d)) (n.o s + (n.N + n.d)) e lo hi dY dZ * 2 ^ 60 := by
  obtain ⟨a, hr, hs, b, c⟩ := hp
  --> a : dZ ≤ n.d;  hr : r < n.rows + 2;  hs : s < n.rows + 2;  b : n.o r + (n.N + n.d) < pos
  --> c : n.o s + (n.N + n.d) < pos
  rw [Tree.tail, Nat.cast_sum, sum_mul]
  --> ⊢ … ≤ ∑ i ∈ range n.d, ↑(up (M.X (n.o r + (n.N + n.d) - i) - M.X (n.o r + (n.N + n.d) - (i + 1))) (M.X (n.o s + (n.N + n.d) - cut lo hi dY dZ i) - 2 ^ 60 + e)) * 2 ^ 60
  refine sum_le_sum fun k hk => le_of_eq_of_le ?_ (le_up _ _)
  --> k : ℕ;  hk : k ∈ range n.d
  --> ⊢ … = ↑(M.X (n.o r + (n.N + n.d) - k) - M.X (n.o r + (n.N + n.d) - (k + 1))) * ↑(M.X (n.o s + (n.N + n.d) - cut lo hi dY dZ k) - 2 ^ 60 + e)
  rw [mem_range] at hk
  --> hk : k < n.d
  have e := suf_step hk ▸ h.sum hr hk.le
  --> e : ↑(E.T (n.o r + (n.N + n.d) - k)) = 2 ^ 60 + (nrm (E.W (n.o r)) k + Tree.suf n.d (E.W (n.o r)) (k + 1))
  --> ⊢ nrm (E.W (n.o r)) k * (… + ↑e✝) = … * ↑(… + e✝)
  have f := h.sum hr (m := k + 1) hk
  --> f : ↑(E.T (n.o r + (n.N + n.d) - (k + 1))) = 2 ^ 60 + Tree.suf n.d (E.W (n.o r)) (k + 1)
  rw [Nat.cast_add, R.X (a := _ - cut ..) (by omega), h.suf hs (by unfold cut; split <;> omega), R.X (by omega), R.X (by omega),
    Nat.cast_sub (by rw [← Nat.cast_le (α := ℝ), e, f]; simp [nrm_nonneg]), e, f]
  --> ⊢ … = (2 ^ 60 + (nrm (E.W (n.o r)) k + Tree.suf n.d (E.W (n.o r)) (k + 1)) - (2 ^ 60 + Tree.suf n.d (E.W (n.o r)) (k + 1))) * (Tree.suf n.d (E.W (n.o s)) (cut lo hi dY dZ k) + ↑e✝)
  ring

#pause
theorem lip (R : M.Reads E (n.o r + (n.N + n.d + 1))) (hr : r < n.rows + 2) : ∃ A, Bd (poly n.d (E.W (n.o r))) A (M.lip n (n.o r + (n.N + n.d + 1)) (n.N + n.d + 1)) := by
  have := h.size
  --> this : n.wd = n.N + n.d + 2 ∧ 0 < n.d ∧ n.d ≤ 26 ∧ n.d + 2 < n.N ∧ n.N ≤ 379
  refine ⟨_, (bd_lip _ _).mono (fun _ => rfl) le_rfl (le_of_eq ?_)⟩
  --> ⊢ ∑ m ∈ range (n.d + 1), Tree.suf n.d (E.W (n.o r)) m = ↑(M.lip n (n.o r + (n.N + n.d + 1)) (n.N + n.d + 1))
  delta Mem.lip
  --> ⊢ … = ↑(M.norm (n.o r + (n.N + n.d + 1) - (n.N + n.d + 1) + n.N) n.d + (M.X (n.o r + (n.N + n.d + 1) - 1) - 2 ^ 60))
  rw [Nat.cast_add, R.norm (by omega) (by omega), sum_range_succ', ← h.suf hr n.d.zero_le, R.X (by omega), ← sum_range_reflect,
    show n.o r + (n.N + n.d + 1) - 1 = n.o r + (n.N + n.d) - 0 from rfl, add_left_inj]
  --> ⊢ ∑ j ∈ range n.d, Tree.suf n.d (E.W (n.o r)) (n.d - 1 - j + 1) = ∑ k ∈ range n.d, |↑(E.T (… + n.N + k)) - 2 ^ 60|
  refine sum_congr rfl fun k hk => (abs_of_nonneg suf_nonneg).symm.trans (congrArg _ (eq_sub_of_add_eq' ?_))
  --> k : ℕ;  hk : k ∈ range n.d  ⊢ 2 ^ 60 + Tree.suf n.d (E.W (n.o r)) (n.d - 1 - k + 1) = …
  rw [mem_range] at hk
  --> hk : k < n.d
  rw [← h.sum hr (by omega)]
  --> ⊢ ↑(E.T (n.o r + (n.N + n.d) - (n.d - 1 - k + 1))) = …
  congr 2; /-> ⊢ n.o r + (n.N + n.d) - (n.d - 1 - k + 1) = n.o r + (n.N + n.d + 1) - (n.N + n.d + 1) + n.N + k -/ omega

#pause
end Env.Is
end Hn.Tree


end

section -- 2.U.Atlas.C.Leaf
namespace Hn.Tree
open Finset Push

noncomputable section

noncomputable def Node.u (n : Node) : ℝ := n.sg / 2 ^ 120

noncomputable def Node.T (n : Node) (c : ℕ) : ℕ := if c = 0 then n.T0 else n.T1

noncomputable def Node.s (n : Node) (c : ℕ) : ℝ := (n.T c - 2 ^ 31) / 2 ^ 26

noncomputable def Node.ρ (n : Node) : ℕ := 5 + up (32 * n.N) n.sg

noncomputable def Env.y (E : Env) (n : Node) (r : ℕ) : ℝ := cen fun i => E.T (n.o r + i)

noncomputable def Env.coord (E : Env) (n : Node) (c : ℕ) (x : ℂ × ℂ) : ℂ := (x.2 - E.y n (n.time + 1) - n.s (1 - c) * (x.1 - E.y n n.time)) / n.u

noncomputable def Env.Init (E : Env) (n : Node) (φ : ℕ → ℕ → ℝ) : Prop := ∀ r < 2, |E.y n r - φ r 2| ≤ 6 / 2 ^ 120 ∧ ∀ l < 2, |E.W (n.o r) 0 l - φ r l / n.u| ≤ 1

noncomputable def Env.Claim (E : Env) (n first last : Node) (B : ℕ → ℂ × ℝ) : Prop := ∀ φ, E.Init first φ → ∀ z, ‖z‖ ≤ first.dv / 2 ^ 34 →
  ‖z‖ ≤ 1 ∧ Atlas.Tube B n.time (aff φ 0 z, aff φ 1 z) ∧ ∀ c < 2, E.Mod n (n.rows + c) (E.coord last c (F^[n.time] (aff φ 0 z, aff φ 1 z))) z

noncomputable def Env.row (E : Env) (n : Node) (r : ℕ) (z : ℂ × ℂ) : ℂ := E.y n r + n.u * poly n.d (E.W (n.o r)) z

end

variable {E : Env} {n : Node} {j r k l c : ℕ} {φ : ℕ → ℕ → ℝ}

theorem bd_smul {f A B} {u : ℝ} (h : 0 < u) (b : Bd f A B) : Bd (fun z => u * f z) (u * A) (u * B) := by
  simpa [abs_of_pos h] using (Bd.const u).mul b

#pause
theorem term_near {a b : ℕ} {x y : ℝ} (ha : a < 2 ^ 61) (hb : b < 2 ^ 61) (hx : |a - 2 ^ 60 - x| ≤ 1) (hy : |b - 2 ^ 60 - y| ≤ 1) :
    |term a b - 216172782113783812 - x * y / 2 ^ 64| ≤ 5 / 2 := by
  rw [abs_le]; /-> ⊢ -(5 / 2) ≤ … ∧ ↑(term a b) - 216172782113783812 - x * y / 2 ^ 64 ≤ 5 / 2 -/ constructor <;> linarith [abs_le.1 (term_spec ha hb), abs_mul_le hx hy, abs_mul_le hx (abs_word hb), abs_mul_le hy (abs_word ha)]

#pause
namespace Env.Is
variable (h : E.Is j n) (s : 0 < n.sg)
include h s

theorem leaf : n.Leaf j := (if_pos s).mp h.placed.2.2.2.2.2.2.2.2

#pause
theorem rows : n.rows = n.time + 2 ∧ n.sg ≤ 2 ^ 60 := let ⟨a, _, b, c, _⟩ := h.leaf s; ⟨c, a ▸ Nat.pow_le_pow_right two_pos b⟩

#pause
theorem square (hr : r < n.time) (hk : k < n.d) (hl : l < k + 2) : |E.W (n.o (r + 2)) k l -
    (2 * E.y n (r + 1) * E.W (n.o (r + 1)) k l + n.u * mulP 0 n.d n.d (E.W (n.o (r + 1))) (E.W (n.o (r + 1))) k l - E.W (n.o r) k l)| ≤ n.ρ := by
  obtain ⟨_, _, _, o1, o2⟩ : _ ∧ _ ∧ _ ∧ _ ∧ n.o (r + 2) = _ := ⟨h.size, h.rows s, h.ix hk hl, n.next r, n.next _⟩
  --> left✝² : n.wd = n.N + n.d + 2 ∧ 0 < n.d ∧ n.d ≤ 26 ∧ n.d + 2 < n.N ∧ n.N ≤ 379
  --> left✝¹ : n.rows = n.time + 2 ∧ n.sg ≤ 2 ^ 60;  left✝ : 2 ≤ Push.ix k l ∧ Push.ix k l < n.N
  --> o1 : n.o (r + 1) = n.o r + n.wd;  o2 : n.o (r + 2) = n.o (r + 1) + n.wd
  obtain ⟨M, R, e⟩ := h.entry (r + 2) (Push.ix k l)
  --> M : Mem;  R : M.Reads E (n.o (r + 2) + Push.ix k l)
  --> e : E.T (n.o (r + 2) + Push.ix k l) = E.body M n (n.o (r + 2) + Push.ix k l) j (r + 2) (Push.ix k l)
  have q := abs_le.1 (h.lists.sq R (by omega) hl (h.olds (r := r + 1) (by omega) hk.le (by omega)) hk)
  have w := (h.word (r := r + 2) (by omega) hk hl).1
  --> w : 0 < E.T (n.o (r + 2) + Push.ix k l)
  have x := (h.word (r := r + 1) (by omega) hk hl).2
  --> x : E.T (n.o (r + 1) + Push.ix k l) < 2 ^ 61
  have m1 := abs_mul_le (x := (E.T (n.o (r + 1) + 1) % 2 ^ 60 : ℕ)) (u := 2 ^ 60) (by norm_cast; omega) (abs_word x)
  --> m1 : -(2 ^ 60 * 2 ^ 60) ≤ ↑(E.T (n.o (r + 1) + 1) % 2 ^ 60) * (↑(E.T (n.o (r + 1) + Push.ix k l)) - 2 ^ 60) ∧ ↑(E.T (n.o (r + 1) + 1) % 2 ^ 60) * (↑(E.T (n.o (r + 1) + Push.ix k l)) - 2 ^ 60) ≤ 2 ^ 60 * 2 ^ 60
  have m2 : (E.c k l 30 : ℝ) ≤ n.N := by have := (h.lists.1 k (by omega) l hl).2.2.1; norm_cast; /-> this : E.c k l 30 ≤ Push.ix k l  ⊢ E.c k l 30 ≤ n.N -/ omega
  have lt : E.T (n.o (r + 1)) < 2 ^ 61 := (max_lt_iff.1 (h.ok _ (by omega)).2).1
  reads [body, show n.o (r + 2) - n.wd = n.o (r + 1) by omega] at e
  --> e : E.T (n.o (r + 2) + Push.ix k l) = E.square M n (Push.ix k l) (n.o (r + 1))
  simp (disch := omega) only [Env.square, R.X, Nat.mod_eq_of_lt lt, Nat.mod_eq_of_lt x, Nat.mod_eq_of_lt (show n.sg < 2 ^ 61 by omega),
    show n.o (r + 1) + Push.ix k l - n.wd = n.o r + Push.ix k l by omega] at e
  simp only [Env.c, add_zero] at q m2
  --> m2 : ↑(E.cum (32 * Push.ix k l + 30)) ≤ ↑n.N
  generalize E.cum (_ + 30) = m at e q m2
  --> m : ℕ;  m2 : ↑m ≤ ↑n.N
  generalize M.dot _ _ _ _ = a, ite (m % 2 = 0) 0 (M.blk ..) = b at e q
  --> a b : ℕ
  --> e : E.T (n.o (r + 2) + Push.ix k l) = if min ((2 ^ 56 + 2 * a + b - 72057594037927940 * m) * 16) (2 ^ 61) % 2 ^ 61 ≠ 0 then 2305843009213693953 + mh (2 * E.T (n.o (r + 1))) (E.T (n.o (r + 1) + Push.ix k l)) + mh (min ((2 ^ 56 + 2 * a + b - 72057594037927940 * m) * 16) (2 ^ 61)) n.sg - (2 * E.T (n.o (r + 1)) + n.sg + E.T (n.o r + Push.ix k l)) else 0
  --> q : -(↑m * 2) ≤ 2 * ↑a + ↑b - ↑m * 72057594037927940 - mulP 0 n.d n.d (E.W (n.o (r + 1))) (E.W (n.o (r + 1))) k l / 2 ^ 64 ∧ 2 * ↑a + ↑b - ↑m * 72057594037927940 - mulP 0 n.d n.d (E.W (n.o (r + 1))) (E.W (n.o (r + 1))) k l / 2 ^ 64 ≤ ↑m * 2
  generalize eq : min (_ * 16) _ = Q at e
  --> Q : ℕ;  eq : min ((2 ^ 56 + 2 * a + b - 72057594037927940 * m) * 16) (2 ^ 61) = Q
  --> e : E.T (n.o (r + 2) + Push.ix k l) = if Q % 2 ^ 61 ≠ 0 then … + mh Q n.sg - … else 0
  split_ifs at e with c; swap; /-> c : ¬Q % 2 ^ 61 ≠ 0;  e : E.T (n.o (r + 2) + Push.ix k l) = 0 -/ omega
  --> c : Q % 2 ^ 61 ≠ 0;  e : E.T (n.o (r + 2) + Push.ix k l) = …
  replace eq : (Q + 72057594037927940 * m * 16 : ℝ) = (2 ^ 56 + 2 * a + b) * 16 := by norm_cast; clear * - eq c; /-> ⊢ Q + 72057594037927940 * m * 16 = (2 ^ 56 + 2 * a + b) * 16 -/ omega
  have m3 := abs_mul_le (Nat.abs_cast n.sg).le (y := Q - 2 ^ 60 - mulP 0 n.d n.d (E.W (n.o (r + 1))) (E.W (n.o (r + 1))) k l / 2 ^ 60) (v := 32 * n.N)
    (by rw [abs_le]; /-> ⊢ -(32 * ↑n.N) ≤ ↑Q - 2 ^ 60 - … / 2 ^ 60 ∧ ↑Q - 2 ^ 60 - mulP 0 n.d n.d (E.W (n.o (r + 1))) (E.W (n.o (r + 1))) k l / 2 ^ 60 ≤ 32 * ↑n.N -/ constructor <;> linarith only [q, m2, eq])
  --> m3 : -(↑n.sg * (32 * ↑n.N)) ≤ ↑n.sg * (↑Q - 2 ^ 60 - mulP 0 n.d n.d (E.W (n.o (r + 1))) (E.W (n.o (r + 1))) k l / 2 ^ 60) ∧ ↑n.sg * (↑Q - 2 ^ 60 - mulP 0 n.d n.d (E.W (n.o (r + 1))) (E.W (n.o (r + 1))) k l / 2 ^ 60) ≤ ↑n.sg * (32 * ↑n.N)
  have m4 := And.intro (mh_spec (2 * E.T (n.o (r + 1))) (E.T (n.o (r + 1) + Push.ix k l))) (And.intro (mh_spec Q n.sg) (le_up (32 * n.N) n.sg))
  --> m4 : (↑(mh (2 * E.T (n.o (r + 1))) (E.T (n.o (r + 1) + Push.ix k l))) * 2 ^ 60 ≤ ↑(2 * E.T (n.o (r + 1))) * ↑(E.T (n.o (r + 1) + Push.ix k l)) ∧ ↑(2 * E.T (n.o (r + 1))) * ↑(E.T (n.o (r + 1) + Push.ix k l)) ≤ (↑(mh (2 * E.T (n.o (r + 1))) (E.T (n.o (r + 1) + Push.ix k l))) + 2) * 2 ^ 60) ∧ (↑(mh Q n.sg) * 2 ^ 60 ≤ ↑Q * ↑n.sg ∧ ↑Q * ↑n.sg ≤ (↑(mh Q n.sg) + 2) * 2 ^ 60) ∧ ↑(32 * n.N) * ↑n.sg ≤ ↑(up (32 * n.N) n.sg) * 2 ^ 60
  generalize mulP _ _ _ _ _ k l = P at m3 ⊢
  --> P : ℝ
  --> m3 : -(↑n.sg * (32 * ↑n.N)) ≤ ↑n.sg * (↑Q - 2 ^ 60 - P / 2 ^ 60) ∧ ↑n.sg * (↑Q - 2 ^ 60 - P / 2 ^ 60) ≤ ↑n.sg * (32 * ↑n.N)
  --> ⊢ |E.W (n.o (r + 2)) k l - (2 * E.y n (r + 1) * E.W (n.o (r + 1)) k l + n.u * P - E.W (n.o r) k l)| ≤ ↑n.ρ
  simp only [W, V, e, Nat.cast_sub (Nat.lt_of_sub_pos (e ▸ w)).le, abs_le, Env.y, cen, Node.u, Node.ρ, add_zero]
  reals at m1 m4 ⊢
  --> m1 : -(2 ^ 60 * 2 ^ 60) ≤ ↑(E.T (n.o (r + 1) + 1) % 1152921504606846976) * … ∧ ↑(E.T (n.o (r + 1) + 1) % 1152921504606846976) * … ≤ 2 ^ 60 * 2 ^ 60
  --> m4 : (… ≤ 2 * ↑(E.T (n.o (r + 1))) * ↑(E.T (n.o (r + 1) + Push.ix k l)) ∧ 2 * ↑(E.T (n.o (r + 1))) * ↑(E.T (n.o (r + 1) + Push.ix k l)) ≤ …) ∧ … ∧ 32 * ↑n.N * ↑n.sg ≤ ↑(up (32 * n.N) n.sg) * 2 ^ 60
  --> ⊢ (long)
  constructor <;> linarith only [m1, m3, m4]

#pause
theorem round {f A} {x : ℝ} {a b : ℕ → ℕ → ℝ} (hx : |x| ≤ 6 / 2 ^ 120) (ha : ∀ k < n.d, ∀ l < k + 2, |a k l - b k l| ≤ n.ρ) (hf : Bd f A (2 * n.d * A)) :
    Bd (fun z => x + n.u * (poly n.d a z - poly n.d b z - f z)) (n.u * (A + n.N * n.ρ)) (2 * n.d * (n.u * (A + n.N * n.ρ))) := by
  have u : 0 < n.u := by unfold Node.u; /-> ⊢ 0 < ↑n.sg / 2 ^ 120 -/ positivity
  have : (1 * 5 : ℝ) ≤ n.sg * n.ρ := mod_cast Nat.mul_le_mul s (Nat.le_add_right ..)
  refine ((Bd.const x).add (bd_smul u ((bd_near ha).sub hf))).mono (fun _ => rfl) ?_ ?_ <;> rw [h.N]
  --> ⊢ ‖↑x‖ + n.u * ((↑n.N - 2) * ↑n.ρ + A) ≤ n.u * (A + ↑n.N * ↑n.ρ)
  · rw [Complex.norm_real, Real.norm_eq_abs, Node.u]; /-> ⊢ |x| + ↑n.sg / 2 ^ 120 * ((↑n.N - 2) * ↑n.ρ + A) ≤ ↑n.sg / 2 ^ 120 * (A + ↑n.N * ↑n.ρ) -/ linarith
  --> ⊢ 0 + n.u * (↑n.d * ((↑n.N - 2) * ↑n.ρ) + 2 * ↑n.d * A) ≤ 2 * ↑n.d * (n.u * (A + ↑n.N * ↑n.ρ))
  · linarith [show 0 ≤ n.u * n.d * n.ρ * (n.N + 2) by positivity]

#pause
theorem gain (hr : r < n.time + 2) : ∃ (A : ℝ) (L t : ℕ), Bd (E.row n r) A (n.u * (2 ^ 50 * (L + 1))) ∧
    Bd (fun z => n.u * (poly n.d (E.W (n.o r)) z * poly n.d (E.W (n.o r)) z - poly n.d (mulP 0 n.d n.d (E.W (n.o r)) (E.W (n.o r))) z)) t (2 * n.d * t) ∧
    E.err n r = (if r = 0 then 0 else E.err n (r - 1)) + (if r < 2 then 4 else 1) * ((L + 1) * (t + n.N * n.ρ)) := by
  have := And.intro h.size (h.rows s)
  --> this : (n.wd = n.N + n.d + 2 ∧ 0 < n.d ∧ n.d ≤ 26 ∧ n.d + 2 < n.N ∧ n.N ≤ 379) ∧ n.rows = n.time + 2 ∧ n.sg ≤ 2 ^ 60
  have u : 0 < n.u := by unfold Node.u; positivity
  obtain ⟨M, R, e⟩ := h.entry r (n.N + n.d + 1)
  --> M : Mem;  R : M.Reads E (n.o r + (n.N + n.d + 1))
  --> e : E.T (n.o r + (n.N + n.d + 1)) = E.body M n (n.o r + (n.N + n.d + 1)) j r (n.N + n.d + 1)
  obtain ⟨A, b⟩ := h.lip R (by omega)
  --> A : ℝ;  b : Bd (poly n.d (E.W (n.o r))) A ↑(M.lip n (n.o r + (n.N + n.d + 1)) (n.N + n.d + 1))
  have t := h.tail R r r 0 0 n.d n.d n.d
  --> t : ∑ k ∈ range n.d, nrm (E.W (n.o r)) k * (Tree.suf n.d (E.W (n.o r)) (cut 0 n.d n.d n.d k) + ↑0) ≤ ↑(Tree.tail M.X n.d (n.o r + (n.N + n.d)) (n.o r + (n.N + n.d)) 0 0 n.d n.d n.d) * 2 ^ 60
  reads [body, Env.leaf, show n.o r + (n.N + n.d + 1) - 1 = n.o r + (n.N + n.d) from rfl] at e
  --> e : E.T (n.o r + (n.N + n.d + 1)) = (if r = 0 then 0 else M.X (n.o r + (n.N + n.d + 1) - n.wd)) + (if r < 2 then 4 else 1) * ((M.lip n (n.o r + (n.N + n.d + 1)) (n.N + n.d + 1) / 2 ^ 50 + 1) * (up (Tree.tail M.X n.d (n.o r + (n.N + n.d)) (n.o r + (n.N + n.d)) 0 0 n.d n.d n.d) n.sg + n.N * (5 + up (32 * n.N) n.sg)))
  generalize M.lip _ _ _ = L, Tree.tail _ _ _ _ _ _ _ _ _ = T at e b t
  --> L T : ℕ
  --> e : E.T (n.o r + (n.N + n.d + 1)) = … + (if r < 2 then 4 else 1) * ((L / 2 ^ 50 + 1) * (up T n.sg + n.N * (5 + up (32 * n.N) n.sg)))
  --> b : Bd (poly n.d (E.W (n.o r))) A ↑L
  --> t : ∑ k ∈ range n.d, nrm (E.W (n.o r)) k * (Tree.suf n.d (E.W (n.o r)) (cut 0 n.d n.d n.d k) + ↑0) ≤ ↑T * 2 ^ 60
  simp only [Nat.cast_zero, add_zero] at t
  --> t : ∑ x ∈ range n.d, nrm (E.W (n.o r)) x * Tree.suf n.d (E.W (n.o r)) (cut 0 n.d n.d n.d x) ≤ ↑T * 2 ^ 60
  replace t := (mul_le_mul_of_nonneg_left t u.le).trans (show _ ≤ (up T n.sg : ℝ) by unfold Node.u; /-> ⊢ ↑n.sg / 2 ^ 120 * (↑T * 2 ^ 60) ≤ ↑(up T n.sg) -/ linarith [le_up T n.sg])
  --> t : n.u * ∑ x ∈ range n.d, nrm (E.W (n.o r)) x * Tree.suf n.d (E.W (n.o r)) (cut 0 n.d n.d n.d x) ≤ ↑(up T n.sg)
  refine ⟨_, L / 2 ^ 50, _, ((Bd.const _).add (bd_smul u b)).mono (fun _ => rfl) le_rfl ?_,
    (bd_smul u (bd_mul _ _ _ _ _ le_rfl)).mono (fun _ => rfl) t (by grw [← t, mul_left_comm]), e.trans (congrArg (· + _) ?_)⟩
  --> ⊢ 0 + n.u * ↑L ≤ n.u * (2 ^ 50 * (↑(L / 2 ^ 50) + 1))
  · rw [zero_add]; gcongr; norm_cast; /-> ⊢ L ≤ 2 ^ 50 * (L / 2 ^ 50 + 1) -/ omega
  --> ⊢ (if r = 0 then 0 else M.X (n.o r + (n.N + n.d + 1) - n.wd)) = if r = 0 then 0 else E.err n (r - 1)
  rcases r with _ | r; rfl
  --> hr : r + 1 < n.time + 2;  R : M.Reads E (n.o (r + 1) + (n.N + n.d + 1))
  --> e : E.T (n.o (r + 1) + (n.N + n.d + 1)) = (if r + 1 = 0 then 0 else M.X (n.o (r + 1) + (n.N + n.d + 1) - n.wd)) + (if r + 1 < 2 then 4 else 1) * …
  --> b : Bd (poly n.d (E.W (n.o (r + 1)))) A ↑L
  --> t : n.u * ∑ x ∈ range n.d, nrm (E.W (n.o (r + 1))) x * Tree.suf n.d (E.W (n.o (r + 1))) (cut 0 n.d n.d n.d x) ≤ ↑(up T n.sg)
  --> ⊢ (if r + 1 = 0 then 0 else M.X (n.o (r + 1) + (n.N + n.d + 1) - n.wd)) = if r + 1 = 0 then 0 else E.err n (r + 1 - 1)
  rw [R.X (by omega), n.next, add_right_comm, Nat.add_sub_cancel]; /-> ⊢ (if r + 1 = 0 then 0 else E.T (n.o r + (n.N + n.d + 1))) = if r + 1 = 0 then 0 else E.err n (r + 1 - 1) -/ rfl

#pause
theorem first (I : E.Init n φ) (hr : r < 2) : Bd (fun z => E.row n r z - aff φ r z) (n.u * (0 + n.N * n.ρ)) (2 * n.d * (n.u * (0 + n.N * n.ρ))) := by
  have := And.intro h.size (h.rows s)
  --> this : (n.wd = n.N + n.d + 2 ∧ 0 < n.d ∧ n.d ≤ 26 ∧ n.d + 2 < n.N ∧ n.N ≤ 379) ∧ n.rows = n.time + 2 ∧ n.sg ≤ 2 ^ 60
  have u : (n.u : ℂ) ≠ 0 := by simp [Node.u, s.ne']
  refine (h.round s (I r hr).1 (a := E.W (n.o r)) (b := fun k l => if k < 1 then φ r l / n.u else 0) (fun k hk l hl => ?_) (by simpa using Bd.const 0)).mono (fun z => ?_) le_rfl le_rfl
  --> k : ℕ;  hk : k < n.d;  l : ℕ;  hl : l < k + 2
  --> ⊢ |E.W (n.o r) k l - if k < 1 then φ r l / n.u else 0| ≤ ↑n.ρ
  · split_ifs with c
    --> c : k < 1  ⊢ |E.W (n.o r) k l - φ r l / n.u| ≤ ↑n.ρ
    · obtain rfl := Nat.lt_one_iff.1 c
      --> hk : 0 < n.d;  hl : l < 0 + 2;  c : 0 < 1  ⊢ |E.W (n.o r) 0 l - φ r l / n.u| ≤ ↑n.ρ
      exact ((I r hr).2 l hl).trans (by norm_cast; unfold Node.ρ; /-> ⊢ 1 ≤ 5 + up (32 * n.N) n.sg -/ omega)
    --> c : ¬k < 1  ⊢ |E.W (n.o r) k l - 0| ≤ ↑n.ρ
    have := h.ix hk hl
    --> this : 2 ≤ Push.ix k l ∧ Push.ix k l < n.N
    have : 4 ≤ Push.ix k l := ix_add k l ▸ le_add_right (ix_le (not_lt.1 c))
    obtain ⟨M, R, e⟩ := h.entry r (Push.ix k l)
    --> M : Mem;  R : M.Reads E (n.o r + Push.ix k l)
    --> e : E.T (n.o r + Push.ix k l) = E.body M n (n.o r + Push.ix k l) j r (Push.ix k l)
    reads [body, Env.leaf] at e
    --> e : E.T (n.o r + Push.ix k l) = 2 ^ 60
    norm_num [W, V, e]
  --> z : ℂ × ℂ
  --> ⊢ E.row n r z - aff φ r z = ↑(E.y n r - φ r 2) + ↑n.u * (poly n.d (E.W (n.o r)) z - poly n.d (fun k l => if k < 1 then φ r l / n.u else 0) z - 0)
  rw [poly_ite this.1.2.1, poly.eq_1 1]
  --> ⊢ E.row n r z - aff φ r z = ↑(E.y n r - φ r 2) + ↑n.u * (poly n.d (E.W (n.o r)) z - ∑ k ∈ range 1, hom (fun k l => φ r l / n.u) k z - 0)
  simp [hom, sum_range_succ, row, aff]; field_simp; /-> ⊢ ↑(E.y n r) + ↑n.u * poly n.d (E.W (n.o r)) z - (↑(φ r 0) * z.1 + ↑(φ r 1) * z.2 + ↑(φ r 2)) = ↑(E.y n r) - ↑(φ r 2) + (↑n.u * poly n.d (E.W (n.o r)) z - (↑(φ r 0) * z.1 + ↑(φ r 1) * z.2)) -/ ring

#pause
theorem near (I : E.Init n φ) {e : ℝ} (e0 : 0 < e) (he : 2 ^ 50 * E.err n (n.time + 1) * (1 + 2 * n.d * e) < e * |φ 0 0 / n.u * (φ 1 1 / n.u) - φ 0 1 / n.u * (φ 1 0 / n.u)|)
    (k) (hk : k ≤ n.time) : Near (fun z => F^[k] (aff φ 0 z, aff φ 1 z)) (E.row n k) (E.row n (k + 1)) e := by
  obtain ⟨⟨_, _, d1, _, N1⟩, _, s1⟩ := And.intro h.size (h.rows s)
  --> left✝³ : n.wd = n.N + n.d + 2;  left✝² : 0 < n.d;  d1 : n.d ≤ 26;  left✝¹ : n.d + 2 < n.N
  --> N1 : n.N ≤ 379;  left✝ : n.rows = n.time + 2;  s1 : n.sg ≤ 2 ^ 60
  have u : 0 < n.u := by unfold Node.u; positivity
  choose! A L t hL ht he using fun r => h.gain s (r := r)
  --> A : ℕ → ℝ;  L t : ℕ → ℕ;  hL : ∀ r < n.time + 2, Bd (E.row n r) (A r) (n.u * (2 ^ 50 * (↑(L r) + 1)))
  --> ht : ∀ r < n.time + 2, Bd (fun z => ↑n.u * (poly n.d (E.W (n.o r)) z * poly n.d (E.W (n.o r)) z - poly n.d (mulP 0 n.d n.d (E.W (n.o r)) (E.W (n.o r))) z)) (↑(t r)) (2 * ↑n.d * ↑(t r))
  --> he : ∀ r < n.time + 2, E.err n r = (if r = 0 then 0 else E.err n (r - 1)) + (if r < 2 then 4 else 1) * ((L r + 1) * (t r + n.N * n.ρ))
  have sum (i) (hi : i ≤ n.time) : E.err n (i + 1) = 4 * ((L 0 + 1) * (t 0 + n.N * n.ρ)) + 3 * ((L 1 + 1) * (t 1 + n.N * n.ρ)) + ∑ j ∈ range (i + 1), (L (j + 1) + 1) * (t (j + 1) + n.N * n.ρ) := by
    induction i with
    --> hi : 0 ≤ n.time  ⊢ E.err n (0 + 1) = … + ∑ j ∈ range (0 + 1), …
    | zero => simp [he 1, he 0]; /-> ⊢ 4 * ((L 0 + 1) * (t 0 + n.N * n.ρ)) + 4 * ((L 1 + 1) * (t 1 + n.N * n.ρ)) = … + (L 1 + 1) * (t 1 + n.N * n.ρ) -/ ring
    --> ih : i ≤ n.time → E.err n (i + 1) = 4 * ((L 0 + 1) * (t 0 + n.N * n.ρ)) + 3 * ((L 1 + 1) * (t 1 + n.N * n.ρ)) + ∑ j ∈ range (i + 1), (L (j + 1) + 1) * (t (j + 1) + n.N * n.ρ)
    --> hi : i + 1 ≤ n.time  ⊢ E.err n (i + 1 + 1) = … + ∑ j ∈ range (i + 1 + 1), …
    | succ i ih => rw [he _ (by omega), Nat.add_sub_cancel, ih (by omega), sum_range_succ _ (i + 1)]; /-> ⊢ (if i + 1 + 1 = 0 then 0 else … + ∑ j ∈ range (i + 1), …) + (if i + 1 + 1 < 2 then 4 else 1) * ((L (i + 1 + 1) + 1) * (t (i + 1 + 1) + n.N * n.ρ)) = 4 * ((L 0 + 1) * (t 0 + n.N * n.ρ)) + 3 * ((L 1 + 1) * (t 1 + n.N * n.ρ)) + (∑ x ∈ range (i + 1), (L (x + 1) + 1) * (t (x + 1) + n.N * n.ρ) + (L (i + 1 + 1) + 1) * (t (i + 1 + 1) + n.N * n.ρ)) -/ simp [add_assoc]
  have r0 : 0 < n.N * n.ρ := Nat.mul_pos (by omega) (by simp [Node.ρ])
  have r1 : 2 * n.d * (n.N * n.ρ) ≤ 2 ^ 50 := by
    have : mh (32 * n.N) n.sg * 2 ^ 60 ≤ 32 * 379 * 2 ^ 60 := le_trans (mod_cast (mh_spec _ _).1) (by gcongr)
    grw [d1, N1, Node.ρ, up]; /-> ⊢ 2 * 26 * (379 * (5 + (mh (32 * n.N) n.sg + 2))) ≤ 2 ^ 50 -/ omega
  have le : (2 * (2 ^ 50 * (L 0 + L 1 + 1)) + 2 * n.d * (n.N * n.ρ)) * (n.N * n.ρ) + 2 ^ 50 * ∑ j ∈ range k, (L (j + 1) + 1) * (t (j + 1) + n.N * n.ρ) < 2 ^ 50 * E.err n (n.time + 1) := by
    grw [r1, sum_le_sum_of_subset (range_mono hk), sum _ le_rfl, sum_range_succ, ← (t 0).zero_le, ← (t 1).zero_le, ← Nat.le_add_right (∑ _ ∈ _, _)]
    --> ⊢ (2 * (2 ^ 50 * (L 0 + L 1 + 1)) + 2 ^ 50) * (n.N * n.ρ) + 2 ^ 50 * ∑ x ∈ range n.time, (L (x + 1) + 1) * (t (x + 1) + n.N * n.ρ) < 2 ^ 50 * (4 * ((L 0 + 1) * (0 + n.N * n.ρ)) + 3 * ((L 1 + 1) * (0 + n.N * n.ρ)) + ∑ x ∈ range n.time, (L (x + 1) + 1) * (t (x + 1) + n.N * n.ρ))
    linarith only [r0, (L 0 * (n.N * n.ρ)).zero_le, (L 1 * (n.N * n.ρ)).zero_le]
  have E0 : 0 < E.err n (n.time + 1) := Nat.pos_of_mul_pos_left (Nat.zero_lt_of_lt le)
  refine near_of_pseudo_orbit (A := A) (L := fun r => n.u * (2 ^ 50 * (L r + 1))) (t := fun r => n.u * (t r + n.N * n.ρ)) (σ := n.u * (2 ^ 50 * (L 0 + L 1 + 1)))
    (E := n.u ^ 2 * (2 ^ 50 * E.err n (n.time + 1))) (Δ := |φ 0 0 * φ 1 1 - φ 1 0 * φ 0 1|) (by positivity) (fun z => ?_) (h.first s I two_pos) (h.first s I one_lt_two)
    (fun r hr => ⟨by positivity, fun _ => by gcongr; interval_cases r <;> simp, hL r (by omega)⟩) (fun r hr => ?_) ?_ (by positivity) e0 ?_
  --> z : ℂ × ℂ  ⊢ |φ 0 0 * φ 1 1 - φ 1 0 * φ 0 1| ≤ ‖jac (aff φ 0) (aff φ 1) z‖
  · have e (r) : aff φ r = chart ℂ 0 0 (φ r 2) (φ r 0) (φ r 1) := funext fun z => by simp [aff, chart, curve]; /-> r : ℕ  ⊢ ↑(φ r 0) * z.1 + ↑(φ r 1) * z.2 + ↑(φ r 2) = ↑(φ r 2) + z.1 * ↑(φ r 0) + z.2 * ↑(φ r 1) -/ ring
    rw [e, e]; /-> ⊢ |φ 0 0 * φ 1 1 - φ 1 0 * φ 0 1| ≤ ‖jac (chart ℂ 0 0 ↑(φ 0 2) ↑(φ 0 0) ↑(φ 0 1)) (chart ℂ 0 0 ↑(φ 1 2) ↑(φ 1 0) ↑(φ 1 1)) z‖ -/ exact jac_chart z
  --> r : ℕ;  hr : r < k
  --> ⊢ Bd (fun z => E.row n (r + 2) z - (E.row n (r + 1) z ^ 2 + 24 / 25 - E.row n r z)) (n.u * (↑(t (r + 1)) + ↑n.N * ↑n.ρ)) (2 * ↑n.d * (n.u * (↑(t (r + 1)) + ↑n.N * ↑n.ρ)))
  · obtain ⟨_, _⟩ : _ ∧ n.o (r + 2) = _ := ⟨n.next r, n.next _⟩
    --> left✝ : n.o (r + 1) = n.o r + n.wd;  right✝ : n.o (r + 2) = n.o (r + 1) + n.wd
    have c (i) (hi : i < 2) : E.T (n.o (r + 2) + i) = centreW i (E.T (n.o (r + 1))) (E.T (n.o (r + 1) + 1)) (E.T (n.o r + 1)) (E.T (n.o r)) % 2 ^ 61 := by
      obtain ⟨M, R, e⟩ := h.entry (r + 2) i
      --> e0 : 0 < e✝
      --> he✝ : 2 ^ 50 * ↑(E.err n (n.time + 1)) * (1 + 2 * ↑n.d * e✝) < e✝ * |φ 0 0 / n.u * (φ 1 1 / n.u) - φ 0 1 / n.u * (φ 1 0 / n.u)|
      --> M : Mem;  R : M.Reads E (n.o (r + 2) + i)
      --> e : E.T (n.o (r + 2) + i) = E.body M n (n.o (r + 2) + i) j (r + 2) i
      reads [e, body, Env.leaf, R.X, show n.o (r + 2) - n.wd = n.o (r + 1) by omega, show n.o (r + 2) - 2 * n.wd = n.o r by omega]
    replace c : |E.y n (r + 2) - (E.y n (r + 1) ^ 2 + 24 / 25 - E.y n r)| ≤ _ := cen_step (by simp only [c 0 two_pos]; simp [centreW]) (by simp [c, centreW]) (h.ok _ (by omega)).1.ne'
    --> c : |E.y n (r + 2) - (E.y n (r + 1) ^ 2 + 24 / 25 - E.y n r)| ≤ 6 / 2 ^ 120
    refine (h.round s c (fun _ a l => h.square s (hr.trans_le hk) a) (ht (r + 1) (by omega))).mono (fun z => ?_) le_rfl le_rfl
    --> z : ℂ × ℂ
    --> ⊢ … = ↑(E.y n (r + 2) - (E.y n (r + 1) ^ 2 + 24 / 25 - E.y n r)) + ↑n.u * (poly n.d (fun x l => E.W (n.o (r + 2)) x l) z - poly n.d (fun x l => 2 * E.y n (r + 1) * E.W (n.o (r + 1)) x l + n.u * mulP 0 n.d n.d (E.W (n.o (r + 1))) (E.W (n.o (r + 1))) x l - E.W (n.o r) x l) z - ↑n.u * (poly n.d (E.W (n.o (r + 1))) z * poly n.d (E.W (n.o (r + 1))) z - poly n.d (mulP 0 n.d n.d (E.W (n.o (r + 1))) (E.W (n.o (r + 1)))) z))
    simp only [poly_sub, poly_lin, row]; push_cast; ring
  --> ⊢ (2 * (n.u * (2 ^ 50 * (↑(L 0) + ↑(L 1) + 1))) + 2 * ↑n.d * (n.u * (0 + ↑n.N * ↑n.ρ))) * (n.u * (0 + ↑n.N * ↑n.ρ)) + ∑ j ∈ range k, n.u * (2 ^ 50 * (↑(L (j + 1)) + 1)) * (n.u * (↑(t (j + 1)) + ↑n.N * ↑n.ρ)) ≤ n.u ^ 2 * (2 ^ 50 * ↑(E.err n (n.time + 1)))
  · rify at le
    --> le : (2 * (2 ^ 50 * (↑(L 0) + ↑(L 1) + 1)) + 2 * ↑n.d * (↑n.N * ↑n.ρ)) * (↑n.N * ↑n.ρ) + 2 ^ 50 * ∑ x ∈ range k, (↑(L (x + 1)) + 1) * (↑(t (x + 1)) + ↑n.N * ↑n.ρ) < 2 ^ 50 * ↑(E.err n (n.time + 1))
    refine le_of_eq_of_le ?_ (mul_le_mul_of_nonneg_left (le.le.trans_eq (by ring)) (sq_nonneg _))
    --> ⊢ … = n.u ^ 2 * ((2 * (2 ^ 50 * (↑(L 0) + ↑(L 1) + 1)) + 2 * ↑n.d * (↑n.N * ↑n.ρ)) * (↑n.N * ↑n.ρ) + 2 ^ 50 * ∑ x ∈ range k, (↑(L (x + 1)) + 1) * (↑(t (x + 1)) + ↑n.N * ↑n.ρ))
    rw [mul_add (n.u ^ 2), mul_sum, mul_sum]
    --> ⊢ … = n.u ^ 2 * (… * (↑n.N * ↑n.ρ)) + ∑ i ∈ range k, n.u ^ 2 * (2 ^ 50 * ((↑(L (i + 1)) + 1) * (↑(t (i + 1)) + ↑n.N * ↑n.ρ)))
    exact congrArg₂ _ (by ring) (sum_congr rfl fun _ _ => by ring)
  --> ⊢ n.u ^ 2 * (2 ^ 50 * ↑(E.err n (n.time + 1))) * (1 + 2 * ↑n.d * e) < e * |φ 0 0 * φ 1 1 - φ 1 0 * φ 0 1|
  · rw [mul_assoc, ← lt_div_iff₀' (by positivity), mul_div_assoc, ← abs_sq, ← abs_div]
    --> ⊢ 2 ^ 50 * ↑(E.err n (n.time + 1)) * (1 + 2 * ↑n.d * e) < e * |(φ 0 0 * φ 1 1 - φ 1 0 * φ 0 1) / n.u ^ 2|
    exact lt_of_lt_of_eq ‹_› (by congr 2; /-> ⊢ φ 0 0 / n.u * (φ 1 1 / n.u) - φ 0 1 / n.u * (φ 1 0 / n.u) = (φ 0 0 * φ 1 1 - φ 1 0 * φ 0 1) / n.u ^ 2 -/ ring)

#pause
theorem shift (I : E.Init n φ) (hc : c < 2) : n.dv * 2 ^ 26 + E.T (n.o (n.rows + c)) ≤ 2 ^ 60 ∧
    ∀ k ≤ n.time, Near (fun z => F^[k] (aff φ 0 z, aff φ 1 z)) (E.row n k) (E.row n (k + 1)) (E.T (n.o (n.rows + c)) / 2 ^ 60) := by
  obtain ⟨⟨_, d0, _⟩, ⟨r, _⟩, _, t, _, _⟩ : _ ∧ _ ∧ _ ∧ _ ∧ n.o (n.time + 2 + 0) = _ ∧ _ := ⟨h.size, h.rows s, h.top c, h.top 0, n.next _, n.lt (show 1 < n.time + 2 + 0 by omega)⟩
  --> left✝² : n.wd = n.N + n.d + 2;  d0 : 0 < n.d;  right✝² : n.d ≤ 26 ∧ n.d + 2 < n.N ∧ n.N ≤ 379
  --> r : n.rows = n.time + 2;  right✝¹ : n.sg ≤ 2 ^ 60;  left✝¹ : n.top + c * n.wd = n.o (n.rows + c)
  --> t : n.top + 0 * n.wd = n.o (n.rows + 0);  left✝ : n.o (n.time + 2 + 0) = n.o (n.time + 1) + n.wd
  --> right✝ : n.o 1 + n.wd ≤ n.o (n.time + 2 + 0)
  obtain ⟨M, R, e⟩ := h.entry (n.rows + c) 0
  --> M : Mem;  R : M.Reads E (n.o (n.rows + c) + 0)
  --> e : E.T (n.o (n.rows + c) + 0) = E.body M n (n.o (n.rows + c) + 0) j (n.rows + c) 0
  have o : n.base + n.wd = n.o 1 := by simp [Node.o]
  have w : 0 < E.T (n.o (n.rows + c)) := (h.ok _ (by omega)).1
  rw [r] at t
  --> t : n.top + 0 * n.wd = n.o (n.time + 2 + 0)
  reads [body, Env.leaf, R.X, show n.top - 1 = n.o (n.time + 1) + (n.N + n.d + 1) by omega] at e
  --> e : E.T (n.o (n.rows + c) + 0) = E.eps n.d n.dv (E.T (n.o (n.time + 1) + (n.N + n.d + 1))) (term (E.T (n.base + 2)) (E.T (n.base + n.wd + 3))) (term (E.T (n.base + 3)) (E.T (n.base + n.wd + 2)))
  have p (l m) (hl : l < 2) (hm : m < 2) := term_near (h.word (r := 0) (by omega) d0 hl).2 (h.word (r := 1) (by omega) d0 hm).2 ((I 0 two_pos).2 l hl) ((I 1 one_lt_two).2 m hm)
  --> p : ∀ (l m : ℕ), l < 2 → m < 2 → |↑(term (E.T (n.o 0 + Push.ix 0 l)) (E.T (n.o 1 + Push.ix 0 m))) - 216172782113783812 - φ 0 l / n.u * (φ 1 m / n.u) / 2 ^ 64| ≤ 5 / 2
  replace p := (abs_sub _ _).trans (add_le_add (p 0 1 two_pos one_lt_two) (p 1 0 one_lt_two two_pos))
  --> p : |↑(term (E.T (n.o 0 + Push.ix 0 0)) (E.T (n.o 1 + Push.ix 0 1))) - 216172782113783812 - φ 0 0 / n.u * (φ 1 1 / n.u) / 2 ^ 64 - (↑(term (E.T (n.o 0 + Push.ix 0 1)) (E.T (n.o 1 + Push.ix 0 0))) - 216172782113783812 - φ 0 1 / n.u * (φ 1 0 / n.u) / 2 ^ 64)| ≤ 5 / 2 + 5 / 2
  rw [show n.o 0 = n.base by simp [Node.o], ← o, show Push.ix 0 0 = 2 from rfl, show Push.ix 0 1 = 3 from rfl, sub_sub_sub_comm, sub_sub_sub_cancel_right, ← sub_div] at p
  --> p : |↑(term (E.T (n.base + 2)) (E.T (n.base + n.wd + 3))) - ↑(term (E.T (n.base + 3)) (E.T (n.base + n.wd + 2))) - (φ 0 0 / n.u * (φ 1 1 / n.u) - φ 0 1 / n.u * (φ 1 0 / n.u)) / 2 ^ 64| ≤ 5 / 2 + 5 / 2
  replace p := (abs_sub_abs_le_abs_sub _ _).trans p
  --> p : |…| - |…| ≤ 5 / 2 + 5 / 2
  rw [← cast_dist, abs_div, abs_pow, abs_two] at p
  --> p : ↑(term (E.T (n.base + 2)) (E.T (n.base + n.wd + 3)) - term (E.T (n.base + 3)) (E.T (n.base + n.wd + 2)) + (term (E.T (n.base + 3)) (E.T (n.base + n.wd + 2)) - term (E.T (n.base + 2)) (E.T (n.base + n.wd + 3)))) - |φ 0 0 / n.u * (φ 1 1 / n.u) - φ 0 1 / n.u * (φ 1 0 / n.u)| / 2 ^ 64 ≤ 5 / 2 + 5 / 2
  simp only [eps, ← err.eq_1, h.div, add_zero] at e
  generalize term _ _ - _ + _ = D at e p
  --> D : ℕ
  --> e : E.T (n.o (n.rows + c)) = if 0 < D - (5 + 2 * n.d * (E.err n (n.time + 1) / 16384 + 1)) ∧ n.dv * 2 ^ 26 + (E.err n (n.time + 1) * 2 ^ 46 / max (D - (5 + 2 * n.d * (E.err n (n.time + 1) / 16384 + 1))) 1 + 1) ≤ 2 ^ 60 then E.err n (n.time + 1) * 2 ^ 46 / max (D - (5 + 2 * n.d * (E.err n (n.time + 1) / 16384 + 1))) 1 + 1 else 0
  --> p : ↑D - |φ 0 0 / n.u * (φ 1 1 / n.u) - φ 0 1 / n.u * (φ 1 0 / n.u)| / 2 ^ 64 ≤ 5 / 2 + 5 / 2
  generalize hd : D - _ = det at e
  --> det : ℕ;  hd : D - (5 + 2 * n.d * (E.err n (n.time + 1) / 16384 + 1)) = det
  --> e : E.T (n.o (n.rows + c)) = if 0 < det ∧ n.dv * 2 ^ 26 + (E.err n (n.time + 1) * 2 ^ 46 / max det 1 + 1) ≤ 2 ^ 60 then E.err n (n.time + 1) * 2 ^ 46 / max det 1 + 1 else 0
  split_ifs at e with k; swap; /-> k : ¬(0 < det ∧ n.dv * 2 ^ 26 + (E.err n (n.time + 1) * 2 ^ 46 / max det 1 + 1) ≤ 2 ^ 60);  e : E.T (n.o (n.rows + c)) = 0 -/ omega
  --> k : 0 < det ∧ n.dv * 2 ^ 26 + (E.err n (n.time + 1) * 2 ^ 46 / max det 1 + 1) ≤ 2 ^ 60
  --> e : E.T (n.o (n.rows + c)) = E.err n (n.time + 1) * 2 ^ 46 / max det 1 + 1
  refine ⟨e ▸ k.2, h.near s I (by positivity) ?_⟩
  --> ⊢ 2 ^ 50 * ↑(E.err n (n.time + 1)) * (1 + 2 * ↑n.d * …) < ↑(E.T (n.o (n.rows + c))) / 2 ^ 60 * |φ 0 0 / n.u * (φ 1 1 / n.u) - φ 0 1 / n.u * (φ 1 0 / n.u)|
  have a := Nat.lt_mul_div_succ (E.err n (n.time + 1) * 2 ^ 46) k.1
  --> a : E.err n (n.time + 1) * 2 ^ 46 < det * (E.err n (n.time + 1) * 2 ^ 46 / det + 1)
  rw [max_eq_left k.1] at e
  --> e : E.T (n.o (n.rows + c)) = E.err n (n.time + 1) * 2 ^ 46 / det + 1
  rw [← e, ← Nat.cast_lt (α := ℝ)] at a
  --> a : ↑(E.err n (n.time + 1) * 2 ^ 46) < ↑(det * E.T (n.o (n.rows + c)))
  rw [Nat.eq_add_of_sub_eq (Nat.lt_of_sub_pos (hd ▸ k.1)).le hd] at p
  --> p : ↑(det + (5 + 2 * n.d * (E.err n (n.time + 1) / 16384 + 1))) - … ≤ 5 / 2 + 5 / 2
  have b := mul_le_mul_of_nonneg_left (div_spec (E.err n (n.time + 1)) (b := 16384) (by simp)).2 (Nat.cast_nonneg (n.d * E.T (n.o (n.rows + c))))
  --> b : ↑(n.d * E.T (n.o (n.rows + c))) * ↑(E.err n (n.time + 1)) ≤ ↑(n.d * E.T (n.o (n.rows + c))) * ((↑(E.err n (n.time + 1) / 16384) + 1) * ↑16384)
  replace p := mul_le_mul_of_nonneg_left p (Nat.cast_nonneg (E.T (n.o (n.rows + c))))
  --> p : ↑(E.T (n.o (n.rows + c))) * (… - …) ≤ ↑(E.T (n.o (n.rows + c))) * (5 / 2 + 5 / 2)
  reals at a b p
  --> a : ↑(E.err n (n.time + 1)) * 70368744177664 < ↑det * ↑(E.T (n.o (n.rows + c)))
  --> b : ↑n.d * ↑(E.T (n.o (n.rows + c))) * ↑(E.err n (n.time + 1)) ≤ ↑n.d * ↑(E.T (n.o (n.rows + c))) * (… * 16384)
  --> p : ↑(E.T (n.o (n.rows + c))) * (↑det + (5 + 2 * ↑n.d * (↑(E.err n (n.time + 1) / 16384) + 1)) - …) ≤ …
  linarith only [a, b, p]

#pause
theorem rotate (hc : c < 2) (hk : k < n.d) (hl : l < k + 2) : |E.W (n.o (n.time + 1)) k l - n.s (1 - c) * E.W (n.o n.time) k l - E.W (n.o (n.rows + c)) k l| ≤ 1600 := by
  obtain ⟨_, _, _, _⟩ : _ ∧ _ ∧ _ ∧ _ := ⟨h.size, h.rows s, h.ix hk hl, n.next n.time⟩
  --> left✝² : n.wd = n.N + n.d + 2 ∧ 0 < n.d ∧ n.d ≤ 26 ∧ n.d + 2 < n.N ∧ n.N ≤ 379
  --> left✝¹ : n.rows = n.time + 2 ∧ n.sg ≤ 2 ^ 60;  left✝ : 2 ≤ Push.ix k l ∧ Push.ix k l < n.N
  --> right✝ : n.o (n.time + 1) = n.o n.time + n.wd
  have := n.lt (show n.time + 1 < n.rows + c by omega)
  --> this : n.o (n.time + 1) + n.wd ≤ n.o (n.rows + c)
  obtain ⟨M, R, e⟩ := h.entry (n.rows + c) (Push.ix k l)
  --> M : Mem;  R : M.Reads E (n.o (n.rows + c) + Push.ix k l)
  --> e : E.T (n.o (n.rows + c) + Push.ix k l) = E.body M n (n.o (n.rows + c) + Push.ix k l) j (n.rows + c) (Push.ix k l)
  reads [body, Env.leaf, ← Node.o.eq_1, R.X, show ite (n.rows + c = n.rows) n.T1 n.T0 = n.T (1 - c) by interval_cases c <;> simp [Node.T]] at e
  --> e : … = (216172782113783812 + E.T (n.o (n.time + 1) + Push.ix k l) / 512 - term (E.T (n.o n.time + Push.ix k l)) (n.T (1 - c) * 2 ^ 29)) * 512
  have w := (h.word (r := n.rows + c) (by omega) hk hl).1
  --> w : 0 < E.T (n.o (n.rows + c) + Push.ix k l)
  have t := abs_le.1 (term_spec (h.word (r := n.time) (by omega) hk hl).2 (b := n.T (1 - c) * 2 ^ 29) (by have := (h.leaf s).2; unfold Node.T; /-> this : 26 ≤ n.y ∧ n.y ≤ 60 ∧ n.rows = n.time + 2 ∧ n.first = j ∧ n.last = j ∧ n.T0 < 2 ^ 32 ∧ n.T1 < 2 ^ 32 ∧ n.T0 ≠ n.T1 ∧ 0 < n.dv  ⊢ (if 1 - c = 0 then n.T0 else n.T1) * 2 ^ 29 < 2 ^ 61 -/ split <;> omega))
  --> t : -2 ≤ ↑(term (E.T (n.o n.time + Push.ix k l)) (n.T (1 - c) * 2 ^ 29)) - 216172782113783812 - (↑(E.T (n.o n.time + Push.ix k l)) - 2 ^ 60) * (↑(n.T (1 - c) * 2 ^ 29) - 2 ^ 60) / 2 ^ 64 ∧ ↑(term (E.T (n.o n.time + Push.ix k l)) (n.T (1 - c) * 2 ^ 29)) - 216172782113783812 - (↑(E.T (n.o n.time + Push.ix k l)) - 2 ^ 60) * (↑(n.T (1 - c) * 2 ^ 29) - 2 ^ 60) / 2 ^ 64 ≤ 2
  have d := dm (E.T (n.o (n.time + 1) + Push.ix k l)) 512
  --> d : ↑(E.T (n.o (n.time + 1) + Push.ix k l)) = ↑512 * ↑(E.T (n.o (n.time + 1) + Push.ix k l) / 512) + ↑(E.T (n.o (n.time + 1) + Push.ix k l) % 512) ∧ 0 ≤ ↑(E.T (n.o (n.time + 1) + Push.ix k l) % 512) ∧ ↑(E.T (n.o (n.time + 1) + Push.ix k l) % 512) ≤ ↑512
  simp only [W, V, Node.s, e, abs_le]
  rw [Nat.cast_mul, Nat.cast_sub (by omega)]
  reals at t d ⊢
  --> d : … = 512 * … + … ∧ … ∧ … ≤ 512
  --> t : -2 ≤ ↑(term (E.T (n.o n.time + Push.ix k l)) (n.T (1 - c) * 536870912)) - 216172782113783812 - … * (↑(n.T (1 - c)) * 536870912 - 2 ^ 60) / 2 ^ 64 ∧ ↑(term (E.T (n.o n.time + Push.ix k l)) (n.T (1 - c) * 536870912)) - 216172782113783812 - … * (↑(n.T (1 - c)) * 536870912 - 2 ^ 60) / 2 ^ 64 ≤ 2
  --> ⊢ (long)
  constructor <;> linarith only [t, d]

#pause
theorem claim : E.Claim n n n fun t => (E.y n (t + 1), n.sg / 2 ^ 60) := fun φ I z hz => by
  --> ⊢ ‖z‖ ≤ 1 ∧ Atlas.Tube (fun t => (↑(E.y n (t + 1)), ↑n.sg / 2 ^ 60)) n.time (aff φ 0 z, aff φ 1 z) ∧ ∀ c < 2, E.Mod n (n.rows + c) (E.coord n c (F^[n.time] (aff φ 0 z, aff φ 1 z))) z
  have le {c} (hc : c < 2) : ‖z‖ + E.T (n.o (n.rows + c)) / 2 ^ 60 ≤ 1 := by have := (h.shift s I hc).1; rify at this; /-> this : ↑n.dv * 2 ^ 26 + ↑(E.T (n.o (n.rows + c))) ≤ 2 ^ 60 -/ linarith
  replace hz := le_of_add_le_of_nonneg_left (le two_pos) (by positivity)
  --> hz : ‖z‖ ≤ 1
  refine ⟨hz, fun t ht => ?_, fun c hc => ?_⟩
  --> t : ℕ;  ht : t < n.time
  --> ⊢ ‖(F^[t] (aff φ 0 z, aff φ 1 z)).2 - (… t).1‖ ≤ ((fun t => (↑(E.y n (t + 1)), ↑n.sg / 2 ^ 60)) t).2
  · obtain ⟨w, hw, e⟩ := (h.shift s I two_pos).2 t ht.le z (le two_pos)
    --> w : ℂ × ℂ;  hw : ‖w - z‖ ≤ ↑(E.T (n.o (n.rows + 0))) / 2 ^ 60
    --> e : (fun z => F^[t] (aff φ 0 z, aff φ 1 z)) z = (E.row n t w, E.row n (t + 1) w)
    have r : t + 1 < n.rows + 2 := by have := h.rows s; /-> this : n.rows = n.time + 2 ∧ n.sg ≤ 2 ^ 60 -/ omega
    have a := norm_trunc (show ‖w‖ ≤ 1 by linarith [le two_pos, norm_le_insert' w z]) n.d.zero_le (norm_le_zero_iff.2 (sub_self (poly n.d (E.W (n.o (t + 1))) w)))
    --> a : ‖poly n.d (E.W (n.o (t + 1))) w - poly 0 (E.W (n.o (t + 1))) w‖ ≤ Tree.suf n.d (E.W (n.o (t + 1))) 0 + 0
    have b : max _ (E.T (n.o _ + _)) < _ := (h.ok _ r).2
    --> b : max (E.T (n.base + (t + 1) * n.wd)) (E.T (n.o (t + 1) + (n.N + n.d))) < 2 ^ 61
    grw [← h.suf r n.d.zero_le, Nat.sub_zero, show E.T (n.o (t + 1) + (n.N + n.d)) - 2 ^ 60 ≤ 2 ^ 60 by omega, show poly 0 _ w = 0 from rfl] at a
    --> a : ‖poly n.d (E.W (n.o (t + 1))) w - 0‖ ≤ ↑(2 ^ 60) + 0
    exact le_of_eq_of_le (by simp [e, row]) ((norm_mul_le_of_le (Complex.norm_of_nonneg (r := n.u) (by unfold Node.u; positivity)).le a).trans_eq (by simp [Node.u]; /-> ⊢ ↑n.sg / 2 ^ 120 * 1152921504606846976 = ↑n.sg / 2 ^ 60 -/ ring))
  --> c : ℕ;  hc : c < 2
  obtain ⟨w, hw, e⟩ := (h.shift s I hc).2 _ le_rfl z (le hc)
  --> w : ℂ × ℂ;  hw : ‖w - z‖ ≤ ↑(E.T (n.o (n.rows + c))) / 2 ^ 60
  --> e : (fun z => F^[n.time] (aff φ 0 z, aff φ 1 z)) z = (E.row n n.time w, E.row n (n.time + 1) w)
  have u : (n.u : ℂ) ≠ 0 := by simp [Node.u, s.ne']
  have w1 : ‖w‖ ≤ 1 := by linarith [le hc, norm_le_insert' w z]
  have a := norm_near (f := E.coord n c (E.row n n.time w, E.row n (n.time + 1) w)) (e := 0) w1 (by simp) (fun k hk l => h.rotate s hc hk)
    (by simp [poly_sub, poly_smul, coord, row]; field_simp; /-> ⊢ (poly n.d (E.W (n.o (n.time + 1))) w - ↑(n.s (1 - c)) * poly n.d (E.W (n.o n.time)) w) * (1 - 1) = 0 -/ ring)
  --> a : ‖E.coord n c (E.row n n.time w, E.row n (n.time + 1) w) - poly n.d (fun k l => E.W (n.o (n.rows + c)) k l) w‖ ≤ 0 + ↑(Push.ix n.d 0) * 1600
  have := h.size
  --> this : n.wd = n.N + n.d + 2 ∧ 0 < n.d ∧ n.d ≤ 26 ∧ n.d + 2 < n.N ∧ n.N ≤ 379
  obtain ⟨M, R, f⟩ := h.entry (n.rows + c) (n.N + n.d + 1)
  --> M : Mem;  R : M.Reads E (n.o (n.rows + c) + (n.N + n.d + 1))
  --> f : E.T (n.o (n.rows + c) + (n.N + n.d + 1)) = E.body M n (n.o (n.rows + c) + (n.N + n.d + 1)) j (n.rows + c) (n.N + n.d + 1)
  obtain ⟨A, b⟩ := h.lip R (by omega)
  --> A : ℝ
  --> b : Bd (poly n.d (E.W (n.o (n.rows + c)))) A ↑(M.lip n (n.o (n.rows + c) + (n.N + n.d + 1)) (n.N + n.d + 1))
  reads [Mod, e, err, f, body, Env.leaf, R.X]
  --> ⊢ ‖E.coord n c (E.row n n.time w, E.row n (n.time + 1) w) - poly n.d (E.W (n.o (n.rows + c))) z‖ ≤ ↑(up (M.lip n (n.o (n.rows + c) + (n.N + n.d + 1)) (n.N + n.d + 1)) (E.T (n.o (n.rows + c))) + 1600 * n.N)
  generalize M.lip _ _ _ = L at b ⊢
  --> L : ℕ;  b : Bd (poly n.d (E.W (n.o (n.rows + c)))) A ↑L
  --> ⊢ … ≤ ↑(up L (E.T (n.o (n.rows + c))) + 1600 * n.N)
  grw [norm_sub_le_norm_sub_add_norm_sub, a, b.lip hz w1, hw, h.N]
  --> ⊢ 0 + ↑n.N * 1600 + ↑L * (↑(E.T (n.o (n.rows + c))) / 2 ^ 60) ≤ ↑(up L (E.T (n.o (n.rows + c))) + 1600 * n.N)
  push_cast; /-> ⊢ 0 + ↑n.N * 1600 + ↑L * (↑(E.T (n.o (n.rows + c))) / 2 ^ 60) ≤ ↑(up L (E.T (n.o (n.rows + c)))) + 1600 * ↑n.N -/ linarith [le_up L (E.T (n.o (n.rows + c)))]

#pause
end Env.Is
end Hn.Tree


end

section -- 2.U.Atlas.C.Comp
namespace Hn.Tree
open Finset Push

variable {E : Env} {M : Mem} {n G L : Node} {pos j r a b c p q : ℕ} {x z : ℂ × ℂ} {f v : ℂ}

theorem Env.Olds.place {d o} (h : E.Olds pos d o) (hb : b < d) (ha : a < d - b + 1) : E.Old pos (o + place b a) := by
  unfold Tree.place; /-> ⊢ E.Old pos (o + if a = 0 then ix b (b + 1) else ix (b + a - 1) b) -/ split <;> apply h <;> omega

#pause
namespace Env.Is
variable (h : E.Is j n) (s : n.sg = 0) (hG : E.Is (j - 1) G) (B : G.Before n) (hz : ‖z‖ ≤ 1)

theorem scale (h : E.Is (a - 1) L) (R : M.Reads E pos) (hp : L.o (L.rows + c) + L.wd ≤ pos) : E.scale M.X a c = E.scale E.T a c := by
  have := h.size
  --> this : L.wd = L.N + L.d + 2 ∧ 0 < L.d ∧ L.d ≤ 26 ∧ L.d + 2 < L.N ∧ L.N ≤ 379
  reads [Env.scale, h.nd, h.top, R.total]

#pause
include h hz

theorem mul (R : M.Reads E (n.o r + a)) (hr : r < n.rows + 2) (hp : p < r) (hq : q < r) (H : E.Mod n p f z) (K : E.Mod n q (2 ^ 60 * v) z) (hv : ‖v‖ ≤ 1) (lo hi) :
    ‖f * (2 ^ 60 * v) - poly (n.dZ r) (mulP lo hi n.dY (E.W (n.o p)) (E.W (n.o q))) z‖ ≤
    (M.X (n.o p + (n.N + n.d) + 1) + Tree.tail M.X n.d (n.o p + (n.N + n.d)) (n.o q + (n.N + n.d)) (M.X (n.o q + (n.N + n.d) + 1)) lo hi n.dY (n.dZ r)) * 2 ^ 60 := by
  obtain ⟨_, _, _, d⟩ : _ ∧ _ ∧ _ ∧ n.dZ r ≤ n.d := ⟨h.size, n.lt hp, n.lt hq, Nat.sub_le ..⟩
  --> left✝² : n.wd = n.N + n.d + 2 ∧ 0 < n.d ∧ n.d ≤ 26 ∧ n.d + 2 < n.N ∧ n.N ≤ 379
  --> left✝¹ : n.o p + n.wd ≤ n.o r;  left✝ : n.o q + n.wd ≤ n.o r;  d : n.dZ r ≤ n.d
  rw [R.X (by omega), R.X (by omega), add_mul]
  --> ⊢ … ≤ ↑(E.T (n.o p + (n.N + n.d) + 1)) * 2 ^ 60 + ↑(Tree.tail M.X n.d (n.o p + (n.N + n.d)) (n.o q + (n.N + n.d)) (E.T (n.o q + (n.N + n.d) + 1)) lo hi n.dY (n.dZ r)) * 2 ^ 60
  exact (norm_mulP lo hi n.dY hz d H K (by simpa using hv)).trans (add_le_add le_rfl (h.tail R p q _ lo hi n.dY (n.dZ r)))

#pause
include s hG

omit hz in
theorem comp : n.Comp G j (E.nd (G.first - 1)) := hG.nd ▸ (if_neg (by omega)).mp h.placed.2.2.2.2.2.2.2.2

#pause
theorem load (hL : E.Is (G.first - 1) L) (B : L.Before n) (hr : r < 2) (H : E.Mod L (L.rows + (1 - r)) (E.scale E.T G.first (1 - r) * 2 ^ 34 * v) z) :
    E.Mod n r (2 ^ 60 * v) z := by
  obtain ⟨_, _, _⟩ : _ ∧ _ ∧ _ := ⟨h.size, hL.size, B (L.rows + (1 - r)) (by omega) r⟩
  --> left✝¹ : n.wd = n.N + n.d + 2 ∧ 0 < n.d ∧ n.d ≤ 26 ∧ n.d + 2 < n.N ∧ n.N ≤ 379
  --> left✝ : L.wd = L.N + L.d + 2 ∧ 0 < L.d ∧ L.d ≤ 26 ∧ L.d + 2 < L.N ∧ L.N ≤ 379
  --> right✝ : L.o (L.rows + (1 - r)) + L.wd ≤ n.o r
  obtain ⟨ν, e0, eν⟩ : ∃ ν, 0 < ν ∧ E.scale E.T G.first (1 - r) = ν := ⟨_, Nat.succ_pos _, rfl⟩
  replace H := norm_mul_le_of_le (Complex.norm_of_nonneg (r := 2 ^ 26 / ν) (by positivity)).le (hL.total (by omega) (min_le_right n.d _) hz H)
  --> H : ‖↑(2 ^ 26 / ↑ν) * (… * v - poly (min n.d L.d) (E.W (L.o (L.rows + (1 - r)))) z)‖ ≤ 2 ^ 26 / ↑ν * ↑(Tree.total E.T (L.o (L.rows + (1 - r)) + (L.N + L.d)) (min n.d L.d))
  refine (norm_near (a := fun k l => if k < min n.d L.d then 2 ^ 26 / ν * E.W (L.o (L.rows + (1 - r))) k l else 0) (δ := 2 ^ 26) hz (by simp)
    (fun k hk l hl => ?_) (le_of_eq_of_le (congrArg _ ?_) H)).trans ?_
  --> k : ℕ;  hk : k < n.d;  l : ℕ;  hl : l < k + 2
  --> ⊢ |(if k < min n.d L.d then 2 ^ 26 / ↑ν * E.W (L.o (L.rows + (1 - r))) k l else 0) - E.W (n.o r) k l| ≤ 2 ^ 26
  · have := h.ix hk hl
    --> this : 2 ≤ Push.ix k l ∧ Push.ix k l < n.N
    have w := (h.word (r := r) (by omega) hk hl).1
    --> w : 0 < E.T (n.o r + Push.ix k l)
    obtain ⟨M, R, e⟩ := h.entry r (Push.ix k l)
    --> M : Mem;  R : M.Reads E (n.o r + Push.ix k l)
    --> e : E.T (n.o r + Push.ix k l) = E.body M n (n.o r + Push.ix k l) j r (Push.ix k l)
    have i : Push.ix k l < L.N ↔ k < min n.d L.d := ⟨fun c => lt_min hk (not_le.1 fun d => by have := hL.N ▸ ix_le d; rw [ix_add] at c; omega), fun c => (hL.ix (by omega) hl).2⟩
    reads [body, hG.nd] at e
    --> e : E.T (n.o r + Push.ix k l) = E.load n G r (Push.ix k l) M.X
    delta Env.load at e
    --> e : E.T (n.o r + Push.ix k l) = have l_1 := E.nd (G.first - 1); have ν := E.scale M.X G.first (1 - r); have x := if Push.ix k l < l_1.N then M.X (l_1.top + (1 - r) * l_1.wd + Push.ix k l) else 2 ^ 60; if Push.ix k l < n.N then 2 ^ 60 + (x - 2 ^ 60) / ν * 2 ^ 26 - (2 ^ 60 - x) / ν * 2 ^ 26 else (Tree.total M.X (l_1.top + (1 - r) * l_1.wd + (l_1.N + l_1.d)) (min n.d l_1.d) / ν + 1 + n.N) * 2 ^ 26
    reads [hG.nd, hL.nd, hL.top, hL.scale R, eν, R.X, i] at e
    --> e : E.T (n.o r + Push.ix k l) = 2 ^ 60 + ((if k < min n.d L.d then E.T (L.o (L.rows + (1 - r)) + Push.ix k l) else 2 ^ 60) - 2 ^ 60) / ν * 2 ^ 26 - (2 ^ 60 - if k < min n.d L.d then E.T (L.o (L.rows + (1 - r)) + Push.ix k l) else 2 ^ 60) / ν * 2 ^ 26
    rw [← mul_ite_zero, show ite (k < min n.d L.d) _ (0 : ℝ) = (if k < min n.d L.d then E.T (L.o (L.rows + (1 - r)) + Push.ix k l) else 2 ^ 60 : ℕ) - 2 ^ 60 by split; rfl; /-> h✝ : ¬k < min n.d L.d  ⊢ 0 = ↑(2 ^ 60) - 2 ^ 60 -/ norm_num]
    --> ⊢ |2 ^ 26 / ↑ν * (↑(if k < min n.d L.d then E.T (L.o (L.rows + (1 - r)) + Push.ix k l) else 2 ^ 60) - 2 ^ 60) - E.W (n.o r) k l| ≤ 2 ^ 26
    generalize (ite (k < _) _ _ : ℕ) = x at e ⊢
    --> x : ℕ;  e : E.T (n.o r + Push.ix k l) = 2 ^ 60 + (x - 2 ^ 60) / ν * 2 ^ 26 - (2 ^ 60 - x) / ν * 2 ^ 26
    --> ⊢ |2 ^ 26 / ↑ν * (↑x - 2 ^ 60) - E.W (n.o r) k l| ≤ 2 ^ 26
    have : ((x - 2 ^ 60 : ℕ) + 2 ^ 60 : ℝ) / ν = (x + (2 ^ 60 - x : ℕ)) / ν := congrArg (· / _) (mod_cast (Nat.sub_add_eq_max ..).trans add_tsub_eq_max.symm)
    have d := And.intro (fl (x - 2 ^ 60) ν) (fl (2 ^ 60 - x) ν)
    --> d : (↑((x - 2 ^ 60) / ν) ≤ ↑(x - 2 ^ 60) / ↑ν ∧ ↑(x - 2 ^ 60) / ↑ν < ↑((x - 2 ^ 60) / ν) + 1) ∧ ↑((2 ^ 60 - x) / ν) ≤ ↑(2 ^ 60 - x) / ↑ν ∧ ↑(2 ^ 60 - x) / ↑ν < ↑((2 ^ 60 - x) / ν) + 1
    rw [W, V, e, Nat.cast_sub (Nat.lt_of_sub_pos (e ▸ w)).le, abs_le]
    --> ⊢ -2 ^ 26 ≤ 2 ^ 26 / ↑ν * (↑x - 2 ^ 60) - (↑(2 ^ 60 + (x - 2 ^ 60) / ν * 2 ^ 26) - ↑((2 ^ 60 - x) / ν * 2 ^ 26) - 2 ^ 60) ∧ 2 ^ 26 / ↑ν * (↑x - 2 ^ 60) - (↑(2 ^ 60 + (x - 2 ^ 60) / ν * 2 ^ 26) - ↑((2 ^ 60 - x) / ν * 2 ^ 26) - 2 ^ 60) ≤ 2 ^ 26
    reals at this d ⊢
    --> this : (↑(x - 1152921504606846976) + 2 ^ 60) / ↑ν = (↑x + ↑(1152921504606846976 - x)) / ↑ν
    --> d : (↑((x - 1152921504606846976) / ν) ≤ ↑(x - 1152921504606846976) / ↑ν ∧ ↑(x - 1152921504606846976) / ↑ν < ↑((x - 1152921504606846976) / ν) + 1) ∧ ↑((1152921504606846976 - x) / ν) ≤ ↑(1152921504606846976 - x) / ↑ν ∧ ↑(1152921504606846976 - x) / ↑ν < ↑((1152921504606846976 - x) / ν) + 1
    --> ⊢ -2 ^ 26 ≤ 2 ^ 26 / ↑ν * (↑x - 2 ^ 60) - (1152921504606846976 + ↑((x - 1152921504606846976) / ν) * 67108864 - ↑((1152921504606846976 - x) / ν) * 67108864 - 2 ^ 60) ∧ 2 ^ 26 / ↑ν * (↑x - 2 ^ 60) - (1152921504606846976 + ↑((x - 1152921504606846976) / ν) * 67108864 - ↑((1152921504606846976 - x) / ν) * 67108864 - 2 ^ 60) ≤ 2 ^ 26
    simp only [div_eq_mul_inv] at this d ⊢
    --> this : (↑(x - 1152921504606846976) + 2 ^ 60) * (↑ν)⁻¹ = (↑x + ↑(1152921504606846976 - x)) * (↑ν)⁻¹
    --> d : (↑((x - 1152921504606846976) / ν) ≤ ↑(x - 1152921504606846976) * (↑ν)⁻¹ ∧ ↑(x - 1152921504606846976) * (↑ν)⁻¹ < …) ∧ ↑((1152921504606846976 - x) / ν) ≤ ↑(1152921504606846976 - x) * (↑ν)⁻¹ ∧ ↑(1152921504606846976 - x) * (↑ν)⁻¹ < …
    --> ⊢ -2 ^ 26 ≤ 2 ^ 26 * (↑ν)⁻¹ * (↑x - 2 ^ 60) - … ∧ 2 ^ 26 * (↑ν)⁻¹ * (↑x - 2 ^ 60) - … ≤ 2 ^ 26
    constructor <;> linarith only [this, d]
  --> ⊢ 2 ^ 60 * v - poly n.d (fun k l => if k < min n.d L.d then 2 ^ 26 / ↑ν * E.W (L.o (L.rows + (1 - r))) k l else 0) z = ↑(2 ^ 26 / ↑ν) * (↑(E.scale E.T G.first (1 - r)) * 2 ^ 34 * v - poly (min n.d L.d) (E.W (L.o (L.rows + (1 - r)))) z)
  · rw [poly_ite (min_le_left ..), poly_smul, eν]; push_cast; /-> ⊢ 2 ^ 60 * v - 2 ^ 26 / ↑ν * … = 2 ^ 26 / ↑ν * (↑ν * 2 ^ 34 * v - poly (min n.d L.d) (E.W (L.o (L.rows + (1 - r)))) z) -/ field_simp [e0.ne']
  --> ⊢ 2 ^ 26 / ↑ν * ↑(Tree.total E.T (L.o (L.rows + (1 - r)) + (L.N + L.d)) (min n.d L.d)) + ↑(Push.ix n.d 0) * 2 ^ 26 ≤ ↑(E.err n r)
  obtain ⟨M, R, e⟩ := h.entry r (n.N + n.d + 1)
  --> M : Mem;  R : M.Reads E (n.o r + (n.N + n.d + 1))
  --> e : E.T (n.o r + (n.N + n.d + 1)) = E.body M n (n.o r + (n.N + n.d + 1)) j r (n.N + n.d + 1)
  reads [err, e, body, Env.load, hG.nd, hL.nd, hL.top, hL.scale R, eν, R.total, h.N]
  --> ⊢ … + ↑n.N * 2 ^ 26 ≤ ↑((Tree.total E.T (L.o (L.rows + (1 - r)) + (L.N + L.d)) (min n.d L.d) / ν + 1 + n.N) * 2 ^ 26)
  rw [div_mul_comm]
  --> ⊢ … / ↑ν * 2 ^ 26 + ↑n.N * 2 ^ 26 ≤ …
  grw [(fl _ _).2]
  --> ⊢ (↑(… / ν) + 1) * 2 ^ 26 + ↑n.N * 2 ^ 26 ≤ ↑((Tree.total E.T (L.o (L.rows + (1 - r)) + (L.N + L.d)) (min n.d L.d) / ν + 1 + n.N) * 2 ^ 26)
  push_cast; /-> ⊢ … ≤ (↑(… / ν) + 1 + ↑n.N) * 67108864 -/ linarith

#pause
include B

theorem product {e : ℝ} (hr : r < n.rows + 2) (h2 : 2 ≤ r) (hp : p < r) (hq : q < r) (eX : n.oX (n.o r) r = n.o p) (eY : n.oY r = n.o q)
    (H : ‖f * 2 ^ 60 - (poly (n.dZ r) (mulP (n.lo r) (n.hi r) n.dY (E.W (n.o p)) (E.W (n.o q))) z +
      ∑ a ∈ range (n.terms G r), E.V (n.g G r + place (n.b r) a) * poly (n.dZ r) (E.W (n.o a)) z)‖ ≤ e) : ‖f - poly n.d (E.W (n.o r)) z‖ ≤ 1 / 2 ^ 60 * e + n.N * (64 * n.N) := by
  nth_rw 1 [← h.N]
  --> ⊢ ‖f - poly n.d (E.W (n.o r)) z‖ ≤ 1 / 2 ^ 60 * e + ↑(Push.ix n.d 0) * (64 * ↑n.N)
  refine norm_near (a := fun k l => if k < n.dZ r then 1 / 2 ^ 60 * (mulP (n.lo r) (n.hi r) n.dY (E.W (n.o p)) (E.W (n.o q)) k l +
    ∑ a ∈ range (n.terms G r), E.V (n.g G r + place (n.b r) a) * E.W (n.o a) k l) else 0) hz (by positivity) (fun k hk l hl => ?_)
    (le_of_eq_of_le (congrArg _ ?_) (norm_mul_le_of_le (Complex.norm_of_nonneg (by positivity)).le H))
  swap
  --> ⊢ f - poly n.d (fun k l => if k < n.dZ r then 1 / 2 ^ 60 * (mulP (n.lo r) (n.hi r) n.dY (E.W (n.o p)) (E.W (n.o q)) k l + ∑ a ∈ range (n.terms G r), E.V (n.g G r + place (n.b r) a) * E.W (n.o a) k l) else 0) z = ↑(1 / 2 ^ 60) * (f * 2 ^ 60 - (poly (n.dZ r) (mulP (n.lo r) (n.hi r) n.dY (E.W (n.o p)) (E.W (n.o q))) z + ∑ a ∈ range (n.terms G r), ↑(E.V (n.g G r + place (n.b r) a)) * poly (n.dZ r) (E.W (n.o a)) z))
  · rw [poly_ite (m := n.dZ r) (Nat.sub_le ..)]; simp only [poly_smul, poly_add, poly_sum]; push_cast; /-> ⊢ f - 1 / 2 ^ 60 * (… + ∑ x ∈ range (n.terms G r), ↑(E.V (n.g G r + place (n.b r) x)) * poly (n.dZ r) (E.W (n.o x)) z) = 1 / 2 ^ 60 * (f * 2 ^ 60 - (poly (n.dZ r) (mulP (n.lo r) (n.hi r) n.dY (E.W (n.o p)) (E.W (n.o q))) z + ∑ x ∈ range (n.terms G r), ↑(E.V (n.g G r + place (n.b r) x)) * poly (n.dZ r) (E.W (n.o x)) z)) -/ ring
  --> k : ℕ;  hk : k < n.d;  l : ℕ;  hl : l < k + 2
  --> ⊢ |(if k < n.dZ r then 1 / 2 ^ 60 * (mulP (n.lo r) (n.hi r) n.dY (E.W (n.o p)) (E.W (n.o q)) k l + ∑ a ∈ range (n.terms G r), E.V (n.g G r + place (n.b r) a) * E.W (n.o a) k l) else 0) - E.W (n.o r) k l| ≤ 64 * ↑n.N
  obtain ⟨_, ⟨-, -, _, -⟩, _, -, -, -, -, -, _⟩ : _ ∧ _ ∧ _ ∧ _ := ⟨h.size, hG.size, h.ix hk hl, h.comp s hG⟩
  --> left✝² : n.wd = n.N + n.d + 2 ∧ 0 < n.d ∧ n.d ≤ 26 ∧ n.d + 2 < n.N ∧ n.N ≤ 379;  left✝¹ : G.d ≤ 26
  --> left✝ : 2 ≤ Push.ix k l ∧ Push.ix k l < n.N
  --> right✝ : 0 < n.A ∧ 0 < n.B ∧ n.B ≤ G.d ∧ n.A ≤ n.d ∧ n.rows + 1 = n.A + 2 * n.B
  obtain ⟨M, R, e⟩ := h.entry r (Push.ix k l)
  --> H : ‖f * 2 ^ 60 - (poly (n.dZ r) (mulP (n.lo r) (n.hi r) n.dY (E.W (n.o p)) (E.W (n.o q))) z + ∑ a ∈ range (n.terms G r), ↑(E.V (n.g G r + place (n.b r) a)) * poly (n.dZ r) (E.W (n.o a)) z)‖ ≤ e✝
  --> M : Mem;  R : M.Reads E (n.o r + Push.ix k l)
  --> e : E.T (n.o r + Push.ix k l) = E.body M n (n.o r + Push.ix k l) j r (Push.ix k l)
  have i : r ≤ n.A ∨ k < n.d - n.b r * n.fall / 4 ↔ k < n.dZ r := by unfold Node.dZ; /-> ⊢ r ≤ n.A ∨ k < n.d - n.b r * n.fall / 4 ↔ k < n.d - if r ≤ n.A then 0 else n.b r * n.fall / 4 -/ split <;> omega
  have w := (h.word hr hk hl).1
  --> w : 0 < E.T (n.o r + Push.ix k l)
  reads [body, hG.nd] at e
  --> e : E.T (n.o r + Push.ix k l) = E.product M n G (n.o r + Push.ix k l) r (Push.ix k l)
  simp only [W.eq_1 _ (n.o r), V.eq_1 _ (n.o r + _), e, Env.product, ← Env.c.eq_1, (h.lists.1 k (by omega) l hl).1, i, Nat.add_sub_cancel, eX, eY] at w ⊢
  --> w : 0 < if k < n.dZ r then (2 ^ 56 + M.dot (n.o p) (n.o q) (E.c k l (k - n.hi r)) (E.c k l (min n.dY (k - n.lo r)) - E.c k l (k - n.hi r)) + M.dot (n.g G r) (n.base + Push.ix k l) (32768 + 1024 * n.d + 32 * n.b r) (n.terms G r) - 72057594037927940 * (E.c k l (min n.dY (k - n.lo r)) - E.c k l (k - n.hi r) + n.terms G r)) * 16 else 2 ^ 60
  --> ⊢ |… - (↑(if k < n.dZ r then (2 ^ 56 + M.dot (n.o p) (n.o q) (E.c k l (k - n.hi r)) (E.c k l (min n.dY (k - n.lo r)) - E.c k l (k - n.hi r)) + M.dot (n.g G r) (n.base + Push.ix k l) (32768 + 1024 * n.d + 32 * n.b r) (n.terms G r) - 72057594037927940 * (E.c k l (min n.dY (k - n.lo r)) - E.c k l (k - n.hi r) + n.terms G r)) * 16 else 2 ^ 60) - 2 ^ 60)| ≤ 64 * ↑n.N
  clear i e H
  --> e : ℝ
  split_ifs at w ⊢; swap; /-> h✝ : ¬k < n.dZ r;  w : 0 < 2 ^ 60  ⊢ |0 - (↑(2 ^ 60) - 2 ^ 60)| ≤ 64 * ↑n.N -/ norm_num
  --> h✝ : k < n.dZ r
  --> w : 0 < (2 ^ 56 + M.dot (n.o p) (n.o q) (E.c k l (k - n.hi r)) (E.c k l (min n.dY (k - n.lo r)) - E.c k l (k - n.hi r)) + M.dot (n.g G r) (n.base + Push.ix k l) (32768 + 1024 * n.d + 32 * n.b r) (n.terms G r) - 72057594037927940 * (E.c k l (min n.dY (k - n.lo r)) - E.c k l (k - n.hi r) + n.terms G r)) * 16
  --> ⊢ |… - (↑(… * 16) - 2 ^ 60)| ≤ 64 * ↑n.N
  obtain ⟨m1, d1⟩ := h.lists.mul R (by omega) hl (h.olds (by omega) hk.le (le_add_right (n.lt hp))) (h.olds (by omega) hk.le (le_add_right (n.lt hq))) (n.lo r) (n.hi r) n.dY
  --> m1 : E.c k l (min n.dY (k - n.lo r)) - E.c k l (k - n.hi r) ≤ Push.ix k l
  --> d1 : |↑(M.dot (n.o p) (n.o q) (E.c k l (k - n.hi r)) (E.c k l (min n.dY (k - n.lo r)) - E.c k l (k - n.hi r))) - ↑(E.c k l (min n.dY (k - n.lo r)) - E.c k l (k - n.hi r)) * 72057594037927940 - mulP (n.lo r) (n.hi r) n.dY (E.W (n.o p)) (E.W (n.o q)) k l / 2 ^ 64| ≤ ↑(E.c k l (min n.dY (k - n.lo r)) - E.c k l (k - n.hi r)) * 2
  have t : n.b r < 40 ∧ (n.terms G r = 0 ∨ n.terms G r ≤ n.A + 1 ∧ n.terms G r ≤ G.d - n.b r + 1 ∧ n.A < r ∧ n.b r < G.d) := by unfold Node.terms Node.b; /-> ⊢ (n.rows + 1 - r) / 2 < 40 ∧ ((if r ≤ n.A then 0 else min n.A (G.d - (n.rows + 1 - r) / 2) + 1) = 0 ∨ (if r ≤ n.A then 0 else min n.A (G.d - (n.rows + 1 - r) / 2) + 1) ≤ n.A + 1 ∧ (if r ≤ n.A then 0 else min n.A (G.d - (n.rows + 1 - r) / 2) + 1) ≤ G.d - (n.rows + 1 - r) / 2 + 1 ∧ n.A < r ∧ (n.rows + 1 - r) / 2 < G.d) -/ split <;> omega
  have P {a} (ha : a < n.terms G r) := h.lists.2 n.d (by omega) (n.b r) (by omega) a (by omega)
  --> P : ∀ {a : ℕ}, a < n.terms G r → E.p (32768 + 1024 * n.d + 32 * n.b r + a) 0 = place (n.b r) a ∧ E.p (32768 + 1024 * n.d + 32 * n.b r + a) 1 = a * (Push.ix n.d 0 + n.d + 2)
  have o (a) : n.base + Push.ix k l + a * (Push.ix n.d 0 + n.d + 2) = n.o a + Push.ix k l := by rw [h.N, ← h.size.1, add_right_comm]; /-> ⊢ n.base + a * n.wd + Push.ix k l = n.o a + Push.ix k l -/ rfl
  have d2 := R.dot (a := n.g G r) (b := n.base + Push.ix k l) (t := 32768 + 1024 * n.d + 32 * n.b r) (m := n.terms G r) (by omega) fun a ha => by
    --> a : ℕ;  ha : a < n.terms G r
    --> ⊢ E.Old (n.o r + Push.ix k l) (n.g G r + E.p (32768 + 1024 * n.d + 32 * n.b r + a) 0) ∧ E.Old (n.o r + Push.ix k l) (n.base + Push.ix k l + E.p (32768 + 1024 * n.d + 32 * n.b r + a) 1)
    simp only [P ha, o, Node.g, hG.top]
    --> ⊢ E.Old (n.o r + Push.ix k l) (G.o (G.rows + (r + 1 - n.A) % 2) + place (n.b r) a) ∧ E.Old (n.o r + Push.ix k l) (n.o a + Push.ix k l)
    exact ⟨(hG.olds (by omega) le_rfl (le_add_right (B _ (by omega) r))).place (by omega) (by omega), h.olds (by omega) le_rfl (le_add_right (n.lt (by omega))) k hk l hl⟩
  --> d2 : |↑(M.dot (n.g G r) (n.base + Push.ix k l) (32768 + 1024 * n.d + 32 * n.b r) (n.terms G r)) - ↑(n.terms G r) * 72057594037927940 - (∑ k_1 ∈ range (n.terms G r), E.V (n.g G r + E.p (32768 + 1024 * n.d + 32 * n.b r + k_1) 0) * E.V (n.base + Push.ix k l + E.p (32768 + 1024 * n.d + 32 * n.b r + k_1) 1)) / 2 ^ 64| ≤ ↑(n.terms G r) * 2
  rw [sum_congr rfl (g := fun a => E.V (n.g G r + place (n.b r) a) * E.W (n.o a) k l) fun a ha => by simp only [P (mem_range.1 ha), o, W]] at d2
  --> d2 : |… - (∑ a ∈ range (n.terms G r), E.V (n.g G r + place (n.b r) a) * E.W (n.o a) k l) / 2 ^ 64| ≤ ↑(n.terms G r) * 2
  generalize E.c _ _ _ - E.c _ _ _ = m at w m1 d1 ⊢
  --> m : ℕ
  --> w : 0 < (2 ^ 56 + M.dot (n.o p) (n.o q) (E.c k l (k - n.hi r)) m + … - 72057594037927940 * (m + n.terms G r)) * 16
  --> m1 : m ≤ Push.ix k l
  --> d1 : |↑(M.dot (n.o p) (n.o q) (E.c k l (k - n.hi r)) m) - ↑m * 72057594037927940 - …| ≤ ↑m * 2
  --> ⊢ |… - (↑((2 ^ 56 + M.dot (n.o p) (n.o q) (E.c k l (k - n.hi r)) m + … - 72057594037927940 * (m + n.terms G r)) * 16) - 2 ^ 60)| ≤ 64 * ↑n.N
  have : (m + n.terms G r : ℝ) ≤ 2 * n.N := by norm_cast; /-> ⊢ m + n.terms G r ≤ 2 * n.N -/ omega
  rw [Nat.cast_mul, Nat.cast_sub (by clear * - w; /-> ⊢ … ≤ 2 ^ 56 + M.dot (n.o p) (n.o q) (E.c k l (k - n.hi r)) m + M.dot (n.g G r) (n.base + Push.ix k l) (32768 + 1024 * n.d + 32 * n.b r) (n.terms G r) -/ omega)]
  --> ⊢ |… - ((↑(… + …) - ↑(72057594037927940 * (m + n.terms G r))) * ↑16 - 2 ^ 60)| ≤ 64 * ↑n.N
  rw [abs_le] at d1 d2 ⊢
  --> d2 : -(↑(n.terms G r) * 2) ≤ … ∧ ↑(M.dot (n.g G r) (n.base + Push.ix k l) (32768 + 1024 * n.d + 32 * n.b r) (n.terms G r)) - ↑(n.terms G r) * 72057594037927940 - (∑ a ∈ range (n.terms G r), E.V (n.g G r + place (n.b r) a) * E.W (n.o a) k l) / 2 ^ 64 ≤ ↑(n.terms G r) * 2
  --> d1 : -(↑m * 2) ≤ … ∧ ↑(M.dot (n.o p) (n.o q) (E.c k l (k - n.hi r)) m) - ↑m * 72057594037927940 - mulP (n.lo r) (n.hi r) n.dY (E.W (n.o p)) (E.W (n.o q)) k l / 2 ^ 64 ≤ ↑m * 2
  --> ⊢ -(64 * ↑n.N) ≤ … ∧ 1 / 2 ^ 60 * (mulP (n.lo r) (n.hi r) n.dY (E.W (n.o p)) (E.W (n.o q)) k l + ∑ a ∈ range (n.terms G r), E.V (n.g G r + place (n.b r) a) * E.W (n.o a) k l) - ((↑(2 ^ 56 + M.dot (n.o p) (n.o q) (E.c k l (k - n.hi r)) m + M.dot (n.g G r) (n.base + Push.ix k l) (32768 + 1024 * n.d + 32 * n.b r) (n.terms G r)) - ↑(72057594037927940 * (m + n.terms G r))) * ↑16 - 2 ^ 60) ≤ 64 * ↑n.N
  push_cast
  constructor <;> linarith only [this, d1, d2]

#pause
theorem power (hx : ‖x‖ ≤ 1) (H : ∀ r < 2, E.Mod n r (2 ^ 60 * pw x r) z) (r) (hr : r ≤ n.A) : E.Mod n r (2 ^ 60 * pw x r) z := by
  obtain ⟨_, -, -, -, -, -, _⟩ := And.intro h.size (h.comp s hG)
  --> left✝ : n.wd = n.N + n.d + 2 ∧ 0 < n.d ∧ n.d ≤ 26 ∧ n.d + 2 < n.N ∧ n.N ≤ 379
  --> right✝ : 0 < n.A ∧ 0 < n.B ∧ n.B ≤ G.d ∧ n.A ≤ n.d ∧ n.rows + 1 = n.A + 2 * n.B
  induction r with
  --> hr : 0 ≤ n.A  ⊢ E.Mod n 0 (2 ^ 60 * pw x 0) z
  | zero => exact H 0 two_pos
  | succ r ih => ?_
  --> ih : r ≤ n.A → E.Mod n r (2 ^ 60 * pw x r) z;  hr : r + 1 ≤ n.A
  --> ⊢ E.Mod n (r + 1) (2 ^ 60 * pw x (r + 1)) z
  rcases r.eq_zero_or_pos with rfl | r0; /-> ih : 0 ≤ n.A → E.Mod n 0 (2 ^ 60 * pw x 0) z;  hr : 0 + 1 ≤ n.A  ⊢ E.Mod n (0 + 1) (2 ^ 60 * pw x (0 + 1)) z -/ exact H 1 one_lt_two
  --> r0 : r > 0
  obtain ⟨M, R, e⟩ := h.entry (r + 1) (n.N + n.d + 1)
  --> M : Mem;  R : M.Reads E (n.o (r + 1) + (n.N + n.d + 1))
  --> e : E.T (n.o (r + 1) + (n.N + n.d + 1)) = E.body M n (n.o (r + 1) + (n.N + n.d + 1)) j (r + 1) (n.N + n.d + 1)
  have eX : n.oX (n.o (r + 1)) (r + 1) = n.o r := by reads [Node.oX, n.next]
  have eY : n.oY (r + 1) = n.o 1 := by reads [Node.oY, Node.o, one_mul]
  refine (h.product s hG B hz (by omega) (by omega) (by omega) (by omega) eX eY (le_of_eq_of_le (congrArg _ ?_)
    (h.mul hz R (by omega) (by omega) (by omega) (ih (by omega)) (H 1 one_lt_two) (norm_pw hx 1) (n.lo (r + 1)) (n.hi (r + 1))))).trans_eq ?_
  --> ⊢ 2 ^ 60 * pw x (r + 1) * 2 ^ 60 - (poly (n.dZ (r + 1)) (mulP (n.lo (r + 1)) (n.hi (r + 1)) n.dY (E.W (n.o r)) (E.W (n.o 1))) z + ∑ a ∈ range (n.terms G (r + 1)), ↑(E.V (n.g G (r + 1) + place (n.b (r + 1)) a)) * poly (n.dZ (r + 1)) (E.W (n.o a)) z) = 2 ^ 60 * pw x r * (2 ^ 60 * pw x 1) - poly (n.dZ (r + 1)) (mulP (n.lo (r + 1)) (n.hi (r + 1)) n.dY (E.W (n.o r)) (E.W (n.o 1))) z
  · reads [Node.terms, sum_range_zero, pw]; /-> ⊢ 2 ^ 60 * x.1 ^ (r + 1) * 2 ^ 60 - (… + 0) = 2 ^ 60 * x.1 ^ r * (2 ^ 60 * x.1 ^ 1) - … -/ ring
  --> ⊢ 1 / 2 ^ 60 * ((↑(M.X (n.o r + (n.N + n.d) + 1)) + ↑(Tree.tail M.X n.d (n.o r + (n.N + n.d)) (n.o 1 + (n.N + n.d)) (M.X (n.o 1 + (n.N + n.d) + 1)) (n.lo (r + 1)) (n.hi (r + 1)) n.dY (n.dZ (r + 1)))) * 2 ^ 60) + ↑n.N * (64 * ↑n.N) = ↑(E.err n (r + 1))
  · reads [err, e, body, hG.nd, Mem.error, eX, eY, sum_range_zero]; push_cast; /-> ⊢ … = 64 * ↑n.N * ↑n.N + 0 + 0 + (↑(M.X (n.o r + (n.N + n.d) + 1)) + ↑(Tree.tail M.X n.d (n.o r + (n.N + n.d)) (n.o 1 + (n.N + n.d)) (M.X (n.o 1 + (n.N + n.d) + 1)) (n.lo (r + 1)) (n.hi (r + 1)) n.dY (n.dZ (r + 1)))) -/ ring

#pause
theorem horner (hx : ‖x‖ ≤ 1) (H : ∀ r ≤ n.A, E.Mod n r (2 ^ 60 * pw x r) z) (hc : c < 2) (t b r) (hb : b + t + 1 = n.B) (hr : r + 2 * b = n.rows + c) :
    ‖horner G.d (E.W (G.o (G.rows + c))) x b - poly n.d (E.W (n.o r)) z‖ + (if n.rows ≤ r then E.err G (G.rows + c) else 0 : ℕ) ≤ E.err n r := by
  induction t using Nat.strong_induction_on generalizing b r with | _ t ih => ?_
  --> ih : ∀ m < t, ∀ (b r : ℕ), b + m + 1 = n.B → r + 2 * b = n.rows + c → ‖Tree.horner G.d (E.W (G.o (G.rows + c))) x b - poly n.d (E.W (n.o r)) z‖ + ↑(if n.rows ≤ r then E.err G (G.rows + c) else 0) ≤ ↑(E.err n r)
  obtain ⟨_, _, _, -, -, -, -, -, _⟩ : _ ∧ _ ∧ _ ∧ _ := ⟨h.size, hG.size, B (G.rows + c) (by omega) r, h.comp s hG⟩
  --> left✝² : n.wd = n.N + n.d + 2 ∧ 0 < n.d ∧ n.d ≤ 26 ∧ n.d + 2 < n.N ∧ n.N ≤ 379
  --> left✝¹ : G.wd = G.N + G.d + 2 ∧ 0 < G.d ∧ G.d ≤ 26 ∧ G.d + 2 < G.N ∧ G.N ≤ 379
  --> left✝ : G.o (G.rows + c) + G.wd ≤ n.o r
  --> right✝ : 0 < n.A ∧ 0 < n.B ∧ n.B ≤ G.d ∧ n.A ≤ n.d ∧ n.rows + 1 = n.A + 2 * n.B
  obtain ⟨p, rfl⟩ : ∃ p, r = p + 1 + 1 := ⟨r - 2, by omega⟩
  --> ⊢ ‖… - poly n.d (E.W (n.o (p + 1 + 1))) z‖ + ↑(if n.rows ≤ p + 1 + 1 then E.err G (G.rows + c) else 0) ≤ ↑(E.err n (p + 1 + 1))
  have eX : n.oX (n.o (p + 1 + 1)) (p + 1 + 1) = n.o p := by reads [Node.oX, n.next]; /-> ⊢ n.o p + n.wd + n.wd - 2 * n.wd = n.o p -/ omega
  generalize er : p + 1 + 1 = r at *
  --> er : p + 1 + 1 = r;  hr : r + 2 * b = n.rows + c;  left✝ : G.o (G.rows + c) + G.wd ≤ n.o r
  --> eX : n.oX (n.o r) r = n.o p
  --> ⊢ ‖… - poly n.d (E.W (n.o r)) z‖ + ↑(if n.rows ≤ r then E.err G (G.rows + c) else 0) ≤ ↑(E.err n r)
  have eY : n.oY r = n.o 0 := by reads [Node.oY, Node.o, zero_mul]
  have eb : n.b r = b := by unfold Node.b; /-> ⊢ (n.rows + 1 - r) / 2 = b -/ omega
  have eg : n.g G r = G.o (G.rows + c) := by rw [Node.g, hG.top]; congr 2; /-> ⊢ (r + 1 - n.A) % 2 = c -/ omega
  obtain ⟨M, R, e⟩ := h.entry r (n.N + n.d + 1)
  --> M : Mem;  R : M.Reads E (n.o r + (n.N + n.d + 1))
  --> e : E.T (n.o r + (n.N + n.d + 1)) = E.body M n (n.o r + (n.N + n.d + 1)) j r (n.N + n.d + 1)
  have O := hG.olds (r := G.rows + c) (pos := n.o r) (by omega) le_rfl ‹_›
  --> O : E.Olds (n.o r) G.d (G.o (G.rows + c))
  reads [body, hG.nd, Mem.error, eX, eY, eb, eg, R.X (a := _ + (G.N + G.d) + 1)] at e
  rw [err, err, e, ← add_assoc (G.o _)]
  clear e
  generalize G.o (G.rows + c) = g at *
  --> g : ℕ
  --> ih : ∀ m < t, ∀ (b r : ℕ), b + m + 1 = n.B → r + 2 * b = n.rows + c → ‖Tree.horner G.d (E.W g) x b - poly n.d (E.W (n.o r)) z‖ + … ≤ ↑(E.err n r)
  --> left✝ : g + G.wd ≤ n.o r;  eg : n.g G r = g;  O : E.Olds (n.o r) G.d g  ⊢ (long)
  generalize eP : (ite (r ≤ n.A ∨ b + 1 < n.B) _ _ : ℕ) = P, eS : ∑ a ∈ range _, up _ _ = S
  --> P S : ℕ
  --> eP : (if r ≤ n.A ∨ b + 1 < n.B then M.X (n.o p + (n.N + n.d) + 1) + Tree.tail M.X n.d (n.o p + (n.N + n.d)) (n.o 0 + (n.N + n.d)) (M.X (n.o 0 + (n.N + n.d) + 1)) (n.lo r) (n.hi r) n.dY (n.dZ r) else ∑ x ∈ range (G.d - n.B), M.norm (g + Push.ix (n.B + x) n.B) (x + 2)) = P
  --> eS : ∑ a ∈ range (G.d - b + 1), up (M.norm (g + place b a) 1) (if a ≤ n.A then Tree.total M.X (n.base + a * n.wd + (n.N + n.d)) (n.dZ r) else 2 ^ 60) = S
  --> ⊢ ‖Tree.horner G.d (E.W g) x b - poly n.d (E.W (n.o r)) z‖ + ↑(if n.rows ≤ r then E.T (g + (G.N + G.d) + 1) else 0) ≤ ↑((64 * n.N * n.N + if n.rows ≤ r then E.T (g + (G.N + G.d) + 1) else 0) + S + P)
  have hS : ‖∑ a ∈ range (G.d - b + 1), E.V (g + place b a) * (2 ^ 60 * pw x a - if a < n.A + 1 then poly (n.dZ r) (E.W (n.o a)) z else 0)‖ ≤ S * 2 ^ 60 := by
    rw [← eS, Nat.cast_sum, sum_mul]
    --> ⊢ … ≤ ∑ i ∈ range (G.d - b + 1), ↑(up (M.norm (g + place b i) 1) (if i ≤ n.A then Tree.total M.X (n.base + i * n.wd + (n.N + n.d)) (n.dZ r) else 2 ^ 60)) * 2 ^ 60
    refine norm_sum_le_of_le _ fun a ha => (norm_mul_le_of_le ?_ ?_).trans (le_up _ _)
    --> a : ℕ;  ha : a ∈ range (G.d - b + 1)  ⊢ ‖↑(E.V (g + place b a))‖ ≤ ↑(M.norm (g + place b a) 1)
    · rw [R.norm (by omega) (Nat.lt_add_right _ (O.place (by omega) (mem_range.1 ha)).1), sum_range_one, Complex.norm_real]; /-> ⊢ ‖E.V (g + place b a)‖ ≤ |↑(E.T (g + place b a + 0)) - 2 ^ 60| -/ rfl
    --> a : ℕ;  ha : a ∈ range (G.d - b + 1)
    --> ⊢ ‖2 ^ 60 * pw x a - …‖ ≤ ↑(if a ≤ n.A then Tree.total M.X (n.base + a * n.wd + (n.N + n.d)) (n.dZ r) else 2 ^ 60)
    by_cases c : a ≤ n.A
    --> hc : c✝ < 2;  hr : r + 2 * b = n.rows + c✝
    --> ih : ∀ m < t, ∀ (b r : ℕ), b + m + 1 = n.B → r + 2 * b = n.rows + c✝ → … + ↑(if n.rows ≤ r then E.err G (G.rows + c✝) else 0) ≤ ↑(E.err n r)
    --> c : a ≤ n.A
    · have := n.lt (show a < r by omega)
      --> this : n.o a + n.wd ≤ n.o r
      reads [← Node.o.eq_1, R.total]
      --> ⊢ ‖2 ^ 60 * pw x a - poly (n.dZ r) (E.W (n.o a)) z‖ ≤ ↑(Tree.total E.T (n.o a + (n.N + n.d)) (n.dZ r))
      exact h.total (by omega) (Nat.sub_le ..) hz (H a c)
    --> hc : c✝ < 2;  hr : r + 2 * b = n.rows + c✝
    --> ih : ∀ m < t, ∀ (b r : ℕ), b + m + 1 = n.B → r + 2 * b = n.rows + c✝ → … + ↑(if n.rows ≤ r then E.err G (G.rows + c✝) else 0) ≤ ↑(E.err n r)
    --> c : ¬a ≤ n.A
    · reads [sub_zero]; /-> ⊢ ‖2 ^ 60 * pw x a‖ ≤ ↑(2 ^ 60) -/ norm_num [norm_pw hx]
  have hP : ‖Tree.horner G.d (E.W g) x (b + 1) * (2 ^ 60 * pw x 0) - poly (n.dZ r) (mulP (n.lo r) (n.hi r) n.dY (E.W (n.o p)) (E.W (n.o 0))) z‖ ≤ P * 2 ^ 60 := by
    rw [← eP]
    --> ⊢ … ≤ ↑(if r ≤ n.A ∨ b + 1 < n.B then M.X (n.o p + (n.N + n.d) + 1) + Tree.tail M.X n.d (n.o p + (n.N + n.d)) (n.o 0 + (n.N + n.d)) (M.X (n.o 0 + (n.N + n.d) + 1)) (n.lo r) (n.hi r) n.dY (n.dZ r) else ∑ x ∈ range (G.d - n.B), M.norm (g + Push.ix (n.B + x) n.B) (x + 2)) * 2 ^ 60
    clear eP eS
    split
    --> h✝ : r ≤ n.A ∨ b + 1 < n.B  ⊢ … ≤ ↑(M.X (n.o p + (n.N + n.d) + 1) + …) * 2 ^ 60
    · rw [Nat.cast_add]
      --> ⊢ … ≤ (↑(M.X (n.o p + (n.N + n.d) + 1)) + ↑(Tree.tail M.X n.d (n.o p + (n.N + n.d)) (n.o 0 + (n.N + n.d)) (M.X (n.o 0 + (n.N + n.d) + 1)) (n.lo r) (n.hi r) n.dY (n.dZ r))) * 2 ^ 60
      exact h.mul hz R (by omega) (by omega) (by omega) (le_of_add_le_of_nonneg_left (ih (t - 1) (by omega) _ p (by omega) (by omega)) (Nat.cast_nonneg _))
        (H 0 n.A.zero_le) (norm_pw hx 0) _ _
    --> h✝ : ¬(r ≤ n.A ∨ b + 1 < n.B)  ⊢ … ≤ ↑(∑ x ∈ range (G.d - n.B), …) * 2 ^ 60
    rw [show n.hi r = 0 by reads [Node.hi], poly_mulP le_rfl, sum_eq_zero (by simp [poly, cut]), sub_zero, show b + 1 = n.B by omega, Nat.cast_sum]
    --> ⊢ ‖Tree.horner G.d (E.W g) x n.B * (2 ^ 60 * pw x 0)‖ ≤ (∑ x ∈ range (G.d - n.B), ↑(M.norm (g + Push.ix (n.B + x) n.B) (x + 2))) * 2 ^ 60
    refine norm_mul_le_of_le ((norm_horner hx).trans_eq (sum_congr rfl fun k hk => ?_)) (by simpa using norm_pw hx 0)
    --> k : ℕ;  hk : k ∈ range (G.d - n.B)
    --> ⊢ ∑ l ∈ range (k + 2), |E.W g (n.B + k) (n.B + l)| = ↑(M.norm (g + Push.ix (n.B + k) n.B) (k + 2))
    rw [mem_range] at hk
    --> hk : k < G.d - n.B
    have := (O (n.B + k) (by omega) (n.B + k + 1) (by omega)).1
    --> this : g + Push.ix (n.B + k) (n.B + k + 1) + 1 < n.o r
    rw [R.norm (by omega) (by rw [ix_add] at this ⊢; /-> this : g + (Push.ix (n.B + k) 0 + (n.B + k + 1)) + 1 < n.o r  ⊢ g + (Push.ix (n.B + k) 0 + n.B) + (k + 2) < n.o r + (n.N + n.d + 1) -/ omega)]
    --> ⊢ … = ∑ k_1 ∈ range (k + 2), |↑(E.T (g + Push.ix (n.B + k) n.B + k_1)) - 2 ^ 60|
    exact sum_congr rfl fun l _ => by rw [W, V, ix_add, ix_add _ n.B]; /-> l : ℕ;  x✝ : l ∈ range (k + 2)  ⊢ |↑(E.T (g + (Push.ix (n.B + k) 0 + (n.B + l)))) - 2 ^ 60| = |↑(E.T (g + (Push.ix (n.B + k) 0 + n.B) + l)) - 2 ^ 60| -/ simp only [add_assoc]
  grw [h.product s hG B hz (by omega) (by omega) (by omega) (by omega) eX eY (le_of_eq_of_le (congrArg _ ?_) (norm_add_le_of_le hP hS))]
  --> ⊢ 1 / 2 ^ 60 * (↑P * 2 ^ 60 + ↑S * 2 ^ 60) + ↑n.N * (64 * ↑n.N) + … ≤ …
  · push_cast; /-> ⊢ (… + if n.rows ≤ r then ↑(E.T (g + (G.N + G.d) + 1)) else 0) ≤ (64 * ↑n.N * ↑n.N + if n.rows ≤ r then ↑(E.T (g + (G.N + G.d) + 1)) else 0) + ↑S + ↑P -/ linarith
  rw [show Tree.horner G.d (E.W g) x b = Tree.horner G.d (E.W g) x (b + 1) * pw x 0 + _ from horner_step (fun i => E.V (g + i)) (by omega), eb, eg,
    show n.terms G r = min (G.d - b + 1) (n.A + 1) by reads [Node.terms]; omega, ← range_inter_range, ← sum_ite_mem]
  simp only [mem_range, mul_sub, sum_sub_distrib, mul_ite_zero, mul_left_comm _ (2 ^ 60 : ℂ), ← mul_sum]
  ring

#pause
theorem compose (hx : ‖x‖ ≤ 1) (H : ∀ r < 2, E.Mod n r (2 ^ 60 * pw x r) z) (hc : c < 2) (K : E.Mod G (G.rows + c) f x) : E.Mod n (n.rows + c) f z := by
  have := h.horner s hG B hz hx (h.power s hG B hz hx H) hc (n.B - 1) 0 (n.rows + c) (by have := h.comp s hG; omega) rfl
  --> this : ‖Tree.horner G.d (E.W (G.o (G.rows + c))) x 0 - poly n.d (E.W (n.o (n.rows + c))) z‖ + ↑(if n.rows ≤ n.rows + c then E.err G (G.rows + c) else 0) ≤ ↑(E.err n (n.rows + c))
  rw [horner_zero, if_pos (by omega), add_comm] at this
  --> this : ↑(E.err G (G.rows + c)) + ‖poly G.d (E.W (G.o (G.rows + c))) x - poly n.d (E.W (n.o (n.rows + c))) z‖ ≤ ↑(E.err n (n.rows + c))
  exact (norm_sub_le_norm_sub_add_norm_sub ..).trans ((add_le_add K le_rfl).trans this)

#pause
end Env.Is
end Hn.Tree


end

section -- 2.U.Atlas.C.Tree
namespace Hn.Tree
open Finset Push

variable {E : Env} {n e L : Node} {j r c : ℕ} {φ : ℕ → ℕ → ℝ}

theorem div_eq {f : ℕ → ℕ → ℕ → ℕ} (h : ∀ a b e, f a b e = if e < 4 then a * 2 ^ e / b else a / b * 2 ^ e + f (a % b * 16) b (e - 4)) (a b e) : f a b e = a * 2 ^ e / b := by
  induction e using Nat.strong_induction_on generalizing a with | _ e ih => ?_
  --> ih : ∀ m < e, ∀ (a : ℕ), f a b m = a * 2 ^ m / b
  rw [h, ite_eq_left_iff, not_lt]
  --> ⊢ 4 ≤ e → a / b * 2 ^ e + f (a % b * 16) b (e - 4) = a * 2 ^ e / b
  intro c
  --> c : 4 ≤ e
  obtain ⟨e, rfl⟩ := Nat.exists_eq_add_of_le' c
  --> ih : ∀ m < e + 4, ∀ (a : ℕ), f a b m = a * 2 ^ m / b;  c : 4 ≤ e + 4
  --> ⊢ a / b * 2 ^ (e + 4) + f (a % b * 16) b (e + 4 - 4) = a * 2 ^ (e + 4) / b
  rw [Nat.add_sub_cancel, ih _ (by omega)]
  --> ⊢ a / b * 2 ^ (e + 4) + a % b * 16 * 2 ^ e / b = a * 2 ^ (e + 4) / b
  rcases b.eq_zero_or_pos with rfl | p; /-> ih : ∀ m < e + 4, ∀ (a : ℕ), f a 0 m = a * 2 ^ m / 0  ⊢ a / 0 * 2 ^ (e + 4) + a % 0 * 16 * 2 ^ e / 0 = a * 2 ^ (e + 4) / 0 -/ simp
  --> p : b > 0
  rw [← Nat.mul_add_div p]
  --> ⊢ (b * (a / b * 2 ^ (e + 4)) + a % b * 16 * 2 ^ e) / b = a * 2 ^ (e + 4) / b
  nth_rw 3 [← a.div_add_mod b]
  --> ⊢ (b * (a / b * 2 ^ (e + 4)) + a % b * 16 * 2 ^ e) / b = (b * (a / b) + a % b) * 2 ^ (e + 4) / b
  congr 1; /-> ⊢ b * (a / b * 2 ^ (e + 4)) + a % b * 16 * 2 ^ e = (b * (a / b) + a % b) * 2 ^ (e + 4) -/ ring

#pause
theorem side_spec (h : ∀ a b e, E.div a b e = a * 2 ^ e / b) {ν e t a b} (p : 0 < E.side ν e t a b) : |(E.side ν e t a b - 2 ^ 60 - ν * (t - 2 ^ 31) * 2 ^ e / (a - b) : ℝ)| ≤ 1 := by
  have f := fl (ν * (t - 2 ^ 31 + (2 ^ 31 - t)) * 2 ^ e) (a - b + (b - a))
  --> f : ↑(ν * (t - 2 ^ 31 + (2 ^ 31 - t)) * 2 ^ e / (a - b + (b - a))) ≤ ↑(ν * (t - 2 ^ 31 + (2 ^ 31 - t)) * 2 ^ e) / ↑(a - b + (b - a)) ∧ ↑(ν * (t - 2 ^ 31 + (2 ^ 31 - t)) * 2 ^ e) / ↑(a - b + (b - a)) < ↑(ν * (t - 2 ^ 31 + (2 ^ 31 - t)) * 2 ^ e / (a - b + (b - a))) + 1
  have s (a b : ℕ) : |(a - b : ℝ)| = if a < b then -(a - b : ℝ) else a - b := by split <;> rify at * <;> grind
  rw [← h, Nat.cast_mul, Nat.cast_mul, cast_dist, cast_dist, s, s] at f
  --> f : (↑(E.div (ν * (t - 2 ^ 31 + (2 ^ 31 - t))) (a - b + (b - a)) e) ≤ (↑ν * if t < 2 ^ 31 then -(↑t - ↑(2 ^ 31)) else ↑t - ↑(2 ^ 31)) * ↑(2 ^ e) / if a < b then -(↑a - ↑b) else ↑a - ↑b) ∧ ((↑ν * if t < 2 ^ 31 then -(↑t - ↑(2 ^ 31)) else ↑t - ↑(2 ^ 31)) * ↑(2 ^ e) / if a < b then -(↑a - ↑b) else ↑a - ↑b) < ↑(E.div (ν * (t - 2 ^ 31 + (2 ^ 31 - t))) (a - b + (b - a)) e) + 1
  rcases lt_trichotomy a b with c | rfl | c
  --> c : a < b
  all_goals by_cases d : t < 2 ^ 31
  --> d : t < 2 ^ 31
  all_goals reads [Env.side, mul_neg, neg_mul, neg_div, div_neg, sub_self, div_zero] at p f ⊢
  --> p : 0 < 2 ^ 60 + E.div (ν * (t - 2 ^ 31 + (2 ^ 31 - t))) (a - b + (b - a)) e
  --> f : … ≤ - -(↑ν * (↑t - ↑(2 ^ 31)) * ↑(2 ^ e) / (↑a - ↑b)) ∧ - -(↑ν * (↑t - ↑(2 ^ 31)) * ↑(2 ^ e) / (↑a - ↑b)) < …
  --> ⊢ |↑(2 ^ 60 + E.div (ν * (t - 2 ^ 31 + (2 ^ 31 - t))) (a - b + (b - a)) e) - 2 ^ 60 - …| ≤ 1
  all_goals first | rw [Nat.cast_add] | rw [Nat.cast_sub (by omega)]
  --> ⊢ |↑(2 ^ 60) + ↑(E.div (ν * (t - 2 ^ 31 + (2 ^ 31 - t))) (a - b + (b - a)) e) - 2 ^ 60 - …| ≤ 1
  all_goals rw [abs_le]; push_cast at f ⊢; simp -failIfUnchanged only [div_eq_mul_inv] at f ⊢; constructor <;> linarith only [f]

#pause
theorem Env.Is.basis (h : E.Is j e) (s : 0 < e.sg) (α β : ℝ) (x : ℂ × ℂ) : α * (x.1 - E.y e e.time) + β * (x.2 - E.y e (e.time + 1)) =
    ∑ c ∈ range 2, E.coord e c x * ((α * 2 ^ 26 + β * (e.T c - 2 ^ 31)) * e.u / (e.T c - e.T (1 - c)) : ℝ) := by
  have u : (e.u : ℂ) ≠ 0 := by simp [Node.u, s.ne']
  have t : (e.T 0 : ℂ) ≠ e.T 1 := Nat.cast_injective.ne (h.leaf s).2.2.2.2.2.2.2.2.1
  simp [sum_range_succ, coord, Node.s]
  --> ⊢ … = (x.2 - ↑(E.y e (e.time + 1)) - (↑(e.T 1) - 2 ^ 31) / 2 ^ 26 * (x.1 - ↑(E.y e e.time))) / ↑e.u * ((↑α * 2 ^ 26 + ↑β * (↑(e.T 0) - 2 ^ 31)) * ↑e.u / (↑(e.T 0) - ↑(e.T 1))) + (x.2 - ↑(E.y e (e.time + 1)) - (↑(e.T 0) - 2 ^ 31) / 2 ^ 26 * (x.1 - ↑(E.y e e.time))) / ↑e.u * ((↑α * 2 ^ 26 + ↑β * (↑(e.T 1) - 2 ^ 31)) * ↑e.u / (↑(e.T 1) - ↑(e.T 0)))
  field_simp [sub_ne_zero.2 t, sub_ne_zero.2 t.symm]; /-> ⊢ (↑α * (x.1 - ↑(E.y e e.time)) + ↑β * (x.2 - ↑(E.y e (e.time + 1)))) * 2 ^ 26 * (↑(e.T 0) - ↑(e.T 1)) * (↑(e.T 1) - ↑(e.T 0)) = ((x.2 - ↑(E.y e (e.time + 1))) * 2 ^ 26 - (x.1 - ↑(E.y e e.time)) * (↑(e.T 1) - 2 ^ 31)) * … * (↑(e.T 1) - ↑(e.T 0)) + (↑(e.T 0) - ↑(e.T 1)) * ((x.2 - ↑(E.y e (e.time + 1))) * 2 ^ 26 - (x.1 - ↑(E.y e e.time)) * (↑(e.T 0) - 2 ^ 31)) * … -/ ring

#pause
theorem Env.Is.init (h : E.Is j n) (s : 0 < n.sg) (j0 : 0 < j) (hL : E.Is (j - 1) L) (he : E.Is L.last e) (s' : 0 < e.sg) (B : L.Before n) (B' : e.Before n) :
    E.Init n fun r c => if c = 2 then E.y e (e.time + r) else E.scale E.T j c * 2 ^ 34 * (((1 - r) * 2 ^ 26 + r * (e.T c - 2 ^ 31)) * e.u / (e.T c - e.T (1 - c))) := by
  intro r hr
  --> r : ℕ;  hr : r < 2
  --> ⊢ |E.y n r - (fun r c => …) r 2| ≤ 6 / 2 ^ 120 ∧ ∀ l < 2, |E.W (n.o r) 0 l - (fun r c => if c = 2 then E.y e (e.time + r) else ↑(E.scale E.T j c) * 2 ^ 34 * (((1 - ↑r) * 2 ^ 26 + ↑r * (↑(e.T c) - 2 ^ 31)) * e.u / (↑(e.T c) - ↑(e.T (1 - c))))) r l / n.u| ≤ 1
  obtain ⟨_, _, ⟨e1, _⟩, e2, _⟩ : _ ∧ _ ∧ _ ∧ _ := ⟨h.size, he.size, h.leaf s, he.leaf s'⟩
  --> left✝¹ : n.wd = n.N + n.d + 2 ∧ 0 < n.d ∧ n.d ≤ 26 ∧ n.d + 2 < n.N ∧ n.N ≤ 379
  --> left✝ : e.wd = e.N + e.d + 2 ∧ 0 < e.d ∧ e.d ≤ 26 ∧ e.d + 2 < e.N ∧ e.N ≤ 379;  e1 : n.sg = 2 ^ n.y
  --> right✝¹ : 26 ≤ n.y ∧ n.y ≤ 60 ∧ n.rows = n.time + 2 ∧ n.first = j ∧ n.last = j ∧ n.T0 < 2 ^ 32 ∧ n.T1 < 2 ^ 32 ∧ n.T0 ≠ n.T1 ∧ 0 < n.dv
  --> e2 : e.sg = 2 ^ e.y
  --> right✝ : 26 ≤ e.y ∧ e.y ≤ 60 ∧ e.rows = e.time + 2 ∧ e.first = L.last ∧ e.last = L.last ∧ e.T0 < 2 ^ 32 ∧ e.T1 < 2 ^ 32 ∧ e.T0 ≠ e.T1 ∧ 0 < e.dv
  refine ⟨?_, fun c hc => ?_⟩
  --> ⊢ |E.y n r - (fun r c => if c = 2 then E.y e (e.time + r) else ↑(E.scale E.T j c) * 2 ^ 34 * (((1 - ↑r) * 2 ^ 26 + ↑r * (↑(e.T c) - 2 ^ 31)) * e.u / (↑(e.T c) - ↑(e.T (1 - c))))) r 2| ≤ 6 / 2 ^ 120
  · have k (i) (hi : i < 2) : E.T (n.o r + i) = E.T (e.o (e.time + r) + i) := by
      obtain ⟨M, R, f⟩ := h.entry r i
      --> M : Mem;  R : M.Reads E (n.o r + i);  f : E.T (n.o r + i) = E.body M n (n.o r + i) j r i
      have := B' (e.time + r) (by omega) r
      --> this : e.o (e.time + r) + e.wd ≤ n.o r
      reads [f, body, Env.leaf, start, hL.nd, he.nd, ← Node.o.eq_1, R.X]
    reads [y, cen, k, sub_self]; /-> ⊢ |0| ≤ 6 / 2 ^ 120 -/ norm_num
  --> c : ℕ;  hc : c < 2  ⊢ |E.W (n.o r) 0 c - … r c / n.u| ≤ 1
  have w := (h.word (r := r) (by omega) h.size.2.1 hc).1
  --> w : 0 < E.T (n.o r + Push.ix 0 c)
  have := B (L.rows + c) (by omega) r
  --> this : L.o (L.rows + c) + L.wd ≤ n.o r
  obtain ⟨M, R, f⟩ := h.entry r (c + 2)
  --> M : Mem;  R : M.Reads E (n.o r + (c + 2))
  --> f : E.T (n.o r + (c + 2)) = E.body M n (n.o r + (c + 2)) j r (c + 2)
  reads [W, V, show Push.ix 0 c = c + 2 by unfold Push.ix; omega, f, body, Env.leaf, start, hL.nd, he.nd, h.nd, hL.scale R] at w ⊢
  --> w : 0 < E.side (E.scale E.T j c) (34 + e.y - n.y) (if r = 0 then 2214592512 else if c + 2 = 2 then e.T0 else e.T1) (if c + 2 = 2 then e.T0 else e.T1) (if c + 2 = 2 then e.T1 else e.T0)
  --> ⊢ |↑(E.side (E.scale E.T j c) (34 + e.y - n.y) (if r = 0 then 2214592512 else if c + 2 = 2 then e.T0 else e.T1) (if c + 2 = 2 then e.T0 else e.T1) (if c + 2 = 2 then e.T1 else e.T0)) - 2 ^ 60 - … / n.u| ≤ 1
  refine le_of_eq_of_le (congrArg abs (congrArg (HSub.hSub _) ?_)) (side_spec h.div w)
  --> ⊢ … = ↑(E.scale E.T j c) * (↑(if r = 0 then 2214592512 else if c + 2 = 2 then e.T0 else e.T1) - 2 ^ 31) * 2 ^ (34 + e.y - n.y) / (↑(if c + 2 = 2 then e.T0 else e.T1) - ↑(if c + 2 = 2 then e.T1 else e.T0))
  rw [pow_sub₀ _ two_ne_zero (by omega), Node.u, Node.u, e1, e2]
  --> ⊢ ↑(E.scale E.T j c) * 2 ^ 34 * (… * (↑(2 ^ e.y) / 2 ^ 120) / (↑(e.T c) - ↑(e.T (1 - c)))) / (↑(2 ^ n.y) / 2 ^ 120) = … * (2 ^ (34 + e.y) * (2 ^ n.y)⁻¹) / …
  interval_cases r <;> interval_cases c <;> simp [Node.T] <;> ring

#pause
noncomputable def Env.Upto (E : Env) (j : ℕ) : Prop := ∀ i < j + 1, E.Is i (E.nd i)

theorem Env.Upto.before (H : E.Upto j) {a b} (h : a < b) (hb : b ≤ j) : (E.nd a).Before (E.nd b) := by
  have k {a} (ha : a < j) : (E.nd a).Before (E.nd (a + 1)) := fun r hr s =>
    ((H a (by omega)).top 2 ▸ Node.lt _ hr).trans (le_add_right ((H (a + 1) (by omega)).placed.2.2.2.2.2.2.1.resolve_left nofun))
  induction b, h using Nat.le_induction with
  --> hb : a.succ ≤ j  ⊢ (E.nd a).Before (E.nd a.succ)
  | base => exact k hb
  --> hmn✝ : a.succ ≤ b;  ih : b ≤ j → (E.nd a).Before (E.nd b);  hb : b + 1 ≤ j
  --> ⊢ (E.nd a).Before (E.nd (b + 1))
  | succ b _ ih => exact fun r hr s => (ih (by omega) r hr 0).trans (le_self_add.trans (k hb 0 (by omega) s))

#pause
noncomputable def Env.spread (E : Env) (j : ℕ) : ℝ := ∑ j ∈ range j, (E.nd j).time * ((E.nd j).sg / 2 ^ 60 : ℝ)

theorem Env.Upto.claim (H : E.Upto j) (i) (hi : i ≤ j) : let n := E.nd i
    n.first ≤ i ∧ n.last ≤ i ∧ 0 < (E.nd n.first).sg ∧ 0 < (E.nd n.last).sg ∧
      ∃ B, ∑ t ∈ range n.time, (B t).2 = E.spread (i + 1) - E.spread n.first ∧ E.Claim n (E.nd n.first) (E.nd n.last) B := by
  induction i using Nat.strong_induction_on with | _ i ih => ?_
  --> ih : ∀ m < i, m ≤ j → let n := E.nd m; n.first ≤ m ∧ n.last ≤ m ∧ 0 < (E.nd n.first).sg ∧ 0 < (E.nd n.last).sg ∧ ∃ B, ∑ t ∈ range n.time, (B t).2 = E.spread (m + 1) - E.spread n.first ∧ E.Claim n (E.nd n.first) (E.nd n.last) B
  have h := H i (by omega)
  --> h : E.Is i (E.nd i)
  rcases (E.nd i).sg.eq_zero_or_pos with s | s; swap
  --> s : (E.nd i).sg > 0
  · obtain ⟨-, -, -, -, a, b, -⟩ := h.leaf s
    --> a : (E.nd i).first = i;  b : (E.nd i).last = i
    simp only [a, b]
    --> ⊢ i ≤ i ∧ i ≤ i ∧ 0 < (E.nd i).sg ∧ 0 < (E.nd i).sg ∧ ∃ B, ∑ t ∈ range (E.nd i).time, (B t).2 = E.spread (i + 1) - E.spread i ∧ E.Claim (E.nd i) (E.nd i) (E.nd i) B
    exact ⟨le_rfl, le_rfl, s, s, _, by simp [spread, sum_range_succ], h.claim s⟩
  --> s : (E.nd i).sg = 0
  have hG := H (i - 1) (by omega)
  --> hG : E.Is (i - 1) (E.nd (i - 1))
  obtain ⟨i0, a0, e1, e2, e3, -⟩ := h.comp s hG
  --> i0 : 0 < i;  a0 : 0 < (E.nd (i - 1)).first
  --> e1 : (E.nd i).first = (E.nd ((E.nd (i - 1)).first - 1)).first
  --> e2 : (E.nd i).last = (E.nd (i - 1)).last
  --> e3 : (E.nd i).time = (E.nd (i - 1)).time + (E.nd ((E.nd (i - 1)).first - 1)).time
  obtain ⟨g1, g2, g3, g4, C, g6, g5⟩ := ih (i - 1) (by omega) (by omega)
  --> g1 : (E.nd (i - 1)).first ≤ i - 1;  g2 : (E.nd (i - 1)).last ≤ i - 1
  --> g3 : 0 < (E.nd (E.nd (i - 1)).first).sg;  g4 : 0 < (E.nd (E.nd (i - 1)).last).sg;  C : ℕ → ℂ × ℝ
  --> g6 : ∑ t ∈ range (E.nd (i - 1)).time, (C t).2 = E.spread (i - 1 + 1) - E.spread (E.nd (i - 1)).first
  --> g5 : E.Claim (E.nd (i - 1)) (E.nd (E.nd (i - 1)).first) (E.nd (E.nd (i - 1)).last) C
  have B := H.before (a := i - 1) (by omega) hi
  --> B : (E.nd (i - 1)).Before (E.nd i)
  generalize E.nd (i - 1) = G at *
  --> G : Node;  hG : E.Is (i - 1) G;  a0 : 0 < G.first;  e1 : (E.nd i).first = (E.nd (G.first - 1)).first
  --> e2 : (E.nd i).last = G.last;  e3 : (E.nd i).time = G.time + (E.nd (G.first - 1)).time
  --> g1 : G.first ≤ i - 1;  g2 : G.last ≤ i - 1;  g3 : 0 < (E.nd G.first).sg;  g4 : 0 < (E.nd G.last).sg
  --> g6 : ∑ t ∈ range G.time, (C t).2 = E.spread (i - 1 + 1) - E.spread G.first
  --> g5 : E.Claim G (E.nd G.first) (E.nd G.last) C;  B : G.Before (E.nd i)
  obtain ⟨l1, l2, l3, l4, A, l6, l5⟩ := ih (G.first - 1) (by omega) (by omega)
  --> l1 : (E.nd (G.first - 1)).first ≤ G.first - 1;  l2 : (E.nd (G.first - 1)).last ≤ G.first - 1
  --> l3 : 0 < (E.nd (E.nd (G.first - 1)).first).sg;  l4 : 0 < (E.nd (E.nd (G.first - 1)).last).sg
  --> A : ℕ → ℂ × ℝ
  --> l6 : ∑ t ∈ range (E.nd (G.first - 1)).time, (A t).2 = E.spread (G.first - 1 + 1) - E.spread (E.nd (G.first - 1)).first
  --> l5 : E.Claim (E.nd (G.first - 1)) (E.nd (E.nd (G.first - 1)).first) (E.nd (E.nd (G.first - 1)).last) A
  have hL := H (G.first - 1) (by omega)
  --> hL : E.Is (G.first - 1) (E.nd (G.first - 1))
  have he := H _ (l2.trans_lt (by omega))
  --> he : E.Is (E.nd (G.first - 1)).last (E.nd (E.nd (G.first - 1)).last)
  replace g5 := g5 _ ((H _ (by omega)).init g3 a0 hL he l4 (H.before (by omega) (by omega)) (H.before (by omega) (by omega)))
  have B' := H.before (a := G.first - 1) (by omega) hi
  --> B' : (E.nd (G.first - 1)).Before (E.nd i)
  generalize E.nd (G.first - 1) = L at *
  --> L : Node;  e1 : (E.nd i).first = L.first;  e3 : (E.nd i).time = G.time + L.time
  --> l1 : L.first ≤ G.first - 1;  l2 : L.last ≤ G.first - 1;  l3 : 0 < (E.nd L.first).sg
  --> l4 : 0 < (E.nd L.last).sg
  --> l6 : ∑ t ∈ range L.time, (A t).2 = E.spread (G.first - 1 + 1) - E.spread L.first
  --> l5 : E.Claim L (E.nd L.first) (E.nd L.last) A;  hL : E.Is (G.first - 1) L
  --> he : E.Is L.last (E.nd L.last);  B' : L.Before (E.nd i)
  simp only [e1, e2]
  --> ⊢ L.first ≤ i ∧ G.last ≤ i ∧ 0 < (E.nd L.first).sg ∧ 0 < (E.nd G.last).sg ∧ ∃ B, ∑ t ∈ range (E.nd i).time, (B t).2 = E.spread (i + 1) - E.spread L.first ∧ E.Claim (E.nd i) (E.nd L.first) (E.nd G.last) B
  refine ⟨by omega, by omega, l3, g4, fun t => if t < L.time then A t else C (t - L.time), ?_, fun φ I z hz => ?_⟩
  --> ⊢ ∑ t ∈ range (E.nd i).time, ((fun t => if t < L.time then A t else C (t - L.time)) t).2 = E.spread (i + 1) - E.spread L.first
  · rw [e3, add_comm, sum_range_add, sum_congr rfl fun t ht => congrArg Prod.snd (if_pos (mem_range.1 ht)), l6, spread.eq_1 E (i + 1), sum_range_succ]
    --> ⊢ E.spread (G.first - 1 + 1) - E.spread L.first + ∑ x ∈ range G.time, (… (L.time + x)).2 = ∑ x ∈ range i, ↑(E.nd x).time * (↑(E.nd x).sg / 2 ^ 60) + ↑(E.nd i).time * (↑(E.nd i).sg / 2 ^ 60) - E.spread L.first
    simp [g6, Nat.sub_add_cancel i0, Nat.sub_add_cancel a0, s, spread]
  --> φ : ℕ → ℕ → ℝ;  I : E.Init (E.nd L.first) φ;  z : ℂ × ℂ;  hz : ‖z‖ ≤ ↑(E.nd L.first).dv / 2 ^ 34
  --> ⊢ ‖z‖ ≤ 1 ∧ Atlas.Tube (fun t => if t < L.time then A t else C (t - L.time)) (E.nd i).time (aff φ 0 z, aff φ 1 z) ∧ ∀ c < 2, E.Mod (E.nd i) ((E.nd i).rows + c) (E.coord (E.nd G.last) c (F^[(E.nd i).time] (aff φ 0 z, aff φ 1 z))) z
  obtain ⟨hz, tl, m⟩ := l5 φ I z hz
  --> hz : ‖z‖ ≤ 1;  tl : Atlas.Tube A L.time (aff φ 0 z, aff φ 1 z)
  --> m : ∀ c < 2, E.Mod L (L.rows + c) (E.coord (E.nd L.last) c (F^[L.time] (aff φ 0 z, aff φ 1 z))) z
  replace tl := tl.append (C := C) (t := G.time)
  --> tl : Atlas.Tube C G.time (F^[L.time] (aff φ 0 z, aff φ 1 z)) → Atlas.Tube (fun i => if i < L.time then A i else C (i - L.time)) (G.time + L.time) (aff φ 0 z, aff φ 1 z)
  rw [e3, Function.iterate_add_apply]
  --> ⊢ ‖z‖ ≤ 1 ∧ Atlas.Tube … (G.time + L.time) (aff φ 0 z, aff φ 1 z) ∧ ∀ c < 2, E.Mod (E.nd i) ((E.nd i).rows + c) (E.coord (E.nd G.last) c (F^[G.time] (F^[L.time] (aff φ 0 z, aff φ 1 z)))) z
  generalize F^[L.time] (aff φ 0 z, aff φ 1 z) = w at m tl ⊢
  --> w : ℂ × ℂ;  m : ∀ c < 2, E.Mod L (L.rows + c) (E.coord (E.nd L.last) c w) z
  --> tl : Atlas.Tube C G.time w → …
  --> ⊢ ‖z‖ ≤ 1 ∧ … ∧ ∀ c < 2, E.Mod (E.nd i) ((E.nd i).rows + c) (E.coord (E.nd G.last) c (F^[G.time] w)) z
  have ex (c) (hc : c < 2) : ∃ x : ℂ, E.coord (E.nd L.last) c w = E.scale E.T G.first c * 2 ^ 34 * x ∧ ‖x‖ ≤ (E.nd G.first).dv / 2 ^ 34 := by
    have t := (hL.total (by omega) L.d.zero_le hz (m c hc)).trans (div_spec _ ((H _ (by omega)).leaf g3).2.2.2.2.2.2.2.2.2).2
    --> t : ‖E.coord (E.nd L.last) c w - poly 0 (E.W (L.o (L.rows + c))) z‖ ≤ (↑(total E.T (L.o (L.rows + c) + (L.N + L.d)) 0 / (E.nd G.first).dv) + 1) * ↑(E.nd G.first).dv
    simp only [scale, hL.nd, hL.top]
    --> ⊢ ∃ x, E.coord (E.nd L.last) c w = ↑(total E.T (L.o (L.rows + c) + (L.N + L.d)) 0 / (E.nd G.first).dv + 1) * 2 ^ 34 * x ∧ ‖x‖ ≤ ↑(E.nd G.first).dv / 2 ^ 34
    generalize total _ _ _ / _ = ν at t ⊢
    --> ν : ℕ
    --> t : ‖E.coord (E.nd L.last) c w - poly 0 (E.W (L.o (L.rows + c))) z‖ ≤ (↑ν + 1) * ↑(E.nd G.first).dv
    --> ⊢ ∃ x, E.coord (E.nd L.last) c w = ↑(ν + 1) * 2 ^ 34 * x ∧ ‖x‖ ≤ ↑(E.nd G.first).dv / 2 ^ 34
    refine ⟨_, (mul_div_cancel₀ _ (by simp [Nat.cast_add_one_ne_zero])).symm, ?_⟩
    --> ⊢ ‖E.coord (E.nd L.last) c w / (↑(ν + 1) * 2 ^ 34)‖ ≤ ↑(E.nd G.first).dv / 2 ^ 34
    simp only [norm_div, ← div_div, norm_pow, Complex.norm_ofNat, Complex.norm_natCast]
    --> ⊢ ‖E.coord (E.nd L.last) c w‖ / ↑(ν + 1) / 2 ^ 34 ≤ ↑(E.nd G.first).dv / 2 ^ 34
    exact div_le_div_of_nonneg_right ((div_le_iff₀' (by positivity)).2 (by simpa [poly] using t)) (by simp)
  choose! x ex hx using ex
  --> x : ℕ → ℂ;  ex : ∀ c < 2, E.coord (E.nd L.last) c w = ↑(E.scale E.T G.first c) * 2 ^ 34 * x c
  --> hx : ∀ c < 2, ‖x c‖ ≤ ↑(E.nd G.first).dv / 2 ^ 34
  obtain ⟨hx, tg, k⟩ := g5 (x 0, x 1) (max_le (hx 0 two_pos) (hx 1 one_lt_two))
  --> hx : ‖(x 0, x 1)‖ ≤ 1
  have k := And.intro tg k
  rw [show (aff _ 0 (x 0, x 1), aff _ 1 _) = w from ?_] at k
  --> k : Atlas.Tube C G.time w ∧ ∀ c < 2, E.Mod G (G.rows + c) (E.coord (E.nd G.last) c (F^[G.time] w)) (x 0, x 1)
  · obtain ⟨tg, k⟩ := k
    --> tg : Atlas.Tube C G.time w
    --> k : ∀ c < 2, E.Mod G (G.rows + c) (E.coord (E.nd G.last) c (F^[G.time] w)) (x 0, x 1)
    exact ⟨hz, tl tg, fun c hc => h.compose s hG B hz hx (fun r hr => h.load s hG hz hL B' hr
      (by rw [show pw (x 0, x 1) r = x (1 - r) by interval_cases r <;> simp [pw], ← ex _ (by omega)]; exact m _ (by omega))) hc (k c hc)⟩
  have a := he.basis l4 1 0 w
  --> a : ↑1 * (w.1 - ↑(E.y (E.nd L.last) (E.nd L.last).time)) + ↑0 * (w.2 - ↑(E.y (E.nd L.last) ((E.nd L.last).time + 1))) = ∑ c ∈ range 2, E.coord (E.nd L.last) c w * ↑((1 * 2 ^ 26 + 0 * (↑((E.nd L.last).T c) - 2 ^ 31)) * (E.nd L.last).u / (↑((E.nd L.last).T c) - ↑((E.nd L.last).T (1 - c))))
  --> ⊢ (long)
  have b := he.basis l4 0 1 w
  --> b : ↑0 * (w.1 - ↑(E.y (E.nd L.last) (E.nd L.last).time)) + ↑1 * (w.2 - ↑(E.y (E.nd L.last) ((E.nd L.last).time + 1))) = ∑ c ∈ range 2, E.coord (E.nd L.last) c w * ↑((0 * 2 ^ 26 + 1 * (↑((E.nd L.last).T c) - 2 ^ 31)) * (E.nd L.last).u / (↑((E.nd L.last).T c) - ↑((E.nd L.last).T (1 - c))))
  --> ⊢ (long)
  simp [sum_range_succ, ex, aff, Prod.ext_iff] at a b ⊢
  --> a : w.1 - … = ↑(E.scale E.T G.first 0) * 2 ^ 34 * x 0 * (2 ^ 26 * ↑(E.nd L.last).u / (↑((E.nd L.last).T 0) - ↑((E.nd L.last).T 1))) + ↑(E.scale E.T G.first 1) * 2 ^ 34 * x 1 * (2 ^ 26 * ↑(E.nd L.last).u / (↑((E.nd L.last).T 1) - ↑((E.nd L.last).T 0)))
  --> b : w.2 - … = ↑(E.scale E.T G.first 0) * 2 ^ 34 * x 0 * ((↑((E.nd L.last).T 0) - 2 ^ 31) * ↑(E.nd L.last).u / (↑((E.nd L.last).T 0) - ↑((E.nd L.last).T 1))) + ↑(E.scale E.T G.first 1) * 2 ^ 34 * x 1 * ((↑((E.nd L.last).T 1) - 2 ^ 31) * ↑(E.nd L.last).u / (↑((E.nd L.last).T 1) - ↑((E.nd L.last).T 0)))
  --> ⊢ (long)
  exact ⟨by linear_combination -a, by linear_combination -b⟩

#pause
noncomputable def Env.size (E : Env) (n : Node) (a b : ℝ) : ℝ :=
  let e := E.nd n.last
  let f (c t : ℕ) := total E.T (n.top + c * n.wd + (n.N + n.d)) 0 * |a * 67108864 + b * (t - 2147483648)|
  (f 0 e.T0 + f 1 e.T1) * e.u / |(e.T0 - e.T1 : ℝ)|

theorem Env.Upto.size (H : E.Upto j) {x z} (hz : ‖z‖ ≤ 1) (k : ∀ c < 2, E.Mod (E.nd j) ((E.nd j).rows + c) (E.coord (E.nd (E.nd j).last) c x) z) (α β : ℝ) :
    let e := E.nd (E.nd j).last; ‖α * (x.1 - E.y e e.time) + β * (x.2 - E.y e (e.time + 1))‖ ≤ E.size (E.nd j) α β := by
  obtain ⟨-, l, -, s, -⟩ := H.claim j le_rfl
  --> l : (E.nd j).last ≤ j;  s : 0 < (E.nd (E.nd j).last).sg
  have h := H j j.lt_add_one
  --> h : E.Is j (E.nd j)
  have t (c) (hc : c < 2) := h.total (by omega) (Nat.zero_le _) hz (k c hc)
  --> t : ∀ c < 2, ‖E.coord (E.nd (E.nd j).last) c x - poly 0 (E.W ((E.nd j).o ((E.nd j).rows + c))) z‖ ≤ ↑(total E.T ((E.nd j).o ((E.nd j).rows + c) + ((E.nd j).N + (E.nd j).d)) 0)
  simp only [(H _ (by omega)).basis s, poly, sum_range_zero, sub_zero, ← h.top] at t ⊢
  --> t : ∀ c < 2, ‖E.coord (E.nd (E.nd j).last) c x‖ ≤ ↑(total E.T ((E.nd j).top + c * (E.nd j).wd + ((E.nd j).N + (E.nd j).d)) 0)
  --> ⊢ ‖∑ c ∈ range 2, E.coord (E.nd (E.nd j).last) c x * ↑((α * 2 ^ 26 + β * (↑((E.nd (E.nd j).last).T c) - 2 ^ 31)) * (E.nd (E.nd j).last).u / (↑((E.nd (E.nd j).last).T c) - ↑((E.nd (E.nd j).last).T (1 - c))))‖ ≤ E.size (E.nd j) α β
  refine (norm_sum_le_of_le _ fun c hc => norm_mul_le_of_le (t c (mem_range.1 hc)) (Complex.norm_real _).le).trans_eq ?_
  --> ⊢ ∑ b ∈ range 2, ↑(total E.T ((E.nd j).top + b * (E.nd j).wd + ((E.nd j).N + (E.nd j).d)) 0) * ‖(α * 2 ^ 26 + β * (↑((E.nd (E.nd j).last).T b) - 2 ^ 31)) * (E.nd (E.nd j).last).u / (↑((E.nd (E.nd j).last).T b) - ↑((E.nd (E.nd j).last).T (1 - b)))‖ = E.size (E.nd j) α β
  norm_num [sum_range_succ, Env.size, Node.T, Node.u, abs_sub_comm (Node.T1 _ : ℝ)]
  ring

#pause
end Hn.Tree


end

section -- 2.U.Atlas.C.Root
namespace Hn.Tree
open Finset Push

variable (E : Env) (Q : Lib) (geo : ℕ → ℕ → ℝ) (R : ℕ → ℝ) (t j : ℕ)

noncomputable def first (n : Node) (r i : ℕ) : ℕ := if i < 2 then Q.first (geo r 2) i else Q.word (R (i - 2) * geo r (i - 2) * (17179869184 / n.dv) / n.u)

noncomputable def Env.bound : ℝ :=
  let n := E.nd j
  let e := E.nd n.last
  let a (r) := |geo r 2| + R 0 * |geo r 0| + R 1 * |geo r 1|
  if ∑ j ∈ range (j + 1), (let n := E.nd j; ∑ r ∈ range (n.rows + 2), if 0 < E.T (n.o r) ∧ max (E.T (n.o r)) (E.T (n.o r + (n.N + n.d))) < 2 ^ 61 then 0 else 1) = 0 ∧
      n.first = 0 ∧ n.time = t ∧ a 0 ≤ 12 / 5 ∧ |E.y e (e.time + 0)| + E.size n 1 0 ≤ 12 / 5 ∧ a 1 ≤ 12 / 5 ∧ |E.y e (e.time + 1)| + E.size n 0 1 ≤ 12 / 5
    then max (E.size n (geo 2 0) (geo 2 1)) (E.size n (geo 3 0) (geo 3 1)) else 0

variable {E geo R t j }

theorem Env.Is.root {n} (h : E.Is 0 n) (s : 0 < n.sg) (hf : E.first = Tree.first Q geo R n) :
    E.Init n fun r c => if c = 2 then geo r 2 else R c * geo r c * (17179869184 / n.dv) := fun r hr => by
  --> ⊢ |E.y n r - (fun r c => if c = 2 then geo r 2 else R c * geo r c * (17179869184 / ↑n.dv)) r 2| ≤ 6 / 2 ^ 120 ∧ ∀ l < 2, |E.W (n.o r) 0 l - (fun r c => if c = 2 then geo r 2 else R c * geo r c * (17179869184 / ↑n.dv)) r l / n.u| ≤ 1
  have := And.intro h.size (h.rows s)
  --> this : (n.wd = n.N + n.d + 2 ∧ 0 < n.d ∧ n.d ≤ 26 ∧ n.d + 2 < n.N ∧ n.N ≤ 379) ∧ n.rows = n.time + 2 ∧ n.sg ≤ 2 ^ 60
  have : 4 ≤ n.N := h.N ▸ ix_le h.size.2.1
  have e (i) (hi : i < 4) : E.T (n.o r + i) = Tree.first Q geo R n r i % 2 ^ 61 := by
    obtain ⟨M, R, e⟩ := h.entry r i
    --> hf : E.first = Tree.first Q geo R✝ n;  M : Mem;  R : M.Reads E (n.o r + i)
    --> e : E.T (n.o r + i) = E.body M n (n.o r + i) 0 r i
    --> ⊢ E.T (n.o r + i) = Tree.first Q geo R✝ n r i % 2 ^ 61
    reads [e, body, Env.leaf, hf, if_true]
    --> ⊢ Tree.first Q geo R✝ n r i = Tree.first Q geo R✝ n r i % 2 ^ 61
    simp only [Tree.first, Lib.first, Lib.word, apply_ite (· % 2 ^ 61), Nat.mod_mod, Nat.zero_mod]
  refine ⟨Q.first_spec (fun i hi => by reads [e, Tree.first]) (h.ok r (by omega)).1.ne', fun c hc => ?_⟩
  --> c : ℕ;  hc : c < 2  ⊢ |E.W (n.o r) 0 c - … r c / n.u| ≤ 1
  have w := (h.word (r := r) (by omega) h.size.2.1 hc).1.ne'
  --> w : E.T (n.o r + Push.ix 0 c) ≠ 0
  reads [W, V, show Push.ix 0 c = c + 2 by unfold Push.ix; omega, e, Tree.first, Lib.word] at w ⊢
  --> w : (if |↑(Q.guess (R c * geo r c * (17179869184 / ↑n.dv) / n.u) % 2 ^ 61) - 2 ^ 60 - R c * geo r c * (17179869184 / ↑n.dv) / n.u| < 0.9 then Q.guess (R c * geo r c * (17179869184 / ↑n.dv) / n.u) % 2 ^ 61 else 0) % 2 ^ 61 ≠ 0
  --> ⊢ |↑((if |↑(Q.guess (… / n.u) % 2 ^ 61) - 2 ^ 60 - R c * geo r c * (17179869184 / ↑n.dv) / n.u| < 0.9 then Q.guess (R c * geo r c * (17179869184 / ↑n.dv) / n.u) % 2 ^ 61 else 0) % 2 ^ 61) - 2 ^ 60 - R c * geo r c * (17179869184 / ↑n.dv) / n.u| ≤ 1
  split_ifs at w ⊢ with c
  --> hc : c✝ < 2
  --> c : |↑(Q.guess (R c✝ * geo r c✝ * (17179869184 / ↑n.dv) / n.u) % 2 ^ 61) - 2 ^ 60 - R c✝ * geo r c✝ * (17179869184 / ↑n.dv) / n.u| < 0.9
  --> w : Q.guess (R c✝ * geo r c✝ * (17179869184 / ↑n.dv) / n.u) % 2 ^ 61 % 2 ^ 61 ≠ 0
  --> ⊢ |↑(Q.guess (R c✝ * geo r c✝ * (17179869184 / ↑n.dv) / n.u) % 2 ^ 61 % 2 ^ 61) - 2 ^ 60 - R c✝ * geo r c✝ * (17179869184 / ↑n.dv) / n.u| ≤ 1
  · rw [Nat.mod_mod]; /-> ⊢ |↑(… % 2 ^ 61) - 2 ^ 60 - …| ≤ 1 -/ exact c.le.trans (by norm_num)
  --> hc : c✝ < 2
  --> c : ¬|↑(Q.guess (R c✝ * geo r c✝ * (17179869184 / ↑n.dv) / n.u) % 2 ^ 61) - 2 ^ 60 - R c✝ * geo r c✝ * (17179869184 / ↑n.dv) / n.u| < 0.9
  --> w : 0 % 2 ^ 61 ≠ 0  ⊢ |↑(0 % 2 ^ 61) - 2 ^ 60 - R c✝ * geo r c✝ * (17179869184 / ↑n.dv) / n.u| ≤ 1
  · omega

#pause
theorem Env.cert {junk k} (hT : E.Runs junk) (hl : E.Lists) (hf : E.first = Tree.first Q geo R (E.nd 0))
    (hd : ∀ a b e, E.div a b e = if e < 4 then a * 2 ^ e / b else a / b * 2 ^ e + E.div (a % b * 16) b (e - 4))
    (hn : ∀ i < j + 1, (if E.Placed (E.nd i) (E.nd (i - 1)) i then 1 else 0) ≠ 0) (R0 : 0 < R 0) (R1 : 0 < R 1) (hk : k < 2) :
    0 < E.bound geo R t j → Atlas.Cert geo t k (R 0) (R 1) (E.bound geo R t j) (E.spread (j + 1)) := by
  simp only [bound]
  split_ifs with c; swap; /-> ⊢ 0 < 0 → Atlas.Cert geo t k (R 0) (R 1) 0 (E.spread (j + 1)) -/ simp
  --> ⊢ 0 < max (E.size (E.nd j) (geo 2 0) (geo 2 1)) (E.size (E.nd j) (geo 3 0) (geo 3 1)) → Atlas.Cert geo t k (R 0) (R 1) (max (E.size (E.nd j) (geo 2 0) (geo 2 1)) (E.size (E.nd j) (geo 3 0) (geo 3 1))) (E.spread (j + 1))
  obtain ⟨ok, f, rfl, a0, b0, a1, b1⟩ := c
  --> ok : (∑ x ∈ range (j + 1), ∑ r ∈ range ((E.nd x).rows + 2), if 0 < E.T ((E.nd x).o r) ∧ max (E.T ((E.nd x).o r)) (E.T ((E.nd x).o r + ((E.nd x).N + (E.nd x).d))) < 2 ^ 61 then 0 else 1) = 0
  --> f : (E.nd j).first = 0;  a0 : |geo 0 2| + R 0 * |geo 0 0| + R 1 * |geo 0 1| ≤ 12 / 5
  --> b0 : |E.y (E.nd (E.nd j).last) ((E.nd (E.nd j).last).time + 0)| + E.size (E.nd j) 1 0 ≤ 12 / 5
  --> a1 : |geo 1 2| + R 0 * |geo 1 0| + R 1 * |geo 1 1| ≤ 12 / 5
  --> b1 : |E.y (E.nd (E.nd j).last) ((E.nd (E.nd j).last).time + 1)| + E.size (E.nd j) 0 1 ≤ 12 / 5
  --> ⊢ … → Atlas.Cert geo (E.nd j).time k (R 0) (R 1) … (E.spread (j + 1))
  have H : E.Upto j := fun i hi => ⟨rfl, ⟨_, hT⟩, hl, div_eq hd, (ite_ne_right_iff.1 (hn i hi)).1, fun r hr =>
    zero_ne_one.ite_eq_left_iff.1 (sum_eq_zero_iff.1 (sum_eq_zero_iff.1 ok i (mem_range.2 hi)) r (mem_range.2 hr))⟩
  obtain ⟨-, -, s, -, C, sum, S⟩ := H.claim j le_rfl
  --> s : 0 < (E.nd (E.nd j).first).sg;  C : ℕ → ℂ × ℝ
  --> sum : ∑ t ∈ range (E.nd j).time, (C t).2 = E.spread (j + 1) - E.spread (E.nd j).first
  --> S : E.Claim (E.nd j) (E.nd (E.nd j).first) (E.nd (E.nd j).last) C
  rw [f] at s sum S
  --> s : 0 < (E.nd 0).sg;  sum : ∑ t ∈ range (E.nd j).time, (C t).2 = E.spread (j + 1) - E.spread 0
  --> S : E.Claim (E.nd j) (E.nd 0) (E.nd (E.nd j).last) C
  have d := ((H 0 j.succ_pos).leaf s).2.2.2.2.2.2.2.2.2
  --> d : 0 < (E.nd 0).dv
  have I := (H 0 j.succ_pos).root Q s hf
  --> I : E.Init (E.nd 0) fun r c => if c = 2 then geo r 2 else R c * geo r c * (17179869184 / ↑(E.nd 0).dv)
  let g : ℝ := (E.nd 0).dv / 2 ^ 34
  have r {R : ℝ} {X : ℂ} (h : 0 < R) (k : ‖X‖ ≤ R) : ‖X * (g / R : ℝ)‖ ≤ g := (norm_mul_le_of_le k (Complex.norm_of_nonneg (by positivity)).le).trans_eq (by field_simp)
  let e := E.nd (E.nd j).last
  refine fun _ => ⟨geo (2 + k) 0 * E.y e e.time + geo (2 + k) 1 * E.y e (e.time + 1), C, sum.trans (sub_zero _), fun X Y hX hY => ?_⟩
  --> x✝ : 0 < max (E.size (E.nd j) (geo 2 0) (geo 2 1)) (E.size (E.nd j) (geo 3 0) (geo 3 1));  X Y : ℂ
  --> hX : ‖X‖ ≤ R 0;  hY : ‖Y‖ ≤ R 1
  --> ⊢ Atlas.Good (E.nd j).time (↑(geo (2 + k) 0)) (↑(geo (2 + k) 1)) (↑(geo (2 + k) 0) * ↑(E.y e e.time) + ↑(geo (2 + k) 1) * ↑(E.y e (e.time + 1))) … C (Atlas.chart geo (X, Y))
  replace S := S _ I (X * (g / R 0 : ℝ), Y * (g / R 1 : ℝ)) (max_le (r R0 hX) (r R1 hY))
  rw [show (aff _ 0 _, aff _ 1 _) = Atlas.chart geo (X, Y) by
    ext <;> simp [aff, Atlas.chart, Atlas.affC, g] <;> field_simp [(Nat.cast_ne_zero (R := ℂ)).2 d.ne', Complex.ofReal_ne_zero.2 R0.ne', Complex.ofReal_ne_zero.2 R1.ne'] <;> ring] at S
  --> S : ‖(X * ↑(g / R 0), Y * ↑(g / R 1))‖ ≤ 1 ∧ Atlas.Tube C (E.nd j).time (Atlas.chart geo (X, Y)) ∧ ∀ c < 2, E.Mod (E.nd j) ((E.nd j).rows + c) (E.coord (E.nd (E.nd j).last) c (F^[(E.nd j).time] (Atlas.chart geo (X, Y)))) (X * ↑(g / R 0), Y * ↑(g / R 1))
  have T := S.2.1
  --> T : Atlas.Tube C (E.nd j).time (Atlas.chart geo (X, Y))
  replace S := H.size S.1 S.2.2
  --> S : ∀ (α β : ℝ), have e := E.nd (E.nd j).last; ‖↑α * (….1 - ↑(E.y e e.time)) + ↑β * ((F^[(E.nd j).time] (Atlas.chart geo (X, Y))).2 - ↑(E.y e (e.time + 1)))‖ ≤ E.size (E.nd j) α β
  have A (r) : ‖Atlas.affC geo r (X, Y)‖ ≤ |geo r 2| + R 0 * |geo r 0| + R 1 * |geo r 1| := by
    grw [Atlas.affC, norm_add₃_le, ← hX, ← hY]; simp; /-> ⊢ |geo r 0| * ‖X‖ + |geo r 1| * ‖Y‖ + |geo r 2| ≤ |geo r 2| + ‖X‖ * |geo r 0| + ‖Y‖ * |geo r 1| -/ linarith
  have B {x : ℂ} {y s : ℝ} (b : |y| + s ≤ 12 / 5) (h : ‖x - y‖ ≤ s) : ‖x‖ ≤ 12 / 5 := by grw [norm_le_insert' x y, h, ← b]; /-> ⊢ ‖↑y‖ + s ≤ |y| + s -/ simp
  refine ⟨⟨max_le ((A 0).trans a0) ((A 1).trans a1), max_le (B b0 (by simpa using S 1 0)) (B b1 (by simpa using S 0 1))⟩, T,
    le_of_eq_of_le (congrArg _ (by unfold Atlas.lin e; ring)) ((S (geo (2 + k) 0) (geo (2 + k) 1)).trans (by interval_cases k <;> simp))⟩

#pause
end Hn.Tree


end

section -- 2.U.Atlas.Main
namespace Hn.Atlas
open Finset Numerics
open U.Walk (bits CellOK Bends coord reach pSrc pDst pTime)

variable {p m s k i j w l q f e : ℕ} {W : ℕ → ℕ}

theorem Built.fwd (h : Built) (hp : p < at_np) (hj : j < 2) (hm : m < at_par p (3 + 4 * j)) (z) :
    sub (at_par p (2 + 4 * j) + m) (coord wk_patch p (wk_Z (at_par p 8)) j m (L (pSrc wk_patch p) z)) = affR (at_fwd p) j (6 / 5 - z.1, 6 / 5 - z.2) := by
  obtain ⟨hs, a, b, c⟩ := ((h.geo p hp).2.2.2 j hj).2.2 m hm
  --> hs : at_par p (2 + 4 * j) + m < at_ns;  a : at_sub (at_par p (2 + 4 * j) + m) 0 = 255 * m
  --> b : at_sub (at_par p (2 + 4 * j) + m) 1 = 255 * m + 256
  --> c : at_sub (at_par p (2 + 4 * j) + m) 2 = at_den p j
  have d : (at_den p j : ℝ) ≠ 0 := Nat.cast_ne_zero.2 (by have := h.core.sub _ hs; /-> this : at_sub (at_par p (2 + 4 * j) + m) 0 < at_sub (at_par p (2 + 4 * j) + m) 1 ∧ at_sub (at_par p (2 + 4 * j) + m) 1 ≤ at_sub (at_par p (2 + 4 * j) + m) 2  ⊢ at_den p j ≠ 0 -/ omega)
  rw [sub, ← Complex.ofReal_mul, ← Complex.ofReal_add, Complex.ofReal_inj]
  --> ⊢ at_cen (at_par p (2 + 4 * j) + m) + at_hw (at_par p (2 + 4 * j) + m) * coord wk_patch p (wk_Z (at_par p 8)) j m (L (pSrc wk_patch p) z) = affR (at_fwd p) j (6 / 5 - z.1, 6 / 5 - z.2)
  have B (k c) : at_B p j k c = U.Walk.pB wk_patch p j k * at_sec (pSrc wk_patch p) k c := rfl
  simp only [at_cen, at_hw, a, b, c, coord, L, affR, at_fwd, B, at_gain, U.Walk.pG, U.Walk.pS, U.Walk.pO, bits, Nat.cast_add, Nat.cast_mul, Nat.cast_ofNat,
    Nat.reduceLT, if_true, if_false]
  field_simp; ring

#pause
theorem jump_fwd (d : at_det p 0 1 ≠ 0) (k) (z : ℝ × ℝ) :
    ((jump (at_geo p) (at_time p) k (affR (at_fwd p) 0 (6 / 5 - z.1, 6 / 5 - z.2), affR (at_fwd p) 1 (6 / 5 - z.1, 6 / 5 - z.2)) + at_off p k) / 256).re =
      affR (at_sec (pDst wk_patch p)) k (6 / 5 - (F^[pTime wk_patch p] z).1, 6 / 5 - (F^[pTime wk_patch p] z).2) := by
  have e : at_det p 1 0 = -at_det p 0 1 := (neg_sub _ _).symm
  rw [jump, show chart _ _ = ((z.1 : ℂ), (z.2 : ℂ)) from ?_, iterate_F_ofReal, show at_time p = pTime wk_patch p from rfl]
  --> ⊢ ((affC (at_geo p) (2 + k) (↑(F^[pTime wk_patch p] z).1, ↑(F^[pTime wk_patch p] z).2) + ↑(at_off p k)) / 256).re = …
  · simp [affC, affR, at_geo, at_out, pDst, bits, show ¬2 + k ≤ 1 by omega]; ring
  --> ⊢ chart (at_geo p) … = (↑z.1, ↑z.2)
  ext <;> simp only [chart, affC, ← Complex.ofReal_mul, ← Complex.ofReal_add, Complex.ofReal_inj] <;>
    simp [at_geo, at_inv, e, affR] <;> field_simp <;> simp only [at_det] <;> ring

#pause
theorem pack_eq : ∀ p m s w n, at_pack p m s w n = if n = 0 then 0 else at_piece p m s (at_slots (1024 * n + w)) (if n = 1 then 0 else at_pack p m s w (n - 1)) := kernel% at_pack.eq_def

#pause
theorem pack_succ (n) : at_pack p m s w (n + 1) = at_piece p m s (at_slots (1024 * (n + 1) + w)) (at_pack p m s w n) := by
  rw [pack_eq]
  --> ⊢ (if n + 1 = 0 then 0 else at_piece p m s (at_slots (1024 * (n + 1) + w)) (if n + 1 = 1 then 0 else at_pack p m s w (n + 1 - 1))) = …
  cases n <;> simp [pack_eq _ _ _ _ 0]

#pause
noncomputable def unpack (W : ℕ → ℕ) (l q : ℕ) : ℕ := bits (W (at_fld l q % 1024)) (at_pos l q) (at_wid l q)

theorem Built.get (h : Built) (hf : f < at_nf) (hW : Words f W p m s) (e : at_has f k i j l q ≠ 0) :
    part p m s k i (i + 32 * j) (at_row (wk_len f i) j) l q ≠ 18446744073709551615 ∧ unpack W l q = part p m s k i (i + 32 * j) (at_row (wk_len f i) j) l q := by
  obtain ⟨t, ht, e⟩ := exists_ne_zero_of_sum_ne_zero e
  --> t : ℕ;  ht : t ∈ range (at_slot f (at_fld l q % 1024) 0)
  --> e : (if at_fld l q % 1024 < wk_size f ∧ at_slot f (at_fld l q % 1024) (t + 1) / 2 % 2 = k ∧ at_slot f (at_fld l q % 1024) (t + 1) / 4 % 32 = i ∧ at_slot f (at_fld l q % 1024) (t + 1) / 128 % 32 = j ∧ at_slot f (at_fld l q % 1024) (t + 1) / 4096 % 128 = at_row (wk_len f i) j ∧ at_slot f (at_fld l q % 1024) (t + 1) / 524288 = l ∧ at_slot f (at_fld l q % 1024) (t + 1) % 2 = q then 1 else 0) ≠ 0
  obtain ⟨hw, e⟩ := (ite_ne_right_iff.1 e).1
  --> hw : at_fld l q % 1024 < wk_size f
  --> e : at_slot f (at_fld l q % 1024) (t + 1) / 2 % 2 = k ∧ at_slot f (at_fld l q % 1024) (t + 1) / 4 % 32 = i ∧ at_slot f (at_fld l q % 1024) (t + 1) / 128 % 32 = j ∧ at_slot f (at_fld l q % 1024) (t + 1) / 4096 % 128 = at_row (wk_len f i) j ∧ at_slot f (at_fld l q % 1024) (t + 1) / 524288 = l ∧ at_slot f (at_fld l q % 1024) (t + 1) % 2 = q
  rw [unpack]
  --> ⊢ … ∧ bits (W (at_fld l q % 1024)) (at_pos l q) (at_wid l q) = …
  generalize at_fld l q % 1024 = w at ht hw e
  --> w : ℕ;  ht : t ∈ range (at_slot f w 0);  hw : w < wk_size f
  --> e : at_slot f w (t + 1) / 2 % 2 = k ∧ at_slot f w (t + 1) / 4 % 32 = i ∧ at_slot f w (t + 1) / 128 % 32 = j ∧ at_slot f w (t + 1) / 4096 % 128 = at_row (wk_len f i) j ∧ at_slot f w (t + 1) / 524288 = l ∧ at_slot f w (t + 1) % 2 = q
  --> ⊢ … ∧ bits (W w) (at_pos l q) (at_wid l q) = …
  obtain ⟨a, b⟩ := hW w hw
  --> a : W w ≠ 18446744073709551615;  b : W w = at_pack p m s (256 * f + w) (at_slot f w 0)
  rw [b] at a ⊢
  --> a : at_pack p m s (256 * f + w) (at_slot f w 0) ≠ 18446744073709551615
  --> ⊢ … ∧ bits (at_pack p m s (256 * f + w) (at_slot f w 0)) (at_pos l q) (at_wid l q) = …
  let E t := at_slot f w (t + 1)
  have := (bits_pack (P := at_pack p m s (256 * f + w)) (x := fun t => piece p m s (E t))
    (s := fun t => at_pos (E t / 524288) (E t % 2)) (n := fun t => at_wid (E t / 524288) (E t % 2)) (by rw [pack_eq, if_pos rfl])
    (fun t => by rw [pack_succ, piece_eq, ← at_slot]) (fun t h => ?_) ((h.slot f hf).1 w hw) a t (mem_range.1 ht)).1
  --> this : piece p m s (E t) ≠ 18446744073709551615 ∧ bits (at_pack p m s (256 * f + w) (at_slot f w 0)) (at_pos (E t / 524288) (E t % 2)) (at_wid (E t / 524288) (E t % 2)) = piece p m s (E t)
  · simpa only [piece, E, e] using this
  --> e✝ : (if at_fld l q % 1024 < wk_size f ∧ at_slot f (at_fld l q % 1024) (t✝ + 1) / 2 % 2 = k ∧ at_slot f (at_fld l q % 1024) (t✝ + 1) / 4 % 32 = i ∧ at_slot f (at_fld l q % 1024) (t✝ + 1) / 128 % 32 = j ∧ at_slot f (at_fld l q % 1024) (t✝ + 1) / 4096 % 128 = at_row (wk_len f i) j ∧ at_slot f (at_fld l q % 1024) (t✝ + 1) / 524288 = l ∧ at_slot f (at_fld l q % 1024) (t✝ + 1) % 2 = q then 1 else 0) ≠ 0
  --> ht : t✝ ∈ range (at_slot f w 0)
  --> e : at_slot f w (t✝ + 1) / 2 % 2 = k ∧ at_slot f w (t✝ + 1) / 4 % 32 = i ∧ at_slot f w (t✝ + 1) / 128 % 32 = j ∧ at_slot f w (t✝ + 1) / 4096 % 128 = at_row (wk_len f i) j ∧ at_slot f w (t✝ + 1) / 524288 = l ∧ at_slot f w (t✝ + 1) % 2 = q
  --> h : piece p m s (E t) ≠ 18446744073709551615
  --> ⊢ piece p m s (E t) < 2 ^ at_wid (E t / 524288) (E t % 2)
  · rcases (E t).mod_two_eq_zero_or_one with e | e <;> simp only [piece, e, part_lt h]

#pause
theorem coef_get : U.Walk.coef W l = unpack W l 0 + 2 ^ at_wid l 0 * unpack W l 1 - 2 ^ (at_wid l 0 + at_wid l 1 - 1) := by
  simp [U.Walk.coef, unpack, at_wid, at_pos, at_fld, bits, Nat.div_div_eq_div_mul]

#pause
theorem coef_lay : U.Walk.coef W (wk_lay f k i j) = U.Walk.coef W (at_lay f k i j) := by
  rw [at_lay, at_merge]
  --> ⊢ U.Walk.coef W (wk_lay f k i j) = U.Walk.coef W (if at_fld (wk_lay f k i j) 1 % 1024 = wk_lay f k i j % 1024 ∧ at_pos (wk_lay f k i j) 1 = at_pos (wk_lay f k i j) 0 + at_wid (wk_lay f k i j) 0 ∧ at_wid (wk_lay f k i j) 0 + at_wid (wk_lay f k i j) 1 < 64 then wk_lay f k i j % 65536 + 65536 * (at_wid (wk_lay f k i j) 0 + at_wid (wk_lay f k i j) 1) else wk_lay f k i j)
  generalize wk_lay f k i j = l
  --> l : ℕ
  --> ⊢ U.Walk.coef W l = U.Walk.coef W (if at_fld l 1 % 1024 = l % 1024 ∧ at_pos l 1 = at_pos l 0 + at_wid l 0 ∧ at_wid l 0 + at_wid l 1 < 64 then l % 65536 + 65536 * (at_wid l 0 + at_wid l 1) else l)
  split_ifs with c
  swap; /-> c : ¬(at_fld l 1 % 1024 = l % 1024 ∧ at_pos l 1 = at_pos l 0 + at_wid l 0 ∧ at_wid l 0 + at_wid l 1 < 64)  ⊢ U.Walk.coef W l = U.Walk.coef W l -/ rfl
  --> c : at_fld l 1 % 1024 = l % 1024 ∧ at_pos l 1 = at_pos l 0 + at_wid l 0 ∧ at_wid l 0 + at_wid l 1 < 64
  --> ⊢ U.Walk.coef W l = U.Walk.coef W (l % 65536 + 65536 * (at_wid l 0 + at_wid l 1))
  have k {n} (h : n < 64) {m} (e : m = l % 65536 + 65536 * n) : at_wid m 0 = n ∧ at_wid m 1 = 0 ∧ at_pos m 0 = at_pos l 0 ∧ at_fld m 0 % 1024 = l % 1024 := by
    simp only [at_wid, at_pos, at_fld, one_ne_zero, if_true, if_false]; /-> ⊢ m / 65536 % 64 = n ∧ m / 4194304 / 65536 % 64 = 0 ∧ m / 1024 % 64 = l / 1024 % 64 ∧ m % 1024 = l % 1024 -/ omega
  simp [coef_get, unpack, k c.2.2 rfl, c, bits, at_fld.eq_1 l 0, pow_add, Nat.mod_mul (a := 2 ^ at_wid l 0), Nat.div_div_eq_div_mul, Nat.mod_one]

#pause
theorem get_lt (q) : unpack W l q < 2 ^ at_wid l q := Nat.mod_lt _ (Nat.two_pow_pos _)

#pause
theorem Built.rounded (h : Built) (P : Place p m s) (hf : f < at_nf) (ef : at_par p 8 = f) (hW : Words f W p m s) (hk : k < 2) (i) (hi : i < wk_len f 0) :
    0 < wk_len f i ∧ wk_len f i ≤ 20 ∧ ∀ j < wk_len f i, Rounded p m s k i j (U.Walk.coef W (at_lay f k i j)) := by
  obtain ⟨-, l0, l⟩ := h.slot f hf
  --> l0 : 0 < wk_len f 0
  --> l : ∀ i < wk_len f 0, 0 < wk_len f i ∧ wk_len f i ≤ 20 ∧ ∀ j < wk_len f i, ∀ k < 2, at_has f k i j (at_lay f k i j) 0 ≠ 0 ∧ (at_wid (at_lay f k i j) 1 = 0 ∨ at_has f k i j (at_lay f k i j) 1 ≠ 0)
  refine (l i hi).imp_right (And.imp_right fun a j hj => ?_)
  --> a : ∀ j < wk_len f i, ∀ k < 2, at_has f k i j (at_lay f k i j) 0 ≠ 0 ∧ (at_wid (at_lay f k i j) 1 = 0 ∨ at_has f k i j (at_lay f k i j) 1 ≠ 0)
  --> j : ℕ;  hj : j < wk_len f i
  obtain ⟨a, b⟩ := a j hj k hk
  --> a : at_has f k i j (at_lay f k i j) 0 ≠ 0
  --> b : at_wid (at_lay f k i j) 1 = 0 ∨ at_has f k i j (at_lay f k i j) 1 ≠ 0
  obtain ⟨a, g0⟩ := h.get hf hW a
  --> a : part p m s k i (i + 32 * j) (at_row (wk_len f i) j) (at_lay f k i j) 0 ≠ 18446744073709551615
  --> g0 : unpack W (at_lay f k i j) 0 = part p m s k i (i + 32 * j) (at_row (wk_len f i) j) (at_lay f k i j) 0
  have c := (part_lt a).2
  --> c : part p m s k i (i + 32 * j) (at_row (wk_len f i) j) (at_lay f k i j) 1 < 2 ^ at_wid (at_lay f k i j) 1
  have d := h.core.part_spec P (by have := And.intro (l 0 l0).2.1 (l i hi).2.1; clear * - this hi hj hk; unfold at_row; split <;> omega) a
  --> d : |(↑(coef (64 * p + i) (2 * m + k) s (at_row (wk_len f i) j)) + if i + 32 * j = 0 then at_off p k else 0) - 256 * (↑(part p m s k i (i + 32 * j) (at_row (wk_len f i) j) (at_lay f k i j) 0) + 2 ^ at_wid (at_lay f k i j) 0 * ↑(part p m s k i (i + 32 * j) (at_row (wk_len f i) j) (at_lay f k i j) 1) - 2 ^ (at_wid (at_lay f k i j) 0 + at_wid (at_lay f k i j) 1 - 1))| ≤ 128
  rwa [Rounded, ef, coef_get, g0, b.symm.elim (fun b => (h.get hf hW b).2) fun b => ?_]
  --> b : at_wid (at_lay f k i j) 1 = 0
  --> ⊢ unpack W (at_lay f k i j) 1 = part p m s k i (i + 32 * j) (at_row (wk_len f i) j) (at_lay f k i j) 1
  have := @get_lt (at_lay f k i j) W 1
  --> this : unpack W (at_lay f k i j) 1 < 2 ^ at_wid (at_lay f k i j) 1
  rw [b, pow_zero, Nat.lt_one_iff] at c this
  --> c : part p m s k i (i + 32 * j) (at_row (wk_len f i) j) (at_lay f k i j) 1 = 0
  --> this : unpack W (at_lay f k i j) 1 = 0
  rw [c, this]

#pause
theorem Built.bend_le (h : Built) (P : Place p m s) (hf : f < at_nf) (ef : at_par p 8 = f) (hW : Words f W p m s) (hk : k < 2) (he : e / 65536 = p ∧ e % 256 = m ∧ at_par p 6 + e / 256 % 256 = s) (t) :
    let X i := at_wts p t i * at_mag f e k i (at_par p 17)
    ∑ i ∈ range (wk_len f 0), ∑ j ∈ range (wk_len f i), wt i j (at_par p 10) (at_par p 11) t * |U.Walk.coef W (at_lay f k i j)| ≤ (X 0 + X 1 + X 2 + at_high p k t : ℕ) * 2 ^ at_par p 17 := by
  obtain ⟨rfl, rfl, es⟩ := he
  --> ef : at_par (e / 65536) 8 = f;  es : at_par (e / 65536) 6 + e / 256 % 256 = s
  --> P : Place (e / 65536) (e % 256) s;  hW : Words f W (e / 65536) (e % 256) s
  --> ⊢ let X := fun i => at_wts (e / 65536) t i * at_mag f e k i (at_par (e / 65536) 17); ∑ i ∈ range (wk_len f 0), ∑ j ∈ range (wk_len f i), ↑(wt i j (at_par (e / 65536) 10) (at_par (e / 65536) 11) t) * |U.Walk.coef W (at_lay f k i j)| ≤ ↑(X 0 + X 1 + X 2 + at_high (e / 65536) k t) * 2 ^ at_par (e / 65536) 17
  intro X
  --> X : ℕ → ℕ
  --> ⊢ ∑ i ∈ range (wk_len f 0), ∑ j ∈ range (wk_len f i), ↑(wt i j (at_par (e / 65536) 10) (at_par (e / 65536) 11) t) * |U.Walk.coef W (at_lay f k i j)| ≤ ↑(X 0 + X 1 + X 2 + at_high (e / 65536) k t) * 2 ^ at_par (e / 65536) 17
  have : ∑ i ∈ range (wk_len f 0), ∑ j ∈ range (wk_len f i), (if j = 2 - i then if i ∈ range 3 then X i else 0 else 0) ≤ X 0 + X 1 + X 2 := by
    refine (sum_le_sum fun i _ => (sum_ite_eq' ..).trans_le ((ite_le_sup ..).trans_eq (Nat.max_zero _))).trans ?_
    --> ⊢ (∑ i ∈ range (wk_len f 0), if i ∈ range 3 then X i else 0) ≤ X 0 + X 1 + X 2
    grw [sum_ite_mem, inter_subset_right]
    --> ⊢ ∑ i ∈ range 3, X i ≤ X 0 + X 1 + X 2
    simp [sum_range_succ]
  grw [← this]
  --> ⊢ … ≤ ↑((∑ i ∈ range (wk_len f 0), ∑ j ∈ range (wk_len f i), if j = 2 - i then if i ∈ range 3 then X i else 0 else 0) + at_high (e / 65536) k t) * 2 ^ at_par (e / 65536) 17
  simp only [at_high, ef, ← sum_add_distrib, Nat.cast_sum, sum_mul, X, at_wts, mem_range, show at_wt = wt from rfl]
  --> ⊢ … ≤ ∑ x ∈ range (wk_len f 0), ∑ i ∈ range (wk_len f x), ↑((if i = 2 - x then if x < 3 then wt x (2 - x) (at_par (e / 65536) 10) (at_par (e / 65536) 11) t * at_mag f e k x (at_par (e / 65536) 17) else 0 else 0) + if x + i < 3 then 0 else wt x i (at_par (e / 65536) 10) (at_par (e / 65536) 11) t * at_half (at_lay f k x i) (at_par (e / 65536) 17)) * 2 ^ at_par (e / 65536) 17
  refine sum_le_sum fun i hi => sum_le_sum fun j hj => ?_
  --> i : ℕ;  hi : i ∈ range (wk_len f 0);  j : ℕ;  hj : j ∈ range (wk_len f i)
  --> ⊢ … ≤ ↑((if j = 2 - i then if i < 3 then wt i (2 - i) (at_par (e / 65536) 10) (at_par (e / 65536) 11) t * at_mag f e k i (at_par (e / 65536) 17) else 0 else 0) + if i + j < 3 then 0 else wt i j (at_par (e / 65536) 10) (at_par (e / 65536) 11) t * at_half (at_lay f k i j) (at_par (e / 65536) 17)) * 2 ^ at_par (e / 65536) 17
  obtain ⟨-, l, R⟩ := h.rounded P hf ef hW hk i (mem_range.1 hi)
  --> l : wk_len f i ≤ 20
  --> R : ∀ j < wk_len f i, Rounded (e / 65536) (e % 256) s k i j (U.Walk.coef W (at_lay f k i j))
  have le (l u) : |U.Walk.coef W l| ≤ at_half l u * 2 ^ u := coef_get ▸ half_le (get_lt 0) (get_lt 1) u
  rcases lt_trichotomy (i + j) 2 with c | c | c
  --> c : i + j < 2
  · refine le_of_eq_of_le (b := 0) ?_ (by positivity)
    --> ⊢ ↑(wt i j (at_par (e / 65536) 10) (at_par (e / 65536) 11) t) * |U.Walk.coef W (at_lay f k i j)| = 0
    obtain ⟨rfl, rfl | rfl⟩ | ⟨rfl, rfl⟩ : i = 0 ∧ (j = 0 ∨ j = 1) ∨ i = 1 ∧ j = 0 := by clear * - c; omega
    --> ⊢ ↑(wt 0 0 (at_par (e / 65536) 10) (at_par (e / 65536) 11) t) * |U.Walk.coef W (at_lay f k 0 0)| = 0
    all_goals simp [wt]
  --> c : i + j = 2
  · obtain ⟨rfl, a, b⟩ : j = 2 - i ∧ i < 3 ∧ i + j < 3 := by clear * - c; omega
    --> ⊢ ↑(wt i (2 - i) (at_par (e / 65536) 10) (at_par (e / 65536) 11) t) * |U.Walk.coef W (at_lay f k i (2 - i))| ≤ ↑((if 2 - i = 2 - i then … else 0) + if i + (2 - i) < 3 then 0 else wt i (2 - i) (at_par (e / 65536) 10) (at_par (e / 65536) 11) t * at_half (at_lay f k i (2 - i)) (at_par (e / 65536) 17)) * 2 ^ at_par (e / 65536) 17
    grw [if_pos rfl, if_pos a, if_pos b, add_zero, Nat.cast_mul, mul_assoc, h.core.mag_le P es ef ⟨hk, a, l⟩ (R _ (mem_range.1 hj)) (le ..)]
  --> c : 2 < i + j
  · obtain ⟨a, b⟩ : ¬(j = 2 - i ∧ i < 3) ∧ ¬i + j < 3 := by clear * - c; omega
    grw [← ite_and, if_neg a, if_neg b, zero_add, Nat.cast_mul, mul_assoc, ← le]

#pause
theorem Built.fits (h : Built) (P : Place p m s) (hc : Certified p) (hf : f < at_nf) (ef : at_par p 8 = f) (hW : Words f W p m s) (hk : k < 2)
    (he : e / 65536 = p ∧ e % 256 = m ∧ at_par p 6 + e / 256 % 256 = s) {H} : let b i := at_mag f e k i (at_par p 17)
    at_E f p m s < bits H 32 12 → at_Q p 0 k (b 0) (b 1) (b 2) < bits H 44 10 → at_Q p 1 k (b 0) (b 1) (b 2) < bits H 54 10 →
    Bends (2 ^ (wk_Z f - 96)) (wk_len f) (fun i j => U.Walk.coef W (wk_lay f k i j))
      (reach wk_patch p (wk_Z f) 0) (reach wk_patch p (wk_Z f) 1) H fun z => (cellMap p m s k (z.1, z.2)).re := fun e0 e1 e2 α hα β hβ => by
  --> ⊢ U.Walk.Fits (wk_len f) (fun i j => U.Walk.coef W (wk_lay f k i j)) (α * reach wk_patch p (wk_Z f) 0) (β * reach wk_patch p (wk_Z f) 1) (16 * ↑(bits H 32 12)) (16 * ↑(bits H 32 12) / 1024 + 32 * (↑(bits H 44 10) * α ^ 2 + ↑(bits H 54 10) * β ^ 2)) fun z => (cellMap p m s k (↑z.1, ↑z.2)).re
  have hp := P.1
  --> hp : p < at_np
  simp only [coef_lay]
  --> ⊢ U.Walk.Fits (wk_len f) (fun i j => U.Walk.coef W (at_lay f k i j)) (α * reach wk_patch p (wk_Z f) 0) (β * reach wk_patch p (wk_Z f) 1) (16 * ↑(bits H 32 12)) … …
  obtain ⟨-, l0, l⟩ := h.slot f hf
  --> l0 : 0 < wk_len f 0
  --> l : ∀ i < wk_len f 0, 0 < wk_len f i ∧ wk_len f i ≤ 20 ∧ ∀ j < wk_len f i, ∀ k < 2, at_has f k i j (at_lay f k i j) 0 ≠ 0 ∧ (at_wid (at_lay f k i j) 1 = 0 ∨ at_has f k i j (at_lay f k i j) 1 ≠ 0)
  obtain ⟨-, q0, q1, r⟩ := h.geo p hp
  --> q0 : 0 < at_par p 18;  q1 : 2.77 * 2 ^ at_par p 17 * at_step p ^ 2 * ↑(at_par p 18) ≤ 1
  --> r : ∀ j < 2, at_gain p j * ↑(wk_patch (8 * p + (4 + j))) ≤ ↑(at_par p (10 + j)) * at_step p ∧ 2 ^ (wk_Z (at_par p 8) - 96) * (↑(at_par p (10 + j)) * at_step p) ≤ 1 / 268435456 ∧ ∀ m < at_par p (3 + 4 * j), at_par p (2 + 4 * j) + m < at_ns ∧ at_sub (at_par p (2 + 4 * j) + m) 0 = 255 * m ∧ at_sub (at_par p (2 + 4 * j) + m) 1 = 255 * m + 256 ∧ at_sub (at_par p (2 + 4 * j) + m) 2 = at_den p j
  have hE : bits H 32 12 < 4096 := Nat.mod_lt _ (by decide)
  rw [at_E, Nat.div_lt_iff_lt_mul (by omega)] at e0
  --> e0 : at_trunc p (at_par p 2 + m) s + max (at_err p (2 * m + 0) s f) (at_err p (2 * m + 1) s f) + at_qerr p < bits H 32 12 * 4096
  replace e0 : at_trunc p (at_par p 2 + m) s + at_err p (2 * m + k) s f + at_qerr p < bits H 32 12 * 4096 := by clear * - e0 hk; interval_cases k <;> omega
  have Q {t A} (e : at_Q p t k _ _ _ < A) := (mul_le_mul_of_nonneg_left (a := 2.77 * at_step p ^ 2) ((h.bend_le P hf ef hW hk he t).trans (mul_le_mul_of_nonneg_right
    (Nat.cast_le.2 (Nat.lt_mul_of_div_lt (Nat.lt_mul_of_div_lt e (by decide)) q0).le) (by positivity))) (by positivity)).trans
    (c := (256 * A : ℝ)) (by push_cast; linarith [mul_le_mul_of_nonneg_right q1 A.cast_nonneg])
  --> Q : ∀ {t A : ℕ}, at_Q p t k (at_mag f e k 0 (at_par p 17)) (at_mag f e k 1 (at_par p 17)) (at_mag f e k 2 (at_par p 17)) < A → 2.77 * at_step p ^ 2 * ∑ i ∈ range (wk_len f 0), ∑ j ∈ range (wk_len f i), ↑(wt i j (at_par p 10) (at_par p 11) t) * |U.Walk.coef W (at_lay f k i j)| ≤ 256 * ↑A
  have R (j) (hj : j < 2) : reach wk_patch p (wk_Z f) j ≤ at_par p (10 + j) * at_step p := (mul_div_right_comm ..).trans_le (ef ▸ (r j hj).1)
  refine Atlas.fits (by have := @differentiable_jump (at_geo p) (at_time p) k; unfold cellMap sub; fun_prop) (l 0 l0).2.1 (fun i hi => (l i hi).2.1)
    (fun x y hx hy => ?_) (R 0 two_pos) (ef ▸ (r 0 two_pos).2.1) (R 1 one_lt_two) (ef ▸ (r 1 one_lt_two).2.1) hα (Q e1) hβ (Q e2)
  --> x y : ℂ;  hx : Near x;  hy : Near y
  --> ⊢ ‖cellMap p m s k (x, y) - ∑ i ∈ range (wk_len f 0), (∑ j ∈ range (wk_len f i), ↑(U.Walk.coef W (at_lay f k i j)) * up y j) * cheb x i‖ ≤ 16 * ↑(bits H 32 12)
  exact le_of_mul_le_mul_right ((h.core.rounded P hc hk ef l0 (h.rounded P hf ef hW hk) (by clear * - e0 hE; omega) hx hy).trans (by rify at e0; linarith)) (by norm_num)

#pause
theorem Built.head (h : Built) (hc : ∀ p < at_np, Certified p) (hf : f < at_nf) (he : e < 4294967296) (hW : Words f W (e / 65536) (e % 256) (at_par (e / 65536) 6 + e / 256 % 256)) :
    CellOK wk_patch L (wk_Z f) (wk_len f) (wk_lay f) (at_head f e) W := by
  simp only [at_head, at_bounds, at_join]
  generalize e0 : at_E _ _ _ _ + 1 = E, e1 : max (at_Q _ 0 0 _ _ _) _ + 1 = a, e2 : max (at_Q _ 1 0 _ _ _) _ + 1 = b
  --> E a b : ℕ;  e0 : at_E f (e / 65536) (e % 256) (at_par (e / 65536) 6 + e / 256 % 256) + 1 = E
  --> e1 : max (at_Q (e / 65536) 0 0 (at_mag f e 0 0 (at_par (e / 65536) 17)) (at_mag f e 0 1 (at_par (e / 65536) 17)) (at_mag f e 0 2 (at_par (e / 65536) 17))) (at_Q (e / 65536) 0 1 (at_mag f e 1 0 (at_par (e / 65536) 17)) (at_mag f e 1 1 (at_par (e / 65536) 17)) (at_mag f e 1 2 (at_par (e / 65536) 17))) + 1 = a
  --> e2 : max (at_Q (e / 65536) 1 0 (at_mag f e 0 0 (at_par (e / 65536) 17)) (at_mag f e 0 1 (at_par (e / 65536) 17)) (at_mag f e 0 2 (at_par (e / 65536) 17))) (at_Q (e / 65536) 1 1 (at_mag f e 1 0 (at_par (e / 65536) 17)) (at_mag f e 1 1 (at_par (e / 65536) 17)) (at_mag f e 1 2 (at_par (e / 65536) 17))) + 1 = b
  --> ⊢ CellOK wk_patch L (wk_Z f) (wk_len f) (wk_lay f) (if e / 65536 < at_np ∧ at_par (e / 65536) 8 = f ∧ e % 256 < at_par (e / 65536) 3 ∧ e / 256 % 256 < at_par (e / 65536) 7 then if E < 4096 ∧ a < 1024 ∧ b < 1024 then e + 4294967296 * (E + 4096 * (a + 1024 * b)) else 0 else 0) W
  split_ifs with c d
  rotate_left; exact nofun; /-> c : ¬(e / 65536 < at_np ∧ at_par (e / 65536) 8 = f ∧ e % 256 < at_par (e / 65536) 3 ∧ e / 256 % 256 < at_par (e / 65536) 7)  ⊢ CellOK wk_patch L (wk_Z f) (wk_len f) (wk_lay f) 0 W -/ exact nofun
  --> c : e / 65536 < at_np ∧ at_par (e / 65536) 8 = f ∧ e % 256 < at_par (e / 65536) 3 ∧ e / 256 % 256 < at_par (e / 65536) 7
  --> d : E < 4096 ∧ a < 1024 ∧ b < 1024
  --> ⊢ CellOK wk_patch L (wk_Z f) (wk_len f) (wk_lay f) (e + 4294967296 * (E + 4096 * (a + 1024 * b))) W
  obtain ⟨hp, rfl, m0, m1⟩ := c
  --> hp : e / 65536 < at_np;  hf : at_par (e / 65536) 8 < at_nf
  --> hW : Words (at_par (e / 65536) 8) W (e / 65536) (e % 256) (at_par (e / 65536) 6 + e / 256 % 256)
  --> e0 : at_E (at_par (e / 65536) 8) (e / 65536) (e % 256) (at_par (e / 65536) 6 + e / 256 % 256) + 1 = E
  --> m0 : e % 256 < at_par (e / 65536) 3;  m1 : e / 256 % 256 < at_par (e / 65536) 7
  --> ⊢ CellOK wk_patch L (wk_Z (at_par (e / 65536) 8)) (wk_len (at_par (e / 65536) 8)) (wk_lay (at_par (e / 65536) 8)) … W
  generalize eH : e + 4294967296 * (E + 4096 * (a + 1024 * b)) = H
  --> H : ℕ;  eH : e + 4294967296 * (E + 4096 * (a + 1024 * b)) = H
  --> ⊢ CellOK wk_patch L (wk_Z (at_par (e / 65536) 8)) (wk_len (at_par (e / 65536) 8)) (wk_lay (at_par (e / 65536) 8)) H W
  have : bits H 0 8 = e % 256 ∧ bits H 8 8 = e / 256 % 256 ∧ bits H 16 16 = e / 65536 ∧ bits H 32 12 = E ∧ bits H 44 10 = a ∧ bits H 54 10 = b := by
    clear * - eH he d; unfold bits; /-> ⊢ H / 2 ^ 0 % 2 ^ 8 = e % 256 ∧ H / 2 ^ 8 % 2 ^ 8 = e / 256 % 256 ∧ H / 2 ^ 16 % 2 ^ 16 = e / 65536 ∧ H / 2 ^ 32 % 2 ^ 12 = E ∧ H / 2 ^ 44 % 2 ^ 10 = a ∧ H / 2 ^ 54 % 2 ^ 10 = b -/ omega
  simp only [CellOK, this]
  have hs : at_par _ 6 + _ < _ := (((h.geo _ hp).2.2.2 1 one_lt_two).2.2 _ m1).1
  --> hs : at_par (e / 65536) 6 + e / 256 % 256 < at_ns  ⊢ (long)
  let G k (z : ℝ × ℝ) := (cellMap (e / 65536) (e % 256) (at_par (e / 65536) 6 + e / 256 % 256) k (z.1, z.2)).re
  refine fun _ => ⟨fun z => (G 0 z, G 1 z), .symm ⟨fun k hk => ?_, fun z => ?_⟩⟩
  --> x✝ : 0 < H / 2 ^ 32;  k : ℕ;  hk : k < 2
  --> ⊢ Bends (2 ^ (wk_Z (at_par (e / 65536) 8) - 96)) (wk_len (at_par (e / 65536) 8)) (fun i j => U.Walk.coef W (wk_lay (at_par (e / 65536) 8) k i j)) (reach wk_patch (e / 65536) (wk_Z (at_par (e / 65536) 8)) 0) (reach wk_patch (e / 65536) (wk_Z (at_par (e / 65536) 8)) 1) H fun z => if k = 0 then ((fun z => (G 0 z, G 1 z)) z).1 else ((fun z => (G 0 z, G 1 z)) z).2
  · have fits := h.fits (H := H) ⟨hp, hs, m0, Nat.mod_lt _ (by decide)⟩ (hc _ hp) hf rfl hW hk ⟨rfl, rfl, rfl⟩
    simp only [this] at fits
    interval_cases k <;> apply fits <;> clear * - e0 e1 e2 <;> omega
  --> x✝ : 0 < H / 2 ^ 32;  z : ℝ × ℝ
  --> ⊢ L (pDst wk_patch (e / 65536)) (F^[pTime wk_patch (e / 65536)] z) = (fun z => (G 0 z, G 1 z)) (coord wk_patch (e / 65536) (wk_Z (at_par (e / 65536) 8)) 0 (e % 256) (L (pSrc wk_patch (e / 65536)) z), coord wk_patch (e / 65536) (wk_Z (at_par (e / 65536) 8)) 1 (e / 256 % 256) (L (pSrc wk_patch (e / 65536)) z))
  have x : sub (at_par _ 2 + _) _ = _ := h.fwd hp two_pos m0 z
  --> x : sub (at_par (e / 65536) 2 + e % 256) ↑(coord wk_patch (e / 65536) (wk_Z (at_par (e / 65536) 8)) 0 (e % 256) (L (pSrc wk_patch (e / 65536)) z)) = ↑(affR (at_fwd (e / 65536)) 0 (6 / 5 - z.1, 6 / 5 - z.2))
  have y : sub (at_par _ 6 + _) _ = _ := h.fwd hp one_lt_two m1 z
  --> y : sub (at_par (e / 65536) 6 + e / 256 % 256) ↑(coord wk_patch (e / 65536) (wk_Z (at_par (e / 65536) 8)) 1 (e / 256 % 256) (L (pSrc wk_patch (e / 65536)) z)) = ↑(affR (at_fwd (e / 65536)) 1 (6 / 5 - z.1, 6 / 5 - z.2))
  simp only [G, cellMap, x, y, jump_fwd (h.geo _ hp).1]
  --> ⊢ … = (affR (at_sec (pDst wk_patch (e / 65536))) 0 (6 / 5 - (F^[pTime wk_patch (e / 65536)] z).1, 6 / 5 - (F^[pTime wk_patch (e / 65536)] z).2), affR (at_sec (pDst wk_patch (e / 65536))) 1 (6 / 5 - (F^[pTime wk_patch (e / 65536)] z).1, 6 / 5 - (F^[pTime wk_patch (e / 65536)] z).2))
  rfl

#pause
theorem Built.certified (h : Built) (p) (hp : p < at_np) : Certified p := by
  obtain ⟨R0, R1, -⟩ := h.core.p p hp
  --> R0 : 17 / 16 < at_R p 0;  R1 : 17 / 16 < at_R p 1
  rw [Certified, show ct_bound p = (env p).bound (at_geo p) (at_R p) (at_time p) (ct_job p 2) from kernel% Eq.refl (ct_bound p),
    show ct_spread p = (env p).spread (ct_job p 2 + 1) from kernel% Eq.refl (ct_spread p)]
  --> ⊢ ∀ k < 2, 0 < (env p).bound (at_geo p) (at_R p) (at_time p) (ct_job p 2) → Cert (at_geo p) (at_time p) k (at_R p 0) (at_R p 1) ((env p).bound (at_geo p) (at_R p) (at_time p) (ct_job p 2)) ((env p).spread (ct_job p 2 + 1))
  exact fun k => Tree.Env.cert (junk := fun j => gcc_stack 0 0 j j j j j j j j j j j j j j j j j j j j j j j j j j j j j j j j j j j j j j)
    ⟨pu_guess, pu_high, pu_low⟩ (kernel% ct_bound.T.eq_def p (ct_job p 0) (ct_job p 1)) (h.lists (p := p))
    (kernel% Eq.refl (ct_first p)) ct_div.eq_def (kernel% h.tree p hp) (by linarith) (by linarith)


#pause
theorem Built.cellOK (h : Built) (f first size last : ℕ) (hint : ℕ → ℕ → ℕ → ℕ) (hW : ∀ i, W i =
      let c := first + (i - 14) / size; let w := (i - 14) % size; let h := if i < 14 then 4294967296 else at_C c
      if 4294967296 ≤ h then 0 else if w < wk_size f then at_pack (h / 65536) (h % 256) (at_par (h / 65536) 6 + h / 256 % 256) (256 * f + w) (at_slot f w 0)
      else if w = wk_size f then at_head f h else hint c h w)
    (ok : ∀ i < (last + 1) * size + 14, W i ≠ 18446744073709551615) (hf : f < at_nf ∧ wk_size f < size) (c) (hc : c ≤ last) :
    CellOK wk_patch L (wk_Z f) (wk_len f) (wk_lay f) (W (size * c + (wk_size f + 14))) fun i => W (size * c + (i + 14)) := by
  have a {w} (hw : w ≤ wk_size f) : (size * c + (w + 14) - 14) / size = c ∧ (size * c + (w + 14) - 14) % size = w := (Nat.div_mod_unique hf.2.pos).2 (by omega)
  have b (w) : ¬size * c + (w + 14) < 14 := by omega
  rw [hW]
  simp only [a le_rfl, b, lt_irrefl, reduceIte]
  --> ⊢ CellOK wk_patch L (wk_Z f) (wk_len f) (wk_lay f) (if 4294967296 ≤ at_C (first + c) then 0 else at_head f (at_C (first + c))) fun i => W (size * c + (i + 14))
  split_ifs with e
  --> e : 4294967296 ≤ at_C (first + c)
  --> ⊢ CellOK wk_patch L (wk_Z f) (wk_len f) (wk_lay f) 0 fun i => W (size * c + (i + 14))
  · exact nofun
  --> e : ¬4294967296 ≤ at_C (first + c)
  --> ⊢ CellOK wk_patch L (wk_Z f) (wk_len f) (wk_lay f) (at_head f (at_C (first + c))) fun i => W (size * c + (i + 14))
  exact h.head h.certified hf.1 (not_le.1 e) fun w hw => ⟨ok _ (by nlinarith only [hw, hc, hf.2]), by simp only [hW, a hw.le, b, e, hw, reduceIte]⟩

#pause
end Hn.Atlas


end

section -- 2.U.Top.World
namespace Hn.U.Walk
open Walk.Fix Numerics
suppress_compilation
noncomputable def prog00 : Prog := postfix% "… (3267 characters of data)"
noncomputable def prog01 : Prog := postfix% "… (3249 characters of data)"
noncomputable def prog02 : Prog := postfix% "… (88328 characters of data)"
noncomputable abbrev format0 : Format := ⟨wk_Z 0, 96, 6634017, 0, 0, wk_size 0, 4, wk_len 0, at_W0, (push 411 <| push 2699 <| push 143 <| fun _ => 0), wk_lay 0, wk_age0, cut0, push prog00 fun _ => prog01, prog02⟩
theorem check00_0 : all (prog00.check (Centre.theory (wk_Z 0))) 0 24 := by kernel_rfl
#pause
theorem check00 : ∀ i < prog00.size, prog00.check (Centre.theory (wk_Z 0)) i := (all_step (fun _ h => (Nat.not_lt_zero _ h).elim) check00_0)
#pause
theorem check01_0 : all (prog01.check (Centre.theory (wk_Z 0))) 0 24 := by kernel_rfl
#pause
theorem check01 : ∀ i < prog01.size, prog01.check (Centre.theory (wk_Z 0)) i := (all_step (fun _ h => (Nat.not_lt_zero _ h).elim) check01_0)
#pause
theorem check02_0 : all (prog02.check (Kernel.theory (wk_len 0) (wk_lay 0) cut0)) 0 200 := by kernel_rfl
#pause
theorem check02_200 : all (prog02.check (Kernel.theory (wk_len 0) (wk_lay 0) cut0)) 200 200 := by kernel_rfl
#pause
theorem check02_400 : all (prog02.check (Kernel.theory (wk_len 0) (wk_lay 0) cut0)) 400 183 := by kernel_rfl
#pause
theorem check02 : ∀ i < prog02.size, prog02.check (Kernel.theory (wk_len 0) (wk_lay 0) cut0) i := (all_step (all_step (all_step (fun _ h => (Nat.not_lt_zero _ h).elim) check02_0) check02_200) check02_400)
#pause
noncomputable def prog10 : Prog := postfix% "… (4200 characters of data)"
noncomputable def prog11 : Prog := postfix% "… (4155 characters of data)"
noncomputable def prog12 : Prog := postfix% "… (144512 characters of data)"
noncomputable abbrev format1 : Format := ⟨wk_Z 1, 168, 1763169, 7, 1, wk_size 1, 2, wk_len 1, at_W1, (push 305 <| push 3 <| push 2 <| fun _ => 0), wk_lay 1, wk_age1, cut1, push prog10 fun _ => prog11, prog12⟩
theorem check10_0 : all (prog10.check (Centre.theory (wk_Z 1))) 0 27 := by kernel_rfl
#pause
theorem check10 : ∀ i < prog10.size, prog10.check (Centre.theory (wk_Z 1)) i := (all_step (fun _ h => (Nat.not_lt_zero _ h).elim) check10_0)
#pause
theorem check11_0 : all (prog11.check (Centre.theory (wk_Z 1))) 0 27 := by kernel_rfl
#pause
theorem check11 : ∀ i < prog11.size, prog11.check (Centre.theory (wk_Z 1)) i := (all_step (fun _ h => (Nat.not_lt_zero _ h).elim) check11_0)
#pause
theorem check12_0 : all (prog12.check (Kernel.theory (wk_len 1) (wk_lay 1) cut1)) 0 200 := by kernel_rfl
#pause
theorem check12_200 : all (prog12.check (Kernel.theory (wk_len 1) (wk_lay 1) cut1)) 200 200 := by kernel_rfl
#pause
theorem check12_400 : all (prog12.check (Kernel.theory (wk_len 1) (wk_lay 1) cut1)) 400 200 := by kernel_rfl
#pause
theorem check12_600 : all (prog12.check (Kernel.theory (wk_len 1) (wk_lay 1) cut1)) 600 200 := by kernel_rfl
#pause
theorem check12_800 : all (prog12.check (Kernel.theory (wk_len 1) (wk_lay 1) cut1)) 800 99 := by kernel_rfl
#pause
theorem check12 : ∀ i < prog12.size, prog12.check (Kernel.theory (wk_len 1) (wk_lay 1) cut1) i := (all_step (all_step (all_step (all_step (all_step (fun _ h => (Nat.not_lt_zero _ h).elim) check12_0) check12_200) check12_400) check12_600) check12_800)
#pause
noncomputable abbrev world : World :=
  ⟨wk_patch, (push format0 <| fun _ => format1), hb_hook, wk_roots, at_k, wk_check, fun p j => if j = 0 then wk_to0 p else wk_to1 p, 2, wk_logR, wk_clones, wk_spare, wk_word, wk_move, wk_find⟩
theorem valid (built : Atlas.Built) (h0 : format0.Full) (h1 : format1.Full) : ∀ n, world.Holds (world.format n) Atlas.L
  | 0 => show world.Holds format0 Atlas.L from ⟨⟨check00, check01, check02, by kernel_rfl⟩, kernel% (by decide : 0 < 2), fun _ => by kernel_rfl, kernel% built.cellOK (W := at_W0) 0 0 96 6634017 (fun c h w => wk_hint c h (w - 92) 4) (kernel% at_W0.eq_def) (kernel% h0) (by decide)⟩
  | _ + 1 => show world.Holds format1 Atlas.L from ⟨⟨check10, check11, check12, by kernel_rfl⟩, kernel% (by decide : 1 < 2), fun _ => by kernel_rfl, kernel% built.cellOK (W := at_W1) 1 6634018 168 1763169 (fun c h w => wk_hint c h (w - 165) 2) (kernel% at_W1.eq_def) (kernel% h1) (by decide)⟩
#pause
theorem keeps : world.Keeps := fun _ _ _ _ _ _ _ => by kernel_rfl
#pause
end Hn.U.Walk


end

section -- 2.U.Walk.Run
namespace Hn.U.Walk
open Chance Finset

noncomputable def OkIn (T : Packed → ℕ → Outcome) : ℕ → Draw → ℕ → Packed → Prop
  | 0, _, _, _ => False
  | n + 1, d, b, s => (T s (pool d b s.t)).casesOn False True (OkIn T n d) fun k s => ∀ i < k, OkIn T n (part d i) 1 s

variable {T : Packed → ℕ → Outcome} {W : Packed → ℝ → Prop}

theorem Ok.okIn {d b s} (h : Ok T d b s) : ∀ᶠ n in .atTop, OkIn T n d b s := by
  induction h <;> rw [← Filter.map_add_atTop_eq_nat 1, Filter.eventually_map] <;> simp only [OkIn, Filter.eventually_true, *]
  --> a✝¹ : T s✝ (pool d✝ b✝ s✝.t) = Outcome.clone k✝ s'✝;  a✝ : ∀ i < k✝, Ok T (part d✝ i) 1 s'✝
  --> a_ih✝ : ∀ i < k✝, ∀ᶠ (n : ℕ) in Filter.atTop, OkIn T n (part d✝ i) 1 s'✝
  --> ⊢ ∀ᶠ (a : ℕ) in Filter.atTop, ∀ i < k✝, OkIn T a (part d✝ i) 1 s'✝
  exact (Set.finite_lt_nat _).eventually_all.2 ‹_›


#pause
theorem Step.stay {s t c r} (r1 : r ≤ 1) (h : W s r) (e : s.t = t + 1 + c) : Step W t r (.next · s) := by
  simpa using next (fun _ => s) (fun _ => r) (Nat.zero_le _) (fun _ => e) (fun _ _ => ⟨r1, h⟩) (by simp)

#pause
noncomputable def Justified (T : Packed → ℕ → Outcome) (W : Packed → ℝ → Prop) : Prop := ∀ s r, 0 < r → r ≤ 1 → W s r → Step W s.t r (T s)

theorem boost_spec {k : ℕ} (h : 2 ≤ k) : 1000 ≤ boost k ∧ (1 - 1 / (boost k / 1000 * (100 / 99)) : ℝ) ^ k ≤ 1 - 1 / (100 / 99) := by
  unfold boost
  --> ⊢ (1000 ≤ if k = 2 then 1100 else if k = 3 then 1261 else 214 * k + 495) ∧ (1 - 1 / (↑(if k = 2 then 1100 else if k = 3 then 1261 else 214 * k + 495) / 1000 * (100 / 99))) ^ k ≤ 1 - 1 / (100 / 99)
  split_ifs with a a
  --> a : k = 2  ⊢ 1000 ≤ 1100 ∧ (1 - 1 / (↑1100 / 1000 * (100 / 99))) ^ k ≤ 1 - 1 / (100 / 99)
  iterate 2 subst a; norm_num
  --> a✝ : ¬k = 2;  a : ¬k = 3
  --> ⊢ 1000 ≤ 214 * k + 495 ∧ (1 - 1 / (↑(214 * k + 495) / 1000 * (100 / 99))) ^ k ≤ 1 - 1 / (100 / 99)
  have : (4 : ℝ) ≤ k := by norm_cast; /-> ⊢ 4 ≤ k -/ omega
  refine ⟨by omega, (clone_count (c := 4.62) (by push_cast; linarith) (by push_cast; linarith)).trans ?_⟩
  --> ⊢ Real.exp (-4.62) ≤ 1 - 1 / (100 / 99)
  grw [Real.exp_neg, inv_le_comm₀ (Real.exp_pos _) (by norm_num), ← Real.sum_le_exp_of_nonneg (by norm_num) 12]
  --> ⊢ (1 - 1 / (100 / 99))⁻¹ ≤ ∑ i ∈ range 12, 4.62 ^ i / ↑i.factorial
  norm_num [sum_range_succ, Nat.factorial]

#pause
theorem Justified.soundIn (H : Justified T W) (n : ℕ) {s r} (r1 : r ≤ 1) (h : W s r) (m : ℕ) :
    Sound (100 / 99) (2 ^ m) (fun e b => ∃ d, shift d s.t = e ∧ OkIn T n d (2 ^ m + b) s) r := by
  have w : (0 : ℝ) ≤ 100 / 99 := by norm_num
  induction n generalizing s r m with refine (le_or_gt r 0).elim (.stop w) fun r0 => ?_
  --> r0 : 0 < r  ⊢ Sound (100 / 99) (2 ^ m) (fun e b => ∃ d, shift d s.t = e ∧ OkIn T 0 d (2 ^ m + b) s) r
  | zero => exact .fail (by simp [OkIn]) (by linarith)
  | succ n ih =>
    --> ih : ∀ {s : Packed} {r : ℝ}, r ≤ 1 → W s r → ∀ (m : ℕ), Sound (100 / 99) (2 ^ m) (fun e b => ∃ d, shift d s.t = e ∧ OkIn T n d (2 ^ m + b) s) r
    --> r0 : 0 < r
    --> ⊢ Sound (100 / 99) (2 ^ m) (fun e b => ∃ d, shift d s.t = e ∧ OkIn T (n + 1) d (2 ^ m + b) s) r
    have step := H s r r0 r1 h
    --> step : Step W s.t r (T s)
    obtain ⟨N, hN, e⟩ : ∃ N ≥ 30, ∀ d b t, pool d b t = if 2 ^ 30 ≤ b then b else 2 ^ N + randint d t (2 ^ N) := ⟨63, by omega, pool.eq_1⟩
    simp only [OkIn, e]
    --> ⊢ Sound (100 / 99) (2 ^ m) (fun e b => ∃ d, shift d s.t = e ∧ Outcome.rec False True (fun buf s => OkIn T n d buf s) (fun k s => ∀ i < k, OkIn T n (part d i) 1 s) (T s (if 2 ^ 30 ≤ 2 ^ m + b then 2 ^ m + b else 2 ^ N + randint d s.t (2 ^ N)))) r
    clear e
    generalize T s = o at step
    --> o : ℕ → Outcome;  step : Step W s.t r o
    --> ⊢ Sound (100 / 99) (2 ^ m) (fun e b => ∃ d, shift d s.t = e ∧ Outcome.rec False True (fun buf s => OkIn T n d buf s) … (o …)) r
    cases step with
    --> ⊢ Sound (100 / 99) (2 ^ m) (fun e b => ∃ d, shift d s.t = e ∧ Outcome.rec False True (fun buf s => OkIn T n d buf s) … ((fun x => Outcome.fail) …)) r
    | fail => exact .fail (by simp) (by linarith)
    | @clone k s' hk h =>
      --> k : ℕ;  s' : Packed;  hk : 2 ≤ k;  h : W s' (r / (↑(boost k) / 1000))
      --> ⊢ Sound (100 / 99) (2 ^ m) (fun e b => ∃ d, shift d s.t = e ∧ Outcome.rec False True (fun buf s => OkIn T n d buf s) … ((fun x => Outcome.clone k s') …)) r
      obtain ⟨b1, b2⟩ := boost_spec hk
      --> b1 : 1000 ≤ boost k;  b2 : (1 - 1 / (↑(boost k) / 1000 * (100 / 99))) ^ k ≤ 1 - 1 / (100 / 99)
      generalize boost k = ω at *
      --> ω : ℕ;  h : W s' (r / (↑ω / 1000));  b1 : 1000 ≤ ω
      --> b2 : (1 - 1 / (↑ω / 1000 * (100 / 99))) ^ k ≤ 1 - 1 / (100 / 99)
      rify at b1
      --> b1 : 1000 ≤ ↑ω
      rw [← one_mul r]
      --> ⊢ Sound (100 / 99) (2 ^ m) … (1 * r)
      refine .clone (fun _ e => ∃ d, shift d s'.t = shift e s'.t ∧ OkIn T n d 1 s') (by norm_num) (by linarith) r0.le r1
        (mul_div_cancel₀ r (by linarith)).ge b2 ?_ fun _ _ => by simpa [Sound, PrB_one] using sound_shift (ih (div_le_one_of_le₀ (by linarith) (by positivity)) h 0) s'.t
      --> ⊢ ∀ (d : Draw), ∀ b < 2 ^ m, (∃ d_1, shift d_1 s.t = d ∧ Outcome.rec False True (fun buf s => OkIn T n d_1 buf s) (fun k s => ∀ i < k, OkIn T n (part d_1 i) 1 s) ((fun x => Outcome.clone k s') (if 2 ^ 30 ≤ 2 ^ m + b then 2 ^ m + b else 2 ^ N + randint d_1 s.t (2 ^ N)))) → ∀ i < k, ∃ d_1, shift d_1 s'.t = shift (part d i) s'.t ∧ OkIn T n d_1 1 s'
      rintro _ _ _ ⟨d, rfl, h⟩ i hi
      --> a✝ : b✝ < 2 ^ m;  d : Draw
      --> h : Outcome.rec False True (fun buf s => OkIn T n d buf s) (fun k s => ∀ i < k, OkIn T n (part d i) 1 s) ((fun x => Outcome.clone k s') (if 2 ^ 30 ≤ 2 ^ m + b✝ then 2 ^ m + b✝ else 2 ^ N + randint d s.t (2 ^ N)))
      --> i : ℕ;  hi : i < k  ⊢ ∃ d_1, shift d_1 s'.t = shift (part (shift d s.t) i) s'.t ∧ OkIn T n d_1 1 s'
      exact ⟨_, rfl, h i hi⟩
    | @next K c σ rs hK ht h hr =>
      --> K c : ℕ;  σ : ℕ → Packed;  rs : ℕ → ℝ;  hK : K ≤ 30;  ht : ∀ (i : ℕ), (σ i).t = s.t + 1 + c
      --> h : ∀ i < 2 ^ K, rs i ≤ 1 ∧ W (σ i) (rs i);  hr : r ≤ (∑ i ∈ range (2 ^ K), rs i) / ↑(2 ^ K)
      --> ⊢ Sound (100 / 99) (2 ^ m) (fun e b => ∃ d, shift d s.t = e ∧ Outcome.rec False True (fun buf s => OkIn T n d buf s) … ((fun b => Outcome.next (b / 2 ^ K) (σ (b % 2 ^ K))) …)) r
      have split (m c) := Sound.split _ rs w (Nat.two_pow_pos K) hr (fun _ _ _ => id) fun i hi => sound_shift (ih (h i hi).1 (h i hi).2 m) c
      --> split : ∀ (m c : ℕ), Sound (100 / 99) (2 ^ K * 2 ^ m) (fun x x_1 => ∃ d, shift d (σ (x_1 % 2 ^ K)).t = shift x c ∧ OkIn T n d (2 ^ m + x_1 / 2 ^ K) (σ (x_1 % 2 ^ K))) r
      have e (m b) : (2 ^ (K + m) + b) % 2 ^ K = b % 2 ^ K ∧ (2 ^ (K + m) + b) / 2 ^ K = 2 ^ m + b / 2 ^ K := by simp [pow_add, Nat.mul_add_div]
      simp only [← pow_add] at split
      --> split : ∀ (m c : ℕ), Sound (100 / 99) (2 ^ (K + m)) … r
      rcases le_or_gt 30 m with l | l
      --> l : 30 ≤ m
      · obtain ⟨m, rfl⟩ := Nat.le.dest (hK.trans l)
        --> l : 30 ≤ K + m
        --> ⊢ Sound (100 / 99) (2 ^ (K + m)) (fun e b => ∃ d, shift d s.t = e ∧ Outcome.rec False True (fun buf s => OkIn T n d buf s) … (… (if 2 ^ 30 ≤ 2 ^ (K + m) + b then 2 ^ (K + m) + b else 2 ^ N + randint d s.t (2 ^ N)))) r
        refine (split m (1 + c)).mono w le_rfl ?_
        --> ⊢ ∀ (d : Draw), ∀ b < 2 ^ (K + m), (∃ d_1, shift d_1 s.t = d ∧ Outcome.rec False True (fun buf s => OkIn T n d_1 buf s) (fun k s => ∀ i < k, OkIn T n (part d_1 i) 1 s) (… (if 2 ^ 30 ≤ 2 ^ (K + m) + b then 2 ^ (K + m) + b else 2 ^ N + randint d_1 s.t (2 ^ N)))) → ∃ d_1, shift d_1 (σ (b % 2 ^ K)).t = shift d (1 + c) ∧ OkIn T n d_1 (2 ^ m + b / 2 ^ K) (σ (b % 2 ^ K))
        rintro _ b _ ⟨d, rfl, h⟩
        --> b : ℕ;  a✝ : b < 2 ^ (K + m);  d : Draw
        --> h : Outcome.rec False True (fun buf s => OkIn T n d buf s) (fun k s => ∀ i < k, OkIn T n (part d i) 1 s) ((fun b => Outcome.next (b / 2 ^ K) (σ (b % 2 ^ K))) (if 2 ^ 30 ≤ 2 ^ (K + m) + b then 2 ^ (K + m) + b else 2 ^ N + randint d s.t (2 ^ N)))
        --> ⊢ ∃ d_1, shift d_1 (σ (b % 2 ^ K)).t = shift (shift d s.t) (1 + c) ∧ …
        exact ⟨d, by rw [ht, shift_shift, add_assoc], by simpa only [if_pos (le_add_right (Nat.pow_le_pow_right two_pos l)), e] using h⟩
      --> l : m < 30
      · obtain ⟨j, rfl⟩ := Nat.le.dest (hK.trans hN)
        --> j : ℕ;  hN : K + j ≥ 30
        --> ⊢ Sound (100 / 99) (2 ^ m) (fun e b => ∃ d, shift d s.t = e ∧ Outcome.rec False True (fun buf s => OkIn T n d buf s) … (… (if 2 ^ 30 ≤ 2 ^ m + b then 2 ^ m + b else 2 ^ (K + j) + randint d s.t (2 ^ (K + j))))) r
        refine (split j c).refill_shift w (Nat.two_pow_pos _) one_pos ?_
        rintro _ b hb ⟨d, rfl, h⟩
        --> b : ℕ;  hb : b < 2 ^ m;  d : Draw
        --> h : Outcome.rec False True (fun buf s => OkIn T n d buf s) (fun k s => ∀ i < k, OkIn T n (part d i) 1 s) ((fun b => Outcome.next (b / 2 ^ K) (σ (b % 2 ^ K))) (if 2 ^ 30 ≤ 2 ^ m + b then 2 ^ m + b else 2 ^ (K + j) + randint d s.t (2 ^ (K + j))))
        --> ⊢ ∃ d_1, shift d_1 (σ (randint (shift d s.t) 0 (2 ^ (K + j)) % 2 ^ K)).t = shift (shift (shift d s.t) 1) c ∧ OkIn T n d_1 (2 ^ j + randint (shift d s.t) 0 (2 ^ (K + j)) / 2 ^ K) (σ (randint (shift d s.t) 0 (2 ^ (K + j)) % 2 ^ K))
        have : 2 ^ (m + 1) ≤ 2 ^ 30 := Nat.pow_le_pow_right two_pos l
        rw [if_neg (by omega)] at h
        --> h : Outcome.rec False True (fun buf s => OkIn T n d buf s) … (… (2 ^ (K + j) + randint d s.t (2 ^ (K + j))))
        exact ⟨d, by simp [ht, add_assoc], by simpa only [e, randint_shift, add_zero] using h⟩

#pause
theorem Justified.sound (H : Justified T W) {s r} (r1 : r ≤ 1) (h : W s r) : r ≤ 100 / 99 * (1 - Pr (Ok T · 1 s)) := by
  have t := MeasureTheory.tendsto_measure_iUnion_atTop (μ := law) (s := fun N => {d | ∀ n ≥ N, OkIn T n d 1 s})
    fun a b h d hd n hn => hd n (h.trans hn)
  --> t : Filter.Tendsto (⇑law ∘ fun N => {d | ∀ n ≥ N, OkIn T n d 1 s}) Filter.atTop (nhds (law (⋃ n, {d | ∀ n_1 ≥ n, OkIn T n_1 d 1 s})))
  have : Pr (Ok T · 1 s) ≤ 1 - 0.99 * r := by
    refine (Pr_le fun d h => Set.mem_iUnion.2 (Filter.eventually_atTop.1 h.okIn)).trans
      (le_of_tendsto' ((ENNReal.tendsto_toReal (MeasureTheory.measure_ne_top _ _)).comp t) fun N => ?_)
    --> N : ℕ  ⊢ (ENNReal.toReal ∘ ⇑law ∘ fun N => {d | ∀ n ≥ N, OkIn T n d 1 s}) N ≤ 1 - 0.99 * r
    have := (sound_shift (H.soundIn N r1 h 0) s.t).mono (ok := fun d _ => ∀ n ≥ N, OkIn T n d 1 s) (by norm_num) le_rfl
      fun d b hb h => ⟨d, rfl, by rw [show b = 0 by omega]; /-> d : Draw;  b : ℕ;  hb : b < 2 ^ 0;  h : ∀ n ≥ N, OkIn T n d 1 s  ⊢ OkIn T N d (2 ^ 0 + 0) s -/ exact h N le_rfl⟩
    --> this : Sound (100 / 99) (2 ^ 0) (fun d x => ∀ n ≥ N, OkIn T n d 1 s) r
    rw [Sound, pow_zero, PrB_one] at this
    --> this : r ≤ 100 / 99 * (1 - Pr fun x => ∀ n ≥ N, OkIn T n x 1 s)
    change Pr _ ≤ _
    --> ⊢ (Pr fun d => ∀ n ≥ N, OkIn T n d 1 s) ≤ 1 - 0.99 * r
    linarith
  linarith

#pause
namespace World
variable [Fix.Ops ] (w : World)

noncomputable def turn (s : Packed) : ℕ → Outcome :=
  if s.tag % 2 = 1 then fun _ => .clone (bits s.tag 1 31) { s with tag := recode s.tag 14 }
  else if s.tag % 16 = 0 then if w.Exits s then fun _ => .done else fun _ => .fail
  else if s.tag % 16 = 14 then (.next · (w.lookUp s))
  else let f := w.format (s.tag % 16 / 2 - 1); w.jump f s (w.cell f s.tag) .next .next

theorem ok_clone {d b s} (h : s.tag % 2 = 1) : Ok w.turn d b s ↔ ∀ i < bits s.tag 1 31, Ok w.turn (part d i) 1 { s with tag := recode s.tag 14 } := by
  have e : w.turn s (pool d b s.t) = .clone _ _ := congrFun (if_pos h) _
  --> e : w.turn s (pool d b s.t) = Outcome.clone (bits s.tag 1 31) { tag := recode s.tag 14, xh := s.xh, yh := s.yh, xl := s.xl, yl := s.yl, vx := s.vx, vy := s.vy, nx := s.nx, ny := s.ny, t := s.t, debt := s.debt, io := s.io }
  refine ⟨?_, .clone e⟩
  --> ⊢ Ok w.turn d b s → …
  rintro (h | h | h) <;> cases e.symm.trans h
  --> a✝ : ∀ i < bits s.tag 1 31, Ok w.turn (part d i) 1 { tag := recode s.tag 14, xh := s.xh, yh := s.yh, xl := s.xl, yl := s.yl, vx := s.vx, vy := s.vy, nx := s.nx, ny := s.ny, t := s.t, debt := s.debt, io := s.io }
  --> h : w.turn s (pool d b s.t) = Outcome.clone (bits s.tag 1 31) { tag := recode s.tag 14, xh := s.xh, yh := s.yh, xl := s.xl, yl := s.yl, vx := s.vx, vy := s.vy, nx := s.nx, ny := s.ny, t := s.t, debt := s.debt, io := s.io }
  assumption

#pause
theorem jump_cases (f s c b) : ∃ buf σ, ∀ {β} (P : β → Prop) next stay, P (next buf σ) → P (stay buf σ) → P (w.jump f s c next stay b) := by
  have (p) [Decidable p] (a b : ℕ) (σ τ : Packed) : ∃ x y, ∀ {β : Type} (P : β → Prop) (f g : ℕ → Packed → β),
      P (f x y) → P (g x y) → P (if _ : p then f a σ else g b τ) := by
    cases ‹Decidable p›
    --> h✝ : ¬p
    exacts [⟨b, τ, fun _ _ _ _ h => h⟩, ⟨a, σ, fun _ _ _ h _ => h⟩]
  --> this : ∀ (p : Prop) [inst : Decidable p] (a b : ℕ) (σ τ : Packed), ∃ x y, ∀ {β : Type} (P : β → Prop) (f g : ℕ → Packed → β), P (f x y) → P (g x y) → P (if x : p then f a σ else g b τ)
  exact this ..

#pause
noncomputable def Ok (d : Draw) (s : St) : Prop := Walk.Ok w.turn d s.buf s.pack

end World
end Hn.U.Walk


end

section -- 2.U.Top.Stat
namespace Hn.Top
end Hn.Top


end

section -- 2.U.Top.Engine
namespace Hn.Top
open Chance Finset U Walk
noncomputable section

noncomputable abbrev Lane.start (d : Draw) (s : St) : Lane := ⟨d, s.buf, s.pack⟩

noncomputable abbrev Lane.retag (a : Lane) (tag : ℕ) : Lane := ⟨a.d, a.buf, { a.s with tag }⟩

noncomputable abbrev Lane.clone (a : Lane) (k l : ℕ) : Lane := retag ⟨part a.d (k - (l + 1)), 1, a.s⟩ (if l < k then recode a.s.tag 14 else 1)

noncomputable abbrev Lane.Free (a : Lane) : Prop := a.s.tag % 2 ^ 32 = 1

noncomputable abbrev Go := Lane → Lane → Lane → Lane → ℕ

noncomputable abbrev requeue (go : Go) (place : ℕ) (a b c e : Lane) : ℕ :=
  if _ : place = 0 then go a b c e else if _ : place = 1 then go b a c e else if _ : place = 2 then go b c a e else go b c e a

namespace Engine
variable [Fix.Ops ] (E : Engine) (R : ℕ → ℕ → ℕ → ℕ → ℕ → Go) (d : Draw) (g base : ℕ) (tick lap : ℕ → ℕ → ℕ → Go) (hi lo lives id : ℕ) (a b c e : Lane)

noncomputable abbrev jump (n : ℕ) : ℕ :=
  let k := 2 * n + 2
  let place := if b.s.tag % 16 ≠ k then 0 else if c.s.tag % 16 ≠ k then 1 else if e.s.tag % 16 ≠ k then 2 else 3
  let stay buf s := tick 0 lives id ⟨a.d, buf, s⟩ b c e
  let next buf s := if _ : 1 < lo ∧ s.tag % 16 = k then requeue (tick k lives id) place ⟨a.d, buf, s⟩ b c e else stay buf s
  E.w.jump (E.w.format n) a.s (E.w.cell (E.w.format n) a.s.tag) next stay (pool a.d a.buf a.s.t)

noncomputable abbrev nest : ℕ :=
  let trial := part d (base + (id - 1))
  let r := E.start (part trial 0) (g - 1)
  let new := Lane.start (part trial 1) (E.state r (g - 1))
  let k := bits a.s.tag 1 31
  let n := min hi (E.brood (hi / 1) (a.s.tag / 1))
  let x := lap n 1 0 (a.clone k 0) (a.clone k 1) (a.clone k 2) (a.clone k 3)
  if _ : a.Free then lap hi (lives - if r < 0 then 1 else 0) (id - 1) (new.retag (if 0 < r then new.s.tag else 1)) b c e
  else lap (hi - (n - x % 1048576)) (lives - (1 - x / 1048576)) id (a.retag (if 0 < x / 1048576 then recode a.s.tag (2 * (k - 4) + 1) else 1)) b c e

noncomputable abbrev rare (nest : ℕ) : ℕ :=
  let place := E.place (id / 1) (a.s.tag / 1) (b.s.tag / 1) (c.s.tag / 1) (e.s.tag / 1)
  let n := if a.Free ∧ 0 < id ∧ g = 0 then E.next d base (id / 1) else id
  let trial := part d (base + (n - 1))
  let new := Lane.start (part (part trial 0) 0) (E.fresh fun k => if a.Free ∧ 0 < n then E.word trial k else 0)
  if _ : lives = 0 then 0
  else if _ : lo < 2 then lap hi lives id a b c e
  else if _ : 0 < place then requeue (tick 0 lives id) place a b c e
  else if _ : a.Free then
    if _ : 0 < n then if _ : g = 0 then tick 0 lives (n - 1) new b c e else nest
    else if _ : b.Free ∧ c.Free ∧ e.Free then 1048576 * lives + hi % 1048576 else tick 0 lives 0 a b c e
  else if _ : a.s.tag % 2 = 1 then nest
  else if _ : a.s.tag % 16 = 0 then tick 0 (lives - if E.w.Exits a.s then 0 else 1) id (a.retag 1) b c e
  else if _ : a.s.tag % 16 = 14 then tick 0 lives id ⟨a.d, pool a.d a.buf a.s.t, E.w.lookUp a.s⟩ b c e
  else dispatch E.w.formats (a.s.tag % 16) 0 fun n => tick (2 * n + 2) lives id a b c e

noncomputable def Runs : Prop := ∀ hi lo piece lives id a b c e, R hi lo piece lives id a b c e =
  let tick piece lives id a b c e := if _ : lo - 1 < lo then R hi (lo - 1) piece lives id a b c e else 0
  let lap fuel lives id a b c e := if _ : fuel - 1 < hi then R (fuel - 1) 4095 0 lives id a b c e else 0
  dispatch E.w.formats piece (E.rare d g base tick lap hi lo lives id a b c e (E.nest d g base lap hi lives id a b c e)) (E.jump tick lo lives id a b c e)

noncomputable def trial : ℕ := miss <| if g = 0 then E.sample d = 0 ∨ E.w.Ok (part (part d 0) 0) (E.fresh (E.word d)) else
  let r := E.start (part d 0) (g - 1)
  r = 0 ∨ 0 < r ∧ E.w.Ok (part d 1) (E.state r (g - 1))

noncomputable def bad : ℕ := miss (Ok E.w.turn a.d a.buf a.s)

noncomputable def Owes (x : ℕ) : Prop := x / 1048576 ≤ lives - (∑ i ∈ range id, E.trial (part d (base + i)) g + E.bad a + E.bad b + E.bad c + E.bad e)

noncomputable def Skips : Prop := ∀ n, E.next d base n = if 0 < n ∧ E.sample (part d (base + (n - 1))) = 0 then E.next d base (n - 1) else n

noncomputable def Enters (piece : ℕ) : Prop := piece = 0 ∨ a.s.tag % 16 = piece ∧ piece ≠ 14

variable {E R d g base tick lap hi lo lives id a b c e }

theorem bad_free (h : a.Free) : E.bad a = 0 := miss_eq.2 ((E.w.ok_clone (by omega)).2 (by unfold bits; /-> ⊢ ∀ i < a.s.tag / 2 ^ 1 % 2 ^ 31, Ok E.w.turn (part a.d i) 1 { tag := recode a.s.tag 14, xh := a.s.xh, yh := a.s.yh, xl := a.s.xl, yl := a.s.yl, vx := a.s.vx, vy := a.s.vy, nx := a.s.nx, ny := a.s.ny, t := a.s.t, debt := a.s.debt, io := a.s.io } -/ omega))

#pause
theorem bad_clone {k} (hk : bits a.s.tag 1 31 = k) (odd : a.s.tag % 2 = 1) (h : ∀ l < 4, E.bad (a.clone k l) = 0) :
    E.bad a ≤ E.bad (a.retag (recode a.s.tag (2 * (k - 4) + 1))) := miss_le fun o => by
  --> ⊢ Ok E.w.turn a.d a.buf a.s
  generalize e : recode _ _ = tag at o
  --> tag : ℕ;  e : recode a.s.tag (2 * (k - 4) + 1) = tag
  --> o : Ok E.w.turn (a.retag tag).d (a.retag tag).buf (a.retag tag).s
  replace e : tag % 2 = 1 ∧ bits tag 1 31 = k - 4 ∧ recode tag 14 = recode a.s.tag 14 := by unfold bits recode at *; /-> hk : a.s.tag / 2 ^ 1 % 2 ^ 31 = k;  e : a.s.tag / 2 ^ 32 * 2 ^ 32 + (2 * (k - 4) + 1) = tag  ⊢ tag % 2 = 1 ∧ tag / 2 ^ 1 % 2 ^ 31 = k - 4 ∧ tag / 2 ^ 32 * 2 ^ 32 + 14 = a.s.tag / 2 ^ 32 * 2 ^ 32 + 14 -/ omega
  simp only [E.w.ok_clone, e, odd, hk] at o ⊢
  --> o : ∀ i < k - 4, Ok E.w.turn (part a.d i) 1 { tag := recode a.s.tag 14, xh := a.s.xh, yh := a.s.yh, xl := a.s.xl, yl := a.s.yl, vx := a.s.vx, vy := a.s.vy, nx := a.s.nx, ny := a.s.ny, t := a.s.t, debt := a.s.debt, io := a.s.io }
  --> ⊢ ∀ i < k, Ok E.w.turn (part a.d i) 1 { tag := recode a.s.tag 14, xh := a.s.xh, yh := a.s.yh, xl := a.s.xl, yl := a.s.yl, vx := a.s.vx, vy := a.s.vy, nx := a.s.nx, ny := a.s.ny, t := a.s.t, debt := a.s.debt, io := a.s.io }
  refine fun i hi => (lt_or_ge i (k - 4)).elim (o i) fun _ => ?_
  --> i : ℕ;  hi : i < k;  x✝ : k - 4 ≤ i
  have := h (k - (i + 1)) (by omega)
  --> this : E.bad (a.clone k (k - (i + 1))) = 0
  rw [Lane.clone, if_pos (by omega), show k - _ = i by omega] at this
  --> this : E.bad ({ d := part a.d i, buf := 1, s := a.s }.retag (recode a.s.tag 14)) = 0
  exact miss_eq.1 this

#pause
theorem sum_next (h : E.Skips d base) (n) :
    ∑ i ∈ range (E.next d base n), E.trial (part d (base + i)) 0 = ∑ i ∈ range n, E.trial (part d (base + i)) 0 := by
  induction n <;> rw [h] <;> split_ifs with c <;> try omega
  --> a✝ : ∑ i ∈ range (E.next d base n✝), E.trial (part d (base + i)) 0 = ∑ i ∈ range n✝, E.trial (part d (base + i)) 0
  --> c : 0 < n✝ + 1 ∧ E.sample (part d (base + (n✝ + 1 - 1))) = 0
  --> ⊢ ∑ x ∈ range (E.next d base (n✝ + 1 - 1)), E.trial (part d (base + x)) 0 = ∑ x ∈ range (n✝ + 1), E.trial (part d (base + x)) 0
  rwa [sum_range_succ, trial, miss_eq.2 (by exact .inl c.2)]

#pause
variable (skips : E.Skips d base) (T : ∀ {k l i a b c e }, Enters a k → E.Owes d g base l i a b c e (tick k l i a b c e ))
  (L : ∀ {f l i a b c e }, E.Owes d g base l i a b c e (lap f l i a b c e ))

include T in
theorem owes_requeue {k n} (ha : Enters a k) (hb : n ≠ 0 → Enters b k) : E.Owes d g base lives id a b c e (requeue (tick k lives id) n a b c e) := by
  refine branch (fun _ => T ha) fun h => branch (fun _ => ?_) fun _ => branch (fun _ => ?_) fun _ => ?_ <;> exact le_trans (T (hb h)) (by omega)

#pause
include T in
theorem owes_jump {n} (h : Enters a (2 * n + 2)) : E.Owes d g base lives id a b c e (E.jump tick lo lives id a b c e n) := by
  obtain ⟨_, ne⟩ := h.resolve_left nofun
  --> left✝ : a.s.tag % 16 = 2 * n + 2;  ne : 2 * n + 2 ≠ 14
  have eq := (World.turn.eq_1 E.w a.s).trans <| (if_neg (by omega)).trans <| (if_neg (by omega)).trans (if_neg (by omega))
  --> eq : E.w.turn a.s = have f := E.w.format (a.s.tag % 16 / 2 - 1); E.w.jump f a.s (E.w.cell f a.s.tag) Outcome.next Outcome.next
  simp only [show a.s.tag % 16 / 2 - 1 = n by omega] at eq
  --> eq : E.w.turn a.s = E.w.jump (E.w.format n) a.s (E.w.cell (E.w.format n) a.s.tag) Outcome.next Outcome.next
  obtain ⟨buf, s, H⟩ := E.w.jump_cases (E.w.format n) a.s (E.w.cell (E.w.format n) a.s.tag) (pool a.d a.buf a.s.t)
  --> buf : ℕ;  s : Packed
  --> H : ∀ {β : Type} (P : β → Prop) (next stay : ℕ → Packed → β), P (next buf s) → P (stay buf s) → P (E.w.jump (E.w.format n) a.s (E.w.cell (E.w.format n) a.s.tag) next stay (pool a.d a.buf a.s.t))
  have := H (· = Outcome.next buf s) .next .next rfl rfl
  --> this : E.w.jump (E.w.format n) a.s (E.w.cell (E.w.format n) a.s.tag) Outcome.next Outcome.next (pool a.d a.buf a.s.t) = Outcome.next buf s
  rw [← eq] at this
  --> this : E.w.turn a.s (pool a.d a.buf a.s.t) = Outcome.next buf s
  replace : E.bad a ≤ E.bad ⟨a.d, buf, s⟩ := miss_le (.next this)
  delta jump
  extract_lets k place stay next
  --> k place : ℕ;  stay next : ℕ → Packed → ℕ
  --> ⊢ E.Owes d g base lives id a b c e (E.w.jump (E.w.format n) a.s (E.w.cell (E.w.format n) a.s.tag) next stay (pool a.d a.buf a.s.t))
  have old : E.Owes d g base lives id a b c e (stay buf s) := le_trans (T (.inl rfl)) (by gcongr)
  refine H (E.Owes d g base lives id a b c e) next stay (branch (fun h => ?_) fun _ => old) old
  --> h : 1 < lo ∧ s.tag % 16 = k
  --> ⊢ requeue (tick k lives id) place { d := a.d, buf := buf, s := s } b c e / 1048576 ≤ lives - (∑ i ∈ range id, E.trial (part d (base + i)) g + E.bad a + E.bad b + E.bad c + E.bad e)
  exact le_trans (owes_requeue T (.inr ⟨h.2, ne⟩) fun h => .inr ⟨not_not.1 (ite_ne_left_iff.1 h).1, ne⟩) (by gcongr)

#pause
include L in
theorem owes_nest (odd : a.s.tag % 2 = 1) (h : a.Free → 0 < id ∧ g ≠ 0) : E.Owes d g base lives id a b c e (E.nest d g base lap hi lives id a b c e) := by
  delta nest
  extract_lets draw r new k n x
  --> draw : Draw;  r : ℝ;  new : Lane;  k n x : ℕ
  --> ⊢ E.Owes d g base lives id a b c e (if x : a.Free then lap hi (lives - if r < 0 then 1 else 0) (id - 1) (new.retag (if 0 < r then new.s.tag else 1)) b c e else lap (hi - (n - x % 1048576)) (lives - (1 - x / 1048576)) id (a.retag (if 0 < x / 1048576 then recode a.s.tag (2 * (k - 4) + 1) else 1)) b c e)
  refine branch (fun free => le_trans L ?_) fun _ => le_trans L ?_
  --> free : a.Free
  --> ⊢ (lives - if r < 0 then 1 else 0) - (∑ i ∈ range (id - 1), E.trial (part d (base + i)) g + E.bad … + E.bad b + E.bad c + E.bad e) ≤ lives - (∑ i ∈ range id, E.trial (part d (base + i)) g + E.bad a + E.bad b + E.bad c + E.bad e)
  · have : E.trial draw g ≤ (if r < 0 then 1 else 0) + E.bad (new.retag (if 0 < r then new.s.tag else 1)) := by
      rw [trial, if_neg (h free).2]
      --> ⊢ miss (have r := E.start (part draw 0) (g - 1); r = 0 ∨ 0 < r ∧ E.w.Ok (part draw 1) (E.state r (g - 1))) ≤ …
      change miss (r = 0 ∨ 0 < r ∧ Ok _ new.d new.buf new.s) ≤ _
      --> ⊢ miss (r = 0 ∨ 0 < r ∧ Ok E.w.turn new.d new.buf new.s) ≤ …
      rcases lt_trichotomy r 0 with c | c | c
      --> c : r < 0
      exacts [by simp [c, c.ne, c.not_gt, miss], by simp [c, miss], by simp [c, c.ne', bad]]
    grw [sum_last (h free).1, this, bad_free free]
    --> ⊢ … ≤ lives - (∑ i ∈ range (id - 1), E.trial (part d (base + i)) g + ((if r < 0 then 1 else 0) + E.bad (new.retag (if 0 < r then new.s.tag else 1))) + 0 + E.bad b + E.bad c + E.bad e)
    omega
  --> x✝ : ¬a.Free
  --> ⊢ lives - (1 - x / 1048576) - (∑ i ∈ range id, E.trial (part d (base + i)) g + E.bad … + E.bad b + E.bad c + E.bad e) ≤ lives - (∑ i ∈ range id, E.trial (part d (base + i)) g + E.bad a + E.bad b + E.bad c + E.bad e)
  have le : x / _ ≤ _ := L
  --> le : x / 1048576 ≤ 1 - (∑ i ∈ range 0, E.trial (part d (base + i)) g + E.bad (a.clone k 0) + E.bad (a.clone k 1) + E.bad (a.clone k 2) + E.bad (a.clone k 3))
  clear_value x
  split_ifs
  --> h✝ : 0 < x / 1048576
  --> ⊢ lives - (1 - x / 1048576) - (… + E.bad (a.retag (recode a.s.tag (2 * (k - 4) + 1))) + E.bad b + E.bad c + E.bad e) ≤ …
  · grw [← bad_clone (k := k) rfl odd fun l _ => by interval_cases l <;> omega]
    --> ⊢ lives - (1 - x / 1048576) - … ≤ lives - (∑ i ∈ range id, E.trial (part d (base + i)) g + E.bad a + E.bad b + E.bad c + E.bad e)
    omega
  --> h✝ : ¬0 < x / 1048576
  --> ⊢ lives - (1 - x / 1048576) - (… + E.bad (a.retag 1) + E.bad b + E.bad c + E.bad e) ≤ …
  · have : E.bad a ≤ 1 := miss_le_one _
    omega

#pause
include skips T L in
theorem owes_rare {x} (N : a.s.tag % 2 = 1 → (a.Free → 0 < id ∧ g ≠ 0) → E.Owes d g base lives id a b c e x) :
    E.Owes d g base lives id a b c e (E.rare d g base tick lap hi lo lives id a b c e x) := by
  have T₀ {l i a b c e m} := le_trans (c := m) (@T 0 l i a b c e (.inl rfl))
  --> T₀ : ∀ {l i : ℕ} {a b c e : Lane} {m : ℕ}, l - (∑ i ∈ range i, E.trial (part d (base + i)) g + E.bad a + E.bad b + E.bad c + E.bad e) ≤ m → tick 0 l i a b c e / 1048576 ≤ m
  delta rare
  extract_lets place n draw new
  --> place n : ℕ;  draw : Draw;  new : Lane  ⊢ (long)
  refine branch (by omega) fun _ => branch (fun _ => L) fun _ => branch (fun _ => owes_requeue T (.inl rfl) fun _ => .inl rfl) fun _ =>
    branch (fun free => ?_) fun busy => branch (N · (absurd · busy)) fun even => branch (fun h => T₀ ?_) fun h => branch (fun h' => T₀ ?_) fun h' =>
    dispatch_le (Nat.zero_le _) fun k h => T (.inr ⟨h, h ▸ h'⟩)
  --> x✝² : ¬lives = 0;  x✝¹ : ¬lo < 2;  x✝ : ¬0 < place;  free : a.Free
  --> ⊢ (if x_1 : 0 < n then if x : g = 0 then tick 0 lives (n - 1) new b c e else x else if x : b.Free ∧ c.Free ∧ e.Free then 1048576 * lives + hi % 1048576 else tick 0 lives 0 a b c e) / 1048576 ≤ lives - (∑ i ∈ range id, E.trial (part d (base + i)) g + E.bad a + E.bad b + E.bad c + E.bad e)
  · have := bad_free (E := E) free
    --> this : E.bad a = 0
    have sum : ∑ i ∈ range n, E.trial (part d (base + i)) g = ∑ i ∈ range id, E.trial (part d (base + i)) g ∧ (g ≠ 0 → n = id) := by
      unfold n; /-> ⊢ ∑ i ∈ range (if a.Free ∧ 0 < id ∧ g = 0 then E.next d base (id / 1) else id), E.trial (part d (base + i)) g = … ∧ (g ≠ 0 → (if a.Free ∧ 0 < id ∧ g = 0 then E.next d base (id / 1) else id) = id) -/ split_ifs with c <;> simp [c, sum_next skips]
    refine branch (fun n0 => branch (fun g0 => T₀ ?_) fun g0 => N (by omega) fun _ => ⟨sum.2 g0 ▸ n0, g0⟩) fun n0 => ?_
    --> n0 : 0 < n;  g0 : g = 0
    --> ⊢ lives - (∑ i ∈ range (n - 1), E.trial (part d (base + i)) g + E.bad new + E.bad b + E.bad c + E.bad e) ≤ …
    · have : E.trial (part d (base + (n - 1))) g ≤ E.bad new := miss_le fun h => (if_pos g0).mpr (.inr (by simpa only [new, if_pos (And.intro free n0)] using! h))
      rw [sum_last n0] at sum
      --> sum : ∑ i ∈ range (n - 1), E.trial (part d (base + i)) g + E.trial (part d (base + (n - 1))) g = … ∧ (g ≠ 0 → n = id)
      omega
    --> n0 : ¬0 < n
    --> ⊢ (if x : b.Free ∧ c.Free ∧ e.Free then 1048576 * lives + hi % 1048576 else tick 0 lives 0 a b c e) / 1048576 ≤ …
    rw [Nat.eq_zero_of_not_pos n0] at sum
    --> sum : ∑ i ∈ range 0, E.trial (part d (base + i)) g = … ∧ (g ≠ 0 → 0 = id)
    exact branch (fun c => by rw [bad_free c.1, bad_free c.2.1, bad_free c.2.2, ← sum.1, sum_range_zero]; omega) fun _ => T₀ (by rw [sum.1])
  --> x✝² : ¬lives = 0;  x✝¹ : ¬lo < 2;  x✝ : ¬0 < place;  busy : ¬a.Free;  even : ¬a.s.tag % 2 = 1
  --> h : a.s.tag % 16 = 0
  --> ⊢ (lives - if E.w.Exits a.s then 0 else 1) - (∑ i ∈ range id, E.trial (part d (base + i)) g + E.bad (a.retag 1) + E.bad b + E.bad c + E.bad e) ≤ lives - (∑ i ∈ range id, E.trial (part d (base + i)) g + E.bad a + E.bad b + E.bad c + E.bad e)
  · have : E.bad a ≤ if E.w.Exits a.s then 0 else 1 := by
      split_ifs with c
      --> N : a.s.tag % 2 = 1 → (a.Free → 0 < id ∧ g ≠ 0) → E.Owes d g base lives id a b c✝ e x
      --> c : E.w.Exits a.s  ⊢ E.bad a ≤ 0
      exacts [(miss_eq.2 (.done (by rw [World.turn, if_neg even, if_pos h, if_pos c]))).le, miss_le_one _]
    omega
  --> x✝² : ¬lives = 0;  x✝¹ : ¬lo < 2;  x✝ : ¬0 < place;  busy : ¬a.Free;  even : ¬a.s.tag % 2 = 1
  --> h : ¬a.s.tag % 16 = 0;  h' : a.s.tag % 16 = 14
  --> ⊢ lives - (∑ i ∈ range id, E.trial (part d (base + i)) g + E.bad { d := a.d, buf := pool a.d a.buf a.s.t, s := E.w.lookUp a.s } + E.bad b + E.bad c + E.bad e) ≤ lives - (∑ i ∈ range id, E.trial (part d (base + i)) g + E.bad a + E.bad b + E.bad c + E.bad e)
  · gcongr
    --> ⊢ E.bad a ≤ E.bad { d := a.d, buf := pool a.d a.buf a.s.t, s := E.w.lookUp a.s }
    exact miss_le (.next (by rw [World.turn, if_neg even, if_neg h, if_pos h']))

#pause
include skips in
theorem Runs.owes (eq : E.Runs R d g base) {k} (h : Enters a k) : E.Owes d g base lives id a b c e (R hi lo k lives id a b c e) := by
  induction hi using Nat.strong_induction_on generalizing lo k lives id a b c e with | _ hi ih
  --> ih : ∀ m < hi, ∀ {lo lives id : ℕ} {a b c e : Lane} {k : ℕ}, Enters a k → E.Owes d g base lives id a b c e (R m lo k lives id a b c e)
  induction lo using Nat.strong_induction_on generalizing k lives id a b c e with | _ lo ih'
  --> ih' : ∀ m < lo, ∀ {lives id : ℕ} {a b c e : Lane} {k : ℕ}, Enters a k → E.Owes d g base lives id a b c e (R hi m k lives id a b c e)
  rw [eq]
  --> ⊢ E.Owes d g base lives id a b c e (have tick := fun piece lives id a b c e => if x : lo - 1 < lo then R hi (lo - 1) piece lives id a b c e else 0; have lap := fun fuel lives id a b c e => if x : fuel - 1 < hi then R (fuel - 1) 4095 0 lives id a b c e else 0; dispatch E.w.formats k (E.rare d g base tick lap hi lo lives id a b c e (E.nest d g base lap hi lives id a b c e)) (E.jump tick lo lives id a b c e))
  extract_lets tick lap
  --> tick lap : ℕ → ℕ → ℕ → Lane → Lane → Lane → Lane → ℕ
  --> ⊢ E.Owes d g base lives id a b c e (dispatch E.w.formats k … (E.jump tick lo lives id a b c e))
  have T {k l i a b c e} (h : Enters a k) : E.Owes d g base l i a b c e (tick k l i a b c e) := branch (ih' _ · h) fun _ => Nat.zero_le _
  have L {f l i a b c e} : E.Owes d g base l i a b c e (lap f l i a b c e) := branch (ih _ · (.inl rfl)) fun _ => Nat.zero_le _
  exact dispatch_le (owes_rare skips T L (owes_nest L)) fun n e => owes_jump T (e ▸ h)

#pause
end Engine
end
end Hn.Top


end

section -- 2.U.Top.Wedge
namespace Hn.Top
open MeasureTheory Set U

noncomputable section

variable {z : ℝ × ℝ}

theorem volume_ascending (R : Set (ℝ × ℝ)) {A B : Set (ℝ × ℝ)} (hB : B ⊆ Kw) (h : ∀ j ≤ 64, ∀ z, G^[j] z ∈ A → z ∈ B) :
    volume (A ∩ {z | z.1 < z.2}) ≤ volume R + ENNReal.ofReal 9e-16 + ∑ j ∈ Finset.range 64, volume ({z | Live R j z} ∩ B) := by
  calc _ ≤ volume (R ∪ G^[64] '' {z | z ∈ Kw ∧ Run 64 z} ∪ ⋃ j ∈ Finset.range 64, G^[j] '' ({z | Live R j z} ∩ B)) := ?_
    _ ≤ _ := by
      grw [measure_union_le, measure_union_le, measure_biUnion_finset_le, ← volume_long_run]
      --> ⊢ volume R + volume (G^[64] '' {z | z ∈ Kw ∧ Run 64 z}) + ∑ i ∈ Finset.range 64, volume (G^[i] '' ({z | Live R i z} ∩ B)) ≤ volume R + volume {z | z ∈ Kw ∧ Run 64 z} + …
      simp only [volume_image_G, le_refl]
  --> ⊢ volume (A ∩ {z | z.1 < z.2}) ≤ volume (R ∪ G^[64] '' {z | z ∈ Kw ∧ Run 64 z} ∪ ⋃ j ∈ Finset.range 64, G^[j] '' ({z | Live R j z} ∩ B))
  refine measure_mono fun z hz => (em (z ∈ R)).elim (.inl ∘ .inl) fun hR => ?_
  --> z : ℝ × ℝ;  hz : z ∈ A ∩ {z | z.1 < z.2};  hR : z ∉ R
  --> ⊢ z ∈ R ∪ G^[64] '' {z | z ∈ Kw ∧ Run 64 z} ∪ ⋃ j ∈ Finset.range 64, G^[j] '' ({z | Live R j z} ∩ B)
  obtain ⟨j, w, rfl, hr, hj⟩ := exists_start hz.2 64
  --> j : ℕ;  w : ℝ × ℝ;  hz : G^[j] w ∈ A ∩ {z | z.1 < z.2};  hR : G^[j] w ∉ R;  hr : Run j w
  --> hj : j = 64 ∨ j < 64 ∧ w.1 + w.2 ≤ φ w.1
  --> ⊢ G^[j] w ∈ R ∪ G^[64] '' {z | z ∈ Kw ∧ Run 64 z} ∪ ⋃ j ∈ Finset.range 64, G^[j] '' ({z | Live R j z} ∩ B)
  have hw := h j (by omega) w hz.1
  --> hw : w ∈ B
  rcases hj with rfl | hj
  --> hz : G^[64] w ∈ A ∩ {z | z.1 < z.2};  hR : G^[64] w ∉ R;  hr : Run 64 w
  --> ⊢ G^[64] w ∈ R ∪ G^[64] '' {z | z ∈ Kw ∧ Run 64 z} ∪ ⋃ j ∈ Finset.range 64, G^[j] '' ({z | Live R j z} ∩ B)
  · exact .inl (.inr ⟨w, ⟨hB hw, hr⟩, rfl⟩)
  --> hj : j < 64 ∧ w.1 + w.2 ≤ φ w.1
  · exact .inr (mem_iUnion₂.2 ⟨j, Finset.mem_range.2 hj.1, w, ⟨⟨hB hw, hj.2, hr, hR⟩, hw⟩, rfl⟩)

#pause
theorem volume_wedge {H cr S} (L : Ledger H cr S) (R : Set (ℝ × ℝ)) :
    volume (S 0) ≤ 2 * (volume R + ENNReal.ofReal 9e-16) + ∑ j ∈ Finset.range 64,
      (volume ({z | Live R j z} ∩ turn ⁻¹' S 128) + volume ({z | Live R j z} ∩ Prod.swap ⁻¹' (turn ⁻¹' S 128))) := by
  have fwd {z} (h : z ∈ turn ⁻¹' S 0) {n} (hn : n ≤ 128) : G^[n] z ∈ turn ⁻¹' S 128 := by
    rw [mem_preimage, turn_G.iterate_right]; /-> ⊢ F^[n] (turn z) ∈ S 128 -/ exact L.iterate h (by omega)
  rw [← volume_turn, ← volume_image_G 64, Finset.sum_add_distrib, two_mul, add_add_add_comm (_ + _)]
  --> ⊢ volume (G^[64] '' turn ⁻¹' S 0) ≤ volume R + ENNReal.ofReal 9e-16 + ∑ x ∈ Finset.range 64, volume ({z | Live R x z} ∩ turn ⁻¹' S 128) + (volume R + ENNReal.ofReal 9e-16 + ∑ x ∈ Finset.range 64, volume ({z | Live R x z} ∩ Prod.swap ⁻¹' turn ⁻¹' S 128))
  set A := G^[64] '' (turn ⁻¹' S 0)
  --> ⊢ volume A ≤ …
  refine le_trans ?_ (add_le_add (volume_ascending (A := A) R (fun _ h => L.sub _ h) ?_)
    (volume_ascending (A := Prod.swap ⁻¹' A) R (fun _ h => swap_mem_K.1 (L.sub _ h)) ?_))
  --> ⊢ volume A ≤ volume (A ∩ {z | z.1 < z.2}) + volume (Prod.swap ⁻¹' A ∩ {z | z.1 < z.2})
  · have diag : volume {z : ℝ × ℝ | z.1 = z.2} = 0 :=
      (Measure.measure_prod_null measurableSet_diagonal).2 (.of_forall fun x => by simp [preimage])
    rw [← volume_swap (Prod.swap ⁻¹' A ∩ _), ← add_zero (_ + _), ← diag]
    --> ⊢ volume A ≤ volume (A ∩ {z | z.1 < z.2}) + volume (Prod.swap ⁻¹' (Prod.swap ⁻¹' A ∩ {z | z.1 < z.2})) + volume {z | z.1 = z.2}
    grw [← measure_union_le, ← measure_union_le]
    --> ⊢ volume A ≤ volume (A ∩ {z | z.1 < z.2} ∪ Prod.swap ⁻¹' (Prod.swap ⁻¹' A ∩ {z | z.1 < z.2}) ∪ {z | z.1 = z.2})
    exact measure_mono fun z hz => (ne_or_eq z.1 z.2).imp_left (·.lt_or_gt.imp (⟨hz, ·⟩) (⟨hz, ·⟩))
  --> ⊢ ∀ j ≤ 64, ∀ (z : ℝ × ℝ), G^[j] z ∈ A → z ∈ turn ⁻¹' S 128
  · rintro j hj z ⟨w, hw, e⟩
    --> j : ℕ;  hj : j ≤ 64;  z w : ℝ × ℝ;  hw : w ∈ turn ⁻¹' S 0;  e : G^[64] w = G^[j] z
    rw [← Nat.add_sub_cancel' hj, Function.iterate_add_apply] at e
    --> e : G^[j] (G^[64 - j] w) = G^[j] z
    exact G_injective j e ▸ fwd hw (by omega)
  --> ⊢ ∀ j ≤ 64, ∀ (z : ℝ × ℝ), G^[j] z ∈ Prod.swap ⁻¹' A → z ∈ Prod.swap ⁻¹' turn ⁻¹' S 128
  · rintro j hj z ⟨w, hw, e⟩
    --> j : ℕ;  hj : j ≤ 64;  z w : ℝ × ℝ;  hw : w ∈ turn ⁻¹' S 0;  e : G^[64] w = (G^[j] z).swap
    rw [mem_preimage, ← G_swap_G j, ← e, ← Function.iterate_add_apply]
    --> ⊢ G^[j + 64] w ∈ turn ⁻¹' S 128
    exact fwd hw (by omega)

#pause
end

end Hn.Top


end

section -- 2.U.Top.Barrier
namespace Hn.Top
open MeasureTheory Set U

variable {u v : ℕ → ℝ} {N M i k : ℕ} {ε s t x : ℝ} {z : ℝ × ℝ}

namespace Barrier
variable (B : Barrier u v N M ε)
include B

theorem mono (h : i ≤ k) (hk : k ≤ M) : v i ≤ v k := by
  induction h with
  --> hk : i ≤ M  ⊢ v i ≤ v i
  | refl => rfl
  --> a✝ : i.le m✝;  ih : m✝ ≤ M → v i ≤ v m✝;  hk : m✝.succ ≤ M  ⊢ v i ≤ v m✝.succ
  | step _ ih => exact (ih (by omega)).trans (B.inc _ hk).le

#pause
theorem left (hi : i < M) (ht : t ∈ Icc 0 1) (h : k ≤ i) : v k ≤ lerp v i t :=
  le_lerp ht (B.mono h hi.le) (B.mono (by omega) hi)

#pause
theorem pred (hi : i < M) (h : k ≤ i + N) : u k ≤ v i := by
  rcases le_total k N with hk | hk
  --> hk : k ≤ N
  · exact (B.low k hk).trans (B.mono i.zero_le hi.le)
  --> hk : N ≤ k
  · rw [← Nat.sub_add_cancel hk, B.eq]; /-> ⊢ v (k - N) ≤ v i -/ exact B.mono (by omega) hi.le

#pause
theorem hi_of_lo : Lo u v M z → Hi v N M (G z) := by
  rintro ⟨i, hi, t, ht, e, h⟩
  --> i : ℕ;  hi : i < M;  t : ℝ;  ht : t ∈ Icc 0 1;  e : z.2 = lerp v i t;  h : lerp u i t ≤ z.1
  refine ⟨i, hi, t, ht, e, ?_⟩
  --> ⊢ (G z).2 ≤ lerp v (i + N) t
  have := lerp_mono (u := fun i => φ (v i) + ε) (v := fun i => u i + v (i + N)) ht (B.step i hi.le) (B.step _ hi)
  --> this : lerp (fun i => φ (v i) + ε) i t ≤ lerp (fun i => u i + v (i + N)) i t
  simp only [G, e, lerp, φ, add_right_comm i N] at h this ⊢
  --> h : (1 - t) * u i + t * u (i + 1) ≤ z.1
  --> this : (1 - t) * (12 / 5 * v i - v i ^ 2 + ε) + t * (12 / 5 * v (i + 1) - v (i + 1) ^ 2 + ε) ≤ (1 - t) * (u i + v (i + N)) + t * (u (i + 1) + v (i + 1 + N))
  --> ⊢ 12 / 5 * ((1 - t) * v i + t * v (i + 1)) - ((1 - t) * v i + t * v (i + 1)) ^ 2 - z.1 ≤ (1 - t) * v (i + N) + t * v (i + 1 + N)
  linarith [B.gap i hi, sq_nonneg ((2 * t - 1) * (v (i + 1) - v i))]

#pause
theorem lo_of_hi (h : z.1 < z.2) : Hi v N M z → Lo u v M z := by
  rintro ⟨i, hi, t, ht, e, hb⟩
  --> i : ℕ;  hi : i < M;  t : ℝ;  ht : t ∈ Icc 0 1;  e : z.1 = lerp v i t;  hb : z.2 ≤ lerp v (i + N) t
  obtain ⟨k, hk, lt, s, hs, e'⟩ := locate ((B.left hi ht i.zero_le).trans_lt (e ▸ h))
    (hb.trans (lerp_le ht (B.top i hi.le) (add_right_comm i 1 N ▸ B.top _ hi)))
  --> k : ℕ;  hk : k < M;  lt : v k < z.2;  s : ℝ;  hs : s ∈ Icc 0 1;  e' : z.2 = lerp v k s
  refine ⟨k, hk, s, hs, e', e ▸ ?_⟩
  --> ⊢ lerp u k s ≤ lerp v i t
  rcases lt_trichotomy k (i + N) with c | rfl | c
  --> c : k < i + N
  · exact (lerp_le hs (B.pred hi c.le) (B.pred hi c)).trans (B.left hi ht le_rfl)
  --> hk : i + N < M;  lt : v (i + N) < z.2;  e' : z.2 = lerp v (i + N) s  ⊢ lerp u (i + N) s ≤ lerp v i t
  · simp only [e', lerp] at hb ⊢
    --> hb : (1 - s) * v (i + N) + s * v (i + N + 1) ≤ (1 - t) * v (i + N) + t * v (i + N + 1)
    --> ⊢ (1 - s) * u (i + N) + s * u (i + N + 1) ≤ (1 - t) * v i + t * v (i + 1)
    have : s ≤ t := by nlinarith [B.inc _ hk]
    rw [add_right_comm, B.eq, B.eq]
    --> ⊢ (1 - s) * v i + s * v (i + 1) ≤ (1 - t) * v i + t * v (i + 1)
    nlinarith [B.inc i hi]
  --> c : i + N < k
  · exact (lt.not_ge (hb.trans (lerp_le ht (B.mono c.le hk.le) (B.mono c hk.le)))).elim

#pause
theorem hi_of_wedge (hw : z.1 + z.2 ≤ φ z.1) (h : z.1 < z.2) (h0 : v 0 < z.1) : Hi v N M z := by
  obtain ⟨i, hi, -, t, ht, e⟩ := locate h0 (le_trans (by unfold φ at hw; nlinarith) B.big)
  --> i : ℕ;  hi : i < M;  t : ℝ;  ht : t ∈ Icc 0 1;  e : z.1 = lerp v i t
  have le (i) (hi : i ≤ M) : u i ≤ v i := by
    rcases le_total i N with hk | hk
    --> hk : i ≤ N
    · exact (B.low i hk).trans (B.mono i.zero_le hi)
    --> hk : N ≤ i
    · exact (Nat.sub_add_cancel hk ▸ B.eq (i - N)).trans_le (B.mono (by omega) hi)
  simpa [G] using B.hi_of_lo (z := (φ z.1 - z.2, z.1))
    ⟨i, hi, t, ht, e, (lerp_mono ht (le i hi.le) (le _ hi)).trans (by linarith)⟩

#pause
theorem region : ∃ R, volume R ≤ ENNReal.ofReal (∑ i ∈ Finset.range M, (v (i + 1) - v i) *
      (max (v (i + N) - v i) 0 + max (v (i + 1 + N) - v (i + 1)) 0 + max (v 0 - u i) 0 + max (v 0 - u (i + 1)) 0) / 2) ∧
    ∀ j z, Live R j z → z.1 ≤ v 0 ∧ ¬Lo u v M z := by
  refine ⟨⋃ i ∈ Finset.range M, trapez v v (fun i => max (v (i + N) - v i) 0) i ∪
    Prod.swap ⁻¹' trapez v u (fun i => max (v 0 - u i) 0) i, ?_, ?_⟩
  --> ⊢ volume (⋃ i ∈ Finset.range M, trapez v v (fun i => max (v (i + N) - v i) 0) i ∪ Prod.swap ⁻¹' trapez v u (fun i => max (v 0 - u i) 0) i) ≤ …
  · have h (i) (hi : i ∈ Finset.range M) := (B.inc i (Finset.mem_range.1 hi)).le
    --> h : ∀ i ∈ Finset.range M, v i ≤ v (i + 1)
    rw [ENNReal.ofReal_sum_of_nonneg fun i hi => by have := sub_nonneg.2 (h i hi); /-> i : ℕ;  hi : i ∈ Finset.range M;  this : 0 ≤ v (i + 1) - v i  ⊢ 0 ≤ (v (i + 1) - v i) * (max (v (i + N) - v i) 0 + max (v (i + 1 + N) - v (i + 1)) 0 + max (v 0 - u i) 0 + max (v 0 - u (i + 1)) 0) / 2 -/ positivity]
    --> ⊢ … ≤ ∑ i ∈ Finset.range M, ENNReal.ofReal (… / 2)
    refine (measure_biUnion_finset_le _ _).trans (Finset.sum_le_sum fun i hi => (measure_union_le _ _).trans_eq ?_)
    --> i : ℕ;  hi : i ∈ Finset.range M
    --> ⊢ volume (trapez v v (fun i => max (v (i + N) - v i) 0) i) + volume (Prod.swap ⁻¹' …) = …
    have := sub_nonneg.2 (h i hi)
    --> this : 0 ≤ v (i + 1) - v i
    rw [volume_swap, volume_trapez (h i hi) (by simp), volume_trapez (h i hi) (by simp),
      ← ENNReal.ofReal_add (by positivity) (by positivity)]
    --> ⊢ ENNReal.ofReal ((v (i + 1) - v i) * ((max (v (i + N) - v i) 0 + max (v (i + 1 + N) - v (i + 1)) 0) / 2) + (v (i + 1) - v i) * ((max (v 0 - u i) 0 + max (v 0 - u (i + 1)) 0) / 2)) = …
    congr 1; /-> ⊢ (v (i + 1) - v i) * ((max (v (i + N) - v i) 0 + max (v (i + 1 + N) - v (i + 1)) 0) / 2) + (v (i + 1) - v i) * ((max (v 0 - u i) 0 + max (v 0 - u (i + 1)) 0) / 2) = (v (i + 1) - v i) * (max (v (i + N) - v i) 0 + max (v (i + 1 + N) - v (i + 1)) 0 + max (v 0 - u i) 0 + max (v 0 - u (i + 1)) 0) / 2 -/ ring
  --> ⊢ ∀ (j : ℕ) (z : ℝ × ℝ), Live (⋃ i ∈ Finset.range M, trapez v v (fun i => max (v (i + N) - v i) 0) i ∪ Prod.swap ⁻¹' trapez v u (fun i => max (v 0 - u i) 0) i) j z → z.1 ≤ v 0 ∧ ¬Lo u v M z
  set R := ⋃ i ∈ Finset.range M, _
  --> ⊢ ∀ (j : ℕ) (z : ℝ × ℝ), Live R j z → z.1 ≤ v 0 ∧ ¬Lo u v M z
  have mx (a b : ℝ) : a ≤ b + max (a - b) 0 := sub_le_iff_le_add'.1 (le_max_left _ _)
  have mem {z : ℝ × ℝ} (h : z.1 < z.2) : Hi v N M z → z ∈ R := fun ⟨i, hi, t, ht, e, hb⟩ =>
    mem_iUnion₂.2 ⟨i, Finset.mem_range.2 hi, .inl ⟨(t, z.2), ⟨ht, e ▸ h.le,
      hb.trans (lerp_mono ht (mx _ _) (add_right_comm i 1 N ▸ mx _ _))⟩, Prod.ext e.symm rfl⟩⟩
  intro j z L
  --> j : ℕ;  z : ℝ × ℝ;  L : Live R j z
  have h0 : z.1 < z.2 := L.run 0 j.zero_le
  have key : ¬Lo u v M z := fun hl => by
    --> hl : Lo u v M z  ⊢ False
    have lo (i) (hi : i ≤ j) : Lo u v M (G^[i] z) := by
      induction i with
      --> hi : 0 ≤ j  ⊢ Lo u v M (G^[0] z)
      | zero => exact hl
      --> ih : i ≤ j → Lo u v M (G^[i] z);  hi : i + 1 ≤ j  ⊢ Lo u v M (G^[i + 1] z)
      | succ i ih => exact B.lo_of_hi (L.run _ hi) (Function.iterate_succ_apply' G i z ▸ B.hi_of_lo (ih (by omega)))
    refine L.out ?_
    --> ⊢ G^[j] z ∈ R
    rcases j with _ | j
    --> L : Live R 0 z;  lo : ∀ i ≤ 0, Lo u v M (G^[i] z)  ⊢ G^[0] z ∈ R
    · rcases lt_or_ge (v 0) z.1 with c | c
      --> c : v 0 < z.1
      · exact mem h0 (B.hi_of_wedge L.wedge h0 c)
      --> c : z.1 ≤ v 0
      obtain ⟨i, hi, t, ht, e, h⟩ := hl
      --> i : ℕ;  hi : i < M;  t : ℝ;  ht : t ∈ Icc 0 1;  e : z.2 = lerp v i t;  h : lerp u i t ≤ z.1
      exact mem_iUnion₂.2 ⟨i, Finset.mem_range.2 hi, .inr ⟨(t, z.1), ⟨ht, h, c.trans (le_lerp ht (mx _ _) (mx _ _))⟩,
        Prod.ext e.symm rfl⟩⟩
    --> L : Live R (j + 1) z;  lo : ∀ i ≤ j + 1, Lo u v M (G^[i] z)  ⊢ G^[j + 1] z ∈ R
    · exact mem (L.run _ le_rfl) (Function.iterate_succ_apply' G j z ▸ B.hi_of_lo (lo j j.le_succ))
  exact ⟨not_lt.1 fun c => key (B.lo_of_hi h0 (B.hi_of_wedge L.wedge h0 c)), key⟩


#pause
theorem lo_of_cell {a b c : ℝ} (hi : i < M) (h0 : v i ≤ b) (h1 : c ≤ v (i + 1)) (ha : a ≤ z.1) (hb : b ≤ z.2) (hc : z.2 ≤ c)
    (t0 : (u (i + 1) - u i) * (b - v i) ≤ (a - u i) * (v (i + 1) - v i))
    (t1 : (u (i + 1) - u i) * (c - v i) ≤ (a - u i) * (v (i + 1) - v i)) : Lo u v M z := by
  obtain ⟨t, ht, e⟩ := exists_lerp (B.inc i hi) (h0.trans hb) (hc.trans h1)
  --> t : ℝ;  ht : t ∈ Icc 0 1;  e : z.2 = lerp v i t
  refine ⟨i, hi, t, ht, e, le_trans (le_of_mul_le_mul_right ?_ (sub_pos.2 (B.inc i hi))) ha⟩
  --> ⊢ lerp u i t * (v (i + 1) - v i) ≤ a * (v (i + 1) - v i)
  simp only [e, lerp] at hb hc ⊢
  --> hb : b ≤ (1 - t) * v i + t * v (i + 1);  hc : (1 - t) * v i + t * v (i + 1) ≤ c
  --> ⊢ ((1 - t) * u i + t * u (i + 1)) * (v (i + 1) - v i) ≤ a * (v (i + 1) - v i)
  rcases le_total (u i) (u (i + 1)) with h | h
  --> h : u i ≤ u (i + 1)
  · linarith [mul_le_mul_of_nonneg_left hc (sub_nonneg.2 h)]
  --> h : u (i + 1) ≤ u i
  · linarith [mul_le_mul_of_nonneg_left hb (sub_nonneg.2 h)]

#pause
end Barrier

end Hn.Top


end

section -- 2.U.Top.Lat
namespace Hn.Top
open Finset

namespace Lat
variable (P : Lat)

noncomputable def height (t x : ℕ) : ℕ := (P.h0 t * (2 * (P.wid t - 1 - x) + 1) + P.h1 t * (2 * x + 1)) / (2 * P.wid t)

noncomputable def count (t : ℕ) : ℕ := (∑ x ∈ range (P.wid t), P.height t x) * 2 ^ 62

theorem count_le (t) : P.count t ≤ P.wid t * (P.h0 t + P.h1 t) * 2 ^ 61 := by
  rcases (P.wid t).eq_zero_or_pos with h | h
  --> h : P.wid t = 0
  · simp [count, h]
  --> h : P.wid t > 0
  have odd (n) : ∑ x ∈ range n, (2 * x + 1) = n * n := sum_range_induction _ (fun n => n * n) rfl n fun _ _ => by ring
  have : ∑ x ∈ range (P.wid t), P.height t x * _ ≤ _ := sum_le_sum fun x _ => Nat.div_mul_le_self _ _
  --> this : ∑ x ∈ range (P.wid t), P.height t x * (2 * P.wid t) ≤ ∑ i ∈ range (P.wid t), (P.h0 t * (2 * (P.wid t - 1 - i) + 1) + P.h1 t * (2 * i + 1))
  rw [sum_add_distrib, ← mul_sum, ← mul_sum, ← sum_mul, sum_range_reflect (2 * · + 1), odd] at this
  --> this : (∑ i ∈ range (P.wid t), P.height t i) * (2 * P.wid t) ≤ P.h0 t * (P.wid t * P.wid t) + P.h1 t * (P.wid t * P.wid t)
  exact Nat.le_of_mul_le_mul_right (by unfold count; linarith) h

#pause
theorem inside_le (t) : AtMost (Zero4 fun a _ b _ => P.inside t a b) (P.count t) := by
  refine ⟨(((range (P.wid t)).sigma fun x => range (P.height t x)) ×ˢ range 2147483648 ×ˢ range 2147483648).image
    fun ⟨⟨x, y⟩, a', b'⟩ => (x + P.sh1 t (y + P.sh2 t x), a', y + P.sh2 t x, b'),
    card_image_le.trans (by simp [count]), fun (a, a', b, b') ⟨ha, hb, h⟩ => ?_⟩
  --> x✝¹ : N4;  a a' b b' : ℕ;  x✝ : Zero4 (fun a x b x_1 => P.inside t a b) (a, a', b, b')
  --> ha : a' < 2147483648;  hb : b' < 2147483648;  h : (fun a x b x_1 => P.inside t a b) a a' b b' = 0
  --> ⊢ (a, a', b, b') ∈ image (fun x => match x with | (⟨x, y⟩, a', b') => (x + P.sh1 t (y + P.sh2 t x), a', y + P.sh2 t x, b')) (((range (P.wid t)).sigma fun x => range (P.height t x)) ×ˢ range 2147483648 ×ˢ range 2147483648)
  simp only [P.inside_eq, ite_eq_left_iff, one_ne_zero, imp_false, not_not] at h
  --> h : P.sh1 t b ≤ a ∧ a - P.sh1 t b < P.wid t ∧ P.sh2 t (a - P.sh1 t b) ≤ b ∧ ↑(b - P.sh2 t (a - P.sh1 t b) + 1) * ↑(2 * P.wid t) ≤ ↑(P.h0 t) * ↑(2 * (P.wid t - 1 - (a - P.sh1 t b)) + 1) + ↑(P.h1 t) * ↑(2 * (a - P.sh1 t b) + 1)
  obtain ⟨h1, h2, h3, h4⟩ := h
  --> h1 : P.sh1 t b ≤ a;  h2 : a - P.sh1 t b < P.wid t;  h3 : P.sh2 t (a - P.sh1 t b) ≤ b
  --> h4 : ↑(b - P.sh2 t (a - P.sh1 t b) + 1) * ↑(2 * P.wid t) ≤ ↑(P.h0 t) * ↑(2 * (P.wid t - 1 - (a - P.sh1 t b)) + 1) + ↑(P.h1 t) * ↑(2 * (a - P.sh1 t b) + 1)
  refine mem_image.2 ⟨(⟨a - P.sh1 t b, b - P.sh2 t (a - P.sh1 t b)⟩, a', b'), ?_, by simp [h1, h3]⟩
  --> ⊢ (⟨a - P.sh1 t b, b - P.sh2 t (a - P.sh1 t b)⟩, a', b') ∈ … ×ˢ …
  simp only [mem_product, mem_sigma, mem_range]
  --> ⊢ (a - P.sh1 t b < P.wid t ∧ b - P.sh2 t (a - P.sh1 t b) < P.height t (a - P.sh1 t b)) ∧ a' < 2147483648 ∧ b' < 2147483648
  exact ⟨⟨h2, (Nat.le_div_iff_mul_le (by omega)).2 (by exact_mod_cast h4)⟩, ha, hb⟩

#pause
noncomputable def step : N4 → N4
  | (a, a', b, b') => (b, b', P.hi a a' b b', P.lo a' b b')

theorem orbit_le (m t) : AtMost (fun z => Zero4 (P.orbit m t) z) (P.count t) := by
  induction m with
  | zero =>
    --> ⊢ AtMost (fun z => Zero4 (P.orbit 0 t) z) (P.count t)
    obtain ⟨s, hs, h⟩ := P.inside_le t
    --> s : Finset N4;  hs : #s ≤ P.count t
    --> h : ∀ (x : N4), Zero4 (fun a x b x_1 => P.inside t a b) x → x ∈ s
    refine ⟨s, hs, fun (a, a', b, b') ⟨ha, hb, e⟩ => h _ ⟨ha, hb, ?_⟩⟩
    --> x✝¹ : N4;  a a' b b' : ℕ;  x✝ : (fun z => Zero4 (P.orbit 0 t) z) (a, a', b, b');  ha : a' < 2147483648
    --> hb : b' < 2147483648;  e : P.orbit 0 t a a' b b' = 0
    --> ⊢ (fun a x b x_1 => P.inside t a b) a a' b b' = 0
    rw [P.orbit_eq] at e
    --> e : (if b = 0 then 1 else if 0 = 0 then P.inside t a b else P.orbit (0 - 1) t b b' (P.hi a a' b b') (P.lo a' b b')) = 0
    grind
  | succ m ih =>
    --> ih : AtMost (fun z => Zero4 (P.orbit m t) z) (P.count t)
    --> ⊢ AtMost (fun z => Zero4 (P.orbit (m + 1) t) z) (P.count t)
    refine ih.rel (P.step · = ·) (fun (a, a', b, b') ⟨ha, hb, e⟩ => ⟨(b, b', P.hi a a' b b', P.lo a' b b'), ⟨hb, ?_, ?_⟩, rfl⟩) ?_
    --> x✝¹ : N4;  a a' b b' : ℕ;  x✝ : Zero4 (P.orbit (m + 1) t) (a, a', b, b');  ha : a' < 2147483648
    --> hb : b' < 2147483648;  e : P.orbit (m + 1) t a a' b b' = 0  ⊢ P.lo a' b b' < 2147483648
    · simp only [P.lo_eq]; /-> ⊢ (P.s1 b b' + (2147483647 - a')) % 2147483648 < 2147483648 -/ omega
    --> x✝¹ : N4;  a a' b b' : ℕ;  x✝ : Zero4 (P.orbit (m + 1) t) (a, a', b, b');  ha : a' < 2147483648
    --> hb : b' < 2147483648;  e : P.orbit (m + 1) t a a' b b' = 0
    --> ⊢ P.orbit m t b b' (P.hi a a' b b') (P.lo a' b b') = 0
    · rw [P.orbit_eq] at e; /-> e : (if b = 0 then 1 else if m + 1 = 0 then P.inside t a b else P.orbit (m + 1 - 1) t b b' (P.hi a a' b b') (P.lo a' b b')) = 0 -/ grind
    --> ⊢ ∀ (x x' y : N4), Zero4 (P.orbit (m + 1) t) x → Zero4 (P.orbit (m + 1) t) x' → Zero4 (P.orbit m t) y → P.step x = y → P.step x' = y → x = x'
    rintro ⟨a, a', b, b'⟩ ⟨c, c', d, d'⟩ _ ⟨ha, -⟩ ⟨hc, -⟩ ⟨-, -, h⟩ rfl e
    --> a a' b b' c c' d d' : ℕ;  ha : a' < 2147483648;  hc : c' < 2147483648
    --> h : P.orbit m t (P.step (a, a', b, b')).1 (P.step (a, a', b, b')).2.1 (P.step (a, a', b, b')).2.2.1 (P.step (a, a', b, b')).2.2.2 = 0
    --> e : P.step (c, c', d, d') = P.step (a, a', b, b')  ⊢ (a, a', b, b') = (c, c', d, d')
    have : P.hi a a' b b' ≠ 0 := by rw [P.orbit_eq] at h; grind [step]
    simp only [step, Prod.mk.injEq, P.hi_eq, P.lo_eq] at e this ⊢
    --> e : d = b ∧ d' = b' ∧ P.s0 d + (P.s1 d d' + (2147483647 - c')) / 2147483648 - c = P.s0 b + (P.s1 b b' + (2147483647 - a')) / 2147483648 - a ∧ (P.s1 d d' + (2147483647 - c')) % 2147483648 = (P.s1 b b' + (2147483647 - a')) % 2147483648
    --> this : P.s0 b + (P.s1 b b' + (2147483647 - a')) / 2147483648 - a ≠ 0
    --> ⊢ a = c ∧ a' = c' ∧ b = d ∧ b' = d'
    obtain ⟨rfl, rfl, e⟩ := e
    --> h : P.orbit m t (P.step (a, a', d, d')).1 (P.step (a, a', d, d')).2.1 (P.step (a, a', d, d')).2.2.1 (P.step (a, a', d, d')).2.2.2 = 0
    --> this : P.s0 d + (P.s1 d d' + (2147483647 - a')) / 2147483648 - a ≠ 0
    --> e : … = P.s0 d + (P.s1 d d' + (2147483647 - a')) / 2147483648 - a ∧ … = (P.s1 d d' + (2147483647 - a')) % 2147483648
    --> ⊢ a = c ∧ a' = c' ∧ d = d ∧ d' = d'
    omega

#pause
noncomputable def total : ℕ := ∑ t ∈ range P.T, P.per t * P.count t

theorem find_le : AtMost (Zero4 P.find) P.total := by
  choose s hs h using P.orbit_le
  --> s : ℕ → ℕ → Finset N4;  hs : ∀ (m t : ℕ), #(s m t) ≤ P.count t
  --> h : ∀ (m t : ℕ) (x : N4), (fun z => Zero4 (P.orbit m t) z) x → x ∈ s m t
  refine ⟨(range P.T).biUnion fun t => (range (P.per t)).biUnion (s · t), card_biUnion_le.trans (sum_le_sum fun t _ => ?_),
    fun (a, a', b, b') ⟨ha, hb, e⟩ => ?_⟩
  --> t : ℕ;  x✝ : t ∈ range P.T  ⊢ #((range (P.per t)).biUnion fun x => s x t) ≤ P.per t * P.count t
  · simpa using card_biUnion_le_card_mul (range (P.per t)) _ _ fun m _ => hs m t
  --> x✝¹ : N4;  a a' b b' : ℕ;  x✝ : Zero4 P.find (a, a', b, b');  ha : a' < 2147483648
  --> hb : b' < 2147483648;  e : P.find a a' b b' = 0
  --> ⊢ (a, a', b, b') ∈ (range P.T).biUnion fun t => (range (P.per t)).biUnion fun x => s x t
  simp only [P.find_eq, mem_biUnion, mem_range] at e ⊢
  --> e : (if P.pilot a a' b b' % 4294967296 < P.T ∧ P.pilot a a' b b' / 4294967296 < P.per (P.pilot a a' b b' % 4294967296) then P.orbit (P.pilot a a' b b' / 4294967296) (P.pilot a a' b b' % 4294967296) a a' b b' else 1) = 0
  --> ⊢ ∃ a_1 < P.T, ∃ a_2 < P.per a_1, (a, a', b, b') ∈ s a_2 a_1
  split_ifs at e with c
  --> c : P.pilot a a' b b' % 4294967296 < P.T ∧ P.pilot a a' b b' / 4294967296 < P.per (P.pilot a a' b b' % 4294967296)
  --> e : P.orbit (P.pilot a a' b b' / 4294967296) (P.pilot a a' b b' % 4294967296) a a' b b' = 0
  exact ⟨_, c.1, _, c.2, h _ _ _ ⟨ha, hb, e⟩⟩

#pause
noncomputable def Rise (z : N4) : ℕ → N4 → Prop
  | 0, w => w = z ∧ P.hi w.2.2.1 w.2.2.2 w.1 w.2.1 ≤ w.1
  | j + 1, w => ∃ v, Down v ∧ Rise z j v ∧ P.step v = w

theorem Rise.unique {z z' w j j'} (hw : Down w) (h : P.Rise z j w) (h' : P.Rise z' j' w) : j = j' ∧ z = z' := by
  have key {z z' w j} (hw : Down w) (h : P.Rise z 0 w) : ¬P.Rise z' (j + 1) w := by
    rintro ⟨⟨a, a', b, b'⟩, hv, -, rfl⟩
    --> h✝ : P.Rise z✝ j✝ w;  h' : P.Rise z'✝ j' w;  a a' b b' : ℕ;  hv : Down (a, a', b, b')
    --> hw : Down (P.step (a, a', b, b'));  h : P.Rise z 0 (P.step (a, a', b, b'))  ⊢ False
    have := h.2
    --> this : P.hi (P.step (a, a', b, b')).2.2.1 (P.step (a, a', b, b')).2.2.2 (P.step (a, a', b, b')).1 (P.step (a, a', b, b')).2.1 ≤ (P.step (a, a', b, b')).1
    simp only [Down, step, P.hi_eq, P.lo_eq] at hv hw this
    --> hv : a' < 2147483648 ∧ b' < 2147483648 ∧ 0 < b ∧ b < a
    --> hw : b' < 2147483648 ∧ (P.s1 b b' + (2147483647 - a')) % 2147483648 < 2147483648 ∧ 0 < P.s0 b + (P.s1 b b' + (2147483647 - a')) / 2147483648 - a ∧ P.s0 b + (P.s1 b b' + (2147483647 - a')) / 2147483648 - a < b
    --> this : P.s0 b + (P.s1 b b' + (2147483647 - (P.s1 b b' + (2147483647 - a')) % 2147483648)) / 2147483648 - (P.s0 b + (P.s1 b b' + (2147483647 - a')) / 2147483648 - a) ≤ b
    omega
  induction j generalizing j' w with
  --> h : P.Rise z 0 w  ⊢ 0 = j' ∧ z = z'
  | zero => cases j'; /-> h' : P.Rise z' 0 w  ⊢ 0 = 0 ∧ z = z' -/ exacts [⟨rfl, h.1.symm.trans h'.1⟩, (key hw h h').elim]
  | succ j ih =>
    --> ih : ∀ {w : N4} {j' : ℕ}, Down w → P.Rise z j w → P.Rise z' j' w → j = j' ∧ z = z'
    --> h : P.Rise z (j + 1) w  ⊢ j + 1 = j' ∧ z = z'
    cases j'
    --> h' : P.Rise z' 0 w  ⊢ j + 1 = 0 ∧ z = z'
    · exact (key hw h' h).elim
    --> h' : P.Rise z' (n✝ + 1) w  ⊢ j + 1 = n✝ + 1 ∧ z = z'
    obtain ⟨⟨a, a', b, b'⟩, hv, h, rfl⟩ := h
    --> a a' b b' : ℕ;  hv : Down (a, a', b, b');  h : P.Rise z j (a, a', b, b')
    --> hw : Down (P.step (a, a', b, b'));  h' : P.Rise z' (n✝ + 1) (P.step (a, a', b, b'))
    obtain ⟨⟨c, c', d, d'⟩, hv', h', e⟩ := h'
    --> c c' d d' : ℕ;  hv' : Down (c, c', d, d');  h' : P.Rise z' n✝ (c, c', d, d')
    --> e : P.step (c, c', d, d') = P.step (a, a', b, b')
    have : (c, c', d, d') = (a, a', b, b') := by
      simp only [Down, step, Prod.mk.injEq, P.hi_eq, P.lo_eq] at e hw hv hv' ⊢
      --> hv : a' < 2147483648 ∧ b' < 2147483648 ∧ 0 < b ∧ b < a
      --> hv' : c' < 2147483648 ∧ d' < 2147483648 ∧ 0 < d ∧ d < c
      --> e : d = b ∧ d' = b' ∧ P.s0 d + (P.s1 d d' + (2147483647 - c')) / 2147483648 - c = P.s0 b + (P.s1 b b' + (2147483647 - a')) / 2147483648 - a ∧ (P.s1 d d' + (2147483647 - c')) % 2147483648 = (P.s1 b b' + (2147483647 - a')) % 2147483648
      --> hw : b' < 2147483648 ∧ (P.s1 b b' + (2147483647 - a')) % 2147483648 < 2147483648 ∧ 0 < P.s0 b + (P.s1 b b' + (2147483647 - a')) / 2147483648 - a ∧ P.s0 b + (P.s1 b b' + (2147483647 - a')) / 2147483648 - a < b
      --> ⊢ c = a ∧ c' = a' ∧ d = b ∧ d' = b'
      obtain ⟨rfl, rfl, e⟩ := e
      --> hv : a' < 2147483648 ∧ d' < 2147483648 ∧ 0 < d ∧ d < a;  h : P.Rise z j (a, a', d, d')
      --> hw : d' < 2147483648 ∧ (P.s1 d d' + (2147483647 - a')) % 2147483648 < 2147483648 ∧ 0 < P.s0 d + (P.s1 d d' + (2147483647 - a')) / 2147483648 - a ∧ P.s0 d + (P.s1 d d' + (2147483647 - a')) / 2147483648 - a < d
      --> e : … = P.s0 d + (P.s1 d d' + (2147483647 - a')) / 2147483648 - a ∧ … = (P.s1 d d' + (2147483647 - a')) % 2147483648
      --> ⊢ c = a ∧ c' = a' ∧ d = d ∧ d' = d'
      omega
    simpa using ih hv h (this ▸ h')

#pause
theorem rise_zero {j σ i z a a' b b'} (h : Zero4 (P.rise j σ) (a, a', b, b')) : Down (a, a', b, b') ∧ (P.Rise z i (a, a', b, b') →
    ∃ w, Down w ∧ P.Rise z (i + j) w ∧ Zero4 P.find (if σ = 0 then w else (w.2.2.1, w.2.2.2, w.1, w.2.1))) := by
  obtain ⟨ha, hb, e⟩ := h
  --> ha : a' < 2147483648;  hb : b' < 2147483648;  e : P.rise j σ a a' b b' = 0
  rw [P.rise_eq] at e
  --> e : (if 0 < b ∧ b < a then if j = 0 then if σ = 0 then P.find a a' b b' else P.find b b' a a' else P.rise (j - 1) σ b b' (P.hi a a' b b') (P.lo a' b b') else 1) = 0
  have c : 0 < b ∧ b < a := by grind
  refine ⟨⟨ha, hb, c⟩, fun r => ?_⟩
  --> r : P.Rise z i (a, a', b, b')
  --> ⊢ ∃ w, Down w ∧ P.Rise z (i + j) w ∧ Zero4 P.find (if σ = 0 then w else (w.2.2.1, w.2.2.2, w.1, w.2.1))
  rcases j with _ | j
  --> e : (if 0 < b ∧ b < a then if 0 = 0 then … else P.rise (0 - 1) σ b b' (P.hi a a' b b') (P.lo a' b b') else 1) = 0
  --> ⊢ ∃ w, Down w ∧ P.Rise z (i + 0) w ∧ Zero4 P.find (if σ = 0 then w else (w.2.2.1, w.2.2.2, w.1, w.2.1))
  · exact ⟨_, ⟨ha, hb, c⟩, r, by grind [Zero4]⟩
  --> e : (if 0 < b ∧ b < a then if j + 1 = 0 then … else P.rise (j + 1 - 1) σ b b' (P.hi a a' b b') (P.lo a' b b') else 1) = 0
  --> ⊢ ∃ w, Down w ∧ P.Rise z (i + (j + 1)) w ∧ Zero4 P.find (if σ = 0 then w else (w.2.2.1, w.2.2.2, w.1, w.2.1))
  · rw [← add_assoc, add_right_comm]
    --> ⊢ ∃ w, Down w ∧ P.Rise z (i + 1 + j) w ∧ Zero4 P.find (if σ = 0 then w else (w.2.2.1, w.2.2.2, w.1, w.2.1))
    exact (rise_zero ⟨hb, by rw [P.lo_eq]; omega, by simpa [c] using e⟩).2 ⟨_, ⟨ha, hb, c⟩, r, rfl⟩


#pause
theorem excuse_le : AtMost (fun x : ℕ × N4 => Zero4 (P.excuse (x.1 / 2) (x.1 % 2)) x.2) P.total := by
  refine P.find_le.rel (fun x y => ∃ w, Down w ∧ P.Rise x.2 (x.1 / 2) w ∧
    y = if x.1 % 2 = 0 then w else (w.2.2.1, w.2.2.2, w.1, w.2.1)) (fun (q, a, a', b, b') ⟨ha, hb, e⟩ => ?_) ?_
  --> x✝¹ : ℕ × N4;  q a a' b b' : ℕ
  --> x✝ : Zero4 (P.excuse ((q, a, a', b, b').1 / 2) ((q, a, a', b, b').1 % 2)) (q, a, a', b, b').2
  --> ha : a' < 2147483648;  hb : b' < 2147483648
  --> e : P.excuse ((q, a, a', b, b').1 / 2) ((q, a, a', b, b').1 % 2) a a' b b' = 0
  --> ⊢ ∃ y, Zero4 P.find y ∧ ∃ w, Down w ∧ P.Rise (q, a, a', b, b').2 ((q, a, a', b, b').1 / 2) w ∧ y = if (q, a, a', b, b').1 % 2 = 0 then w else (w.2.2.1, w.2.2.2, w.1, w.2.1)
  · rw [P.excuse_eq] at e
    --> e : (if P.hi b b' a a' ≤ a then P.rise ((q, a, a', b, b').1 / 2) ((q, a, a', b, b').1 % 2) a a' b b' else 1) = 0
    split_ifs at e with c
    --> c : P.hi b b' a a' ≤ a;  e : P.rise ((q, a, a', b, b').1 / 2) ((q, a, a', b, b').1 % 2) a a' b b' = 0
    obtain ⟨w, hw, r, h⟩ := (P.rise_zero (i := 0) ⟨ha, hb, e⟩).2 ⟨rfl, c⟩
    --> w : N4;  hw : Down w;  r : P.Rise (a, a', b, b') (0 + (q, a, a', b, b').1 / 2) w
    --> h : Zero4 P.find (if (q, a, a', b, b').1 % 2 = 0 then w else (w.2.2.1, w.2.2.2, w.1, w.2.1))
    exact ⟨_, h, w, hw, by simpa using r, rfl⟩
  --> ⊢ ∀ (x x' : ℕ × N4) (y : N4), … → Zero4 (P.excuse (x'.1 / 2) (x'.1 % 2)) x'.2 → Zero4 P.find y → (∃ w, Down w ∧ P.Rise x.2 (x.1 / 2) w ∧ y = if x.1 % 2 = 0 then w else (w.2.2.1, w.2.2.2, w.1, w.2.1)) → (∃ w, Down w ∧ P.Rise x'.2 (x'.1 / 2) w ∧ y = if x'.1 % 2 = 0 then w else (w.2.2.1, w.2.2.2, w.1, w.2.1)) → x = x'
  rintro x x' _ - - - ⟨w, hw, r, rfl⟩ ⟨w', hw', r', e⟩
  --> x x' : ℕ × N4;  w : N4;  hw : Down w;  r : P.Rise x.2 (x.1 / 2) w;  w' : N4;  hw' : Down w'
  --> r' : P.Rise x'.2 (x'.1 / 2) w'
  --> e : (if x.1 % 2 = 0 then w else (w.2.2.1, w.2.2.2, w.1, w.2.1)) = if x'.1 % 2 = 0 then w' else (w'.2.2.1, w'.2.2.2, w'.1, w'.2.1)
  obtain ⟨rfl, e⟩ : w = w' ∧ x.1 % 2 = x'.1 % 2 := by grind [Down]
  have := r.unique P hw r'
  --> this : x.1 / 2 = x'.1 / 2 ∧ x.2 = x'.2
  exact Prod.ext (by omega) this.2

#pause
theorem excuse_down {j σ a a' b b'} (h : Zero4 (P.excuse j σ) (a, a', b, b')) : 0 < b ∧ b < a := by
  have := h.2.2
  --> this : P.excuse j σ a a' b b' = 0
  rw [P.excuse_eq, P.rise_eq] at this
  --> this : (if P.hi b b' a a' ≤ a then if 0 < b ∧ b < a then if j = 0 then if σ = 0 then P.find a a' b b' else P.find b b' a a' else P.rise (j - 1) σ b b' (P.hi a a' b b') (P.lo a' b b') else 1 else 1) = 0
  grind

#pause
end Lat

end Hn.Top


end

section -- 2.U.Top.Samp
namespace Hn.Top
open MeasureTheory Chance Finset U

namespace Samp
variable (P : Samp) (walk : Draw → ℕ → ℕ → ℕ) {z : ℝ × ℝ}

theorem phi_near {b : ℕ} (hb : b ≤ 4611686018427387904) : |P.phi b - 2 ^ 62 * φ (b / 2 ^ 62)| ≤ 3 := by
  have e := P.phi_eq b
  --> e : P.phi b = 2 * b + 2 * b / 5 - (b / 2147483648 * (b / 2147483648) + b / 2147483648 * (b % 2147483648) / 1073741824)
  have h1 := Nat.mul_le_mul_left b hb
  --> h1 : b * b ≤ b * 4611686018427387904
  have h2 := Nat.mul_self_lt_mul_self (Nat.mod_lt b (y := 2147483648) (by omega))
  --> h2 : b % 2147483648 * (b % 2147483648) < 2147483648 * 2147483648
  have h3 := congrArg (· ^ 2) (Nat.div_add_mod b 2147483648)
  --> h3 : (2147483648 * (b / 2147483648) + b % 2147483648) ^ 2 = b ^ 2
  generalize b / 2147483648 = p at *
  --> p : ℕ;  e : P.phi b = 2 * b + 2 * b / 5 - (p * p + p * (b % 2147483648) / 1073741824)
  --> h3 : (2147483648 * p + b % 2147483648) ^ 2 = b ^ 2
  generalize b % 2147483648 = q at *
  --> q : ℕ;  h2 : q * q < 2147483648 * 2147483648
  --> e : P.phi b = 2 * b + 2 * b / 5 - (p * p + p * q / 1073741824);  h3 : (2147483648 * p + q) ^ 2 = b ^ 2
  replace h3 : b * b = 2 ^ 62 * (p * p) + 2 ^ 32 * (p * q) + q * q := by linarith
  obtain ⟨h4, h5⟩ : 5 * (2 ^ 62 * P.phi b + b * b) ≤ 2 ^ 62 * (12 * b + 15) ∧ 2 ^ 62 * 12 * b ≤ 5 * (2 ^ 62 * (P.phi b + 3) + b * b) := by
    omega
  rify at h4 h5
  --> h4 : 5 * (2 ^ 62 * ↑(P.phi b) + ↑b * ↑b) ≤ 2 ^ 62 * (12 * ↑b + 15)
  --> h5 : 2 ^ 62 * 12 * ↑b ≤ 5 * (2 ^ 62 * (↑(P.phi b) + 3) + ↑b * ↑b)
  rw [abs_le, φ]
  --> ⊢ -3 ≤ ↑(P.phi b) - 2 ^ 62 * (12 / 5 * (↑b / 2 ^ 62) - (↑b / 2 ^ 62) ^ 2) ∧ ↑(P.phi b) - 2 ^ 62 * (12 / 5 * (↑b / 2 ^ 62) - (↑b / 2 ^ 62) ^ 2) ≤ 3
  constructor <;> linarith

#pause
theorem phi_lip {b : ℕ} {x e : ℝ} (hb : b + e ≤ 2 ^ 62) (h0 : 0 ≤ x) (h : |b - 2 ^ 62 * x| ≤ e) :
    |P.phi b - 2 ^ 62 * φ x| ≤ 3 + 12 / 5 * e := by
  obtain ⟨h1, h2⟩ := abs_le.1 h
  --> h1 : -e ≤ ↑b - 2 ^ 62 * x;  h2 : ↑b - 2 ^ 62 * x ≤ e
  refine (abs_sub_le _ _ _).trans (add_le_add (P.phi_near (by rify; linarith)) ?_)
  --> ⊢ |2 ^ 62 * φ (↑b / 2 ^ 62) - 2 ^ 62 * φ x| ≤ 12 / 5 * e
  rw [show 2 ^ 62 * φ (b / 2 ^ 62) - 2 ^ 62 * φ x = (12 / 5 - b / 2 ^ 62 - x) * (b - 2 ^ 62 * x) by unfold φ; ring, abs_mul]
  --> ⊢ |12 / 5 - ↑b / 2 ^ 62 - x| * |↑b - 2 ^ 62 * x| ≤ 12 / 5 * e
  gcongr
  --> ⊢ |12 / 5 - ↑b / 2 ^ 62 - x| ≤ 12 / 5
  exact abs_le.2 ⟨by linarith, by linarith [b.cast_nonneg (α := ℝ)]⟩

#pause
theorem run_ne {j a b e : ℕ} (hz : z ∈ Kw) (hr : Run j z) (he : 15 ≤ e) (ha : |a - 2 ^ 62 * z.1| ≤ (e : ℝ))
    (hb : |b - 2 ^ 62 * z.2| ≤ 2 * (e : ℝ)) : P.run j a b e ≠ 0 := by
  induction j using Nat.strong_induction_on generalizing z a b e with | _ j ih
  --> ih : ∀ m < j, ∀ {z : ℝ × ℝ} {a b e : ℕ}, z ∈ Kw → Run m z → 15 ≤ e → |↑a - 2 ^ 62 * z.1| ≤ ↑e → |↑b - 2 ^ 62 * z.2| ≤ 2 * ↑e → P.run m a b e ≠ 0
  obtain ⟨a1, a2⟩ := abs_le.1 ha
  --> a1 : -↑e ≤ ↑a - 2 ^ 62 * z.1;  a2 : ↑a - 2 ^ 62 * z.1 ≤ ↑e
  rw [P.run_eq]
  --> ⊢ (if b + 3 * e ≤ a then 0 else if j = 0 ∨ 4611686018427387904 < b + 2 * e then 1 else P.run (j - 1) b (P.phi b - a) (3 * e)) ≠ 0
  split_ifs with c c
  --> c : b + 3 * e ≤ a  ⊢ 0 ≠ 0
  · rify at c
    --> c : ↑b + 3 * ↑e ≤ ↑a
    linarith [(abs_le.1 hb).1, show z.1 < z.2 from hr 0 j.zero_le]
  --> c✝ : ¬b + 3 * e ≤ a;  c : j = 0 ∨ 4611686018427387904 < b + 2 * e  ⊢ 1 ≠ 0
  · simp
  --> c✝ : ¬b + 3 * e ≤ a;  c : ¬(j = 0 ∨ 4611686018427387904 < b + 2 * e)
  --> ⊢ P.run (j - 1) b (P.phi b - a) (3 * e) ≠ 0
  obtain ⟨j, rfl⟩ := Nat.exists_eq_succ_of_ne_zero (not_or.1 c).1
  --> ih : ∀ m < j.succ, …;  hr : Run j.succ z;  c : ¬(j.succ = 0 ∨ 4611686018427387904 < b + 2 * e)
  --> ⊢ P.run (j.succ - 1) b (P.phi b - a) (3 * e) ≠ 0
  refine ih j j.lt_succ_self (iterate_mem_Kw hz 1) (Run.succ.1 hr).2 (by omega) (hb.trans (by norm_cast; omega)) ?_
  --> ⊢ |↑(P.phi b - a) - 2 ^ 62 * (G^[1] z).2| ≤ 2 * ↑(3 * e)
  replace c := not_lt.1 (not_or.1 c).2
  --> c : b + 2 * e ≤ 4611686018427387904
  rify at c he
  --> c : ↑b + 2 * ↑e ≤ 4611686018427387904;  he : 15 ≤ ↑e
  obtain ⟨p1, p2⟩ := abs_le.1 (P.phi_lip (x := z.2) (by linarith) (Kw_bounds (iterate_mem_Kw hz 1)).1 hb)
  --> p1 : -(3 + 12 / 5 * (2 * ↑e)) ≤ ↑(P.phi b) - 2 ^ 62 * φ z.2
  --> p2 : ↑(P.phi b) - 2 ^ 62 * φ z.2 ≤ 3 + 12 / 5 * (2 * ↑e)
  have : 0 ≤ φ z.2 - z.1 := (Kw_bounds (iterate_mem_Kw hz 2)).1
  simp only [abs_le, Function.iterate_one, G]
  --> ⊢ -(2 * ↑(3 * e)) ≤ ↑(P.phi b - a) - 2 ^ 62 * (φ z.2 - z.1) ∧ ↑(P.phi b - a) - 2 ^ 62 * (φ z.2 - z.1) ≤ 2 * ↑(3 * e)
  rcases le_total a (P.phi b) with h | h <;> [rw [Nat.cast_sub h]; rw [Nat.sub_eq_zero_of_le h]] <;>
    rify at h ⊢ <;> constructor <;> linarith

#pause
theorem barrier : Barrier (P.u · / 2 ^ 62) (fun i => P.u (i + P.N) / 2 ^ 62) P.N P.M (P.eps / 2 ^ 62) where
  eq _ := rfl
  inc i hi := by gcongr; /-> ⊢ P.u (i + P.N) < P.u (i + 1 + P.N) -/ exact (P.inc i hi).1
  gap i hi := by
    --> ⊢ (↑(P.u (i + 1 + P.N)) / 2 ^ 62 - ↑(P.u (i + P.N)) / 2 ^ 62) ^ 2 ≤ 4 * (↑P.eps / 2 ^ 62)
    obtain ⟨h1, h2⟩ := P.inc i hi
    --> h1 : P.u (i + P.N) < P.u (i + 1 + P.N)
    --> h2 : ((P.u (i + 1 + P.N) - P.u (i + P.N)) / 4294967296 + 1) ^ 2 ≤ P.eps
    have := Nat.pow_le_pow_left (Nat.lt_mul_div_succ (P.u (i + 1 + P.N) - P.u (i + P.N)) (b := 4294967296) (by omega)).le 2
    --> this : (P.u (i + 1 + P.N) - P.u (i + P.N)) ^ 2 ≤ (4294967296 * ((P.u (i + 1 + P.N) - P.u (i + P.N)) / 4294967296 + 1)) ^ 2
    generalize _ / 4294967296 + 1 = q at *
    --> q : ℕ;  h2 : q ^ 2 ≤ P.eps;  this : (P.u (i + 1 + P.N) - P.u (i + P.N)) ^ 2 ≤ (4294967296 * q) ^ 2
    rify [h1.le] at this h2
    --> this : (↑(P.u (i + 1 + P.N)) - ↑(P.u (i + P.N))) ^ 2 ≤ (4294967296 * ↑q) ^ 2;  h2 : ↑q ^ 2 ≤ ↑P.eps
    linarith
  step i hi := by
    --> ⊢ φ (↑(P.u (i + P.N)) / 2 ^ 62) + ↑P.eps / 2 ^ 62 ≤ ↑(P.u i) / 2 ^ 62 + ↑(P.u (i + P.N + P.N)) / 2 ^ 62
    obtain ⟨h1, h2, -⟩ := P.next i (by omega)
    --> h1 : P.u (i + P.N) ≤ 4611686018427387904
    --> h2 : P.phi (P.u (i + P.N)) + 3 + P.eps ≤ P.u i + P.u (i + P.N + P.N)
    rify at h2
    --> h2 : ↑(P.phi (P.u (i + P.N))) + 3 + ↑P.eps ≤ ↑(P.u i) + ↑(P.u (i + P.N + P.N))
    linarith [(abs_le.1 (P.phi_near h1)).1]
  low i hi := by gcongr; /-> ⊢ P.u i ≤ P.u (0 + P.N) -/ simpa using P.low i (by omega)
  top i hi := by gcongr; /-> ⊢ P.u (i + P.N + P.N) ≤ P.u (P.M + P.N) -/ exact (P.next i (by omega)).2.2
  big := by have := P.sizes.1; rify at this; /-> this : 2305843009213693952 ≤ ↑(P.u (P.M + P.N))  ⊢ 2 / 5 ≤ ↑(P.u (P.M + P.N)) / 2 ^ 62 -/ linarith

#pause
noncomputable def area : ℝ := ∑ i ∈ range P.M, ((P.u (i + 1 + P.N) - P.u (i + P.N) : ℕ) : ℝ) *
  (P.u (i + P.N + P.N) - P.u (i + P.N) + (P.u (i + 1 + P.N + P.N) - P.u (i + 1 + P.N)) + (P.u P.N - P.u i) + (P.u P.N - P.u (i + 1)) : ℕ)

noncomputable def polys : ℝ := ∑ t ∈ range P.T, (P.per t : ℝ) * P.wid t * (P.h0 t + P.h1 t : ℕ)

noncomputable def c : ℝ := P.C / 2 ^ 62

theorem c_pos : 0 < P.c := div_pos (Nat.cast_pos.2 (by have := P.sizes; omega)) (by norm_num)

#pause
noncomputable abbrev Void (q i k : ℕ) : Prop := P.phi (i * P.C) + 3 * P.C < i * P.C + k * P.C ∨
  P.run (q / 2) (i * P.C) (k * P.C) P.C = 0 ∨ P.bar (P.idx (k * P.C)) (i * P.C) (k * P.C) = 0

theorem not_void {R q i k} (L : Live R (q / 2) z) (hi : i < P.X) (hc : z ∈ cell P.c i k)
    (hl : ¬Lo (P.u · / 2 ^ 62) (fun i => P.u (i + P.N) / 2 ^ 62) P.M z) : ¬P.Void q i k := by
  obtain ⟨⟨a1, a2⟩, b1, b2⟩ := hc
  --> a1 : ↑i * P.c ≤ z.1;  a2 : z.1 ≤ ↑i * P.c + P.c;  b1 : ↑k * P.c ≤ z.2;  b2 : z.2 ≤ ↑k * P.c + P.c
  obtain ⟨-, -, hX, -, hC⟩ := P.sizes
  --> hX : P.X * P.C ≤ 2305843009213693952;  hC : 15 ≤ P.C
  rw [c] at a1 a2 b1 b2
  --> a1 : ↑i * (↑P.C / 2 ^ 62) ≤ z.1;  a2 : z.1 ≤ ↑i * (↑P.C / 2 ^ 62) + ↑P.C / 2 ^ 62
  --> b1 : ↑k * (↑P.C / 2 ^ 62) ≤ z.2;  b2 : z.2 ≤ ↑k * (↑P.C / 2 ^ 62) + ↑P.C / 2 ^ 62
  have ha : |(i * P.C : ℕ) - 2 ^ 62 * z.1| ≤ (P.C : ℝ) := by rw [abs_le]; push_cast; /-> ⊢ -↑P.C ≤ ↑i * ↑P.C - 2 ^ 62 * z.1 ∧ ↑i * ↑P.C - 2 ^ 62 * z.1 ≤ ↑P.C -/ constructor <;> linarith
  rintro (h | h | h)
  --> h : P.phi (i * P.C) + 3 * P.C < i * P.C + k * P.C  ⊢ False
  · replace hX := (Nat.mul_le_mul_right _ hi).trans hX
    --> hX : i.succ * P.C ≤ 2305843009213693952
    rify at hX h hC
    --> hX : (↑i + 1) * ↑P.C ≤ 2305843009213693952;  h : ↑(P.phi (i * P.C)) + 3 * ↑P.C < ↑i * ↑P.C + ↑k * ↑P.C
    --> hC : 15 ≤ ↑P.C
    linarith [(abs_le.1 (P.phi_lip (by push_cast; linarith) (Kw_bounds L.mem).1 ha)).1, L.wedge]
  --> h : P.run (q / 2) (i * P.C) (k * P.C) P.C = 0  ⊢ False
  · exact P.run_ne L.mem L.run hC ha (by rw [abs_le]; push_cast; constructor <;> linarith) h
  --> h : P.bar (P.idx (k * P.C)) (i * P.C) (k * P.C) = 0  ⊢ False
  simp only [P.bar_eq, ite_eq_left_iff, one_ne_zero, imp_false, not_not] at h
  obtain ⟨h0, h1, h2, h3, h4⟩ := h
  --> h0 : P.idx (k * P.C) < P.M;  h1 : P.u (P.idx (k * P.C) + P.N) ≤ k * P.C
  --> h2 : k * P.C + P.C ≤ P.u (P.idx (k * P.C) + 1 + P.N)
  --> h3 : (↑(P.u (P.idx (k * P.C) + 1)) - ↑(P.u (P.idx (k * P.C)))) * ↑(k * P.C - P.u (P.idx (k * P.C) + P.N)) ≤ (↑(i * P.C) - ↑(P.u (P.idx (k * P.C)))) * ↑(P.u (P.idx (k * P.C) + 1 + P.N) - P.u (P.idx (k * P.C) + P.N))
  --> h4 : (↑(P.u (P.idx (k * P.C) + 1)) - ↑(P.u (P.idx (k * P.C)))) * ↑(k * P.C + P.C - P.u (P.idx (k * P.C) + P.N)) ≤ (↑(i * P.C) - ↑(P.u (P.idx (k * P.C)))) * ↑(P.u (P.idx (k * P.C) + 1 + P.N) - P.u (P.idx (k * P.C) + P.N))
  push_cast [h1, h1.trans (Nat.le_add_right _ P.C), (P.inc _ h0).1.le] at h3 h4
  --> h3 : … * (↑k * ↑P.C - ↑(P.u (P.idx (k * P.C) + P.N))) ≤ (↑i * ↑P.C - ↑(P.u (P.idx (k * P.C)))) * (↑(P.u (P.idx (k * P.C) + 1 + P.N)) - ↑(P.u (P.idx (k * P.C) + P.N)))
  --> h4 : … * (↑k * ↑P.C + ↑P.C - ↑(P.u (P.idx (k * P.C) + P.N))) ≤ (↑i * ↑P.C - ↑(P.u (P.idx (k * P.C)))) * (↑(P.u (P.idx (k * P.C) + 1 + P.N)) - ↑(P.u (P.idx (k * P.C) + P.N)))
  rify at h1 h2
  --> h1 : ↑(P.u (P.idx (k * P.C) + P.N)) ≤ ↑k * ↑P.C
  --> h2 : ↑k * ↑P.C + ↑P.C ≤ ↑(P.u (P.idx (k * P.C) + 1 + P.N))
  refine hl (P.barrier.lo_of_cell h0 ?_ ?_ a1 b1 b2 ?_ ?_) <;> linarith

#pause
theorem cover : ∃ R, volume R ≤ ENNReal.ofReal (P.area / 2 ^ 125) ∧
    ∀ q z, Live R (q / 2) z → ∃ i < P.X, ∃ k < P.Y, z ∈ cell P.c i (i + k) ∧ ¬P.Void q i (i + k) := by
  obtain ⟨R, hR, h⟩ := P.barrier.region
  --> R : Set (ℝ × ℝ)
  --> hR : volume R ≤ ENNReal.ofReal (∑ i ∈ range P.M, (↑(P.u (i + 1 + P.N)) / 2 ^ 62 - ↑(P.u (i + P.N)) / 2 ^ 62) * (max (↑(P.u (i + P.N + P.N)) / 2 ^ 62 - ↑(P.u (i + P.N)) / 2 ^ 62) 0 + max (↑(P.u (i + 1 + P.N + P.N)) / 2 ^ 62 - ↑(P.u (i + 1 + P.N)) / 2 ^ 62) 0 + max (↑(P.u (0 + P.N)) / 2 ^ 62 - ↑(P.u i) / 2 ^ 62) 0 + max (↑(P.u (0 + P.N)) / 2 ^ 62 - ↑(P.u (i + 1)) / 2 ^ 62) 0) / 2)
  --> h : ∀ (j : ℕ) (z : ℝ × ℝ), Live R j z → z.1 ≤ ↑(P.u (0 + P.N)) / 2 ^ 62 ∧ ¬Lo (fun x => ↑(P.u x) / 2 ^ 62) (fun i => ↑(P.u (i + P.N)) / 2 ^ 62) P.M z
  refine ⟨R, hR.trans_eq (congrArg _ ?_), fun q z L => ?_⟩
  --> ⊢ ∑ i ∈ range P.M, (↑(P.u (i + 1 + P.N)) / 2 ^ 62 - ↑(P.u (i + P.N)) / 2 ^ 62) * (max (↑(P.u (i + P.N + P.N)) / 2 ^ 62 - ↑(P.u (i + P.N)) / 2 ^ 62) 0 + max (↑(P.u (i + 1 + P.N + P.N)) / 2 ^ 62 - ↑(P.u (i + 1 + P.N)) / 2 ^ 62) 0 + max (↑(P.u (0 + P.N)) / 2 ^ 62 - ↑(P.u i) / 2 ^ 62) 0 + max (↑(P.u (0 + P.N)) / 2 ^ 62 - ↑(P.u (i + 1)) / 2 ^ 62) 0) / 2 = P.area / 2 ^ 125
  · have e (a b : ℕ) : max (a / 2 ^ 62 - b / 2 ^ 62 : ℝ) 0 = (a - b : ℕ) / 2 ^ 62 := by
      rcases le_total a b with h | h
      --> h : a ≤ b
      · rw [max_eq_right (sub_nonpos.2 (by gcongr))]; /-> ⊢ 0 = ↑(a - b) / 2 ^ 62 -/ simp [h]
      --> h : b ≤ a
      · rw [max_eq_left (sub_nonneg.2 (by gcongr)), Nat.cast_sub h, sub_div]
    rw [area, sum_div]
    --> ⊢ … = ∑ i ∈ range P.M, ↑(P.u (i + 1 + P.N) - P.u (i + P.N)) * ↑(P.u (i + P.N + P.N) - P.u (i + P.N) + (P.u (i + 1 + P.N + P.N) - P.u (i + 1 + P.N)) + (P.u P.N - P.u i) + (P.u P.N - P.u (i + 1))) / 2 ^ 125
    refine sum_congr rfl fun i hi => ?_
    --> i : ℕ;  hi : i ∈ range P.M  ⊢ (long)
    simp only [e, zero_add, Nat.cast_add, Nat.cast_sub (P.inc i (mem_range.1 hi)).1.le]
    --> ⊢ … * (↑(P.u (i + P.N + P.N) - P.u (i + P.N)) / 2 ^ 62 + ↑… / 2 ^ 62 + ↑(P.u P.N - P.u i) / 2 ^ 62 + ↑(P.u P.N - P.u (i + 1)) / 2 ^ 62) / 2 = (↑(P.u (i + 1 + P.N)) - ↑(P.u (i + P.N))) * (↑(P.u (i + P.N + P.N) - P.u (i + P.N)) + ↑(P.u (i + 1 + P.N + P.N) - P.u (i + 1 + P.N)) + ↑(P.u P.N - P.u i) + ↑(P.u P.N - P.u (i + 1))) / 2 ^ 125
    ring
  --> q : ℕ;  z : ℝ × ℝ;  L : Live R (q / 2) z
  obtain ⟨h1, hl⟩ := h _ z L
  --> h1 : z.1 ≤ ↑(P.u (0 + P.N)) / 2 ^ 62
  --> hl : ¬Lo (fun x => ↑(P.u x) / 2 ^ 62) (fun i => ↑(P.u (i + P.N)) / 2 ^ 62) P.M z
  have hc := P.c_pos
  --> hc : 0 < P.c
  have ex {x : ℝ} (h : 0 ≤ x) : ∃ i : ℕ, i * P.c ≤ x ∧ x < (i + 1) * P.c :=
    ⟨_, (le_div_iff₀ hc).1 (Nat.floor_le (by positivity)), (div_lt_iff₀ hc).1 (Nat.lt_floor_add_one _)⟩
  obtain ⟨i, i1, i2⟩ := ex (Kw_bounds L.mem).1
  --> i : ℕ;  i1 : ↑i * P.c ≤ z.1;  i2 : z.1 < (↑i + 1) * P.c
  obtain ⟨k, k1, k2⟩ := ex (x := z.2 - i * P.c) (sub_nonneg.2 (i1.trans (L.run 0 (Nat.zero_le _)).le))
  --> k : ℕ;  k1 : ↑k * P.c ≤ z.2 - ↑i * P.c;  k2 : z.2 - ↑i * P.c < (↑k + 1) * P.c
  obtain ⟨-, hX, -, hY, -⟩ := P.sizes
  --> hX : P.u P.N < P.X * P.C;  hY : 2 * P.X + 5 < 5 * P.Y
  rify at hX hY
  --> hX : ↑(P.u P.N) < ↑P.X * ↑P.C;  hY : 2 * ↑P.X + 5 < 5 * ↑P.Y
  replace hX : z.1 < P.X * P.c := by rw [c]; rw [zero_add] at h1; /-> h1 : z.1 ≤ ↑(P.u P.N) / 2 ^ 62  ⊢ z.1 < ↑P.X * (↑P.C / 2 ^ 62) -/ linarith
  have lt {a b : ℕ} (h : a * P.c < b * P.c) : a < b := Nat.cast_lt.1 (lt_of_mul_lt_mul_right h hc.le)
  have hi := lt (i1.trans_lt hX)
  --> hi : i < P.X
  have m : z ∈ cell P.c i (i + k) := by refine ⟨⟨?_, ?_⟩, ?_, ?_⟩ <;> push_cast <;> linarith
  have w := L.wedge
  --> w : z.1 + z.2 ≤ φ z.1
  rw [φ] at w
  --> w : z.1 + z.2 ≤ 12 / 5 * z.1 - z.1 ^ 2
  exact ⟨i, hi, k, lt (by linarith [sq_nonneg z.1, mul_lt_mul_of_pos_right hY hc]), m, P.not_void L hi m hl⟩

#pause
noncomputable def body (d : Draw) : N4 → ℕ
  | (x, k, r, s) => (if P.Void (x / P.X) (x % P.X) (x % P.X + k) then 0 else P.test (x / P.X) (x % P.X) (x % P.X + k) r s) *
    walk d (if x / P.X % 2 = 0 then x % P.X else x % P.X + k) (if x / P.X % 2 = 1 then x % P.X else x % P.X + k)

noncomputable def trial (d : Draw) : ℕ := P.sample d * walk (part d 0) (P.pick d 0) (P.pick d 1)

noncomputable def point : N4 → ℕ × N4
  | (x, k, r, s) => (x / P.X, P.top - (x % P.X * P.C + r / 2147483648), r % 2147483648,
      P.top - ((x % P.X + k) * P.C + s / 2147483648), s % 2147483648)

noncomputable def space : Finset N4 := range (128 * P.X) ×ˢ range P.Y ×ˢ range (P.C * 2147483648) ×ˢ range (P.C * 2147483648)

theorem excused : AtMost (fun x => x ∈ P.space ∧ Zero4 (P.excuse (x.1 / P.X / 2) (x.1 / P.X % 2)) (P.point x).2) P.total := by
  refine P.excuse_le.rel (P.point · = ·) (fun x h => ⟨_, h.2, rfl⟩) ?_
  --> ⊢ ∀ (x x' : N4) (y : ℕ × N4), … → x' ∈ P.space ∧ Zero4 (P.excuse (x'.1 / P.X / 2) (x'.1 / P.X % 2)) (P.point x').2 → Zero4 (P.excuse (y.1 / 2) (y.1 % 2)) y.2 → P.point x = y → P.point x' = y → x = x'
  rintro ⟨x, k, r, s⟩ ⟨x', k', r', s'⟩ _ ⟨m, h⟩ ⟨m', -⟩ - rfl e
  --> x k r s x' k' r' s' : ℕ;  m : (x, k, r, s) ∈ P.space
  --> h : Zero4 (P.excuse ((x, k, r, s).1 / P.X / 2) ((x, k, r, s).1 / P.X % 2)) (P.point (x, k, r, s)).2
  --> m' : (x', k', r', s') ∈ P.space;  e : P.point (x', k', r', s') = P.point (x, k, r, s)
  --> ⊢ (x, k, r, s) = (x', k', r', s')
  have := P.excuse_down h
  --> this : 0 < P.top - ((x % P.X + k) * P.C + s / 2147483648) ∧ P.top - ((x % P.X + k) * P.C + s / 2147483648) < P.top - (x % P.X * P.C + r / 2147483648)
  simp only [space, mem_product, mem_range, point, Prod.mk.injEq] at m m' e ⊢
  --> m : x < 128 * P.X ∧ k < P.Y ∧ r < P.C * 2147483648 ∧ s < P.C * 2147483648
  --> m' : x' < 128 * P.X ∧ k' < P.Y ∧ r' < P.C * 2147483648 ∧ s' < P.C * 2147483648
  --> e : x' / P.X = x / P.X ∧ P.top - (x' % P.X * P.C + r' / 2147483648) = P.top - (x % P.X * P.C + r / 2147483648) ∧ r' % 2147483648 = r % 2147483648 ∧ P.top - ((x' % P.X + k') * P.C + s' / 2147483648) = P.top - ((x % P.X + k) * P.C + s / 2147483648) ∧ s' % 2147483648 = s % 2147483648
  --> ⊢ x = x' ∧ k = k' ∧ r = r' ∧ s = s'
  have key {i i' r r'} (h : r < P.C) (h' : r' < P.C) (e : i * P.C + r = i' * P.C + r') : i = i' := by nlinarith
  have e1 := @key (x % P.X) (x' % P.X) (r / 2147483648) (r' / 2147483648) (by omega) (by omega) (by omega)
  --> e1 : x % P.X = x' % P.X
  obtain rfl := Nat.ext_div_mod e.1.symm e1
  --> m' : x < 128 * P.X ∧ k' < P.Y ∧ r' < P.C * 2147483648 ∧ s' < P.C * 2147483648
  --> e : x / P.X = x / P.X ∧ P.top - (x % P.X * P.C + r' / 2147483648) = … ∧ r' % 2147483648 = r % 2147483648 ∧ P.top - ((x % P.X + k') * P.C + s' / 2147483648) = … ∧ s' % 2147483648 = s % 2147483648
  --> e1 : x % P.X = x % P.X  ⊢ x = x ∧ k = k' ∧ r = r' ∧ s = s'
  obtain rfl := Nat.add_left_cancel (@key (x % P.X + k) (x % P.X + k') (s / 2147483648) (s' / 2147483648) (by omega) (by omega) (by omega))
  --> m' : x < 128 * P.X ∧ k < P.Y ∧ r' < P.C * 2147483648 ∧ s' < P.C * 2147483648
  --> e : x / P.X = x / P.X ∧ … ∧ r' % 2147483648 = r % 2147483648 ∧ P.top - ((x % P.X + k) * P.C + s' / 2147483648) = … ∧ s' % 2147483648 = s % 2147483648
  --> ⊢ x = x ∧ k = k ∧ r = r' ∧ s = s'
  omega

#pause
theorem sum_cells {W O : ℝ} (hW : 0 ≤ W) (hO : ∀ T, ∑ y ∈ T, owned P.owner P.c y ≤ 2 ^ 186 * O) (Z : ℕ → ℕ → ℕ → ℝ) (h1 : ∀ q i k, Z q i k ≤ dens P.c i k)
    (h : ∀ q, ∀ i < P.X + P.Y, ∀ k < P.X + P.Y, Z q i k ≤ W * fl (walk · (if q % 2 = 0 then i else k) (if q % 2 = 1 then i else k))) :
    ∑ q ∈ range 128, ∑ i ∈ range P.X, ∑ k ∈ range P.Y with ¬P.Void q i (i + k), Z q i (i + k) ≤
      (P.polys / 2 + 2 ^ 124 * O) / P.C ^ 2 + 128 * P.X * P.Y * W * fl (P.trial walk) := by
  obtain ⟨E, hE, mem⟩ := P.excused
  --> E : Finset N4;  hE : #E ≤ P.total
  --> mem : ∀ (x : N4), (fun x => x ∈ P.space ∧ Zero4 (P.excuse (x.1 / P.X / 2) (x.1 / P.X % 2)) (P.point x).2) x → x ∈ E
  let ι (x : N4) : ℕ × N4 := (x.1 / P.X, x.1 % P.X, x.1 % P.X + x.2.1, x.2.2)
  replace hO := hO (P.space.image ι)
  --> hO : ∑ y ∈ image ι P.space, owned P.owner P.c y ≤ 2 ^ 186 * O
  rw [sum_image (Function.LeftInverse.injective (g := fun y => (P.X * y.1 + y.2.1, y.2.2.1 - y.2.1, y.2.2.2)) fun x => by simp [ι, Nat.div_add_mod]).injOn] at hO
  --> hO : ∑ x ∈ P.space, owned P.owner P.c (ι x) ≤ 2 ^ 186 * O
  have key : ∑ x ∈ P.space, (if P.Void (x.1 / P.X) (x.1 % P.X) (x.1 % P.X + x.2.1) then 0 else Z (x.1 / P.X) (x.1 % P.X) (x.1 % P.X + x.2.1)) ≤
      ∑ x ∈ P.space, ((if x ∈ E then 1 else 0) + owned P.owner P.c (ι x) + W * fl (P.body walk · x)) := sum_le_sum fun x hx => by
    --> x : N4;  hx : x ∈ P.space
    --> ⊢ (if P.Void (x.1 / P.X) (x.1 % P.X) (x.1 % P.X + x.2.1) then 0 else Z (x.1 / P.X) (x.1 % P.X) (x.1 % P.X + x.2.1)) ≤ (if x ∈ E then 1 else 0) + owned P.owner P.c (ι x) + W * fl fun x_1 => P.body walk x_1 x
    have h0 : 0 ≤ W * fl (P.body walk · x) := mul_nonneg hW fl_nonneg
    replace h1 := h1 (x.1 / P.X) (x.1 % P.X) (x.1 % P.X + x.2.1)
    --> h1 : Z (x.1 / P.X) (x.1 % P.X) (x.1 % P.X + x.2.1) ≤ dens P.c (x.1 % P.X) (x.1 % P.X + x.2.1)
    split_ifs with v e e <;> try linarith only [h0, h1.trans (dens_le P.c_pos.le ..), owned_nonneg P.owner P.c (ι x)]
    --> v : ¬P.Void (x.1 / P.X) (x.1 % P.X) (x.1 % P.X + x.2.1);  e : x ∉ E
    --> ⊢ … ≤ 0 + owned P.owner P.c (ι x) + W * fl fun x_1 => P.body walk x_1 x
    simp only [owned, ι]
    --> ⊢ … ≤ (0 + if P.owner (x.1 / P.X) (x.1 % P.X) (x.1 % P.X + x.2.1) x.2.2.1 x.2.2.2 = 0 then 0 else dens P.c (x.1 % P.X) (x.1 % P.X + x.2.1)) + W * fl fun x_1 => P.body walk x_1 x
    split_ifs with o; swap; /-> o : ¬P.owner (x.1 / P.X) (x.1 % P.X) (x.1 % P.X + x.2.1) x.2.2.1 x.2.2.2 = 0  ⊢ … ≤ 0 + … + W * fl fun x_1 => P.body walk x_1 x -/ linarith only [h0, h1]
    --> o : P.owner (x.1 / P.X) (x.1 % P.X) (x.1 % P.X + x.2.1) x.2.2.1 x.2.2.2 = 0
    --> ⊢ Z (x.1 / P.X) (x.1 % P.X) (x.1 % P.X + x.2.1) ≤ 0 + 0 + W * fl fun x_1 => P.body walk x_1 x
    replace e := fun h => e (mem x ⟨hx, Nat.mod_lt _ (by omega), Nat.mod_lt _ (by omega), h⟩)
    --> e : P.excuse (x.1 / P.X / 2) (x.1 / P.X % 2) (P.point x).2.1 (P.point x).2.2.1 (P.point x).2.2.2.1 (P.point x).2.2.2.2 = 0 → False
    simp only [point] at e
    --> e : P.excuse (x.1 / P.X / 2) (x.1 / P.X % 2) (P.top - (x.1 % P.X * P.C + x.2.2.1 / 2147483648)) (x.2.2.1 % 2147483648) (P.top - ((x.1 % P.X + x.2.1) * P.C + x.2.2.2 / 2147483648)) (x.2.2.2 % 2147483648) = 0 → False
    simp only [body, if_neg v, P.test_eq, zero_add, fl, mul_eq_zero, eq_false e, false_or, o, ne_eq, not_true, if_false, one_ne_zero]
    --> ⊢ … ≤ W * (1 - Pr fun x_1 => walk x_1 (if x.1 / P.X % 2 = 0 then x.1 % P.X else x.1 % P.X + x.2.1) (if x.1 / P.X % 2 = 1 then x.1 % P.X else x.1 % P.X + x.2.1) = 0)
    simp only [space, mem_product, mem_range] at hx
    --> hx : x.1 < 128 * P.X ∧ x.2.1 < P.Y ∧ x.2.2.1 < P.C * 2147483648 ∧ x.2.2.2 < P.C * 2147483648
    have := Nat.mod_lt x.1 (y := P.X) (by omega)
    --> this : x.1 % P.X < P.X
    exact h _ _ (by omega) _ (by omega)
  have h2 : ∑ x ∈ P.space, fl (P.body walk · x) ≤ _ := fl_four _ _ _ _ _
  --> h2 : (∑ x ∈ P.space, fl fun x_1 => P.body walk x_1 x) ≤ ↑(P.C * 2147483648) * (↑(P.C * 2147483648) * (↑P.Y * (↑(128 * P.X) * fl fun d => P.body walk (part d 0) (randint d 0 (128 * P.X), randint d 1 P.Y, randint d 2 (P.C * 2147483648), randint d 3 (P.C * 2147483648)))))
  rw [← show P.trial walk = fun d => P.body walk (part d 0) (randint d 0 (128 * P.X), randint d 1 P.Y, randint d 2 (P.C * 2147483648), randint d 3 (P.C * 2147483648))
    from funext fun d => by simp only [trial, body, P.sample_eq, P.pick_eq]] at h2
  --> h2 : … ≤ ↑(P.C * 2147483648) * (↑(P.C * 2147483648) * (↑P.Y * (↑(128 * P.X) * fl (P.trial walk))))
  have h3 : (∑ x ∈ P.space, if x ∈ E then 1 else 0) ≤ P.polys * 2 ^ 61 := by
    rw [sum_boole, polys, sum_mul]
    --> ⊢ ↑(#({x ∈ P.space | x ∈ E})) ≤ ∑ i ∈ range P.T, ↑(P.per i) * ↑(P.wid i) * ↑(P.h0 i + P.h1 i) * 2 ^ 61
    norm_cast
    --> ⊢ #({x ∈ P.space | x ∈ E}) ≤ ∑ x ∈ range P.T, P.per x * P.wid x * (P.h0 x + P.h1 x) * 2 ^ 61
    exact (card_le_card fun _ h => (mem_filter.1 h).2).trans (hE.trans (sum_le_sum fun t _ => by grw [P.count_le]; /-> t : ℕ;  x✝ : t ∈ range P.T  ⊢ P.per t * (P.wid t * (P.h0 t + P.h1 t) * 2 ^ 61) ≤ P.per t * P.wid t * (P.h0 t + P.h1 t) * 2 ^ 61 -/ linarith))
  grw [sum_add_distrib, sum_add_distrib, ← mul_sum, h2, h3, hO] at key
  --> key : … ≤ P.polys * 2 ^ 61 + 2 ^ 186 * O + W * (↑(P.C * 2147483648) * (↑(P.C * 2147483648) * (↑P.Y * (↑(128 * P.X) * fl (P.trial walk)))))
  have hC : 0 < P.C := by have := P.sizes; /-> this : 2305843009213693952 ≤ P.u (P.M + P.N) ∧ P.u P.N < P.X * P.C ∧ P.X * P.C ≤ 2305843009213693952 ∧ 2 * P.X + 5 < 5 * P.Y ∧ 15 ≤ P.C -/ omega
  refine le_of_mul_le_mul_left (le_of_eq_of_le ?_ (key.trans_eq (by push_cast; field_simp; ring))) (by positivity : (0 : ℝ) < (P.C * 2147483648) ^ 2)
  --> ⊢ (↑P.C * 2147483648) ^ 2 * … = ∑ x ∈ P.space, if P.Void (x.1 / P.X) (x.1 % P.X) (x.1 % P.X + x.2.1) then 0 else Z (x.1 / P.X) (x.1 % P.X) (x.1 % P.X + x.2.1)
  simp only [space, sum_product, sum_const, card_product, card_range, sum_range_mul _ 128, mul_sum, sum_filter, ite_not]
  --> ⊢ (∑ x ∈ range 128, ∑ x_1 ∈ range P.X, ∑ i ∈ range P.Y, (↑P.C * 2147483648) ^ 2 * if P.Void x x_1 (x_1 + i) then 0 else Z x x_1 (x_1 + i)) = ∑ i ∈ range 128, ∑ b ∈ range P.X, ∑ x ∈ range P.Y, (P.C * 2147483648 * (P.C * 2147483648)) • if P.Void ((i * P.X + b) / P.X) ((i * P.X + b) % P.X) ((i * P.X + b) % P.X + x) then 0 else Z ((i * P.X + b) / P.X) ((i * P.X + b) % P.X) ((i * P.X + b) % P.X + x)
  refine sum_congr rfl fun q _ => sum_congr rfl fun i hi => sum_congr rfl fun k _ => ?_
  --> q : ℕ;  x✝¹ : q ∈ range 128;  i : ℕ;  hi : i ∈ range P.X;  k : ℕ;  x✝ : k ∈ range P.Y
  --> ⊢ ((↑P.C * 2147483648) ^ 2 * if P.Void q i (i + k) then 0 else Z q i (i + k)) = … • if P.Void ((q * P.X + i) / P.X) ((q * P.X + i) % P.X) ((q * P.X + i) % P.X + k) then 0 else Z ((q * P.X + i) / P.X) ((q * P.X + i) % P.X) ((q * P.X + i) % P.X + k)
  rw [mem_range] at hi
  --> hi : i < P.X
  obtain ⟨e1, e2⟩ := (Nat.div_mod_unique (a := q * P.X + i) (d := q) (i.zero_le.trans_lt hi)).2 ⟨by ring, hi⟩
  --> e1 : (q * P.X + i) / P.X = q;  e2 : (q * P.X + i) % P.X = i
  rw [e1, e2]
  --> ⊢ … = … • if P.Void q i (i + k) then 0 else Z q i (i + k)
  ring

#pause
theorem bound {H cr S} (L : Ledger H cr S) {W O : ℝ} (hW : 0 ≤ W) (hO : ∀ T, ∑ y ∈ T, owned P.owner P.c y ≤ 2 ^ 186 * O)
    (h : ∀ i < P.X + P.Y, ∀ k < P.X + P.Y, volume.real (cell P.c i k ∩ turn ⁻¹' S 128) ≤ W * fl (walk · i k) * P.c ^ 2) :
    volume.real (S 0) ≤ (2 * P.area + P.polys) / 2 ^ 125 + 2e-15 + O + 128 * P.X * P.Y * P.c ^ 2 * W * fl (P.trial walk) := by
  obtain ⟨R, hR, cov⟩ := P.cover
  --> R : Set (ℝ × ℝ);  hR : volume R ≤ ENNReal.ofReal (P.area / 2 ^ 125)
  --> cov : ∀ (q : ℕ) (z : ℝ × ℝ), Live R (q / 2) z → ∃ i < P.X, ∃ k < P.Y, z ∈ cell P.c i (i + k) ∧ ¬P.Void q i (i + k)
  have hc := P.c_pos
  --> hc : 0 < P.c
  let A (q : ℕ) := if q % 2 = 0 then turn ⁻¹' S 128 else Prod.swap ⁻¹' (turn ⁻¹' S 128)
  have sub (q) : A q ⊆ Kw := by unfold A; split_ifs; /-> h✝ : q % 2 = 0  ⊢ turn ⁻¹' S 128 ⊆ Kw -/ exacts [fun _ h => L.sub _ h, fun _ h => swap_mem_K.1 (L.sub _ h)]
  have o0 : 0 ≤ O := by simpa using hO ∅
  have key := P.sum_cells walk hW hO (fun q i k => volume.real (cell P.c i k ∩ A q) / P.c ^ 2)
    (fun q i k => div_le_div_of_nonneg_right (measureReal_mono (Set.inter_subset_inter_right _ (sub q))
      (measure_inter_ne_top_of_left_ne_top (isCompact_Icc.prod isCompact_Icc).measure_ne_top)) (sq_nonneg _)) fun q i hi k hk => by
      --> q i : ℕ;  hi : i < P.X + P.Y;  k : ℕ;  hk : k < P.X + P.Y
      --> ⊢ volume.real (cell P.c i k ∩ A q) / P.c ^ 2 ≤ W * fl fun x => walk x (if q % 2 = 0 then i else k) (if q % 2 = 1 then i else k)
      rw [div_le_iff₀ (by positivity)]
      --> ⊢ volume.real (cell P.c i k ∩ A q) ≤ (W * …) * P.c ^ 2
      unfold A
      --> ⊢ volume.real (cell P.c i k ∩ if q % 2 = 0 then turn ⁻¹' S 128 else Prod.swap ⁻¹' turn ⁻¹' S 128) ≤ …
      split_ifs <;> try omega
      --> h✝¹ : q % 2 = 0;  h✝ : ¬q % 2 = 1
      --> ⊢ volume.real (cell P.c i k ∩ turn ⁻¹' S 128) ≤ (W * fl fun x => walk x i k) * P.c ^ 2
      · exact h i hi k hk
      --> h✝¹ : ¬q % 2 = 0;  h✝ : q % 2 = 1
      --> ⊢ volume.real (cell P.c i k ∩ Prod.swap ⁻¹' turn ⁻¹' S 128) ≤ (W * fl fun x => walk x k i) * P.c ^ 2
      rw [cell, ← Set.preimage_swap_prod, ← Set.preimage_inter, Measure.real, volume_swap]
      --> ⊢ (volume (Set.Icc (↑k * P.c) (↑k * P.c + P.c) ×ˢ Set.Icc (↑i * P.c) (↑i * P.c + P.c) ∩ turn ⁻¹' S 128)).toReal ≤ …
      exact h k hk i hi
  --> key : ∑ q ∈ range 128, ∑ i ∈ range P.X, ∑ k ∈ range P.Y with ¬P.Void q i (i + k), volume.real (cell P.c i (i + k) ∩ A q) / P.c ^ 2 ≤ (P.polys / 2 + 2 ^ 124 * O) / ↑P.C ^ 2 + 128 * ↑P.X * ↑P.Y * W * fl (P.trial walk)
  simp only [← sum_div, div_le_iff₀ (sq_pos_of_pos hc)] at key
  --> key : ∑ i ∈ range 128, ∑ i_1 ∈ range P.X, ∑ i_2 ∈ range P.Y with ¬P.Void i i_1 (i_1 + i_2), volume.real (cell P.c i_1 (i_1 + i_2) ∩ A i) ≤ (… + …) * P.c ^ 2
  have h1 : ∑ q ∈ range 128, volume ({z | Live R (q / 2) z} ∩ A q) ≤ _ := le_trans ?_ (ENNReal.ofReal_le_ofReal key)
  --> h1 : ∑ q ∈ range 128, volume ({z | Live R (q / 2) z} ∩ A q) ≤ ENNReal.ofReal (((P.polys / 2 + 2 ^ 124 * O) / ↑P.C ^ 2 + 128 * ↑P.X * ↑P.Y * W * fl (P.trial walk)) * P.c ^ 2)
  · have two (f : ℕ → ENNReal) (n) : ∑ j ∈ range n, (f (2 * j) + f (2 * j + 1)) = ∑ q ∈ range (2 * n), f q :=
      sum_range_induction _ (fun n => ∑ q ∈ range (2 * n), f q) rfl n fun _ _ => by simp [Nat.mul_succ, sum_range_succ, add_assoc]
    rw [← two _ 64] at h1
    --> h1 : ∑ j ∈ range 64, (volume ({z | Live R (2 * j / 2) z} ∩ A (2 * j)) + volume ({z | Live R ((2 * j + 1) / 2) z} ∩ A (2 * j + 1))) ≤ …
    simp only [A, Nat.mul_add_div two_pos, Nat.mul_add_mod, Nat.mul_mod_right, Nat.mul_div_right _ two_pos,
      Nat.reduceDiv, Nat.reduceMod, add_zero, one_ne_zero, reduceIte] at h1
    --> h1 : ∑ x ∈ range 64, (volume ({z | Live R x z} ∩ turn ⁻¹' S 128) + volume ({z | Live R x z} ∩ Prod.swap ⁻¹' turn ⁻¹' S 128)) ≤ …
    have h2 := volume_wedge L R
    --> h2 : volume (S 0) ≤ 2 * (volume R + ENNReal.ofReal 9e-16) + ∑ j ∈ range 64, (volume ({z | Live R j z} ∩ turn ⁻¹' S 128) + volume ({z | Live R j z} ∩ Prod.swap ⁻¹' turn ⁻¹' S 128))
    have a0 : 0 ≤ P.area := by unfold area; /-> ⊢ 0 ≤ ∑ i ∈ range P.M, ↑(P.u (i + 1 + P.N) - P.u (i + P.N)) * ↑(P.u (i + P.N + P.N) - P.u (i + P.N) + (P.u (i + 1 + P.N + P.N) - P.u (i + 1 + P.N)) + (P.u P.N - P.u i) + (P.u P.N - P.u (i + 1))) -/ positivity
    have p0 : 0 ≤ P.polys := by unfold polys; /-> ⊢ 0 ≤ ∑ t ∈ range P.T, ↑(P.per t) * ↑(P.wid t) * ↑(P.h0 t + P.h1 t) -/ positivity
    have f0 := @fl_nonneg (P.trial walk)
    --> f0 : 0 ≤ fl (P.trial walk)
    grw [hR, h1] at h2
    --> h2 : volume (S 0) ≤ 2 * (ENNReal.ofReal (P.area / 2 ^ 125) + ENNReal.ofReal 9e-16) + ENNReal.ofReal (((P.polys / 2 + 2 ^ 124 * O) / ↑P.C ^ 2 + 128 * ↑P.X * ↑P.Y * W * fl (P.trial walk)) * P.c ^ 2)
    refine ENNReal.toReal_le_of_le_ofReal (by positivity) (h2.trans ?_)
    --> ⊢ 2 * (ENNReal.ofReal (P.area / 2 ^ 125) + ENNReal.ofReal 9e-16) + ENNReal.ofReal (((P.polys / 2 + 2 ^ 124 * O) / ↑P.C ^ 2 + 128 * ↑P.X * ↑P.Y * W * fl (P.trial walk)) * P.c ^ 2) ≤ ENNReal.ofReal (… + …)
    simp (disch := positivity) only [two_mul, ← ENNReal.ofReal_add]
    --> ⊢ ENNReal.ofReal (P.area / 2 ^ 125 + 9e-16 + (P.area / 2 ^ 125 + 9e-16) + … * P.c ^ 2) ≤ ENNReal.ofReal ((P.area + P.area + P.polys) / 2 ^ 125 + 2e-15 + O + …)
    have : (P.polys / 2 + 2 ^ 124 * O) / P.C ^ 2 * P.c ^ 2 = P.polys / 2 ^ 125 + O := by
      have hC : 0 < P.C := by have := P.sizes; omega
      unfold c; /-> ⊢ (P.polys / 2 + 2 ^ 124 * O) / ↑P.C ^ 2 * (↑P.C / 2 ^ 62) ^ 2 = P.polys / 2 ^ 125 + O -/ field_simp
    exact ENNReal.ofReal_le_ofReal (by linarith)
  --> ⊢ ∑ q ∈ range 128, volume ({z | Live R (q / 2) z} ∩ A q) ≤ ENNReal.ofReal (∑ i ∈ range 128, ∑ i_1 ∈ range P.X, ∑ i_2 ∈ range P.Y with ¬P.Void i i_1 (i_1 + i_2), volume.real (cell P.c i_1 (i_1 + i_2) ∩ A i))
  simp (disch := intros; positivity) only [ENNReal.ofReal_sum_of_nonneg]
  --> ⊢ … ≤ ∑ x ∈ range 128, ∑ x_1 ∈ range P.X, ∑ i ∈ range P.Y with ¬P.Void x x_1 (x_1 + i), ENNReal.ofReal (volume.real (cell P.c x_1 (x_1 + i) ∩ A x))
  simp only [cell, ofReal_measureReal (measure_inter_ne_top_of_left_ne_top (isCompact_Icc.prod isCompact_Icc).measure_ne_top)]
  --> ⊢ … ≤ ∑ x ∈ range 128, ∑ x_1 ∈ range P.X, ∑ i ∈ range P.Y with ¬P.Void x x_1 (x_1 + i), volume (Set.Icc (↑x_1 * P.c) (↑x_1 * P.c + P.c) ×ˢ Set.Icc (↑(x_1 + i) * P.c) (↑(x_1 + i) * P.c + P.c) ∩ A x)
  refine sum_le_sum fun q _ => ?_
  --> q : ℕ;  x✝ : q ∈ range 128
  --> ⊢ … ≤ ∑ x ∈ range P.X, ∑ i ∈ range P.Y with ¬P.Void q x (x + i), volume (Set.Icc (↑x * P.c) (↑x * P.c + P.c) ×ˢ Set.Icc (↑(x + i) * P.c) (↑(x + i) * P.c + P.c) ∩ A q)
  grw [← measure_biUnion_finset_le, ← measure_biUnion_finset_le]
  --> ⊢ … ≤ volume (⋃ i ∈ range P.X, ⋃ i_1 ∈ {k ∈ range P.Y | ¬P.Void q i (i + k)}, Set.Icc (↑i * P.c) (↑i * P.c + P.c) ×ˢ Set.Icc (↑(i + i_1) * P.c) (↑(i + i_1) * P.c + P.c) ∩ A q)
  refine measure_mono fun z hz => ?_
  --> z : ℝ × ℝ;  hz : z ∈ {z | Live R (q / 2) z} ∩ A q  ⊢ z ∈ ⋃ i ∈ range P.X, …
  obtain ⟨i, hi, k, hk, m, v⟩ := cov q z hz.1
  --> i : ℕ;  hi : i < P.X;  k : ℕ;  hk : k < P.Y;  m : z ∈ cell P.c i (i + k);  v : ¬P.Void q i (i + k)
  simp only [Set.mem_iUnion, mem_filter, mem_range]
  --> ⊢ ∃ i, ∃ (_ : i < P.X), ∃ i_1, ∃ (_ : i_1 < P.Y ∧ ¬P.Void q i (i + i_1)), z ∈ …
  exact ⟨i, hi, k, ⟨hk, v⟩, m, hz.2⟩

#pause
end Samp

end Hn.Top


end

section -- 2.U.Walk.Absorb
namespace Hn.U.Walk

variable {f g : ℝ × ℝ → ℝ} {e e' c v n ι ι' : ℝ}

theorem small_fst : Small (·.1) 2 := ⟨fun _ h => h.1.trans (by norm_num), fun _ _ _ _ _ h _ => h⟩

#pause
theorem small_snd : Small (·.2) 1 := ⟨fun _ h => h.2, fun _ _ _ _ _ _ h => by rwa [one_mul]⟩

#pause
theorem Small.add (h : Small f e) (h' : Small g e') : Small (fun z => f z + g z) (e + e') where
  pos z hz := by grw [abs_add_le, h.pos z hz, h'.pos z hz]
  lip z hz w hw δ a b := by grw [add_sub_add_comm, abs_add_le, h.lip z hz w hw δ a b, h'.lip z hz w hw δ a b, add_mul]

#pause
theorem Small.mul (h : Small f e) (c : ℝ) : Small (fun z => c * f z) (|c| * e) where
  pos z hz := by grw [abs_mul, h.pos z hz]
  lip z hz w hw δ a b := by grw [← mul_sub, abs_mul, h.lip z hz w hw δ a b, mul_assoc]

#pause
theorem Small.mono (h : Small f e) (hg : ∀ z, f z = g z) (he : e ≤ e') : Small g e' where
  pos z hz := by grw [← hg, h.pos z hz, he]
  lip z hz w hw δ a b := by have := (abs_nonneg _).trans b; /-> this : 0 ≤ δ  ⊢ |g z - g w| ≤ e' * δ -/ grw [← hg, ← hg, h.lip z hz w hw δ a b, he]

#pause
theorem Enc.small (h : Enc f c v n e) (he : 0 ≤ e) : Small (fun z => f z - (c + z.1 * v + z.2 * n)) e where
  pos := h.pos
  lip z hz w hw δ a b := by
    --> ⊢ |f z - (c + z.1 * v + z.2 * n) - (f w - (c + w.1 * v + w.2 * n))| ≤ e * δ
    have := h.lip z hz w hw
    --> this : |f z - f w - ((z.1 - w.1) * v + (z.2 - w.2) * n)| ≤ e / 2 * max |z.1 - w.1| |z.2 - w.2|
    grw [max_le a (by linarith [abs_nonneg (z.2 - w.2)])] at this
    --> this : |f z - f w - ((z.1 - w.1) * v + (z.2 - w.2) * n)| ≤ e / 2 * (2 * δ)
    exact (le_of_eq (congrArg _ (by ring))).trans (this.trans_eq (by ring))


#pause
noncomputable def Into (ι ι' : ℝ) (f : ℝ × ℝ → ℝ) (Va Na : ℝ) (g : ℝ × ℝ → ℝ) (Vb Nb : ℝ) : Prop :=
  ∀ A B : Set (ℝ × ℝ), (∀ z ∈ sqr ∩ A, ∀ w : ℝ × ℝ, f z = w.1 * Va + w.2 * Na → g z = w.1 * Vb + w.2 * Nb → w ∈ B) →
    wd ι⁻¹ A / ι ≤ wd ι'⁻¹ B / ι'

variable {Va Vb Na Nb va vb ua ub ea eb ρ ε : ℝ}

theorem Into.symm (h : Into ι ι' f Va Na g Vb Nb) : Into ι ι' g Vb Nb f Va Na :=
  fun A B H => h A B fun z hz w a b => H z hz w b a

#pause
theorem into_of_small (s t : ℝ × ℝ → ℝ) (hs : Small (fun z => Va * s z - va * z.1) c) (ht : Small t 1)
    (h : ∀ z, f z = s z * Va + t z * Na ∧ g z = s z * Vb + t z * Nb) (hV : |va| + c < |Va|)
    (h0 : 0 < ι) (h8 : ι ≤ 2) (h1 : 0 < ι') (hι : ι' * |Va| + c ≤ ι * |va|) : Into ι ι' f Va Na g Vb Nb := by
  intro A B H
  --> A B : Set (ℝ × ℝ)
  --> H : ∀ z ∈ sqr ∩ A, ∀ (w : ℝ × ℝ), f z = w.1 * Va + w.2 * Na → g z = w.1 * Vb + w.2 * Nb → w ∈ B
  --> ⊢ wd ι⁻¹ A / ι ≤ wd ι'⁻¹ B / ι'
  have pos : 0 < |Va| := by linarith [abs_nonneg va, (abs_nonneg _).trans (hs.pos 0 (by simp [sqr]))]
  rw [div_le_iff₀ h0, div_mul_comm]
  --> ⊢ wd ι⁻¹ A ≤ ι / ι' * wd ι'⁻¹ B
  refine wd_map (fun z => (s z, t z)) (by positivity) (fun z hz => ⟨⟨?_, ht.pos z hz.1⟩, H z hz _ (h z).1 (h z).2⟩) fun z hz w hw cmp => ?_
  --> z : ℝ × ℝ;  hz : z ∈ sqr ∩ A  ⊢ |((fun z => (s z, t z)) z).1| ≤ 1
  · have := (abs_sub_abs_le_abs_sub ..).trans (hs.pos z hz.1)
    --> this : |Va * s z| - |va * z.1| ≤ c
    grw [abs_mul, abs_mul, hz.1.1] at this
    --> this : |Va| * |s z| - |va| * 1 ≤ c
    exact le_of_mul_le_mul_left (by linarith) pos
  --> z : ℝ × ℝ;  hz : z ∈ sqr ∩ A;  w : ℝ × ℝ;  hw : w ∈ sqr ∩ A;  cmp : Cmp ι⁻¹ z w
  --> ⊢ Cmp ι'⁻¹ (s z, t z) (s w, t w) ∧ |z.1 - w.1| ≤ ι / ι' * |(s z, t z).1 - (s w, t w).1|
  obtain ⟨δ, δ0, e⟩ : ∃ δ ≥ 0, |z.1 - w.1| = ι * δ := ⟨_, by positivity, (mul_inv_cancel_left₀ h0.ne' _).symm⟩
  rw [Cmp, e, inv_mul_cancel_left₀ h0.ne'] at cmp
  --> cmp : |z.2 - w.2| ≤ δ
  have a : |z.1 - w.1| ≤ 2 * δ := by grw [e, h8]
  have := hs.lip z hz.1 w hw.1 δ a cmp
  --> this : |Va * s z - va * z.1 - (Va * s w - va * w.1)| ≤ c * δ
  grw [sub_sub_sub_comm, abs_sub_comm, ← abs_sub_abs_le_abs_sub, ← mul_sub, ← mul_sub, abs_mul, abs_mul, e] at this
  --> this : |va| * (ι * δ) - |Va| * |s z - s w| ≤ c * δ
  have key : ι' * δ ≤ |s z - s w| := le_of_mul_le_mul_left (by nlinarith only [this, hι, δ0]) pos
  grw [Cmp, ← key, e, ht.lip z hz.1 w hw.1 δ a cmp]
  --> ⊢ 1 * δ ≤ ι'⁻¹ * (ι' * δ) ∧ ι * δ ≤ ι / ι' * (ι' * δ)
  constructor <;> field_simp <;> rfl


#pause
theorem into_of_le {τ τ' : ℝ} (hf : Small (fun z => f z - z.1 * va - z.2 * ua) ea) (hg : Small (fun z => g z - z.1 * vb - z.2 * ub) eb)
    (hρ : Vb = ρ * Va) (hτ : ub = τ + ρ * ua) (hτ' : Nb = τ' + ρ * Na) (hε : eb + |ρ| * ea + |vb - ρ * va| * 2 ≤ ε) (thick : |τ| + ε < |τ'|)
    (hc : ea + |ua - Na / τ' * τ| + |Na / τ'| * ε ≤ c) (hV : |va| + c < |Va|)
    (h0 : 0 < ι) (h8 : ι ≤ 2) (h1 : 0 < ι') (hι : ι' * |Va| + c ≤ ι * |va|) : Into ι ι' f Va Na g Vb Nb := by
  have hφ : Small (fun z => g z - ρ * f z - z.2 * τ) ε :=
    ((hg.add (hf.mul (-ρ))).add (small_fst.mul (vb - ρ * va))).mono (fun z => by rw [hτ]; ring) (by rwa [abs_neg])
  have nonneg {f e} (h : Small f e) : 0 ≤ e := (abs_nonneg _).trans (h.pos 0 (by simp [sqr]))
  have hψ := ((hf.add (small_snd.mul (ua - Na / τ' * τ))).add (hφ.mul (-(Na / τ')))).mono (fun _ => rfl) (by rwa [abs_neg, mul_one] : _ ≤ c)
  --> hψ : Small (fun x => f x - x.1 * va - x.2 * ua + (ua - Na / τ' * τ) * x.2 + -(Na / τ') * (g x - ρ * f x - x.2 * τ)) c
  have pos : 0 < |τ'| := by linarith [abs_nonneg τ, nonneg hφ]
  have := abs_pos.1 pos
  --> this : τ' ≠ 0
  have : Va ≠ 0 := abs_pos.1 (by linarith [abs_nonneg va, nonneg hψ])
  refine into_of_small (fun z => (f z - (g z - ρ * f z) / τ' * Na) / Va) (fun z => (g z - ρ * f z) / τ') (hψ.mono (fun z => ?_) le_rfl)
    (((hφ.add (small_snd.mul τ)).mul τ'⁻¹).mono (fun z => by ring) ?_) (fun z => ?_) hV h0 h8 h1 hι
  --> z : ℝ × ℝ
  --> ⊢ f z - z.1 * va - z.2 * ua + (ua - Na / τ' * τ) * z.2 + -(Na / τ') * (g z - ρ * f z - z.2 * τ) = Va * ((f z - (g z - ρ * f z) / τ' * Na) / Va) - va * z.1
  · field_simp; /-> ⊢ (f z - z.1 * va - z.2 * ua) * τ' + z.2 * (ua * τ' - Na * τ) + -(Na * (g z - f z * ρ - z.2 * τ)) = f z * τ' - Na * (g z - f z * ρ) - z.1 * va * τ' -/ ring
  --> ⊢ |τ'⁻¹| * (ε + |τ| * 1) ≤ 1
  · rw [abs_inv, inv_mul_le_iff₀ pos]; /-> ⊢ ε + |τ| * 1 ≤ |τ'| * 1 -/ linarith
  --> z : ℝ × ℝ
  --> ⊢ f z = (f z - (g z - ρ * f z) / τ' * Na) / Va * Va + (g z - ρ * f z) / τ' * Na ∧ g z = (f z - (g z - ρ * f z) / τ' * Na) / Va * Vb + (g z - ρ * f z) / τ' * Nb
  · rw [hρ, hτ']; /-> ⊢ … ∧ g z = … * (ρ * Va) + (g z - ρ * f z) / τ' * (τ' + ρ * Na) -/ constructor <;> field_simp <;> ring


#pause
theorem slope_close {la lb La m ia ib dn : ℝ} (m0 : 0 ≤ m) (m1 : m ≤ 1) (l0 : 0 ≤ la) (i0 : 0 ≤ ia) (hm : |lb - m * la| ≤ la / 2 ^ 30)
    (hi : |ib - m * ia| ≤ 1) (ha : La - la - ia ∈ Set.Ioc 0 dn) (hb : ρ * La - lb - ib ∈ Set.Ioc 0 dn) :
    |lb - ρ * la| ≤ ia / 2 ^ 30 + dn / 2 ^ 30 + dn + 1 ∧ ∀ x ≥ 0, ∀ k > 0, x ≤ (la + ia) * k → |ρ * x - m * x| ≤ x / 2 ^ 30 + k * (dn + 1) := by
  obtain ⟨a0, a1⟩ := ha
  --> a0 : 0 < La - la - ia;  a1 : La - la - ia ≤ dn
  have pos : 0 < La := by linarith
  have d0 : 0 ≤ dn + 1 := by linarith
  have k : |ρ * La - lb - m * (La - la)| ≤ dn + 1 := by
    rw [abs_le] at hi ⊢
    --> hi : -1 ≤ ib - m * ia ∧ ib - m * ia ≤ 1
    --> ⊢ -(dn + 1) ≤ ρ * La - lb - m * (La - la) ∧ ρ * La - lb - m * (La - la) ≤ dn + 1
    constructor <;> linarith [hb.1, hb.2, mul_nonneg m0 a0.le, mul_le_of_le_one_left a0.le m1]
  have key {x y r : ℝ} (hx : 0 ≤ x) (hL : x ≤ La) (h : |y| * la ≤ r * La) :
      |(x * (ρ * La - lb - m * (La - la)) + y * (lb - m * la)) / La| ≤ r / 2 ^ 30 + dn + 1 := by
    grw [abs_div, abs_of_pos pos, div_le_iff₀ pos, abs_add_le, abs_mul, abs_mul, k, hm, abs_of_nonneg hx, hL]
    --> ⊢ La * (dn + 1) + |y| * (la / 2 ^ 30) ≤ (r / 2 ^ 30 + dn + 1) * La
    linarith
  refine ⟨?_, fun x x0 k k0 x1 => ?_⟩
  --> ⊢ |lb - ρ * la| ≤ ia / 2 ^ 30 + dn / 2 ^ 30 + dn + 1
  · rw [abs_sub_comm, ← add_div]
    --> ⊢ |ρ * la - lb| ≤ (ia + dn) / 2 ^ 30 + dn + 1
    convert key (y := la - La) l0 (by linarith) _ using 2
    --> ⊢ ρ * la - lb = (la * (ρ * La - lb - m * (La - la)) + (la - La) * (lb - m * la)) / La
    · field_simp; /-> ⊢ (ρ * la - lb) * La = la * (ρ * La - lb - m * (La - la)) + (la - La) * (lb - la * m) -/ ring
    --> ⊢ |la - La| * la ≤ (ia + dn) * La
    · rw [abs_of_neg (by linarith)]; /-> ⊢ -(la - La) * la ≤ (ia + dn) * La -/ gcongr <;> linarith
  --> x : ℝ;  x0 : x ≥ 0;  k : ℝ;  k0 : k > 0;  x1 : x ≤ (la + ia) * k
  · obtain ⟨x, hx, rfl⟩ : ∃ y ≥ 0, y * k = x := ⟨_, by positivity, div_mul_cancel₀ _ k0.ne'⟩
    --> ⊢ |ρ * (x * k) - m * (x * k)| ≤ x * k / 2 ^ 30 + k * (dn + 1)
    have : x ≤ La := by linarith [le_of_mul_le_mul_right x1 k0]
    convert norm_mul_le_of_le (α := ℝ) (key (y := x) hx this (r := x) _) (abs_of_pos k0).le using 1
    --> ⊢ |ρ * (x * k) - m * (x * k)| = ‖(x * (ρ * La - lb - m * (La - la)) + x * (lb - m * la)) / La * k‖
    · exact congrArg _ (by field_simp; /-> ⊢ x * (ρ - m) * La = x * (ρ * La - lb - m * (La - la) + (lb - m * la)) -/ ring)
    --> ⊢ x * k / 2 ^ 30 + k * (dn + 1) = (x / 2 ^ 30 + dn + 1) * k
    · ring
    --> ⊢ |x| * la ≤ x * La
    · rw [abs_of_nonneg hx]; gcongr; /-> ⊢ la ≤ La -/ linarith

#pause
end Hn.U.Walk


end

section -- 2.U.Walk.Glue
namespace Hn.U.Walk
noncomputable section

theorem bits_lt (w s n : ℕ) : bits w s n < 2 ^ n := Nat.mod_lt _ (Nat.two_pow_pos n)

#pause
theorem pow_eq (k : ℕ) : pow (32 + k) = 2 ^ k := by rw [pow, Nat.add_sub_cancel_left]

#pause
open Walk.Fix
variable [Ops ]
set_option allowUnsafeReducibility true

theorem frame_spec {a b x y X Y : ℕ} (ha : a < 2 ^ 32) (hb : b < 2 ^ 32) (hx : X % 2 ^ 62 = x) (hy : Y % 2 ^ 62 = y) :
    frame a b X Y ∈ Set.Ioo 0 (2 ^ 63) ∧ |(a / 2 ^ 31 - 1) * (x - 2 ^ 61) + (b / 2 ^ 31 - 1) * (y - 2 ^ 61) - (frame a b X Y - 2 ^ 62 : ℝ)| ≤ 2 := by
  have key {a x X} (ha : a < 2 ^ 32) (hx : X % 2 ^ 62 = x) : ∃ p q, a * bits X 31 31 = p ∧ a * (X % 2 ^ 31) = q ∧ a * x = 2 ^ 31 * p + q ∧ x < 2 ^ 62 ∧
      q + 2 ^ 32 < 2 ^ 63 ∧ a * x + 2 ^ 62 < 2 ^ 94 ∧ a * x ≤ 2 ^ 61 * a + 2 ^ 31 * x ∧ 2 ^ 61 * a + 2 ^ 31 * x + 2 ^ 31 ≤ a * x + 2 ^ 93 := by
    have e : 2 ^ 31 * bits X 31 31 + X % 2 ^ 31 = x := by unfold bits; /-> ⊢ 2 ^ 31 * (X / 2 ^ 31 % 2 ^ 31) + X % 2 ^ 31 = x -/ omega
    replace hx : x < 2 ^ 62 := by omega
    have := Nat.mod_lt X (Nat.two_pow_pos 31)
    --> this : X % 2 ^ 31 < 2 ^ 31
    generalize X % 2 ^ 31 = l at e this ⊢
    --> l : ℕ;  e : 2 ^ 31 * bits X 31 31 + l = x;  this : l < 2 ^ 31
    --> ⊢ ∃ p q, a * bits X 31 31 = p ∧ a * l = q ∧ …
    refine ⟨_, _, rfl, rfl, by rw [mul_left_comm, ← mul_add, e], hx, ?_, ?_, ?_, ?_⟩ <;> nlinarith only [ha, hx, this]
  obtain ⟨p, q, e1, e2, ex, _, _, _, _⟩ := key ha hx
  --> p q : ℕ;  e1 : a * bits X 31 31 = p;  e2 : a * (X % 2 ^ 31) = q;  ex : a * x = 2 ^ 31 * p + q
  --> left✝² : x < 2 ^ 62;  left✝¹ : q + 2 ^ 32 < 2 ^ 63;  left✝ : a * x + 2 ^ 62 < 2 ^ 94
  --> right✝ : a * x ≤ 2 ^ 61 * a + 2 ^ 31 * x ∧ 2 ^ 61 * a + 2 ^ 31 * x + 2 ^ 31 ≤ a * x + 2 ^ 93
  obtain ⟨r, s, e3, e4, ey, _, _, _, _⟩ := key hb hy
  --> r s : ℕ;  e3 : b * bits Y 31 31 = r;  e4 : b * (Y % 2 ^ 31) = s;  ey : b * y = 2 ^ 31 * r + s
  --> left✝² : y < 2 ^ 62;  left✝¹ : s + 2 ^ 32 < 2 ^ 63;  left✝ : b * y + 2 ^ 62 < 2 ^ 94
  --> right✝ : b * y ≤ 2 ^ 61 * b + 2 ^ 31 * y ∧ 2 ^ 61 * b + 2 ^ 31 * y + 2 ^ 31 ≤ b * y + 2 ^ 93
  have e : p + r + (q + s) / 2 ^ 31 = (a * x + b * y) / 2 ^ 31 := by
    rw [ex, ey, add_add_add_comm, ← mul_add, Nat.mul_add_div (by positivity)]
  have wrap {S U} (h1 : S ≤ U) (h2 : U + 2 ≤ S + 2 ^ 63) (h3 : U < 2 ^ 64) :
      ∃ v ∈ Set.Ioo 0 (2 ^ 63), (S + (2 ^ 64 - (1 + U))) % 2 ^ 63 = v ∧ v + U + 1 = S + 2 ^ 63 := by
    clear * - h1 h2 h3
    exact ⟨S + 2 ^ 63 - (U + 1), ⟨by omega, by omega⟩, by omega, by omega⟩
  have := Nat.div_mul_le_self (a * x + b * y) (2 ^ 31)
  --> this : (a * x + b * y) / 2 ^ 31 * 2 ^ 31 ≤ a * x + b * y
  have := Nat.lt_div_mul_add (a := a * x + b * y) (Nat.two_pow_pos 31)
  --> this : a * x + b * y < (a * x + b * y) / 2 ^ 31 * 2 ^ 31 + 2 ^ 31
  obtain ⟨v, hv, ev, this⟩ := @wrap ((a * x + b * y) / 2 ^ 31) (x + (y + (a + b) * 2 ^ 30)) (by linarith) (by linarith) (by linarith)
  --> v : ℕ;  hv : v ∈ Set.Ioo 0 (2 ^ 63)
  --> ev : ((a * x + b * y) / 2 ^ 31 + (2 ^ 64 - (1 + (x + (y + (a + b) * 2 ^ 30))))) % 2 ^ 63 = v
  --> this : v + (x + (y + (a + b) * 2 ^ 30)) + 1 = (a * x + b * y) / 2 ^ 31 + 2 ^ 63
  simp only [frame, (Ops.eq ..).2.2.2.1, Nat.sub_sub, e1, e2, e3, e4, hx, hy]
  --> ⊢ (p ∔ r ∔ (q ∔ s) / 2 ^ 31 + (2 ^ 64 - (1 + x + y + (a ∔ b) * 2 ^ 30))) % 2 ^ 63 ∈ Set.Ioo 0 (2 ^ 63) ∧ |… - (↑((p ∔ r ∔ (q ∔ s) / 2 ^ 31 + (2 ^ 64 - (1 + x + y + (a ∔ b) * 2 ^ 30))) % 2 ^ 63) - 2 ^ 62)| ≤ 2
  rw [@Ops.add_eq _ q s (by linarith), @Ops.add_eq _ a b (by linarith), @Ops.add_eq _ p r (by linarith), Ops.add_eq (by linarith), e,
    add_assoc (1 + x), add_assoc 1, ev]
  --> ⊢ v ∈ Set.Ioo 0 (2 ^ 63) ∧ |… - (↑v - 2 ^ 62)| ≤ 2
  refine ⟨hv, abs_le.2 ?_⟩
  --> ⊢ -2 ≤ … ∧ (↑a / 2 ^ 31 - 1) * (↑x - 2 ^ 61) + (↑b / 2 ^ 31 - 1) * (↑y - 2 ^ 61) - (↑v - 2 ^ 62) ≤ 2
  have h := fl (a * x + b * y) (b := 2 ^ 31)
  --> h : ↑((a * x + b * y) / 2 ^ 31) * ↑(2 ^ 31) ≤ ↑(a * x + b * y) ∧ ↑(a * x + b * y) < ↑((a * x + b * y) / 2 ^ 31) * ↑(2 ^ 31) + ↑(2 ^ 31)
  replace := congrArg ((↑) : ℕ → ℝ) this
  --> this : ↑(v + (x + (y + (a + b) * 2 ^ 30)) + 1) = ↑((a * x + b * y) / 2 ^ 31 + 2 ^ 63)
  push_cast at this h
  --> this : ↑v + (↑x + (↑y + (↑a + ↑b) * 1073741824)) + 1 = ↑((a * x + b * y) / 2147483648) + 9223372036854775808
  --> h : ↑((a * x + b * y) / 2147483648) * 2147483648 ≤ ↑a * ↑x + ↑b * ↑y ∧ ↑a * ↑x + ↑b * ↑y < ↑((a * x + b * y) / 2147483648) * 2147483648 + 2147483648
  constructor <;> linarith only [this, h.1, h.2]

#pause
theorem frameErr_spec {a b n e k : ℕ} (ha : a < 2 ^ 32) (hb : b < 2 ^ 32) (he : e < 2 ^ 30) (hn : n = rowNorm a b + 65536 * k) :
    frameErr n e ≤ 2 ^ 31 + 2 ^ 17 ∧ (|(a / 2 ^ 31 - 1 : ℝ)| + |(b / 2 ^ 31 - 1 : ℝ)|) * e + 18 ≤ frameErr n e := by
  have key {a : ℕ} (ha : a < 2 ^ 32) : ∃ p ≤ 2 ^ 31, max a (2 ^ 32 - a) - 2 ^ 31 = p ∧ |(a / 2 ^ 31 - 1 : ℝ)| ≤ p / 2 ^ 31 := by
    generalize e : max a _ - _ = p
    --> he : e✝ < 2 ^ 30;  p : ℕ;  e : max a (2 ^ 32 - a) - 2 ^ 31 = p
    --> ⊢ ∃ p_1 ≤ 2 ^ 31, p = p_1 ∧ |↑a / 2 ^ 31 - 1| ≤ ↑p_1 / 2 ^ 31
    have : a ≤ 2 ^ 31 + p ∧ 2 ^ 31 ≤ a + p := by omega
    rify at this
    --> this : ↑a ≤ 2 ^ 31 + ↑p ∧ 2 ^ 31 ≤ ↑a + ↑p
    exact ⟨p, by omega, rfl, abs_le.2 ⟨by linarith only [this.2], by linarith only [this.1]⟩⟩
  obtain ⟨p, hp, e1, h1⟩ := key ha
  --> p : ℕ;  hp : p ≤ 2 ^ 31;  e1 : max a (2 ^ 32 - a) - 2 ^ 31 = p;  h1 : |↑a / 2 ^ 31 - 1| ≤ ↑p / 2 ^ 31
  obtain ⟨q, hq, e2, h2⟩ := key hb
  --> q : ℕ;  hq : q ≤ 2 ^ 31;  e2 : max b (2 ^ 32 - b) - 2 ^ 31 = q;  h2 : |↑b / 2 ^ 31 - 1| ≤ ↑q / 2 ^ 31
  rw [rowNorm, e1, e2] at hn
  --> hn : n = (p + q) / 2 ^ 17 + 1 + 65536 * k
  clear e1 e2 key
  obtain ⟨l, u⟩ : p + q ≤ n % 65536 * 2 ^ 17 ∧ n % 65536 ≤ 32769 := by omega
  grw [frameErr, h1, h2]
  --> ⊢ n % 65536 * e / 16384 + 19 ≤ 2 ^ 31 + 2 ^ 17 ∧ (↑p / 2 ^ 31 + ↑q / 2 ^ 31) * ↑e + 18 ≤ ↑(n % 65536 * e / 16384 + 19)
  generalize n % _ = m at l u
  --> m : ℕ;  l : p + q ≤ m * 2 ^ 17;  u : m ≤ 32769
  --> ⊢ m * e / 16384 + 19 ≤ 2 ^ 31 + 2 ^ 17 ∧ (↑p / 2 ^ 31 + ↑q / 2 ^ 31) * ↑e + 18 ≤ ↑(m * e / 16384 + 19)
  have := Nat.mul_le_mul u he.le
  --> this : m * e ≤ 32769 * 2 ^ 30
  refine ⟨by omega, ?_⟩
  --> ⊢ (↑p / 2 ^ 31 + ↑q / 2 ^ 31) * ↑e + 18 ≤ ↑(m * e / 16384 + 19)
  have := (fl (m * e) (b := 16384)).2
  --> this : ↑(m * e) < ↑(m * e / 16384) * ↑16384 + ↑16384
  rify at l this ⊢
  --> l : ↑p + ↑q ≤ ↑m * 2 ^ 17;  this : ↑m * ↑e < ↑(m * e / 16384) * 16384 + 16384
  --> ⊢ (↑p / 2 ^ 31 + ↑q / 2 ^ 31) * ↑e + 18 ≤ ↑(m * e / 16384) + 19
  linear_combination this / 16384 + e / 2 ^ 31 * l

#pause
theorem size_spec {v : ℕ} (h : v ∈ Set.Ioo 0 (2 ^ 63)) : v / 2 ^ 62 < 2 ∧ v - 2 ^ 62 = sgn (v / 2 ^ 62) * size v := by
  obtain ⟨_, _⟩ := h
  --> left✝ : 0 < v;  right✝ : v < 2 ^ 63
  obtain ⟨e, h⟩ | ⟨e, h⟩ : v / 2 ^ 62 = 0 ∧ v + size v = 2 ^ 62 ∨ v / 2 ^ 62 = 1 ∧ v = size v + 2 ^ 62 := by simp only [size, Ops.eq]; /-> ⊢ v / 2 ^ 62 = 0 ∧ v + max v (2 ^ 63 - v) % 2 ^ 62 = 2 ^ 62 ∨ v / 2 ^ 62 = 1 ∧ v = max v (2 ^ 63 - v) % 2 ^ 62 + 2 ^ 62 -/ omega
  all_goals
    generalize size v = l at h
    rify at h
    exact ⟨by omega, by rw [e, sgn]; push_cast; linarith only [h]⟩

#pause
theorem scale_spec (x m : ℕ) : (m ≤ 2 ^ 31 → scale x m ≤ x) ∧ |(scale x m - m / 2 ^ 31 * x : ℝ)| ≤ 1 := by
  have : x * m = 2 ^ 31 * (x / 2 ^ 31 * m) + x % 2 ^ 31 * m := by rw [← mul_assoc, ← add_mul, Nat.div_add_mod]
  rw [show scale x m = x * m / 2 ^ 31 by unfold scale; omega, abs_le]
  --> ⊢ (m ≤ 2 ^ 31 → x * m / 2 ^ 31 ≤ x) ∧ -1 ≤ ↑(x * m / 2 ^ 31) - ↑m / 2 ^ 31 * ↑x ∧ ↑(x * m / 2 ^ 31) - ↑m / 2 ^ 31 * ↑x ≤ 1
  refine ⟨fun h => by have := Nat.mul_le_mul_left x h; omega, ?_⟩
  --> ⊢ -1 ≤ ↑(x * m / 2 ^ 31) - ↑m / 2 ^ 31 * ↑x ∧ ↑(x * m / 2 ^ 31) - ↑m / 2 ^ 31 * ↑x ≤ 1
  have h := fl (x * m) (b := 2 ^ 31)
  --> h : ↑(x * m / 2 ^ 31) * ↑(2 ^ 31) ≤ ↑(x * m) ∧ ↑(x * m) < ↑(x * m / 2 ^ 31) * ↑(2 ^ 31) + ↑(2 ^ 31)
  push_cast at h ⊢
  --> h : ↑(x * m / 2147483648) * 2147483648 ≤ ↑x * ↑m ∧ ↑x * ↑m < ↑(x * m / 2147483648) * 2147483648 + 2147483648
  --> ⊢ -1 ≤ ↑(x * m / 2147483648) - ↑m / 2 ^ 31 * ↑x ∧ ↑(x * m / 2147483648) - ↑m / 2 ^ 31 * ↑x ≤ 1
  constructor <;> linarith only [h.1, h.2]

#pause
theorem slope_spec {la lb : ℕ} (h : lb ≤ la) : slope la lb ≤ 2 ^ 31 ∧ |(lb - slope la lb / 2 ^ 31 * la : ℝ)| ≤ la / 2 ^ 30 := by
  unfold slope
  --> ⊢ lb / (la / 2 ^ 32 + 1) % 2 ^ 32 * 2 ^ 31 / (la / (la / 2 ^ 32 + 1)) % 2 ^ 32 ≤ 2 ^ 31 ∧ |↑lb - ↑(lb / (la / 2 ^ 32 + 1) % 2 ^ 32 * 2 ^ 31 / (la / (la / 2 ^ 32 + 1)) % 2 ^ 32) / 2 ^ 31 * ↑la| ≤ ↑la / 2 ^ 30
  generalize e : la / 2 ^ 32 + 1 = q
  --> q : ℕ;  e : la / 2 ^ 32 + 1 = q
  --> ⊢ lb / q % 2 ^ 32 * 2 ^ 31 / (la / q) % 2 ^ 32 ≤ 2 ^ 31 ∧ |↑lb - ↑(lb / q % 2 ^ 32 * 2 ^ 31 / (la / q) % 2 ^ 32) / 2 ^ 31 * ↑la| ≤ ↑la / 2 ^ 30
  have hB : lb / q ≤ la / q := Nat.div_le_div_right h
  have hm : lb / q * 2 ^ 31 / (la / q) ≤ 2 ^ 31 := Nat.div_le_of_le_mul (by gcongr)
  rw [Nat.mod_eq_of_lt (hB.trans_lt (Nat.div_lt_of_lt_mul (by omega))), Nat.mod_eq_of_lt (by omega)]
  --> ⊢ lb / q * 2 ^ 31 / (la / q) ≤ 2 ^ 31 ∧ |↑lb - ↑(lb / q * 2 ^ 31 / (la / q)) / 2 ^ 31 * ↑la| ≤ ↑la / 2 ^ 30
  have r (x) : x % q * 2 ^ 31 ≤ la := by have := Nat.mod_lt x (show 0 < q by omega); /-> this : x % q < q -/ omega
  have s : q * (lb / q * 2 ^ 31 % (la / q)) ≤ la := by
    rcases (la / q).eq_zero_or_pos with c | c
    --> c : la / q = 0
    · simp [Nat.le_zero.1 (c ▸ hB)]
    --> c : la / q > 0
    · grw [Nat.mod_lt _ c, Nat.mul_div_le]
  have e : lb * 2 ^ 31 + la % q * (lb / q * 2 ^ 31 / (la / q)) = lb / q * 2 ^ 31 / (la / q) * la + q * (lb / q * 2 ^ 31 % (la / q)) + lb % q * 2 ^ 31 := by
    linear_combination 2 ^ 31 * (Nat.div_add_mod lb q).symm + lb / q * 2 ^ 31 / (la / q) * Nat.div_add_mod la q + q * (Nat.div_add_mod (lb / q * 2 ^ 31) (la / q)).symm
  generalize lb / q * 2 ^ 31 / (la / q) = m at hm e
  --> m : ℕ;  hm : m ≤ 2 ^ 31
  --> e : lb * 2 ^ 31 + la % q * m = m * la + q * (lb / q * 2 ^ 31 % (la / q)) + lb % q * 2 ^ 31
  --> ⊢ m ≤ 2 ^ 31 ∧ |↑lb - ↑m / 2 ^ 31 * ↑la| ≤ ↑la / 2 ^ 30
  have : lb * 2 ^ 31 ≤ m * la + 2 * la ∧ m * la ≤ lb * 2 ^ 31 + 2 * la := by
    have := r la; have := r lb; have := Nat.mul_le_mul_left (la % q) hm; /-> this✝¹ : la % q * 2 ^ 31 ≤ la;  this✝ : lb % q * 2 ^ 31 ≤ la;  this : la % q * m ≤ la % q * 2 ^ 31 -/ omega
  rify at this
  --> this : ↑lb * 2 ^ 31 ≤ ↑m * ↑la + 2 * ↑la ∧ ↑m * ↑la ≤ ↑lb * 2 ^ 31 + 2 * ↑la
  exact ⟨hm, abs_le.2 ⟨by linarith only [this.2], by linarith only [this.1]⟩⟩

#pause
theorem across_spec {ub tt a b c : ℕ} (hu : ub < 2 ^ 63) (ht : tt < 2 ^ 62) (ha : a < 2) (hb : b < 2) (hc : c < 2) :
    across ub tt (a + b + c) < 2 ^ 64 ∧ across ub tt (a + b + c) - 2 ^ 63 = ub - 2 ^ 62 - sgn a * sgn b * sgn c * tt := by
  have e : sgn a * sgn b * sgn c = sgn ((a + b + c) % 2) := by interval_cases a <;> interval_cases b <;> interval_cases c <;> norm_num [sgn]
  have := Nat.mul_le_mul_right tt (show (a + b + c) % 2 ≤ 1 by omega)
  --> this : (a + b + c) % 2 * tt ≤ 1 * tt
  rw [e, across, sgn, Nat.cast_sub (by omega)]
  --> ⊢ ub + 2 ^ 62 + tt - 2 * ((a + b + c) % 2 * tt) < 2 ^ 64 ∧ ↑(ub + 2 ^ 62 + tt) - ↑(2 * ((a + b + c) % 2 * tt)) - 2 ^ 63 = ↑ub - 2 ^ 62 - (2 * ↑((a + b + c) % 2) - 1) * ↑tt
  exact ⟨by omega, by push_cast; /-> ⊢ ↑ub + 4611686018427387904 + ↑tt - 2 * (↑((a + b + c) % 2) * ↑tt) - 2 ^ 63 = … -/ ring⟩

#pause
theorem absorb_spec {grain K dn la m nu ua ub ea eb tw : ℕ} {r : Absorbed} {ρ τ ε : ℝ} (hr : r = absorb grain K dn la m nu ua ub ea eb tw)
    (hK : K = 0 → dn = 1) (hea : ea ≤ 2 ^ 31 + 2 ^ 17) (htw : tw < 2 ^ 64) (hnu : |(ua - 2 ^ 62 : ℝ)| = nu) (hub : ub - 2 ^ 62 = τ + ρ * (ua - 2 ^ 62)) :
    0 < r.nb → (∀ k > (0 : ℝ), nu ≤ (la + r.ia) * k → |tw - 2 ^ 63 - τ| ≤ nu / 2 ^ 30 + k * (dn + 1) + 1) → ε ≤ eb + m / 2 ^ 31 * ea + ea / 2 ^ 30 + 9 * dn + 9 + (r.ia + dn) / 2 ^ 27 →
    ∃ τ', r.nb - 2 ^ 62 = τ' + ρ * (r.na - 2 ^ 62) ∧ |τ| + ε < |τ'| ∧
      ea + |ua - 2 ^ 62 - (r.na - 2 ^ 62) / τ' * τ| + |(r.na - 2 ^ 62) / τ'| * ε ≤ r.ia := by
  simp only [absorb, Ops.eq] at hr
  generalize eT : max tw _ % _ = T, eσ : tw / 2 ^ 63 = σ, ed : nu / _ + 3 = dt, e₀ : eb + _ + 8 * dn + 32 = x₀ at hr
  --> T σ dt x₀ : ℕ;  eT : max tw (2 ^ 64 - 1 - tw) % 2 ^ 63 = T;  eσ : tw / 2 ^ 63 = σ
  --> ed : nu / 2 ^ 30 + 3 = dt;  e₀ : eb + ea * m / 2 ^ 31 + 8 * dn + 32 = x₀
  have hσ : σ < 2 := by omega
  have hT : |T - sgn σ * (tw - 2 ^ 63)| ≤ 1 := by
    obtain ⟨e, h⟩ | ⟨e, h⟩ : σ = 0 ∧ tw + T + 1 = 2 ^ 63 ∨ σ = 1 ∧ tw = T + 2 ^ 63 := by omega
    all_goals rify at h; rw [e, sgn, abs_le]; push_cast; constructor <;> linarith only [h]
  clear eT eσ htw
  generalize eq : min _ _ + 1 = q at hr
  --> q : ℕ;  eq : min (nu / (T / 17)) (2 ^ 28) + 1 = q
  generalize ex : x₀ + _ = x at hr
  --> x : ℕ;  ex : x₀ + x₀ * q / 2 ^ 28 = x
  have hy := min_le_right (T / grain) 16384
  --> hy : min (T / grain) 16384 ≤ 16384
  generalize min (T / grain) _ = y at hr hy
  --> y : ℕ
  --> hr : r = { ia := ea + if (if K = 0 ∧ 8 * x ≤ T ∧ q < y * y ∧ 4 * q ≤ la then 1 else 0) = 0 then nu else q * x / 8 + 1, na := if (if K = 0 ∧ 8 * x ≤ T ∧ q < y * y ∧ 4 * q ≤ la then 1 else 0) = 0 then 2 ^ 62 else ua, nb := if (if K = 0 ∧ 8 * x ≤ T ∧ q < y * y ∧ 4 * q ≤ la then 1 else 0) = 0 then 2 ^ 62 + (T + x₀ + 3 * dn + 10 * dt) else ub + 2 * (σ * x) - x }
  --> hy : y ≤ 16384
  generalize el : (if K = 0 ∧ 8 * x ≤ T ∧ q < y * y ∧ 4 * q ≤ la then 1 else 0) = lazy at hr
  --> lazy : ℕ;  el : (if K = 0 ∧ 8 * x ≤ T ∧ q < y * y ∧ 4 * q ≤ la then 1 else 0) = lazy
  --> hr : r = { ia := ea + if lazy = 0 then nu else q * x / 8 + 1, na := if lazy = 0 then 2 ^ 62 else ua, nb := if lazy = 0 then … else ub + 2 * (σ * x) - x }
  obtain ⟨θ, rfl⟩ : ∃ θ, sgn σ * θ = τ := ⟨_, sgn_sgn hσ τ⟩
  --> ⊢ 0 < r.nb → (∀ k > 0, ↑nu ≤ (↑la + ↑r.ia) * k → |↑tw - 2 ^ 63 - sgn σ * θ| ≤ ↑nu / 2 ^ 30 + k * (↑dn + 1) + 1) → … → ∃ τ', … ∧ |sgn σ * θ| + ε < |τ'| ∧ ↑ea + |↑ua - 2 ^ 62 - (↑r.na - 2 ^ 62) / τ' * (sgn σ * θ)| + |(↑r.na - 2 ^ 62) / τ'| * ε ≤ ↑r.ia
  have close {δ} (h : |tw - 2 ^ 63 - sgn σ * θ| ≤ δ) : |T - θ| ≤ 1 + δ := by
    rw [← one_mul |_|, ← abs_sgn hσ, ← abs_mul, mul_sub, sgn_sgn hσ] at h
    --> h : |sgn σ * (↑tw - 2 ^ 63) - θ| ≤ δ
    exact (abs_sub_le ..).trans (add_le_add hT h)
  obtain ⟨b1, b2, b3⟩ : (nu + 2 ^ 31 : ℝ) ≤ 2 ^ 30 * dt ∧ (ea * m + 2 ^ 31 * (eb + 8 * dn + 31) : ℝ) ≤ 2 ^ 31 * x₀ ∧ (ea : ℝ) ≤ 2 ^ 31 + 2 ^ 17 := by
    have : nu + 2 ^ 31 ≤ 2 ^ 30 * dt ∧ ea * m + 2 ^ 31 * (eb + 8 * dn + 31) ≤ 2 ^ 31 * x₀ ∧ ea ≤ 2 ^ 31 + 2 ^ 17 := by omega
    exact_mod_cast this
  by_cases c : lazy = 0 <;> simp only [c, ↓reduceIte] at hr <;> subst hr <;> dsimp only <;> intro pos hτ hε
  --> c : lazy = 0;  pos : 0 < 2 ^ 62 + (T + x₀ + 3 * dn + 10 * dt)
  --> hτ : ∀ k > 0, ↑nu ≤ (↑la + ↑(ea + nu)) * k → |↑tw - 2 ^ 63 - sgn σ * θ| ≤ ↑nu / 2 ^ 30 + k * (↑dn + 1) + 1
  --> hε : ε ≤ ↑eb + ↑m / 2 ^ 31 * ↑ea + ↑ea / 2 ^ 30 + 9 * ↑dn + 9 + (↑(ea + nu) + ↑dn) / 2 ^ 27
  --> ⊢ ∃ τ', ↑(2 ^ 62 + (T + x₀ + 3 * dn + 10 * dt)) - 2 ^ 62 = τ' + ρ * (↑(2 ^ 62) - 2 ^ 62) ∧ |sgn σ * θ| + ε < |τ'| ∧ ↑ea + |↑ua - 2 ^ 62 - (↑(2 ^ 62) - 2 ^ 62) / τ' * (sgn σ * θ)| + |(↑(2 ^ 62) - 2 ^ 62) / τ'| * ε ≤ ↑(ea + nu)
  · have := abs_le.1 (close (hτ 1 one_pos (by norm_cast; /-> ⊢ nu ≤ (la + (ea + nu)) * 1 -/ omega)))
    --> this : -(1 + (↑nu / 2 ^ 30 + 1 * (↑dn + 1) + 1)) ≤ ↑T - θ ∧ ↑T - θ ≤ 1 + (↑nu / 2 ^ 30 + 1 * (↑dn + 1) + 1)
    have : |θ| ≤ T + dt + dn + 1 := abs_le.2 ⟨by linarith [T.cast_nonneg (α := ℝ)], by linarith⟩
    refine ⟨(T + x₀ + 3 * dn + 10 * dt : ℕ), by push_cast; ring, ?_, by norm_num [← hnu]⟩
    --> ⊢ |sgn σ * θ| + ε < |↑(T + x₀ + 3 * dn + 10 * dt)|
    rw [Nat.abs_cast, abs_mul, abs_sgn hσ]
    --> ⊢ 1 * |θ| + ε < ↑(T + x₀ + 3 * dn + 10 * dt)
    push_cast at hε ⊢
    --> hε : ε ≤ ↑eb + ↑m / 2 ^ 31 * ↑ea + ↑ea / 2 ^ 30 + 9 * ↑dn + 9 + (↑ea + ↑nu + ↑dn) / 2 ^ 27
    --> ⊢ 1 * |θ| + ε < ↑T + ↑x₀ + 3 * ↑dn + 10 * ↑dt
    linarith only [this, hε, b1, b2, b3, dn.cast_nonneg (α := ℝ), dt.cast_nonneg (α := ℝ)]
  --> c : ¬lazy = 0;  pos : 0 < ub + 2 * (σ * x) - x
  --> hτ : ∀ k > 0, ↑nu ≤ (↑la + ↑(ea + (q * x / 8 + 1))) * k → |↑tw - 2 ^ 63 - sgn σ * θ| ≤ ↑nu / 2 ^ 30 + k * (↑dn + 1) + 1
  --> hε : ε ≤ ↑eb + ↑m / 2 ^ 31 * ↑ea + ↑ea / 2 ^ 30 + 9 * ↑dn + 9 + (↑(ea + (q * x / 8 + 1)) + ↑dn) / 2 ^ 27
  --> ⊢ ∃ τ', ↑(ub + 2 * (σ * x) - x) - 2 ^ 62 = τ' + ρ * (↑ua - 2 ^ 62) ∧ |sgn σ * θ| + ε < |τ'| ∧ ↑ea + |↑ua - 2 ^ 62 - (↑ua - 2 ^ 62) / τ' * (sgn σ * θ)| + |(↑ua - 2 ^ 62) / τ'| * ε ≤ ↑(ea + (q * x / 8 + 1))
  obtain ⟨rfl, c1, c2, c3⟩ := (ite_ne_right_iff.1 (el ▸ c)).1
  --> hK : 0 = 0 → dn = 1;  el : (if 0 = 0 ∧ 8 * x ≤ T ∧ q < y * y ∧ 4 * q ≤ la then 1 else 0) = lazy
  --> c1 : 8 * x ≤ T;  c2 : q < y * y;  c3 : 4 * q ≤ la
  replace c2 : q < 2 ^ 28 := by linarith only [c2, Nat.mul_le_mul hy hy]
  cases hK rfl
  --> e₀ : eb + ea * m / 2 ^ 31 + 8 * 1 + 32 = x₀
  --> b2 : ↑ea * ↑m + 2 ^ 31 * (↑eb + 8 * ↑1 + 31) ≤ 2 ^ 31 * ↑x₀
  --> hτ : ∀ k > 0, … → |↑tw - 2 ^ 63 - sgn σ * θ| ≤ ↑nu / 2 ^ 30 + k * (↑1 + 1) + 1
  --> hε : ε ≤ ↑eb + ↑m / 2 ^ 31 * ↑ea + ↑ea / 2 ^ 30 + 9 * ↑1 + 9 + (↑(ea + (q * x / 8 + 1)) + ↑1) / 2 ^ 27
  --> hK : 0 = 0 → 1 = 1
  have := Nat.mul_le_mul_left x₀ c2.le
  --> this : x₀ * q ≤ x₀ * 2 ^ 28
  have b4 : x₀ * (2 ^ 28 + q) ≤ 2 ^ 28 * (x + 1) ∧ q * x ≤ q * (2 * x₀) ∧ 40 ≤ x ∧ 17 * nu ≤ q * T ∧ q * T ≤ 2 ^ 28 * T ∧ 4 * q * T ≤ la * T := by
    refine ⟨by rw [mul_add]; omega, by gcongr; omega, by omega, ?_, by grw [c2], by grw [c3]⟩
    --> ⊢ 17 * nu ≤ q * T
    grw [Nat.lt_mul_of_div_lt (show nu / (T / 17) < q by omega) (by omega), mul_left_comm, Nat.mul_div_le]
  rify at b4 c1
  --> b4 : ↑x₀ * (2 ^ 28 + ↑q) ≤ 2 ^ 28 * (↑x + 1) ∧ ↑q * ↑x ≤ ↑q * (2 * ↑x₀) ∧ 40 ≤ ↑x ∧ 17 * ↑nu ≤ ↑q * ↑T ∧ ↑q * ↑T ≤ 2 ^ 28 * ↑T ∧ 4 * ↑q * ↑T ≤ ↑la * ↑T
  --> c1 : 8 * ↑x ≤ ↑T
  obtain ⟨b4, b5, b6, b7, c2, c3⟩ := b4
  --> b4 : ↑x₀ * (2 ^ 28 + ↑q) ≤ 2 ^ 28 * (↑x + 1);  b5 : ↑q * ↑x ≤ ↑q * (2 * ↑x₀);  b6 : 40 ≤ ↑x
  --> b7 : 17 * ↑nu ≤ ↑q * ↑T;  c2 : ↑q * ↑T ≤ 2 ^ 28 * ↑T;  c3 : 4 * ↑q * ↑T ≤ ↑la * ↑T
  have hθ := (abs_le.1 (close (hτ (T / 68) (by linarith only [b6, c1]) (by grw [← Nat.cast_nonneg (α := ℝ) (ea + _)]; linarith only [b7, c3])))).2
  --> hθ : ↑T - θ ≤ 1 + (↑nu / 2 ^ 30 + ↑T / 68 * (↑1 + 1) + 1)
  have b8 := fl (q * x) (b := 8)
  --> b8 : ↑(q * x / 8) * ↑8 ≤ ↑(q * x) ∧ ↑(q * x) < ↑(q * x / 8) * ↑8 + ↑8
  rw [Nat.cast_sub (by omega)]
  --> ⊢ ∃ τ', ↑(ub + 2 * (σ * x)) - ↑x - 2 ^ 62 = τ' + ρ * (↑ua - 2 ^ 62) ∧ …
  push_cast at hε hθ b2 b8 ⊢
  --> hε : ε ≤ ↑eb + ↑m / 2 ^ 31 * ↑ea + ↑ea / 2 ^ 30 + 9 * 1 + 9 + (↑ea + (↑(q * x / 8) + 1) + 1) / 2 ^ 27
  --> hθ : ↑T - θ ≤ 1 + (↑nu / 2 ^ 30 + ↑T / 68 * (1 + 1) + 1)
  --> b2 : ↑ea * ↑m + 2 ^ 31 * (↑eb + 8 * 1 + 31) ≤ 2 ^ 31 * ↑x₀
  --> b8 : ↑(q * x / 8) * 8 ≤ ↑q * ↑x ∧ ↑q * ↑x < ↑(q * x / 8) * 8 + 8
  --> ⊢ ∃ τ', ↑ub + 2 * (↑σ * ↑x) - ↑x - 2 ^ 62 = τ' + ρ * (↑ua - 2 ^ 62) ∧ |sgn σ * θ| + ε < |τ'| ∧ … ≤ ↑ea + (↑(q * x / 8) + 1)
  replace hθ : 16 / 17 * T ≤ θ := by linarith only [hθ, b6, b7, c1, c2]
  have θ0 : 0 < θ := by linarith only [hθ, b6, c1]
  have θx : 0 < θ + x := by positivity
  have εx : ε < x := by linarith only [hε, b2, b3, b4, b5, b8.1, show (0 : ℝ) ≤ q * x₀ by positivity]
  refine ⟨sgn σ * (θ + x), by unfold sgn at hub ⊢; linarith only [hub], ?_⟩
  --> ⊢ |sgn σ * θ| + ε < |sgn σ * (θ + ↑x)| ∧ ↑ea + |↑ua - 2 ^ 62 - (↑ua - 2 ^ 62) / (sgn σ * (θ + ↑x)) * (sgn σ * θ)| + |(↑ua - 2 ^ 62) / (sgn σ * (θ + ↑x))| * ε ≤ ↑ea + (↑(q * x / 8) + 1)
  have σ0 := abs_pos.1 (abs_sgn hσ ▸ one_pos)
  --> σ0 : sgn σ ≠ 0
  rw [show ∀ u, u - u / (sgn σ * (θ + x)) * (sgn σ * θ) = u / (θ + x) * x from fun u => by field_simp; /-> u : ℝ  ⊢ u * (θ + ↑x - θ) = u * ↑x -/ ring]
  --> ⊢ … ∧ ↑ea + |(↑ua - 2 ^ 62) / (θ + ↑x) * ↑x| + … ≤ ↑ea + (↑(q * x / 8) + 1)
  simp only [abs_mul, abs_div, abs_sgn hσ, one_mul, hnu, abs_of_pos θ0, abs_of_pos θx, Nat.abs_cast]
  --> ⊢ θ + ε < θ + ↑x ∧ ↑ea + ↑nu / (θ + ↑x) * ↑x + ↑nu / (θ + ↑x) * ε ≤ ↑ea + (↑(q * x / 8) + 1)
  have : nu / (θ + x) ≤ q / 16 := by rw [div_le_iff₀ θx]; /-> ⊢ ↑nu ≤ ↑q / 16 * (θ + ↑x) -/ nlinarith only [b7, hθ, b6, q.cast_nonneg (α := ℝ)]
  exact ⟨by gcongr, by grw [εx, this]; /-> ⊢ ↑ea + ↑q / 16 * ↑x + ↑q / 16 * ↑x ≤ ↑ea + (↑(q * x / 8) + 1) -/ linarith only [b8.2]⟩

#pause
theorem Side.Fits.out {s : Side} (h : s.Fits) : s.w + 4 ≤ s.X ∧ s.X + (s.w + 4) ≤ 2 * s.lim := by simp only [Fits, span, Ops.eq] at h; /-> h : max s.X (2 * s.lim - s.X) + (s.w + 4) - s.lim ≤ s.lim -/ omega

#pause
theorem Side.Fits.cast {s : Side} (h : s.Fits) (le : s.lim ≤ 2 ^ 60) : s.W - 2 ^ 60 = sgn s.sign * s.w ∧ (s.N - 2 ^ 60 : ℝ) = s.X - s.lim := by
  obtain ⟨_, _⟩ := h.out
  --> left✝ : s.w + 4 ≤ s.X;  right✝ : s.X + (s.w + 4) ≤ 2 * s.lim
  rw [W, N, sgn, Nat.cast_add, Nat.cast_sub (by omega), Nat.cast_sub (by omega)]
  --> ⊢ ↑(2 ^ 60 + 2 * (s.sign * s.w)) - ↑s.w - 2 ^ 60 = (2 * ↑s.sign - 1) * ↑s.w ∧ ↑(2 ^ 60) - ↑s.lim + ↑s.X - 2 ^ 60 = ↑s.X - ↑s.lim
  constructor <;> push_cast <;> ring

#pause
theorem Side.Fits.abs {s : Side} (h : s.Fits) (le : s.lim ≤ 2 ^ 60) (hs : s.sign < 2) : |(s.W - 2 ^ 60 : ℝ)| + |(s.N - 2 ^ 60 : ℝ)| + 4 ≤ s.span := by
  rw [(h.cast le).1, (h.cast le).2, abs_mul, abs_sgn hs, Nat.abs_cast]
  --> ⊢ 1 * ↑s.w + |↑s.X - ↑s.lim| + 4 ≤ ↑s.span
  have : s.X + s.w + 4 ≤ s.span + s.lim ∧ s.lim + s.w + 4 ≤ s.span + s.X := by simp only [span, Ops.eq]; /-> ⊢ s.X + s.w + 4 ≤ max s.X (2 * s.lim - s.X) + (s.w + 4) - s.lim + s.lim ∧ s.lim + s.w + 4 ≤ max s.X (2 * s.lim - s.X) + (s.w + 4) - s.lim + s.X -/ omega
  generalize s.span = l at this
  --> l : ℕ;  this : s.X + s.w + 4 ≤ l + s.lim ∧ s.lim + s.w + 4 ≤ l + s.X
  --> ⊢ 1 * ↑s.w + |↑s.X - ↑s.lim| + 4 ≤ ↑l
  rify at this
  --> this : ↑s.X + ↑s.w + 4 ≤ ↑l + ↑s.lim ∧ ↑s.lim + ↑s.w + 4 ≤ ↑l + ↑s.X
  rcases abs_choice (s.X - s.lim : ℝ) with e | e <;> linarith only [e, this.1, this.2]

#pause
theorem side_spec {a : Axis} {K i n dn : ℕ} (hg : a.g < 29 ∧ a.lim = a.R * 2 ^ a.g ∧ a.lim ≤ 2 ^ 60) (hK : K ≤ 30) (hd : pow (32 - a.g + K) ≤ dn) (h : (a.side K i n).Fits) :
    0 < n ∧ ((a.side K i n).N - 2 ^ 60 : ℝ) / 2 ^ a.g = n - 2 ^ 62 ∧
    ∃ L, 2 ^ K * ((a.side K i n).W - 2 ^ 60) / 2 ^ a.g = sgn (a.v / 2 ^ 62) * L ∧ 0 < L ∧ L - size a.v - i ∈ Set.Ioc (0 : ℝ) dn := by
  obtain ⟨hg, h1, le⟩ := hg
  --> hg : a.g < 29;  h1 : a.lim = a.R * 2 ^ a.g;  le : a.lim ≤ 2 ^ 60
  rw [(h.cast le).1, (h.cast le).2]
  --> ⊢ 0 < n ∧ (↑(a.side K i n).X - ↑(a.side K i n).lim) / 2 ^ a.g = ↑n - 2 ^ 62 ∧ ∃ L, 2 ^ K * (sgn (a.side K i n).sign * ↑(a.side K i n).w) / 2 ^ a.g = sgn (a.v / 2 ^ 62) * L ∧ …
  have e : 2 ^ K * pow (32 - K + a.g) = 2 ^ a.g * pow (32 - a.g + K) := by rw [← pow_add, ← pow_add]; /-> ⊢ 2 ^ (K + (32 - K + a.g - 32)) = 2 ^ (a.g + (32 - a.g + K - 32)) -/ exact congrArg _ (by omega)
  have u1 : 1 ≤ pow (32 - K + a.g) := Nat.one_le_two_pow
  have d1 : 1 ≤ pow (32 - a.g + K) := Nat.one_le_two_pow
  obtain ⟨h2, h3⟩ := h.out
  --> h2 : (a.side K i n).w + 4 ≤ (a.side K i n).X
  --> h3 : (a.side K i n).X + ((a.side K i n).w + 4) ≤ 2 * (a.side K i n).lim
  clear h
  have k (x) : (if K ≤ a.g then x * pow (32 - K + a.g) else x / pow (32 - a.g + K)) = x * pow (32 - K + a.g) / pow (32 - a.g + K) := by
    split
    --> h✝ : K ≤ a.g  ⊢ x * pow (32 - K + a.g) = x * pow (32 - K + a.g) / pow (32 - a.g + K)
    exacts [by simp [pow, show 32 - a.g + K ≤ 32 by omega], by simp [pow, show 32 - K + a.g ≤ 32 by omega]]
  simp only [pow_eq, Ops.eq, h1, k] at le h2 h3 ⊢
  --> le : a.R * 2 ^ a.g ≤ 2 ^ 60
  --> h2 : (size a.v + i) * pow (32 - K + a.g) / pow (32 - a.g + K) + 1 + 4 ≤ min (n + a.R - 2 ^ 62) (2 * a.R) * 2 ^ a.g
  --> h3 : min (n + a.R - 2 ^ 62) (2 * a.R) * 2 ^ a.g + ((size a.v + i) * pow (32 - K + a.g) / pow (32 - a.g + K) + 1 + 4) ≤ 2 * (a.R * 2 ^ a.g)
  --> ⊢ 0 < n ∧ (↑(min (n + a.R - 2 ^ 62) (2 * a.R) * 2 ^ a.g) - ↑(a.R * 2 ^ a.g)) / 2 ^ a.g = ↑n - 2 ^ 62 ∧ ∃ L, 2 ^ K * (sgn (a.v / 2 ^ 62) * ↑((size a.v + i) * pow (32 - K + a.g) / pow (32 - a.g + K) + 1)) / 2 ^ a.g = sgn (a.v / 2 ^ 62) * L ∧ …
  clear k
  generalize size a.v = l, ex : n + a.R - _ = x, eu : pow (32 - K + a.g) = u, ed : pow (32 - a.g + K) = d at h2 h3 hd e u1 d1 ⊢
  --> l x u d : ℕ;  ex : n + a.R - 2 ^ 62 = x;  eu : pow (32 - K + a.g) = u;  ed : pow (32 - a.g + K) = d
  --> h2 : (l + i) * u / d + 1 + 4 ≤ min x (2 * a.R) * 2 ^ a.g
  --> h3 : min x (2 * a.R) * 2 ^ a.g + ((l + i) * u / d + 1 + 4) ≤ 2 * (a.R * 2 ^ a.g);  hd : d ≤ dn
  --> e : 2 ^ K * u = 2 ^ a.g * d;  u1 : 1 ≤ u;  d1 : 1 ≤ d
  --> ⊢ 0 < n ∧ (↑(min x (2 * a.R) * 2 ^ a.g) - ↑(a.R * 2 ^ a.g)) / 2 ^ a.g = ↑n - 2 ^ 62 ∧ ∃ L, 2 ^ K * (sgn (a.v / 2 ^ 62) * ↑((l + i) * u / d + 1)) / 2 ^ a.g = sgn (a.v / 2 ^ 62) * L ∧ 0 < L ∧ L - ↑l - ↑i ∈ Set.Ioc 0 ↑dn
  have f := fl ((l + i) * u) d1
  --> f : ↑((l + i) * u / d) * ↑d ≤ ↑((l + i) * u) ∧ ↑((l + i) * u) < ↑((l + i) * u / d) * ↑d + ↑d
  generalize (l + i) * u / d = w at h2 h3 f ⊢
  --> w : ℕ;  h2 : w + 1 + 4 ≤ min x (2 * a.R) * 2 ^ a.g
  --> h3 : min x (2 * a.R) * 2 ^ a.g + (w + 1 + 4) ≤ 2 * (a.R * 2 ^ a.g)
  --> f : ↑w * ↑d ≤ ↑((l + i) * u) ∧ ↑((l + i) * u) < ↑w * ↑d + ↑d
  --> ⊢ 0 < n ∧ … ∧ ∃ L, 2 ^ K * (sgn (a.v / 2 ^ 62) * ↑(w + 1)) / 2 ^ a.g = sgn (a.v / 2 ^ 62) * L ∧ 0 < L ∧ L - ↑l - ↑i ∈ Set.Ioc 0 ↑dn
  have := Nat.le_mul_of_pos_right a.R (Nat.two_pow_pos a.g)
  --> this : a.R ≤ a.R * 2 ^ a.g
  have := Nat.pos_of_mul_pos_right ((Nat.succ_pos _).trans_le h2)
  --> this : 0 < min x (2 * a.R)
  have : min x (2 * a.R) < 2 * a.R := Nat.lt_of_mul_lt_mul_right (a := 2 ^ a.g) (by rw [mul_assoc]; /-> ⊢ min x (2 * a.R) * 2 ^ a.g < 2 * (a.R * 2 ^ a.g) -/ omega)
  obtain ⟨n0, hx, this⟩ : 0 < n ∧ x ≤ 2 * a.R ∧ n + a.R = 2 ^ 62 + x := by omega
  rw [min_eq_left hx]
  --> ⊢ 0 < n ∧ (↑(x * 2 ^ a.g) - ↑(a.R * 2 ^ a.g)) / 2 ^ a.g = ↑n - 2 ^ 62 ∧ …
  clear le h1 h2 h3 ex
  rify at this u1 e
  --> this : ↑n + ↑a.R = 2 ^ 62 + ↑x;  u1 : 1 ≤ ↑u;  e : 2 ^ K * ↑u = 2 ^ a.g * ↑d
  refine ⟨n0, by push_cast; field_simp; linarith only [this], (w + 1) * d / u, by push_cast; field_simp; linear_combination sgn _ * e, ?_⟩
  --> ⊢ 0 < (↑w + 1) * ↑d / ↑u ∧ (↑w + 1) * ↑d / ↑u - ↑l - ↑i ∈ Set.Ioc 0 ↑dn
  push_cast at f
  --> f : ↑w * ↑d ≤ (↑l + ↑i) * ↑u ∧ (↑l + ↑i) * ↑u < ↑w * ↑d + ↑d
  have : (l + i : ℝ) < (w + 1) * d / u := by rw [lt_div_iff₀ (by positivity)]; /-> ⊢ (↑l + ↑i) * ↑u < (↑w + 1) * ↑d -/ linarith only [f.2]
  refine ⟨this.trans_le' (by positivity), by linarith only [this], ?_⟩
  --> ⊢ (↑w + 1) * ↑d / ↑u - ↑l - ↑i ≤ ↑dn
  grw [sub_sub, sub_le_iff_le_add, div_le_iff₀ (by positivity), ← hd]
  --> ⊢ (↑w + 1) * ↑d ≤ (↑d + (↑l + ↑i)) * ↑u
  nlinarith only [f.1, u1, d.cast_nonneg (α := ℝ)]

#pause
theorem tilt_spec {io la c : ℕ} (h : 0 < tilt io la c) : (tilt io la c * (la + c) + 2 ^ 61 * c : ℝ) ≤ io * la := by
  rcases c.eq_zero_or_pos with rfl | hc
  --> h : 0 < tilt io la 0  ⊢ ↑(tilt io la 0) * (↑la + ↑0) + 2 ^ 61 * ↑0 ≤ ↑io * ↑la
  · simp [tilt]
  --> hc : c > 0
  have e : tilt io la c + _ = io := Nat.sub_add_cancel (Nat.lt_of_sub_pos h).le
  --> e : tilt io la c + ((io + 2 ^ 61) / (la + c) + 1) * c = io
  have := Nat.mul_le_mul_right c (Nat.lt_mul_div_succ (io + 2 ^ 61) (show 0 < la + c by omega)).le
  --> this : (io + 2 ^ 61) * c ≤ (la + c) * ((io + 2 ^ 61) / (la + c) + 1) * c
  generalize tilt io la c = t, (io + 2 ^ 61) / (la + c) + 1 = q at e this
  --> t q : ℕ;  e : t + q * c = io;  this : (io + 2 ^ 61) * c ≤ (la + c) * q * c
  --> ⊢ ↑t * (↑la + ↑c) + 2 ^ 61 * ↑c ≤ ↑io * ↑la
  norm_cast; subst e; /-> h : 0 < tilt (t + q * c) la c;  this : (t + q * c + 2 ^ 61) * c ≤ (la + c) * q * c  ⊢ t * (la + c) + 2 ^ 61 * c ≤ (t + q * c) * la -/ linarith only [this]

#pause
noncomputable def Sides (K io io' : ℕ) (f g : ℝ × ℝ → ℝ) (a b : Axis) (s t : Side) : Prop :=
  Into (io / 2 ^ 61) (io' / 2 ^ 61) f (2 ^ K * (s.W - 2 ^ 60) / 2 ^ a.g) ((s.N - 2 ^ 60) / 2 ^ a.g)
    g (2 ^ K * (t.W - 2 ^ 60) / 2 ^ b.g) ((t.N - 2 ^ 60) / 2 ^ b.g)

variable {a b : Axis} {f g : ℝ × ℝ → ℝ} {grain K io dn m : ℕ}

theorem sides_of_le {r : Absorbed} (ha : a.Has f) (hb : b.Has g) (hK : K ≤ 30) (hio : io ≤ 2 ^ 62) (hl : size b.v ≤ size a.v)
    (em : slope (size a.v) (size b.v) = m) (ed : max (pow (32 - a.g + K)) (pow (32 - b.g + K)) = dn)
    (hr : r = absorb grain K dn (size a.v) m (size a.u) a.u b.u a.e b.e (across b.u (scale (size a.u) m) (a.v / 2 ^ 62 + b.v / 2 ^ 62 + a.u / 2 ^ 62)))
    (fa : (a.side K r.ia r.na).Fits) (fb : (b.side K (scale r.ia m) r.nb).Fits) (pos : 0 < tilt io (size a.v) (r.ia + dn)) :
    Sides K io (tilt io (size a.v) (r.ia + dn)) f g a b (a.side K r.ia r.na) (b.side K (scale r.ia m) r.nb) := by
  obtain ⟨-, Na, La, Va, a0, hLa⟩ := side_spec ha.g hK (ed ▸ le_max_left ..) fa
  --> Na : (↑(a.side K r.ia r.na).N - 2 ^ 60) / 2 ^ a.g = ↑r.na - 2 ^ 62;  La : ℝ
  --> Va : 2 ^ K * (↑(a.side K r.ia r.na).W - 2 ^ 60) / 2 ^ a.g = sgn (a.v / 2 ^ 62) * La;  a0 : 0 < La
  --> hLa : La - ↑(size a.v) - ↑r.ia ∈ Set.Ioc 0 ↑dn
  obtain ⟨nb, Nb, Lb, Vb, b0, hLb⟩ := side_spec hb.g hK (ed ▸ le_max_right ..) fb
  --> nb : 0 < r.nb;  Nb : (↑(b.side K (scale r.ia m) r.nb).N - 2 ^ 60) / 2 ^ b.g = ↑r.nb - 2 ^ 62;  Lb : ℝ
  --> Vb : 2 ^ K * (↑(b.side K (scale r.ia m) r.nb).W - 2 ^ 60) / 2 ^ b.g = sgn (b.v / 2 ^ 62) * Lb
  --> b0 : 0 < Lb;  hLb : Lb - ↑(size b.v) - ↑(scale r.ia m) ∈ Set.Ioc 0 ↑dn
  obtain ⟨ρ, ρ0, rfl⟩ : ∃ ρ > 0, ρ * La = Lb := ⟨_, by positivity, div_mul_cancel₀ _ a0.ne'⟩
  obtain ⟨m1, hm⟩ := em ▸ slope_spec hl
  --> m1 : m ≤ 2 ^ 31;  hm : |↑(size b.v) - ↑m / 2 ^ 31 * ↑(size a.v)| ≤ ↑(size a.v) / 2 ^ 30
  obtain ⟨c1, c2⟩ := slope_close (by positivity) (div_le_one_of_le₀ (mod_cast m1) (by positivity)) (Nat.cast_nonneg _) (Nat.cast_nonneg _)
    hm (scale_spec r.ia m).2 hLa hLb
  --> c1 : |↑(size b.v) - ρ * ↑(size a.v)| ≤ ↑r.ia / 2 ^ 30 + ↑dn / 2 ^ 30 + ↑dn + 1
  --> c2 : ∀ x ≥ 0, ∀ k > 0, x ≤ (↑(size a.v) + ↑r.ia) * k → |ρ * x - ↑m / 2 ^ 31 * x| ≤ x / 2 ^ 30 + k * (↑dn + 1)
  obtain ⟨sa, va⟩ := size_spec ha.v
  --> sa : a.v / 2 ^ 62 < 2;  va : ↑a.v - 2 ^ 62 = sgn (a.v / 2 ^ 62) * ↑(size a.v)
  obtain ⟨sb, vb⟩ := size_spec hb.v
  --> sb : b.v / 2 ^ 62 < 2;  vb : ↑b.v - 2 ^ 62 = sgn (b.v / 2 ^ 62) * ↑(size b.v)
  obtain ⟨su, ua⟩ := size_spec ha.u
  --> su : a.u / 2 ^ 62 < 2;  ua : ↑a.u - 2 ^ 62 = sgn (a.u / 2 ^ 62) * ↑(size a.u)
  obtain ⟨t1, t2⟩ := across_spec hb.u.2 (((scale_spec (size a.u) m).1 m1).trans_lt (Nat.mod_lt _ (by positivity))) sa sb su
  --> t1 : across b.u (scale (size a.u) m) (a.v / 2 ^ 62 + b.v / 2 ^ 62 + a.u / 2 ^ 62) < 2 ^ 64
  --> t2 : ↑(across b.u (scale (size a.u) m) (a.v / 2 ^ 62 + b.v / 2 ^ 62 + a.u / 2 ^ 62)) - 2 ^ 63 = ↑b.u - 2 ^ 62 - sgn (a.v / 2 ^ 62) * sgn (b.v / 2 ^ 62) * sgn (a.u / 2 ^ 62) * ↑(scale (size a.u) m)
  have tt := (scale_spec (size a.u) m).2
  --> tt : |↑(scale (size a.u) m) - ↑m / 2 ^ 31 * ↑(size a.u)| ≤ 1
  have hι := tilt_spec pos
  --> hι : ↑(tilt io (size a.v) (r.ia + dn)) * (↑(size a.v) + ↑(r.ia + dn)) + 2 ^ 61 * ↑(r.ia + dn) ≤ ↑io * ↑(size a.v)
  have io0 : 0 < io := pos.trans_le (Nat.sub_le ..)
  have hea : a.e ≤ size a.v + r.ia := le_add_left (hr ▸ Nat.le_add_right ..)
  rw [Sides, Na, Nb, Va, Vb]
  --> ⊢ Into (↑io / 2 ^ 61) (↑(tilt io (size a.v) (r.ia + dn)) / 2 ^ 61) f (sgn (a.v / 2 ^ 62) * La) (↑r.na - 2 ^ 62) g (sgn (b.v / 2 ^ 62) * (ρ * La)) (↑r.nb - 2 ^ 62)
  clear fa fb em hm hLb hl
  generalize tilt _ _ _ = io', across _ _ _ = tw at *
  --> io' tw : ℕ;  hr : r = absorb grain K dn (size a.v) m (size a.u) a.u b.u a.e b.e tw;  pos : 0 < io'
  --> t1 : tw < 2 ^ 64;  t2 : ↑tw - 2 ^ 63 = …
  --> hι : ↑io' * (↑(size a.v) + ↑(r.ia + dn)) + 2 ^ 61 * ↑(r.ia + dn) ≤ ↑io * ↑(size a.v)
  --> ⊢ Into (↑io / 2 ^ 61) (↑io' / 2 ^ 61) f (sgn (a.v / 2 ^ 62) * La) (↑r.na - 2 ^ 62) g (sgn (b.v / 2 ^ 62) * (ρ * La)) (↑r.nb - 2 ^ 62)
  generalize scale (size a.u) m = t at *
  --> t : ℕ;  tt : |↑t - ↑m / 2 ^ 31 * ↑(size a.u)| ≤ 1
  --> t2 : ↑tw - 2 ^ 63 = ↑b.u - 2 ^ 62 - sgn (a.v / 2 ^ 62) * sgn (b.v / 2 ^ 62) * sgn (a.u / 2 ^ 62) * ↑t
  generalize size a.u = nu, a.u / 2 ^ 62 = γ, a.v / 2 ^ 62 = α, b.v / 2 ^ 62 = β, size a.v = la, size b.v = lb at *
  --> nu γ α β la lb : ℕ;  Va : 2 ^ K * (↑(a.side K r.ia r.na).W - 2 ^ 60) / 2 ^ a.g = sgn α * La
  --> hLa : La - ↑la - ↑r.ia ∈ Set.Ioc 0 ↑dn
  --> Vb : 2 ^ K * (↑(b.side K (scale r.ia m) r.nb).W - 2 ^ 60) / 2 ^ b.g = sgn β * (ρ * La)
  --> c1 : |↑lb - ρ * ↑la| ≤ ↑r.ia / 2 ^ 30 + ↑dn / 2 ^ 30 + ↑dn + 1
  --> c2 : ∀ x ≥ 0, ∀ k > 0, x ≤ (↑la + ↑r.ia) * k → |ρ * x - ↑m / 2 ^ 31 * x| ≤ x / 2 ^ 30 + k * (↑dn + 1)
  --> sa : α < 2;  va : ↑a.v - 2 ^ 62 = sgn α * ↑la;  sb : β < 2;  vb : ↑b.v - 2 ^ 62 = sgn β * ↑lb
  --> su : γ < 2;  ua : ↑a.u - 2 ^ 62 = sgn γ * ↑nu;  hea : a.e ≤ la + r.ia
  --> hr : r = absorb grain K dn la m nu a.u b.u a.e b.e tw
  --> hι : ↑io' * (↑la + ↑(r.ia + dn)) + 2 ^ 61 * ↑(r.ia + dn) ≤ ↑io * ↑la
  --> tt : |↑t - ↑m / 2 ^ 31 * ↑nu| ≤ 1;  t2 : ↑tw - 2 ^ 63 = ↑b.u - 2 ^ 62 - sgn α * sgn β * sgn γ * ↑t
  --> ⊢ Into (↑io / 2 ^ 61) (↑io' / 2 ^ 61) f (sgn α * La) (↑r.na - 2 ^ 62) g (sgn β * (ρ * La)) (↑r.nb - 2 ^ 62)
  have sg (x) : |sgn α * sgn β * x| = |x| := by simp [abs_sgn, sa, sb]
  have s2 := sgn_sgn sa (sgn β * ρ)
  --> s2 : sgn α * (sgn α * (sgn β * ρ)) = sgn β * ρ
  have aV {x} (h : 0 ≤ x) : |sgn α * x| = x := by simpa [abs_sgn sa]
  obtain ⟨τ', e, thick, hc⟩ := absorb_spec (ρ := sgn α * sgn β * ρ) hr (by rintro rfl; simp [← ed, pow]) ha.e t1 (by simp [ua, abs_sgn su])
    (sub_add_cancel ..).symm nb (fun k hk h => by
      --> k : ℝ;  hk : k > 0;  h : ↑nu ≤ (↑la + ↑r.ia) * k
      --> ⊢ |↑tw - 2 ^ 63 - (↑b.u - 2 ^ 62 - sgn α * sgn β * ρ * (↑a.u - 2 ^ 62))| ≤ ↑nu / 2 ^ 30 + k * (↑dn + 1) + 1
      rw [t2, ua, sub_sub_sub_cancel_left, mul_assoc, mul_assoc _ _ (t : ℝ), ← mul_sub, sg, mul_left_comm, ← mul_sub, abs_mul, abs_sgn su]
      --> ⊢ 1 * |ρ * ↑nu - ↑t| ≤ ↑nu / 2 ^ 30 + k * (↑dn + 1) + 1
      grw [abs_sub_le _ (m / 2 ^ 31 * nu : ℝ), c2 _ nu.cast_nonneg k hk h, abs_sub_comm, tt, one_mul]) le_rfl
  --> τ' : ℝ;  e : ↑r.nb - 2 ^ 62 = τ' + sgn α * sgn β * ρ * (↑r.na - 2 ^ 62)
  --> thick : |↑b.u - 2 ^ 62 - sgn α * sgn β * ρ * (↑a.u - 2 ^ 62)| + (↑b.e + ↑m / 2 ^ 31 * ↑a.e + ↑a.e / 2 ^ 30 + 9 * ↑dn + 9 + (↑r.ia + ↑dn) / 2 ^ 27) < |τ'|
  --> hc : ↑a.e + |↑a.u - 2 ^ 62 - (↑r.na - 2 ^ 62) / τ' * (↑b.u - 2 ^ 62 - sgn α * sgn β * ρ * (↑a.u - 2 ^ 62))| + |(↑r.na - 2 ^ 62) / τ'| * (↑b.e + ↑m / 2 ^ 31 * ↑a.e + ↑a.e / 2 ^ 30 + 9 * ↑dn + 9 + (↑r.ia + ↑dn) / 2 ^ 27) ≤ ↑r.ia
  refine into_of_le ha.small hb.small (by linear_combination -La * s2) (sub_add_cancel ..).symm e ?_ thick hc ?_ (by positivity)
    (by grw [hio]; norm_num) (by positivity) ?_
  --> ⊢ ↑b.e + |sgn α * sgn β * ρ| * ↑a.e + |↑b.v - 2 ^ 62 - sgn α * sgn β * ρ * (↑a.v - 2 ^ 62)| * 2 ≤ ↑b.e + ↑m / 2 ^ 31 * ↑a.e + ↑a.e / 2 ^ 30 + 9 * ↑dn + 9 + (↑r.ia + ↑dn) / 2 ^ 27
  · rw [va, vb, sg, abs_of_pos ρ0, show _ - _ = sgn β * (lb - ρ * la) by linear_combination -la * s2, abs_mul, abs_sgn sb]
    --> ⊢ ↑b.e + ρ * ↑a.e + 1 * |↑lb - ρ * ↑la| * 2 ≤ …
    linarith only [c1, abs_nonneg (lb - ρ * la), le_of_abs_le (c2 _ a.e.cast_nonneg 1 one_pos (by rw [mul_one]; /-> ⊢ ↑a.e ≤ ↑la + ↑r.ia -/ exact_mod_cast hea))]
  --> ⊢ |↑a.v - 2 ^ 62| + ↑r.ia < |sgn α * La|
  all_goals rw [va, aV a0.le, aV la.cast_nonneg]
  --> ⊢ ↑la + ↑r.ia < La
  · linarith only [hLa.1]
  --> ⊢ ↑io' / 2 ^ 61 * La + ↑r.ia ≤ ↑io / 2 ^ 61 * ↑la
  · push_cast at hι
    --> hι : ↑io' * (↑la + (↑r.ia + ↑dn)) + 2 ^ 61 * (↑r.ia + ↑dn) ≤ ↑io * ↑la
    nlinarith only [hι, hLa.2, io'.cast_nonneg (α := ℝ), dn.cast_nonneg (α := ℝ)]

#pause
seal Side.span in
theorem glue_spec {G : Glue} (ha : a.Has f) (hb : b.Has g) (hK : K ≤ 30) (hio : io ≤ 2 ^ 62) (e : glue grain a b K io = G) :
    G.a.Fits → G.b.Fits → 0 < G.io → Sides K io G.io f g a b G.a G.b := by
  by_cases c : size a.v < size b.v
  --> c : size a.v < size b.v
  · simp only [glue, Ops.eq (size a.v), Ops.eq (pow (32 - a.g + K)), if_pos c, max_eq_right c.le, min_eq_left c.le] at e
    rw [add_comm (a.v / _)] at e
    subst e
    exact fun fa fb h => (sides_of_le hb ha hK hio c.le rfl (max_comm ..) rfl fb fa h).symm
  --> c : ¬size a.v < size b.v
  · simp only [glue, Ops.eq (size a.v), Ops.eq (pow (32 - a.g + K)), if_neg c, max_eq_left (not_lt.1 c), min_eq_right (not_lt.1 c)] at e
    subst e
    exact sides_of_le ha hb hK hio (not_lt.1 c) rfl rfl rfl

#pause
end
end Hn.U.Walk


end

section -- 2.U.Walk.Jump
namespace Hn.U.Walk
open Walk.Fix
noncomputable section
variable [Ops ]
set_option allowUnsafeReducibility true
seal Nat.add Nat.sub Nat.mul Fix.Prog.out

theorem image_spec {p q v w : ℕ} (hp : p < 2 ^ 61) (hq : q < 2 ^ 61) (hv : v ∈ Set.Ioo 3 (2 ^ 61 - 3)) (hw : w ∈ Set.Ioo 3 (2 ^ 61 - 3)) :
    |((image p q v w % 2 ^ 62 : ℕ) - 2 ^ 61 - ((p - 2 ^ 60) * (v - 2 ^ 60) + (q - 2 ^ 60) * (w - 2 ^ 60)) / 2 ^ 60 : ℝ)| ≤ 2 := by
  have key {p v} (hp : p < 2 ^ 61) (hv : 3 < v ∧ v < 2 ^ 61 - 3) : ∃ a b c, (p % 2 ^ 61 = p ∧ v % 2 ^ 61 = v ∧
      p / 2 ^ 30 * (v / 2 ^ 30) = a ∧ p / 2 ^ 30 * (v % 2 ^ 30) = b ∧ p % 2 ^ 30 * (v / 2 ^ 30) = c) ∧ b + c < 2 ^ 62 ∧ v < 2 ^ 61 ∧
      2 ^ 60 * a + 2 ^ 30 * (b + c) ≤ p * v ∧ p * v < 2 ^ 60 * (a + 1) + 2 ^ 30 * (b + c) ∧
      p * v + 2 ^ 62 ≤ 2 ^ 60 * (p + v) ∧ 2 ^ 60 * (p + v + 4) ≤ p * v + 2 ^ 121 := by
    have h : v + 3 < 2 ^ 61 := by omega
    have e := congrArg₂ (· * ·) (Nat.div_add_mod p (2 ^ 30)) (Nat.div_add_mod v (2 ^ 30))
    --> e : (2 ^ 30 * (p / 2 ^ 30) + p % 2 ^ 30) * (2 ^ 30 * (v / 2 ^ 30) + v % 2 ^ 30) = p * v
    have hi {x} (h : x < 2 ^ 61) : x / 2 ^ 30 < 2 ^ 31 := by omega
    have lo (x) := Nat.mod_lt x (Nat.two_pow_pos 30)
    --> lo : ∀ (x : ℕ), x % 2 ^ 30 < 2 ^ 30
    refine ⟨_, _, _, ⟨by omega, by omega, rfl, rfl, rfl⟩, ?_, by omega, ?_, ?_, ?_, ?_⟩
    --> ⊢ p / 2 ^ 30 * (v % 2 ^ 30) + p % 2 ^ 30 * (v / 2 ^ 30) < 2 ^ 62
    · linarith only [Nat.mul_lt_mul'' (hi hp) (lo v), Nat.mul_lt_mul'' (lo p) (@hi v (by omega))]
    --> ⊢ 2 ^ 60 * (p / 2 ^ 30 * (v / 2 ^ 30)) + 2 ^ 30 * (p / 2 ^ 30 * (v % 2 ^ 30) + p % 2 ^ 30 * (v / 2 ^ 30)) ≤ p * v
    · linarith only [e, (p % 2 ^ 30 * (v % 2 ^ 30)).zero_le]
    --> ⊢ p * v < 2 ^ 60 * (p / 2 ^ 30 * (v / 2 ^ 30) + 1) + 2 ^ 30 * (p / 2 ^ 30 * (v % 2 ^ 30) + p % 2 ^ 30 * (v / 2 ^ 30))
    · linarith only [e, Nat.mul_lt_mul'' (lo p) (lo v)]
    --> ⊢ p * v + 2 ^ 62 ≤ 2 ^ 60 * (p + v)
    all_goals nlinarith only [hp, h, hv.1]
  obtain ⟨a, b, c, e1, h1⟩ := key hp hv
  --> a b c : ℕ
  --> e1 : p % 2 ^ 61 = p ∧ v % 2 ^ 61 = v ∧ p / 2 ^ 30 * (v / 2 ^ 30) = a ∧ p / 2 ^ 30 * (v % 2 ^ 30) = b ∧ p % 2 ^ 30 * (v / 2 ^ 30) = c
  --> h1 : b + c < 2 ^ 62 ∧ v < 2 ^ 61 ∧ 2 ^ 60 * a + 2 ^ 30 * (b + c) ≤ p * v ∧ p * v < 2 ^ 60 * (a + 1) + 2 ^ 30 * (b + c) ∧ p * v + 2 ^ 62 ≤ 2 ^ 60 * (p + v) ∧ 2 ^ 60 * (p + v + 4) ≤ p * v + 2 ^ 121
  obtain ⟨a', b', c', e2, h2⟩ := key hq hw
  --> a' b' c' : ℕ
  --> e2 : q % 2 ^ 61 = q ∧ w % 2 ^ 61 = w ∧ q / 2 ^ 30 * (w / 2 ^ 30) = a' ∧ q / 2 ^ 30 * (w % 2 ^ 30) = b' ∧ q % 2 ^ 30 * (w / 2 ^ 30) = c'
  --> h2 : b' + c' < 2 ^ 62 ∧ w < 2 ^ 61 ∧ 2 ^ 60 * a' + 2 ^ 30 * (b' + c') ≤ q * w ∧ q * w < 2 ^ 60 * (a' + 1) + 2 ^ 30 * (b' + c') ∧ q * w + 2 ^ 62 ≤ 2 ^ 60 * (q + w) ∧ 2 ^ 60 * (q + w + 4) ≤ q * w + 2 ^ 121
  clear key hv hw
  have f1 := Nat.div_mul_le_self (b + c + b' + c') (2 ^ 30)
  --> f1 : (b + c + b' + c') / 2 ^ 30 * 2 ^ 30 ≤ b + c + b' + c'
  have f2 := Nat.lt_div_mul_add (a := b + c + b' + c') (Nat.two_pow_pos 30)
  --> f2 : b + c + b' + c' < (b + c + b' + c') / 2 ^ 30 * 2 ^ 30 + 2 ^ 30
  simp only [image, e1, e2, (Ops.eq ..).2.2.2.1, Nat.sub_sub]
  --> ⊢ |↑((a ∔ a' ∔ (b ∔ c ∔ b' ∔ c') / 2 ^ 30 ∔ (2 ^ 63 + 2 - (p + q + (v ∔ w)))) % 2 ^ 62) - 2 ^ 61 - …| ≤ 2
  clear e1 e2
  rw [@Ops.add_eq _ b, @Ops.add_eq _ _ b', @Ops.add_eq _ _ c', @Ops.add_eq _ a, @Ops.add_eq _ v, @Ops.add_eq _ (a + a')]
  any_goals linarith
  --> ⊢ |↑((a + a' + (b + c + b' + c') / 2 ^ 30 ∔ (2 ^ 63 + 2 - (p + q + (v + w)))) % 2 ^ 62) - 2 ^ 61 - …| ≤ 2
  have f3 := @Nat.sub_add_cancel (2 ^ 63 + 2) (p + q + (v + w)) (by linarith)
  --> f3 : 2 ^ 63 + 2 - (p + q + (v + w)) + (p + q + (v + w)) = 2 ^ 63 + 2
  generalize (b + c + b' + c') / _ = m, _ - (p + q + _) = n at f1 f2 f3 ⊢
  --> m n : ℕ;  f1 : m * 2 ^ 30 ≤ b + c + b' + c';  f2 : b + c + b' + c' < m * 2 ^ 30 + 2 ^ 30
  --> f3 : n + (p + q + (v + w)) = 2 ^ 63 + 2  ⊢ |↑((a + a' + m ∔ n) % 2 ^ 62) - 2 ^ 61 - …| ≤ 2
  obtain ⟨r, e⟩ := @Nat.le.dest (2 ^ 62) (a + a' + m + n) (by linarith)
  --> r : ℕ;  e : 2 ^ 62 + r = a + a' + m + n
  rw [Ops.add_eq (by linarith), ← e, Nat.add_mod_left, Nat.mod_eq_of_lt (by linarith), abs_le]
  --> ⊢ -2 ≤ ↑r - 2 ^ 61 - … ∧ ↑r - 2 ^ 61 - ((↑p - 2 ^ 60) * (↑v - 2 ^ 60) + (↑q - 2 ^ 60) * (↑w - 2 ^ 60)) / 2 ^ 60 ≤ 2
  rify at h1 h2 f1 f2 f3 e
  --> h1 : ↑b + ↑c < 2 ^ 62 ∧ ↑v < 2 ^ 61 ∧ 2 ^ 60 * ↑a + 2 ^ 30 * (↑b + ↑c) ≤ ↑p * ↑v ∧ ↑p * ↑v < 2 ^ 60 * (↑a + 1) + 2 ^ 30 * (↑b + ↑c) ∧ ↑p * ↑v + 2 ^ 62 ≤ 2 ^ 60 * (↑p + ↑v) ∧ 2 ^ 60 * (↑p + ↑v + 4) ≤ ↑p * ↑v + 2 ^ 121
  --> h2 : ↑b' + ↑c' < 2 ^ 62 ∧ ↑w < 2 ^ 61 ∧ 2 ^ 60 * ↑a' + 2 ^ 30 * (↑b' + ↑c') ≤ ↑q * ↑w ∧ ↑q * ↑w < 2 ^ 60 * (↑a' + 1) + 2 ^ 30 * (↑b' + ↑c') ∧ ↑q * ↑w + 2 ^ 62 ≤ 2 ^ 60 * (↑q + ↑w) ∧ 2 ^ 60 * (↑q + ↑w + 4) ≤ ↑q * ↑w + 2 ^ 121
  --> f1 : ↑m * 2 ^ 30 ≤ ↑b + ↑c + ↑b' + ↑c';  f2 : ↑b + ↑c + ↑b' + ↑c' < ↑m * 2 ^ 30 + 2 ^ 30
  --> f3 : ↑n + (↑p + ↑q + (↑v + ↑w)) = 2 ^ 63 + 2;  e : 2 ^ 62 + ↑r = ↑a + ↑a' + ↑m + ↑n
  constructor <;> linarith

#pause
theorem abs_comb_le {s t m : ℝ} (hs : |s| ≤ m) (ht : |t| ≤ m) (a b : ℝ) : |s * a + t * b| ≤ m * (|a| + |b|) := by
  grw [abs_add_le, abs_mul, abs_mul, hs, ht, mul_add]

#pause
theorem Fits.enc {len c G} {R₀ R₁ E Λ u u' C V N a e : ℝ} {z δ v n : ℝ × ℝ} {J : ℝ × ℝ → ℝ} (h : Fits len c (R₀ / u) (R₁ / u') E Λ G) (hz : z ∈ sqr) (hu : 0 < u) (hu' : 0 < u')
    (h0 : |δ.1| + (|v.1| + |n.1|) ≤ R₀) (h1 : |δ.2| + (|v.2| + |n.2|) ≤ R₁)
    (hJ : ∀ v, poly len c cheb' chebUp z * v.1 / u + poly len c cheb cheb' z * v.2 / u' = J v)
    (ha : |J v - V| + |J n - N| ≤ a - Λ) (hC : |poly len c cheb chebUp z + J δ - C| + (a + E) ≤ e) (he : a ≤ e / 2) :
    Enc (fun w => G (z.1 + (δ.1 + (w.1 * v.1 + w.2 * n.1)) / u, z.2 + (δ.2 + (w.1 * v.2 + w.2 * n.2)) / u')) C V N e := by
  have pos {δ v n R u : ℝ} {w} (hu : 0 < u) (hw : w ∈ sqr) (h : |δ| + (|v| + |n|) ≤ R) : |(δ + (w.1 * v + w.2 * n)) / u| ≤ R / u := by
    grw [abs_div, abs_of_pos hu, abs_add_le, abs_comb_le hw.1 hw.2, one_mul, h]
  have lip {δ v n R u : ℝ} (hu : 0 < u) (w x : ℝ × ℝ) (h : |δ| + (|v| + |n|) ≤ R) :
      |(δ + (w.1 * v + w.2 * n)) / u - (δ + (x.1 * v + x.2 * n)) / u| ≤ max |w.1 - x.1| |w.2 - x.2| * (R / u) := by
    grw [← sub_div, add_sub_add_left_eq_sub, add_sub_add_comm, ← sub_mul, ← sub_mul, abs_div, abs_of_pos hu,
      abs_comb_le (le_max_left ..) (le_max_right ..), ← h, ← abs_nonneg δ, zero_add, mul_div_assoc]
  obtain ⟨k0, k1⟩ := h z hz
  --> k0 : |G z - poly len c cheb chebUp z| ≤ E
  --> k1 : ∀ (u_1 v : ℝ × ℝ) (ρ : ℝ), 0 ≤ ρ → |u_1.1| ≤ R₀ / u → |u_1.2| ≤ R₁ / u' → |v.1| ≤ R₀ / u → |v.2| ≤ R₁ / u' → |u_1.1 - v.1| ≤ ρ * (R₀ / u) → |u_1.2 - v.2| ≤ ρ * (R₁ / u') → |G (z + u_1) - G (z + v) - (poly len c cheb' chebUp z * (u_1.1 - v.1) + poly len c cheb cheb' z * (u_1.2 - v.2))| ≤ ρ * Λ
  refine ⟨fun w hw => ?_, fun w hw x hx => ?_⟩
  --> w : ℝ × ℝ;  hw : w ∈ sqr  ⊢ |… - (C + w.1 * V + w.2 * N)| ≤ e
  · have p0 := pos hu hw h0
    --> p0 : |(δ.1 + (w.1 * v.1 + w.2 * n.1)) / u| ≤ R₀ / u
    have p1 := pos hu' hw h1
    --> p1 : |(δ.2 + (w.1 * v.2 + w.2 * n.2)) / u'| ≤ R₁ / u'
    have k := abs_le.1 (k1 (_, _) (0, 0) 1 zero_le_one p0 p1 (by simpa using (abs_nonneg _).trans p0) (by simpa using (abs_nonneg _).trans p1) (by simpa) (by simpa))
    have b := abs_le.1 (abs_comb_le hw.1 hw.2 (J v - V) (J n - N))
    --> b : -(1 * (|J v - V| + |J n - N|)) ≤ w.1 * (J v - V) + w.2 * (J n - N) ∧ w.1 * (J v - V) + w.2 * (J n - N) ≤ 1 * (|J v - V| + |J n - N|)
    rw [← le_sub_iff_add_le] at hC
    --> hC : |poly len c cheb chebUp z + J δ - C| ≤ e - (a + E)
    rw [abs_le] at hC k0 ⊢
    --> hC : -(e - (a + E)) ≤ poly len c cheb chebUp z + J δ - C ∧ poly len c cheb chebUp z + J δ - C ≤ e - (a + E)
    --> k0 : -E ≤ G z - poly len c cheb chebUp z ∧ G z - poly len c cheb chebUp z ≤ E
    --> ⊢ -e ≤ … ∧ G (z.1 + (δ.1 + (w.1 * v.1 + w.2 * n.1)) / u, z.2 + (δ.2 + (w.1 * v.2 + w.2 * n.2)) / u') - (C + w.1 * V + w.2 * N) ≤ e
    generalize |J v - V| + |J n - N| = m at ha b
    --> m : ℝ;  ha : m ≤ a - Λ
    --> b : -(1 * m) ≤ w.1 * (J v - V) + w.2 * (J n - N) ∧ w.1 * (J v - V) + w.2 * (J n - N) ≤ 1 * m
    simp only [← hJ, Prod.add_def, add_zero, div_eq_mul_inv] at k b hC ⊢
    --> b : -(1 * m) ≤ w.1 * (poly len c cheb' chebUp z * v.1 * u⁻¹ + poly len c cheb cheb' z * v.2 * u'⁻¹ - V) + w.2 * (poly len c cheb' chebUp z * n.1 * u⁻¹ + poly len c cheb cheb' z * n.2 * u'⁻¹ - N) ∧ w.1 * (poly len c cheb' chebUp z * v.1 * u⁻¹ + poly len c cheb cheb' z * v.2 * u'⁻¹ - V) + w.2 * (poly len c cheb' chebUp z * n.1 * u⁻¹ + poly len c cheb cheb' z * n.2 * u'⁻¹ - N) ≤ 1 * m
    --> hC : -(e - (a + E)) ≤ poly len c cheb chebUp z + (poly len c cheb' chebUp z * δ.1 * u⁻¹ + poly len c cheb cheb' z * δ.2 * u'⁻¹) - C ∧ poly len c cheb chebUp z + (poly len c cheb' chebUp z * δ.1 * u⁻¹ + poly len c cheb cheb' z * δ.2 * u'⁻¹) - C ≤ e - (a + E)
    --> ⊢ -e ≤ G (z.1 + (δ.1 + (w.1 * v.1 + w.2 * n.1)) * u⁻¹, z.2 + (δ.2 + (w.1 * v.2 + w.2 * n.2)) * u'⁻¹) - (C + w.1 * V + w.2 * N) ∧ G (z.1 + (δ.1 + (w.1 * v.1 + w.2 * n.1)) * u⁻¹, z.2 + (δ.2 + (w.1 * v.2 + w.2 * n.2)) * u'⁻¹) - (C + w.1 * V + w.2 * N) ≤ e
    constructor <;> linarith only [k.1, k.2, b.1, b.2, hC.1, hC.2, k0.1, k0.2, ha]
  --> w : ℝ × ℝ;  hw : w ∈ sqr;  x : ℝ × ℝ;  hx : x ∈ sqr
  --> ⊢ |… - G (z.1 + (δ.1 + (x.1 * v.1 + x.2 * n.1)) / u, z.2 + (δ.2 + (x.1 * v.2 + x.2 * n.2)) / u') - ((w.1 - x.1) * V + (w.2 - x.2) * N)| ≤ e / 2 * max |w.1 - x.1| |w.2 - x.2|
  · have k := k1 (_, _) (_, _) _ (by positivity) (pos hu hw h0) (pos hu' hw h1) (pos hu hx h0) (pos hu' hx h1) (lip hu w x h0) (lip hu' w x h1)
    have b := abs_comb_le (le_max_left |w.1 - x.1| |w.2 - x.2|) (le_max_right ..) (J v - V) (J n - N)
    --> b : |(w.1 - x.1) * (J v - V) + (w.2 - x.2) * (J n - N)| ≤ max |w.1 - x.1| |w.2 - x.2| * (|J v - V| + |J n - N|)
    grw [ha, he] at b
    --> b : |(w.1 - x.1) * (J v - V) + (w.2 - x.2) * (J n - N)| ≤ max |w.1 - x.1| |w.2 - x.2| * (e / 2 - Λ)
    refine (le_of_eq ?_).trans ((abs_add_le ..).trans ((add_le_add k b).trans_eq ?_))
    · simp only [← hJ, Prod.add_def]; exact congrArg _ (by ring)
    --> ⊢ max |w.1 - x.1| |w.2 - x.2| * Λ + max |w.1 - x.1| |w.2 - x.2| * (e / 2 - Λ) = e / 2 * max |w.1 - x.1| |w.2 - x.2|
    · ring

#pause
theorem Enc.mul {f g : ℝ × ℝ → ℝ} {c v n e c' v' n' e' r b : ℝ} (h : Enc f c v n e) (r0 : 0 ≤ r) (eq : ∀ z, g z = r * f z + b)
    (le : |r * c + b - c'| + 8 * (|r * v - v'| + |r * n - n'|) + r * e ≤ e') : Enc g c' v' n' e' := by
  have mul {x y} (h : |x| ≤ y) : |r * x| ≤ r * y := by grw [abs_mul, h, abs_of_nonneg r0]
  refine ⟨fun z hz => ?_, fun z hz w hw => ?_⟩
  --> z : ℝ × ℝ;  hz : z ∈ sqr  ⊢ |g z - (c' + z.1 * v' + z.2 * n')| ≤ e'
  · refine le_of_eq_of_le (congrArg _ (by rw [eq]; ring)) ((abs_add_three ..).trans ((add_le_add_three (mul (h.pos z hz))
      (abs_comb_le hz.1 hz.2 (r * v - v') (r * n - n')) (le_refl |r * c + b - c'|)).trans ?_))
    --> ⊢ r * e + 1 * (|r * v - v'| + |r * n - n'|) + |r * c + b - c'| ≤ e'
    linarith only [le, abs_nonneg (r * v - v'), abs_nonneg (r * n - n')]
  --> z : ℝ × ℝ;  hz : z ∈ sqr;  w : ℝ × ℝ;  hw : w ∈ sqr
  --> ⊢ |g z - g w - ((z.1 - w.1) * v' + (z.2 - w.2) * n')| ≤ e' / 2 * max |z.1 - w.1| |z.2 - w.2|
  · refine le_of_eq_of_le (congrArg _ (by rw [eq, eq]; ring)) ((abs_add_le ..).trans ((add_le_add (mul (h.lip z hz w hw))
      (abs_comb_le (le_max_left |z.1 - w.1| |z.2 - w.2|) (le_max_right ..) (r * v - v') (r * n - n'))).trans ?_))
    --> ⊢ r * (e / 2 * max |z.1 - w.1| |z.2 - w.2|) + max |z.1 - w.1| |z.2 - w.2| * (|r * v - v'| + |r * n - n'|) ≤ …
    linear_combination max |z.1 - w.1| |z.2 - w.2| / 2 * (le + abs_nonneg (r * c + b - c') + 6 * (abs_nonneg (r * v - v') + abs_nonneg (r * n - n')))


#pause
theorem Coord.zoomed {f hi lo v n e e'} (h : Coord f hi lo v n e) (le : e ≤ e') (lt : e' < 2 ^ 30) : Zoomed f 0 hi lo v n e' := by
  refine ⟨?_, h.hi, h.lo, by rwa [pow_zero, mul_one]⟩
  --> ⊢ Enc f (middle hi lo) (2 ^ 0 * (↑(v % 2 ^ 62) - 2 ^ 61)) (2 ^ 0 * (↑(n % 2 ^ 62) - 2 ^ 61)) (2 ^ 0 * ↑(e' * 2 ^ 0))
  simp only [pow_zero, mul_one, one_mul, Nat.mod_eq_of_lt h.v, Nat.mod_eq_of_lt h.n, middle]
  --> ⊢ Enc f (↑hi * 2 ^ 60 + ↑lo - 2 ^ 119) (↑v - 2 ^ 61) (↑n - 2 ^ 61) ↑e'
  exact ⟨fun z hz => by grw [h.enc.pos z hz, le], fun z hz w hw => by grw [h.enc.lip z hz w hw, le]⟩

#pause
theorem Within.mem {W N R} (H : Within W N R) : W ∈ Set.Ioo 3 (2 ^ 61 - 3) ∧ N ∈ Set.Ioo 3 (2 ^ 61 - 3) := by
  have key {v : ℕ} {x : ℝ} (h : |(v - 2 ^ 60 : ℝ)| + |x| + 4 ≤ R) : 3 < v ∧ v < 2 ^ 61 - 3 := by
    have := H.2
    --> this : R ≤ 2 ^ 60
    norm_num; rify at this ⊢
    --> this : ↑R ≤ 2 ^ 60  ⊢ 3 < ↑v ∧ ↑v < 2305843009213693949
    constructor <;> linarith only [h, this, abs_nonneg x, le_abs_self (v - 2 ^ 60 : ℝ), neg_abs_le (v - 2 ^ 60 : ℝ)]
  exact ⟨key H.1, key (by rw [add_comm |_|]; /-> ⊢ |?m.221| + |↑N - 2 ^ 60| + 4 ≤ ↑R -/ exact H.1)⟩


#pause
theorem Side.fill_le (s : Side) : s.fill ≤ 256 := by simp only [fill, Ops.eq _ 255]; /-> ⊢ min (s.span / (s.lim / 256)) 255 + 1 ≤ 256 -/ omega

#pause
theorem Side.Has.fill {s : Side} {u z y} (h : s.Has u z y) : (|(s.W - 2 ^ 60 : ℝ)| + |(s.N - 2 ^ 60 : ℝ)| ≤ (2 ^ 51 * (bits s.span 51 10 + 1) : ℝ) ⊓ 2 ^ 60) ∧
    ∃ a ∈ Set.Icc (0 : ℝ) 1, a ≤ s.fill / 256 ∧ a * (s.lim / u) = s.span / u := by
  obtain ⟨fits, lim, ⟨h, le⟩, -⟩ := h
  --> fits : s.Fits;  lim : 256 ≤ s.lim;  h : |↑s.W - 2 ^ 60| + |↑s.N - 2 ^ 60| + 4 ≤ ↑s.span
  --> le : s.span ≤ 2 ^ 60
  simp only [Fits, Side.fill, Ops.eq _ 255] at fits ⊢
  --> fits : s.span ≤ s.lim
  --> ⊢ … ∧ ∃ a ∈ Set.Icc 0 1, a ≤ ↑(min (s.span / (s.lim / 256)) 255 + 1) / 256 ∧ a * (↑s.lim / u) = ↑s.span / u
  generalize s.span = l at *
  --> l : ℕ;  fits : l ≤ s.lim;  h : |↑s.W - 2 ^ 60| + |↑s.N - 2 ^ 60| + 4 ≤ ↑l;  le : l ≤ 2 ^ 60
  --> ⊢ |↑s.W - 2 ^ 60| + |↑s.N - 2 ^ 60| ≤ min (2 ^ 51 * (↑(bits l 51 10) + 1)) (2 ^ 60) ∧ ∃ a ∈ Set.Icc 0 1, a ≤ ↑(min (l / (s.lim / 256)) 255 + 1) / 256 ∧ a * (↑s.lim / u) = ↑l / u
  have : l ≤ 2 ^ 51 * (bits l 51 10 + 1) := by unfold bits; /-> ⊢ l ≤ 2 ^ 51 * (l / 2 ^ 51 % 2 ^ 10 + 1) -/ omega
  refine ⟨by rify at this le; exact le_trans (by linarith only [h]) (le_min this le), l / s.lim, ⟨by positivity, div_le_one_of_le₀ (mod_cast fits) (by positivity)⟩, ?_, by field_simp⟩
  --> ⊢ ↑l / ↑s.lim ≤ ↑(min (l / (s.lim / 256)) 255 + 1) / 256
  rw [div_le_div_iff₀ (by positivity) (by positivity)]
  --> ⊢ ↑l * 256 ≤ ↑(min (l / (s.lim / 256)) 255 + 1) * ↑s.lim
  norm_cast
  --> ⊢ l * 256 ≤ (min (l / (s.lim / 256)) 255 + 1) * s.lim
  rcases min_choice (l / (s.lim / 256)) 255 with e | e <;> rw [e]
  --> e : min (l / (s.lim / 256)) 255 = l / (s.lim / 256)  ⊢ l * 256 ≤ (l / (s.lim / 256) + 1) * s.lim
  · nlinarith only [Nat.lt_mul_div_succ l (Nat.div_pos lim (by decide)), Nat.mul_le_mul_left (l / (s.lim / 256) + 1) (s.lim.div_mul_le_self 256)]
  --> e : min (l / (s.lim / 256)) 255 = 255  ⊢ l * 256 ≤ (255 + 1) * s.lim
  · omega

#pause
namespace Format

variable (f : Format) {n : ℕ}

theorem unit_eq (h : n ≤ f.shift) : f.unit n = 2 ^ n := by
  rw [unit, pow_eq]
  --> ⊢ sel (f.shift.beq 0) 1 (2 ^ n) = 2 ^ n
  cases e : f.shift <;> simp_all

#pause
theorem zoom_spec (tag) : f.factor (f.zoom tag) = 2 ^ (4 * f.zoom tag - 2) ∧ f.zoom tag < 4 ∧ 4 * f.zoom tag - 2 ≤ f.Z - 96 := by
  simp only [factor, zoom, pow_eq, sel_eq, Nat.ble_eq, bits]
  --> ⊢ (if 106 ≤ f.Z then 2 ^ ((4 * if 106 ≤ f.Z then tag / 2 ^ 40 % 2 ^ 2 else 0) - 2) else 1) = 2 ^ ((4 * if 106 ≤ f.Z then tag / 2 ^ 40 % 2 ^ 2 else 0) - 2) ∧ (if 106 ≤ f.Z then tag / 2 ^ 40 % 2 ^ 2 else 0) < 4 ∧ (4 * if 106 ≤ f.Z then tag / 2 ^ 40 % 2 ^ 2 else 0) - 2 ≤ f.Z - 96
  split_ifs <;> exact ⟨rfl, by omega⟩

#pause
theorem slope_spec {o e : ℕ} {P : ℝ} (hn : n ≤ f.shift ∧ n < 2 ^ 3) (flag : f.slope n o < 2 ^ 61) (ho : o < 2 ^ 63) (h : |o - 2 ^ 62 - 2 ^ 62 / 2 ^ f.Z * P| ≤ e) (he : e ≤ 2 ^ 18) :
    ∃ J, P = 2 ^ f.Z / 2 ^ n * J ∧ |J| ≤ 2 ∧ |J - (f.slope n o - 2 ^ 60) / 2 ^ 60| ≤ (2 ^ n * e + 4) / 2 ^ 62 := by
  obtain ⟨h1, h2⟩ := hn
  --> h1 : n ≤ f.shift;  h2 : n < 2 ^ 3
  generalize et : f.slope n o = t at flag ⊢
  --> t : ℕ;  et : f.slope n o = t;  flag : t < 2 ^ 61
  --> ⊢ ∃ J, P = 2 ^ f.Z / 2 ^ n * J ∧ |J| ≤ 2 ∧ |J - (↑t - 2 ^ 60) / 2 ^ 60| ≤ (2 ^ n * ↑e + 4) / 2 ^ 62
  have k : 4 * t + 2 ^ 62 * 2 ^ n ≤ 2 ^ 62 + 2 ^ n * o ∧ 2 ^ 62 + 2 ^ n * o ≤ 4 * t + 4 + 2 ^ 62 * 2 ^ n ∧ 2 ^ n * e ≤ 2 ^ 25 := by
    have S1 := n.two_pow_pos
    --> S1 : 0 < 2 ^ n
    have S2 := Nat.pow_le_pow_right two_pos (show n ≤ 7 by omega)
    --> S2 : 2 ^ n ≤ 2 ^ 7
    suffices ∃ x, x / 4 = t ∧ x + 2 ^ 62 * 2 ^ n = 2 ^ 62 + 2 ^ n * o by
      --> this : ∃ x, x / 4 = t ∧ x + 2 ^ 62 * 2 ^ n = 2 ^ 62 + 2 ^ n * o
      obtain ⟨x, rfl, hx⟩ := this
      --> x : ℕ;  hx : x + 2 ^ 62 * 2 ^ n = 2 ^ 62 + 2 ^ n * o;  et : f.slope n o = x / 4
      --> flag : x / 4 < 2 ^ 61
      --> ⊢ 4 * (x / 4) + 2 ^ 62 * 2 ^ n ≤ 2 ^ 62 + 2 ^ n * o ∧ 2 ^ 62 + 2 ^ n * o ≤ 4 * (x / 4) + 4 + 2 ^ 62 * 2 ^ n ∧ 2 ^ n * e ≤ 2 ^ 25
      and_intros <;> linarith only [hx, x.div_add_mod 4, x.mod_lt four_pos, x.mul_div_le 4, Nat.mul_le_mul S2 he]
    refine ⟨_, et, ?_⟩
    --> ⊢ sel (f.shift.beq 0) (o % 2 ^ 63) (Ops.min ((o + (2 ^ 62 + pow (62 - n) * 2 ^ 32)) % 2 ^ 63) (2 * (pow (62 - n) * 2 ^ 32)) * f.unit n) + 2 ^ 62 * 2 ^ n = 2 ^ 62 + 2 ^ n * o
    replace flag := Nat.lt_mul_of_div_lt (et.trans_lt flag) four_pos
    --> flag : sel (f.shift.beq 0) (o % 2 ^ 63) (Ops.min ((o + (2 ^ 62 + pow (62 - n) * 2 ^ 32)) % 2 ^ 63) (2 * (pow (62 - n) * 2 ^ 32)) * f.unit n) < 2 ^ 61 * 4
    have eH : pow (62 - n) * 2 ^ 32 * 2 ^ n = 2 ^ 62 := by rw [← pow_add, ← pow_add]; /-> ⊢ 2 ^ (62 - n - 32 + 32 + n) = 2 ^ 62 -/ exact congrArg _ (by clear * - h2; /-> ⊢ 62 - n - 32 + 32 + n = 62 -/ omega)
    simp only [f.unit_eq h1, Ops.eq, sel_eq, Nat.beq_eq] at flag ⊢
    --> flag : (if f.shift = 0 then o % 2 ^ 63 else min … (2 * (pow (62 - n) * 2 ^ 32)) * 2 ^ n) < 2 ^ 61 * 4
    --> ⊢ (if f.shift = 0 then o % 2 ^ 63 else min … (2 * (pow (62 - n) * 2 ^ 32)) * 2 ^ n) + 2 ^ 62 * 2 ^ n = 2 ^ 62 + 2 ^ n * o
    split_ifs at flag ⊢ with c
    --> c : f.shift = 0;  flag : o % 2 ^ 63 < 2 ^ 61 * 4  ⊢ o % 2 ^ 63 + 2 ^ 62 * 2 ^ n = 2 ^ 62 + 2 ^ n * o
    · rw [Nat.mod_eq_of_lt ho, Nat.le_zero.1 (h1.trans_eq c)]; /-> ⊢ o + 2 ^ 62 * 2 ^ 0 = 2 ^ 62 + 2 ^ 0 * o -/ ring
    --> c : ¬f.shift = 0
    --> flag : min ((o + (2 ^ 62 + pow (62 - n) * 2 ^ 32)) % 2 ^ 63) (2 * (pow (62 - n) * 2 ^ 32)) * 2 ^ n < 2 ^ 61 * 4
    --> ⊢ … + 2 ^ 62 * 2 ^ n = 2 ^ 62 + 2 ^ n * o
    generalize pow _ * _ = H, 2 ^ n = S at eH flag S1 ⊢
    --> H S : ℕ;  eH : H * S = 2 ^ 62;  flag : min ((o + (2 ^ 62 + H)) % 2 ^ 63) (2 * H) * S < 2 ^ 61 * 4
    --> S1 : 0 < S  ⊢ min ((o + (2 ^ 62 + H)) % 2 ^ 63) (2 * H) * S + 2 ^ 62 * S = 2 ^ 62 + S * o
    generalize ex : min _ (2 * H) = x at flag ⊢
    --> x : ℕ;  ex : min ((o + (2 ^ 62 + H)) % 2 ^ 63) (2 * H) = x;  flag : x * S < 2 ^ 61 * 4
    --> ⊢ x * S + 2 ^ 62 * S = 2 ^ 62 + S * o
    have : x < 2 * H ∧ H ≤ 2 ^ 62 := by constructor <;> nlinarith only [eH, flag, S1]
    have : 2 ^ 62 + x = H + o := by rw [add_left_comm] at ex; clear * - this ex ho; /-> ex : min ((2 ^ 62 + (o + H)) % 2 ^ 63) (2 * H) = x -/ omega
    linear_combination S * this + eH
  rify at k flag
  --> k : 4 * ↑t + 2 ^ 62 * 2 ^ n ≤ 2 ^ 62 + 2 ^ n * ↑o ∧ 2 ^ 62 + 2 ^ n * ↑o ≤ 4 * ↑t + 4 + 2 ^ 62 * 2 ^ n ∧ 2 ^ n * ↑e ≤ 2 ^ 25
  --> flag : ↑t < 2 ^ 61
  have := (abs_le.1 h).imp (mul_le_mul_of_nonneg_left · (pow_nonneg zero_le_two n)) (mul_le_mul_of_nonneg_left · (pow_nonneg zero_le_two n))
  --> this : 2 ^ n * -↑e ≤ 2 ^ n * (↑o - 2 ^ 62 - 2 ^ 62 / 2 ^ f.Z * P) ∧ 2 ^ n * (↑o - 2 ^ 62 - 2 ^ 62 / 2 ^ f.Z * P) ≤ 2 ^ n * ↑e
  rw [div_mul_comm] at this
  --> this : 2 ^ n * -↑e ≤ 2 ^ n * (↑o - 2 ^ 62 - P / 2 ^ f.Z * 2 ^ 62) ∧ 2 ^ n * (↑o - 2 ^ 62 - P / 2 ^ f.Z * 2 ^ 62) ≤ 2 ^ n * ↑e
  refine ⟨2 ^ n * (P / 2 ^ f.Z), by field_simp, ?_, ?_⟩ <;> refine abs_le.2 ⟨?_, ?_⟩ <;> linarith only [this.1, this.2, k.1, k.2.1, k.2.2, flag, t.cast_nonneg (α := ℝ)]

#pause
theorem error_spec {h S T U a b e} (he : f.err 0 + f.err 1 + f.err 2 ≤ 2 ^ 18) (hS : S ≤ 2 ^ 2 ^ 3) (hT : T ≤ 2 ^ 2 ^ 3) (hU : 0 < U ∧ U ≤ 2 ^ 10) (eq : f.error h S T U a b * U = e) : e < 2 ^ 30 ∧
    ∃ l, 2 * l ≤ e ∧ (l + 8) * U + (16 * bits h 32 12 + f.err 0) ≤ e * U ∧ 12288 + ((bits h 44 10 * a.fill ^ 2 + bits h 54 10 * b.fill ^ 2) * U + 32 * bits h 32 12
      + (bits a.span 51 10 + 1) * S * f.err 2 + (bits b.span 51 10 + 1) * T * f.err 1) ≤ 2048 * l := by
  have bend (k) (s : Side) : bits h k 10 * s.fill ^ 2 ≤ 2 ^ 26 := by grw [bits_lt, s.fill_le]; /-> ⊢ 2 ^ 10 * 256 ^ 2 ≤ 2 ^ 26 -/ decide
  have slope (l) {S e} (hS : S ≤ 2 ^ 2 ^ 3) (he : e ≤ 2 ^ 18) : (bits l 51 10 + 1) * S * e ≤ 2 ^ 36 := by grw [Nat.add_one_le_of_lt (bits_lt ..), hS, he]; /-> ⊢ 2 ^ 10 * 2 ^ 2 ^ 3 * 2 ^ 18 ≤ 2 ^ 36 -/ decide
  have := And.intro (bits_lt h 32 12) <| And.intro (bend 44 a) <| And.intro (bend 54 b) <| And.intro (slope a.span hS (le_of_add_le_right he)) (@slope b.span T (f.err 1) hT (by omega))
  --> this : bits h 32 12 < 2 ^ 12 ∧ bits h 44 10 * a.fill ^ 2 ≤ 2 ^ 26 ∧ bits h 54 10 * b.fill ^ 2 ≤ 2 ^ 26 ∧ (bits a.span 51 10 + 1) * S * f.err 2 ≤ 2 ^ 36 ∧ (bits b.span 51 10 + 1) * T * f.err 1 ≤ 2 ^ 36
  simp only [error, ← sq] at eq
  generalize _ * a.fill ^ 2 = A, _ * b.fill ^ 2 = C, _ * f.err 2 = X, _ * f.err 1 = Y at eq this ⊢
  --> A C X Y : ℕ
  --> eq : (Ops.max (2 * (((A ∔ C) * U ∔ 32 * bits h 32 12 + X + Y) / 2048 + 7)) (((A ∔ C) * U ∔ 32 * bits h 32 12 + X + Y) / 2048 + 7 + ((16 * bits h 32 12 + f.err 0) / U + 9)) / U + 1) * U = e
  --> this : bits h 32 12 < 2 ^ 12 ∧ A ≤ 2 ^ 26 ∧ C ≤ 2 ^ 26 ∧ X ≤ 2 ^ 36 ∧ Y ≤ 2 ^ 36
  --> ⊢ e < 2 ^ 30 ∧ ∃ l, 2 * l ≤ e ∧ … ∧ 12288 + ((A + C) * U + 32 * bits h 32 12 + X + Y) ≤ 2048 * l
  have := Nat.mul_le_mul (show A + C ≤ 2 ^ 27 by omega) hU.2
  --> this : (A + C) * U ≤ 2 ^ 27 * 2 ^ 10
  rw [@Ops.add_eq _ A C (by omega), Ops.add_eq (by omega), (Ops.eq ..).2.1] at eq
  --> eq : (max (2 * (((A + C) * U + 32 * bits h 32 12 + X + Y) / 2048 + 7)) (((A + C) * U + 32 * bits h 32 12 + X + Y) / 2048 + 7 + …) / U + 1) * U = e
  generalize el : _ / 2048 + 7 = l at eq
  --> l : ℕ;  el : ((A + C) * U + 32 * bits h 32 12 + X + Y) / 2048 + 7 = l
  --> eq : (max (2 * l) (l + ((16 * bits h 32 12 + f.err 0) / U + 9)) / U + 1) * U = e
  generalize em : max (2 * l) _ = m at eq
  --> m : ℕ;  em : max (2 * l) (l + ((16 * bits h 32 12 + f.err 0) / U + 9)) = m;  eq : (m / U + 1) * U = e
  have := And.intro (m.div_mul_le_self U) (m.lt_div_mul_add hU.1)
  --> this : m / U * U ≤ m ∧ m < m / U * U + U
  rw [add_one_mul] at eq
  --> eq : m / U * U + U = e
  generalize ev : _ + f.err 0 = v at em ⊢
  --> v : ℕ;  ev : 16 * bits h 32 12 + f.err 0 = v;  em : max (2 * l) (l + (v / U + 9)) = m
  --> ⊢ e < 2 ^ 30 ∧ ∃ l, 2 * l ≤ e ∧ (l + 8) * U + v ≤ e * U ∧ …
  have lt := v.lt_div_mul_add hU.1
  --> lt : v < v / U * U + U
  have := v.div_le_self U
  --> this : v / U ≤ v
  generalize v / U = x at em lt this
  --> x : ℕ;  em : max (2 * l) (l + (x + 9)) = m;  lt : v < x * U + U;  this : x ≤ v
  exact ⟨by omega, l, by omega, by linarith only [lt, Nat.mul_le_mul_right U (show l + x + 9 ≤ e by omega)], by omega⟩

#pause
end Format

theorem coord_spec {f : Format} {c G o y₀ y₁} {z : ℝ × ℝ} {h m n k : ℕ} {a b : Side} (fits : Bends (2 ^ (f.Z - 96)) f.len c (a.lim / (2 ^ f.Z / 2 ^ m)) (b.lim / (2 ^ f.Z / 2 ^ n)) h G)
    (jet : Kernel.Jet f.len f.Z f.err c z o) (he : f.err 0 + f.err 1 + f.err 2 ≤ 2 ^ 18) (hz : z ∈ sqr) (ha : a.Has (2 ^ f.Z / 2 ^ m / 2 ^ k) z.1 y₀) (hb : b.Has (2 ^ f.Z / 2 ^ n / 2 ^ k) z.2 y₁)
    (hk : k ≤ 10 ∧ k ≤ f.Z - 96) (hm : m ≤ f.shift ∧ m < 2 ^ 3) (hn : n ≤ f.shift ∧ n < 2 ^ 3) (hx : f.slope m (o 2) < 2 ^ 61) (hy : f.slope n (o 1) < 2 ^ 61) :
    let map v w := image (f.slope m (o 2)) (f.slope n (o 1)) v w
    Zoomed (fun w => G (y₀ w, y₁ w)) k (o 3) (o 0) (map a.W b.W) (map a.N b.N) (f.error h (f.unit m) (f.unit n) (2 ^ k) a b) := by
  obtain ⟨⟨o0, o1, o2, o3⟩, val, dy, dx⟩ := jet
  --> val : |↑(o 3) * 2 ^ 60 + ↑(o 0) - 2 ^ 119 - poly f.len c cheb chebUp z| ≤ ↑(f.err 0)
  --> dy : |↑(o 1) - 2 ^ 62 - 2 ^ 62 / 2 ^ f.Z * poly f.len c cheb cheb' z| ≤ ↑(f.err 1)
  --> dx : |↑(o 2) - 2 ^ 62 - 2 ^ 62 / 2 ^ f.Z * poly f.len c cheb' chebUp z| ≤ ↑(f.err 2)
  --> o0 : o 0 < 2 ^ 60;  o1 : o 1 < 2 ^ 63;  o2 : o 2 < 2 ^ 63;  o3 : o 3 < 2 ^ 62
  simp only [f.unit_eq hm.1, f.unit_eq hn.1]
  --> ⊢ Zoomed (fun w => G (y₀ w, y₁ w)) k (o 3) (o 0) (image (f.slope m (o 2)) (f.slope n (o 1)) a.W b.W) (image (f.slope m (o 2)) (f.slope n (o 1)) a.N b.N) (f.error h (2 ^ m) (2 ^ n) (2 ^ k) a b)
  obtain ⟨lt, l, hl⟩ := f.error_spec (h := h) (a := a) (b := b) he (Nat.pow_le_pow_right two_pos hm.2.le) (Nat.pow_le_pow_right two_pos hn.2.le)
    ⟨k.two_pow_pos, Nat.pow_le_pow_right two_pos hk.1⟩ rfl
  --> lt : f.error h (2 ^ m) (2 ^ n) (2 ^ k) a b * 2 ^ k < 2 ^ 30;  l : ℕ
  --> hl : 2 * l ≤ f.error h (2 ^ m) (2 ^ n) (2 ^ k) a b * 2 ^ k ∧ (l + 8) * 2 ^ k + (16 * bits h 32 12 + f.err 0) ≤ f.error h (2 ^ m) (2 ^ n) (2 ^ k) a b * 2 ^ k * 2 ^ k ∧ 12288 + ((bits h 44 10 * a.fill ^ 2 + bits h 54 10 * b.fill ^ 2) * 2 ^ k + 32 * bits h 32 12 + (bits a.span 51 10 + 1) * 2 ^ m * f.err 2 + (bits b.span 51 10 + 1) * 2 ^ n * f.err 1) ≤ 2048 * l
  refine ⟨?_, o3, o0, lt⟩
  --> ⊢ Enc (fun w => G (y₀ w, y₁ w)) (middle (o 3) (o 0)) (2 ^ k * (↑(image (f.slope m (o 2)) (f.slope n (o 1)) a.W b.W % 2 ^ 62) - 2 ^ 61)) (2 ^ k * (↑(image (f.slope m (o 2)) (f.slope n (o 1)) a.N b.N % 2 ^ 62) - 2 ^ 61)) (2 ^ k * ↑(f.error h (2 ^ m) (2 ^ n) (2 ^ k) a b * 2 ^ k))
  generalize f.error _ _ _ _ a b * _ = e at hl ⊢
  --> e : ℕ;  hl : 2 * l ≤ e ∧ … ≤ e * 2 ^ k ∧ …
  --> ⊢ Enc (fun w => G (y₀ w, y₁ w)) (middle (o 3) (o 0)) … … (2 ^ k * ↑e)
  have U1 : (1 : ℝ) ≤ 2 ^ k := one_le_pow₀ one_le_two
  have U2 {α : ℝ} (h : α ∈ Set.Icc 0 1) : 2 ^ k * α ∈ Set.Icc 0 (2 ^ (f.Z - 96)) := ⟨by grw [← h.1, mul_zero], by grw [h.2, mul_one, hk.2]; /-> fits : Bends (2 ^ (f.Z - 96)) f.len c (↑a.lim / (2 ^ f.Z / 2 ^ m)) (↑b.lim / (2 ^ f.Z / 2 ^ n)) h✝ G;  lt : f.error h✝ (2 ^ m) (2 ^ n) (2 ^ k) a b * 2 ^ k < 2 ^ 30;  hl : 2 * l ≤ e ∧ (l + 8) * 2 ^ k + (16 * bits h✝ 32 12 + f.err 0) ≤ e * 2 ^ k ∧ 12288 + ((bits h✝ 44 10 * a.fill ^ 2 + bits h✝ 54 10 * b.fill ^ 2) * 2 ^ k + 32 * bits h✝ 32 12 + … + …) ≤ 2048 * l;  α : ℝ;  h : α ∈ Set.Icc 0 1  ⊢ 1 ≤ 2 -/ simp⟩
  have U3 (α l u : ℝ) : 2 ^ k * α * (l / u) = α * (l / (u / 2 ^ k)) := by rw [div_div_eq_mul_div]; /-> ⊢ 2 ^ k * α * (l / u) = α * (l * 2 ^ k / u) -/ ring
  have hV := image_spec hx hy ha.within.mem.1 hb.within.mem.1
  --> hV : |↑(image (f.slope m (o 2)) (f.slope n (o 1)) a.W b.W % 2 ^ 62) - 2 ^ 61 - ((↑(f.slope m (o 2)) - 2 ^ 60) * (↑a.W - 2 ^ 60) + (↑(f.slope n (o 1)) - 2 ^ 60) * (↑b.W - 2 ^ 60)) / 2 ^ 60| ≤ 2
  have hN := image_spec hx hy ha.within.mem.2 hb.within.mem.2
  --> hN : |↑(image (f.slope m (o 2)) (f.slope n (o 1)) a.N b.N % 2 ^ 62) - 2 ^ 61 - ((↑(f.slope m (o 2)) - 2 ^ 60) * (↑a.N - 2 ^ 60) + (↑(f.slope n (o 1)) - 2 ^ 60) * (↑b.N - 2 ^ 60)) / 2 ^ 60| ≤ 2
  obtain ⟨δ₀, d0, e0⟩ := ha.eq
  --> δ₀ : ℝ;  d0 : |δ₀| ≤ 2
  --> e0 : ∀ (w : ℝ × ℝ), y₀ w = z.1 + (δ₀ + (w.1 * (↑a.W - 2 ^ 60) + w.2 * (↑a.N - 2 ^ 60))) / (2 ^ f.Z / 2 ^ m / 2 ^ k)
  obtain ⟨δ₁, d1, e1⟩ := hb.eq
  --> δ₁ : ℝ;  d1 : |δ₁| ≤ 2
  --> e1 : ∀ (w : ℝ × ℝ), y₁ w = z.2 + (δ₁ + (w.1 * (↑b.W - 2 ^ 60) + w.2 * (↑b.N - 2 ^ 60))) / (2 ^ f.Z / 2 ^ n / 2 ^ k)
  obtain ⟨l0, α, α0, α1, eα⟩ := ha.fill
  --> l0 : |↑a.W - 2 ^ 60| + |↑a.N - 2 ^ 60| ≤ min (2 ^ 51 * (↑(bits a.span 51 10) + 1)) (2 ^ 60);  α : ℝ
  --> α0 : α ∈ Set.Icc 0 1;  α1 : α ≤ ↑a.fill / 256
  --> eα : α * (↑a.lim / (2 ^ f.Z / 2 ^ m / 2 ^ k)) = ↑a.span / (2 ^ f.Z / 2 ^ m / 2 ^ k)
  obtain ⟨l1, β, β0, β1, eβ⟩ := hb.fill
  --> l1 : |↑b.W - 2 ^ 60| + |↑b.N - 2 ^ 60| ≤ min (2 ^ 51 * (↑(bits b.span 51 10) + 1)) (2 ^ 60);  β : ℝ
  --> β0 : β ∈ Set.Icc 0 1;  β1 : β ≤ ↑b.fill / 256
  --> eβ : β * (↑b.lim / (2 ^ f.Z / 2 ^ n / 2 ^ k)) = ↑b.span / (2 ^ f.Z / 2 ^ n / 2 ^ k)
  obtain ⟨X, eX, bX, hX⟩ := f.slope_spec hm hx o2 dx (le_of_add_le_right he)
  --> X : ℝ;  eX : poly f.len c cheb' chebUp z = 2 ^ f.Z / 2 ^ m * X;  bX : |X| ≤ 2
  --> hX : |X - (↑(f.slope m (o 2)) - 2 ^ 60) / 2 ^ 60| ≤ (2 ^ m * ↑(f.err 2) + 4) / 2 ^ 62
  obtain ⟨Y, eY, bY, hY⟩ := f.slope_spec hn hy o1 dy (le_of_add_le_right (le_of_add_le_left he))
  --> Y : ℝ;  eY : poly f.len c cheb cheb' z = 2 ^ f.Z / 2 ^ n * Y;  bY : |Y| ≤ 2
  --> hY : |Y - (↑(f.slope n (o 1)) - 2 ^ 60) / 2 ^ 60| ≤ (2 ^ n * ↑(f.err 1) + 4) / 2 ^ 62
  replace fits := fits _ (U2 α0) _ (U2 β0)
  --> fits : Fits f.len c (2 ^ k * α * (↑a.lim / (2 ^ f.Z / 2 ^ m))) (2 ^ k * β * (↑b.lim / (2 ^ f.Z / 2 ^ n))) (16 * ↑(bits h 32 12)) (16 * ↑(bits h 32 12) / 1024 + 32 * (↑(bits h 44 10) * (2 ^ k * α) ^ 2 + ↑(bits h 54 10) * (2 ^ k * β) ^ 2)) G
  replace ha := ha.within.1
  --> ha : |↑a.W - 2 ^ 60| + |↑a.N - 2 ^ 60| + 4 ≤ ↑a.span
  replace hb := hb.within.1
  --> hb : |↑b.W - 2 ^ 60| + |↑b.N - 2 ^ 60| + 4 ≤ ↑b.span
  simp only [e0, e1, U3, eα, eβ, middle, le_min_iff] at fits l0 l1 ⊢
  --> fits : Fits f.len c (↑a.span / (2 ^ f.Z / 2 ^ m / 2 ^ k)) (↑b.span / (2 ^ f.Z / 2 ^ n / 2 ^ k)) (16 * ↑(bits h 32 12)) … G
  --> l0 : |↑a.W - 2 ^ 60| + |↑a.N - 2 ^ 60| ≤ 2 ^ 51 * (↑(bits a.span 51 10) + 1) ∧ |↑a.W - 2 ^ 60| + |↑a.N - 2 ^ 60| ≤ 2 ^ 60
  --> l1 : |↑b.W - 2 ^ 60| + |↑b.N - 2 ^ 60| ≤ 2 ^ 51 * (↑(bits b.span 51 10) + 1) ∧ |↑b.W - 2 ^ 60| + |↑b.N - 2 ^ 60| ≤ 2 ^ 60
  --> ⊢ Enc (fun w => G (z.1 + (δ₀ + (w.1 * (↑a.W - 2 ^ 60) + w.2 * (↑a.N - 2 ^ 60))) / (2 ^ f.Z / 2 ^ m / 2 ^ k), z.2 + (δ₁ + (w.1 * (↑b.W - 2 ^ 60) + w.2 * (↑b.N - 2 ^ 60))) / (2 ^ f.Z / 2 ^ n / 2 ^ k))) (↑(o 3) * 2 ^ 60 + ↑(o 0) - 2 ^ 119) … … (2 ^ k * ↑e)
  clear U2 U3 lt hx hy e0 e1 eα eβ
  generalize image _ _ a.W _ % _ = V, image _ _ a.N _ % _ = N at *
  --> V N : ℕ;  hV : |↑V - 2 ^ 61 - …| ≤ 2;  hN : |↑N - 2 ^ 61 - …| ≤ 2
  --> ⊢ Enc … … (2 ^ k * (↑V - 2 ^ 61)) (2 ^ k * (↑N - 2 ^ 61)) (2 ^ k * ↑e)
  generalize f.slope m _ = x, f.slope n _ = y, a.fill = f₀, b.fill = f₁, (a.W - _ : ℝ) = W₀, (b.W - _ : ℝ) = W₁, (a.N - _ : ℝ) = N₀, (b.N - _ : ℝ) = N₁ at *
  --> x y f₀ f₁ : ℕ;  W₀ W₁ N₀ N₁ : ℝ
  --> hl : 2 * l ≤ e ∧ … ∧ 12288 + ((bits h 44 10 * f₀ ^ 2 + bits h 54 10 * f₁ ^ 2) * 2 ^ k + 32 * bits h 32 12 + … + …) ≤ 2048 * l
  --> α1 : α ≤ ↑f₀ / 256;  β1 : β ≤ ↑f₁ / 256
  --> hX : |X - (↑x - 2 ^ 60) / 2 ^ 60| ≤ (2 ^ m * ↑(f.err 2) + 4) / 2 ^ 62
  --> hY : |Y - (↑y - 2 ^ 60) / 2 ^ 60| ≤ (2 ^ n * ↑(f.err 1) + 4) / 2 ^ 62;  ha : |W₀| + |N₀| + 4 ≤ ↑a.span
  --> hb : |W₁| + |N₁| + 4 ≤ ↑b.span
  --> l0 : |W₀| + |N₀| ≤ 2 ^ 51 * (↑(bits a.span 51 10) + 1) ∧ |W₀| + |N₀| ≤ 2 ^ 60
  --> l1 : |W₁| + |N₁| ≤ 2 ^ 51 * (↑(bits b.span 51 10) + 1) ∧ |W₁| + |N₁| ≤ 2 ^ 60
  --> hV : |↑V - 2 ^ 61 - ((↑x - 2 ^ 60) * W₀ + (↑y - 2 ^ 60) * W₁) / 2 ^ 60| ≤ 2
  --> hN : |↑N - 2 ^ 61 - ((↑x - 2 ^ 60) * N₀ + (↑y - 2 ^ 60) * N₁) / 2 ^ 60| ≤ 2
  --> ⊢ Enc (fun w => G (z.1 + (δ₀ + (w.1 * W₀ + w.2 * N₀)) / (2 ^ f.Z / 2 ^ m / 2 ^ k), z.2 + (δ₁ + (w.1 * W₁ + w.2 * N₁)) / (2 ^ f.Z / 2 ^ n / 2 ^ k))) … (2 ^ k * (↑V - 2 ^ 61)) (2 ^ k * (↑N - 2 ^ 61)) (2 ^ k * ↑e)
  generalize a.span = s₀, b.span = s₁ at *
  --> s₀ s₁ : ℕ
  --> fits : Fits f.len c (↑s₀ / (2 ^ f.Z / 2 ^ m / 2 ^ k)) (↑s₁ / (2 ^ f.Z / 2 ^ n / 2 ^ k)) (16 * ↑(bits h 32 12)) … G
  --> hl : 2 * l ≤ e ∧ … ∧ 12288 + (… + (bits s₀ 51 10 + 1) * 2 ^ m * f.err 2 + (bits s₁ 51 10 + 1) * 2 ^ n * f.err 1) ≤ 2048 * l
  --> ha : |W₀| + |N₀| + 4 ≤ ↑s₀;  hb : |W₁| + |N₁| + 4 ≤ ↑s₁
  --> l0 : |W₀| + |N₀| ≤ 2 ^ 51 * (↑(bits s₀ 51 10) + 1) ∧ |W₀| + |N₀| ≤ 2 ^ 60
  --> l1 : |W₁| + |N₁| ≤ 2 ^ 51 * (↑(bits s₁ 51 10) + 1) ∧ |W₁| + |N₁| ≤ 2 ^ 60
  have side {r s t : ℝ} (h : |r - ((x - 2 ^ 60) * s + (y - 2 ^ 60) * t) / 2 ^ 60| ≤ 2) :
      |X * s + Y * t - r| ≤ (2 ^ m * f.err 2 + 4) / 2 ^ 62 * |s| + (2 ^ n * f.err 1 + 4) / 2 ^ 62 * |t| + 2 := by
    grw [abs_sub_le _ (((x - 2 ^ 60) * s + (y - 2 ^ 60) * t) / 2 ^ 60), abs_sub_comm _ r, h, add_div, add_sub_add_comm, mul_div_right_comm,
      mul_div_right_comm, ← sub_mul, ← sub_mul, abs_add_le, abs_mul, abs_mul, hX, hY]
  rify at hl
  --> hl : 2 * ↑l ≤ ↑e ∧ (↑l + 8) * 2 ^ k + (16 * ↑(bits h 32 12) + ↑(f.err 0)) ≤ ↑e * 2 ^ k ∧ 12288 + ((↑(bits h 44 10) * ↑f₀ ^ 2 + ↑(bits h 54 10) * ↑f₁ ^ 2) * 2 ^ k + 32 * ↑(bits h 32 12) + (↑(bits s₀ 51 10) + 1) * 2 ^ m * ↑(f.err 2) + (↑(bits s₁ 51 10) + 1) * 2 ^ n * ↑(f.err 1)) ≤ 2048 * ↑l
  generalize (2 ^ k : ℝ) = U at *
  --> U : ℝ;  U1 : 1 ≤ U
  --> fits : Fits f.len c (↑s₀ / (2 ^ f.Z / 2 ^ m / U)) (↑s₁ / (2 ^ f.Z / 2 ^ n / U)) (16 * ↑(bits h 32 12)) (16 * ↑(bits h 32 12) / 1024 + 32 * (↑(bits h 44 10) * (U * α) ^ 2 + ↑(bits h 54 10) * (U * β) ^ 2)) G
  --> hl : 2 * ↑l ≤ ↑e ∧ (↑l + 8) * U + (16 * ↑(bits h 32 12) + ↑(f.err 0)) ≤ ↑e * U ∧ 12288 + (… * U + 32 * ↑(bits h 32 12) + … + …) ≤ 2048 * ↑l
  --> ⊢ Enc (fun w => G (z.1 + (δ₀ + (w.1 * W₀ + w.2 * N₀)) / (2 ^ f.Z / 2 ^ m / U), z.2 + (δ₁ + (w.1 * W₁ + w.2 * N₁)) / (2 ^ f.Z / 2 ^ n / U))) … (U * (↑V - 2 ^ 61)) (U * (↑N - 2 ^ 61)) (U * ↑e)
  have U0 : 0 < U := one_pos.trans_le U1
  refine fits.enc (δ := (δ₀, δ₁)) (v := (_, _)) (n := (_, _)) (J := fun v => U * (X * v.1 + Y * v.2)) (a := U * l) hz (by positivity) (by positivity)
    (by linarith only [ha, d0]) (by linarith only [hb, d1]) (fun v => by rw [eX, eY]; field_simp) ?_ ?_ (by linear_combination U / 2 * hl.1)
  --> ⊢ |U * (X * (W₀, W₁).1 + Y * (W₀, W₁).2) - U * (↑V - 2 ^ 61)| + |U * (X * (N₀, N₁).1 + Y * (N₀, N₁).2) - U * (↑N - 2 ^ 61)| ≤ U * ↑l - (16 * ↑(bits h 32 12) / 1024 + 32 * (↑(bits h 44 10) * (U * α) ^ 2 + ↑(bits h 54 10) * (U * β) ^ 2))
  · obtain ⟨_, _⟩ := α0
    --> left✝ : 0 ≤ α;  right✝ : α ≤ 1
    obtain ⟨_, _⟩ := β0
    --> left✝ : 0 ≤ β;  right✝ : β ≤ 1
    grw [← mul_sub, ← mul_sub, abs_mul, abs_mul, abs_of_pos U0, side hV, side hN, α1, β1]
    --> ⊢ U * ((2 ^ m * ↑(f.err 2) + 4) / 2 ^ 62 * |W₀| + (2 ^ n * ↑(f.err 1) + 4) / 2 ^ 62 * |W₁| + 2) + U * ((2 ^ m * ↑(f.err 2) + 4) / 2 ^ 62 * |N₀| + (2 ^ n * ↑(f.err 1) + 4) / 2 ^ 62 * |N₁| + 2) ≤ U * ↑l - (16 * ↑(bits h 32 12) / 1024 + 32 * (↑(bits h 44 10) * (U * (↑f₀ / 256)) ^ 2 + ↑(bits h 54 10) * (U * (↑f₁ / 256)) ^ 2))
    linear_combination U * (((2 ^ m * f.err 2 : ℝ) * l0.1 + (2 ^ n * f.err 1 : ℝ) * l1.1 + 4 * (l0.2 + l1.2)) / 2 ^ 62 + hl.2.2 / 2048) + (bits h 32 12 / 64 : ℝ) * U1
  --> ⊢ |poly f.len c cheb chebUp z + U * (X * (δ₀, δ₁).1 + Y * (δ₀, δ₁).2) - …| + (U * ↑l + 16 * ↑(bits h 32 12)) ≤ U * ↑e
  · grw [add_sub_right_comm, abs_add_le, abs_sub_comm, val, abs_mul, abs_of_pos U0, abs_add_le, abs_mul, abs_mul, bX, bY, d0, d1]
    --> ⊢ ↑(f.err 0) + U * (2 * 2 + 2 * 2) + (U * ↑l + 16 * ↑(bits h 32 12)) ≤ U * ↑e
    linear_combination hl.2.1


#pause
noncomputable def along (P : ℕ → ℕ) (p j : ℕ) (c : ℝ × ℝ) : ℝ := pB P p j 0 * c.1 + pB P p j 1 * c.2

noncomputable def Packed.centre (s : Packed) : ℝ × ℝ := (middle s.xh s.xl, middle s.yh s.yl)

noncomputable def Packed.Has (s : Packed) (zoom e : ℕ) (f : ℝ × ℝ → ℝ × ℝ) : Prop :=
  Zoomed (fun z => (f z).1) (4 * zoom - 2) s.xh s.xl s.vx s.nx e ∧ Zoomed (fun z => (f z).2) (4 * zoom - 2) s.yh s.yl s.vy s.ny e

namespace World

variable (w : World) (L : ℕ → ℝ × ℝ → ℝ × ℝ) (f : Format) (c : Cell) (s : Packed) (p : ℕ) (G : ℝ × ℝ → ℝ × ℝ)


noncomputable def plane (j K : ℕ) (a : Side) (z : ℝ × ℝ) : ℝ :=
  coord w.P p f.Z j (bits c.h (8 * j) 8) s.centre + (z.1 * (2 ^ K * (a.W - 2 ^ 60)) + z.2 * (a.N - 2 ^ 60)) / (2 ^ f.Z / 2 ^ c.shift j / 2 ^ (4 * f.zoom s.tag - 2))

variable {w L f c s p G } {j K i : ℕ} {φ : ℝ × ℝ → ℝ × ℝ}

theorem field_eq {k} (hj : j < 2) (hk : k < 8) : w.field p j k = w.entry p j k := by
  rw [field]
  --> ⊢ w.entry ((16 * p + (14 + j + 2 * k) - 14) / 16) ((16 * p + (14 + j + 2 * k) - 14) % 2) ((16 * p + (14 + j + 2 * k) - 14) / 2 % 8) = w.entry p j k
  generalize e : _ - 14 = i
  --> i : ℕ;  e : 16 * p + (14 + j + 2 * k) - 14 = i
  --> ⊢ w.entry (i / 16) (i % 2) (i / 2 % 8) = w.entry p j k
  simp only [show i / 16 = p ∧ i % 2 = j ∧ i / 2 % 8 = k by omega]

#pause
theorem head_bits {h n σ τ b} (e : h = n + 2 ^ 22 * τ + 2 ^ 32 * σ + 2 ^ 43 * (b % 2 ^ 17)) (_ : σ < 256 ∧ τ < 256) (_ : n < 2 ^ 22) :
    (h % 2 ^ 22 = n ∧ bits h 22 10 = τ ∧ bits h 32 11 = σ) ∧ ∀ j < 2, bits h (43 + 8 * j) 5 = bits b (8 * j) 5 ∧ bits h (48 + 8 * j) 3 = bits b (8 * j + 5) 3 := by
  simp only [bits, Nat.forall_lt_succ_right, Nat.not_lt_zero, false_implies, implies_true, true_and]
  --> ⊢ (h % 2 ^ 22 = n ∧ h / 2 ^ 22 % 2 ^ 10 = τ ∧ h / 2 ^ 32 % 2 ^ 11 = σ) ∧ (h / 2 ^ (43 + 8 * 0) % 2 ^ 5 = b / 2 ^ (8 * 0) % 2 ^ 5 ∧ h / 2 ^ (48 + 8 * 0) % 2 ^ 3 = b / 2 ^ (8 * 0 + 5) % 2 ^ 3) ∧ h / 2 ^ (43 + 8 * 1) % 2 ^ 5 = b / 2 ^ (8 * 1) % 2 ^ 5 ∧ h / 2 ^ (48 + 8 * 1) % 2 ^ 3 = b / 2 ^ (8 * 1 + 5) % 2 ^ 3
  omega

#pause
theorem maps {n} (V : w.Holds f L) (e : w.cell f n = c) (src : c.src < 1024) :
    ∃ p G, w.Maps L f c p G := by
  have cell : CellOK w.P L f.Z f.len f.lay c.h c.word := by simpa only [← e, Ops.eq, Nat.mul_min_mul_left] using V.cells _ (min_le_right (bits n 7 25) _)
  have ed : c.dst = w.field (bits c.h 16 16) f.id 7 := by rw [← e]
  simp only [field_eq V.id (lt_add_one 7), entry, Nat.reduceEqDiff, lt_irrefl, reduceIte, V.info] at ed
  --> ed : c.dst = w.head f (bits c.h 16 16)
  clear * - cell ed src
  have valid := (ite_ne_right_iff.1 src.ne).1
  --> valid : 0 < c.h / 2 ^ 32
  have sec : c.src = _ := if_pos valid
  --> sec : c.src = bits c.dst 32 11
  obtain ⟨G, eq, fits⟩ := cell valid
  --> G : ℝ × ℝ → ℝ × ℝ
  --> eq : ∀ (z : ℝ × ℝ), L (pDst w.P (bits c.h 16 16)) (F^[pTime w.P (bits c.h 16 16)] z) = G (coord w.P (bits c.h 16 16) f.Z 0 (bits c.h 0 8) (L (pSrc w.P (bits c.h 16 16)) z), coord w.P (bits c.h 16 16) f.Z 1 (bits c.h 8 8) (L (pSrc w.P (bits c.h 16 16)) z))
  --> fits : ∀ k < 2, Bends (2 ^ (f.Z - 96)) f.len (fun i j => coef c.word (f.lay k i j)) (reach w.P (bits c.h 16 16) f.Z 0) (reach w.P (bits c.h 16 16) f.Z 1) c.h fun z => if k = 0 then (G z).1 else (G z).2
  rw [head] at ed
  --> ed : c.dst = (if (pSrc w.P (bits c.h 16 16) < 256 ∧ pDst w.P (bits c.h 16 16) < 256) ∧ pTime w.P (bits c.h 16 16) < 2 ^ 22 ∧ w.Scaled f (bits c.h 16 16) 0 ∧ w.Scaled f (bits c.h 16 16) 1 then pTime w.P (bits c.h 16 16) + 2 ^ 22 * pDst w.P (bits c.h 16 16) + 2 ^ 32 * pSrc w.P (bits c.h 16 16) else 2 ^ 42) + 2 ^ 43 * (w.P (8 * bits c.h 16 16 + 7) % 2 ^ 17)
  split_ifs at ed with u
  swap; rw [sec, bits] at src; /-> src : c.dst / 2 ^ 32 % 2 ^ 11 < 1024;  u : ¬((pSrc w.P (bits c.h 16 16) < 256 ∧ pDst w.P (bits c.h 16 16) < 256) ∧ pTime w.P (bits c.h 16 16) < 2 ^ 22 ∧ w.Scaled f (bits c.h 16 16) 0 ∧ w.Scaled f (bits c.h 16 16) 1);  ed : c.dst = 2 ^ 42 + 2 ^ 43 * (w.P (8 * bits c.h 16 16 + 7) % 2 ^ 17) -/ omega
  --> u : (pSrc w.P (bits c.h 16 16) < 256 ∧ pDst w.P (bits c.h 16 16) < 256) ∧ pTime w.P (bits c.h 16 16) < 2 ^ 22 ∧ w.Scaled f (bits c.h 16 16) 0 ∧ w.Scaled f (bits c.h 16 16) 1
  --> ed : c.dst = … + …
  obtain ⟨d, t, g⟩ := u
  --> d : pSrc w.P (bits c.h 16 16) < 256 ∧ pDst w.P (bits c.h 16 16) < 256
  --> t : pTime w.P (bits c.h 16 16) < 2 ^ 22
  --> g : w.Scaled f (bits c.h 16 16) 0 ∧ w.Scaled f (bits c.h 16 16) 1
  obtain ⟨k, low⟩ := head_bits ed d t
  --> k : c.dst % 2 ^ 22 = pTime w.P (bits c.h 16 16) ∧ bits c.dst 22 10 = pDst w.P (bits c.h 16 16) ∧ bits c.dst 32 11 = pSrc w.P (bits c.h 16 16)
  --> low : ∀ j < 2, bits c.dst (43 + 8 * j) 5 = bits (w.P (8 * bits c.h 16 16 + 7)) (8 * j) 5 ∧ bits c.dst (48 + 8 * j) 3 = bits (w.P (8 * bits c.h 16 16 + 7)) (8 * j + 5) 3
  refine ⟨_, G, rfl, (sec.trans k.2.2).symm, by simpa only [sec, k], k.1, fun j hj => ⟨low j hj, ?_⟩, by rwa [k.2.1], fits⟩
  --> j : ℕ;  hj : j < 2  ⊢ w.Scaled f (bits c.h 16 16) j
  interval_cases j; /-> hj : 0 < 2  ⊢ w.Scaled f (bits c.h 16 16) 0 -/ exacts [g.1, g.2]

#pause
theorem Scaled.row (h : w.Scaled f p j) (hj : j < 2) (x y : ℝ) : let b := w.field p j (sel (Nat.ble 106 f.Z) 0 6); let g := pG w.P p j + pS w.P p j
    Walk.lift f.Z (2 ^ g) * ((bits b 0 32 / 2 ^ 31 - 1) * x + (bits b 32 32 / 2 ^ 31 - 1) * y) = 2 ^ g * (pB w.P p j 0 * x + pB w.P p j 1 * y) := by
  by_cases c : 106 ≤ f.Z <;> simp [c, Walk.lift, pB, field_eq hj, entry]
  --> c : ¬106 ≤ f.Z
  --> ⊢ 2 ^ (f.Z - 70) * ((↑(bits (w.spare p j 6) 0 32) / 2 ^ 31 - 1) * x + (↑(bits (w.spare p j 6) 32 32) / 2 ^ 31 - 1) * y) = 2 ^ (pG w.P p j + pS w.P p j) * ((↑(bits (w.P (8 * p + j)) 0 32) / 2 ^ 31 - 1) * x + (↑(bits (w.P (8 * p + j)) 32 32) / 2 ^ 31 - 1) * y)
  have := h.2.2.2.2.resolve_left c
  --> this : (fun k => bits (w.spare p j 6) k 32 * 2 ^ (f.Z - 70) + 2 ^ (pG w.P p j + pS w.P p j) * 2 ^ 31 = bits (w.P (8 * p + j)) k 32 * 2 ^ (pG w.P p j + pS w.P p j) + 2 ^ (f.Z - 70) * 2 ^ 31) 0 ∧ (fun k => bits (w.spare p j 6) k 32 * 2 ^ (f.Z - 70) + 2 ^ (pG w.P p j + pS w.P p j) * 2 ^ 31 = bits (w.P (8 * p + j)) k 32 * 2 ^ (pG w.P p j + pS w.P p j) + 2 ^ (f.Z - 70) * 2 ^ 31) 32
  rify at this
  --> this : ↑(bits (w.spare p j 6) 0 32) * 2 ^ (f.Z - 70) + … = ↑(bits (w.P (8 * p + j)) 0 32) * 2 ^ (pG w.P p j + pS w.P p j) + 2 ^ (f.Z - 70) * 2 ^ 31 ∧ ↑(bits (w.spare p j 6) 32 32) * 2 ^ (f.Z - 70) + … = ↑(bits (w.P (8 * p + j)) 32 32) * 2 ^ (pG w.P p j + pS w.P p j) + 2 ^ (f.Z - 70) * 2 ^ 31
  linear_combination (x * this.1 + y * this.2) / 2 ^ 31

#pause
theorem Maps.plane (M : w.Maps L f c p G) (hj : j < 2) {a : Side} {x y : ℝ × ℝ} (e : (along w.P p j x - along w.P p j s.centre) / 2 ^ (4 * f.zoom s.tag - 2) =
    y.1 * (2 ^ K * (a.W - 2 ^ 60) / 2 ^ (w.axis f s c j).g) + y.2 * ((a.N - 2 ^ 60) / 2 ^ (w.axis f s c j).g)) :
    coord w.P p f.Z j (bits c.h (8 * j) 8) x = w.plane f c s p j K a y := by
  simp only [World.plane, coord, ← along.eq_1, eq_add_of_sub_eq ((div_eq_iff (by positivity)).1 e), M.gain j hj]
  field_simp; ring

#pause
variable (M : w.Maps L f c p G) (hs : s.Has (f.zoom s.tag) (s.tag / 2 ^ 43) φ)
include M hs

theorem Maps.axis (hj : j < 2) : (w.axis f s c j).Has fun z => (along w.P p j (φ z) - along w.P p j s.centre) / 2 ^ (4 * f.zoom s.tag - 2) := by
  have ha := bits_lt (w.P (8 * p + j)) 0 32
  --> ha : bits (w.P (8 * p + j)) 0 32 < 2 ^ 32
  have hb := bits_lt (w.P (8 * p + j)) 32 32
  --> hb : bits (w.P (8 * p + j)) 32 32 < 2 ^ 32
  obtain ⟨v1, v2⟩ := frame_spec (X := s.vx) (Y := s.vy) ha hb rfl rfl
  --> v1 : frame (bits (w.P (8 * p + j)) 0 32) (bits (w.P (8 * p + j)) 32 32) s.vx s.vy ∈ Set.Ioo 0 (2 ^ 63)
  --> v2 : |(↑(bits (w.P (8 * p + j)) 0 32) / 2 ^ 31 - 1) * (↑(s.vx % 2 ^ 62) - 2 ^ 61) + (↑(bits (w.P (8 * p + j)) 32 32) / 2 ^ 31 - 1) * (↑(s.vy % 2 ^ 62) - 2 ^ 61) - (↑(frame (bits (w.P (8 * p + j)) 0 32) (bits (w.P (8 * p + j)) 32 32) s.vx s.vy) - 2 ^ 62)| ≤ 2
  obtain ⟨n1, n2⟩ := frame_spec (X := s.nx) (Y := s.ny) ha hb rfl rfl
  --> n1 : frame (bits (w.P (8 * p + j)) 0 32) (bits (w.P (8 * p + j)) 32 32) s.nx s.ny ∈ Set.Ioo 0 (2 ^ 63)
  --> n2 : |(↑(bits (w.P (8 * p + j)) 0 32) / 2 ^ 31 - 1) * (↑(s.nx % 2 ^ 62) - 2 ^ 61) + (↑(bits (w.P (8 * p + j)) 32 32) / 2 ^ 31 - 1) * (↑(s.ny % 2 ^ 62) - 2 ^ 61) - (↑(frame (bits (w.P (8 * p + j)) 0 32) (bits (w.P (8 * p + j)) 32 32) s.nx s.ny) - 2 ^ 62)| ≤ 2
  obtain ⟨e1, e2⟩ := frameErr_spec (n := w.entry p j 1) (k := w.spare p j 1) ha hb hs.1.e (by simp [entry])
  --> e1 : frameErr (w.entry p j 1) (s.tag / 2 ^ 43 * 2 ^ (4 * f.zoom s.tag - 2)) ≤ 2 ^ 31 + 2 ^ 17
  --> e2 : (|↑(bits (w.P (8 * p + j)) 0 32) / 2 ^ 31 - 1| + |↑(bits (w.P (8 * p + j)) 32 32) / 2 ^ 31 - 1|) * ↑(s.tag / 2 ^ 43 * 2 ^ (4 * f.zoom s.tag - 2)) + 18 ≤ ↑(frameErr (w.entry p j 1) (s.tag / 2 ^ 43 * 2 ^ (4 * f.zoom s.tag - 2)))
  obtain ⟨g, lt, -, -, le, -⟩ := M.gain j hj
  --> g : bits c.dst (43 + 8 * j) 5 = pG w.P p j ∧ c.shift j = pS w.P p j
  --> lt : pG w.P p j + pS w.P p j < Walk.gain f.Z;  le : pR w.P p j * 2 ^ pG w.P p j ≤ 2 ^ 60
  simp (disch := decide) only [World.axis, M.patch, (f.zoom_spec _).1, field_eq hj, g, show w.entry p j 0 = w.P (8 * p + j) ∧ w.entry p j 3 = pR w.P p j by simp [entry], pow_eq, along, pB, mul_zero, mul_one]
  generalize frame _ _ s.vx _ = v, frame _ _ s.nx _ = n, frameErr _ _ = e, (bits _ 0 32 / _ - 1 : ℝ) = a, (bits _ 32 32 / _ - 1 : ℝ) = b at *
  --> v n e : ℕ;  a b : ℝ;  v1 : v ∈ Set.Ioo 0 (2 ^ 63)
  --> v2 : |a * (↑(s.vx % 2 ^ 62) - 2 ^ 61) + b * (↑(s.vy % 2 ^ 62) - 2 ^ 61) - (↑v - 2 ^ 62)| ≤ 2
  --> n1 : n ∈ Set.Ioo 0 (2 ^ 63)
  --> n2 : |a * (↑(s.nx % 2 ^ 62) - 2 ^ 61) + b * (↑(s.ny % 2 ^ 62) - 2 ^ 61) - (↑n - 2 ^ 62)| ≤ 2
  --> e1 : e ≤ 2 ^ 31 + 2 ^ 17;  e2 : (|a| + |b|) * ↑(s.tag / 2 ^ 43 * 2 ^ (4 * f.zoom s.tag - 2)) + 18 ≤ ↑e
  --> ⊢ { v := v, u := n, e := e, g := pG w.P p j, R := pR w.P p j, lim := pR w.P p j * 2 ^ pG w.P p j, fit := pR w.P p j / 32 * 31 }.Has fun z => (a * (φ z).1 + b * (φ z).2 - (a * s.centre.1 + b * s.centre.2)) / 2 ^ (4 * f.zoom s.tag - 2)
  have small {f m hi lo v n e} (h : Zoomed f m hi lo v n e) := (h.enc.mul (r := (2 ^ m)⁻¹) (b := 0) (by positivity) (fun _ => rfl)
    (v' := (v % 2 ^ 62 : ℕ) - 2 ^ 61) (n' := (n % 2 ^ 62 : ℕ) - 2 ^ 61) (c' := (2 ^ m)⁻¹ * middle hi lo) (by simp)).small (e * 2 ^ m).cast_nonneg
  --> small : ∀ {f : ℝ × ℝ → ℝ} {m hi lo v n e : ℕ}, Zoomed f m hi lo v n e → Small (fun z => (2 ^ m)⁻¹ * f z + 0 - ((2 ^ m)⁻¹ * middle hi lo + z.1 * (↑(v % 2 ^ 62) - 2 ^ 61) + z.2 * (↑(n % 2 ^ 62) - 2 ^ 61))) ↑(e * 2 ^ m)
  have part {f e c} (h : Small f e) (h0 : 0 ≤ e) (hc : |c| ≤ 2) := (h.mul c).mono (fun _ => rfl) (mul_le_mul_of_nonneg_right hc h0)
  --> part : ∀ {f : ℝ × ℝ → ℝ} {e c : ℝ}, Small f e → 0 ≤ e → |c| ≤ 2 → Small (fun x => c * f x) (2 * e)
  exact ⟨v1, n1, e1, ⟨(Nat.lt_of_add_right_lt lt).trans_le (min_le_left ..), rfl, le⟩, ((((small hs.1).mul a).add ((small hs.2).mul b)).add
    ((part small_fst (by norm_num) v2).add (part small_snd zero_le_one n2))).mono (fun z => by dsimp only [Packed.centre]; ring) (by linarith only [e2])⟩

#pause
theorem Maps.around {a : Side} {z} (hj : j < 2) (hK : K + (f.shift + (4 * f.zoom s.tag - 2)) < 31) (hi : i < 2 ^ K) (hc : ∀ i < (f.centre j).size, (f.centre j).check (Centre.theory f.Z) i)
    (cl : Centre.claims (f.centre j) f.Z j (f.cut j)) (ea : ∃ i n, a = (w.axis f s c j).side K i n) (fits : a.Fits) (ez : z = w.digits f s c j K i a.W)
    (flag : z 2 = 0 ∧ z 3 = z 4) : reach w.P p f.Z j = a.lim / (2 ^ f.Z / 2 ^ c.shift j) ∧
    a.Has (2 ^ f.Z / 2 ^ c.shift j / 2 ^ (4 * f.zoom s.tag - 2)) (point j (f.cut j) z) fun x => w.plane f c s p j K a (slab (2 ^ K) i x) := by
  obtain ⟨g, lt, shift, ge, le, -⟩ := M.gain j hj
  --> g : bits c.dst (43 + 8 * j) 5 = pG w.P p j ∧ c.shift j = pS w.P p j
  --> lt : pG w.P p j + pS w.P p j < Walk.gain f.Z;  shift : pS w.P p j ≤ f.shift
  --> ge : 256 ≤ pR w.P p j * 2 ^ pG w.P p j;  le : pR w.P p j * 2 ^ pG w.P p j ≤ 2 ^ 60
  obtain ⟨lim, sign⟩ : pR w.P p j * 2 ^ pG w.P p j = a.lim ∧ a.sign < 2 := by
    obtain ⟨_, _, rfl⟩ := ea
    --> fits : ((w.axis f s c j).side K w✝¹ w✝).Fits
    --> ez : z = w.digits f s c j K i ((w.axis f s c j).side K w✝¹ w✝).W
    --> ⊢ pR w.P p j * 2 ^ pG w.P p j = ((w.axis f s c j).side K w✝¹ w✝).lim ∧ ((w.axis f s c j).side K w✝¹ w✝).sign < 2
    exact ⟨by simp [M.patch, field_eq hj, entry, g, pow_eq], (size_spec (M.axis hs hj).v).1⟩
  rw [lim] at ge le
  --> ge : 256 ≤ a.lim;  le : a.lim ≤ 2 ^ 60
  have within : Within a.W a.N a.span := ⟨fits.abs le sign, fits.trans le⟩
  have hW := within.mem.1.2.trans_le (Nat.sub_le ..)
  --> hW : a.W < 2 ^ 61
  simp (disch := decide) only [digits, M.patch, field_eq hj, g, pow_eq, entry, reduceIte, Nat.reduceEqDiff, f.unit_eq shift, (f.zoom_spec _).1, ← pow_add] at ez
  --> ez : z = Centre.out (f.centre j) f.Z (bits (w.field p j (sel (Nat.ble 106 f.Z) 0 6)) 0 32) (bits (w.field p j (sel (Nat.ble 106 f.Z) 0 6)) 32 32) s.xh s.xl s.yh s.yl (2 ^ (pG w.P p j + pS w.P p j)) (bits (w.P (8 * p + (2 + j))) 0 62 + 255 * bits c.h (8 * j) 8) ((4 * i + 2) * 2 ^ (pS w.P p j + (4 * f.zoom s.tag - 2)) + (2 ^ 31 - 2 * 2 ^ K * 2 ^ (pS w.P p j + (4 * f.zoom s.tag - 2)))) a.W
  generalize eS : 2 ^ (pS w.P p j + _) = S at ez
  --> S : ℕ;  eS : 2 ^ (pS w.P p j + (4 * f.zoom s.tag - 2)) = S
  --> ez : z = Centre.out (f.centre j) f.Z … … s.xh s.xl s.yh s.yl (2 ^ (pG w.P p j + pS w.P p j)) … ((4 * i + 2) * S + (2 ^ 31 - 2 * 2 ^ K * S)) a.W
  have : 2 ^ K * S ≤ 2 ^ 30 := by grw [← eS, ← pow_add, shift, Nat.le_of_lt_succ hK] <;> decide
  replace hi := Nat.mul_le_mul_right S (Nat.add_one_le_of_lt hi)
  --> hi : (i + 1) * S ≤ 2 ^ K * S
  have e := @Nat.sub_add_cancel (2 ^ 31) (2 * 2 ^ K * S) (by linarith only [this])
  --> e : 2 ^ 31 - 2 * 2 ^ K * S + 2 * 2 ^ K * S = 2 ^ 31
  generalize _ - 2 * 2 ^ K * _ = m at e ez
  --> m : ℕ;  e : m + 2 * 2 ^ K * S = 2 ^ 31
  --> ez : z = Centre.out (f.centre j) f.Z … … s.xh s.xl s.yh s.yl (2 ^ (pG w.P p j + pS w.P p j)) … ((4 * i + 2) * S + m) a.W
  have ho (a b s) : bits a 0 62 + 255 * bits b s 8 < 2 ^ 63 := by linarith only [bits_lt a 0 62, bits_lt b s 8]
  have near := Centre.sound hj hc cl ez flag
    ⟨bits_lt .., bits_lt .., hs.1.hi, hs.1.lo, hs.2.hi, hs.2.lo, Nat.pow_lt_pow_right one_lt_two lt, ho .., by linarith only [e, this, hi, (Nat.two_pow_pos _).trans_eq eS], hW⟩
  rw [(M.gain j hj).2.row hj, abs_sub_comm, le_div_iff₀ (by positivity), ← abs_of_pos (a := (2 ^ f.Z : ℝ)) (by positivity), ← abs_mul, abs_pow, abs_two] at near
  --> near : |((2 ^ (pG w.P p j + pS w.P p j) * (pB w.P p j 0 * (↑s.xh * 2 ^ 60 + ↑s.xl - 2 ^ 119) + pB w.P p j 1 * (↑s.yh * 2 ^ 60 + ↑s.yl - 2 ^ 119)) + (↑((4 * i + 2) * S + m) - 2 ^ 31) / 2 * (↑a.W - 2 ^ 60)) / 2 ^ f.Z - (↑(bits (w.P (8 * p + (2 + j))) 0 62 + 255 * bits c.h (8 * j) 8) - 2 ^ 61) / 128 - point j (f.cut j) z) * 2 ^ f.Z| ≤ 2
  refine ⟨by simp [← lim, g, reach, pow_add]; field_simp, fits, ge, within, _, (abs_div _ (2 ^ (pS w.P p j + (4 * f.zoom s.tag - 2)))).trans_le
    ((div_le_self (abs_nonneg _) (le_abs.2 (.inl (one_le_pow₀ one_le_two)))).trans near), fun x => ?_⟩
  --> x : ℝ × ℝ  ⊢ (long)
  subst eS
  --> this : 2 ^ K * 2 ^ (pS w.P p j + (4 * f.zoom s.tag - 2)) ≤ 2 ^ 30
  --> hi : (i + 1) * 2 ^ (pS w.P p j + (4 * f.zoom s.tag - 2)) ≤ 2 ^ K * 2 ^ (pS w.P p j + (4 * f.zoom s.tag - 2))
  --> e : m + 2 * 2 ^ K * 2 ^ (pS w.P p j + (4 * f.zoom s.tag - 2)) = 2 ^ 31
  --> ez : z = Centre.out (f.centre j) f.Z … … s.xh s.xl s.yh s.yl (2 ^ (pG w.P p j + pS w.P p j)) … ((4 * i + 2) * 2 ^ (pS w.P p j + (4 * f.zoom s.tag - 2)) + m) a.W
  --> near : |((… + (↑((4 * i + 2) * 2 ^ (pS w.P p j + (4 * f.zoom s.tag - 2)) + m) - 2 ^ 31) / 2 * (↑a.W - 2 ^ 60)) / 2 ^ f.Z - … - point j (f.cut j) z) * 2 ^ f.Z| ≤ 2
  --> ⊢ (long)
  rify at e
  --> e : ↑m + 2 * 2 ^ K * 2 ^ (pS w.P p j + (4 * f.zoom s.tag - 2)) = 2 ^ 31  ⊢ (long)
  simp only [World.plane, coord, pB, pO, Packed.centre, middle, slab, g]
  generalize a.W = W, a.N = N, f.zoom _ = k at e ⊢
  --> W N k : ℕ;  e : ↑m + 2 * 2 ^ K * 2 ^ (pS w.P p j + (4 * k - 2)) = 2 ^ 31  ⊢ (long)
  clear * - e
  push_cast [eq_sub_of_add_eq e]; field_simp; ring

#pause
theorem Maps.child {g : Glue} {x y debt σ} (hf : f.Checked) (hK : K + (f.shift + (4 * f.zoom s.tag - 2)) < 31) (hi : i < 2 ^ K) (ea : ∃ i n, g.a = (w.axis f s c 0).side K i n)
    (eb : ∃ i n, g.b = (w.axis f s c 1).side K i n) (fa : g.a.Fits) (fb : g.b.Fits) (ex : x = w.digits f s c 0 K i g.a.W) (ey : y = w.digits f s c 1 K i g.b.W)
    (e : w.child f s c K g debt x y = σ) (io : σ.io ≠ 0) :
    σ.io = g.io ∧ σ.Has (f.zoom s.tag) (f.error c.h (f.unit (c.shift 0)) (f.unit (c.shift 1)) (f.factor (f.zoom s.tag)) g.a g.b)
      ((fun z => G (w.plane f c s p 0 K g.a z, w.plane f c s p 1 K g.b z)) ∘ slab (2 ^ K) i) := by
  subst e
  --> io : (w.child f s c K g debt x y).io ≠ 0
  --> ⊢ (w.child f s c K g debt x y).io = g.io ∧ (w.child f s c K g debt x y).Has (f.zoom s.tag) … …
  have flags := (ite_ne_right_iff.1 io).1
  have claims := hf.claims
  --> claims : ((f.err 0 + f.err 1 + f.err 2).ble (2 ^ 18) && [0, 1].all fun k => Centre.claims (f.centre k) f.Z k (f.cut k) && Kernel.claims f.len f.lay f.cut f.kernel f.Z f.err k) = true
  simp only [List.all_cons, Bool.and_eq_true, Nat.ble_eq] at claims
  --> claims : f.err 0 + f.err 1 + f.err 2 ≤ 2 ^ 18 ∧ (Centre.claims (f.centre 0) f.Z 0 (f.cut 0) = true ∧ Kernel.claims f.len f.lay f.cut f.kernel f.Z f.err 0 = true) ∧ (Centre.claims (f.centre 1) f.Z 1 (f.cut 1) = true ∧ Kernel.claims f.len f.lay f.cut f.kernel f.Z f.err 1 = true) ∧ ([].all …) = true
  obtain ⟨he, ⟨c0, k0⟩, ⟨c1, k1⟩, -⟩ := claims
  --> he : f.err 0 + f.err 1 + f.err 2 ≤ 2 ^ 18;  c0 : Centre.claims (f.centre 0) f.Z 0 (f.cut 0) = true
  --> k0 : Kernel.claims f.len f.lay f.cut f.kernel f.Z f.err 0 = true
  --> c1 : Centre.claims (f.centre 1) f.Z 1 (f.cut 1) = true
  --> k1 : Kernel.claims f.len f.lay f.cut f.kernel f.Z f.err 1 = true
  obtain ⟨w0, a0⟩ := M.around hs two_pos hK hi hf.x c0 ea fa ex flags.1
  --> w0 : reach w.P p f.Z 0 = ↑g.a.lim / (2 ^ f.Z / 2 ^ c.shift 0)
  --> a0 : g.a.Has (2 ^ f.Z / 2 ^ c.shift 0 / 2 ^ (4 * f.zoom s.tag - 2)) (point 0 (f.cut 0) x) fun x => w.plane f c s p 0 K g.a (slab (2 ^ K) i x)
  obtain ⟨w1, a1⟩ := M.around hs one_lt_two hK hi hf.y c1 eb fb ey flags.2.1
  --> w1 : reach w.P p f.Z 1 = ↑g.b.lim / (2 ^ f.Z / 2 ^ c.shift 1)
  --> a1 : g.b.Has (2 ^ f.Z / 2 ^ c.shift 1 / 2 ^ (4 * f.zoom s.tag - 2)) (point 1 (f.cut 1) y) fun x => w.plane f c s p 1 K g.b (slab (2 ^ K) i x)
  have hz : (point 0 (f.cut 0) x, point 1 (f.cut 1) y) ∈ sqr := ⟨abs_point_le two_pos .., abs_point_le one_lt_two ..⟩
  have fits := M.fits
  --> fits : ∀ k < 2, Bends (2 ^ (f.Z - 96)) f.len (fun i j => coef c.word (f.lay k i j)) (reach w.P p f.Z 0) (reach w.P p f.Z 1) c.h fun z => if k = 0 then (G z).1 else (G z).2
  rw [w0, w1] at fits
  --> fits : ∀ k < 2, Bends (2 ^ (f.Z - 96)) f.len … (↑g.a.lim / (2 ^ f.Z / 2 ^ c.shift 0)) (↑g.b.lim / (2 ^ f.Z / 2 ^ c.shift 1)) c.h …
  have shift (j hj) : c.shift j ≤ f.shift ∧ c.shift j < 2 ^ 3 := ⟨(M.gain j hj).1.2.trans_le (M.gain j hj).2.2.1, bits_lt ..⟩
  have ⟨_, _, t0, t1, j0, j1, j2, j3⟩ := flags
  --> left✝¹ : x 2 = 0 ∧ x 3 = x 4;  left✝ : y 2 = 0 ∧ y 3 = y 4
  --> t0 : f.kernel.out (Kernel.theory f.len f.lay f.cut) (Kernel.input f.lay c.word x y) 8 = f.kernel.out (Kernel.theory f.len f.lay f.cut) (Kernel.input f.lay c.word x y) 10
  --> t1 : f.kernel.out (Kernel.theory f.len f.lay f.cut) (Kernel.input f.lay c.word x y) 9 = f.kernel.out (Kernel.theory f.len f.lay f.cut) (Kernel.input f.lay c.word x y) 10
  --> j0 : (fun j => f.slope (c.shift j)) 0 (f.kernel.out (Kernel.theory f.len f.lay f.cut) (Kernel.input f.lay c.word x y) 2) < 2 ^ 61
  --> j1 : (fun j => f.slope (c.shift j)) 1 (f.kernel.out (Kernel.theory f.len f.lay f.cut) (Kernel.input f.lay c.word x y) 1) < 2 ^ 61
  --> j2 : (fun j => f.slope (c.shift j)) 0 (f.kernel.out (Kernel.theory f.len f.lay f.cut) (Kernel.input f.lay c.word x y) 6) < 2 ^ 61
  --> j3 : (fun j => f.slope (c.shift j)) 1 (f.kernel.out (Kernel.theory f.len f.lay f.cut) (Kernel.input f.lay c.word x y) 5) < 2 ^ 61
  obtain ⟨e, lt, le⟩ := f.zoom_spec s.tag
  --> e : f.factor (f.zoom s.tag) = 2 ^ (4 * f.zoom s.tag - 2);  lt : f.zoom s.tag < 4
  --> le : 4 * f.zoom s.tag - 2 ≤ f.Z - 96
  replace le := And.intro (show 4 * f.zoom s.tag - 2 ≤ 10 by clear * - lt; omega) le
  --> le : 4 * f.zoom s.tag - 2 ≤ 10 ∧ 4 * f.zoom s.tag - 2 ≤ f.Z - 96
  have u := coord_spec (fits 0 two_pos) (Kernel.sound _ _ _ hf.kernel k0 t0) he hz a0 a1 le (shift 0 two_pos) (shift 1 one_lt_two) j0 j1
  have v := coord_spec (fits 1 one_lt_two) (Kernel.sound _ _ _ hf.kernel k1 t1) he hz a0 a1 le (shift 0 two_pos) (shift 1 one_lt_two) j2 j3
  rw [← e] at u v
  exact ⟨if_pos flags, u, v⟩

#pause
end World
end
end Hn.U.Walk


end

section -- 2.U.Top.Start
namespace Hn.Top
open MeasureTheory Chance Finset U

theorem volume_par_le {κ : ℝ} (hκ : 0 < κ) (c V N : ℝ × ℝ) (A : Set (ℝ × ℝ)) :
    volume (par c V N '' sqr ∩ A) ≤ ENNReal.ofReal (|V.1 * N.2 - N.1 * V.2| * (4 * val κ A (par c V N))) := by
  have : volume sqr ≠ ⊤ := measure_ne_top_of_subset (fun z h => mem_closedBall_zero_iff.2 (max_le h.1 h.2)) measure_closedBall_lt_top.ne
  grw [← Set.image_inter_preimage, volume_par, ENNReal.ofReal_mul (abs_nonneg _), ← volume_le_val hκ,
    ofReal_measureReal (measure_inter_ne_top_of_left_ne_top this)]

#pause
theorem start {κ c W : ℝ} {A : Set (ℝ × ℝ)} {i k m : ℕ} (ok : Draw → ℕ → Prop) (hκ : 0 < κ) (hc : 0 < c) (hW : 0 ≤ W) (hm : 0 < m)
    (h : ∀ r < m, Sound W 1 (fun d _ => ok d r) (val κ A (par (i * c + (2 * r + 1) * (c / m / 2), k * c + c / 2) (0, c / 2) (c / m / 2, 0)))) :
    volume.real (cell c i k ∩ A) ≤ W * (1 - Pr fun d => ok (part d 0) (randint d 0 m)) * c ^ 2 := by
  have f0 {p} := mul_nonneg hW (sub_nonneg.2 (@Pr_le_one p))
  --> f0 : ∀ {p : Draw → Prop}, 0 ≤ W * (1 - Pr p)
  refine ENNReal.toReal_le_of_le_ofReal (mul_nonneg f0 (sq_nonneg c)) ?_
  --> ⊢ volume (cell c i k ∩ A) ≤ ENNReal.ofReal (W * (1 - Pr fun d => ok (part d 0) (randint d 0 m)) * c ^ 2)
  have key (r hr) := (volume_par_le hκ _ _ _ A).trans
    (ENNReal.ofReal_le_ofReal (mul_le_mul_of_nonneg_left (mul_le_mul_of_nonneg_left (h r (mem_range.1 hr)) zero_le_four) (abs_nonneg _)))
  --> key : ∀ r ∈ range m, volume (par (↑i * c + (2 * ↑r + 1) * (c / ↑m / 2), ↑k * c + c / 2) (0, c / 2) (c / ↑m / 2, 0) '' sqr ∩ A) ≤ ENNReal.ofReal (|(0, c / 2).1 * (c / ↑m / 2, 0).2 - (c / ↑m / 2, 0).1 * (0, c / 2).2| * (4 * (W * (1 - PrB 1 fun d x => ok d r))))
  simp only [PrB_one, zero_mul, zero_sub, abs_neg, abs_of_pos (by positivity : 0 < c / m / 2 * (c / 2))] at key
  --> key : ∀ r ∈ range m, … ≤ ENNReal.ofReal (c / ↑m / 2 * (c / 2) * (4 * (W * (1 - Pr fun x => ok x r))))
  refine le_trans (measure_mono fun z ⟨⟨⟨a1, a2⟩, b1, b2⟩, hz⟩ => ?_) (((measure_biUnion_finset_le _ _).trans (sum_le_sum key)).trans ?_)
  --> z : ℝ × ℝ;  x✝ : z ∈ cell c i k ∩ A;  a1 : ↑i * c ≤ z.1;  a2 : z.1 ≤ ↑i * c + c;  b1 : ↑k * c ≤ z.2
  --> b2 : z.2 ≤ ↑k * c + c;  hz : z ∈ A
  --> ⊢ z ∈ ⋃ i_1 ∈ range m, par (↑i * c + (2 * ↑i_1 + 1) * (c / ↑m / 2), ↑k * c + c / 2) (0, c / 2) (c / ↑m / 2, 0) '' sqr ∩ A
  · obtain ⟨x, y, rfl⟩ : ∃ x y, (i * c + (x + 1) * c / 2, k * c + (y + 1) * c / 2) = z :=
      ⟨2 * (z.1 / c - i) - 1, 2 * (z.2 / c - k) - 1, by ext <;> field_simp <;> ring⟩
    --> ⊢ (↑i * c + (x + 1) * c / 2, ↑k * c + (y + 1) * c / 2) ∈ …
    obtain ⟨r, hr, h0, h1⟩ := exists_slab hm (x := x) (abs_le.2 ⟨by nlinarith only [hc, a1], by nlinarith only [hc, a2]⟩)
    --> r : ℕ;  hr : r < m;  h0 : ↑r ≤ (x + 1) * ↑m / 2;  h1 : (x + 1) * ↑m / 2 ≤ ↑r + 1
    exact Set.mem_iUnion₂.2 ⟨r, mem_range.2 hr, ⟨(y, (x + 1) * m - 2 * r - 1), ⟨abs_le.2 ⟨by nlinarith only [hc, b1], by nlinarith only [hc, b2]⟩,
      abs_le.2 ⟨by linarith, by linarith⟩⟩, by ext <;> simp only [par] <;> field_simp <;> ring⟩, hz⟩
  --> ⊢ ∑ i ∈ range m, ENNReal.ofReal (c / ↑m / 2 * (c / 2) * (4 * (W * (1 - Pr fun x => ok x i)))) ≤ …
  rw [← ENNReal.ofReal_sum_of_nonneg fun r _ => by have := @f0 (ok · r); /-> r : ℕ;  x✝ : r ∈ range m;  this : 0 ≤ W * (1 - Pr fun x => ok x r)  ⊢ 0 ≤ c / ↑m / 2 * (c / 2) * (4 * (W * (1 - Pr fun x => ok x r))) -/ positivity]
  --> ⊢ ENNReal.ofReal (∑ i ∈ range m, c / ↑m / 2 * (c / 2) * …) ≤ …
  grw [Pr_randint_part 0 0 hm]
  --> ⊢ … ≤ ENNReal.ofReal (W * (1 - PrB m ok) * c ^ 2)
  simp only [← mul_sum, PrB, sum_sub_distrib, sum_const, card_range, nsmul_eq_mul]
  --> ⊢ ENNReal.ofReal (c / ↑m / 2 * (c / 2) * (4 * (W * (↑m * 1 - ∑ x ∈ range m, Pr fun x_1 => ok x_1 x)))) ≤ ENNReal.ofReal (W * (1 - (∑ x ∈ range m, Pr fun x_1 => ok x_1 x) / ↑m) * c ^ 2)
  exact ENNReal.ofReal_le_ofReal (le_of_eq (by field_simp; /-> ⊢ 4 * W * (↑m - …) = 2 ^ 2 * W * (↑m - ∑ x ∈ range m, Pr fun x_1 => ok x_1 x) -/ ring))


#pause
noncomputable abbrev fresh (V T Z : ℕ) (w : ℕ → ℕ) : Walk.St := ⟨0, 0, 0, w 0, w 1, w 2, w 3, 2 ^ 61, V, 2 ^ 61 + 256, 2 ^ 61, 1, T, 1, 128, Z, 2 ^ 62⟩

theorem coord {u q i r v n : ℕ} {f} (e : 512 * u * q = 2 ^ 60) (hi : i < 2 ^ 59) (hr : r < 2 * u) (hv : v < 2 ^ 62) (hn : n < 2 ^ 62)
    (h : ∀ z : ℝ × ℝ, f z = 512 * u * i + 256 * r + z.1 * (v - 2 ^ 61) + z.2 * (n - 2 ^ 61)) :
    Walk.Coord f (576460752303423488 + i / q) (256 * (i % q * (2 * u) + r)) v n 0 := by
  have h0 := i.div_le_self q
  --> h0 : i / q ≤ i
  have h1 := Nat.mul_le_mul_right u (Nat.add_one_le_of_lt (i.mod_lt (y := q) (by grind)))
  --> h1 : (i % q + 1) * u ≤ q * u
  refine ⟨Nat.cast_zero (R := ℝ) ▸ Walk.Enc.exact fun z => ?_, by omega, by linarith, hv, hn, by omega⟩
  --> z : ℝ × ℝ
  --> ⊢ f z = ↑(576460752303423488 + i / q) * 2 ^ 60 + ↑(256 * (i % q * (2 * u) + r)) - 2 ^ 119 + z.1 * (↑v - 2 ^ 61) + z.2 * (↑n - 2 ^ 61)
  have h2 := i.div_add_mod q
  --> h2 : q * (i / q) + i % q = i
  generalize i / q = a, i % q = b at *
  --> a b : ℕ;  h0 : a ≤ i;  h1 : (b + 1) * u ≤ q * u;  h2 : q * a + b = i
  --> ⊢ f z = ↑(576460752303423488 + a) * 2 ^ 60 + ↑(256 * (b * (2 * u) + r)) - 2 ^ 119 + z.1 * (↑v - 2 ^ 61) + z.2 * (↑n - 2 ^ 61)
  rify at e h2 ⊢
  --> e : 512 * ↑u * ↑q = 2 ^ 60;  h2 : ↑q * ↑a + ↑b = ↑i
  --> ⊢ f z = (576460752303423488 + ↑a) * 2 ^ 60 + 256 * (↑b * (2 * ↑u) + ↑r) - 2 ^ 119 + z.1 * (↑v - 2 ^ 61) + z.2 * (↑n - 2 ^ 61)
  linear_combination h z + a * e - 512 * u * h2

#pause
theorem cell_le {c W : ℝ} {A} {u q V T Z n i k : ℕ} (ok : Draw → Walk.St → Prop) (hW : 0 ≤ W) (hi : i < 2 ^ 59) (hk : k < 2 ^ 59)
    (e : 512 * u * q = 2 ^ 60 ∧ V = 2 ^ 61 + 256 * u ∧ 2 ^ n * c = (512 * u : ℕ))
    (h : ∀ w (X : ℝ × ℝ → ℝ × ℝ), (fresh V T Z w).Has (fun z => (2 ^ n * (6 / 5 - (X z).1), 2 ^ n * (6 / 5 - (X z).2))) →
      Sound W 1 (fun d _ => ok d (fresh V T Z w)) (val (1 / 2) A X)) :
    volume.real (cell c i k ∩ turn ⁻¹' A) ≤
      W * fl (fun d => miss <| ok (part d 0) (fresh V T Z fun j => word u q (if j % 2 = 0 then i else k) (randint d 0 u) j)) * c ^ 2 := by
  simp only [fl, miss_eq]
  --> ⊢ … ≤ W * (1 - Pr fun x => ok (part x 0) (fresh V T Z fun j => word u q (if j % 2 = 0 then i else k) (randint x 0 u) j)) * c ^ 2
  obtain ⟨e, eV, ec⟩ := e
  --> e : 512 * u * q = 2 ^ 60;  eV : V = 2 ^ 61 + 256 * u;  ec : 2 ^ n * c = ↑(512 * u)
  have u0 : 0 < u := by grind
  have : 512 * u ≤ 2 ^ 60 := Nat.le_of_dvd (by omega) ⟨q, e.symm⟩
  replace ec : c = 512 * u / 2 ^ n := by field_simp; push_cast at ec; /-> ec : 2 ^ n * c = 512 * ↑u  ⊢ c * 2 ^ n = 512 * ↑u -/ linarith
  refine start (fun d r => ok d (fresh V T Z fun j => word u q (if j % 2 = 0 then i else k) r j)) (by norm_num) (by rw [ec]; positivity) hW u0
    fun r hr => h _ (turn ∘ _) ⟨?_, ?_⟩ <;> simp only [word, Nat.reduceLT, Nat.reduceMod, Nat.reduceEqDiff, reduceIte] <;>
    refine coord e ‹_› (by omega) (by omega) (by omega) fun z => ?_ <;> push_cast [Function.comp, turn, par, ec, eV] <;> field_simp <;> ring

#pause
end Hn.Top


end

section -- 2.U.Push.Link
namespace Hn.Push
open Numerics


noncomputable def Checked.lib (h : Checked) : Lib := ⟨pu_guess, pu_high, pu_low⟩

end Hn.Push


end

section -- 2.U.Hub.Jet
namespace Hn.Hub
open Finset Push


variable (M : Fmt) (C : Code) (sg : ℕ)

noncomputable def Code.all : List (ℕ × ℕ) := (List.range M.n).flatMap fun a => (C.pairs a).flatMap both ++ (C.drops a).map (a, ·)

noncomputable def Fmt.OK : Prop := 0 < M.top ∧ M.top < M.n ∧ M.n < 500 ∧ ∀ a ≤ M.top, M.i a = 1 - a ∧ M.j a = a
deriving Decidable

noncomputable def Code.OK : Prop := ((C.all M).length ≤ M.n * M.n ∧ (C.all M).foldr (fun p m => 2 ^ p.1.pair p.2 ||| m) 0 = 2 ^ M.n ^ 2 - 1) ∧
  ∀ a < M.n, M.i a + M.j a ≤ 32 ∧ (∀ b ∈ C.drops a, b < M.n ∧ C.k ≤ M.w a + M.w b) ∧ (C.pairs a).length ≤ 21 ∧
    ∀ p ∈ C.pairs a, p.1 < M.n ∧ p.2 < M.n ∧ M.i a = M.i p.1 + M.i p.2 ∧ M.j a = M.j p.1 + M.j p.2 ∧ M.w a = M.w p.1 + M.w p.2

noncomputable instance : Decidable (C.OK M) := @instDecidableAnd _ _ _ (@Nat.decidableBallLT _ _ fun _ _ => inferInstance)

noncomputable def Code.R : ℕ := 1 + acc (fun a => (512 + 1024 * (C.pairs a).length) / 2 ^ M.w a + 1) M.n

noncomputable def Code.norm (p : ℕ → ℕ) (h E : ℕ) : ℕ :=
  let L := acc (fun a => (64 * (M.i a + M.j a)) ⌈/⌉ (2 ^ M.w a) * p a) M.n
  let D := C.R M + 3 + mh (if acc p M.n < 2 ^ 30 then acc (fun a => p a * tot p (C.drops a)) M.n else 0) (256 * sg) / 2 ^ C.k
  if acc p M.n < 2 ^ 30 ∧ D < 2 ^ 44 ∧ h ≠ 0 then min (E + (L / 2 ^ 22 + 1) * D) (2 ^ 62) else 2 ^ 62

noncomputable def Code.entry (start : ℕ → ℕ → ℕ) (pos : ℕ) (A : ℕ → ℕ) : ℕ :=
  let wd := M.n + 3
  let i := pos % wd
  let r := pos % 2 ^ 32 / wd
  let x := rowW A ((r - 2) * wd + wd)
  let y := rowW A ((r - 2) * wd)
  if i = M.n + 2 then C.norm M sg (fun a => magW (rowW A (r * wd) (a + 2))) (rowW A (r * wd) 0) (if r * wd = 0 then 0 else A (r * wd - 1))
  else if pos / wd < 2 then start (pos / wd) i
  else if i < 2 then centreW (i % 2) (x 0 % 2 ^ 61) (x 1) (y 1) (y i % 2 ^ 61)
  else nextW (x 0) (x i) (y i) (select (fun a => squareW x (C.pairs a)) i M.n) (32 * sg)

noncomputable def IsJet (start row : ℕ → ℕ → ℕ) : Prop := ∃ (C : Code) (T junk : ℕ → ℕ), (M.OK ∧ C.OK M) ∧
  (∀ pos, T pos = C.entry M (sg % 2 ^ 55) start pos fun j => if j < pos then T j else junk j) ∧ ∀ r i, row r i = T (r * (M.n + 3) + i)

noncomputable section

noncomputable def Fmt.term (c : ℕ → ℝ) (a : ℕ) (z : ℂ × ℂ) : ℂ := c a * (z.1 ^ M.i a * z.2 ^ M.j a)

noncomputable def Fmt.poly (c : ℕ → ℝ) (z : ℂ × ℂ) : ℂ := ∑ a ∈ range M.n, M.term c a z

noncomputable def Fmt.unit (a : ℕ) : ℝ := sg / 2 ^ 120 / 2 ^ M.w a

noncomputable def Fmt.co (x : ℕ → ℕ) (a : ℕ) : ℝ := (x (a + 2) - 2 ^ 60) * M.unit sg a

noncomputable def Code.δ : ℝ := C.R M * (sg / 2 ^ 128)

end

variable {M C sg } {c : ℕ → ℝ} {a : ℕ}

theorem Fmt.bd_term : Bd (M.term c a) |c a| (|c a| * (M.i a + M.j a : ℕ)) :=
  ((Bd.const (c a)).mul ((Bd.fst.pow (M.i a)).mul (Bd.snd.pow (M.j a)))).mono (fun _ => rfl) (by simp) (by simp [add_comm])

#pause
theorem Fmt.bd_poly : Bd (M.poly c) (∑ a ∈ range M.n, |c a|) (∑ a ∈ range M.n, |c a| * (M.i a + M.j a : ℕ)) := Bd.sum _ fun _ _ => bd_term

#pause
theorem Fmt.poly_lin (x y : ℝ) (c d : ℕ → ℝ) (z) : M.poly (fun a => x * c a + y * d a) z = x * M.poly c z + y * M.poly d z := by
  simp [Fmt.poly, term, mul_sum, ← sum_add_distrib, add_mul, mul_assoc]

#pause
theorem Fmt.poly_sub (c d : ℕ → ℝ) (z) : M.poly (fun a => c a - d a) z = M.poly c z - M.poly d z := by
  simpa [← sub_eq_add_neg] using M.poly_lin 1 (-1) c d z

#pause
theorem Fmt.abs_unit {x y : ℝ} (h : |x| ≤ y) : |x * M.unit sg a| ≤ y * M.unit sg a :=
  norm_mul_le_of_le (a₁ := x) h (abs_of_nonneg (by unfold unit; positivity)).le

#pause
theorem Code.OK.bd_term (h : C.OK M) (ha : a < M.n) {p : ℝ} (hp : |c a| ≤ p) : Bd (M.term c a) p (32 * p) :=
  M.bd_term.mono (fun _ => rfl) hp (by grw [(h.2 a ha).1, hp, mul_comm]; /-> ⊢ ↑32 * p ≤ 32 * p -/ simp)

#pause
theorem Code.OK.sq (h : C.OK M) (z) : M.poly c z ^ 2 - M.poly (square c ∘ C.pairs) z =
    ∑ a ∈ range M.n, M.term c a z * ∑ t : Fin (C.drops a).length, M.term c (C.drops a)[t.1] z := by
  have bit (l : List (ℕ × ℕ)) (p : ℕ × ℕ) : (l.foldr (fun (p : ℕ × ℕ) m => 2 ^ p.1.pair p.2 ||| m) 0).testBit (p.1.pair p.2) → p ∈ l := by
    induction l <;> simp [Nat.testBit_two_pow]; /-> tail_ih✝ : (List.foldr (fun p m => 2 ^ Nat.pair p.1 p.2 ||| m) 0 tail✝).testBit (Nat.pair p.1 p.2) = true → p ∈ tail✝  ⊢ head✝.1 = p.1 ∧ head✝.2 = p.2 ∨ (List.foldr … 0 tail✝).testBit (Nat.pair p.1 p.2) = true → p = head✝ ∨ p ∈ tail✝ -/ grind
  have e : (range M.n ×ˢ range M.n).val = C.all M := Multiset.eq_of_le_of_card_le (val_le_iff_val_subset.2 fun p hp => bit _ _ (by
    --> p : ℕ × ℕ;  hp : p ∈ (range M.n ×ˢ range M.n).val
    --> ⊢ (List.foldr (fun p m => 2 ^ Nat.pair p.1 p.2 ||| m) 0 (all M C)).testBit (Nat.pair p.1 p.2) = true
    rw [h.1.2, Nat.testBit_two_pow_sub_one, decide_eq_true_eq]
    --> ⊢ Nat.pair p.1 p.2 < M.n ^ 2
    exact (Nat.pair_lt_max_add_one_sq _ _).trans_le (Nat.pow_le_pow_left (by simpa using hp) _))) (by simpa using h.1.1)
  have flat {α : Type} (l : List α) (g : α → List (ℕ × ℕ)) (f : _ → ℂ) : ((l.flatMap g).map f).sum = (l.map fun a => ((g a).map f).sum).sum := by
    induction l <;> simp [*]
  rw [pow_two, Fmt.poly, Fmt.poly, sum_mul_sum, ← sum_product', sum_eq_multiset_sum, e, Multiset.map_coe, Multiset.sum_coe, all, flat,
    sub_eq_iff_eq_add', ← sum_add_distrib]
  --> ⊢ (List.map (fun a => (List.map (fun x => M.term c x.1 z * M.term c x.2 z) (List.flatMap both (C.pairs a) ++ List.map (fun x => (a, x)) (C.drops a))).sum) (List.range M.n)).sum = ∑ x ∈ range M.n, (M.term (square c ∘ C.pairs) x z + M.term c x z * ∑ t, M.term c (C.drops x)[↑t] z)
  refine sum_congr (s₁ := range M.n) rfl fun a ha => ?_
  --> a : ℕ;  ha : a ∈ range M.n
  --> ⊢ … = M.term (square c ∘ C.pairs) a z + M.term c a z * ∑ t, M.term c (C.drops a)[↑t] z
  rw [List.map_append, List.sum_append, flat, List.map_map, ← Fin.sum_univ_fun_getElem, ← Fin.sum_univ_fun_getElem, mul_sum]
  --> ⊢ ∑ i, (List.map … (both (C.pairs a)[↑i])).sum + ∑ i, ((fun x => M.term c x.1 z * M.term c x.2 z) ∘ fun x => (a, x)) (C.drops a)[↑i] = M.term (square c ∘ C.pairs) a z + ∑ i, M.term c a z * M.term c (C.drops a)[↑i] z
  congr 1
  --> ⊢ … = M.term (square c ∘ C.pairs) a z
  rw [Fmt.term, Function.comp, square, Complex.ofReal_sum, sum_mul]
  --> ⊢ … = ∑ i, ↑(↑(both (C.pairs a)[↑i]).length * (c (C.pairs a)[↑i].1 * c (C.pairs a)[↑i].2)) * (z.1 ^ M.i a * z.2 ^ M.j a)
  refine sum_congr rfl fun t _ => ?_
  --> t : Fin (C.pairs a).length;  x✝ : t ∈ univ
  --> ⊢ (List.map … (both (C.pairs a)[↑t])).sum = ↑(↑(both (C.pairs a)[↑t]).length * (c (C.pairs a)[↑t].1 * c (C.pairs a)[↑t].2)) * (z.1 ^ M.i a * z.2 ^ M.j a)
  simp only [Fmt.term, (h.2 a (mem_range.1 ha)).2.2.2 _ (List.getElem_mem t.2), both]
  split_ifs <;> simp <;> ring

#pause
theorem Code.OK.bd_round (h : C.OK M) (hs : 1536 ≤ sg) {x : ℝ} (hx : |x| ≤ 6 / 2 ^ 120)
    (hc : ∀ a < M.n, |c a| ≤ (2 + 4 * (C.pairs a).length) * M.unit sg a) : Bd (fun z => x + M.poly c z) (C.δ M sg) (64 * C.δ M sg) := by
  suffices Bd _ _ (32 * C.δ M sg) from this.mono (fun _ => rfl) le_rfl (by linarith [this.nonneg])
  --> ⊢ Bd (fun x_1 => ↑x + M.poly c x_1) (δ M C sg) (32 * δ M C sg)
  rw [Code.δ, Code.R, acc_eq, Nat.cast_add, Nat.cast_sum, add_mul, sum_mul, mul_add, mul_sum]
  --> ⊢ Bd (fun x_1 => ↑x + M.poly c x_1) (↑1 * (↑sg / 2 ^ 128) + ∑ i ∈ range M.n, ↑((512 + 1024 * (C.pairs i).length) / 2 ^ M.w i + 1) * (↑sg / 2 ^ 128)) (32 * (↑1 * (↑sg / 2 ^ 128)) + ∑ i ∈ range M.n, 32 * (↑((512 + 1024 * (C.pairs i).length) / 2 ^ M.w i + 1) * (↑sg / 2 ^ 128)))
  refine ((Bd.const x).mono (fun _ => rfl) ?_ (by positivity)).add (Bd.sum _ fun a ha => h.bd_term (mem_range.1 ha) ?_)
  --> ⊢ ‖↑x‖ ≤ ↑1 * (↑sg / 2 ^ 128)
  · grw [Complex.norm_real, Real.norm_eq_abs, hx, ← hs]; /-> ⊢ 6 / 2 ^ 120 ≤ ↑1 * (↑1536 / 2 ^ 128) -/ norm_num
  --> a : ℕ;  ha : a ∈ range M.n
  --> ⊢ |c a| ≤ ↑((512 + 1024 * (C.pairs a).length) / 2 ^ M.w a + 1) * (↑sg / 2 ^ 128)
  · grw [hc a (mem_range.1 ha), Nat.cast_succ, ← (div_le_iff₀ (by positivity)).2 (div_spec _ (M.w a).two_pow_pos).2, Fmt.unit]
    --> ⊢ (2 + 4 * ↑(C.pairs a).length) * (↑sg / 2 ^ 120 / 2 ^ M.w a) ≤ ↑(512 + 1024 * (C.pairs a).length) / ↑(2 ^ M.w a) * (↑sg / 2 ^ 128)
    push_cast; apply le_of_eq; /-> ⊢ … = (512 + 1024 * ↑(C.pairs a).length) / 2 ^ M.w a * (↑sg / 2 ^ 128) -/ ring

#pause
theorem Code.OK.norm (h : C.OK M) {p : ℕ → ℕ} {x E E' : ℕ} (e : E' = C.norm M sg p x E) (lt : E' < 2 ^ 62)
    (hc : ∀ a < M.n, |c a| ≤ p a * 2 ^ 30 * M.unit sg a) : (E ≤ E' ∧ x ≠ 0 ∧ ∀ a < M.n, p a < 2 ^ 30) ∧ ∃ A L t : ℝ, 64 * C.δ M sg ≤ L ∧ Bd (M.poly c) A L ∧
      Bd (fun z => M.poly c z ^ 2 - M.poly (square c ∘ C.pairs) z) t (64 * t) ∧ L * (C.δ M sg + t) ≤ (E' - E) * (sg ^ 2 / 2 ^ 202) := by
  dsimp -zeta only [Code.norm] at e
  --> e : E' = have L := acc (fun a => 64 * (M.i a + M.j a) ⌈/⌉ 2 ^ M.w a * p a) M.n; have D := R M C + 3 + mh (if acc p M.n < 2 ^ 30 then acc (fun a => p a * tot p (C.drops a)) M.n else 0) (256 * sg) / 2 ^ C.k; if acc p M.n < 2 ^ 30 ∧ D < 2 ^ 44 ∧ x ≠ 0 then min (E + (L / 2 ^ 22 + 1) * D) (2 ^ 62) else 2 ^ 62
  extract_lets L D at e
  --> L D : ℕ
  --> e : E' = if acc p M.n < 2 ^ 30 ∧ D < 2 ^ 44 ∧ x ≠ 0 then min (E + (L / 2 ^ 22 + 1) * D) (2 ^ 62) else 2 ^ 62
  split_ifs at e with o; swap; /-> o : ¬(acc p M.n < 2 ^ 30 ∧ D < 2 ^ 44 ∧ x ≠ 0);  e : E' = 2 ^ 62 -/ omega
  --> o : acc p M.n < 2 ^ 30 ∧ D < 2 ^ 44 ∧ x ≠ 0;  e : E' = min (E + (L / 2 ^ 22 + 1) * D) (2 ^ 62)
  obtain ⟨o, hD, hx⟩ := o
  --> o : acc p M.n < 2 ^ 30;  hD : D < 2 ^ 44;  hx : x ≠ 0
  replace e : E' = E + (L / 2 ^ 22 + 1) * D := by clear_value L D; omega
  have dr {a} (ha : a ∈ range M.n) (t : Fin _) := (h.2 a (mem_range.1 ha)).2.1 _ (List.getElem_mem t.2)
  --> dr : ∀ {a : ℕ}, a ∈ range M.n → ∀ (t : Fin (C.drops a).length), (C.drops a)[↑t] < M.n ∧ C.k ≤ M.w a + M.w (C.drops a)[↑t]
  refine ⟨⟨e ▸ le_self_add, hx, fun a ha => (single_le_sum_of_canonicallyOrdered (mem_range.2 ha)).trans_lt (acc_eq _ _ ▸ o)⟩,
    _, ((L / 2 ^ 22 : ℕ) + 1) * (sg / 2 ^ 74), ∑ a ∈ range M.n, |c a| * ∑ t : Fin (C.drops a).length, |c (C.drops a)[t.1]|, ?_,
    M.bd_poly.mono (fun _ => rfl) le_rfl (le_trans (b := (L * (sg / 2 ^ 96) : ℝ)) ?_ ?_), ?_, ?_⟩
  --> ⊢ 64 * δ M C sg ≤ (↑(L / 2 ^ 22) + 1) * (↑sg / 2 ^ 74)
  · grw [Code.δ, le_of_add_le_left (le_of_add_le_left hD.le), ← Nat.zero_le (L / _)]
    --> ⊢ 64 * (↑(2 ^ 44) * (↑sg / 2 ^ 128)) ≤ (↑0 + 1) * (↑sg / 2 ^ 74)
    push_cast; /-> ⊢ 64 * (17592186044416 * (↑sg / 2 ^ 128)) ≤ (0 + 1) * (↑sg / 2 ^ 74) -/ linarith only [sg.cast_nonneg (α := ℝ)]
  --> ⊢ ∑ a ∈ range M.n, |c a| * ↑(M.i a + M.j a) ≤ ↑L * (↑sg / 2 ^ 96)
  · simp only [L, acc_eq, Nat.cast_sum, sum_mul]
    --> ⊢ … ≤ ∑ i ∈ range M.n, ↑(64 * (M.i i + M.j i) ⌈/⌉ 2 ^ M.w i * p i) * (↑sg / 2 ^ 96)
    refine sum_le_sum fun a ha => ?_
    --> a : ℕ;  ha : a ∈ range M.n
    --> ⊢ |c a| * ↑(M.i a + M.j a) ≤ ↑(64 * (M.i a + M.j a) ⌈/⌉ 2 ^ M.w a * p a) * (↑sg / 2 ^ 96)
    have : (64 * (M.i a + M.j a) : ℕ) / (2 ^ M.w a : ℝ) ≤ ((64 * (M.i a + M.j a)) ⌈/⌉ (2 ^ M.w a) : ℕ) :=
      (div_le_iff₀' (by positivity)).2 (mod_cast le_smul_ceilDiv (M.w a).two_pow_pos)
    grw [hc a (mem_range.1 ha), Nat.cast_mul, ← this, Fmt.unit]
    --> ⊢ ↑(p a) * 2 ^ 30 * (↑sg / 2 ^ 120 / 2 ^ M.w a) * ↑(M.i a + M.j a) ≤ ↑(64 * (M.i a + M.j a)) / 2 ^ M.w a * ↑(p a) * (↑sg / 2 ^ 96)
    push_cast; apply le_of_eq; /-> ⊢ … * (↑(M.i a) + ↑(M.j a)) = 64 * (↑(M.i a) + ↑(M.j a)) / 2 ^ M.w a * ↑(p a) * (↑sg / 2 ^ 96) -/ ring
  --> ⊢ ↑L * (↑sg / 2 ^ 96) ≤ (↑(L / 2 ^ 22) + 1) * (↑sg / 2 ^ 74)
  · grw [(div_spec L (Nat.two_pow_pos 22)).2]; push_cast; /-> ⊢ (↑(L / 4194304) + 1) * 4194304 * (↑sg / 2 ^ 96) ≤ (↑(L / 4194304) + 1) * (↑sg / 2 ^ 74) -/ linarith only
  --> ⊢ Bd … (∑ a ∈ range M.n, |c a| * ∑ t, |c (C.drops a)[↑t]|) (64 * ∑ a ∈ range M.n, |c a| * ∑ t, |c (C.drops a)[↑t]|)
  · simp only [h.sq]
    --> ⊢ Bd (fun z => ∑ a ∈ range M.n, M.term c a z * ∑ t, M.term c (C.drops a)[↑t] z) … …
    rw [mul_sum]
    --> ⊢ Bd … … (∑ i ∈ range M.n, 64 * (|c i| * ∑ t, |c (C.drops i)[↑t]|))
    refine Bd.sum _ fun a ha => ((h.bd_term (mem_range.1 ha) le_rfl).mul (Bd.sum _ fun t _ => h.bd_term (dr ha t).1 le_rfl)).mono (fun _ => rfl) le_rfl ?_
    --> a : ℕ;  ha : a ∈ range M.n
    --> ⊢ |c a| * ∑ i, 32 * |c (C.drops a)[↑i]| + (∑ i, |c (C.drops a)[↑i]|) * (32 * |c a|) ≤ 64 * (|c a| * ∑ t, |c (C.drops a)[↑t]|)
    rw [← mul_sum]; /-> ⊢ |c a| * (32 * ∑ i, |c (C.drops a)[↑i]|) + … ≤ … -/ linarith only
  --> ⊢ (↑(L / 2 ^ 22) + 1) * (↑sg / 2 ^ 74) * (δ M C sg + ∑ a ∈ range M.n, |c a| * ∑ t, |c (C.drops a)[↑t]|) ≤ (↑E' - ↑E) * (↑sg ^ 2 / 2 ^ 202)
  simp only [e, D, if_pos o]
  --> ⊢ … ≤ (↑(E + (L / 2 ^ 22 + 1) * (R M C + 3 + mh (acc (fun a => p a * tot p (C.drops a)) M.n) (256 * sg) / 2 ^ C.k)) - ↑E) * (↑sg ^ 2 / 2 ^ 202)
  generalize eT : acc (fun a => p a * tot p (C.drops a)) M.n = T
  --> T : ℕ;  eT : acc (fun a => p a * tot p (C.drops a)) M.n = T
  --> ⊢ … ≤ (↑(E + (L / 2 ^ 22 + 1) * (R M C + 3 + mh T (256 * sg) / 2 ^ C.k)) - ↑E) * (↑sg ^ 2 / 2 ^ 202)
  have : ∑ a ∈ range M.n, |c a| * ∑ t : Fin (C.drops a).length, |c (C.drops a)[t.1]| ≤ T * (sg ^ 2 / 2 ^ 180 / 2 ^ C.k) := by
    simp only [← eT, acc_eq, tot_eq, mul_sum, Nat.cast_sum, sum_mul]
    --> ⊢ ∑ x ∈ range M.n, ∑ i, |c x| * |c (C.drops x)[↑i]| ≤ ∑ x ∈ range M.n, ∑ i, ↑(p x * p (C.drops x)[↑i]) * (↑sg ^ 2 / 2 ^ 180 / 2 ^ C.k)
    refine sum_le_sum fun a ha => sum_le_sum fun t _ => ?_
    --> a : ℕ;  ha : a ∈ range M.n;  t : Fin (C.drops a).length;  x✝ : t ∈ univ
    --> ⊢ |c a| * |c (C.drops a)[↑t]| ≤ ↑(p a * p (C.drops a)[↑t]) * (↑sg ^ 2 / 2 ^ 180 / 2 ^ C.k)
    grw [hc a (mem_range.1 ha), Fmt.unit, hc _ (dr ha t).1, Fmt.unit, pow_le_pow_right₀ one_le_two (dr ha t).2]
    --> ⊢ ↑(p a) * 2 ^ 30 * (↑sg / 2 ^ 120 / 2 ^ M.w a) * (↑(p (C.drops a)[↑t]) * 2 ^ 30 * (↑sg / 2 ^ 120 / 2 ^ M.w (C.drops a)[↑t])) ≤ ↑(p a * p (C.drops a)[↑t]) * (↑sg ^ 2 / 2 ^ 180 / 2 ^ (M.w a + M.w (C.drops a)[↑t]))
    push_cast; apply le_of_eq; /-> ⊢ … = ↑(p a) * ↑(p (C.drops a)[↑t]) * … -/ ring
  have key : (T * (256 * sg : ℕ) / 2 ^ 60 / 2 ^ C.k : ℝ) ≤ (mh T (256 * sg) / 2 ^ C.k : ℕ) + 3 := by
    have := (div_spec (mh T (256 * sg)) C.k.two_pow_pos).2
    --> this : ↑(mh T (256 * sg)) ≤ (↑(mh T (256 * sg) / 2 ^ C.k) + 1) * ↑(2 ^ C.k)
    rw [Nat.cast_pow, Nat.cast_ofNat] at this
    --> this : ↑(mh T (256 * sg)) ≤ (↑(mh T (256 * sg) / 2 ^ C.k) + 1) * 2 ^ C.k
    rw [div_le_iff₀ (by positivity)]
    --> ⊢ ↑T * ↑(256 * sg) / 2 ^ 60 ≤ (↑(mh T (256 * sg) / 2 ^ C.k) + 3) * 2 ^ C.k
    linarith only [this, mh_spec T (256 * sg), one_le_pow₀ (one_le_two (α := ℝ)) (n := C.k)]
  grw [this, Code.δ]
  --> ⊢ … * (↑(R M C) * (↑sg / 2 ^ 128) + ↑T * (↑sg ^ 2 / 2 ^ 180 / 2 ^ C.k)) ≤ …
  generalize L / 2 ^ 22 = l
  --> l : ℕ  ⊢ (↑l + 1) * (↑sg / 2 ^ 74) * … ≤ (↑(E + (l + 1) * …) - ↑E) * (↑sg ^ 2 / 2 ^ 202)
  push_cast at key ⊢
  --> key : ↑T * (256 * ↑sg) / 2 ^ 60 / 2 ^ C.k ≤ ↑(mh T (256 * sg) / 2 ^ C.k) + 3
  --> ⊢ … ≤ (↑E + (↑l + 1) * (↑(R M C) + 3 + ↑(mh T (256 * sg) / 2 ^ C.k)) - ↑E) * (↑sg ^ 2 / 2 ^ 202)
  linear_combination (l + 1) * sg ^ 2 / 2 ^ 202 * key

#pause
theorem Code.OK.next (h : C.OK M) (ha : a < M.n) (hs : sg < 2 ^ 55) {x y w : ℕ → ℕ} (lt : ∀ i, x i < 2 ^ 61)
    (e : w (a + 2) = nextW (x 0) (x (a + 2)) (y (a + 2)) (squareW x (C.pairs a)) (32 * sg) % 2 ^ 61) (ok : w (a + 2) ≠ 0) :
    |M.co sg w a - (2 * cen x * M.co sg x a + -1 * M.co sg y a) - (square (M.co sg x) ∘ C.pairs) a| ≤ (2 + 4 * (C.pairs a).length) * M.unit sg a := by
  obtain ⟨-, -, len, hp⟩ := h.2 a ha
  --> len : (C.pairs a).length ≤ 21
  --> hp : ∀ p ∈ C.pairs a, p.1 < M.n ∧ p.2 < M.n ∧ M.i a = M.i p.1 + M.i p.2 ∧ M.j a = M.j p.1 + M.j p.2 ∧ M.w a = M.w p.1 + M.w p.2
  rw [Function.comp]
  --> ⊢ |… - square (M.co sg x) (C.pairs a)| ≤ …
  generalize C.pairs a = l at *
  --> l : List (ℕ × ℕ)
  --> e : w (a + 2) = nextW (x 0) (x (a + 2)) (y (a + 2)) (squareW x l) (32 * sg) % 2 ^ 61
  --> len : l.length ≤ 21
  --> hp : ∀ p ∈ l, p.1 < M.n ∧ p.2 < M.n ∧ M.i a = M.i p.1 + M.i p.2 ∧ M.j a = M.j p.1 + M.j p.2 ∧ M.w a = M.w p.1 + M.w p.2
  --> ⊢ |… - square (M.co sg x) l| ≤ (2 + 4 * ↑l.length) * M.unit sg a
  have sc : square (M.co sg x) l = square (fun a => x (a + 2) - 2 ^ 60) l * (sg / 2 ^ 120 * M.unit sg a) := by
    rw [square, square, sum_mul]
    --> ⊢ ∑ t, ↑(both l[↑t]).length * (M.co sg x l[↑t].1 * M.co sg x l[↑t].2) = ∑ i, ↑(both l[↑i]).length * ((↑(x (l[↑i].1 + 2)) - 2 ^ 60) * (↑(x (l[↑i].2 + 2)) - 2 ^ 60)) * (↑sg / 2 ^ 120 * M.unit sg a)
    exact sum_congr rfl fun t _ => by simp only [Fmt.co, Fmt.unit, hp _ (List.getElem_mem t.2)]; /-> t : Fin l.length;  x✝ : t ∈ univ  ⊢ ↑(both l[↑t]).length * ((↑(x (l[↑t].1 + 2)) - 2 ^ 60) * (↑sg / 2 ^ 120 / 2 ^ M.w l[↑t].1) * ((↑(x (l[↑t].2 + 2)) - 2 ^ 60) * (↑sg / 2 ^ 120 / 2 ^ M.w l[↑t].2))) = ↑(both l[↑t]).length * ((↑(x (l[↑t].1 + 2)) - 2 ^ 60) * (↑(x (l[↑t].2 + 2)) - 2 ^ 60)) * (↑sg / 2 ^ 120 * (↑sg / 2 ^ 120 / 2 ^ (M.w l[↑t].1 + M.w l[↑t].2))) -/ ring
  have m2 : |mh (squareW x l) (32 * sg) - 128 * sg - square (fun a => x (a + 2) - 2 ^ 60) l * (sg / 2 ^ 120)| ≤ (4 : ℝ) * l.length := by
    rcases eq_or_ne l [] with rfl | ne
    --> e : w (a + 2) = nextW (x 0) (x (a + 2)) (y (a + 2)) (squareW x []) (32 * sg) % 2 ^ 61
    --> len : [].length ≤ 21;  hp : ∀ p ∈ [], …
    --> sc : square (M.co sg x) [] = square (fun a => ↑(x (a + 2)) - 2 ^ 60) [] * (↑sg / 2 ^ 120 * M.unit sg a)
    --> ⊢ |↑(mh (squareW x []) (32 * sg)) - 128 * ↑sg - square (fun a => ↑(x (a + 2)) - 2 ^ 60) [] * (↑sg / 2 ^ 120)| ≤ 4 * ↑[].length
    · rw [show squareW x [] = 2 ^ 62 by simp [squareW, tot], show mh _ _ = 128 * sg by norm_num [mh]; /-> ⊢ 4294967296 * (32 * sg / 1073741824) + 4294967296 * (32 * sg % 1073741824) / 1073741824 = 128 * sg -/ omega]
      --> ⊢ |↑(128 * sg) - 128 * ↑sg - square (fun a => ↑(x (a + 2)) - 2 ^ 60) [] * (↑sg / 2 ^ 120)| ≤ 4 * ↑[].length
      simp [square]
    --> ne : l ≠ []
    have l1 : (1 : ℝ) ≤ l.length := mod_cast List.length_pos_iff.2 ne
    have m2 := mh_spec (squareW x l) (32 * sg)
    --> m2 : ↑(mh (squareW x l) (32 * sg)) * 2 ^ 60 ≤ ↑(squareW x l) * ↑(32 * sg) ∧ ↑(squareW x l) * ↑(32 * sg) ≤ (↑(mh (squareW x l) (32 * sg)) + 2) * 2 ^ 60
    have m3 := abs_le.1 (norm_mul_le_of_le (a₁ := (sg : ℝ)) (r₁ := 2 ^ 55) (by rw [Real.norm_natCast]; exact_mod_cast hs.le) (squareW_spec lt len))
    --> m3 : -(2 ^ 55 * (36 * ↑l.length)) ≤ ↑sg * (32 * (↑(squareW x l) - 2 ^ 62) - square (fun a => ↑(x (a + 2)) - 2 ^ 60) l / 2 ^ 60) ∧ ↑sg * (32 * (↑(squareW x l) - 2 ^ 62) - square (fun a => ↑(x (a + 2)) - 2 ^ 60) l / 2 ^ 60) ≤ 2 ^ 55 * (36 * ↑l.length)
    push_cast at m2
    --> m2 : … ≤ ↑(squareW x l) * (32 * ↑sg) ∧ ↑(squareW x l) * (32 * ↑sg) ≤ …
    rw [abs_le]; /-> ⊢ -(4 * ↑l.length) ≤ … ∧ ↑(mh (squareW x l) (32 * sg)) - 128 * ↑sg - square (fun a => ↑(x (a + 2)) - 2 ^ 60) l * (↑sg / 2 ^ 120) ≤ 4 * ↑l.length -/ constructor <;> linarith only [l1, m2, m3]
  replace e := clamp_spec e ok
  --> e : ↑(w (a + 2)) + ↑(2 * x 0 + y (a + 2) + 4 * (32 * sg)) = ↑(mh (2 * x 0 + 1) (x (a + 2)) + mh (squareW x l) (32 * sg) + 2 ^ 61)
  have m1 := mh_spec (2 * x 0 + 1) (x (a + 2))
  --> m1 : ↑(mh (2 * x 0 + 1) (x (a + 2))) * 2 ^ 60 ≤ ↑(2 * x 0 + 1) * ↑(x (a + 2)) ∧ ↑(2 * x 0 + 1) * ↑(x (a + 2)) ≤ (↑(mh (2 * x 0 + 1) (x (a + 2))) + 2) * 2 ^ 60
  have := lt (a + 2)
  --> this : x (a + 2) < 2 ^ 61
  have m4 := abs_le.1 (norm_mul_le_of_le (a₁ := ((x 1 % 2 ^ 60 : ℕ) - 2 ^ 59 : ℝ)) (a₂ := x (a + 2) - 2 ^ 60) (r₁ := 2 ^ 59) (r₂ := 2 ^ 60)
    (abs_sub_le_iff.2 (by simp only [sub_le_iff_le_add]; norm_cast; omega)) (abs_sub_le_iff.2 (by simp only [sub_le_iff_le_add]; norm_cast; /-> ⊢ x (a + 2) ≤ 2 ^ 60 + 2 ^ 60 ∧ 2 ^ 60 ≤ 2 ^ 60 + x (a + 2) -/ omega)))
  --> m4 : -(2 ^ 59 * 2 ^ 60) ≤ (↑(x 1 % 2 ^ 60) - 2 ^ 59) * (↑(x (a + 2)) - 2 ^ 60) ∧ (↑(x 1 % 2 ^ 60) - 2 ^ 59) * (↑(x (a + 2)) - 2 ^ 60) ≤ 2 ^ 59 * 2 ^ 60
  rw [sc, Fmt.co, Fmt.co, Fmt.co]
  --> ⊢ |(↑(w (a + 2)) - 2 ^ 60) * M.unit sg a - (2 * cen x * ((↑(x (a + 2)) - 2 ^ 60) * M.unit sg a) + -1 * ((↑(y (a + 2)) - 2 ^ 60) * M.unit sg a)) - square (fun a => ↑(x (a + 2)) - 2 ^ 60) l * (↑sg / 2 ^ 120 * M.unit sg a)| ≤ (2 + 4 * ↑l.length) * M.unit sg a
  simp only [← mul_assoc _ _ (M.unit sg a), ← add_mul, ← sub_mul]
  --> ⊢ |(↑(w (a + 2)) - 2 ^ 60 - (2 * cen x * (↑(x (a + 2)) - 2 ^ 60) + -1 * (↑(y (a + 2)) - 2 ^ 60)) - … * (↑sg / 2 ^ 120)) * M.unit sg a| ≤ (2 + 4 * ↑l.length) * M.unit sg a
  refine M.abs_unit ?_
  --> ⊢ |… - …| ≤ 2 + 4 * ↑l.length
  simp only [cen, abs_le, Nat.cast_add, Nat.cast_mul, Nat.cast_pow, Nat.cast_ofNat, Nat.cast_one] at e m1 m2 ⊢
  --> e : ↑(w (a + 2)) + (2 * ↑(x 0) + ↑(y (a + 2)) + 4 * (32 * ↑sg)) = ↑(mh (2 * x 0 + 1) (x (a + 2))) + ↑(mh (squareW x l) (32 * sg)) + 2 ^ 61
  --> m1 : … ≤ (2 * ↑(x 0) + 1) * ↑(x (a + 2)) ∧ (2 * ↑(x 0) + 1) * ↑(x (a + 2)) ≤ …
  --> m2 : -(4 * ↑l.length) ≤ … ∧ ↑(mh (squareW x l) (32 * sg)) - 128 * ↑sg - square (fun a => ↑(x (a + 2)) - 2 ^ 60) l * (↑sg / 2 ^ 120) ≤ 4 * ↑l.length
  --> ⊢ -(2 + 4 * ↑l.length) ≤ ↑(w (a + 2)) - 2 ^ 60 - (2 * ((↑(x 0) * 2 ^ 60 + ↑(x 1 % 2 ^ 60)) / 2 ^ 120) * (↑(x (a + 2)) - 2 ^ 60) + -1 * (↑(y (a + 2)) - 2 ^ 60)) - … ∧ ↑(w (a + 2)) - 2 ^ 60 - (2 * ((↑(x 0) * 2 ^ 60 + ↑(x 1 % 2 ^ 60)) / 2 ^ 120) * (↑(x (a + 2)) - 2 ^ 60) + -1 * (↑(y (a + 2)) - 2 ^ 60)) - square (fun a => ↑(x (a + 2)) - 2 ^ 60) l * (↑sg / 2 ^ 120) ≤ 2 + 4 * ↑l.length
  constructor
  --> ⊢ -(2 + 4 * ↑l.length) ≤ ↑(w (a + 2)) - 2 ^ 60 - (2 * ((↑(x 0) * 2 ^ 60 + ↑(x 1 % 2 ^ 60)) / 2 ^ 120) * (↑(x (a + 2)) - 2 ^ 60) + -1 * (↑(y (a + 2)) - 2 ^ 60)) - square (fun a => ↑(x (a + 2)) - 2 ^ 60) l * (↑sg / 2 ^ 120)
  · linear_combination m2.1 + m1.2 / 2 ^ 60 + m4.2 / 2 ^ 119 - e
  --> ⊢ ↑(w (a + 2)) - 2 ^ 60 - (2 * ((↑(x 0) * 2 ^ 60 + ↑(x 1 % 2 ^ 60)) / 2 ^ 120) * (↑(x (a + 2)) - 2 ^ 60) + -1 * (↑(y (a + 2)) - 2 ^ 60)) - square (fun a => ↑(x (a + 2)) - 2 ^ 60) l * (↑sg / 2 ^ 120) ≤ 2 + 4 * ↑l.length
  · linear_combination m2.2 + m1.1 / 2 ^ 60 + m4.1 / 2 ^ 119 + e

#pause
theorem IsJet.rows {start row} (h : IsJet M sg start row) (hs : sg < 2 ^ 55) : ∃ C : Code, C.OK M ∧ ∀ r < 2 ^ 22 + 2,
    let R (r i) := row r i % 2 ^ 61
    row r (M.n + 2) = C.norm M sg (fun a => magW (R r (a + 2))) (R r 0) (if r = 0 then 0 else row (r - 1) (M.n + 2)) ∧
    (r < 2 → ∀ i < M.n + 2, row r i = start r i) ∧ (∀ i < 2, row (r + 2) i = centreW i (R (r + 1) 0) (R (r + 1) 1) (R r 1) (R r i)) ∧
    ∀ a < M.n, row (r + 2) (a + 2) = nextW (R (r + 1) 0) (R (r + 1) (a + 2)) (R r (a + 2)) (squareW (R (r + 1)) (C.pairs a)) (32 * sg) := by
  obtain ⟨C, T, junk, ⟨⟨-, -, n0, -⟩, h⟩, hT, hr⟩ := h
  --> C : Code;  T junk : ℕ → ℕ;  h : Code.OK M C;  n0 : M.n < 500
  --> hT : ∀ (pos : ℕ), T pos = Code.entry M C (sg % 2 ^ 55) start pos fun j => if j < pos then T j else junk j
  --> hr : ∀ (r i : ℕ), row r i = T (r * (M.n + 3) + i)
  have key (r i) (h1 : r < 2 ^ 23) (h2 : i < M.n + 3) : let pos := r * (M.n + 3) + i; ∃ A : ℕ → ℕ, row r i = C.entry M sg start pos A ∧
      (pos % 2 ^ 32 = pos ∧ pos / (M.n + 3) = r ∧ pos % (M.n + 3) = i) ∧ ∀ s j, s < r ∧ j < M.n + 3 ∨ s = r ∧ j < i → A (s * (M.n + 3) + j) = row s j :=
    ⟨_, by rw [hr, hT, Nat.mod_eq_of_lt hs], ⟨Nat.mod_eq_of_lt (by grw [h1.le]; omega), (Nat.div_mod_unique (by omega)).2 ⟨by ring, h2⟩⟩,
      fun s j h => by rw [hr]; /-> r i : ℕ;  h1 : r < 2 ^ 23;  h2 : i < M.n + 3;  s j : ℕ;  h : s < r ∧ j < M.n + 3 ∨ s = r ∧ j < i  ⊢ (if s * (M.n + 3) + j < r * (M.n + 3) + i then T (s * (M.n + 3) + j) else junk (s * (M.n + 3) + j)) = T (s * (M.n + 3) + j) -/ exact if_pos (by rcases h with ⟨_, _⟩ | ⟨rfl, _⟩ <;> nlinarith)⟩
  clear hT hr
  refine ⟨C, h, fun r lt => ⟨?_, fun h i hi => ?_, fun i hi => ?_, fun a ha => ?_⟩⟩
  --> r : ℕ;  lt : r < 2 ^ 22 + 2
  --> ⊢ row r (M.n + 2) = Code.norm M C sg (fun a => magW ((fun r i => row r i % 2 ^ 61) r (a + 2))) ((fun r i => row r i % 2 ^ 61) r 0) …
  · obtain ⟨A, e, p, hA⟩ := key r (M.n + 2) (by omega) (by omega)
    --> A : ℕ → ℕ;  e : row r (M.n + 2) = Code.entry M C sg start (r * (M.n + 3) + (M.n + 2)) A
    --> p : (r * (M.n + 3) + (M.n + 2)) % 2 ^ 32 = r * (M.n + 3) + (M.n + 2) ∧ (r * (M.n + 3) + (M.n + 2)) / (M.n + 3) = r ∧ (r * (M.n + 3) + (M.n + 2)) % (M.n + 3) = M.n + 2
    --> hA : ∀ (s j : ℕ), s < r ∧ j < M.n + 3 ∨ s = r ∧ j < M.n + 2 → A (s * (M.n + 3) + j) = row s j
    simp only [e, Code.entry, p, if_true, rowW, hA r 0 (by omega)]
    --> ⊢ Code.norm M C sg (fun a => magW (A (r * (M.n + 3) + (a + 2)) % 2 ^ 61)) (row r 0 % 2 ^ 61) (if r * (M.n + 3) = 0 then 0 else A (r * (M.n + 3) - 1)) = Code.norm M C sg (fun a => magW (row r (a + 2) % 2 ^ 61)) (row r 0 % 2 ^ 61) …
    rw [show ite _ 0 _ = if r = 0 then 0 else row (r - 1) (M.n + 2) by
      rcases r with _ | r; simp; rw [if_neg (by simp), if_neg (by simp), ← hA _ _ (by omega), add_one_mul]; rfl]
    --> ⊢ Code.norm M C sg … (row r 0 % 2 ^ 61) … = Code.norm M C sg (fun a => magW (row r (a + 2) % 2 ^ 61)) (row r 0 % 2 ^ 61) (if r = 0 then 0 else row (r - 1) (M.n + 2))
    suffices ∀ p q : ℕ → ℕ, (∀ a ∈ range M.n, p a = q a) → C.norm M sg p = C.norm M sg q by
      --> this : ∀ (p q : ℕ → ℕ), (∀ a ∈ range M.n, p a = q a) → Code.norm M C sg p = Code.norm M C sg q
      rw [this _ _ fun a ha => by rw [hA r _ (by rw [mem_range] at ha; /-> a : ℕ;  ha : a < M.n  ⊢ r < r ∧ a + 2 < M.n + 3 ∨ r = r ∧ a + 2 < M.n + 2 -/ omega)]]
    intro p q e
    --> p q : ℕ → ℕ;  e : ∀ a ∈ range M.n, p a = q a
    have (a) (ha : a ∈ range M.n) (t : Fin _) := e _ (mem_range.2 ((h.2 a (mem_range.1 ha)).2.1 _ (List.getElem_mem t.2)).1)
    --> this : ∀ a ∈ range M.n, ∀ (t : Fin (C.drops a).length), p (C.drops a)[↑t] = q (C.drops a)[↑t]
    delta Code.norm
    simp +contextual only [acc_eq, tot_eq, e, this]
  --> r : ℕ;  lt : r < 2 ^ 22 + 2;  h : r < 2;  i : ℕ;  hi : i < M.n + 2  ⊢ row r i = start r i
  · obtain ⟨A, e, p, -⟩ := key r i (by omega) (by omega)
    --> A : ℕ → ℕ;  e : row r i = Code.entry M C sg start (r * (M.n + 3) + i) A
    --> p : (r * (M.n + 3) + i) % 2 ^ 32 = r * (M.n + 3) + i ∧ (r * (M.n + 3) + i) / (M.n + 3) = r ∧ (r * (M.n + 3) + i) % (M.n + 3) = i
    simp only [e, Code.entry, p, if_pos h, if_neg hi.ne]
  --> r : ℕ;  lt : r < 2 ^ 22 + 2;  i : ℕ;  hi : i < 2
  --> ⊢ row (r + 2) i = centreW i ((fun r i => row r i % 2 ^ 61) (r + 1) 0) ((fun r i => row r i % 2 ^ 61) (r + 1) 1) ((fun r i => row r i % 2 ^ 61) r 1) ((fun r i => row r i % 2 ^ 61) r i)
  · obtain ⟨A, e, p, hA⟩ := key (r + 2) i (by omega) (by omega)
    --> A : ℕ → ℕ;  e : row (r + 2) i = Code.entry M C sg start ((r + 2) * (M.n + 3) + i) A
    --> p : ((r + 2) * (M.n + 3) + i) % 2 ^ 32 = (r + 2) * (M.n + 3) + i ∧ ((r + 2) * (M.n + 3) + i) / (M.n + 3) = r + 2 ∧ ((r + 2) * (M.n + 3) + i) % (M.n + 3) = i
    --> hA : ∀ (s j : ℕ), s < r + 2 ∧ j < M.n + 3 ∨ s = r + 2 ∧ j < i → A (s * (M.n + 3) + j) = row s j
    simp only [e, Code.entry, p, if_pos hi, if_neg (show i ≠ M.n + 2 by omega), if_neg (Nat.le_add_left 2 r).not_gt, Nat.add_sub_cancel, ← Nat.succ_mul, rowW, Nat.mod_mod, Nat.mod_eq_of_lt hi]
    --> ⊢ centreW i (A (r.succ * (M.n + 3) + 0) % 2 ^ 61) (A (r.succ * (M.n + 3) + 1) % 2 ^ 61) (A (r * (M.n + 3) + 1) % 2 ^ 61) (A (r * (M.n + 3) + i) % 2 ^ 61) = centreW i (row (r + 1) 0 % 2 ^ 61) (row (r + 1) 1 % 2 ^ 61) (row r 1 % 2 ^ 61) (row r i % 2 ^ 61)
    simp (disch := omega) only [hA]
  --> r : ℕ;  lt : r < 2 ^ 22 + 2;  a : ℕ;  ha : a < M.n
  --> ⊢ row (r + 2) (a + 2) = nextW ((fun r i => row r i % 2 ^ 61) (r + 1) 0) ((fun r i => row r i % 2 ^ 61) (r + 1) (a + 2)) ((fun r i => row r i % 2 ^ 61) r (a + 2)) (squareW ((fun r i => row r i % 2 ^ 61) (r + 1)) (C.pairs a)) (32 * sg)
  obtain ⟨A, e, p, hA⟩ := key (r + 2) (a + 2) (by omega) (by omega)
  --> A : ℕ → ℕ;  e : row (r + 2) (a + 2) = Code.entry M C sg start ((r + 2) * (M.n + 3) + (a + 2)) A
  --> p : ((r + 2) * (M.n + 3) + (a + 2)) % 2 ^ 32 = (r + 2) * (M.n + 3) + (a + 2) ∧ ((r + 2) * (M.n + 3) + (a + 2)) / (M.n + 3) = r + 2 ∧ ((r + 2) * (M.n + 3) + (a + 2)) % (M.n + 3) = a + 2
  --> hA : ∀ (s j : ℕ), s < r + 2 ∧ j < M.n + 3 ∨ s = r + 2 ∧ j < a + 2 → A (s * (M.n + 3) + j) = row s j
  simp only [e, Code.entry, p, Nat.add_sub_cancel, ← Nat.succ_mul, rowW, select_eq ha]
  rw [if_neg (by omega), if_neg (by omega), if_neg (by omega), show squareW _ _ = squareW (row (r + 1) · % 2 ^ 61) (C.pairs a) from ?_]
  --> ⊢ nextW (A (r.succ * (M.n + 3) + 0) % 2 ^ 61) (A (r.succ * (M.n + 3) + (a + 2)) % 2 ^ 61) (A (r * (M.n + 3) + (a + 2)) % 2 ^ 61) (squareW (fun x => row (r + 1) x % 2 ^ 61) (C.pairs a)) (32 * sg) = nextW (row (r + 1) 0 % 2 ^ 61) (row (r + 1) (a + 2) % 2 ^ 61) (row r (a + 2) % 2 ^ 61) (squareW (fun i => row (r + 1) i % 2 ^ 61) (C.pairs a)) (32 * sg)
  · simp (disch := omega) only [hA]
  --> ⊢ squareW (rowW A (r.succ * (M.n + 3))) (C.pairs a) = squareW (fun x => row (r + 1) x % 2 ^ 61) (C.pairs a)
  delta squareW
  rw [add_left_inj, tot_eq, tot_eq]
  --> ⊢ ∑ t, pp (rowW A (r.succ * (M.n + 3)) ((C.pairs a)[↑t].1 + 2)) (rowW A (r.succ * (M.n + 3)) ((C.pairs a)[↑t].2 + 2)) / (32 / (both (C.pairs a)[↑t]).length) = ∑ t, pp ((fun x => row (r + 1) x % 2 ^ 61) ((C.pairs a)[↑t].1 + 2)) ((fun x => row (r + 1) x % 2 ^ 61) ((C.pairs a)[↑t].2 + 2)) / (32 / (both (C.pairs a)[↑t]).length)
  refine sum_congr rfl fun t _ => ?_
  --> t : Fin (C.pairs a).length;  x✝ : t ∈ univ
  --> ⊢ pp (rowW A (r.succ * (M.n + 3)) ((C.pairs a)[↑t].1 + 2)) (rowW A (r.succ * (M.n + 3)) ((C.pairs a)[↑t].2 + 2)) / (32 / (both (C.pairs a)[↑t]).length) = pp ((fun x => row (r + 1) x % 2 ^ 61) ((C.pairs a)[↑t].1 + 2)) ((fun x => row (r + 1) x % 2 ^ 61) ((C.pairs a)[↑t].2 + 2)) / (32 / (both (C.pairs a)[↑t]).length)
  have := (h.2 a ha).2.2.2 _ (List.getElem_mem t.2)
  --> this : (C.pairs a)[↑t].1 < M.n ∧ (C.pairs a)[↑t].2 < M.n ∧ M.i a = M.i (C.pairs a)[↑t].1 + M.i (C.pairs a)[↑t].2 ∧ M.j a = M.j (C.pairs a)[↑t].1 + M.j (C.pairs a)[↑t].2 ∧ M.w a = M.w (C.pairs a)[↑t].1 + M.w (C.pairs a)[↑t].2
  simp (disch := omega) only [rowW, hA]

#pause
theorem IsJet.near (Q : Lib) {c : ℕ → ℝ} {g : ℕ → ℕ → ℝ} {row} {m : ℕ} {Δ e : ℝ}
    (h : IsJet M sg (fun r i => if i < 2 then Q.first (c r) i else Q.word (g r (i - 2) / M.unit sg (i - 2))) row) (hm : m < 2 ^ 22)
    (hΔ : ∀ z, Δ ≤ ‖jac (c 0 + M.poly (g 0) ·) (c 1 + M.poly (g 1) ·) z‖) (he : e = slip sg (row (m + 1) (M.n + 2)) (row 1 (M.n + 2)) Δ) (e1 : e < 1) :
    let P (r z) := cen (row r · % 2 ^ 61) + M.poly (M.co sg (row r · % 2 ^ 61)) z
    0 < e ∧ Near (fun z => F^[m] (c 0 + M.poly (g 0) z, c 1 + M.poly (g 1) z)) (P m) (P (m + 1)) e := by
  intro P
  --> P : ℕ → ℂ × ℂ → ℂ
  --> ⊢ 0 < e ∧ Near (fun z => F^[m] (↑(c 0) + M.poly (g 0) z, ↑(c 1) + M.poly (g 1) z)) (P m) (P (m + 1)) e
  dsimp -zeta only [slip] at he
  --> he : e = have x := (↑(row (m + 1) (M.n + 2)) + 2 * ↑(row 1 (M.n + 2)) + 1) * 2 ^ 38 * (↑sg / 2 ^ 120) ^ 2; if 1536 ≤ sg ∧ sg < 2 ^ 55 ∧ row (m + 1) (M.n + 2) < 2 ^ 62 ∧ 66 * x < Δ then 1001 / 1000 * x / (Δ - 64 * x) else 1
  extract_lets x at he
  --> x : ℝ
  --> he : e = if 1536 ≤ sg ∧ sg < 2 ^ 55 ∧ row (m + 1) (M.n + 2) < 2 ^ 62 ∧ 66 * x < Δ then 1001 / 1000 * x / (Δ - 64 * x) else 1
  split_ifs at he with o; swap; /-> o : ¬(1536 ≤ sg ∧ sg < 2 ^ 55 ∧ row (m + 1) (M.n + 2) < 2 ^ 62 ∧ 66 * x < Δ);  he : e = 1 -/ exact absurd he e1.ne
  --> o : 1536 ≤ sg ∧ sg < 2 ^ 55 ∧ row (m + 1) (M.n + 2) < 2 ^ 62 ∧ 66 * x < Δ
  --> he : e = 1001 / 1000 * x / (Δ - 64 * x)
  obtain ⟨s0, s1, lt, hx⟩ := o
  --> s0 : 1536 ≤ sg;  s1 : sg < 2 ^ 55;  lt : row (m + 1) (M.n + 2) < 2 ^ 62;  hx : 66 * x < Δ
  obtain ⟨C, ok, H⟩ := h.rows s1
  --> C : Code;  ok : Code.OK M C
  clear h
  choose H0 H1 H2 H3 using fun r (h : r < m + 2) => H r (by omega)
  --> H0 : ∀ r < m + 2, row r (M.n + 2) = Code.norm M C sg (fun a => magW ((fun r i => row r i % 2 ^ 61) r (a + 2))) ((fun r i => row r i % 2 ^ 61) r 0) (if r = 0 then 0 else row (r - 1) (M.n + 2))
  --> H1 : ∀ r < m + 2, r < 2 → ∀ i < M.n + 2, row r i = if i < 2 then Q.first (c r) i else Q.word (g r (i - 2) / M.unit sg (i - 2))
  --> H2 : ∀ r < m + 2, ∀ i < 2, row (r + 2) i = centreW i ((fun r i => row r i % 2 ^ 61) (r + 1) 0) ((fun r i => row r i % 2 ^ 61) (r + 1) 1) ((fun r i => row r i % 2 ^ 61) r 1) ((fun r i => row r i % 2 ^ 61) r i)
  --> H3 : ∀ r < m + 2, ∀ a < M.n, row (r + 2) (a + 2) = nextW ((fun r i => row r i % 2 ^ 61) (r + 1) 0) ((fun r i => row r i % 2 ^ 61) (r + 1) (a + 2)) ((fun r i => row r i % 2 ^ 61) r (a + 2)) (squareW ((fun r i => row r i % 2 ^ 61) (r + 1)) (C.pairs a)) (32 * sg)
  have lt61 (r i) : row r i % 2 ^ 61 < 2 ^ 61 := Nat.mod_lt _ (by simp)
  have N (r h lt) := ok.norm (c := M.co sg (row r · % 2 ^ 61)) (H0 r h) lt fun a _ => M.abs_unit (magW_spec (lt61 r _))
  choose! nz A L t L0 hL ht le using fun r h => N r h (Nat.decreasingInduction (motive := fun r _ => row r (M.n + 2) < 2 ^ 62)
    (fun r h lt => lt_of_le_of_lt (by simpa using (N _ (by omega) lt).1.1) lt) lt (Nat.le_of_lt_succ h))
  --> nz : ∀ r < m + 2, (if r = 0 then 0 else row (r - 1) (M.n + 2)) ≤ row r (M.n + 2) ∧ (fun r i => row r i % 2 ^ 61) r 0 ≠ 0 ∧ ∀ a < M.n, magW ((fun r i => row r i % 2 ^ 61) r (a + 2)) < 2 ^ 30
  --> A L t : ℕ → ℝ;  L0 : ∀ r < m + 2, 64 * Code.δ M C sg ≤ L r
  --> hL : ∀ r < m + 2, Bd (M.poly (M.co sg fun x => row r x % 2 ^ 61)) (A r) (L r)
  --> ht : ∀ r < m + 2, Bd (fun z => M.poly (M.co sg fun x => row r x % 2 ^ 61) z ^ 2 - M.poly (square (M.co sg fun x => row r x % 2 ^ 61) ∘ C.pairs) z) (t r) (64 * t r)
  --> le : ∀ r < m + 2, L r * (Code.δ M C sg + t r) ≤ (↑(row r (M.n + 2)) - ↑(if r = 0 then 0 else row (r - 1) (M.n + 2))) * (↑sg ^ 2 / 2 ^ 202)
  have nz' (r h a ha) : row r (a + 2) % 2 ^ 61 ≠ 0 := fun e => absurd ((nz r h).2.2 a ha) (by dsimp only; rw [e]; /-> e1 : e✝ < 1;  he : e✝ = 1001 / 1000 * x / (Δ - 64 * x);  r : ℕ;  h : r < m + 2;  a : ℕ;  ha : a < M.n;  e : row r (a + 2) % 2 ^ 61 = 0  ⊢ ¬magW 0 < 2 ^ 30 -/ decide)
  have δ0 : 0 < C.δ M sg := by unfold Code.δ Code.R; /-> ⊢ 0 < ↑(1 + acc (fun a => (512 + 1024 * (C.pairs a).length) / 2 ^ M.w a + 1) M.n) * (↑sg / 2 ^ 128) -/ positivity
  have x0 : 0 < x := by positivity
  have p : 0 < Δ - 64 * x := by linarith
  have e0 : 0 < e := by rw [he]; /-> ⊢ 0 < 1001 / 1000 * x / (Δ - 64 * x) -/ positivity
  have init (r) (h : r < 2) : Bd (fun z => P r z - (c r + M.poly (g r) z)) (C.δ M sg) (64 * C.δ M sg) := by
    have hr : r < m + 2 := by omega
    refine (ok.bd_round (c := fun a => M.co sg (row r · % 2 ^ 61) a - g r a) s0 (Q.first_spec (x := (row r · % 2 ^ 61)) (c := c r)
      (fun i hi => by simp only [H1 r hr h i (by omega), if_pos hi]) (nz r hr).2.1) fun a ha => ?_).mono (fun z => ?_) le_rfl le_rfl
    --> a : ℕ;  ha : a < M.n
    --> ⊢ |M.co sg (fun x => row r x % 2 ^ 61) a - g r a| ≤ (2 + 4 * ↑(C.pairs a).length) * M.unit sg a
    · have := nz' r hr a ha
      --> this : row r (a + 2) % 2 ^ 61 ≠ 0
      simp only [Fmt.co, H1 r hr h (a + 2) (by omega), if_neg (Nat.le_add_left 2 a).not_gt, Nat.add_sub_cancel] at this ⊢
      --> this : Q.word (g r a / M.unit sg a) % 2 ^ 61 ≠ 0
      --> ⊢ |(↑(Q.word (g r a / M.unit sg a) % 2 ^ 61) - 2 ^ 60) * M.unit sg a - g r a| ≤ …
      refine le_of_eq_of_le ?_ (M.abs_unit ((Q.word_spec this).trans (le_add_of_nonneg_right (by positivity))))
      --> ⊢ … = |(↑(Q.word (g r a / M.unit sg a) % 2 ^ 61) - 2 ^ 60 - g r a / M.unit sg a) * M.unit sg a|
      rw [sub_mul (_ - _), div_mul_cancel₀ _ (by unfold Fmt.unit; /-> ⊢ ↑sg / 2 ^ 120 / 2 ^ M.w a ≠ 0 -/ positivity)]
    --> z : ℂ × ℂ
    --> ⊢ P r z - (↑(c r) + M.poly (g r) z) = ↑((cen fun x => row r x % 2 ^ 61) - c r) + M.poly (fun a => M.co sg (fun x => row r x % 2 ^ 61) a - g r a) z
    · simp only [P, M.poly_sub]; push_cast; /-> ⊢ ↑(cen fun x => row r x % 2305843009213693952) + M.poly (M.co sg fun x => row r x % 2305843009213693952) z - (↑(c r) + M.poly (g r) z) = ↑(cen fun x => row r x % 2305843009213693952) - ↑(c r) + (M.poly (M.co sg fun x => row r x % 2305843009213693952) z - M.poly (g r) z) -/ ring
  refine ⟨e0, near_of_pseudo_orbit (p := P) (L := L) (σ := max (L 0) (L 1)) (t := fun j => C.δ M sg + t j) (by norm_num) hΔ (init 0 two_pos) (init 1 one_lt_two)
    (fun j hj => ⟨by linarith [L0 j hj], fun _ => by interval_cases j <;> simp, ((Bd.const _).add (hL j hj)).mono (fun _ => rfl) le_rfl (by simp)⟩)
    (fun j hj => ?_) ?_ x0 e0 (by rw [eq_div_iff p.ne'] at he; /-> he : e * (Δ - 64 * x) = 1001 / 1000 * x  ⊢ x * (1 + 64 * e) < e * Δ -/ linarith only [he, x0])⟩
  --> j : ℕ;  hj : j < m
  --> ⊢ Bd (fun z => P (j + 2) z - (P (j + 1) z ^ 2 + 24 / 25 - P j z)) (Code.δ M C sg + t (j + 1)) (64 * (Code.δ M C sg + t (j + 1)))
  · have h0 : j < m + 2 := by omega
    refine ((ok.bd_round s0 (cen_step (w := (row (j + 2) · % 2 ^ 61)) (x := (row (j + 1) · % 2 ^ 61)) (y := (row j · % 2 ^ 61))
      (by simp only [H2 j h0 0 two_pos, centreW, if_true]) (by simp only [H2 j h0 1 one_lt_two, centreW, if_neg one_ne_zero]) (nz _ (by omega)).2.1)
      fun a ha => ok.next (w := (row (j + 2) · % 2 ^ 61)) (y := (row j · % 2 ^ 61)) ha s1 (lt61 (j + 1)) (by simp only [H3 j h0 a ha])
        (nz' _ (by omega) a ha)).sub (ht (j + 1) (by omega))).mono (fun z => ?_) le_rfl (by linarith only)
    --> z : ℂ × ℂ  ⊢ (long)
    simp only [P, M.poly_sub, M.poly_lin]; push_cast; ring
  --> ⊢ (2 * max (L 0) (L 1) + 64 * Code.δ M C sg) * Code.δ M C sg + ∑ j ∈ range m, L (j + 1) * (Code.δ M C sg + t (j + 1)) ≤ x
  have : ∑ j ∈ range (m + 1), L (j + 1) * (C.δ M sg + t (j + 1)) ≤ (row (m + 1) (M.n + 2) - row 0 (M.n + 2)) * (sg ^ 2 / 2 ^ 202) := by
    rw [← sum_range_sub fun r => (row r (M.n + 2) : ℝ), sum_mul]
    --> ⊢ … ≤ ∑ i ∈ range (m + 1), (↑(row (i + 1) (M.n + 2)) - ↑(row i (M.n + 2))) * (↑sg ^ 2 / 2 ^ 202)
    exact sum_le_sum fun j hj => by simpa using le (j + 1) (by rw [mem_range] at hj; /-> j : ℕ;  hj : j < m + 1  ⊢ j + 1 < m + 2 -/ omega)
  rw [sum_range_succ] at this
  --> this : ∑ x ∈ range m, L (x + 1) * (Code.δ M C sg + t (x + 1)) + L (m + 1) * (Code.δ M C sg + t (m + 1)) ≤ …
  have K (j hj) := And.intro (le j hj) (And.intro (mul_le_mul_of_nonneg_left (L0 j hj) δ0.le) (mul_nonneg (by linarith [L0 j hj] : 0 ≤ L j) (ht j hj).nonneg))
  --> K : ∀ j < m + 2, L j * (Code.δ M C sg + t j) ≤ (↑(row j (M.n + 2)) - ↑(if j = 0 then 0 else row (j - 1) (M.n + 2))) * (↑sg ^ 2 / 2 ^ 202) ∧ Code.δ M C sg * (64 * Code.δ M C sg) ≤ Code.δ M C sg * L j ∧ 0 ≤ L j * t j
  have k := And.intro (K 0 (by omega)) (And.intro (K 1 (by omega)) (K (m + 1) (by omega)).2)
  simp only [if_true, if_neg one_ne_zero, Nat.sub_self, Nat.cast_zero] at k
  rw [max_def]
  --> ⊢ ((2 * if L 0 ≤ L 1 then L 1 else L 0) + 64 * Code.δ M C sg) * Code.δ M C sg + … ≤ x
  split <;> simp only [x] <;> linarith only [k, this, mul_pos δ0 δ0, sq_nonneg (sg : ℝ), show (0 : ℝ) ≤ row 0 (M.n + 2) * sg ^ 2 by positivity]

#pause
end Hn.Hub


end

section -- 2.U.Hub.Formats
namespace Hn.Hub
open Numerics

noncomputable def fmt (kind : ℕ) : Fmt := ⟨hb_n kind, hb_top kind, hb_i kind, hb_j kind, hb_w kind⟩

theorem isJet (sg start) : ∀ kind < kinds, IsJet (fmt kind) sg start (rows kind sg start)
  | 0, _ => ⟨⟨([[], [], [(1, 1)], [(0, 1)], [(0, 0)]].getD · []),
    ([[4, 3, 2], [4, 3, 2], [1, 0, 4, 3, 2], [1, 0, 4, 3, 2], [1, 0, 4, 3, 2]].getD · []), 3⟩,
    hb_go.stage.T0 sg start, Push.junk, by decide +kernel, unfolds% hb_go.stage.T0.eq_def sg start, fun _ _ => by simp [rows, fmt, hb_n]⟩
  | 1, _ => ⟨⟨([[], [], [(1, 1)], [(1, 2)], [(0, 1)], [(1, 4), (0, 2)], [(0, 0)], [(1, 6), (0, 4)], [(0, 6)]].getD · []),
    ([[8, 7, 5, 3], [8, 7, 5, 3], [6, 4, 2, 8, 7, 5, 3], [1, 0, 6, 4, 2, 8, 7, 5, 3], [6, 4, 2, 8, 7, 5, 3], [1, 0, 6, 4, 2, 8, 7, 5, 3], [6, 4, 2, 8, 7, 5, 3], [1, 0, 6, 4, 2, 8, 7, 5, 3], [1, 0, 6, 4, 2, 8, 7, 5, 3]].getD · []), 4⟩,
    hb_go.stage.T1 sg start, Push.junk, by decide +kernel, unfolds% hb_go.stage.T1.eq_def sg start, fun _ _ => by simp [rows, fmt, hb_n]⟩
  | 2, _ => ⟨⟨([[], [], [(1, 1)], [(1, 2)], [(1, 3), (2, 2)], [(1, 4), (2, 3)], [(0, 1)], [(1, 6), (0, 2)], [(1, 7), (2, 6), (0, 3)], [(1, 8), (2, 7), (3, 6), (0, 4)], [(0, 0)], [(1, 10), (0, 6)], [(1, 11), (2, 10), (0, 7), (6, 6)], [(1, 12), (2, 11), (3, 10), (0, 8), (6, 7)], [(0, 10)], [(1, 14), (0, 11), (6, 10)], [(1, 15), (2, 14), (0, 12), (6, 11), (7, 10)], [(0, 14), (10, 10)], [(1, 17), (0, 15), (6, 14), (10, 11)], [(0, 17), (10, 14)]].getD · []),
    ([[19, 18, 16, 13, 9, 5], [19, 18, 16, 13, 9, 5], [17, 15, 12, 8, … (298 more numbers) …, 5]].getD · []), 6⟩,
    hb_go.stage.T2 sg start, Push.junk, by decide +kernel, unfolds% hb_go.stage.T2.eq_def sg start, fun _ _ => by simp [rows, fmt, hb_n]⟩
  | 3, _ => ⟨⟨([[], [], [(1, 1)], [(1, 2)], [(1, 3), (2, 2)], [(1, 4), (2, 3)], [(1, 5), (2, 4), (3, 3)], [(1, 6), (2, 5), (3, 4)], [(1, 7), (2, 6), (3, 5), (4, 4)], [(1, 8), (2, 7), (3, 6), (4, 5)], [(0, 1)], [(1, 10), (0, 2)], [(1, 11), (2, 10), (0, 3)], [(1, 12), (2, 11), (3, 10), (0, 4)], [(1, 13), (2, 12), (3, 11), (4, 10), (0, 5)], [(1, 14), (2, 13), (3, 12), (4, 11), (5, 10), (0, 6)], [(0, 0)], [(1, 16), (0, 10)], [(1, 17), (2, 16), (0, 11), (10, 10)], [(0, 16)]].getD · []),
    ([[12, 13, 7, 17, 14, 8, 19, 18, 15, 9], [19, 18, 15, 9], [17, 14, … (291 more numbers) …, 9]].getD · []), 20⟩,
    hb_go.stage.T3 sg start, Push.junk, by decide +kernel, unfolds% hb_go.stage.T3.eq_def sg start, fun _ _ => by simp [rows, fmt, hb_n]⟩
  | 4, _ => ⟨⟨([[], [], [(1, 1)], [(1, 2)], [(1, 3), (2, 2)], [(1, 4), (2, 3)], [(1, 5), (2, 4), … (287 more numbers) …, 25)]].getD · []),
    ([[28, 21, 11, 29, 22, 12, 33, 30, 23, 13, 35, 34, 31, 24, 14], [35, … (987 more numbers) …, 14]].getD · []), 30⟩,
    hb_go.stage.T4 sg start, Push.junk, by decide +kernel, unfolds% hb_go.stage.T4.eq_def sg start, fun _ _ => by simp [rows, fmt, hb_n]⟩
  | _ + 5, h => by simp [kinds] at h

#pause
end Hn.Hub


end

section -- 2.U.Hub.Stage
namespace Hn.Hub
open Finset Push U

variable {κ A B A' B' a b e : ℝ} {φ ψ : ℝ × ℝ → ℂ}

theorem Flat.congr (h : Flat κ φ A B) (e : ∀ z, ψ z = φ z) (hA : A' = A) (hB : B' = B) : Flat κ ψ A' B' := by
  rwa [funext e, hA, hB]

#pause
theorem Flat.add (h : Flat κ φ A B) (h' : Flat κ ψ A' B') : Flat κ (fun z => φ z + ψ z) (A + A') (B + B') :=
  ⟨fun z hz => norm_add_le_of_le (h.1 z hz) (h'.1 z hz), fun z hz w hw c => by
    --> ⊢ ‖φ z + ψ z - (φ w + ψ w)‖ ≤ (B + B') * |z.1 - w.1|
    rw [add_sub_add_comm, add_mul]; /-> ⊢ ‖φ z - φ w + (ψ z - ψ w)‖ ≤ B * |z.1 - w.1| + B' * |z.1 - w.1| -/ exact norm_add_le_of_le (h.2 z hz w hw c) (h'.2 z hz w hw c)⟩

#pause
theorem Flat.sum {φ : ℕ → ℝ × ℝ → ℂ} {A B : ℕ → ℝ} (h : ∀ i, Flat κ (φ i) (A i) (B i)) (n : ℕ) :
    Flat κ (fun z => ∑ i ∈ range n, φ i z) (∑ i ∈ range n, A i) (∑ i ∈ range n, B i) := by
  induction n with
  --> ⊢ Flat κ (fun z => ∑ i ∈ range 0, φ i z) (∑ i ∈ range 0, A i) (∑ i ∈ range 0, B i)
  | zero => constructor <;> simp
  --> ih : Flat κ (fun z => ∑ i ∈ range n, φ i z) (∑ i ∈ range n, A i) (∑ i ∈ range n, B i)
  --> ⊢ Flat κ (fun z => ∑ i ∈ range (n + 1), φ i z) (∑ i ∈ range (n + 1), A i) (∑ i ∈ range (n + 1), B i)
  | succ n ih => simpa only [sum_range_succ] using ih.add (h n)

#pause
theorem Flat.mono (c : ℝ) (i j : ℕ) : Flat κ (fun z => c * (z.1 ^ i * z.2 ^ j : ℝ)) |c| (|c| * (i + κ * j)) := by
  constructor <;> simp only [← mul_sub, norm_mul, ← Complex.ofReal_sub, Complex.norm_real, Real.norm_eq_abs]
  --> ⊢ ∀ z ∈ sqr, |c| * (|z.1 ^ i| * |z.2 ^ j|) ≤ |c|
  · intro z hz
    --> z : ℝ × ℝ;  hz : z ∈ sqr
    grw [abs_pow, abs_pow, hz.1, hz.2]; /-> ⊢ |c| * (1 ^ i * 1 ^ j) ≤ |c| -/ simp
  --> ⊢ ∀ z ∈ sqr, ∀ w ∈ sqr, Cmp κ z w → |c| * |z.1 ^ i * z.2 ^ j - w.1 ^ i * w.2 ^ j| ≤ |c| * (↑i + κ * ↑j) * |z.1 - w.1|
  intro z hz w hw (h : |_| ≤ _)
  --> z : ℝ × ℝ;  hz : z ∈ sqr;  w : ℝ × ℝ;  hw : w ∈ sqr;  h : |z.2 - w.2| ≤ κ * |z.1 - w.1|
  grw [show z.1 ^ i * z.2 ^ j - w.1 ^ i * w.2 ^ j = (z.1 ^ i - w.1 ^ i) * z.2 ^ j + w.1 ^ i * (z.2 ^ j - w.2 ^ j) by ring,
    abs_add_le, abs_mul, abs_mul, abs_pow_sub_pow_le, abs_pow_sub_pow_le, abs_pow, abs_pow, hz.1, hz.2, hw.1, hw.2, h]
  --> ⊢ |c| * (|z.1 - w.1| * ↑i * max 1 1 ^ (i - 1) * 1 ^ j + 1 ^ i * (κ * |z.1 - w.1| * ↑j * max 1 1 ^ (j - 1))) ≤ |c| * (↑i + κ * ↑j) * |z.1 - w.1|
  simp; /-> ⊢ |c| * (|z.1 - w.1| * ↑i + κ * |z.1 - w.1| * ↑j) ≤ |c| * (↑i + κ * ↑j) * |z.1 - w.1| -/ linarith

#pause
theorem Flat.small {f : ℂ × ℂ → ℂ} (hf : Differentiable ℂ f) (h : ∀ z, ‖z‖ ≤ 1 - e → ‖f z‖ ≤ A) (a0 : 0 < a) (b0 : 0 < b) (a1 : a + e < 1) (b1 : b + e < 1) :
    Flat κ (fun z => f (a * z.1, b * z.2)) A (A * (a / (1 - a - e) + κ * b / (1 - b - e))) := by
  have mem {a s : ℝ} (a0 : 0 < a) (a1 : a + e < 1) (h : |s| ≤ 1) : ‖(a * s : ℂ)‖ ≤ 1 - e := by simp [abs_of_pos a0]; /-> ⊢ a * |s| ≤ 1 - e -/ nlinarith
  have val (z) (hz : z ∈ sqr) := h (_, _) (max_le (mem a0 a1 hz.1) (mem b0 b1 hz.2))
  --> val : ∀ z ∈ sqr, ‖f (↑a * ↑z.1, ↑b * ↑z.2)‖ ≤ A
  refine ⟨val, fun z hz w hw (c : |_| ≤ _) => ?_⟩
  --> z : ℝ × ℝ;  hz : z ∈ sqr;  w : ℝ × ℝ;  hw : w ∈ sqr;  c : |z.2 - w.2| ≤ κ * |z.1 - w.1|
  --> ⊢ ‖f (↑a * ↑z.1, ↑b * ↑z.2) - f (↑a * ↑w.1, ↑b * ↑w.2)‖ ≤ A * … * |z.1 - w.1|
  have := (norm_nonneg _).trans (val z hz)
  --> this : 0 ≤ A
  have : 0 < 1 - b - e := by linarith
  grw [norm_sub_le_norm_sub_add_norm_sub _ (f (a * w.1, b * z.2)),
    cauchy (f := fun x => f (x, b * z.2)) (by fun_prop) (fun x hx => h _ (max_le hx (mem b0 b1 hz.2))) a0 a1 hz.1 hw.1,
    cauchy (f := fun x => f (a * w.1, x)) (by fun_prop) (fun x hx => h _ (max_le (mem a0 a1 hw.1) hx)) b0 b1 hz.2 hw.2, c]
  --> ⊢ A * (a / (1 - a - e)) * |z.1 - w.1| + A * (b / (1 - b - e)) * (κ * |z.1 - w.1|) ≤ …
  apply le_of_eq; /-> ⊢ A * (a / (1 - a - e)) * |z.1 - w.1| + A * (b / (1 - b - e)) * (κ * |z.1 - w.1|) = A * (a / (1 - a - e) + κ * b / (1 - b - e)) * |z.1 - w.1| -/ ring

#pause
theorem val_flat {f g : ℝ × ℝ → ℝ} {X Y : ℝ × ℝ → ℝ × ℝ} (hf : Flat κ (f ·) A B) (hg : Flat κ (g ·) A' B') (κ0 : 0 ≤ κ) (hB : B < 1) (hA : 0 < A')
    (h : ∀ z, 1 + A ≠ 0 → X z ∈ K → Y ((z.1 + f z) / (1 + A), g z / A') ∈ K) :
    let w := (1 + A) / (1 - B); 0 ≤ w ∧ 0 ≤ w * B' / A' ∧ val κ K X ≤ w * val (w * B' / A') K Y := by
  have A0 := (norm_nonneg _).trans (hf.1 0 (by simp [sqr]))
  --> A0 : 0 ≤ A
  have B0 : 0 ≤ B' := by simpa using (norm_nonneg _).trans (hg.2 (1, 0) (by simp [sqr]) 0 (by simp [sqr]) (by simpa [Cmp]))
  obtain ⟨⟨f1, f2⟩, g1, g2⟩ := And.intro hf hg
  --> f1 : ∀ z ∈ sqr, ‖↑(f z)‖ ≤ A
  --> f2 : ∀ z ∈ sqr, ∀ w ∈ sqr, Cmp κ z w → ‖↑(f z) - ↑(f w)‖ ≤ B * |z.1 - w.1|
  --> g1 : ∀ z ∈ sqr, ‖↑(g z)‖ ≤ A'
  --> g2 : ∀ z ∈ sqr, ∀ w ∈ sqr, Cmp κ z w → ‖↑(g z) - ↑(g w)‖ ≤ B' * |z.1 - w.1|
  simp only [← Complex.ofReal_sub, Complex.norm_real, Real.norm_eq_abs] at f1 f2 g1 g2
  --> f1 : ∀ z ∈ sqr, |f z| ≤ A;  f2 : ∀ z ∈ sqr, ∀ w ∈ sqr, Cmp κ z w → |f z - f w| ≤ B * |z.1 - w.1|
  --> g1 : ∀ z ∈ sqr, |g z| ≤ A';  g2 : ∀ z ∈ sqr, ∀ w ∈ sqr, Cmp κ z w → |g z - g w| ≤ B' * |z.1 - w.1|
  rw [← sub_pos] at hB
  --> hB : 0 < 1 - B
  have A1 : 0 < 1 + A := by positivity
  refine ⟨by positivity, by positivity, val_map _ (by positivity) (fun z hz k => ⟨?_, h z A1.ne' k⟩) fun z hz w hw c => ?_⟩ <;>
    simp only [sqr, Set.mem_ofPred, Cmp, ← sub_div, abs_div, abs_of_pos, A1, hA, div_le_one]
  --> z : ℝ × ℝ;  hz : z ∈ sqr;  k : X z ∈ K  ⊢ |z.1 + f z| ≤ 1 + A ∧ |g z| ≤ A'
  · exact ⟨by grw [abs_add_le, hz.1, f1 z hz], g1 z hz⟩
  --> z : ℝ × ℝ;  hz : z ∈ sqr;  w : ℝ × ℝ;  hw : w ∈ sqr;  c : Cmp κ z w
  --> ⊢ |g z - g w| / A' ≤ (1 + A) / (1 - B) * B' / A' * (|z.1 + f z - (w.1 + f w)| / (1 + A)) ∧ |z.1 - w.1| ≤ (1 + A) / (1 - B) * (|z.1 + f z - (w.1 + f w)| / (1 + A))
  have : (1 - B) * |z.1 - w.1| ≤ |z.1 + f z - (w.1 + f w)| := by
    rw [add_sub_add_comm]; /-> ⊢ (1 - B) * |z.1 - w.1| ≤ |z.1 - w.1 + (f z - f w)| -/ linarith [abs_sub_abs_le_abs_add (z.1 - w.1) (f z - f w), f2 z hz w hw c]
  grw [← this, g2 z hz w hw c]
  --> ⊢ B' * |z.1 - w.1| / A' ≤ (1 + A) / (1 - B) * B' / A' * ((1 - B) * |z.1 - w.1| / (1 + A)) ∧ |z.1 - w.1| ≤ (1 + A) / (1 - B) * ((1 - B) * |z.1 - w.1| / (1 + A))
  constructor <;> apply le_of_eq <;> field_simp


#pause
noncomputable section

noncomputable def Box.X (S : Box) (γ : ℕ → ℝ) (z : ℝ × ℝ) : ℝ × ℝ := par (S.c₀, S.c₁) (S.v₀, S.v₁) (S.n₀, S.n₁) (z.1 + curve S.deg γ z.2 * (2 / S.κ), z.2)

namespace Stage
variable (P : Stage)

noncomputable def size (k : ℕ) : ℝ := P.a ^ P.M.i k * P.b ^ P.M.j k

noncomputable def coef (v n : ℝ) (k : ℕ) : ℝ := (if k = 0 then v else (if k = 1 then n else 0) + if k ≤ P.deg then P.γ k * (2 / P.κ) * v else 0) / P.size k

noncomputable def row : ℕ → ℕ → ℕ := P.rows fun r i => if i < 2 then P.Q.first (if r = 0 then P.c₀ else P.c₁) i
  else P.Q.word (P.coef (if r = 0 then P.v₀ else P.v₁) (if r = 0 then P.n₀ else P.n₁) (i - 2) / P.M.unit P.sg (i - 2))

noncomputable def ε : ℝ := slip P.sg (P.row (P.m + 1) (P.M.n + 2)) (P.row 1 (P.M.n + 2)) (|P.v₀ * P.n₁ - P.v₁ * P.n₀| / (P.a * P.b))

noncomputable def q (r : ℕ) : ℕ → ℝ := P.M.co P.sg (P.row (P.m + r) · % 2 ^ 61)

noncomputable def C (r : ℕ) : ℝ := cen (P.row (P.m + r) · % 2 ^ 61)

noncomputable def V (r : ℕ) : ℝ := P.q r 0 * P.a

noncomputable def det : ℝ := P.V 0 * P.N₁ - P.V 1 * P.N₀

noncomputable def weight (p k : ℕ) : ℝ := (if k = 0 then 0 else P.size k * if p = 0 then 1 else P.M.i k + P.κ * P.M.j k) +
  (if p = 0 then P.ε else P.ε * (P.a / (1 - P.a - P.ε) + P.κ * P.b / (1 - P.b - P.ε))) * (P.M.i k + P.M.j k : ℕ)

noncomputable def bound (p : ℕ) (x y : ℝ) : ℝ := (∑ k ∈ range P.M.n, |x * P.q 0 k + y * P.q 1 k| * P.weight p k) / P.det

noncomputable def A₁ : ℝ := 1 + P.bound 0 P.N₁ (-P.N₀)

noncomputable def A₂ : ℝ := P.bound 0 (-P.V 1) (P.V 0)

noncomputable def w : ℝ := P.A₁ / (1 - P.bound 1 P.N₁ (-P.N₀))

noncomputable def next : Box := ⟨0, P.W * P.w, P.w * P.bound 1 (-P.V 1) (P.V 0) / P.A₂, P.C 0, P.C 1, P.A₁ * P.V 0, P.A₁ * P.V 1, P.A₂ * P.N₀, P.A₂ * P.N₁⟩

noncomputable abbrev OK : Prop := P.deg ≤ P.M.top ∧ 0 < P.a ∧ 0 < P.b ∧ P.a + P.ε < 1 ∧ P.b + P.ε < 1 ∧ 0 < P.det ∧ P.bound 1 P.N₁ (-P.N₀) < 1 ∧ 0 < P.A₂ ∧ P.W * P.w < 1

variable {P } (hJ : ∀ start, IsJet P.M P.sg start (P.rows start)) (ok : P.OK)
include hJ ok

theorem chart_eq (c v n : ℝ) (z) :
    c + P.M.poly (P.coef v n) z = chart ℂ P.deg (fun k => P.γ k * (2 / P.κ) * P.a / P.b ^ k) c (v / P.a : ℝ) (n / P.b : ℝ) z := by
  obtain ⟨-, -, -, ⟨⟨t0, t1, -, h⟩, -⟩, -⟩ := hJ 0
  --> t0 : 0 < P.M.top;  t1 : P.M.top < P.M.n;  h : ∀ a ≤ P.M.top, P.M.i a = 1 - a ∧ P.M.j a = a
  obtain ⟨hd, a0, -⟩ := ok
  --> hd : P.deg ≤ P.M.top;  a0 : 0 < P.a
  obtain ⟨m, e⟩ := Nat.exists_eq_add_one.2 (t0.trans t1)
  --> m : ℕ;  e : P.M.n = m + 1
  rw [Fmt.poly, e, sum_range_succ', sum_congr rfl (g := fun k => (if k = 0 then z.2 * (n / P.b) else 0) +
    if k ∈ range P.deg then P.γ (k + 1) * (2 / P.κ) * P.a / P.b ^ (k + 1) * z.2 ^ (k + 1) * (v / P.a) else 0) fun k _ => ?_]
  --> ⊢ ↑c + (∑ k ∈ range m, ((if k = 0 then z.2 * (↑n / ↑P.b) else 0) + if k ∈ range P.deg then ↑(P.γ (k + 1)) * (2 / ↑P.κ) * ↑P.a / ↑P.b ^ (k + 1) * z.2 ^ (k + 1) * (↑v / ↑P.a) else 0) + P.M.term (P.coef v n) 0 z) = …
  · rw [sum_add_distrib, sum_ite_mem, range_inter_range, min_eq_right (by omega), ← sum_mul]
    --> ⊢ ↑c + ((∑ x ∈ range m, if x = 0 then z.2 * (↑n / ↑P.b) else 0) + (∑ i ∈ range P.deg, ↑(P.γ (i + 1)) * (2 / ↑P.κ) * ↑P.a / ↑P.b ^ (i + 1) * z.2 ^ (i + 1)) * (↑v / ↑P.a) + P.M.term (P.coef v n) 0 z) = …
    simp [chart, curve, Fmt.term, coef, size, h, show 0 < m by omega]; /-> ⊢ ↑c + (z.2 * (↑n / ↑P.b) + … + ↑v / ↑P.a * z.1) = ↑c + (z.1 + ∑ x ∈ range P.deg, ↑(P.γ (x + 1)) * (2 / ↑P.κ) * ↑P.a / ↑P.b ^ (x + 1) * z.2 ^ (x + 1)) * (↑v / ↑P.a) + z.2 * (↑n / ↑P.b) -/ ring
  --> k : ℕ;  x✝ : k ∈ range m
  --> ⊢ P.M.term (P.coef v n) (k + 1) z = (if k = 0 then z.2 * (↑n / ↑P.b) else 0) + if k ∈ range P.deg then ↑(P.γ (k + 1)) * (2 / ↑P.κ) * ↑P.a / ↑P.b ^ (k + 1) * z.2 ^ (k + 1) * (↑v / ↑P.a) else 0
  have : (P.a : ℂ) ≠ 0 := mod_cast a0.ne'
  by_cases l : k + 1 ≤ P.M.top
  --> l : k + 1 ≤ P.M.top
  · simp [Fmt.term, coef, size, h _ l]
    --> ⊢ (↑(if k = 0 then n else 0) + ↑(if k < P.deg then P.γ (k + 1) * (2 / P.κ) * v else 0)) / ↑P.b ^ (k + 1) * z.2 ^ (k + 1) = … + if k < P.deg then … else 0
    split_ifs with k0 <;> (try subst k0) <;> push_cast <;> field_simp <;> ring
  --> l : ¬k + 1 ≤ P.M.top
  · simp [Fmt.term, coef, show k ≠ 0 ∧ ¬k < P.deg by omega]

#pause
theorem flat (hm : P.m < 2 ^ 22) (x y : ℝ) : Flat P.κ (fun z => ((x * ((F^[P.m] (P.X P.γ z)).1 - P.C 0 - z.1 * P.V 0)
    + y * ((F^[P.m] (P.X P.γ z)).2 - P.C 1 - z.1 * P.V 1)) / P.det : ℝ)) (P.bound 0 x y) (P.bound 1 x y) := by
  have ch := chart_eq hJ ok
  --> ch : ∀ (c v n : ℝ) (z : ℂ × ℂ), ↑c + P.M.poly (P.coef v n) z = chart ℂ P.deg (fun k => ↑(P.γ k) * (2 / ↑P.κ) * ↑P.a / ↑P.b ^ k) (↑c) (↑(v / P.a)) (↑(n / P.b)) z
  obtain ⟨-, a0, b0, a1, b1, d0, -⟩ := ok
  --> a0 : 0 < P.a;  b0 : 0 < P.b;  a1 : P.a + P.ε < 1;  b1 : P.b + P.ε < 1;  d0 : 0 < P.det
  obtain ⟨e0, near⟩ := IsJet.near P.Q (c := fun r => if r = 0 then P.c₀ else P.c₁) (e := P.ε)
    (g := fun r => P.coef (if r = 0 then P.v₀ else P.v₁) (if r = 0 then P.n₀ else P.n₁)) (row := P.row) (hJ _) hm (fun z => by
      --> z : ℂ × ℂ
      --> ⊢ |P.v₀ * P.n₁ - P.v₁ * P.n₀| / (P.a * P.b) ≤ ‖jac (fun x => ↑(if 0 = 0 then P.c₀ else P.c₁) + P.M.poly (P.coef (if 0 = 0 then P.v₀ else P.v₁) (if 0 = 0 then P.n₀ else P.n₁)) x) (fun x => ↑(if 1 = 0 then P.c₀ else P.c₁) + P.M.poly (P.coef (if 1 = 0 then P.v₀ else P.v₁) (if 1 = 0 then P.n₀ else P.n₁)) x) z‖
      simp only [if_true, if_neg one_ne_zero, ch]
      --> ⊢ … ≤ ‖jac (fun x => chart ℂ P.deg (fun k => ↑(P.γ k) * (2 / ↑P.κ) * ↑P.a / ↑P.b ^ k) (↑P.c₀) (↑(P.v₀ / P.a)) (↑(P.n₀ / P.b)) x) (fun x => chart ℂ P.deg (fun k => ↑(P.γ k) * (2 / ↑P.κ) * ↑P.a / ↑P.b ^ k) (↑P.c₁) (↑(P.v₁ / P.a)) (↑(P.n₁ / P.b)) x) z‖
      refine le_of_eq_of_le ?_ (jac_chart z)
      --> ⊢ |P.v₀ * P.n₁ - P.v₁ * P.n₀| / (P.a * P.b) = |P.v₀ / P.a * (P.n₁ / P.b) - P.v₁ / P.a * (P.n₀ / P.b)|
      rw [← abs_of_pos (mul_pos a0 b0), ← abs_div]; congr 1; ring) (ε.eq_1 P) (by linarith)
  --> e0 : 0 < P.ε
  simp only [if_true, if_neg one_ne_zero] at near
  --> near : Near (fun z => F^[P.m] (↑P.c₀ + P.M.poly (P.coef P.v₀ P.n₀) z, ↑P.c₁ + P.M.poly (P.coef P.v₁ P.n₁) z)) (fun z => ↑(cen fun x => P.row P.m x % 2 ^ 61) + P.M.poly (P.M.co P.sg fun x => P.row P.m x % 2 ^ 61) z) (fun z => ↑(cen fun x => P.row (P.m + 1) x % 2 ^ 61) + P.M.poly (P.M.co P.sg fun x => P.row (P.m + 1) x % 2 ^ 61) z) P.ε
  set G := fun z => F^[P.m] (P.c₀ + P.M.poly (P.coef P.v₀ P.n₀) z, P.c₁ + P.M.poly (P.coef P.v₁ P.n₁) z)
  change Near G (P.C 0 + P.M.poly (P.q 0) ·) (P.C 1 + P.M.poly (P.q 1) ·) _ at near
  --> near : Near G (fun x => ↑(P.C 0) + P.M.poly (P.q 0) x) (fun x => ↑(P.C 1) + P.M.poly (P.q 1) x) P.ε
  have dG : Differentiable ℂ G := (Differentiable.iterate (by unfold F; fun_prop) _).comp
    ((P.M.bd_poly.diff.const_add _).prodMk (P.M.bd_poly.diff.const_add _))
  have real (z : ℝ × ℝ) : G (P.a * z.1, P.b * z.2) = (↑(F^[P.m] (P.X P.γ z)).1, ↑(F^[P.m] (P.X P.γ z)).2) := by
    have : (P.a : ℂ) ≠ 0 := mod_cast a0.ne'
    have : (P.b : ℂ) ≠ 0 := mod_cast b0.ne'
    have : curve P.deg (fun k => (P.γ k * (2 / P.κ) * P.a / P.b ^ k : ℂ)) (P.b * z.2) = (curve P.deg P.γ z.2 * (2 / P.κ) * P.a : ℝ) := by
      simp only [curve, sum_mul, mul_pow]; push_cast; congr! 1; /-> x✝ : ℕ;  a✝ : x✝ ∈ range P.deg  ⊢ ↑(P.γ (x✝ + 1)) * (2 / ↑P.κ) * ↑P.a / ↑P.b ^ (x✝ + 1) * (↑P.b ^ (x✝ + 1) * ↑z.2 ^ (x✝ + 1)) = ↑(P.γ (x✝ + 1)) * ↑z.2 ^ (x✝ + 1) * (2 / ↑P.κ) * ↑P.a -/ field_simp
    rw [← iterate_F_ofReal]
    --> ⊢ G (↑P.a * ↑z.1, ↑P.b * ↑z.2) = F^[P.m] (↑(P.X P.γ z).1, ↑(P.X P.γ z).2)
    simp only [G, ch, chart, this, Box.X, par]
    --> ⊢ F^[P.m] (↑P.c₀ + (↑P.a * ↑z.1 + ↑(curve P.deg P.γ z.2 * (2 / P.κ) * P.a)) * ↑(P.v₀ / P.a) + ↑P.b * ↑z.2 * ↑(P.n₀ / P.b), ↑P.c₁ + (↑P.a * ↑z.1 + ↑(curve P.deg P.γ z.2 * (2 / P.κ) * P.a)) * ↑(P.v₁ / P.a) + ↑P.b * ↑z.2 * ↑(P.n₁ / P.b)) = F^[P.m] (↑(P.c₀ + (z.1 + curve P.deg P.γ z.2 * (2 / P.κ)) * P.v₀ + z.2 * P.n₀), ↑(P.c₁ + (z.1 + curve P.deg P.γ z.2 * (2 / P.κ)) * P.v₁ + z.2 * P.n₁))
    congr 2 <;> push_cast <;> field_simp
  clear_value G
  let c (k) := x / P.det * P.q 0 k + y / P.det * P.q 1 k
  have hc (k) : |x * P.q 0 k + y * P.q 1 k| / P.det = |c k| := by rw [← abs_of_pos d0, ← abs_div]; congr 1; /-> ⊢ (x * P.q 0 k + y * P.q 1 k) / P.det = c k -/ ring
  obtain ⟨-, -, -, ⟨⟨t0, t1, -, h⟩, -⟩, -⟩ := hJ 0
  --> t0 : 0 < P.M.top;  t1 : P.M.top < P.M.n;  h : ∀ a ≤ P.M.top, P.M.i a = 1 - a ∧ P.M.j a = a
  obtain ⟨n, e⟩ := Nat.exists_eq_add_one.2 (t0.trans t1)
  --> n : ℕ;  e : P.M.n = n + 1
  have s0 (k) : |P.size k| = P.size k := abs_of_pos (by unfold size; /-> k : ℕ  ⊢ 0 < P.a ^ P.M.i k * P.b ^ P.M.j k -/ positivity)
  refine ((Flat.small (f := fun z => (x * ((G z).1 - P.C 0) + y * ((G z).2 - P.C 1)) * P.det⁻¹ - P.M.poly c z)
    (A := (∑ k ∈ range P.M.n, |c k| * (P.M.i k + P.M.j k : ℕ)) * P.ε) (.sub (by fun_prop) P.M.bd_poly.diff) (fun z hz => ?_) a0 b0 a1 b1).add
    (.sum (fun k => .mono (c (k + 1) * P.size (k + 1)) (P.M.i (k + 1)) (P.M.j (k + 1))) n)).congr (fun z => ?_) ?_ ?_
  --> z : ℂ × ℂ;  hz : ‖z‖ ≤ 1 - P.ε
  --> ⊢ ‖(↑x * ((G z).1 - ↑(P.C 0)) + ↑y * ((G z).2 - ↑(P.C 1))) * ↑P.det⁻¹ - P.M.poly c z‖ ≤ (∑ k ∈ range P.M.n, |c k| * ↑(P.M.i k + P.M.j k)) * P.ε
  · obtain ⟨w, hw, e⟩ := near z (by linarith)
    --> w : ℂ × ℂ;  hw : ‖w - z‖ ≤ P.ε
    --> e : G z = ((fun x => ↑(P.C 0) + P.M.poly (P.q 0) x) w, (fun x => ↑(P.C 1) + P.M.poly (P.q 1) x) w)
    grw [← hw, ← P.M.bd_poly.lip (by linarith) (by linarith [norm_le_insert' w z])]
    --> ⊢ … ≤ ‖P.M.poly c w - P.M.poly c z‖
    simp only [e, c, Fmt.poly_lin]
    --> ⊢ ‖(↑x * (↑(P.C 0) + P.M.poly (P.q 0) w - ↑(P.C 0)) + ↑y * (↑(P.C 1) + P.M.poly (P.q 1) w - ↑(P.C 1))) * ↑P.det⁻¹ - (↑(x / P.det) * P.M.poly (P.q 0) z + ↑(y / P.det) * P.M.poly (P.q 1) z)‖ ≤ ‖↑(x / P.det) * P.M.poly (P.q 0) w + ↑(y / P.det) * P.M.poly (P.q 1) w - (↑(x / P.det) * P.M.poly (P.q 0) z + ↑(y / P.det) * P.M.poly (P.q 1) z)‖
    exact (congrArg _ (by push_cast; ring)).le
  --> z : ℝ × ℝ
  --> ⊢ … = (↑x * ((G (↑P.a * ↑z.1, ↑P.b * ↑z.2)).1 - ↑(P.C 0)) + ↑y * ((G (↑P.a * ↑z.1, ↑P.b * ↑z.2)).2 - ↑(P.C 1))) * ↑P.det⁻¹ - P.M.poly c (↑P.a * ↑z.1, ↑P.b * ↑z.2) + ∑ i ∈ range n, ↑(c (i + 1) * P.size (i + 1)) * ↑(z.1 ^ P.M.i (i + 1) * z.2 ^ P.M.j (i + 1))
  · have this (k) : P.M.term c k (P.a * z.1, P.b * z.2) = (c k * P.size k : ℝ) * (z.1 ^ P.M.i k * z.2 ^ P.M.j k : ℝ) := by
      unfold Fmt.term size; push_cast; /-> ⊢ ↑(c k) * ((↑P.a * ↑z.1) ^ P.M.i k * (↑P.b * ↑z.2) ^ P.M.j k) = ↑(c k) * (↑P.a ^ P.M.i k * ↑P.b ^ P.M.j k) * (↑z.1 ^ P.M.i k * ↑z.2 ^ P.M.j k) -/ ring
    simp only [real, Fmt.poly, e, sum_range_succ', this]
    --> ⊢ … = (↑x * (↑(F^[P.m] (P.X P.γ z)).1 - ↑(P.C 0)) + ↑y * (↑(F^[P.m] (P.X P.γ z)).2 - ↑(P.C 1))) * ↑P.det⁻¹ - (∑ k ∈ range n, ↑(c (k + 1) * P.size (k + 1)) * ↑(z.1 ^ P.M.i (k + 1) * z.2 ^ P.M.j (k + 1)) + ↑(c 0 * P.size 0) * ↑(z.1 ^ P.M.i 0 * z.2 ^ P.M.j 0)) + ∑ k ∈ range n, ↑(c (k + 1) * P.size (k + 1)) * ↑(z.1 ^ P.M.i (k + 1) * z.2 ^ P.M.j (k + 1))
    simp [h 0, size, V, c]; ring
  --> ⊢ P.bound 0 x y = (∑ k ∈ range P.M.n, |c k| * ↑(P.M.i k + P.M.j k)) * P.ε + ∑ i ∈ range n, |c (i + 1) * P.size (i + 1)|
  all_goals
    simp only [bound, sum_div, mul_div_right_comm, hc, sum_mul, abs_mul, s0]
    rw [e, sum_range_succ', sum_range_succ', add_right_comm, ← sum_add_distrib]
    refine congrArg₂ _ (sum_congr rfl fun k _ => ?_) ?_ <;> simp only [weight, Nat.succ_ne_zero, if_true, if_false] <;> ring

#pause
theorem val_le (hm : P.m < 2 ^ 22) (κ0 : 0 ≤ P.κ) : 0 ≤ P.w ∧ 0 ≤ P.next.κ ∧ val P.κ K (P.X P.γ) ≤ P.w * val P.next.κ K (P.next.X P.γ) := by
  have f := flat hJ ok hm
  --> f : ∀ (x y : ℝ), Flat P.κ (fun z => ↑((x * ((F^[P.m] (P.X P.γ z)).1 - P.C 0 - z.1 * P.V 0) + y * ((F^[P.m] (P.X P.γ z)).2 - P.C 1 - z.1 * P.V 1)) / P.det)) (P.bound 0 x y) (P.bound 1 x y)
  obtain ⟨-, -, -, -, -, d0, hB, hA, -⟩ := ok
  --> d0 : 0 < P.det;  hB : P.bound 1 P.N₁ (-P.N₀) < 1;  hA : 0 < P.A₂
  refine val_flat (f _ _) (f _ _) κ0 hB hA fun z (A1 : P.A₁ ≠ 0) h => ?_
  --> z : ℝ × ℝ;  A1 : P.A₁ ≠ 0;  h : P.X P.γ z ∈ K
  --> ⊢ P.next.X P.γ ((z.1 + (P.N₁ * ((F^[P.m] (P.X P.γ z)).1 - P.C 0 - z.1 * P.V 0) + -P.N₀ * ((F^[P.m] (P.X P.γ z)).2 - P.C 1 - z.1 * P.V 1)) / P.det) / (1 + P.bound 0 P.N₁ (-P.N₀)), (-P.V 1 * ((F^[P.m] (P.X P.γ z)).1 - P.C 0 - z.1 * P.V 0) + P.V 0 * ((F^[P.m] (P.X P.γ z)).2 - P.C 1 - z.1 * P.V 1)) / P.det / P.A₂) ∈ K
  rw [← A₁]
  --> ⊢ P.next.X P.γ (… / P.A₁, …) ∈ K
  rw [← iterate_mem_K P.m] at h
  --> h : F^[P.m] (P.X P.γ z) ∈ K
  generalize F^[P.m] (P.X P.γ z) = y at h ⊢
  --> y : ℝ × ℝ;  h : y ∈ K
  --> ⊢ P.next.X P.γ ((z.1 + (P.N₁ * (y.1 - P.C 0 - z.1 * P.V 0) + -P.N₀ * (y.2 - P.C 1 - z.1 * P.V 1)) / P.det) / P.A₁, (-P.V 1 * (y.1 - P.C 0 - z.1 * P.V 0) + P.V 0 * (y.2 - P.C 1 - z.1 * P.V 1)) / P.det / P.A₂) ∈ K
  convert h using 1
  --> ⊢ P.next.X P.γ ((z.1 + (P.N₁ * (y.1 - P.C 0 - z.1 * P.V 0) + -P.N₀ * (y.2 - P.C 1 - z.1 * P.V 1)) / P.det) / P.A₁, (-P.V 1 * (y.1 - P.C 0 - z.1 * P.V 0) + P.V 0 * (y.2 - P.C 1 - z.1 * P.V 1)) / P.det / P.A₂) = y
  ext <;> simp only [next, Box.X, par, curve, sum_range_zero, zero_mul] <;> field_simp <;> unfold det <;> ring

#pause
end Stage
end
end Hn.Hub


end

section -- 2.U.Hub.Go
namespace Hn.Hub
open Finset Push U Chance


variable {μ : (Draw → ℝ) → ℝ} {W : ℝ}

theorem Mean.lin {μ : ℕ → (Draw → ℝ) → ℝ} {s} (h : ∀ t, Mean (μ t)) (W0 : 0 ≤ W) : Mean fun g => W * ((∑ t ∈ s, μ t g) / 256) :=
  ⟨fun g => by grw [← (h _).1]; simp, fun g n hn => by
    --> ⊢ (∑ i ∈ range n, W * ((∑ t ∈ s, μ t fun x => g x i) / 256)) / ↑n ≤ W * ((∑ t ∈ s, μ t fun d => g (part d 0) (randint d 0 n)) / 256)
    grw [← (h _).2 g hn, ← mul_sum, ← sum_div, ← sum_div, sum_comm, div_right_comm, mul_div_assoc]⟩

#pause
theorem Mean.of_Pr {p : (Draw → ℝ) → Draw → Prop}
    (h : ∀ (g : Draw → ℕ → ℝ) n, 0 < n → Pr (p fun d => g (part d 0) (randint d 0 n)) ≤ PrB n fun d i => p (g · i) d) : Mean fun g => 1 - Pr (p g) :=
  ⟨fun _ => sub_nonneg.2 Pr_le_one, fun g n hn => by grw [h g n hn]; /-> ⊢ (∑ i ∈ range n, (1 - Pr (p fun x => g x i))) / ↑n ≤ 1 - PrB n fun d i => p (fun x => g x i) d -/ simp [PrB, sub_div, hn.ne']⟩

#pause
theorem Mean.short (A : ℝ → Prop) : Mean fun g => 1 - Pr fun d => A (g d) :=
  .of_Pr fun g _ => Pr_randint_part (ok := fun d i => A (g d i)) 0 0

#pause
theorem Mean.long (A : ℝ → Draw → Prop) : Mean fun g => 1 - Pr fun d => A (g (part d 0)) (part d 1) :=
  .of_Pr fun g n hn => (Pr_comp (p := fun d => A (g (part d 0) (randint d 0 n)) (part d 1))
    (law_reidx (f := raise) (by rintro ⟨_ | ⟨_ | _, _⟩, _⟩ ⟨_ | ⟨_ | _, _⟩, _⟩ <;> simp [raise]))).trans
    (Pr_randint_shift (ok := fun d i => A (g (part d 0) i) (part d 1)) one_pos hn)

#pause
theorem Mean.thin {v r : ℝ} (h : Mean μ) (fail : W ≤ μ fun _ => -W) (W0 : 0 ≤ W) (W1 : W ≤ 1) (v1 : v ≤ 1) (hv : v ≤ μ fun _ => r) : W * v ≤ μ (thin · W r) := by
  unfold Hub.thin
  --> ⊢ W * v ≤ μ fun x => if r < 0 then -W else if ↑(randint x 0 1048576) < W * 1048576 then r else 0
  split_ifs
  --> h✝ : r < 0  ⊢ W * v ≤ μ fun x => -W
  · grw [v1, ← fail, mul_one]
  --> h✝ : ¬r < 0  ⊢ W * v ≤ μ fun x => if ↑(randint x 0 1048576) < W * 1048576 then r else 0
  refine le_trans ?_ (h.2 (fun _ i => if i < W * 1048576 then r else 0) (n := 1048576) (by norm_num))
  --> ⊢ W * v ≤ (∑ i ∈ range 1048576, μ fun x => if ↑i < W * 1048576 then r else 0) / ↑1048576
  have r0 := h.1 fun _ => r
  --> r0 : 0 ≤ μ fun x => r
  grw [← sum_le_sum (f := fun i : ℕ => if i < W * 1048576 then μ fun _ => r else 0), sum_below, ← Nat.le_ceil, min_eq_right (by simpa), Nat.cast_ofNat, hv]
  --> ⊢ (W * μ fun x => r) ≤ (W * 1048576 * μ fun x => r) / 1048576
  · linarith
  --> ⊢ ∀ i ∈ range 1048576, (if ↑i < W * 1048576 then μ fun x => r else 0) ≤ …
  intro i _; split; /-> i : ℕ;  a✝ : i ∈ range 1048576;  h✝ : ↑i < W * 1048576  ⊢ (μ fun x => r) ≤ μ fun x => r -/ exacts [le_rfl, h.1 _]

#pause
noncomputable def Box.slab (S : Box) (n i : ℕ) : Box :=
  let x : ℝ := (2 * i + 1) / n - 1
  ⟨S.deg, S.W, S.κ / n, S.c₀ + x * S.v₀, S.c₁ + x * S.v₁, S.v₀ / n, S.v₁ / n, S.n₀, S.n₁⟩

theorem Box.slab_X (S : Box) (γ) (n i : ℕ) : (S.slab (n + 1) i).X γ = S.X γ ∘ U.slab (n + 1) i := by
  ext z <;> simp only [Box.X, Box.slab, par, U.slab, Function.comp] <;> field_simp <;> ring


#pause
noncomputable def Run.body (R : Run) (fuel : ℕ) (S : Box) (p : Plan) (d : Draw) : ℝ :=
  let split (S : Box) := if fuel = 0 then -1 else R.go (fuel - 1) p.note (S.slab (p.more + 1) (randint d 0 (p.more + 1))) (part d 0)
  let P : Stage := ⟨S, R.fmt p.kind, R.rows p.kind p.sg, R.Q, R.γ, p.sg, p.stop % 2 ^ 22, p.a, p.b, p.N₀, p.N₁⟩
  if p.kind = 7 then thin d S.W (if S.deg = 0 ∧ S.κ < 1 / 2 then R.hand S.c₀ S.c₁ S.v₀ S.v₁ S.n₀ S.n₁ else -1)
  else if (if p.kind < R.kinds ∧ P.OK then p.want else 0) = 0 then split S else split P.next

theorem Run.sound (R : Run) (hJ : ∀ sg start, ∀ k < R.kinds, IsJet (R.fmt k) sg start (R.rows k sg start))
    (eq : ∀ fuel memo S, ∃ p, ∀ d, R.go fuel memo S d = R.body fuel S p d) (h : Mean μ) (fail : ∀ W, 0 ≤ W → W ≤ 1 → W ≤ μ fun _ => -W)
    (hand : ∀ c v n, val (1 / 2) K (par c v n) ≤ μ fun _ => R.hand c.1 c.2 v.1 v.2 n.1 n.2)
    (fuel memo) (S : Box) (W0 : 0 ≤ S.W) (W1 : S.W ≤ 1) (κ0 : 0 ≤ S.κ) : S.W * val S.κ K (S.X R.γ) ≤ μ (R.go fuel memo S) := by
  induction fuel using Nat.strong_induction_on generalizing memo S with | _ fuel ih
  --> ih : ∀ m < fuel, ∀ (memo : ℕ) (S : Box), 0 ≤ S.W → S.W ≤ 1 → 0 ≤ S.κ → S.W * U.val S.κ K (S.X R.γ) ≤ μ (R.go m memo S)
  have all := fail 1 zero_le_one le_rfl
  --> all : 1 ≤ μ fun x => -1
  obtain ⟨p, e⟩ := eq fuel memo S
  --> p : Plan;  e : ∀ (d : Draw), R.go fuel memo S d = R.body fuel S p d
  have split (S : Box) (W0 : 0 ≤ S.W) (W1 : S.W ≤ 1) (κ0 : 0 ≤ S.κ) : S.W * val S.κ K (S.X R.γ) ≤
      μ fun d => if fuel = 0 then -1 else R.go (fuel - 1) p.note (S.slab (p.more + 1) (randint d 0 (p.more + 1))) (part d 0) := by
    split_ifs with c
    --> c : fuel = 0  ⊢ S.W * U.val S.κ K (S.X R.γ) ≤ μ fun d => -1
    · grw [val_le_one, W1, ← all, one_mul]
    --> c : ¬fuel = 0  ⊢ S.W * U.val S.κ K (S.X R.γ) ≤ μ fun d => …
    grw [← h.2 (fun d i => R.go _ _ (S.slab _ i) d) p.more.add_one_pos, val_split p.more.add_one_pos le_rfl, mul_div, mul_sum]
    --> ⊢ (∑ i ∈ range (p.more + 1), S.W * U.val (S.κ / ↑(p.more + 1)) K (S.X R.γ ∘ slab (p.more + 1) i)) / ↑(p.more + 1) ≤ (∑ i ∈ range (p.more + 1), μ fun x => R.go (fuel - 1) p.note (S.slab (p.more + 1) i) x) / ↑(p.more + 1)
    gcongr with i
    --> i : ℕ;  a✝ : i ∈ range (p.more + 1)
    --> ⊢ S.W * U.val (S.κ / ↑(p.more + 1)) K (S.X R.γ ∘ slab (p.more + 1) i) ≤ μ fun x => R.go (fuel - 1) p.note (S.slab (p.more + 1) i) x
    rw [← S.slab_X]
    --> ⊢ S.W * U.val (S.κ / ↑(p.more + 1)) K ((S.slab (p.more + 1) i).X R.γ) ≤ …
    exact ih _ (by omega) _ (S.slab _ i) W0 W1 (div_nonneg κ0 (Nat.cast_nonneg _))
  rw [funext e]
  --> ⊢ S.W * U.val S.κ K (S.X R.γ) ≤ μ (R.body fuel S p)
  unfold Run.body
  extract_lets P
  --> P : Stage
  --> ⊢ S.W * U.val S.κ K (S.X R.γ) ≤ μ fun d => have split := fun S => if fuel = 0 then -1 else R.go (fuel - 1) p.note (S.slab (p.more + 1) (randint d 0 (p.more + 1))) (part d 0); if p.kind = 7 then thin d S.W (if S.deg = 0 ∧ S.κ < 1 / 2 then R.hand S.c₀ S.c₁ S.v₀ S.v₁ S.n₀ S.n₁ else -1) else if (if p.kind < R.kinds ∧ P.OK then p.want else 0) = 0 then split S else split P.next
  simp only [ite_eq_right_iff]
  --> ⊢ S.W * U.val S.κ K (S.X R.γ) ≤ μ fun d => if p.kind = 7 then … else if p.kind < R.kinds ∧ P.OK → p.want = 0 then if fuel = 0 then -1 else R.go (fuel - 1) p.note (S.slab (p.more + 1) (randint d 0 (p.more + 1))) (part d 0) else if fuel = 0 then -1 else R.go (fuel - 1) p.note (P.next.slab (p.more + 1) (randint d 0 (p.more + 1))) (part d 0)
  by_cases c : p.kind = 7
  --> c : p.kind = 7
  · simp only [if_pos c]
    --> ⊢ S.W * U.val S.κ K (S.X R.γ) ≤ μ fun d => …
    refine h.thin (fail _ W0 W1) W0 W1 val_le_one ?_
    --> ⊢ U.val S.κ K (S.X R.γ) ≤ μ fun x => if S.deg = 0 ∧ S.κ < 1 / 2 then … else -1
    split_ifs with c
    --> c : S.deg = 0 ∧ S.κ < 1 / 2
    --> ⊢ U.val S.κ K (S.X R.γ) ≤ μ fun x => R.hand S.c₀ S.c₁ S.v₀ S.v₁ S.n₀ S.n₁
    · refine (val_mono c.2.le le_rfl).trans (le_of_eq_of_le (congrArg _ ?_) (hand (_, _) (_, _) (_, _)))
      --> ⊢ S.X R.γ = par (S.4, S.5) (S.6, S.7) (S.8, S.9)
      funext z; /-> z : ℝ × ℝ  ⊢ S.X R.γ z = par (S.4, S.5) (S.6, S.7) (S.8, S.9) z -/ simp [Box.X, curve, c.1]
    --> c : ¬(S.deg = 0 ∧ S.κ < 1 / 2)  ⊢ U.val S.κ K (S.X R.γ) ≤ μ fun x => -1
    · exact val_le_one.trans all
  --> c : ¬p.kind = 7
  by_cases t : p.kind < R.kinds ∧ P.OK → p.want = 0
  --> t : p.kind < R.kinds ∧ P.OK → p.want = 0
  · simpa only [if_neg c, if_pos t] using split S W0 W1 κ0
  --> t : ¬(p.kind < R.kinds ∧ P.OK → p.want = 0)
  obtain ⟨k, ok⟩ := of_not_imp t
  --> k : p.kind < R.kinds;  ok : P.OK
  obtain ⟨w0, κ1, le⟩ := P.val_le (fun _ => hJ _ _ _ k) ok (Nat.mod_lt _ (by simp)) κ0
  --> w0 : 0 ≤ P.w;  κ1 : 0 ≤ P.next.κ;  le : U.val P.κ K (P.X P.γ) ≤ P.w * U.val P.next.κ K (P.next.X P.γ)
  simp only [if_neg c, if_neg t]
  --> ⊢ S.W * U.val S.κ K (S.X R.γ) ≤ μ fun d => …
  exact (mul_le_mul_of_nonneg_left le W0).trans ((mul_assoc _ _ _).ge.trans (split P.next (mul_nonneg W0 w0) ok.2.2.2.2.2.2.2.2.le κ1))

#pause
end Hn.Hub


end

section -- 2.U.Hub.Cross
namespace Hn.Hub
open MeasureTheory Finset Push U

noncomputable def share (δ : ℝ) (g : ℝ → ℝ) (A : Set (ℝ × ℝ)) : ℝ := val (2 * δ) A fun z => (g z.2 + δ * z.1, z.2)

variable {L δ : ℝ} {g h : ℝ → ℝ} {A : Set (ℝ × ℝ)}

theorem cross (hg : Gentle L g) (hh : Gentle L h) (δ0 : 0 < δ) (L0 : 0 ≤ L) (L1 : L ≤ 1 / 2) (hA : MeasurableSet A) :
    volume (A ∩ (strip δ g ∩ Prod.swap ⁻¹' strip δ h)) ≤ .ofReal (δ ^ 2 / (1 - L ^ 2) * (4 * share δ g A * share δ h (Prod.swap ⁻¹' A))) := by
  have cg := hg.1.continuous
  --> cg : Continuous g
  have ch := hh.1.continuous
  --> ch : Continuous h
  have m {g} (h : Continuous g) : MeasurableSet (strip δ g) := by
    rw [strip, Set.ofPred_and]; /-> ⊢ MeasurableSet ({a | |a.2| ≤ 1} ∩ {a | |a.1 - g a.2| ≤ δ}) -/ apply MeasurableSet.inter <;> apply measurableSet_le <;> fun_prop
  set C := A ∩ _
  --> ⊢ volume C ≤ ENNReal.ofReal (δ ^ 2 / (1 - L ^ 2) * (4 * share δ g A * share δ h (Prod.swap ⁻¹' A)))
  have hC : MeasurableSet C := hA.inter ((m cg).inter ((m ch).preimage measurable_swap))
  let Φ (z : ℝ × ℝ) := (δ⁻¹ * (z.1 - g z.2), δ⁻¹ * (z.2 - h z.1))
  have tri {g} (hg : Gentle L g) {z w} (hz : z ∈ strip δ g) (hw : w ∈ strip δ g) :
      |z.1 - w.1| ≤ δ * |δ⁻¹ * (z.1 - g z.2) - δ⁻¹ * (w.1 - g w.2)| + 1 / 2 * |z.2 - w.2| := by
    grw [← L1, ← hg.lip hz.1 hw.1, ← mul_sub, abs_mul, abs_inv, abs_of_pos δ0, mul_inv_cancel_left₀ δ0.ne', ← abs_add_le]
    --> ⊢ |z.1 - w.1| ≤ |z.1 - g z.2 - (w.1 - g w.2) + (g z.2 - g w.2)|
    exact (congrArg _ (by ring)).le
  have two {z w} (hz : z ∈ C) (hw : w ∈ C) : |z.1 - w.1| ≤ δ * |(Φ z).1 - (Φ w).1| + 1 / 2 * |z.2 - w.2| ∧
    |z.2 - w.2| ≤ δ * |(Φ z).2 - (Φ w).2| + 1 / 2 * |z.1 - w.1| := ⟨tri hg hz.2.1 hw.2.1, tri hh hz.2.2 hw.2.2⟩
  have inj : C.InjOn Φ := fun z hz w hw e => by
    --> z : ℝ × ℝ;  hz : z ∈ C;  w : ℝ × ℝ;  hw : w ∈ C;  e : Φ z = Φ w  ⊢ z = w
    have := two hz hw
    --> this : |z.1 - w.1| ≤ δ * |(Φ z).1 - (Φ w).1| + 1 / 2 * |z.2 - w.2| ∧ |z.2 - w.2| ≤ δ * |(Φ z).2 - (Φ w).2| + 1 / 2 * |z.1 - w.1|
    simp only [e, sub_self, abs_zero] at this
    --> this : |z.1 - w.1| ≤ δ * 0 + 1 / 2 * |z.2 - w.2| ∧ |z.2 - w.2| ≤ δ * 0 + 1 / 2 * |z.1 - w.1|
    ext <;> apply eq_of_abs_sub_nonpos <;> linarith only [this]
  have sub : Φ '' C ⊆ sqr := Set.image_subset_iff.2 fun z hz => by
    --> z : ℝ × ℝ;  hz : z ∈ C  ⊢ z ∈ Φ ⁻¹' sqr
    simpa [sqr, Φ, abs_of_pos, inv_mul_le_one₀, δ0] using And.intro hz.2.1.2 hz.2.2.2
  have inv := inj.leftInvOn_invFunOn
  --> inv : Set.LeftInvOn (Function.invFunOn Φ C) Φ C
  generalize Function.invFunOn Φ C = Ψ at inv
  --> Ψ : ℝ × ℝ → ℝ × ℝ;  inv : Set.LeftInvOn Ψ Φ C
  have w1 : wd 1 (Φ '' C) ≤ 1 * share δ g A := by
    refine wd_map (fun u => (u.1, (Ψ u).2)) zero_le_one ?_ ?_
    --> ⊢ Set.MapsTo (fun u => (u.1, (Ψ u).2)) (sqr ∩ Φ '' C) (sqr ∩ (fun z => (g z.2 + δ * z.1, z.2)) ⁻¹' A)
    · rintro _ ⟨q, z, hz, rfl⟩
      --> z : ℝ × ℝ;  hz : z ∈ C;  q : Φ z ∈ sqr
      --> ⊢ (fun u => (u.1, (Ψ u).2)) (Φ z) ∈ sqr ∩ (fun z => (g z.2 + δ * z.1, z.2)) ⁻¹' A
      simp only [inv hz]
      --> ⊢ ((Φ z).1, z.2) ∈ sqr ∩ (fun z => (g z.2 + δ * z.1, z.2)) ⁻¹' A
      exact ⟨⟨q.1, hz.2.1.1⟩, by simpa [Φ, δ0.ne'] using hz.1⟩
    --> ⊢ ∀ z ∈ sqr ∩ Φ '' C, ∀ w ∈ sqr ∩ Φ '' C, Cmp 1 z w → Cmp (2 * δ) (z.1, (Ψ z).2) (w.1, (Ψ w).2) ∧ |z.1 - w.1| ≤ 1 * |(z.1, (Ψ z).2).1 - (w.1, (Ψ w).2).1|
    rintro _ ⟨-, z, hz, rfl⟩ _ ⟨-, w, hw, rfl⟩ c
    --> z : ℝ × ℝ;  hz : z ∈ C;  w : ℝ × ℝ;  hw : w ∈ C;  c : Cmp 1 (Φ z) (Φ w)
    --> ⊢ Cmp (2 * δ) ((Φ z).1, (Ψ (Φ z)).2) ((Φ w).1, (Ψ (Φ w)).2) ∧ |(Φ z).1 - (Φ w).1| ≤ 1 * |((Φ z).1, (Ψ (Φ z)).2).1 - ((Φ w).1, (Ψ (Φ w)).2).1|
    simp only [Cmp, inv hz, inv hw, one_mul, le_rfl, and_true] at c ⊢
    --> c : |(Φ z).2 - (Φ w).2| ≤ |(Φ z).1 - (Φ w).1|  ⊢ |z.2 - w.2| ≤ 2 * δ * |(Φ z).1 - (Φ w).1|
    linarith only [two hz hw, mul_le_mul_of_nonneg_left c δ0.le]
  have w2 : wd 1 (Prod.swap '' (Φ '' C)) ≤ 1 * share δ h (Prod.swap ⁻¹' A) := by
    refine wd_map (fun u => (u.1, (Ψ u.swap).1)) zero_le_one ?_ ?_
    --> ⊢ Set.MapsTo (fun u => (u.1, (Ψ u.swap).1)) (sqr ∩ Prod.swap '' Φ '' C) (sqr ∩ (fun z => (h z.2 + δ * z.1, z.2)) ⁻¹' Prod.swap ⁻¹' A)
    · rintro _ ⟨q, _, ⟨z, hz, rfl⟩, rfl⟩
      --> z : ℝ × ℝ;  hz : z ∈ C;  q : (Φ z).swap ∈ sqr
      --> ⊢ (fun u => (u.1, (Ψ u.swap).1)) (Φ z).swap ∈ sqr ∩ (fun z => (h z.2 + δ * z.1, z.2)) ⁻¹' Prod.swap ⁻¹' A
      simp only [Prod.swap_swap, inv hz]
      --> ⊢ ((Φ z).swap.1, z.1) ∈ sqr ∩ (fun z => (h z.2 + δ * z.1, z.2)) ⁻¹' Prod.swap ⁻¹' A
      exact ⟨⟨q.1, hz.2.2.1⟩, by simpa [Φ, δ0.ne'] using hz.1⟩
    --> ⊢ ∀ z ∈ sqr ∩ Prod.swap '' Φ '' C, ∀ w ∈ sqr ∩ Prod.swap '' Φ '' C, Cmp 1 z w → Cmp (2 * δ) (z.1, (Ψ z.swap).1) (w.1, (Ψ w.swap).1) ∧ |z.1 - w.1| ≤ 1 * |(z.1, (Ψ z.swap).1).1 - (w.1, (Ψ w.swap).1).1|
    rintro _ ⟨-, _, ⟨z, hz, rfl⟩, rfl⟩ _ ⟨-, _, ⟨w, hw, rfl⟩, rfl⟩ c
    --> z : ℝ × ℝ;  hz : z ∈ C;  w : ℝ × ℝ;  hw : w ∈ C;  c : Cmp 1 (Φ z).swap (Φ w).swap
    --> ⊢ Cmp (2 * δ) ((Φ z).swap.1, (Ψ (Φ z).swap.swap).1) ((Φ w).swap.1, (Ψ (Φ w).swap.swap).1) ∧ |(Φ z).swap.1 - (Φ w).swap.1| ≤ 1 * |((Φ z).swap.1, (Ψ (Φ z).swap.swap).1).1 - ((Φ w).swap.1, (Ψ (Φ w).swap.swap).1).1|
    simp only [Cmp, Prod.swap_swap, Prod.fst_swap, Prod.snd_swap, inv hz, inv hw, one_mul, le_rfl, and_true] at c ⊢
    --> c : |(Φ z).1 - (Φ w).1| ≤ |(Φ z).2 - (Φ w).2|  ⊢ |z.1 - w.1| ≤ 2 * δ * |(Φ z).2 - (Φ w).2|
    linarith only [two hz hw, mul_le_mul_of_nonneg_left c δ0.le]
  rw [one_mul] at w1 w2
  --> w1 : wd 1 (Φ '' C) ≤ share δ g A;  w2 : wd 1 (Prod.swap '' Φ '' C) ≤ share δ h (Prod.swap ⁻¹' A)
  rw [Set.image_swap_eq_preimage_swap] at w2
  --> w2 : wd 1 (Prod.swap ⁻¹' Φ '' C) ≤ share δ h (Prod.swap ⁻¹' A)
  have vol := volume_le_wd_mul.trans (mul_le_mul (mul_le_mul_of_nonneg_left w1 zero_le_four) w2 wd_nonneg (mul_nonneg zero_le_four wd_nonneg))
  --> vol : volume.real (sqr ∩ Φ '' C) ≤ 4 * share δ g A * share δ h (Prod.swap ⁻¹' A)
  rw [Set.inter_eq_right.2 sub] at vol
  --> vol : volume.real (Φ '' C) ≤ 4 * share δ g A * share δ h (Prod.swap ⁻¹' A)
  have jac := lintegral_abs_det_fderiv_le_addHaar_image volume (s := C) (f := Φ) hC
    (fun z _ => (((hasFDerivAt_fst.sub ((hg.1 _).hasDerivAt.comp_hasFDerivAt z hasFDerivAt_snd)).const_mul _).prodMk
      ((hasFDerivAt_snd.sub ((hh.1 _).hasDerivAt.comp_hasFDerivAt z hasFDerivAt_fst)).const_mul _)).hasFDerivWithinAt) inj
  --> jac : ∫⁻ (x : ℝ × ℝ) in C, ENNReal.ofReal |((δ⁻¹ • (ContinuousLinearMap.fst ℝ ℝ ℝ - deriv g x.2 • ContinuousLinearMap.snd ℝ ℝ ℝ)).prod (δ⁻¹ • (ContinuousLinearMap.snd ℝ ℝ ℝ - deriv h x.1 • ContinuousLinearMap.fst ℝ ℝ ℝ))).det| ≤ volume (Φ '' C)
  have L2 : 0 < 1 - L ^ 2 := by nlinarith only [L0, L1]
  grw [← vol, ENNReal.ofReal_mul (by positivity), ofReal_measureReal (measure_ne_top_of_subset
    (fun z h => mem_closedBall_zero_iff.2 (max_le (sub h).1 (sub h).2)) measure_closedBall_lt_top.ne), ← jac, ← lintegral_const_mul' _ _ (by simp), ← setLIntegral_one]
  --> ⊢ ∫⁻ (x : ℝ × ℝ) in C, 1 ≤ ∫⁻ (a : ℝ × ℝ) in C, ENNReal.ofReal (δ ^ 2 / (1 - L ^ 2)) * ENNReal.ofReal |((δ⁻¹ • (ContinuousLinearMap.fst ℝ ℝ ℝ - deriv g a.2 • ContinuousLinearMap.snd ℝ ℝ ℝ)).prod (δ⁻¹ • (ContinuousLinearMap.snd ℝ ℝ ℝ - deriv h a.1 • ContinuousLinearMap.fst ℝ ℝ ℝ))).det|
  refine setLIntegral_mono' ‹_› fun z hz => ?_
  --> z : ℝ × ℝ;  hz : z ∈ C
  --> ⊢ 1 ≤ … * ENNReal.ofReal |((δ⁻¹ • (ContinuousLinearMap.fst ℝ ℝ ℝ - deriv g z.2 • ContinuousLinearMap.snd ℝ ℝ ℝ)).prod (δ⁻¹ • (ContinuousLinearMap.snd ℝ ℝ ℝ - deriv h z.1 • ContinuousLinearMap.fst ℝ ℝ ℝ))).det|
  rw [← ENNReal.ofReal_mul (by positivity), ENNReal.one_le_ofReal]
  --> ⊢ 1 ≤ δ ^ 2 / (1 - L ^ 2) * …
  grw [← le_abs_self, ContinuousLinearMap.det, det_prod]
  simp; field_simp
  --> ⊢ 1 - L ^ 2 ≤ 1 - deriv g z.2 * deriv h z.1
  linarith only [le_of_abs_le (norm_mul_le_of_le (a₁ := deriv g _) (hg.2 _ hz.2.1.1) (hh.2 z.1 hz.2.2.1))]

#pause
theorem volume_grid {g h : ℕ → ℝ → ℝ} {I J : Finset ℕ} (hg : ∀ i ∈ I, Gentle L (g i)) (hh : ∀ j ∈ J, Gentle L (h j))
    (δ0 : 0 < δ) (L0 : 0 ≤ L) (L1 : L ≤ 1 / 2) (c V N) :
    volume.real (K ∩ par c V N '' ⋃ p ∈ I ×ˢ J, strip δ (g p.1) ∩ Prod.swap ⁻¹' strip δ (h p.2)) ≤ |V.1 * N.2 - V.2 * N.1| * (δ ^ 2 / (1 - L ^ 2) *
      (∑ i ∈ I, share δ (g i) (par c V N ⁻¹' K) + ∑ j ∈ J, share δ (h j) (par c.swap N.swap V.swap ⁻¹' K)) ^ 2) := by
  have L2 : 0 < 1 - L ^ 2 := by nlinarith only [L0, L1]
  refine ENNReal.toReal_le_of_le_ofReal (by positivity) ?_
  --> ⊢ volume … ≤ ENNReal.ofReal (|V.1 * N.2 - V.2 * N.1| * …)
  grw [← Set.image_preimage_inter, volume_image_par, ENNReal.ofReal_mul (abs_nonneg _), ← four_mul_le_sq_add, Set.inter_iUnion₂, measure_biUnion_finset_le,
    mul_sum I, sum_mul_sum, ← sum_product', mul_sum _ _ (δ ^ 2 / _), ENNReal.ofReal_sum_of_nonneg,
    show par c.swap N.swap V.swap ⁻¹' K = Prod.swap ⁻¹' (par c V N ⁻¹' K) from Set.ext fun z => swap_mem_K.symm.trans (by simp [par, add_right_comm])]
  swap; /-> ⊢ ∀ i ∈ I ×ˢ J, 0 ≤ δ ^ 2 / (1 - L ^ 2) * (4 * share δ (g i.1) (par c V N ⁻¹' K) * share δ (h i.2) (par c.swap N.swap V.swap ⁻¹' K)) -/ exact fun _ _ => mul_nonneg (by positivity) (mul_nonneg (mul_nonneg zero_le_four wd_nonneg) wd_nonneg)
  --> ⊢ ENNReal.ofReal |V.1 * N.2 - V.2 * N.1| * ∑ i ∈ I ×ˢ J, volume (par c V N ⁻¹' K ∩ (strip δ (g i.1) ∩ Prod.swap ⁻¹' strip δ (h i.2))) ≤ ENNReal.ofReal |V.1 * N.2 - V.2 * N.1| * ∑ i ∈ I ×ˢ J, ENNReal.ofReal (δ ^ 2 / (1 - L ^ 2) * (4 * share δ (g i.1) (par c V N ⁻¹' K) * share δ (h i.2) (Prod.swap ⁻¹' par c V N ⁻¹' K)))
  gcongr with p hp
  --> p : ℕ × ℕ;  hp : p ∈ I ×ˢ J
  --> ⊢ volume (par c V N ⁻¹' K ∩ (strip δ (g p.1) ∩ Prod.swap ⁻¹' strip δ (h p.2))) ≤ ENNReal.ofReal (δ ^ 2 / (1 - L ^ 2) * (4 * share δ (g p.1) (par c V N ⁻¹' K) * share δ (h p.2) (Prod.swap ⁻¹' par c V N ⁻¹' K)))
  rw [mem_product] at hp
  --> hp : p.1 ∈ I ∧ p.2 ∈ J
  exact cross (hg _ hp.1) (hh _ hp.2) δ0 L0 L1 (isClosed_K.measurableSet.preimage (by unfold par; /-> ⊢ Measurable fun z => (c.1 + z.1 * V.1 + z.2 * N.1, c.2 + z.1 * V.2 + z.2 * N.2) -/ fun_prop))

#pause
end Hn.Hub


end

section -- 2.U.Hub.Link
namespace Hn.Hub
open Numerics MeasureTheory Finset Chance U

noncomputable def run (Q : Push.Lib) (b f i : ℕ) : Run := ⟨Q, kinds, fmt, rows, pl_gamma f i, hb_hand b,
  fun fuel memo S d => hb_go fuel d b f i S.deg memo S.W S.κ S.c₀ S.c₁ S.v₀ S.v₁ S.n₀ S.n₁⟩

theorem run_eq (h : Push.Checked) (b f i fuel memo S) : ∃ p, ∀ d, (run h.lib b f i).go fuel memo S d = (run h.lib b f i).body fuel S p d := by
  obtain ⟨deg, W, κ, c₀, c₁, v₀, v₁, n₀, n₁⟩ := S
  --> deg : ℕ;  W κ c₀ c₁ v₀ v₁ n₀ n₁ : ℝ
  --> ⊢ ∃ p, ∀ (d : Draw), (run h.lib b f i).go fuel memo { deg := deg, W := W, κ := κ, c₀ := c₀, c₁ := c₁, v₀ := v₀, v₁ := v₁, n₀ := n₀, n₁ := n₁ } d = (run h.lib b f i).body fuel { deg := deg, W := W, κ := κ, c₀ := c₀, c₁ := c₁, v₀ := v₀, v₁ := v₁, n₀ := n₀, n₁ := n₁ } p d
  exact ⟨lets% Plan.mk (hb_go.stage 0 b f i deg memo W κ c₀ c₁ v₀ v₁ n₀ n₁ 0 0) kind sg «stop» a b N0 N1 want more note,
    fun d => unfolds% hb_go.eq_def fuel d b f i deg memo W κ c₀ c₁ v₀ v₁ n₀ n₁⟩


#pause
noncomputable section

noncomputable def state (r : ℝ) (b : ℕ) : Walk.St :=
  let w := hb_word r b; ⟨w 0, w 1, w 2, w 3, w 4, w 5, w 6, w 7, w 8, w 9, w 10, w 11, w 12, w 13, w 14, w 15, w 16⟩

end

variable {L : ℕ → ℝ × ℝ → ℝ × ℝ} {S : ℕ → Set (ℝ × ℝ)} {μ : (Draw → ℝ) → ℝ} {b f i : ℕ} {r : ℝ}

theorem state_eq (r b) : let s := state r b; s.mode = 0 ∧ s.t = 0 ∧ s.buf = 1 ∧ s.D = 0 ∧ s.io = 2 ^ 62 ∧ s.Z = hb_Z b := by
  simp [state, hb_word]

#pause
theorem visit_spec (h : Checked) (hL : Roots L) {p xh xl vx nx yh yl vy ny j : ℕ} {z} (ne : hb_visit p xh xl vx nx yh yl vy ny b i j ≠ 0)
    (hx : Walk.Near (L (Walk.pSrc wk_patch p) z).1 xh xl vx nx) (hy : Walk.Near (L (Walk.pSrc wk_patch p) z).2 yh yl vy ny) :
    hb_visit p xh xl vx nx yh yl vy ny b i j = cr b ∧ 0 < Walk.pTime wk_patch p ∧ z ∈ H b := by
  revert ne
  --> ⊢ … ≠ 0 → hb_visit p xh xl vx nx yh yl vy ny b i j = cr b ∧ 0 < Walk.pTime wk_patch p ∧ z ∈ H b
  delta hb_visit
  extract_lets k z₀ r₀ z₁ r₁ s t es et
  --> k z₀ r₀ z₁ r₁ s t es et : ℝ  ⊢ (long)
  intro ne
  --> ne : (if wk_patch (8 * p + 6) / 2 ^ 32 % 2 ^ 16 < wk_roots ∧ 0 < wk_patch (8 * p + 6) / 2 ^ 0 % 2 ^ 32 ∧ b < pl_hubs ∧ hb_in b 0 i s t es et = 1 ∧ hb_in b 1 j t s et es = 1 ∧ hb_good b 0 i = 1 ∧ hb_good b 1 j = 1 then pl_hubn b 2 else 0) ≠ 0
  --> ⊢ (if wk_patch (8 * p + 6) / 2 ^ 32 % 2 ^ 16 < wk_roots ∧ 0 < wk_patch (8 * p + 6) / 2 ^ 0 % 2 ^ 32 ∧ b < pl_hubs ∧ hb_in b 0 i s t es et = 1 ∧ hb_in b 1 j t s et es = 1 ∧ hb_good b 0 i = 1 ∧ hb_good b 1 j = 1 then pl_hubn b 2 else 0) = cr b ∧ 0 < Walk.pTime wk_patch p ∧ z ∈ H b
  have c := (ite_ne_right_iff.1 ne).1
  --> c : wk_patch (8 * p + 6) / 2 ^ 32 % 2 ^ 16 < wk_roots ∧ 0 < wk_patch (8 * p + 6) / 2 ^ 0 % 2 ^ 32 ∧ b < pl_hubs ∧ hb_in b 0 i s t es et = 1 ∧ hb_in b 1 j t s et es = 1 ∧ hb_good b 0 i = 1 ∧ hb_good b 1 j = 1
  rw [if_pos c]
  --> ⊢ pl_hubn b 2 = cr b ∧ 0 < Walk.pTime wk_patch p ∧ z ∈ H b
  obtain ⟨root, time, hb, i₀, i₁, g₀, g₁⟩ := c
  --> root : wk_patch (8 * p + 6) / 2 ^ 32 % 2 ^ 16 < wk_roots
  --> time : 0 < wk_patch (8 * p + 6) / 2 ^ 0 % 2 ^ 32;  hb : b < pl_hubs;  i₀ : hb_in b 0 i s t es et = 1
  --> i₁ : hb_in b 1 j t s et es = 1;  g₀ : hb_good b 0 i = 1;  g₁ : hb_good b 1 j = 1
  rw [hL (Walk.pSrc wk_patch p) root] at hx hy
  --> hx : Walk.Near (2 ^ at_k (Walk.pSrc wk_patch p) * (6 / 5 - z.1), 2 ^ at_k (Walk.pSrc wk_patch p) * (6 / 5 - z.2)).1 xh xl vx nx
  --> hy : Walk.Near (2 ^ at_k (Walk.pSrc wk_patch p) * (6 / 5 - z.1), 2 ^ at_k (Walk.pSrc wk_patch p) * (6 / 5 - z.2)).2 yh yl vy ny
  have k0 : 0 < k := pow_pos two_pos _
  have near {a c x e : ℝ} (h : |k * (6 / 5 - a) - x| ≤ e) : |a - c - (6 / 5 - x / k - c)| ≤ e / k := by
    clear_value k
    grw [← h, le_div_iff₀ k0, abs_sub_comm]
    --> ⊢ |6 / 5 - x / k - c - (a - c)| * k ≤ |k * (6 / 5 - a) - x|
    nth_rw 2 [← abs_of_pos k0]
    --> ⊢ |6 / 5 - x / k - c - (a - c)| * |k| ≤ |k * (6 / 5 - a) - x|
    rw [← abs_mul]; /-> ⊢ |(6 / 5 - x / k - c - (a - c)) * k| ≤ |k * (6 / 5 - a) - x| -/ exact (congrArg _ (by field_simp; ring)).le
  replace hx : |z.1 - pl_hub b 0 - z₀| ≤ r₀ := near hx.2
  replace hy : |z.2 - pl_hub b 1 - z₁| ≤ r₁ := near hy.2
  obtain ⟨w, rfl⟩ : ∃ w, plane (pl_hub b) w = z := by
    refine ⟨(((z.1 - pl_hub b 0) * pl_hub b 5 - (z.2 - pl_hub b 1) * pl_hub b 4) / hb_det b, ((z.2 - pl_hub b 1) * pl_hub b 2 - (z.1 - pl_hub b 0) * pl_hub b 3) / hb_det b), ?_⟩
    --> ⊢ plane (pl_hub b) (((z.1 - pl_hub b 0) * pl_hub b 5 - (z.2 - pl_hub b 1) * pl_hub b 4) / hb_det b, ((z.2 - pl_hub b 1) * pl_hub b 2 - (z.1 - pl_hub b 0) * pl_hub b 3) / hb_det b) = z
    have := (h b hb).1
    --> this : hb_det b ≠ 0
    ext <;> simp only [plane, par] <;> field_simp <;> rw [hb_det] <;> ring
  --> ⊢ pl_hubn b 2 = cr b ∧ 0 < Walk.pTime wk_patch p ∧ plane (pl_hub b) w ∈ H b
  have lin {a u v : ℝ} (e : a * hb_det b = ((plane (pl_hub b) w).2 - pl_hub b 1 - z₁) * u - ((plane (pl_hub b) w).1 - pl_hub b 0 - z₀) * v) :
      |a| ≤ (r₁ * |u| + r₀ * |v|) / |hb_det b| := by
    grw [le_div_iff₀ (abs_pos.2 (h b hb).1), ← abs_mul, e, abs_sub, abs_mul, abs_mul, hx, hy]
  obtain ⟨hs, ht⟩ : |s - w.1| ≤ es ∧ |w.2 - t| ≤ et := by
    constructor <;> apply lin <;> simp only [s, t, sub_mul _ _ (hb_det b), div_mul_cancel₀ _ (h b hb).1, plane, par] <;> rw [hb_det] <;> ring
  rw [abs_sub_comm] at hs
  --> hs : |w.1 - s| ≤ es
  exact ⟨(if_pos hb).symm, time, w, Set.mem_iUnion₂.2 ⟨(i, j), mk_mem_product (good_spec g₀).1 (good_spec g₁).1, in_spec g₀ i₀ hs ht, in_spec g₁ i₁ ht hs⟩, rfl⟩

#pause
theorem hookOK_zero {H cr} (l : Ledger H cr S) : Walk.HookOK wk_patch L S (hb_hook 0) := fun _ _ _ _ _ _ _ _ _ D z hz _ _ => by
  --> ⊢ hb_hook 0 x✝¹⁰ x✝⁹ x✝⁸ x✝⁷ x✝⁶ x✝⁵ x✝⁴ x✝³ x✝² ≤ D + Walk.pTime wk_patch x✝¹⁰ ∧ F^[Walk.pTime wk_patch x✝¹⁰] z ∈ S (D + Walk.pTime wk_patch x✝¹⁰ - hb_hook 0 x✝¹⁰ x✝⁹ x✝⁸ x✝⁷ x✝⁶ x✝⁵ x✝⁴ x✝³ x✝²)
  simpa [hb_hook] using l.iterate hz le_rfl

#pause
theorem hookOK (h : Checked) (hL : Roots L) (l : Ledger H cr S) (mode) : Walk.HookOK wk_patch L S (hb_hook mode) := fun p xh xl vx nx yh yl vy ny D z hz hx hy => by
  --> ⊢ hb_hook mode p xh xl vx nx yh yl vy ny ≤ D + Walk.pTime wk_patch p ∧ F^[Walk.pTime wk_patch p] z ∈ S (D + Walk.pTime wk_patch p - hb_hook mode p xh xl vx nx yh yl vy ny)
  by_cases c : hb_hook mode p xh xl vx nx yh yl vy ny = 0
  --> c : hb_hook mode p xh xl vx nx yh yl vy ny = 0
  · simpa [c] using l.iterate hz le_rfl
  --> c : ¬hb_hook mode p xh xl vx nx yh yl vy ny = 0
  rw [hb_hook] at c ⊢
  --> c : ¬(if (if (if mode = 0 then 0 else pl_slot p xh xl yh yl 0) = 0 then 0 else pl_slot p xh xl yh yl 1) = 0 then 0 else hb_visit p xh xl vx nx yh yl vy ny ((if mode = 0 then 0 else pl_slot p xh xl yh yl 0) / 4294967296 - 1) ((if mode = 0 then 0 else pl_slot p xh xl yh yl 0) % 4294967296) ((if (if mode = 0 then 0 else pl_slot p xh xl yh yl 0) = 0 then 0 else pl_slot p xh xl yh yl 1) % 4294967296)) = 0
  --> ⊢ (long)
  obtain ⟨j, c⟩ := ite_ne_left_iff.1 c
  --> j : ¬(if (if mode = 0 then 0 else pl_slot p xh xl yh yl 0) = 0 then 0 else pl_slot p xh xl yh yl 1) = 0
  --> c : 0 ≠ hb_visit p xh xl vx nx yh yl vy ny ((if mode = 0 then 0 else pl_slot p xh xl yh yl 0) / 4294967296 - 1) ((if mode = 0 then 0 else pl_slot p xh xl yh yl 0) % 4294967296) ((if (if mode = 0 then 0 else pl_slot p xh xl yh yl 0) = 0 then 0 else pl_slot p xh xl yh yl 1) % 4294967296)
  --> ⊢ (long)
  obtain ⟨e, t, m⟩ := visit_spec h hL c.symm hx hy
  --> e : hb_visit p xh xl vx nx yh yl vy ny ((if mode = 0 then 0 else pl_slot p xh xl yh yl 0) / 4294967296 - 1) ((if mode = 0 then 0 else pl_slot p xh xl yh yl 0) % 4294967296) ((if (if mode = 0 then 0 else pl_slot p xh xl yh yl 0) = 0 then 0 else pl_slot p xh xl yh yl 1) % 4294967296) = cr ((if mode = 0 then 0 else pl_slot p xh xl yh yl 0) / 4294967296 - 1)
  --> t : 0 < Walk.pTime wk_patch p
  --> m : z ∈ H ((if mode = 0 then 0 else pl_slot p xh xl yh yl 0) / 4294967296 - 1)  ⊢ (long)
  rw [if_neg j, e]
  --> ⊢ cr ((if mode = 0 then 0 else pl_slot p xh xl yh yl 0) / 4294967296 - 1) ≤ D + Walk.pTime wk_patch p ∧ F^[Walk.pTime wk_patch p] z ∈ S (D + Walk.pTime wk_patch p - cr ((if mode = 0 then 0 else pl_slot p xh xl yh yl 0) / 4294967296 - 1))
  have := (l.visit hz m).1
  --> this : cr ((if mode = 0 then 0 else pl_slot p xh xl yh yl 0) / 4294967296 - 1) ≤ D
  exact ⟨le_add_right this, l.visit_iterate hz m t (Nat.sub_add_comm this).ge⟩

#pause
theorem fits_spec {c v n : ℝ} (h : hb_fits r b i c v n = 1) : let w := hb_word r b
    Walk.Coord (fun z => 2 ^ at_k (w 0) * (6 / 5 - (c + z.1 * v + z.2 * n))) (w (i + 3)) (w (i + 5)) (w (i + 7)) (w (i + 9)) (w (i + 1)) := by
  rw [hb_fits, Ne.ite_eq_left_iff one_ne_zero, pu_60] at h
  obtain ⟨h1, h2, h3, h4, h5, h⟩ := h
  --> h1 : hb_word r b (i + 3) < 1152921504606846976;  h2 : hb_word r b (i + 5) < 1152921504606846976
  --> h3 : hb_word r b (i + 7) < 4611686018427387904;  h4 : hb_word r b (i + 9) < 4611686018427387904
  --> h5 : hb_word r b (i + 1) < 1073741824
  --> h : |2 ^ at_k (hb_word r b 0) * (6 / 5 - c) - (↑(hb_word r b (i + 3)) * 2 ^ 60 + ↑(hb_word r b (i + 5)) - 2 ^ 119)| + 8 * (|2 ^ at_k (hb_word r b 0) * v + (↑(hb_word r b (i + 7)) - 2 ^ 61)| + |2 ^ at_k (hb_word r b 0) * n + (↑(hb_word r b (i + 9)) - 2 ^ 61)|) < ↑(hb_word r b (i + 1))
  suffices ∀ {k C V N e : ℝ}, |k * (6 / 5 - c) - C| + 8 * (|k * v + V| + |k * n + N|) < e → Walk.Enc (fun z => k * (6 / 5 - (c + z.1 * v + z.2 * n))) C V N e from
    ⟨this h, h1.trans (by norm_num), h2, h3, h4, h5⟩
  intro k C V N e h
  --> k C V N e : ℝ;  h : |k * (6 / 5 - c) - C| + 8 * (|k * v + V| + |k * n + N|) < e
  have key {s t m : ℝ} (hs : |s| ≤ m) (ht : |t| ≤ m) : |s * (k * v + V) + t * (k * n + N)| ≤ (|k * v + V| + |k * n + N|) * m := by
    grw [abs_add_le, abs_mul, abs_mul, hs, ht]; /-> ⊢ m * |k * v + V| + m * |k * n + N| ≤ (|k * v + V| + |k * n + N|) * m -/ linarith only
  refine ⟨fun z hz => le_of_eq_of_le (congrArg _ (by ring)) ((norm_sub_le_of_le (a₁ := k * (6 / 5 - c) - C) (le_refl |_|) (key hz.1 hz.2)).trans ?_), fun z _ w _ => ?_⟩
  --> z : ℝ × ℝ;  hz : z ∈ sqr  ⊢ |k * (6 / 5 - c) - C| + (|k * v + V| + |k * n + N|) * 1 ≤ e
  · linarith only [h, abs_nonneg (k * v + V), abs_nonneg (k * n + N)]
  --> z : ℝ × ℝ;  x✝¹ : z ∈ sqr;  w : ℝ × ℝ;  x✝ : w ∈ sqr
  --> ⊢ |… - k * (6 / 5 - (c + w.1 * v + w.2 * n)) - ((z.1 - w.1) * V + (z.2 - w.2) * N)| ≤ e / 2 * max |z.1 - w.1| |z.2 - w.2|
  grw [← show |k * v + V| + |k * n + N| ≤ e / 2 by linarith only [h, abs_nonneg (k * v + V), abs_nonneg (k * n + N), abs_nonneg (k * (6 / 5 - c) - C)], ← key (le_max_left _ _) (le_max_right _ _), ← abs_neg]
  --> ⊢ |(-(… - ((z.1 - w.1) * V + (z.2 - w.2) * N)))| ≤ |(z.1 - w.1) * (k * v + V) + (z.2 - w.2) * (k * n + N)|
  exact (congrArg _ (by ring)).le

#pause
theorem walks (hL : Roots L) (Ok : Draw → Walk.St → Prop) {W : ℝ} (W1 : 1 ≤ W)
    (walk : ∀ r X, (state r b).Has (fun z => L (state r b).sec (X z)) → Sound W 1 (fun d _ => Ok d (state r b)) (val (1 / 2) K X)) :
    Walks b fun g => W * harm fun d => blame (g (part d 0)) (Ok (part d 1) (state (g (part d 0)) b)) := by
  have fail {p : Draw → Prop} (x) (x0 : 0 ≤ x) (x1 : x ≤ 1) : x ≤ W * harm fun d => blame (-x) (p d) := by
    simp only [blame, neg_nonpos, x0, if_true, neg_neg, harm_const]
    --> ⊢ x ≤ W * (min 256 ↑⌈x * 256⌉₊ / 256)
    grw [← W1, ← Nat.le_ceil, min_eq_right (by simpa)]; /-> ⊢ x ≤ 1 * (x * 256 / 256) -/ simp
  refine ⟨.lin (fun t => .long fun r d => blame r (Ok d (state r b)) * 256 ≤ t) (zero_le_one.trans W1), fun x => fail x, fun c v n => ?_⟩
  --> c v n : ℝ × ℝ
  --> ⊢ U.val (1 / 2) K (par c v n) ≤ W * harm fun d => blame ((fun x => hb_hand b c.1 c.2 v.1 v.2 n.1 n.2) (part d 0)) (Ok (part d 1) (state ((fun x => hb_hand b c.1 c.2 v.1 v.2 n.1 n.2) (part d 0)) b))
  simp only [hb_hand]
  generalize hb_pack _ _ _ _ _ _ _ = r
  --> r : ℝ
  --> ⊢ U.val (1 / 2) K (par c v n) ≤ W * harm fun d => blame (if 0 < r ∧ hb_word r b 0 < wk_roots ∧ hb_fits r b 0 c.1 v.1 n.1 = 1 ∧ hb_fits r b 1 c.2 v.2 n.2 = 1 then r else -1) (Ok (part d 1) (state (if 0 < r ∧ hb_word r b 0 < wk_roots ∧ hb_fits r b 0 c.1 v.1 n.1 = 1 ∧ hb_fits r b 1 c.2 v.2 n.2 = 1 then r else -1) b))
  split_ifs with o; swap; /-> o : ¬(0 < r ∧ hb_word r b 0 < wk_roots ∧ hb_fits r b 0 c.1 v.1 n.1 = 1 ∧ hb_fits r b 1 c.2 v.2 n.2 = 1)  ⊢ U.val (1 / 2) K (par c v n) ≤ W * harm fun d => blame (-1) (Ok (part d 1) (state (-1) b)) -/ exact val_le_one.trans (fail 1 zero_le_one le_rfl)
  --> o : 0 < r ∧ hb_word r b 0 < wk_roots ∧ hb_fits r b 0 c.1 v.1 n.1 = 1 ∧ hb_fits r b 1 c.2 v.2 n.2 = 1
  --> ⊢ U.val (1 / 2) K (par c v n) ≤ W * harm fun d => blame r (Ok (part d 1) (state r b))
  refine (walk r _ ?_).trans ?_
  --> ⊢ (state r b).Has fun z => L (state r b).sec (par c v n z)
  · simp only [state, hL _ o.2.1]
    exact ⟨fits_spec o.2.2.1, fits_spec o.2.2.2⟩
  --> ⊢ W * (1 - PrB 1 fun d x => Ok d (state r b)) ≤ W * harm fun d => blame r (Ok (part d 1) (state r b))
  grw [PrB_one, ← Pr_part 1, le_harm fun d h => ?_]
  --> d : Draw;  h : blame r (Ok (part d 1) (state r b)) < 1  ⊢ Ok (part d 1) (state r b)
  by_contra c; /-> o : 0 < r ∧ hb_word r b 0 < wk_roots ∧ hb_fits r b 0 c✝.1 v.1 n.1 = 1 ∧ hb_fits r b 1 c✝.2 v.2 n.2 = 1;  c : ¬Ok (part d 1) (state r b)  ⊢ False -/ simp [blame, o.1.not_ge, c] at h

#pause
theorem price {p : ℝ} (h₀ : Push.Checked) (h : Checked) (hb : b < pl_hubs) (w : Walks b μ) (hp : μ (hb_start · b) ≤ p) :
    cr b * volume.real (K ∩ H b) ≤ hb_price b * p ^ 2 := by
  obtain ⟨m, fail, hand⟩ := w
  --> m : Mean μ;  fail : ∀ (W : ℝ), 0 ≤ W → W ≤ 1 → W ≤ μ fun x => -W
  --> hand : ∀ (c v n : ℝ × ℝ), U.val (1 / 2) K (par c v n) ≤ μ fun x => hb_hand b c.1 c.2 v.1 v.2 n.1 n.2
  obtain ⟨-, δ0, L0, L1, n0, W0, W1⟩ := h b hb
  --> δ0 : 0 < pl_hub b 6;  L0 : 0 ≤ pl_hub b 7;  L1 : pl_hub b 7 ≤ 1 / 2;  n0 : 0 < pl_hubn b 0
  --> W0 : 0 < hb_weight b;  W1 : hb_weight b ≤ 1
  have one (f i) : (if hb_good b f i = 1 then share (pl_hub b 6) (leaf b f i) (plane (hb_geo b f) ⁻¹' K) else 0) * hb_weight b ≤ μ (hb_strip · b f i) := by
    unfold hb_strip
    --> ⊢ … ≤ μ fun x => if hb_good b f i = 1 then hb_go 60 x b (2 * b + f) i (pl_hubn b 1) 0 (hb_weight b) (2 * pl_hub b 6) (hb_geo b f 0 + pl_gamma (2 * b + f) i 0 * hb_geo b f 2) (hb_geo b f 1 + pl_gamma (2 * b + f) i 0 * hb_geo b f 3) (pl_hub b 6 * hb_geo b f 2) (pl_hub b 6 * hb_geo b f 3) (hb_geo b f 4) (hb_geo b f 5) else 0
    split_ifs; swap; /-> h✝ : ¬hb_good b f i = 1  ⊢ 0 * hb_weight b ≤ μ fun x => 0 -/ exact (zero_mul _).trans_le (m.1 _)
    --> h✝ : hb_good b f i = 1  ⊢ … * hb_weight b ≤ μ fun x => …
    rw [mul_comm]
    --> ⊢ hb_weight b * … ≤ …
    have key (hand fuel memo deg W κ c₀ c₁ v₀ v₁ n₀ n₁) := Run.sound (run h₀.lib b (2 * b + f) i) isJet (run_eq h₀ b _ i) m fail hand fuel memo ⟨deg, W, κ, c₀, c₁, v₀, v₁, n₀, n₁⟩
    dsimp only [run] at key
    --> key : (∀ (c v n : ℝ × ℝ), U.val (1 / 2) K (par c v n) ≤ μ fun x => hb_hand b c.1 c.2 v.1 v.2 n.1 n.2) → ∀ (fuel memo deg : ℕ) (W κ c₀ c₁ v₀ v₁ n₀ n₁ : ℝ), 0 ≤ W → W ≤ 1 → 0 ≤ κ → W * U.val κ K ({ deg := deg, W := W, κ := κ, c₀ := c₀, c₁ := c₁, v₀ := v₀, v₁ := v₁, n₀ := n₀, n₁ := n₁ }.X (pl_gamma (2 * b + f) i)) ≤ μ fun d => hb_go fuel d b (2 * b + f) i deg memo W κ c₀ c₁ v₀ v₁ n₀ n₁
    refine le_of_eq_of_le (congrArg _ ?_) (key hand _ _ _ _ _ _ _ _ _ _ _ W0.le W1 (by positivity))
    --> ⊢ … = U.val (2 * pl_hub b 6) K ({ deg := pl_hubn b 1, W := hb_weight b, κ := 2 * pl_hub b 6, c₀ := hb_geo b f 0 + …, c₁ := hb_geo b f 1 + …, v₀ := pl_hub b 6 * hb_geo b f 2, v₁ := pl_hub b 6 * hb_geo b f 3, n₀ := hb_geo b f 4, n₁ := hb_geo b f 5 }.X (pl_gamma (2 * b + f) i))
    refine congrArg (val _ K) (?_ : plane _ ∘ _ = _)
    --> ⊢ (plane (hb_geo b f) ∘ fun z => (leaf b f i z.2 + pl_hub b 6 * z.1, z.2)) = … (pl_gamma (2 * b + f) i)
    ext <;> simp only [Function.comp, plane, leaf, Box.X, par] <;> field_simp <;> ring
  have all := m.2 (fun d r => hb_strip d b (r / pl_hubn b 0) (r % pl_hubn b 0)) (Nat.mul_pos Nat.two_pos n0)
  --> all : (∑ i ∈ range (2 * pl_hubn b 0), μ fun x => hb_strip x b (i / pl_hubn b 0) (i % pl_hubn b 0)) / ↑(2 * pl_hubn b 0) ≤ μ fun d => hb_strip (part d 0) b (randint d 0 (2 * pl_hubn b 0) / pl_hubn b 0) (randint d 0 (2 * pl_hubn b 0) % pl_hubn b 0)
  have fam (f) := sum_le_sum (s := range (pl_hubn b 0)) (g := fun i => μ (hb_strip · b ((f * pl_hubn b 0 + i) / pl_hubn b 0) ((f * pl_hubn b 0 + i) % pl_hubn b 0)))
    fun i hi => (one f i).trans_eq (by simp only [(Nat.div_mod_unique (a := f * pl_hubn b 0 + i) (d := f) n0).2 ⟨by ring, mem_range.1 hi⟩])
  --> fam : ∀ (f : ℕ), ∑ i ∈ range (pl_hubn b 0), (if hb_good b f i = 1 then share (pl_hub b 6) (leaf b f i) (plane (hb_geo b f) ⁻¹' K) else 0) * hb_weight b ≤ ∑ i ∈ range (pl_hubn b 0), μ fun x => hb_strip x b ((f * pl_hubn b 0 + i) / pl_hubn b 0) ((f * pl_hubn b 0 + i) % pl_hubn b 0)
  rw [sum_range_mul, sum_range_succ, sum_range_one] at all
  --> all : ((∑ b_1 ∈ range (pl_hubn b 0), μ fun x => hb_strip x b ((0 * pl_hubn b 0 + b_1) / pl_hubn b 0) ((0 * pl_hubn b 0 + b_1) % pl_hubn b 0)) + ∑ b_1 ∈ range (pl_hubn b 0), μ fun x => hb_strip x b ((1 * pl_hubn b 0 + b_1) / pl_hubn b 0) ((1 * pl_hubn b 0 + b_1) % pl_hubn b 0)) / ↑(2 * pl_hubn b 0) ≤ …
  grw [← fam, ← fam, ← sum_mul, ← sum_mul, ← add_mul, ← sum_filter, ← sum_filter, ← good, ← good] at all
  --> all : (∑ a ∈ good b 0, share (pl_hub b 6) (leaf b 0 a) (plane (hb_geo b 0) ⁻¹' K) + ∑ a ∈ good b 1, share (pl_hub b 6) (leaf b 1 a) (plane (hb_geo b 1) ⁻¹' K)) * hb_weight b / ↑(2 * pl_hubn b 0) ≤ …
  have L2 : 0 < 1 - pl_hub b 7 ^ 2 := by nlinarith only [L0, L1]
  rw [hb_price, cr, if_pos hb]
  --> ⊢ ↑(pl_hubn b 2) * volume.real (K ∩ H b) ≤ ↑(pl_hubn b 2) * (|hb_det b| / (1 - pl_hub b 7 ^ 2) * (2 * pl_hub b 6 * ↑(pl_hubn b 0) / hb_weight b) ^ 2) * p ^ 2
  refine le_trans ?_ (mul_le_mul_of_nonneg_left (pow_le_pow_left₀ (m.1 _) hp 2) (by positivity))
  --> ⊢ … ≤ … * (μ fun x => hb_start x b) ^ 2
  have s0 (f A) : 0 ≤ ∑ i ∈ good b f, share (pl_hub b 6) (leaf b f i) A := sum_nonneg fun _ _ => val_nonneg
  have g (f i) (h : i ∈ good b f) := (good_spec (mem_filter.1 h).2).2
  --> g : ∀ (f i : ℕ), i ∈ good b f → Gentle (pl_hub b 7) (leaf b f i)
  unfold hb_start
  --> ⊢ … ≤ … * (μ fun x => have r := randint x 0 (2 * pl_hubn b 0); hb_strip (part x 0) b (r / pl_hubn b 0) (r % pl_hubn b 0)) ^ 2
  grw [← pow_le_pow_left₀ (div_nonneg (mul_nonneg (add_nonneg (s0 _ _) (s0 _ _)) W0.le) (by positivity)) all 2, H, plane, volume_grid (g 0) (g 1) δ0 L0 L1]
  simp only [plane, hb_geo, hb_det, Prod.swap, if_true, if_neg one_ne_zero]
  push_cast; apply le_of_eq; field_simp

#pause
end Hn.Hub


end

section -- 2.U.Top.Strata
namespace Hn.Top.Strata
open MeasureTheory Finset U Numerics Chance Hub

variable {μ : (Draw → ℝ) → ℝ} {b c : ℕ}

theorem one (m : Mean μ) (g : Draw → ℕ → ℝ) (n : ℕ) : ∑ i ∈ range n, μ (g · i) ≤ n * μ fun d => g (part d 0) (randint d 0 n) :=
  n.eq_zero_or_pos.elim (by simp [·]) fun h => (div_le_iff₀' (Nat.cast_pos.2 h)).1 (m.2 g h)

#pause
theorem three (m : Mean μ) (g : Draw → N3 → ℝ) (n) : ∑ x ∈ box n, μ (g · x) ≤ #(box n) * μ fun d => g (part (part (part d 0) 0) 0) (pick n d) := by
  simp only [box, sum_product, card_product, card_range, Nat.cast_mul]
  --> ⊢ (∑ x ∈ range n.1, ∑ x_1 ∈ range n.2.1, ∑ y ∈ range n.2.2, μ fun x_2 => g x_2 (x, x_1, y)) ≤ ↑n.1 * (↑n.2.1 * ↑n.2.2) * …
  grw [one m fun d z => g d (_, _, z)]
  --> ⊢ (∑ x ∈ range n.1, ∑ x_1 ∈ range n.2.1, ↑n.2.2 * μ fun d => g (part d 0) (x, x_1, randint d 0 n.2.2)) ≤ …
  simp only [← mul_sum]
  --> ⊢ (↑n.2.2 * ∑ i ∈ range n.1, ∑ i_1 ∈ range n.2.1, μ fun d => g (part d 0) (i, i_1, randint d 0 n.2.2)) ≤ …
  grw [one m fun d y => g (part d 0) (_, y, randint d 0 n.2.2), ← mul_sum, one m fun d x => g (part (part d 0) 0) (x, randint d 0 n.2.1, randint (part d 0) 0 n.2.2)]
  --> ⊢ ↑n.2.2 * (↑n.2.1 * (↑n.1 * μ fun d => g (part (part (part d 0) 0) 0) (randint d 0 n.1, randint (part d 0) 0 n.2.1, randint (part (part d 0) 0) 0 n.2.2))) ≤ …
  exact le_of_eq (by ring)

#pause
theorem probe (act : N3 → ℕ) (n : N3) : #{x ∈ box n | act x ≠ 0} ≤ #(box n) * fl (act <| pick n ·) := by
  rw [card_filter, Nat.cast_sum]
  --> ⊢ ∑ x ∈ box n, ↑(if act x ≠ 0 then 1 else 0) ≤ ↑(#(box n)) * fl fun x => act (pick n x)
  refine (sum_le_sum fun x _ => ?_).trans ((three (.short (· = 0)) (fun _ x => act x) n).trans_eq (by simp only [fl, Nat.cast_eq_zero]))
  --> x : N3;  x✝ : x ∈ box n
  --> ⊢ ↑(if act x ≠ 0 then 1 else 0) ≤ 1 - Pr fun d => (fun x_1 => ↑(act x)) d = 0
  by_cases c : act x = 0 <;> simp [Pr, c]

#pause
theorem reject (m : Mean μ) (fail : 1 ≤ μ fun _ => -1) (act : N3 → ℕ) (n : N3) {Z : N3 → ℝ} {go : ℕ → Draw → ℝ} (walk : Draw → N3 → ℝ)
    (h : ∀ x, Z x ≤ 1 ∧ Z x ≤ μ (walk · x)) (e : ∀ t d, go t d = let e := part (part (part d 0) 0) 0
      if t = 0 then -1 else if act (pick n d) = 0 then go (t - 1) e else walk e (pick n d)) (t) :
    ∑ x ∈ box n with act x ≠ 0, Z x ≤ #{x ∈ box n | act x ≠ 0} * μ (go t) := by
  induction t with
  --> ⊢ ∑ x ∈ box n with act x ≠ 0, Z x ≤ ↑(#({x ∈ box n | act x ≠ 0})) * μ (go 0)
  | zero => simpa [funext (e 0)] using sum_le_sum (s := {x ∈ box n | act x ≠ 0}) fun x _ => (h x).1.trans fail
  | succ t ih =>
    --> ih : ∑ x ∈ box n with act x ≠ 0, Z x ≤ ↑(#({x ∈ box n | act x ≠ 0})) * μ (go t)
    --> ⊢ ∑ x ∈ box n with act x ≠ 0, Z x ≤ ↑(#({x ∈ box n | act x ≠ 0})) * μ (go (t + 1))
    obtain o | o := (box n).eq_empty_or_nonempty
    --> o : box n = ∅
    · simp [o]
    --> o : (box n).Nonempty
    have : ∑ x ∈ box n, (if act x ≠ 0 then Z x else μ (go t)) ≤ #(box n) * μ (go (t + 1)) := by
      rw [funext (e (t + 1))]
      --> ⊢ … ≤ ↑(#(box n)) * μ fun x => let e := part (part (part x 0) 0) 0; if t + 1 = 0 then -1 else if act (pick n x) = 0 then go (t + 1 - 1) e else walk e (pick n x)
      refine le_trans (sum_le_sum fun x _ => ?_) (three m (fun e x => if act x = 0 then go t e else walk e x) n)
      --> x : N3;  x✝ : x ∈ box n
      --> ⊢ (if act x ≠ 0 then Z x else μ (go t)) ≤ μ fun x_1 => if act x = 0 then go t x_1 else walk x_1 x
      by_cases c : act x = 0 <;> simp [c, h]
    rw [sum_ite, sum_const, nsmul_eq_mul] at this
    --> this : ∑ x ∈ box n with act x ≠ 0, Z x + ↑(#({x ∈ box n | ¬act x ≠ 0})) * μ (go t) ≤ ↑(#(box n)) * μ (go (t + 1))
    refine le_of_mul_le_mul_left ?_ (Nat.cast_pos.2 o.card_pos)
    --> ⊢ ↑(#(box n)) * ∑ x ∈ box n with act x ≠ 0, Z x ≤ ↑(#(box n)) * (↑(#({x ∈ box n | act x ≠ 0})) * μ (go (t + 1)))
    grw [mul_left_comm, ← this, ← card_filter_add_card_filter_not (s := box n) (act · ≠ 0), Nat.cast_add, add_mul, mul_add, mul_left_comm, ← ih]

#pause
theorem dens_le_cell (w : Walks b μ) (i k) : dens st_c i k ≤ μ (st_cell · b i k) := by
  have c0 := c_pos
  --> c0 : 0 < st_c
  have m0 (j) : 0 < st_cuts j := by delta st_cuts; omega
  have a0 : 0 ≤ st_half 0 * st_half 1 := by unfold st_half; /-> ⊢ 0 ≤ st_c / ↑(st_cuts 0) / 2 * (st_c / ↑(st_cuts 1) / 2) -/ positivity
  let g (r s) := hb_hand b (st_mid 0 i r) (st_mid 1 k s) 0 (-st_half 1) (-st_half 0) 0
  have key (r s) := (volume_par_le (κ := 1 / 2) (by norm_num) (st_mid 0 i r, st_mid 1 k s) (0, -st_half 1) (-st_half 0, 0) K).trans
    (ENNReal.ofReal_le_ofReal (q := st_half 0 * st_half 1 * (4 * μ fun _ => g r s)) (by grw [w.hand, zero_mul, zero_sub, abs_neg, neg_mul_neg, abs_of_nonneg a0]))
  --> key : ∀ (r s : ℕ), volume (par (st_mid 0 i r, st_mid 1 k s) (0, -st_half 1) (-st_half 0, 0) '' sqr ∩ K) ≤ ENNReal.ofReal (st_half 0 * st_half 1 * (4 * μ fun x => g r s))
  have g0 (r s) := mul_nonneg a0 (mul_nonneg zero_le_four (w.1.1 fun _ => g r s))
  --> g0 : ∀ (r s : ℕ), 0 ≤ st_half 0 * st_half 1 * (4 * μ fun x => g r s)
  have : volume.real (cell st_c i k ∩ Kw) ≤ ∑ p ∈ range (st_cuts 0) ×ˢ range (st_cuts 1), st_half 0 * st_half 1 * (4 * μ fun _ => g p.1 p.2) := by
    refine ENNReal.toReal_le_of_le_ofReal (sum_nonneg fun _ _ => g0 ..) ?_
    --> ⊢ volume (cell st_c i k ∩ Kw) ≤ ENNReal.ofReal (∑ p ∈ …, …)
    rw [ENNReal.ofReal_sum_of_nonneg fun _ _ => g0 ..]
    --> ⊢ volume (cell st_c i k ∩ Kw) ≤ ∑ i ∈ …, ENNReal.ofReal (st_half 0 * st_half 1 * (4 * μ fun x => g i.1 i.2))
    refine le_trans ?_ (sum_le_sum fun p _ => key p.1 p.2)
    --> ⊢ volume (cell st_c i k ∩ Kw) ≤ ∑ i_1 ∈ …, volume (par (st_mid 0 i i_1.1, st_mid 1 k i_1.2) (0, -st_half 1) (-st_half 0, 0) '' sqr ∩ K)
    grw [← measure_biUnion_finset_le, ← volume_turn]
    --> ⊢ volume (turn ⁻¹' (cell st_c i k ∩ Kw)) ≤ volume (⋃ i_1 ∈ …, … ∩ K)
    refine measure_mono fun z ⟨h, hz⟩ => ?_
    --> z : ℝ × ℝ;  x✝ : z ∈ turn ⁻¹' (cell st_c i k ∩ Kw);  h : turn z ∈ cell st_c i k;  hz : turn z ∈ Kw
    --> ⊢ z ∈ ⋃ i_1 ∈ …, …
    obtain ⟨r, hr, x, hx, ex⟩ := exists_mid 0 h.1
    --> r : ℕ;  hr : r ∈ range (st_cuts 0);  x : ℝ;  hx : |x| ≤ 1
    --> ex : st_mid 0 i r + x * -st_half 0 = 6 / 5 - (turn z).1
    obtain ⟨s, hs, y, hy, ey⟩ := exists_mid 1 h.2
    --> s : ℕ;  hs : s ∈ range (st_cuts 1);  y : ℝ;  hy : |y| ≤ 1
    --> ey : st_mid 1 k s + y * -st_half 1 = 6 / 5 - (turn z).2
    refine Set.mem_iUnion₂.2 ⟨(r, s), by simp only [mem_product, hr, hs, and_self], ⟨(y, x), ⟨hy, hx⟩, ?_⟩, turn_turn z ▸ hz⟩
    --> ⊢ par (st_mid 0 i (r, s).1, st_mid 1 k (r, s).2) (0, -st_half 1) (-st_half 0, 0) (y, x) = z
    simp only [par, mul_zero, add_zero, ex, ey, turn, sub_sub_cancel]
  --> this : volume.real (cell st_c i k ∩ Kw) ≤ ∑ p ∈ range (st_cuts 0) ×ˢ range (st_cuts 1), st_half 0 * st_half 1 * (4 * μ fun x => g p.1 p.2)
  simp only [sum_product, ← mul_sum] at this
  --> this : volume.real (cell st_c i k ∩ Kw) ≤ st_half 0 * st_half 1 * (4 * ∑ x ∈ range (st_cuts 0), ∑ x_1 ∈ range (st_cuts 1), μ fun x_2 => g x x_1)
  grw [dens, this, one w.1 fun _ s => g _ s, ← mul_sum, one w.1 fun d r => g r (randint d 0 (st_cuts 1))]
  --> ⊢ st_half 0 * st_half 1 * (4 * (↑(st_cuts 1) * (↑(st_cuts 0) * μ fun d => g (randint d 0 (st_cuts 0)) (randint (part d 0) 0 (st_cuts 1))))) / st_c ^ 2 ≤ μ fun x => st_cell x b i k
  change _ * (4 * (_ * (_ * μ (st_cell · b i k)))) / _ ≤ _
  --> ⊢ st_half 0 * st_half 1 * (4 * (↑(st_cuts 1) * (↑(st_cuts 0) * μ fun x => st_cell x b i k))) / st_c ^ 2 ≤ μ fun x => st_cell x b i k
  rw [st_half, st_half]; field_simp [(m0 _).ne']; /-> ⊢ (4 * μ fun x => st_cell x b i k) ≤ 2 ^ 2 * μ fun x => st_cell x b i k -/ linarith only

#pause
theorem owned_le {μ : ℕ → (Draw → ℝ) → ℝ} (w : ∀ b, Walks b (μ b)) (T) : ∑ y ∈ T, owned st_owner st_c y ≤
    2 ^ 186 * ∑ c ∈ range st_groups, (st_cost (pl_hubs + c) (μ (pl_hubs + c) (st_start · (pl_hubs + c))) + st_extra c (fl (st_probe c))) := by
  let Z (c) (y : ℕ × N4) := if five st_owner y = c + 1 then dens st_c y.2.1 y.2.2.1 else 0
  have Z0 (c y) : 0 ≤ Z c y := by unfold Z dens; /-> ⊢ 0 ≤ if five st_owner y = c + 1 then volume.real (cell st_c y.2.1 y.2.2.1 ∩ Kw) / st_c ^ 2 else 0 -/ positivity
  have Z1 (c y) : Z c y ≤ 1 := ite_le_one (dens_le c_pos.le ..) zero_le_one
  have h0 (y) : owned st_owner st_c y ≤ ∑ c ∈ range st_groups, Z c y := by
    cases e : five st_owner y with
    --> e : five st_owner y = 0
    | zero => exact (if_pos e).trans_le (sum_nonneg fun _ _ => Z0 ..)
    --> c : ℕ;  e : five st_owner y = c + 1
    | succ c => grw [← single_le_sum (fun c _ => Z0 c y) (mem_range.2 (owner_spec e).1)]; /-> ⊢ owned st_owner st_c y ≤ Z c y -/ simp [owned, Z, e]
  grw [h0, sum_comm, mul_sum]
  --> ⊢ ∑ y ∈ range st_groups, ∑ x ∈ T, Z y x ≤ ∑ i ∈ range st_groups, 2 ^ 186 * (st_cost (pl_hubs + i) (μ (pl_hubs + i) fun x => st_start x (pl_hubs + i)) + st_extra i (fl (st_probe i)))
  refine sum_le_sum fun c _ => ?_
  --> c : ℕ;  x✝ : c ∈ range st_groups
  --> ⊢ ∑ x ∈ T, Z c x ≤ 2 ^ 186 * (st_cost (pl_hubs + c) (μ (pl_hubs + c) fun x => st_start x (pl_hubs + c)) + st_extra c (fl (st_probe c)))
  have h1 : #(active c) ≤ (_ : ℝ) * fl (st_probe c) := probe (fun x => st_act c x.1 x.2.1 x.2.2) _
  --> h1 : ↑(#(active c)) ≤ ↑(#(box (st_group c 2, 1152921504606846976, 4611686018427387904))) * fl (st_probe c)
  have h2 : ∑ x ∈ active c, Z c (decode c x) ≤ #(active c) * _ := reject (go := (st_try · · c)) (w (pl_hubs + c)).1 ((w _).2 1 zero_le_one le_rfl) _ _ (fun d x => five (st_walk d c) (decode c x))
    (fun x => by
      --> x : N3
      --> ⊢ Z c (decode c x) ≤ 1 ∧ Z c (decode c x) ≤ μ (pl_hubs + c) fun x_1 => five (st_walk x_1 c) (decode c x)
      simp only [Z, five, st_walk]; split_ifs
      --> h✝ : st_owner (decode c x).1 (decode c x).2.1 (decode c x).2.2.1 (decode c x).2.2.2.1 (decode c x).2.2.2.2 = c + 1
      --> ⊢ dens st_c (decode c x).2.1 (decode c x).2.2.1 ≤ 1 ∧ dens st_c (decode c x).2.1 (decode c x).2.2.1 ≤ μ (pl_hubs + c) fun x_1 => st_cell x_1 (pl_hubs + c) (decode c x).2.1 (decode c x).2.2.1
      exacts [⟨dens_le c_pos.le .., dens_le_cell (w _) ..⟩, ⟨zero_le_one, (w _).1.1 _⟩]) (st_try.eq_def · · c) (rg_par 1)
  --> h2 : ∑ x ∈ active c, Z c (decode c x) ≤ ↑(#(active c)) * μ (pl_hubs + c) fun x2 => st_try (rg_par 1) x2 c
  grw [← sum_filter_of_ne fun y _ h => (owner_spec (ite_ne_right_iff.1 h).1).2, sum_le_sum_of_subset_of_nonneg (fun _ h => (mem_filter.1 h).2) fun y _ _ => Z0 c y,
    sum_image_le_of_nonneg fun y _ => Z0 c y, le_extra (a := st_alpha c) h1 h2 (by grw [Z1]; simp) (Nat.cast_nonneg _) ((w _).1.1 _) (by unfold st_alpha; /-> ⊢ 0 ≤ ↑(st_group c 4) / 1048576 -/ positivity)]
  --> ⊢ ↑(#(box (st_group c 2, 1152921504606846976, 4611686018427387904))) * ((st_alpha c * μ (pl_hubs + c) fun x2 => st_try (rg_par 1) x2 c) + max (fl (st_probe c) - st_alpha c) 0) ≤ …
  simp only [st_cost, st_extra, st_start, st_price, box, card_product, card_range, Nat.add_sub_cancel_left, if_neg (Nat.le_add_right ..).not_gt]
  --> ⊢ ↑(st_group c 2 * (1152921504606846976 * 4611686018427387904)) * … ≤ 2 ^ 186 * ((↑(st_group c 2) * st_alpha c / 2 ^ 64 * μ (pl_hubs + c) fun x2 => st_try (rg_par 1) x2 c) + ↑(st_group c 2) * max (fl (st_probe c) - st_alpha c) 0 / 2 ^ 64)
  push_cast; /-> ⊢ ↑(st_group c 2) * 5316911983139663491615228241121378304 * … ≤ … -/ linarith only

#pause
end Hn.Top.Strata


end

section -- 2.U.Top.Tie
namespace Hn.Top
open U Numerics Chance
noncomputable section

noncomputable abbrev Lane.feed {β : Type} (a : Lane) (f : (io debt buf t ny nx vy vx yl xl yh xh tag : ℕ) → Draw → β) : β :=
  let s := a.s; f s.io s.debt a.buf s.t s.ny s.nx s.vy s.vx s.yl s.xl s.yh s.xh s.tag a.d

noncomputable instance ops : Walk.Fix.Ops := ⟨gcc_min, gcc_max, gcc_add, gcc_sub, gcc_pin, fun a b => by
  --> ⊢ gcc_min a b = min a b ∧ gcc_max a b = max a b ∧ gcc_add a b = min (a + b) 18446744073709551615 ∧ gcc_sub a b = a - b ∧ gcc_pin a b = b
  unfold gcc_add gcc_plus gcc_sub gcc_pin gcc_half gcc_min gcc_max
  --> ⊢ (if b < a then b else a) = min a b ∧ (if a < b then b else a) = max a b ∧ 18446744073709551615 - (18446744073709551615 - a - if 18446744073709551615 - a < b then 18446744073709551615 - a else b) = min (a + b) 18446744073709551615 ∧ (if a < b then b else a) - b = a - b ∧ (if b / 3 / 2 < b / 6 then a / 1 else b) = b
  and_intros <;> split <;> omega⟩

noncomputable abbrev engine : Engine := ⟨Walk.world, en_brood, en_place, mc_sample, mc_next, mc_word, fresh mc_V pl_start mc_Z, st_start, Hub.state⟩

noncomputable abbrev run (job : ℕ) (d : Draw) (hi lo piece lives id : ℕ) (a b c e : Lane) : ℕ := a.feed <| b.feed <| c.feed <| e.feed <| en_run hi lo piece job d lives id

theorem runs (job d) : engine.Runs (run job d) (part d (job % 256)) (job % 256) (job / 256) := by
  rintro hi lo piece lives id ⟨_, _, ⟨⟩⟩ ⟨_, _, ⟨⟩⟩ ⟨_, _, ⟨⟩⟩ ⟨_, _, ⟨⟩⟩
  --> hi lo piece lives id : ℕ  ⊢ (long)
  kernel_fix Numerics.en_run

#pause
noncomputable def idle (d : Draw) : Lane := ⟨d, 1, by constructor <;> exact 1⟩

theorem job_eq (d job id) : en_job d job id = run job d 1048575 gcc_lap 0 32 id (idle d) (idle d) (idle d) (idle d) := by kernel_rfl

#pause
end
end Hn.Top


end

section -- 2.U.Test.Fair
namespace Hn.Top
end Hn.Top


end

section -- 2.U.Test.Main
namespace Hn.Top.Test
open Chance Finset U Real Numerics
noncomputable section

variable {j : ℕ → ℕ} {g : ℕ}

theorem Jobs.fair {trial s j} (J : Jobs g trial) (B : Bet g s j) (hj : mc_rate g j ≤ harm fun d => burden (mc_begin d g) (trial d)) (n) :
    Fair fun d => earned g s j n (mc_job d g n / 65536) (mc_job d g n % 65536) := by
  choose h c u h1 h2 h3 h4 using fun d => B.light (J.one d)
  --> h c u : Draw → ℕ;  h1 : ∀ (d : Draw), h d + c d ≤ trial d;  h2 : ∀ (d : Draw), u d ≤ 2048 * c d
  --> h3 : ∀ (d : Draw), mc_refund (mc_begin d g) + u d = 65536 * c d
  --> h4 : ∀ (d : Draw), rexp (-paid g s j (h d) (u d)) ≤ 1 - ↑(mc_toll g s j) / 4294967296 * harm fun x => burden (mc_begin d g) (trial d)
  have := Fair.trial (y := fun d => min _ _) (by positivity) hj B.2.2 fun d => min_rec' (fun y => exp (-y) ≤ _) (h4 d) (B.heavy (J.one d))
  --> this : Fair fun d => ↑(mc_gain g s j) / 1099511627776 - min (paid g s j (h d) (u d)) (paid g s j (trial d) 0)
  refine (Fair.sum {mc_key g} fun _ _ => .sum (range n) fun _ _ => this).mono fun d => ?_
  --> d : Draw
  --> ⊢ … ≤ ∑ i ∈ {mc_key g}, ∑ i_1 ∈ range n, (↑(mc_gain g s j) / 1099511627776 - min (paid g s j (h (part (part d i) i_1)) (u (part (part d i) i_1))) (paid g s j (trial (part (part d i) i_1)) 0))
  rw [sum_singleton, sum_sub_distrib, sum_const, card_range, nsmul_eq_mul, mc_job]
  have le := J.le d n
  --> le : ∑ i ∈ range n, trial (part (part d (mc_key g)) i) ≤ mc_fails d g n  ⊢ (long)
  generalize part d _ = e at *
  --> e : Draw;  le : ∑ i ∈ range n, trial (part e i) ≤ mc_fails d g n  ⊢ (long)
  have add {k u : ℕ → ℕ} {K U} (o : ∑ i ∈ range n, k i ≤ K ∧ ∑ i ∈ range n, u i ≤ U) : ∑ i ∈ range n, paid g s j (k i) (u i) ≤ paid g s j K U := by
    unfold paid; grw [← o.1, ← o.2]; /-> ⊢ ∑ i ∈ range n, (↑(k i) * ↑(mc_fine g s j) + ↑(u i) * ↑(mc_toll g s j)) / 1099511627776 ≤ (↑(∑ i ∈ range n, k i) * ↑(mc_fine g s j) + ↑(∑ i ∈ range n, u i) * ↑(mc_toll g s j)) / 1099511627776 -/ simp [← sum_div, sum_add_distrib, sum_mul]
  refine sub_le_sub_left ?_ _
  --> ⊢ ∑ x ∈ range n, min (paid g s j (h (part e x)) (u (part e x))) (paid g s j (trial (part e x)) 0) ≤ paid g s j ((65536 * mc_fails d g n - if 0 < mc_fails d g n ∧ mc_fails d g n < 32 then ∑ i ∈ range n, mc_refund (mc_begin (part e i) g) else 0) / 65536) ((65536 * mc_fails d g n - if 0 < mc_fails d g n ∧ mc_fails d g n < 32 then ∑ i ∈ range n, mc_refund (mc_begin (part e i) g) else 0) % 65536)
  split; swap; /-> h✝ : ¬(0 < mc_fails d g n ∧ mc_fails d g n < 32)  ⊢ … ≤ paid g s j ((65536 * mc_fails d g n - 0) / 65536) ((65536 * mc_fails d g n - 0) % 65536) -/ exact (sum_le_sum fun _ _ => min_le_right ..).trans (add (by simpa))
  --> h✝ : 0 < mc_fails d g n ∧ mc_fails d g n < 32
  --> ⊢ … ≤ paid g s j ((65536 * mc_fails d g n - …) / 65536) ((65536 * mc_fails d g n - …) % 65536)
  refine (sum_le_sum fun _ _ => min_le_left ..).trans (add ?_)
  --> ⊢ ∑ i ∈ range n, h (part e i) ≤ … / 65536 ∧ ∑ i ∈ range n, u (part e i) ≤ … % 65536
  replace h1 := sum_le_sum (s := range n) fun i _ => h1 (part e i)
  --> h1 : ∑ i ∈ range n, (h (part e i) + c (part e i)) ≤ ∑ i ∈ range n, trial (part e i)
  replace h2 := sum_le_sum (s := range n) fun i _ => h2 (part e i)
  --> h2 : ∑ i ∈ range n, u (part e i) ≤ ∑ i ∈ range n, 2048 * c (part e i)
  replace h3 := sum_congr (s₁ := range n) rfl fun i _ => h3 (part e i)
  --> h3 : ∑ i ∈ range n, (mc_refund (mc_begin (part e i) g) + u (part e i)) = ∑ i ∈ range n, 65536 * c (part e i)
  simp only [sum_add_distrib, ← mul_sum] at h1 h2 h3
  --> h1 : ∑ x ∈ range n, h (part e x) + ∑ x ∈ range n, c (part e x) ≤ ∑ i ∈ range n, trial (part e i)
  --> h2 : ∑ i ∈ range n, u (part e i) ≤ 2048 * ∑ i ∈ range n, c (part e i)
  --> h3 : ∑ x ∈ range n, mc_refund (mc_begin (part e x) g) + ∑ x ∈ range n, u (part e x) = 65536 * ∑ i ∈ range n, c (part e i)
  omega

#pause
theorem Jobs.job {trial} (J : Jobs g trial) (n) : Tame (mc_job · g n) := by
  simp only [mc_job]
  --> ⊢ Tame fun x => 65536 * mc_fails x g n - if 0 < mc_fails x g n ∧ mc_fails x g n < 32 then ∑ i ∈ range n, mc_refund (mc_begin (part (part x (mc_key g)) i) g) else 0
  tame_fix J.steady n
  --> ⊢ Tame fun d => 65536 * a✝ - if 0 < a✝ ∧ a✝ < 32 then ∑ i ∈ range n, mc_refund (mc_begin (part (part d (mc_key g)) i) g) else 0
  tame_fix Tame.sum (fun i => (J.start.map mc_refund).comp (φ := fun d => part (part d (mc_key g)) i)) n
  --> ⊢ Tame fun d => 65536 * a✝¹ - if 0 < a✝¹ ∧ a✝¹ < 32 then a✝ else 0
  exact .const _

#pause
theorem total {trial : ℕ → Draw → ℕ} (J : ∀ g, Jobs g (trial g)) (F : Fields) (B : ∀ j < 3061, ∀ g < mc_groups, ∀ s < 2, Bet g s j) (h0 : 0 ≤ mc_pitch) {t goal} {v : ℕ → ℝ}
    (pass : exp (-(mc_need / 1099511627776)) < Pr (mc_stage t · 0 0 goal = 0))
    (cost : ∀ g p, (harm fun d => burden (mc_begin d g) (trial g d)) ≤ p → v g ≤ mc_cost g p) :
    ∑ g ∈ range mc_groups, (v g - mc_pitch) ≤ 3060 * mc_pitch := by
  contrapose! pass
  --> pass : 3060 * mc_pitch < ∑ g ∈ range mc_groups, (v g - mc_pitch)
  --> ⊢ (Pr fun x => mc_stage t x 0 0 goal = 0) ≤ rexp (-(↑mc_need / 1099511627776))
  obtain ⟨j, hj, e⟩ := exists_levels (i := 3060) (ok := fun g j => mc_rate g j ≤ harm fun d => burden (mc_begin d g) (trial g d))
    (fun g hg => ⟨le_trans (by simp [F g hg, Pr]) (le_harm fun _ _ => trivial), fun j hj => (le_total ..).imp_right fun h => by
      --> g : ℕ;  hg : g < mc_groups;  j : ℕ;  hj : j < 3060
      --> h : (harm fun d => burden (mc_begin d g) (trial g d)) ≤ mc_rate g (j + 1)
      --> ⊢ v g - mc_pitch ≤ ↑j * mc_pitch
      grw [cost g _ h, (B _ (by omega) g hg 0 two_pos).1]; simp [add_mul]⟩) (.inr ((max_le (by positivity) le_rfl).trans_lt pass)) h0
  --> j : ℕ → ℕ
  --> hj : ∀ g < mc_groups, j g ≤ 3060 ∧ mc_rate g (j g) ≤ harm fun d => burden (mc_begin d g) (trial g d)
  --> e : ∑ g ∈ range mc_groups, j g = 3060
  grw [ville F (fun g => (J g).job) (fun g hg => have hg := mem_range.1 hg; (J g).fair (B _ (Nat.lt_succ_of_le (hj g hg).1) g hg _ flank_lt) (hj g hg).2)
    fun _ _ => rich (fun g hg => (hj g hg).imp_right (·.trans harm_le_one)) e, wealth, sum_eq_zero fun g hg => by simp [earned, paid, F g (mem_range.1 hg)], zero_sub]

#pause
end
end Hn.Top.Test


end

section -- 2.U.Test.Steady
namespace Hn.Top
open Chance U Walk

noncomputable abbrev Steady (go : Draw → Go) : Prop := ∀ {a b c e i j k l s t u v}, Measurable a → Measurable b → Measurable c → Measurable e →
  Tame fun d => go d ⟨a d, i, s⟩ ⟨b d, j, t⟩ ⟨c d, k, u⟩ ⟨e d, l, v⟩

variable [Fix.Ops ]

theorem tame_jump {w : World} {f s c b} {next stay : Draw → ℕ → Packed → ℕ} (hn : ∀ b s, Tame (next · b s)) (hs : ∀ b s, Tame (stay · b s)) :
    Tame fun d => w.jump f s c (next d) (stay d) b := .fork (fun _ => hn ..) (hs ..)

#pause
theorem Engine.steady {E : Engine} {R : Draw → ℕ → ℕ → ℕ → ℕ → ℕ → Go} {g base} (eq : ∀ d, E.Runs (R d) (part d g) g base)
    (next : ∀ n, Tame (E.next · base n)) (word : Tame E.word) (start : Tame (E.start · (g - 1))) (hi lo k lives id) : Steady (R · hi lo k lives id) := by
  induction hi using Nat.strong_induction_on generalizing lo k lives id with | _ hi ih
  --> ih : ∀ m < hi, ∀ (lo k lives id : ℕ), Steady fun x => R x m lo k lives id
  induction lo using Nat.strong_induction_on generalizing k lives id with | _ lo ih'
  --> ih' : ∀ m < lo, ∀ (k lives id : ℕ), Steady fun x => R x hi m k lives id
  suffices ∀ tick lap : Draw → ℕ → ℕ → ℕ → Go, (∀ {k l i}, Steady (tick · k l i)) → (∀ {f l i}, Steady (lap · f l i)) → Steady fun d a b c e => dispatch E.w.formats k
      (E.rare (part d g) g base (tick d) (lap d) hi lo lives id a b c e (E.nest (part d g) g base (lap d) hi lives id a b c e)) (E.jump (tick d) lo lives id a b c e) by
    --> this : ∀ (tick lap : Draw → ℕ → ℕ → ℕ → Go), (∀ {k l i : ℕ}, Steady fun x => tick x k l i) → (∀ {f l i : ℕ}, Steady fun x => lap x f l i) → Steady fun d a b c e => dispatch E.w.formats k (E.rare (part d g) g base (tick d) (lap d) hi lo lives id a b c e (E.nest (part d g) g base (lap d) hi lives id a b c e)) (E.jump (tick d) lo lives id a b c e)
    conv => enter [1, d, a, b, c, e]; rw [eq]
    --> ⊢ Steady fun d a b c e => have tick := fun piece lives id a b c e => if x : lo - 1 < lo then R d hi (lo - 1) piece lives id a b c e else 0; have lap := fun fuel lives id a b c e => if x : fuel - 1 < hi then R d (fuel - 1) 4095 0 lives id a b c e else 0; dispatch E.w.formats k (E.rare (part d g) g base tick lap hi lo lives id a b c e (E.nest (part d g) g base lap hi lives id a b c e)) (E.jump tick lo lives id a b c e)
    exact this _ _ (fun a b c e => .fork (ih' _ · _ _ _ a b c e) (.const 0)) fun a b c e => .fork (ih _ · _ _ _ _ a b c e) (.const 0)
  clear eq ih ih'
  intro tick lap T L a b c e i _ _ _ s _ _ _ ha hb hc he
  --> tick lap : Draw → ℕ → ℕ → ℕ → Go;  T : ∀ {k l i : ℕ}, Steady fun x => tick x k l i
  --> L : ∀ {f l i : ℕ}, Steady fun x => lap x f l i;  a b c e : Draw → Draw;  i : ℕ;  s t✝ u✝ v✝ : Packed
  --> ha : Measurable a;  hb : Measurable b;  hc : Measurable c;  he : Measurable e
  --> ⊢ Tame fun d => (fun d a b c e => …) d { d := a d, buf := i, s := s } { d := b d, buf := j✝, s := t✝ } { d := c d, buf := k✝, s := u✝ } { d := e d, buf := l✝, s := v✝ }
  have D {n x} {z : Draw → ℕ} {F : Draw → ℕ → ℕ} (hz : Tame z) (h : ∀ k, Tame (F · k)) : Tame fun d => dispatch n x (z d) (F d) := n.rec hz fun k => .fork fun _ => h k
  have : Tame fun d => pool (a d) i s.t := by
    delta pool
    --> ⊢ Tame fun d => if 2 ^ 30 ≤ i then i else 2 ^ 63 + randint (a d) s.t (2 ^ 63)
    tame_fix (Tame.randint _ _).comp ha
    --> ⊢ Tame fun d => if 2 ^ 30 ≤ i then i else 2 ^ 63 + a✝
    exact .const _
  refine D ?_ fun n => ?_
  --> ⊢ Tame fun d => E.rare (part d g) g base (tick d) (lap d) hi lo lives id { d := a d, buf := i, s := s } { d := b d, buf := j✝, s := t✝ } { d := c d, buf := k✝, s := u✝ } { d := e d, buf := l✝, s := v✝ } (E.nest (part d g) g base (lap d) hi lives id { d := a d, buf := i, s := s } { d := b d, buf := j✝, s := t✝ } { d := c d, buf := k✝, s := u✝ } { d := e d, buf := l✝, s := v✝ })
  on_goal 1 =>
    dsimp +instances only [rare, nest, Lane.start, Lane.clone, Lane.retag, Lane.Free]
    tame_fix (next _).comp (measurable_part g)
    rename_i n
    --> n : ℕ  ⊢ (long)
    tame_fix word.comp (φ := fun d => part (part d g) (base + ((if s.tag % 2 ^ 32 = 1 ∧ 0 < id ∧ g = 0 then n else id) - 1)))
    --> a✝ : ℕ → ℕ  ⊢ (long)
    tame_fix start.comp (φ := fun d => part (part (part d g) (base + (id - 1))) 0)
    --> a✝ : ℝ  ⊢ (long)
    have m {i} : Measurable fun d => part (a d) i := by fun_prop
    tame_fix L m m m m
    tame_fix this
  on_goal 2 =>
    --> n : ℕ
    --> ⊢ Tame fun x => E.jump (tick x) lo lives id { d := a x, buf := i, s := s } { d := b x, buf := j✝, s := t✝ } { d := c x, buf := k✝, s := u✝ } { d := e x, buf := l✝, s := v✝ } n
    dsimp +instances only [jump]
    tame_fix this
    apply tame_jump
  all_goals repeat' with_reducible first | intro _ | apply T | apply L | apply Tame.fork | apply D | exact .const _ | fun_prop

#pause
end Hn.Top


end

section -- 2.U.Walk.Main
namespace Hn.U.Walk
open Chance Walk.Fix
noncomputable section
set_option allowUnsafeReducibility true
seal Nat.add Nat.sub Nat.mul Fix.Prog.out
variable [Ops ] {s : Packed} {mode : ℕ} {r : ℝ} {f : ℝ × ℝ → ℝ × ℝ} {L : ℕ → ℝ × ℝ → ℝ × ℝ} {H S : ℕ → Set (ℝ × ℝ)} {cr : ℕ → ℕ} {w : World}

theorem Zoomed.near {f m hi lo v n e z} (h : Zoomed f (4 * m - 2) hi lo v n e) (m0 : m = 0) (hz : z ∈ sqr) : Near (f z) hi lo v n := by
  refine ⟨h.lo, ?_⟩
  --> ⊢ |f z - (↑hi * 2 ^ 60 + ↑lo - 2 ^ 119)| ≤ |↑(v % 2 ^ 62) - 2 ^ 61| + |↑(n % 2 ^ 62) - 2 ^ 61| + 2 ^ 30
  have := h.enc.pos z hz
  --> this : |f z - (middle hi lo + z.1 * (2 ^ (4 * m - 2) * (↑(v % 2 ^ 62) - 2 ^ 61)) + z.2 * (2 ^ (4 * m - 2) * (↑(n % 2 ^ 62) - 2 ^ 61)))| ≤ 2 ^ (4 * m - 2) * ↑(e * 2 ^ (4 * m - 2))
  grw [h.e, m0, mul_zero, Nat.zero_sub, pow_zero, Nat.cast_pow, one_mul (_ ^ 30), Nat.cast_ofNat] at this
  --> this : |f z - (middle hi lo + z.1 * (1 * (↑(v % 2 ^ 62) - 2 ^ 61)) + z.2 * (1 * (↑(n % 2 ^ 62) - 2 ^ 61)))| < 2 ^ 30
  grw [← (abs_comb_le hz.1 hz.2 _ _).trans_eq (one_mul _), ← this, ← abs_add_le, middle]
  --> ⊢ … ≤ |z.1 * (↑(v % 2 ^ 62) - 2 ^ 61) + z.2 * (↑(n % 2 ^ 62) - 2 ^ 61) + (f z - (↑hi * 2 ^ 60 + ↑lo - 2 ^ 119 + z.1 * (1 * (↑(v % 2 ^ 62) - 2 ^ 61)) + z.2 * (1 * (↑(n % 2 ^ 62) - 2 ^ 61))))|
  exact (congrArg _ (by ring)).le

#pause
theorem Near.le {a hi lo v n} (h : Near a hi lo v n) : a ≤ hi * 2 ^ 60 - 2 ^ 119 + 2 ^ 63 := by
  have b (v : ℕ) : |((v % 2 ^ 62 : ℕ) - 2 ^ 61 : ℝ)| ≤ 2 ^ 61 := abs_le.2 ⟨by simp, by grw [Nat.mod_lt v (Nat.two_pow_pos 62)]; /-> h : Near a hi lo v✝ n  ⊢ ↑(2 ^ 62) - 2 ^ 61 ≤ 2 ^ 61 -/ norm_num⟩
  linarith only [b v, b n, le_of_abs_le h.2, show (lo : ℝ) < 2 ^ 60 from mod_cast h.1]


#pause
noncomputable def Bound (L : ℕ → ℝ × ℝ → ℝ × ℝ) (S : ℕ → Set (ℝ × ℝ)) (mode : ℕ) (s : Packed) (r : ℝ) : Prop :=
  s.io ≠ 0 → bits s.debt 16 1 = mode ∧ s.io ≤ 2 ^ 62 ∧ ∃ f, s.Has (bits s.tag 40 2) (s.tag / 2 ^ 43) f ∧
    r / (s.debt % 65536 + 1 : ℕ) * 2 ^ 15 ≤ val (s.io / 2 ^ 61)⁻¹ (L (bits s.tag 32 8) '' S (s.debt / 2 ^ 17)) f / (s.io / 2 ^ 61)


noncomputable def Worth (B : Packed → ℝ → Prop) (s : Packed) (r : ℝ) : Prop :=
  if s.tag % 2 = 1 then 2 ≤ bits s.tag 1 31 ∧ B s (r / (boost (bits s.tag 1 31) / 1000)) else B s r

theorem recode_spec (tag) {c} (h : c < 2 ^ 32) :
    recode tag c % 2 = c % 2 ∧ bits (recode tag c) 1 31 = c / 2 ∧ bits (recode tag c) 32 8 = bits tag 32 8 ∧ bits (recode tag c) 40 2 = bits tag 40 2 ∧ recode tag c / 2 ^ 43 = tag / 2 ^ 43 := by
  unfold recode bits; /-> ⊢ (tag / 2 ^ 32 * 2 ^ 32 + c) % 2 = c % 2 ∧ (tag / 2 ^ 32 * 2 ^ 32 + c) / 2 ^ 1 % 2 ^ 31 = c / 2 ∧ (tag / 2 ^ 32 * 2 ^ 32 + c) / 2 ^ 32 % 2 ^ 8 = tag / 2 ^ 32 % 2 ^ 8 ∧ (tag / 2 ^ 32 * 2 ^ 32 + c) / 2 ^ 40 % 2 ^ 2 = tag / 2 ^ 40 % 2 ^ 2 ∧ (tag / 2 ^ 32 * 2 ^ 32 + c) / 2 ^ 43 = tag / 2 ^ 43 -/ omega

#pause
theorem sec_eq (tag) : bits tag 32 10 = bits tag 32 8 + 256 * bits tag 40 2 := by unfold bits; /-> ⊢ tag / 2 ^ 32 % 2 ^ 10 = tag / 2 ^ 32 % 2 ^ 8 + 256 * (tag / 2 ^ 40 % 2 ^ 2) -/ omega

#pause
theorem Bound.mono {c t debt} {r' : ℝ} (h : Bound L S mode s r) (hc : c < 2 ^ 32) (e : debt / 65536 = s.debt / 65536)
    (le : r' / (debt % 65536 + 1 : ℕ) ≤ r / (s.debt % 65536 + 1 : ℕ)) : Bound L S mode { s with tag := recode s.tag c, t, debt } r' := fun io => by
  obtain ⟨m, io, f, hs, hr⟩ := h io
  --> m : bits s.debt 16 1 = mode;  io : s.io ≤ 2 ^ 62;  f : ℝ × ℝ → ℝ × ℝ
  --> hs : s.Has (bits s.tag 40 2) (s.tag / 2 ^ 43) f
  --> hr : r / ↑(s.debt % 65536 + 1) * 2 ^ 15 ≤ val (↑s.io / 2 ^ 61)⁻¹ (L (bits s.tag 32 8) '' S (s.debt / 2 ^ 17)) f / (↑s.io / 2 ^ 61)
  --> ⊢ (long)
  simp only [recode_spec _ hc, show bits debt 16 1 = bits s.debt 16 1 ∧ debt / 2 ^ 17 = s.debt / 2 ^ 17 by unfold bits; /-> ⊢ debt / 2 ^ 16 % 2 ^ 1 = s.debt / 2 ^ 16 % 2 ^ 1 ∧ debt / 2 ^ 17 = s.debt / 2 ^ 17 -/ omega]
  --> ⊢ bits s.debt 16 1 = mode ∧ s.io ≤ 2 ^ 62 ∧ ∃ f, { tag := recode s.tag c, xh := s.xh, yh := s.yh, xl := s.xl, yl := s.yl, vx := s.vx, vy := s.vy, nx := s.nx, ny := s.ny, t := t, debt := debt, io := s.io }.Has (bits s.tag 40 2) (s.tag / 2 ^ 43) f ∧ r' / ↑(debt % 65536 + 1) * 2 ^ 15 ≤ val (↑s.io / 2 ^ 61)⁻¹ ((fun a => L (bits s.tag 32 8) a) '' S (s.debt / 2 ^ 17)) f / (↑s.io / 2 ^ 61)
  exact ⟨m, io, f, hs, by grw [le, hr]⟩

#pause
theorem Bound.worth {c t} (h : Bound L S mode s r) (hc : c % 2 = 0 ∧ c < 2 ^ 32) : Worth (Bound L S mode) { s with tag := recode s.tag c, t } r := by
  rw [Worth, if_neg (by simp only [recode_spec _ hc.2]; /-> ⊢ ¬c % 2 = 1 -/ omega)]
  --> ⊢ Bound L S mode … r
  exact h.mono hc.2 rfl le_rfl

#pause
theorem Bound.stay {c} (h : Bound L S mode s r) (r0 : 0 < r) (hc : c = 30 ∨ ∃ k, c = 2 * (k % 256 + 2) + 1) : Worth (Bound L S mode) (s.stay c) r := by
  rw [Packed.stay, Nat.div_one]
  --> ⊢ Worth (Bound L S mode) { tag := recode s.tag c, xh := s.xh, yh := s.yh, xl := s.xl, yl := s.yl, vx := s.vx, vy := s.vy, nx := s.nx, ny := s.ny, t := s.t + 1, debt := if c % 2 = 0 then s.debt else s.debt / 65536 * 65536 + (s.debt % 65536 * 1000 + 999) / boost (c / 2), io := s.io } r
  obtain rfl | ⟨k, e⟩ := hc
  --> ⊢ Worth (Bound L S mode) { tag := recode s.tag 30, xh := s.xh, yh := s.yh, xl := s.xl, yl := s.yl, vx := s.vx, vy := s.vy, nx := s.nx, ny := s.ny, t := s.t + 1, debt := if 30 % 2 = 0 then s.debt else s.debt / 65536 * 65536 + (s.debt % 65536 * 1000 + 999) / boost (30 / 2), io := s.io } r
  · exact h.worth (by omega)
  --> k : ℕ;  e : c = 2 * (k % 256 + 2) + 1
  obtain ⟨lt, odd, hk⟩ : c < 2 ^ 32 ∧ c % 2 = 1 ∧ 2 ≤ c / 2 := by omega
  simp only [Worth, recode_spec _ lt, odd, hk, one_ne_zero, reduceIte, true_and]
  --> ⊢ Bound L S mode { tag := recode s.tag c, xh := s.xh, yh := s.yh, xl := s.xl, yl := s.yl, vx := s.vx, vy := s.vy, nx := s.nx, ny := s.ny, t := s.t + 1, debt := …, io := s.io } (r / (↑(boost (c / 2)) / 1000))
  have b := (boost_spec hk).1
  --> b : 1000 ≤ boost (c / 2)
  generalize boost _ = ω at b ⊢
  --> ω : ℕ;  b : 1000 ≤ ω
  --> ⊢ Bound L S mode { tag := recode s.tag c, xh := s.xh, yh := s.yh, xl := s.xl, yl := s.yl, vx := s.vx, vy := s.vy, nx := s.nx, ny := s.ny, t := s.t + 1, debt := s.debt / 65536 * 65536 + (s.debt % 65536 * 1000 + 999) / ω, io := s.io } (r / (↑ω / 1000))
  have h1 := Nat.lt_mul_div_succ (s.debt % 65536 * 1000 + 999) (show 0 < ω by omega)
  --> h1 : s.debt % 65536 * 1000 + 999 < ω * ((s.debt % 65536 * 1000 + 999) / ω + 1)
  have h2 := Nat.div_le_div_left (a := s.debt % 65536 * 1000 + 999) b (by omega)
  --> h2 : (s.debt % 65536 * 1000 + 999) / ω ≤ (s.debt % 65536 * 1000 + 999) / 1000
  generalize _ / ω = q at h1 h2 ⊢
  --> q : ℕ;  h1 : s.debt % 65536 * 1000 + 999 < ω * (q + 1);  h2 : q ≤ (s.debt % 65536 * 1000 + 999) / 1000
  --> ⊢ Bound L S mode { tag := recode s.tag c, xh := s.xh, yh := s.yh, xl := s.xl, yl := s.yl, vx := s.vx, vy := s.vy, nx := s.nx, ny := s.ny, t := s.t + 1, debt := s.debt / 65536 * 65536 + q, io := s.io } (r / (↑ω / 1000))
  refine h.mono lt (by omega) ?_
  --> ⊢ r / (↑ω / 1000) / ↑((s.debt / 65536 * 65536 + q) % 65536 + 1) ≤ r / ↑(s.debt % 65536 + 1)
  replace h1 : (s.debt % 65536 + 1) * 1000 ≤ ω * (q + 1) := by omega
  rw [show (_ + q) % _ = q by omega, div_div]
  --> ⊢ r / (↑ω / 1000 * ↑(q + 1)) ≤ r / ↑(s.debt % 65536 + 1)
  generalize s.debt % _ = m at h1 ⊢
  --> m : ℕ;  h1 : (m + 1) * 1000 ≤ ω * (q + 1)  ⊢ r / (↑ω / 1000 * ↑(q + 1)) ≤ r / ↑(m + 1)
  rify at h1 ⊢
  --> h1 : (↑m + 1) * 1000 ≤ ↑ω * (↑q + 1)  ⊢ r / (↑ω / 1000 * (↑q + 1)) ≤ r / (↑m + 1)
  exact div_le_div_of_nonneg_left r0.le (by positivity) (by linarith only [h1])

#pause
theorem Bound.nonempty (h : Bound L S mode s r) (r0 : 0 < r) (io : s.io ≠ 0) (m : bits s.tag 40 2 = 0) : ∃ x ∈ S (s.debt / 2 ^ 17),
    Near (L (bits s.tag 32 8) x).1 s.xh s.xl s.vx s.nx ∧ Near (L (bits s.tag 32 8) x).2 s.yh s.yl s.vy s.ny := by
  obtain ⟨-, -, f, hs, hr⟩ := h io
  --> f : ℝ × ℝ → ℝ × ℝ;  hs : s.Has (bits s.tag 40 2) (s.tag / 2 ^ 43) f
  --> hr : r / ↑(s.debt % 65536 + 1) * 2 ^ 15 ≤ val (↑s.io / 2 ^ 61)⁻¹ (L (bits s.tag 32 8) '' S (s.debt / 2 ^ 17)) f / (↑s.io / 2 ^ 61)
  by_contra c
  --> c : ¬∃ x ∈ S (s.debt / 2 ^ 17), Near (L (bits s.tag 32 8) x).1 s.xh s.xl s.vx s.nx ∧ Near (L (bits s.tag 32 8) x).2 s.yh s.yl s.vy s.ny
  --> ⊢ False
  rw [val_eq_zero (by exact fun z hz ⟨x, hx, e⟩ => c ⟨x, hx, e ▸ hs.1.near m hz, e ▸ hs.2.near m hz⟩), zero_div] at hr
  --> hr : r / ↑(s.debt % 65536 + 1) * 2 ^ 15 ≤ 0
  exact hr.not_gt (by positivity)

#pause
theorem step_next {t K io debt dst zoom err c : ℕ} (σ : ℕ → Packed) (hK : K ≤ 30) (hd : dst < 256 ∧ zoom < 4) (m : bits debt 16 1 = mode) (hio : io ≤ 2 ^ 62) (left : debt % 65536 < io / 2 ^ 46)
    (hr : r / (debt % 65536 + 1 : ℕ) * 2 ^ 15 ≤ val (io / 2 ^ 61)⁻¹ (L dst '' S (debt / 2 ^ 17)) f / (io / 2 ^ 61))
    (e : ∀ i, (σ i).t = t + 1 + c ∧ (σ i).debt = debt ∧ ∃ n, (σ i).tag = recode ((dst + 256 * zoom + 2048 * err) * 2 ^ 32) (2 * (n % 2 ^ 31)))
    (has : ∀ i < 2 ^ K, (σ i).io ≠ 0 → (σ i).io = io ∧ (σ i).Has zoom err (f ∘ slab (2 ^ K) i)) :
    Step (Worth (Bound L S mode)) t r fun b => .next (b / 2 ^ K) (σ (b % 2 ^ K)) := by
  generalize eq : debt % _ + 1 = q at hr
  --> q : ℕ;  eq : debt % 65536 + 1 = q
  --> hr : r / ↑q * 2 ^ 15 ≤ val (↑io / 2 ^ 61)⁻¹ (L dst '' S (debt / 2 ^ 17)) f / (↑io / 2 ^ 61)
  obtain ⟨_, _, left⟩ : 0 < io ∧ 0 < q ∧ q * 2 ^ 46 ≤ io := by omega
  rify at left
  --> left : ↑q * 2 ^ 46 ≤ ↑io
  refine .next σ (fun i => val (io / 2 ^ 61)⁻¹ (L dst '' S (debt / 2 ^ 17)) (f ∘ slab (2 ^ K) i) * (q * 2 ^ 46 / io)) hK
    (fun i => (e i).1) (fun i hi => ⟨mul_le_one₀ val_le_one (by positivity) (div_le_one_of_le₀ (by linarith only [left]) (by positivity)), ?_⟩) ?_
  --> i : ℕ;  hi : i < 2 ^ K
  --> ⊢ Worth (Bound L S mode) (σ i) (val (↑io / 2 ^ 61)⁻¹ (L dst '' S (debt / 2 ^ 17)) (f ∘ slab (2 ^ K) i) * (↑q * 2 ^ 46 / ↑io))
  · obtain ⟨-, ed, n, et⟩ := e i
    --> ed : (σ i).debt = debt;  n : ℕ
    --> et : (σ i).tag = recode ((dst + 256 * zoom + 2048 * err) * 2 ^ 32) (2 * (n % 2 ^ 31))
    generalize e : (dst + _ + _) * _ = tag at et
    --> tag : ℕ;  e : (dst + 256 * zoom + 2048 * err) * 2 ^ 32 = tag
    --> et : (σ i).tag = recode tag (2 * (n % 2 ^ 31))
    have : bits tag 32 8 = dst ∧ bits tag 40 2 = zoom ∧ tag / 2 ^ 43 = err := by clear * - e hd; unfold bits; /-> ⊢ tag / 2 ^ 32 % 2 ^ 8 = dst ∧ tag / 2 ^ 40 % 2 ^ 2 = zoom ∧ tag / 2 ^ 43 = err -/ omega
    simp only [Worth, Bound, ed, et, eq, m, this, recode_spec tag (show 2 * (n % 2 ^ 31) < _ by omega), Nat.mul_mod_right, zero_ne_one, reduceIte]
    --> ⊢ (σ i).io ≠ 0 → True ∧ (σ i).io ≤ 2 ^ 62 ∧ ∃ f_1, (σ i).Has zoom err f_1 ∧ … * (↑q * 2 ^ 46 / ↑io) / ↑q * 2 ^ 15 ≤ val (↑(σ i).io / 2 ^ 61)⁻¹ ((fun a => L dst a) '' S (debt / 2 ^ 17)) f_1 / (↑(σ i).io / 2 ^ 61)
    intro o
    --> o : (σ i).io ≠ 0
    rw [(has i hi o).1]
    --> ⊢ True ∧ io ≤ 2 ^ 62 ∧ ∃ f_1, (σ i).Has zoom err f_1 ∧ … ≤ val (↑io / 2 ^ 61)⁻¹ … f_1 / (↑io / 2 ^ 61)
    exact ⟨trivial, hio, _, (has i hi o).2, le_of_eq (by field_simp)⟩
  --> ⊢ r ≤ (∑ i ∈ Finset.range (2 ^ K), val (↑io / 2 ^ 61)⁻¹ (L dst '' S (debt / 2 ^ 17)) (f ∘ slab (2 ^ K) i) * (↑q * 2 ^ 46 / ↑io)) / ↑(2 ^ K)
  · grw [← Finset.sum_mul, mul_div_right_comm, ← val_split (Nat.two_pow_pos K) (div_le_self (by positivity) (mod_cast Nat.one_le_two_pow)),
      ← (le_div_iff₀ (by positivity)).1 hr]
    --> ⊢ r ≤ r / ↑q * 2 ^ 15 * (↑io / 2 ^ 61) * (↑q * 2 ^ 46 / ↑io)
    exact le_of_eq (by field_simp)

#pause
theorem owed_spec {debt n k x : ℕ} (h : k ≤ debt / 2 ^ 17 + n) (e : debt + 2 ^ 17 * n - 2 ^ 17 * k = x) :
    x % 65536 = debt % 65536 ∧ bits x 16 1 = bits debt 16 1 ∧ x / 2 ^ 17 = debt / 2 ^ 17 + n - k := by unfold bits; /-> ⊢ x % 65536 = debt % 65536 ∧ x / 2 ^ 16 % 2 ^ 1 = debt / 2 ^ 16 % 2 ^ 1 ∧ x / 2 ^ 17 = debt / 2 ^ 17 + n - k -/ omega

#pause
namespace World

theorem Covers.has {found tag h l v n f} (H : w.Covers found tag h l v n) (hs : Zoomed f (4 * bits tag 40 2 - 2) h l v n (tag / 2 ^ 43)) :
    Zoomed (fun z => 2 ^ w.k (bits (2 * found) 32 8) / 2 ^ w.k (bits tag 32 8) * f z) (4 * bits (2 * found) 40 2 - 2)
      (w.word 0 found tag h l) (w.word 1 found tag l h) (w.word 2 found tag v 0) (w.word 3 found tag n 0) (2 * found / 2 ^ 43) :=
  have ⟨_, _, hi, lo, e, le⟩ := H
  ⟨hs.enc.mul (by positivity) (fun _ => (add_zero _).symm) (by simpa only [add_zero, Nat.cast_mul, Nat.cast_pow, Nat.cast_ofNat] using le.le), hi, lo, by dsimp only at e; /-> e : ↑(2 * found / 2 ^ 43) * 2 ^ (4 * bits (2 * found) 40 2 - 2) < 2 ^ 30  ⊢ 2 * found / 2 ^ 43 * 2 ^ (4 * bits (2 * found) 40 2 - 2) < 2 ^ 30 -/ exact_mod_cast e⟩

#pause
variable (V : w.Valid L) (ledger : Ledger H cr S) (hook : HookOK w.P L S (w.hook mode))

include V in
theorem Valid.moved (h : Bound L S mode s r) (found) : Worth (Bound L S mode) (w.moved s found) r := by
  rw [Worth, if_neg (by simp)]
  --> ⊢ Bound L S mode (w.moved s found) r
  by_cases c : found / 2 ^ 31 = s.tag / 2 ^ 32 <;> simp only [World.moved, c, reduceIte, Nat.div_one]
  --> c : found / 2 ^ 31 = s.tag / 2 ^ 32
  --> ⊢ Bound L S mode { tag := 2 * found, xh := s.xh, yh := s.yh, xl := s.xl, yl := s.yl, vx := s.vx, vy := s.vy, nx := s.nx, ny := s.ny, t := s.t + 1 + 0, debt := s.debt, io := s.io } r
  · rw [show 2 * found = recode s.tag (2 * found % 2 ^ 32) by unfold recode; /-> ⊢ 2 * found = s.tag / 2 ^ 32 * 2 ^ 32 + 2 * found % 2 ^ 32 -/ omega]
    --> ⊢ Bound L S mode { tag := recode s.tag (2 * found % 2 ^ 32), xh := s.xh, yh := s.yh, xl := s.xl, yl := s.yl, vx := s.vx, vy := s.vy, nx := s.nx, ny := s.ny, t := s.t + 1 + 0, debt := s.debt, io := s.io } r
    exact h.mono (by omega) rfl le_rfl
  --> c : ¬found / 2 ^ 31 = s.tag / 2 ^ 32  ⊢ (long)
  have keep {found tag h l v n io} (ne : w.check found tag h l v n io ≠ 0) : w.Covers found tag h l v n ∧ w.check found tag h l v n io = io := by
    have e := V.keep found tag h l v n io
    --> e : w.check found tag h l v n io = if w.Covers found tag h l v n then io else 0
    split_ifs at e
    --> h✝ : w.Covers found tag h l v n;  e : w.check found tag h l v n io = io
    exacts [⟨‹_›, e⟩, absurd e ne]
  intro o
  obtain ⟨x, ex⟩ := keep o
  --> x : w.Covers found s.tag s.xh s.xl s.vx s.nx
  --> ex : w.check found s.tag s.xh s.xl s.vx s.nx (w.check found s.tag s.yh s.yl s.vy s.ny s.io) = w.check found s.tag s.yh s.yl s.vy s.ny s.io
  --> ⊢ (long)
  obtain ⟨y, ey⟩ := keep (ex.symm.trans_ne o)
  --> y : w.Covers found s.tag s.yh s.yl s.vy s.ny
  --> ey : w.check found s.tag s.yh s.yl s.vy s.ny s.io = s.io  ⊢ (long)
  rw [ex, ey] at o ⊢
  --> o : { tag := 2 * found, xh := w.word 0 found s.tag s.xh s.xl, yh := w.word 0 found s.tag s.yh s.yl, xl := w.word 1 found s.tag s.xl s.xh, yl := w.word 1 found s.tag s.yl s.yh, vx := w.word 2 found s.tag s.vx 0, vy := w.word 2 found s.tag s.vy 0, nx := w.word 3 found s.tag s.nx 0, ny := w.word 3 found s.tag s.ny 0, t := s.t + 1 + (2 ^ 32 - s.t % 2 ^ 32), debt := s.debt, io := s.io }.io ≠ 0
  --> ⊢ (long)
  obtain ⟨m, io, f, hs, hr⟩ := h o
  --> m : bits s.debt 16 1 = mode;  io : s.io ≤ 2 ^ 62;  f : ℝ × ℝ → ℝ × ℝ
  --> hs : s.Has (bits s.tag 40 2) (s.tag / 2 ^ 43) f
  --> hr : r / ↑(s.debt % 65536 + 1) * 2 ^ 15 ≤ val (↑s.io / 2 ^ 61)⁻¹ (L (bits s.tag 32 8) '' S (s.debt / 2 ^ 17)) f / (↑s.io / 2 ^ 61)
  --> ⊢ (long)
  refine ⟨m, io, fun z => (_, _), ⟨x.has hs.1, y.has hs.2⟩, hr.trans (div_le_div_of_nonneg_right (val_le_val ?_) (by positivity))⟩
  refine fun z _ ⟨p, hp, e⟩ => ⟨p, hp, ?_⟩
  --> z : ℝ × ℝ;  x✝¹ : z ∈ sqr;  x✝ : f z ∈ L (bits s.tag 32 8) '' S (s.debt / 2 ^ 17);  p : ℝ × ℝ
  --> hp : p ∈ S (s.debt / 2 ^ 17);  e : L (bits s.tag 32 8) p = f z  ⊢ (long)
  simp [← e, V.roots _ x.1, V.roots _ x.2.1, ← mul_assoc]

#pause
include ledger hook

theorem credit_spec (c : Cell) (m : bits s.debt 16 1 = mode) : ∃ k, HookOK w.P L S k ∧ (k = 0 ∨ bits s.tag 40 2 = 0) ∧ w.credit s c = 2 ^ 17 * k (bits c.h 16 16) s.xh s.xl s.vx s.nx s.yh s.yl s.vy s.ny := by
  simp only [credit, m, Nat.div_one]
  --> ⊢ ∃ k, HookOK w.P L S k ∧ (k = 0 ∨ bits s.tag 40 2 = 0) ∧ (if c.dst < 2 ^ 59 ∨ 0 < bits s.tag 40 2 then 0 else 2 ^ 17 * w.hook mode (bits c.h 16 16) s.xh s.xl s.vx s.nx s.yh s.yl s.vy s.ny) = …
  split_ifs
  --> h✝ : c.dst < 2 ^ 59 ∨ 0 < bits s.tag 40 2
  --> ⊢ ∃ k, HookOK w.P L S k ∧ (k = 0 ∨ bits s.tag 40 2 = 0) ∧ 0 = …
  exacts [⟨0, fun _ _ _ _ _ _ _ _ _ _ _ h _ _ => ⟨Nat.zero_le _, ledger.iterate h (Nat.sub_zero _).ge⟩, .inl rfl, (mul_zero _).symm⟩, ⟨_, hook, .inr (by omega), rfl⟩]

#pause
theorem outcome_spec {F : Format} {c K g} (hF : F.Checked) (M : c.src < 1024 → ∃ p G, w.Maps L F c p G) (r0 : 0 < r) (r1 : r ≤ 1)
    (h : Bound L S mode s r) (eg : glue F.grain (w.axis F s c 0) (w.axis F s c 1) K s.io = g) :
    Step (Worth (Bound L S mode)) s.t r (w.outcome F s c .next .next K g (s.debt + 2 ^ 17 * (c.dst % 2 ^ 22)) (w.credit s c)) := by
  have branch {W c} [Decidable c] {a b} (ha : c → Step W s.t r a) (hb : Step W s.t r b) : Step W s.t r fun x => if _ : c then a x else b x := by
    cases ‹Decidable c›
    --> h✝ : ¬c
    exacts [hb, ha ‹_›]
  --> branch : ∀ {W : Packed → ℝ → Prop} {c : Prop} [inst : Decidable c] {a b : ℕ → Outcome}, (c → Step W s.t r a) → Step W s.t r b → Step W s.t r fun x => if x_1 : c then a x else b x
  have le : g.io ≤ s.io := (congrArg Glue.io eg).ge.trans (Nat.sub_le ..)
  have pos {n} (h : n < g.io / 2 ^ 46) : 0 < g.io := Nat.pos_of_div_pos (Nat.zero_lt_of_lt h)
  refine branch (fun ⟨fine, paid⟩ => ?_) (.stay r1 (h.stay r0 ?_) (add_zero _).symm)
  swap
  --> ⊢ w.verdict (s.tag / 1) (c.src / 1) (s.debt / 1) (g.io / 1) (… / 1) (w.credit s c / 1) = 30 ∨ ∃ k, w.verdict (s.tag / 1) (c.src / 1) (s.debt / 1) (g.io / 1) ((s.debt + 2 ^ 17 * (c.dst % 2 ^ 22)) / 1) (w.credit s c / 1) = 2 * (k % 256 + 2) + 1
  · simp only [verdict, Nat.div_one]
    generalize e : w.credit s c = x
    --> x : ℕ;  e : w.credit s c = x  ⊢ (long)
    split_ifs with a b
    any_goals first | exact .inl rfl | exact .inr ⟨_, rfl⟩
    --> a : bits s.tag 32 8 = c.src ∧ 0 < g.io / 2 ^ 46;  b : s.debt + 2 ^ 17 * (c.dst % 2 ^ 22) < x
    --> ⊢ 1 = 30 ∨ ∃ k, 1 = 2 * (k % 256 + 2) + 1
    have io := ((pos a.2).trans_le le).ne'
    --> io : s.io ≠ 0
    obtain ⟨_, _, rfl, src, -, time, -⟩ := M (a.1 ▸ (bits_lt ..).trans (by decide))
    --> w✝ : ℝ × ℝ → ℝ × ℝ;  src : pSrc w.P (bits c.h 16 16) = c.src
    --> time : c.dst % 2 ^ 22 = pTime w.P (bits c.h 16 16)
    --> eq✝ : ∀ (z : ℝ × ℝ), let y := fun j => coord w.P (bits c.h 16 16) F.Z j (bits c.h (8 * j) 8) (L (pSrc w.P (bits c.h 16 16)) z); L (bits c.dst 22 10) (Hn.F^[pTime w.P (bits c.h 16 16)] z) = w✝ (y 0, y 1)
    --> fits✝ : ∀ k < 2, Bends (2 ^ (F.Z - 96)) F.len (fun i j => coef c.word (F.lay k i j)) (reach w.P (bits c.h 16 16) F.Z 0) (reach w.P (bits c.h 16 16) F.Z 1) c.h fun z => if k = 0 then (w✝ z).1 else (w✝ z).2
    obtain ⟨k, hk, rfl | zoom, ek⟩ := credit_spec ledger hook c (h io).1
    --> hk : HookOK w.P L S 0
    --> ek : w.credit s c = 2 ^ 17 * 0 (bits c.h 16 16) s.xh s.xl s.vx s.nx s.yh s.yl s.vy s.ny
    · simp [← e, ek] at b
    --> k : ℕ → ℕ → ℕ → ℕ → ℕ → ℕ → ℕ → ℕ → ℕ → ℕ;  hk : HookOK w.P L S k
    --> ek : w.credit s c = 2 ^ 17 * k (bits c.h 16 16) s.xh s.xl s.vx s.nx s.yh s.yl s.vy s.ny
    --> zoom : bits s.tag 40 2 = 0
    obtain ⟨z, hz, h1, h2⟩ := h.nonempty r0 io zoom
    --> z : ℝ × ℝ;  hz : z ∈ S (s.debt / 2 ^ 17);  h1 : Near (L (bits s.tag 32 8) z).1 s.xh s.xl s.vx s.nx
    --> h2 : Near (L (bits s.tag 32 8) z).2 s.yh s.yl s.vy s.ny
    rw [a.1, ← src] at h1 h2
    --> h1 : Near (L (pSrc w.P (bits c.h 16 16)) z).1 s.xh s.xl s.vx s.nx
    --> h2 : Near (L (pSrc w.P (bits c.h 16 16)) z).2 s.yh s.yl s.vy s.ny
    linarith only [(hk hz h1 h2).1, b, e, ek, time, s.debt.div_mul_le_self (2 ^ 17)]
  --> x✝ : (if bits s.tag 32 10 = c.src + 256 * F.zoom s.tag ∧ s.debt % 65536 < g.io / 2 ^ 46 ∧ g.a.Fits ∧ g.b.Fits ∧ K + (F.shift + (4 * F.zoom s.tag - 2)) < 31 then 1 else 0) = 1 ∧ w.credit s c ≤ s.debt + 2 ^ 17 * (c.dst % 2 ^ 22)
  --> fine : (if bits s.tag 32 10 = c.src + 256 * F.zoom s.tag ∧ s.debt % 65536 < g.io / 2 ^ 46 ∧ g.a.Fits ∧ g.b.Fits ∧ K + (F.shift + (4 * F.zoom s.tag - 2)) < 31 then 1 else 0) = 1
  --> paid : w.credit s c ≤ s.debt + 2 ^ 17 * (c.dst % 2 ^ 22)
  --> ⊢ Step (Worth (Bound L S mode)) s.t r fun x => Outcome.next (x / pow (32 + K)) (w.child F s c K g (s.debt + 2 ^ 17 * (c.dst % 2 ^ 22) - w.credit s c) (w.digits F s c 0 K (x % pow (32 + K)) g.a.W) (w.digits F s c 1 K (x % pow (32 + K)) g.b.W))
  obtain ⟨src, left, fa, fb, lt⟩ := (ite_ne_right_iff.1 (ne_zero_of_eq_one fine)).1
  --> src : bits s.tag 32 10 = c.src + 256 * F.zoom s.tag;  left : s.debt % 65536 < g.io / 2 ^ 46
  --> fa : g.a.Fits;  fb : g.b.Fits;  lt : K + (F.shift + (4 * F.zoom s.tag - 2)) < 31
  have hK : K ≤ 30 := by clear * - lt; omega
  obtain ⟨m, hio, f, hs, hr⟩ := h ((pos left).trans_le le).ne'
  --> m : bits s.debt 16 1 = mode;  hio : s.io ≤ 2 ^ 62;  f : ℝ × ℝ → ℝ × ℝ
  --> hs : s.Has (bits s.tag 40 2) (s.tag / 2 ^ 43) f
  --> hr : r / ↑(s.debt % 65536 + 1) * 2 ^ 15 ≤ val (↑s.io / 2 ^ 61)⁻¹ (L (bits s.tag 32 8) '' S (s.debt / 2 ^ 17)) f / (↑s.io / 2 ^ 61)
  obtain ⟨p, G, M⟩ := M (by linarith only [src, bits_lt s.tag 32 10, (F.zoom s.tag).zero_le])
  --> p : ℕ;  G : ℝ × ℝ → ℝ × ℝ;  M : w.Maps L F c p G
  obtain ⟨src, zoom⟩ : bits s.tag 32 8 = c.src ∧ bits s.tag 40 2 = F.zoom s.tag := by
    have := And.intro M.lt.1 (bits_lt s.tag 32 8)
    --> this : c.src < 256 ∧ bits s.tag 32 8 < 2 ^ 8
    rw [sec_eq] at src
    --> src : bits s.tag 32 8 + 256 * bits s.tag 40 2 = c.src + 256 * F.zoom s.tag
    clear * - src this; omega
  obtain ⟨k, hk, k0, ek⟩ := credit_spec ledger hook c m
  --> k : ℕ → ℕ → ℕ → ℕ → ℕ → ℕ → ℕ → ℕ → ℕ → ℕ;  hk : HookOK w.P L S k;  k0 : k = 0 ∨ bits s.tag 40 2 = 0
  --> ek : w.credit s c = 2 ^ 17 * k (bits c.h 16 16) s.xh s.xl s.vx s.nx s.yh s.yl s.vy s.ny
  rw [zoom] at hs k0
  --> hs : s.Has (F.zoom s.tag) (s.tag / 2 ^ 43) f;  k0 : k = 0 ∨ F.zoom s.tag = 0
  rw [ek, M.time, M.patch] at paid ⊢
  --> paid : 2 ^ 17 * k p s.xh s.xl s.vx s.nx s.yh s.yl s.vy s.ny ≤ s.debt + 2 ^ 17 * pTime w.P p
  --> ⊢ Step (Worth (Bound L S mode)) s.t r fun x => Outcome.next (x / pow (32 + K)) (w.child F s c K g (s.debt + 2 ^ 17 * pTime w.P p - 2 ^ 17 * k p s.xh s.xl s.vx s.nx s.yh s.yl s.vy s.ny) … …)
  generalize ed : _ - 2 ^ 17 * k .. = debt
  --> debt : ℕ
  --> ed : s.debt + 2 ^ 17 * pTime w.P p - 2 ^ 17 * k p s.xh s.xl s.vx s.nx s.yh s.yl s.vy s.ny = debt
  --> ⊢ Step (Worth (Bound L S mode)) s.t r fun x => Outcome.next (x / pow (32 + K)) (w.child F s c K g debt … …)
  obtain ⟨d1, d2, d3⟩ := owed_spec (by clear * - paid; omega) ed
  --> d1 : debt % 65536 = s.debt % 65536;  d2 : bits debt 16 1 = bits s.debt 16 1
  --> d3 : debt / 2 ^ 17 = s.debt / 2 ^ 17 + pTime w.P p - k p s.xh s.xl s.vx s.nx s.yh s.yl s.vy s.ny
  obtain ⟨σ, e⟩ : ∃ σ : ℕ → Packed, ∀ i, w.child F s c K g debt (w.digits F s c 0 K i g.a.W) (w.digits F s c 1 K i g.b.W) = σ i := ⟨_, fun _ => rfl⟩
  simp only [e, pow_eq K]
  --> ⊢ Step (Worth (Bound L S mode)) s.t r fun x => Outcome.next (x / 2 ^ K) (σ (x % 2 ^ K))
  refine step_next (c := F.age s.t K c.dst (F.zoom s.tag)) σ hK ⟨M.lt.2, (F.zoom_spec s.tag).2.1⟩ (d2.trans m) (le.trans hio) (d1 ▸ left) ?_ (fun i => by rw [← e]; dsimp only; /-> i : ℕ  ⊢ (long) -/ exact ⟨rfl, rfl, _, rfl⟩)
    fun i hi => M.child hs hF lt hi ⟨_, _, congrArg Glue.a eg.symm⟩ ⟨_, _, congrArg Glue.b eg.symm⟩ fa fb rfl rfl (e i)
  --> ⊢ r / ↑(debt % 65536 + 1) * 2 ^ 15 ≤ (val (↑g.io / 2 ^ 61)⁻¹ (L (bits c.dst 22 10) '' S (debt / 2 ^ 17)) fun z => G (w.plane F c s p 0 K g.a z, w.plane F c s p 1 K g.b z)) / (↑g.io / 2 ^ 61)
  rw [d1, d3]
  --> ⊢ r / ↑(s.debt % 65536 + 1) * 2 ^ 15 ≤ (val (↑g.io / 2 ^ 61)⁻¹ (L (bits c.dst 22 10) '' S (s.debt / 2 ^ 17 + pTime w.P p - k p s.xh s.xl s.vx s.nx s.yh s.yl s.vy s.ny)) …) / (↑g.io / 2 ^ 61)
  rw [src, ← M.src] at hr
  --> hr : r / ↑(s.debt % 65536 + 1) * 2 ^ 15 ≤ val (↑s.io / 2 ^ 61)⁻¹ (L (pSrc w.P p) '' S (s.debt / 2 ^ 17)) f / (↑s.io / 2 ^ 61)
  refine hr.trans (glue_spec (M.axis hs Nat.zero_lt_two) (M.axis hs Nat.one_lt_two) hK hio eg fa fb (pos left) _ _ ?_)
  rintro z ⟨hz, x, hx, e⟩ y e0 e1
  --> z : ℝ × ℝ;  hz : z ∈ sqr;  x : ℝ × ℝ;  hx : x ∈ S (s.debt / 2 ^ 17);  e : L (pSrc w.P p) x = f z
  --> y : ℝ × ℝ
  --> e0 : (fun z => (along w.P p 0 (f z) - along w.P p 0 s.centre) / 2 ^ (4 * F.zoom s.tag - 2)) z = y.1 * (2 ^ K * (↑g.a.W - 2 ^ 60) / 2 ^ (w.axis F s c 0).g) + y.2 * ((↑g.a.N - 2 ^ 60) / 2 ^ (w.axis F s c 0).g)
  --> e1 : (fun z => (along w.P p 1 (f z) - along w.P p 1 s.centre) / 2 ^ (4 * F.zoom s.tag - 2)) z = y.1 * (2 ^ K * (↑g.b.W - 2 ^ 60) / 2 ^ (w.axis F s c 1).g) + y.2 * ((↑g.b.N - 2 ^ 60) / 2 ^ (w.axis F s c 1).g)
  --> ⊢ y ∈ (fun z => …) ⁻¹' L (bits c.dst 22 10) '' S (s.debt / 2 ^ 17 + pTime w.P p - k p s.xh s.xl s.vx s.nx s.yh s.yl s.vy s.ny)
  refine ⟨_, k0.elim (fun k0 => ledger.iterate hx (by simp [k0])) fun m => (hk hx (e ▸ hs.1.near m hz) (e ▸ hs.2.near m hz)).2, (M.eq x).trans ?_⟩
  --> ⊢ G ((fun j => coord w.P p F.Z j (bits c.h (8 * j) 8) (L (pSrc w.P p) x)) 0, (fun j => coord w.P p F.Z j (bits c.h (8 * j) 8) (L (pSrc w.P p) x)) 1) = … y
  simp only [e, M.plane Nat.zero_lt_two e0, M.plane Nat.one_lt_two e1]

#pause
include V

theorem Valid.justified : Justified w.turn (Worth (Bound L S mode)) := fun s r r0 r1 h => by
  --> ⊢ Step (Worth (Bound L S mode)) s.t r (w.turn s)
  rw [turn]
  rw [Worth] at h
  --> h : if s.tag % 2 = 1 then 2 ≤ bits s.tag 1 31 ∧ Bound L S mode s (r / (↑(boost (bits s.tag 1 31)) / 1000)) else Bound L S mode s r
  --> ⊢ (long)
  split_ifs at h ⊢ with _ _ exit
  --> _ : s.tag % 2 = 1
  --> h : 2 ≤ bits s.tag 1 31 ∧ Bound L S mode s (r / (↑(boost (bits s.tag 1 31)) / 1000))
  --> ⊢ Step (Worth (Bound L S mode)) s.t r fun x => Outcome.clone (bits s.tag 1 31) { tag := recode s.tag 14, xh := s.xh, yh := s.yh, xl := s.xl, yl := s.yl, vx := s.vx, vy := s.vy, nx := s.nx, ny := s.ny, t := s.t, debt := s.debt, io := s.io }
  · exact .clone h.1 (h.2.worth (by omega))
  --> _✝ : ¬s.tag % 2 = 1;  h : Bound L S mode s r;  _ : s.tag % 16 = 0;  exit : w.Exits s
  --> ⊢ Step (Worth (Bound L S mode)) s.t r fun x => Outcome.done
  · simp only [Exits, Nat.div_one, Nat.lt_sub_iff_add_lt] at exit
    --> exit : bits s.tag 32 8 < w.roots ∧ bits s.tag 40 2 = 0 ∧ s.yh + 4096 < 2 ^ 59 ∧ 0 < s.io
    obtain ⟨sec, zoom, this, io⟩ := exit
    --> sec : bits s.tag 32 8 < w.roots;  zoom : bits s.tag 40 2 = 0;  this : s.yh + 4096 < 2 ^ 59
    --> io : 0 < s.io
    obtain ⟨x, hx, -, near⟩ := h.nonempty r0 io.ne' zoom
    --> x : ℝ × ℝ;  hx : x ∈ S (s.debt / 2 ^ 17);  near : Near (L (bits s.tag 32 8) x).2 s.yh s.yl s.vy s.ny
    rify at this
    --> this : ↑s.yh + 4096 < 2 ^ 59
    rw [V.roots _ sec] at near
    --> near : Near (2 ^ w.k (bits s.tag 32 8) * (6 / 5 - x.1), 2 ^ w.k (bits s.tag 32 8) * (6 / 5 - x.2)).2 s.yh s.yl s.vy s.ny
    linarith only [mul_nonneg (pow_nonneg zero_le_two (w.k (bits s.tag 32 8))) (sub_nonneg.2 (show x.2 ≤ _ from (ledger.sub _ hx 0).1)), near.le, this]
  --> _✝ : ¬s.tag % 2 = 1;  h : Bound L S mode s r;  _ : s.tag % 16 = 0;  exit : ¬w.Exits s
  --> ⊢ Step (Worth (Bound L S mode)) s.t r fun x => Outcome.fail
  · exact .fail
  --> _✝ : ¬s.tag % 2 = 1;  h : Bound L S mode s r;  _ : ¬s.tag % 16 = 0;  h✝ : s.tag % 16 = 14
  --> ⊢ Step (Worth (Bound L S mode)) s.t r fun x => Outcome.next x (w.lookUp s)
  · exact .stay r1 (V.moved h _) rfl
  --> _✝ : ¬s.tag % 2 = 1;  h : Bound L S mode s r;  _ : ¬s.tag % 16 = 0;  h✝ : ¬s.tag % 16 = 14
  --> ⊢ Step (Worth (Bound L S mode)) s.t r (have f := w.format (s.tag % 16 / 2 - 1); w.jump f s (w.cell f s.tag) Outcome.next Outcome.next)
  · exact outcome_spec ledger hook (V.formats _).1 (maps (V.formats _) rfl) r0 r1 h rfl

#pause
theorem Valid.sound {s : St} {X : ℝ × ℝ → ℝ × ℝ} (m : s.mode = mode) (h : s.Has fun z => L s.sec (X z)) (buf : s.buf = 1) (io : s.io = 2 ^ 62) (hZ : 2 ^ 50 ≤ s.Z) :
    Sound (s.Z / 2 ^ 50 / 0.99) 1 (fun d _ => w.Ok d s) (val (1 / 2) (S s.D) X) := by
  have Z1 : (1 : ℝ) ≤ s.Z / 2 ^ 50 := by grw [← hZ]; /-> ⊢ 1 ≤ ↑(2 ^ 50) / 2 ^ 50 -/ norm_num
  suffices Bound L S mode s.pack (val (1 / 2) (S s.D) X / (s.Z / 2 ^ 50)) by
    --> this : Bound L S mode s.pack (val (1 / 2) (S s.D) X / (↑s.Z / 2 ^ 50))
    have := (V.justified ledger hook).sound (div_le_one_of_le₀ (val_le_one.trans Z1) (by positivity)) ((if_neg (by dsimp only; omega)).mpr this)
    --> this : val (1 / 2) (S s.D) X / (↑s.Z / 2 ^ 50) ≤ 100 / 99 * (1 - Pr fun x => Walk.Ok w.turn x 1 s.pack)
    rw [div_le_iff₀ (by linarith)] at this
    --> this : val (1 / 2) (S s.D) X ≤ 100 / 99 * (1 - Pr fun x => Walk.Ok w.turn x 1 s.pack) * (↑s.Z / 2 ^ 50)
    simp only [Sound, PrB_one, Ok, buf]
    --> ⊢ val (1 / 2) (S s.D) X ≤ ↑s.Z / 2 ^ 50 / 0.99 * (1 - Pr fun x => Walk.Ok w.turn x 1 s.pack)
    exact this.trans_eq (by ring)
  intro o
  --> o : s.pack.io ≠ 0
  --> ⊢ bits s.pack.debt 16 1 = mode ∧ s.pack.io ≤ 2 ^ 62 ∧ ∃ f, s.pack.Has (bits s.pack.tag 40 2) (s.pack.tag / 2 ^ 43) f ∧ val (1 / 2) (S s.D) X / (↑s.Z / 2 ^ 50) / ↑(s.pack.debt % 65536 + 1) * 2 ^ 15 ≤ val (↑s.pack.io / 2 ^ 61)⁻¹ (L (bits s.pack.tag 32 8) '' S (s.pack.debt / 2 ^ 17)) f / (↑s.pack.io / 2 ^ 61)
  have c := (ite_ne_right_iff.1 o).1
  --> c : s.sec < 256 ∧ s.mode < 2
  have h1 := Nat.lt_mul_div_succ (2 ^ 56 - 1) (show 0 < s.Z / 1024 by omega)
  --> h1 : 2 ^ 56 - 1 < s.Z / 1024 * ((2 ^ 56 - 1) / (s.Z / 1024) + 1)
  have h2 := Nat.div_le_div_left (a := 2 ^ 56 - 1) (show 2 ^ 40 ≤ s.Z / 1024 by omega) (by omega)
  --> h2 : (2 ^ 56 - 1) / (s.Z / 1024) ≤ (2 ^ 56 - 1) / 2 ^ 40
  simp only [Packed.Has, if_pos c, io]
  have e := max_lt h.x.e h.y.e
  --> e : max s.ex s.ey < 2 ^ 30  ⊢ (long)
  have has := And.intro (h.x.zoomed (le_max_left ..) e) (h.y.zoomed (le_max_right ..) e)
  --> has : Zoomed (fun z => (L s.sec (X z)).1) 0 s.xh s.xl s.vx s.nx (max s.ex s.ey) ∧ Zoomed (fun z => (L s.sec (X z)).2) 0 s.yh s.yl s.vy s.ny (max s.ex s.ey)
  --> ⊢ (long)
  clear o e
  generalize _ / (s.Z / 1024) = q, max s.ex _ = e at h1 h2 has ⊢
  --> q e : ℕ;  h1 : 2 ^ 56 - 1 < s.Z / 1024 * (q + 1);  h2 : q ≤ (2 ^ 56 - 1) / 2 ^ 40
  --> has : Zoomed (fun z => (L s.sec (X z)).1) 0 s.xh s.xl s.vx s.nx e ∧ Zoomed (fun z => (L s.sec (X z)).2) 0 s.yh s.yl s.vy s.ny e
  --> ⊢ (long)
  generalize et : _ + 14 = tag, ed : _ + _ * s.D = debt
  --> tag debt : ℕ;  et : (s.sec + 2048 * e) * 2 ^ 32 + 14 = tag
  --> ed : q + 65536 * s.mode + 2 ^ 17 * s.D = debt
  --> ⊢ bits debt 16 1 = mode ∧ 2 ^ 62 ≤ 2 ^ 62 ∧ ∃ f, (Zoomed (fun z => (f z).1) (4 * bits tag 40 2 - 2) s.xh s.xl s.vx s.nx (tag / 2 ^ 43) ∧ Zoomed (fun z => (f z).2) (4 * bits tag 40 2 - 2) s.yh s.yl s.vy s.ny (tag / 2 ^ 43)) ∧ … / ↑(debt % 65536 + 1) * 2 ^ 15 ≤ val (↑(2 ^ 62) / 2 ^ 61)⁻¹ ((fun a => L (bits tag 32 8) a) '' S (debt / 2 ^ 17)) f / (↑(2 ^ 62) / 2 ^ 61)
  simp only [show bits tag 32 8 = s.sec ∧ bits tag 40 2 = 0 ∧ tag / 2 ^ 43 = e by clear * - et c; unfold bits; /-> ⊢ tag / 2 ^ 32 % 2 ^ 8 = s.sec ∧ tag / 2 ^ 40 % 2 ^ 2 = 0 ∧ tag / 2 ^ 43 = e -/ omega,
    show debt % 65536 = q ∧ bits debt 16 1 = mode ∧ debt / 2 ^ 17 = s.D by clear * - ed c h2 m; unfold bits; /-> ⊢ debt % 65536 = q ∧ debt / 2 ^ 16 % 2 ^ 1 = mode ∧ debt / 2 ^ 17 = s.D -/ omega]
  --> ⊢ True ∧ 2 ^ 62 ≤ 2 ^ 62 ∧ ∃ f, (Zoomed (fun z => (f z).1) (4 * 0 - 2) s.xh s.xl s.vx s.nx e ∧ Zoomed (fun z => (f z).2) (4 * 0 - 2) s.yh s.yl s.vy s.ny e) ∧ … / ↑(q + 1) * 2 ^ 15 ≤ val (↑(2 ^ 62) / 2 ^ 61)⁻¹ ((fun a => L s.sec a) '' S s.D) f / (↑(2 ^ 62) / 2 ^ 61)
  refine ⟨trivial, le_rfl, _, has, ?_⟩
  --> ⊢ … ≤ (val (↑(2 ^ 62) / 2 ^ 61)⁻¹ ((fun a => L s.sec a) '' S s.D) fun z => L s.sec (X z)) / (↑(2 ^ 62) / 2 ^ 61)
  have : 2 ^ 66 ≤ s.Z * (q + 1) := by grw [← s.Z.mul_div_le 1024, mul_assoc]; clear * - h1; /-> ⊢ 2 ^ 66 ≤ 1024 * (s.Z / 1024 * (q + 1)) -/ omega
  grw [val_le_val (T := L s.sec '' S s.D) fun z _ h => Set.mem_image_of_mem _ h, div_div, div_mul_eq_mul_div (s.Z : ℝ), ← Nat.cast_mul]
  --> ⊢ (val (1 / 2) (L s.sec '' S s.D) fun z => L s.sec (X z)) / (↑(s.Z * (q + 1)) / 2 ^ 50) * 2 ^ 15 ≤ …
  generalize s.Z * _ = n at this
  --> n : ℕ;  this : 2 ^ 66 ≤ n  ⊢ … / (↑n / 2 ^ 50) * 2 ^ 15 ≤ …
  rify at this
  --> this : 2 ^ 66 ≤ ↑n
  grw [← this]
  --> ⊢ … / (2 ^ 66 / 2 ^ 50) * 2 ^ 15 ≤ …
  exacts [by norm_num; linarith only, val_nonneg]

#pause
end World

end
end Hn.U.Walk


end

section -- 2.U.Top.Link
namespace Hn.Top
open MeasureTheory Finset U Numerics Chance

noncomputable def lat : Lat :=
  ⟨mc_hi, mc_lo, mc_s0, mc_s1, mc_sh1, mc_sh2, mc_wid, mc_h0, fun t => mc_h0 (t + 1), mc_per, mc_T, mc_inside, mc_pilot, mc_find,
    mc_orbit, mc_rise, mc_excuse, mc_hi.eq_1, mc_lo.eq_1, mc_inside.eq_1, mc_orbit_eq, mc_find.eq_1, mc_rise.eq_1, mc_excuse.eq_1⟩

theorem tame_start (b) : Tame (st_start · b) := by
  have : ∀ t b f i g m W k c₀ c₁ v₀ v₁ n₀ n₁, Tame (hb_go t · b f i g m W k c₀ c₁ v₀ v₁ n₀ n₁) := by tame_rec hb_go.eq_def
  have : ∀ t c, Tame (st_try t · c) := by tame_rec st_try.eq_def
  tame

#pause
theorem tame_next (b) : ∀ n, Tame (mc_next · b n) := by tame_rec mc_next.eq_def

#pause
theorem tame_word : Tame mc_word := by
  delta mc_word mc_pick
  tame_fix Tame.randint 0 _
  --> a✝ : ℕ  ⊢ (long)
  tame_fix Tame.randint 1 _
  --> ⊢ Tame fun d j => have i := if j % 2 = 0 then have r := a✝¹; if r / 654860691475170 % 2 = 0 then r % 654860691475170 else r % 654860691475170 + a✝ else have r := a✝¹; if r / 654860691475170 % 2 = 1 then r % 654860691475170 else r % 654860691475170 + a✝; if j < 2 then 576460752303423488 + i / 8192 else 256 * (i % 8192 * (2 * 274877906944) + if j = 2 then 2 * randint (part d 0) 0 274877906944 + 1 else 274877906944)
  tame_fix (Tame.randint 0 _).comp (measurable_part 0)
  --> ⊢ Tame fun d j => have i := if j % 2 = 0 then have r := a✝²; if r / 654860691475170 % 2 = 0 then r % 654860691475170 else r % 654860691475170 + a✝¹ else have r := a✝²; if r / 654860691475170 % 2 = 1 then r % 654860691475170 else r % 654860691475170 + a✝¹; if j < 2 then 576460752303423488 + i / 8192 else 256 * (i % 8192 * (2 * 274877906944) + if j = 2 then 2 * a✝ + 1 else 274877906944)
  exact .const _

#pause
theorem tame_job (g n) : Tame (en_job · g n) := by
  rw [funext (job_eq · g n)]
  --> ⊢ Tame fun x => run g x 1048575 gcc_lap 0 32 n (idle x) (idle x) (idle x) (idle x)
  exact Engine.steady (runs g) (tame_next _) tame_word (tame_start _) _ _ _ _ _ measurable_id' measurable_id' measurable_id' measurable_id'

#pause
theorem le_walks {g} (hg : g < 256) (d n) : ∑ i ∈ range n, engine.trial (part (part d g) i) g ≤ mc_walks d g n := by
  have : engine.Runs (run g d) (part d g) g 0 := by simpa only [Nat.mod_eq_of_lt hg, Nat.div_eq_of_lt hg] using runs g d
  have h := (congrArg (· / _) (job_eq d g n)).trans_le (this.owes (by exact mc_next.eq_def _ _) (.inl rfl))
  --> h : en_job d g n / 1048576 ≤ 32 - (∑ i ∈ range n, engine.trial (part (part d g) (0 + i)) g + engine.bad (idle d) + engine.bad (idle d) + engine.bad (idle d) + engine.bad (idle d))
  simp only [zero_add, mc_walks] at h ⊢
  --> h : en_job d g n / 1048576 ≤ 32 - (∑ x ∈ range n, engine.trial (part (part d g) x) g + engine.bad (idle d) + engine.bad (idle d) + engine.bad (idle d) + engine.bad (idle d))
  --> ⊢ … ≤ if en_job d g n / 1048576 = 0 then n else 32 - en_job d g n / 1048576
  split
  --> h✝ : en_job d g n / 1048576 = 0  ⊢ ∑ i ∈ range n, engine.trial (part (part d g) i) g ≤ n
  · exact (sum_le_card_nsmul _ _ 1 fun _ _ => miss_le_one _).trans (by simp)
  --> h✝ : ¬en_job d g n / 1048576 = 0
  --> ⊢ ∑ i ∈ range n, engine.trial (part (part d g) i) g ≤ 32 - en_job d g n / 1048576
  omega

#pause
noncomputable def trial (g : ℕ) (d : Draw) : ℕ := if mc_runs ≤ g ∧ g < mc_runs + st_groups then st_probe (g - mc_runs) d else engine.trial d (mc_key g)

theorem trial_eq {g} (h : g < mc_runs) (d) : trial g d = let r := st_start (part d 0) g; miss (r = 0 ∨ 0 < r ∧ Walk.world.Ok (part d 1) (Hub.state r g)) := by
  simp only [trial, h.not_ge, false_and, mc_key, h, reduceIte, Engine.trial, Nat.add_one_ne_zero, Nat.add_sub_cancel]

#pause
theorem jobs (few : mc_groups ≤ 20) (g) : Test.Jobs g (trial g) := by
  refine ⟨fun n => ?_, ?_, fun d h => ?_, fun d n => ?_⟩
  --> n : ℕ  ⊢ Tame fun x => mc_fails x g n
  · simp only [mc_fails, mc_walks]
    --> ⊢ Tame fun x => if mc_runs ≤ g ∧ g < mc_runs + st_groups then ∑ i ∈ range n, st_probe (g - mc_runs) (part (part x (mc_key g)) i) else if en_job x (mc_key g) n / 1048576 = 0 then n else 32 - en_job x (mc_key g) n / 1048576
    tame_fix tame_job (mc_key g) n
    --> ⊢ Tame fun d => if … then ∑ i ∈ range n, st_probe (g - mc_runs) (part (part d (mc_key g)) i) else if a✝ / 1048576 = 0 then n else 32 - a✝ / 1048576
    tame_fix Tame.sum (fun i => Tame.comp (f := fun d => st_probe (g - mc_runs) d) (φ := fun d => part (part d (mc_key g)) i) (by tame)) n
    --> ⊢ Tame fun d => if … then a✝ else if a✝¹ / 1048576 = 0 then n else 32 - a✝¹ / 1048576
    exact .const _
  --> ⊢ Tame fun x => mc_begin x g
  · delta mc_begin
    --> ⊢ Tame fun x => if g < pl_hubs then st_start (part x 0) g else 0
    tame_fix (tame_start g).comp (measurable_part 0)
    --> a✝ : ℝ  ⊢ Tame fun d => if g < pl_hubs then a✝ else 0
    exact .const _
  --> d : Draw;  h : mc_begin d g < 0  ⊢ trial g d ≠ 0
  · rw [mc_begin] at h
    --> h : (if g < pl_hubs then st_start (part d 0) g else 0) < 0
    split_ifs at h with c; swap; /-> c : ¬g < pl_hubs;  h : 0 < 0 -/ exact h.false.elim
    --> c : g < pl_hubs;  h : st_start (part d 0) g < 0
    simp [trial_eq (Nat.lt_add_right _ c), miss_eq, h.ne, h.not_gt]
  --> d : Draw;  n : ℕ  ⊢ ∑ i ∈ range n, trial g (part (part d (mc_key g)) i) ≤ mc_fails d g n
  unfold trial mc_fails
  --> ⊢ (∑ i ∈ range n, if mc_runs ≤ g ∧ g < mc_runs + st_groups then st_probe (g - mc_runs) (part (part d (mc_key g)) i) else engine.trial (part (part d (mc_key g)) i) (mc_key g)) ≤ if mc_runs ≤ g ∧ g < mc_runs + st_groups then ∑ i ∈ range n, st_probe (g - mc_runs) (part (part d (mc_key g)) i) else mc_walks d (mc_key g) n
  split
  --> h✝ : mc_runs ≤ g ∧ g < mc_runs + st_groups
  --> ⊢ ∑ x ∈ range n, st_probe (g - mc_runs) (part (part d (mc_key g)) x) ≤ ∑ x ∈ range n, st_probe (g - mc_runs) (part (part d (mc_key g)) x)
  exacts [le_rfl, le_walks (by unfold mc_key mc_groups at *; split <;> omega) ..]

#pause
theorem blame_le {g} (h : g < mc_runs) : (harm fun d => let r := st_start (part d 0) g; Hub.blame r (Walk.world.Ok (part d 1) (Hub.state r g))) ≤
    harm fun d => Test.burden (mc_begin d g) (trial g d) := harm_mono fun d => by
  --> ⊢ Test.burden (mc_begin d g) (trial g d) < 1 → (let r := st_start (part d 0) g; Hub.blame r (Walk.world.Ok (part d 1) (Hub.state r g))) ≤ Test.burden (mc_begin d g) (trial g d)
  simp only [trial_eq h, mc_begin, Hub.blame, Test.burden]
  generalize st_start _ _ = r
  --> r : ℝ
  --> ⊢ (if (if g < pl_hubs then r else 0) < 0 then -if g < pl_hubs then r else 0 else ↑(miss (r = 0 ∨ 0 < r ∧ Walk.world.Ok (part d 1) (Hub.state r g)))) < 1 → (if r ≤ 0 then -r else if Walk.world.Ok (part d 1) (Hub.state r g) then 0 else 1) ≤ if (if g < pl_hubs then r else 0) < 0 then -if g < pl_hubs then r else 0 else ↑(miss (r = 0 ∨ 0 < r ∧ Walk.world.Ok (part d 1) (Hub.state r g)))
  generalize Walk.world.Ok _ _ = o
  --> o : Prop
  --> ⊢ (if (if g < pl_hubs then r else 0) < 0 then -if g < pl_hubs then r else 0 else ↑(miss (r = 0 ∨ 0 < r ∧ o))) < 1 → (if r ≤ 0 then -r else if o then 0 else 1) ≤ if (if g < pl_hubs then r else 0) < 0 then -if g < pl_hubs then r else 0 else ↑(miss (r = 0 ∨ 0 < r ∧ o))
  generalize e : miss _ = k
  --> k : ℕ;  e : miss (r = 0 ∨ 0 < r ∧ o) = k
  --> ⊢ (if (if g < pl_hubs then r else 0) < 0 then -if g < pl_hubs then r else 0 else ↑k) < 1 → … ≤ if (if g < pl_hubs then r else 0) < 0 then -if g < pl_hubs then r else 0 else ↑k
  have := e ▸ miss_eq
  --> this : k = 0 ↔ r = 0 ∨ 0 < r ∧ o
  clear * - this
  have k1 : k = 0 ∨ (1 : ℝ) ≤ k := by norm_cast; /-> ⊢ k = 0 ∨ 1 ≤ k -/ omega
  have k0 := k.cast_nonneg (α := ℝ)
  --> k0 : 0 ≤ ↑k
  grind

#pause
theorem fl_le {g} (h : ¬g < mc_runs) : fl (trial g ·) ≤ harm fun d => Test.burden (mc_begin d g) (trial g d) :=
  le_harm fun d => by simp [mc_begin, mt (Nat.lt_add_right _) h, Test.burden]

#pause
theorem upper (h : Facts) : Upper mc_bound := by
  obtain ⟨h1, h2, h3, h4, push : Push.Checked, a0, a1, a2, a3, a4, a5, a6, a7, a8, a9, a10, a11, a12, a13, a14, a15, a16, a17, b0, b1, hub : Hub.Checked,
    ⟨scale, hZ⟩, fields, bets, ⟨few, step, need, last⟩, pass, -⟩ := h
  --> h1 : ∀ i < mc_M, mc_u (i + 524288) < mc_u (i + 1 + 524288) ∧ ((mc_u (i + 1 + 524288) - mc_u (i + 524288)) / 4294967296 + 1) ^ 2 ≤ mc_eps
  --> h2 : ∀ i < mc_M + 1, mc_u (i + 524288) ≤ 4611686018427387904 ∧ mc_phi (mc_u (i + 524288)) + 3 + mc_eps ≤ mc_u i + mc_u (i + 524288 + 524288) ∧ mc_u (i + 524288 + 524288) ≤ mc_u (mc_M + 524288)
  --> h3 : ∀ i < 524288 + 1, mc_u i ≤ mc_u 524288
  --> h4 : 2305843009213693952 ≤ mc_u (mc_M + 524288) ∧ mc_u 524288 < 654860691475170 * 16 ∧ 654860691475170 * 16 ≤ 2305843009213693952 ∧ 2 * 654860691475170 + 5 < 5 * 261944276590070 ∧ 15 ≤ 16
  --> push : Push.Checked;  a2 : ∀ p < at_np, ∀ j < ct_job p 2 + 1, ct_node (ct_job p 0) (ct_job p 1) j ≠ 0
  --> a3 : ∀ a < 64, |at_x a| ≤ 1 ∧ 0 < at_sig a ∧ ∀ b < a, at_x a ≠ at_x b
  --> a4 : ∀ k < 1024, ∀ n < 64, ∏ a ∈ range n, (max |at_grid k - at_x a| |at_grid (k + 1) - at_x a| + 152587890625e-16) ≤ at_sig n
  --> a5 : ∀ s < at_ns, at_sub s 0 < at_sub s 1 ∧ at_sub s 1 ≤ at_sub s 2
  --> a6 : ∀ r < at_rows, ∀ n < 64, |at_m r n| < 0.49;  a7 : ∀ i < 12 * at_np, |at_g i| < 0.49
  --> a8 : ∀ i < at_sizeN, 0 ≤ at_node i;  a9 : ∀ i < at_size1, at_T1 i < 72057594037927936
  --> a10 : ∀ r < 64 * at_np, max (at_len1 r 1) (at_len1 r 2) ≤ at_len1 r 0
  --> a11 : ∀ i < at_size2, at_T2 i < 72057594037927936
  --> a12 : ∀ r < 64 * at_np, max (at_len2 r 1) (at_len2 r 2) ≤ at_len2 r 0 ∧ at_len2 r 1 ≤ at_cap 1 ∧ at_len2 r 2 ≤ min (at_cap 1) (at_cap 2)
  --> a13 : ∀ i < at_size3, at_T3 i < 72057594037927936
  --> a14 : ∀ r < 64 * at_np, max (at_len3 r 1) (at_len3 r 2) ≤ at_len3 r 0 ∧ at_len3 r 1 ≤ at_cap 1 ∧ at_len3 r 2 ≤ min (at_cap 1) (at_cap 2)
  --> a15 : ∀ p < at_np, 17 / 16 < at_R p 0 ∧ 17 / 16 < at_R p 1 ∧ at_par p 2 + at_par p 3 ≤ at_ns ∧ 0 < at_len1 (64 * p) 0 ∧ ∀ j < 64, at_keep p j < 20 ∧ ∀ i < 64, min (at_len2 (64 * p + j) 0 - i) 1 = min (at_len1 (64 * p + i) 0 - j) 1 ∧ min (at_keep p j - i) 1 = min (at_len3 (64 * p + i) 0 - j) 1
  --> a16 : 384 * at_np ≤ at_topS ∧ at_size4 ≤ at_topU ∧ 320 * at_rows ≤ at_topM + 320 ∧ ∀ g < 384 * at_np, at_quads g ≤ if g % 6 = 0 then 16 else if g % 6 = 1 then 13 else if g % 6 = 2 then 10 else if g % 6 = 3 then 6 else if g % 6 = 4 then 3 else 0
  --> b0 : ∀ i < 6634018 * 96 + 14, at_bad0 i ≠ 18446744073709551615
  --> b1 : ∀ i < 1763170 * 168 + 14, at_bad1 i ≠ 18446744073709551615;  hub : Hub.Checked
  --> scale : 512 * 274877906944 * 8192 = 2 ^ 60 ∧ mc_V = 2 ^ 61 + 256 * 274877906944 ∧ 2 ^ at_k 0 * mc_c = ↑(512 * 274877906944)
  --> hZ : 2 ^ 50 ≤ mc_Z
  --> fields : ∀ g < mc_groups, mc_first (mc_rank g) 1 = g ∧ mc_field 0 g = 0 ∧ mc_field 0 (g + mc_groups) = 0 ∧ mc_rate g 0 = 0
  --> bets : ∀ j < 3061, ∀ g < mc_groups, ∀ s < 2, mc_cost g (mc_rate g j) ≤ ↑j * mc_pitch ∧ Real.exp (-(↑(mc_fine g s j) / 1099511627776)) ≤ 1 - ↑(mc_toll g s j) / 4294967296 ∧ Real.exp (↑(mc_gain g s j) / 1099511627776) * (1 - mc_rate g j * (↑(mc_toll g s j) / 4294967296)) ≤ 1
  --> few : mc_groups ≤ 20;  step : 0 ≤ mc_pitch
  --> need : Real.exp (-(↑mc_need / 1099511627776)) ≤ 1 / 10 ^ 9
  --> last : 25 / 4 * (mc_known + 2e-15 + ↑mc_groups * mc_pitch + 3060 * mc_pitch) ≤ mc_bound
  --> pass : 1 / 10 ^ 9 < law.real {d | Passes d}
  have built : Atlas.Built := ⟨push, a0, a1, a2, ⟨a3, a4, a5, a6, a7, a8, a9, a10, a11, a12, a13, a14, a15, a16⟩, a17⟩
  have holds := Walk.valid built (kernel% b0) (kernel% b1)
  --> holds : ∀ (n : ℕ), Walk.world.Holds (Walk.world.format n) Atlas.L
  clear a0 a1 a2 a3 a4 a5 a6 a7 a8 a9 a10 a11 a12 a13 a14 a15 a16 a17 b0 b1
  have roots : Hub.Roots Atlas.L := fun σ _ => Atlas.L_eq σ
  have V : Walk.world.Valid Atlas.L := ⟨roots, Walk.keeps, holds⟩
  obtain ⟨S, L, hS⟩ := exists_ledger Hub.H Hub.cr pl_hubs fun _ _ _ => Hub.cr_pos
  --> S : ℕ → Set (ℝ × ℝ);  L : Ledger Hub.H Hub.cr S
  --> hS : volume.real (K \ S 0) ≤ ∑ b ∈ range pl_hubs, ↑(Hub.cr b) * volume.real (K ∩ Hub.H b)
  have W1 {Z : ℕ} (h : 2 ^ 50 ≤ Z) : (1 : ℝ) ≤ Z / 2 ^ 50 / 0.99 := by grw [← h]; /-> ⊢ 1 ≤ ↑(2 ^ 50) / 2 ^ 50 / 0.99 -/ norm_num
  have W0 := zero_le_one.trans (W1 hZ)
  --> W0 : 0 ≤ ↑mc_Z / 2 ^ 50 / 0.99
  let μ b (f : Draw → ℝ) := hb_Z b / 2 ^ 50 / 0.99 * harm fun d => Hub.blame (f (part d 0)) (Walk.world.Ok (part d 1) (Hub.state (f (part d 0)) b))
  have walks (b) : Hub.Walks b (μ b) := Hub.walks roots Walk.world.Ok (W1 (Hub.le_Z _)) fun r X h => by
    --> b : ℕ;  r : ℝ;  X : ℝ × ℝ → ℝ × ℝ;  h : (Hub.state r b).Has fun z => Atlas.L (Hub.state r b).sec (X z)
    --> ⊢ Sound (↑(hb_Z b) / 2 ^ 50 / 0.99) 1 (fun d x => Walk.world.Ok d (Hub.state r b)) (U.val (1 / 2) K X)
    obtain ⟨mode, -, buf, -, io, Z⟩ := Hub.state_eq r b
    --> mode : (Hub.state r b).mode = 0;  buf : (Hub.state r b).buf = 1;  io : (Hub.state r b).io = 2 ^ 62
    --> Z : (Hub.state r b).Z = hb_Z b
    have L : Ledger (fun _ => ∅) 0 fun _ => K := ⟨fun _ => le_rfl, monotone_const, F_mem_K.2, nofun⟩
    --> L : Ledger (fun x => ∅) 0 fun x => K
    exact Z ▸ V.sound L (Hub.hookOK_zero L) mode h buf io (Z ▸ Hub.le_Z _)
  have strata := Strata.owned_le walks
  --> strata : ∀ (T : Finset (ℕ × N4)), ∑ y ∈ T, owned st_owner st_c y ≤ 2 ^ 186 * ∑ c ∈ range st_groups, (st_cost (pl_hubs + c) (μ (pl_hubs + c) fun x => st_start x (pl_hubs + c)) + st_extra c (fl (st_probe c)))
  let Q : Samp := ⟨lat, mc_u, mc_phi, mc_idx, _, mc_M, mc_eps, _, _, _, _, mc_run, mc_bar, mc_pick, mc_test, st_owner, mc_sample,
    mc_phi.eq_1, mc_run.eq_1, mc_bar.eq_1, mc_test.eq_1, mc_pick.eq_1, mc_sample.eq_1, h1, h2, h3, h4⟩
  have size : Q.X + Q.Y ≤ 2 ^ 59 := by simp only [Q]; /-> ⊢ 654860691475170 + 261944276590070 ≤ 2 ^ 59 -/ norm_num
  rw [show st_c = Q.c by simp only [Q, Samp.c, st_c, Nat.cast_ofNat]] at strata
  --> strata : ∀ (T : Finset (ℕ × N4)), ∑ y ∈ T, owned st_owner Q.c y ≤ …
  have main := fun walk => Q.bound walk L W0 strata
  rw [show Q.area = mc_area by simp only [Q, Samp.area, mc_area], show Q.polys = mc_polys by simp only [Q, Samp.polys, mc_polys, lat],
    show Q.c = mc_c by simp only [Q, Samp.c, mc_c, Nat.cast_ofNat], ← mc_known,
    show 128 * Q.X * Q.Y * mc_c ^ 2 = mc_total by simp only [Q, mc_total, Nat.cast_ofNat]] at main
  --> main : ∀ (walk : Draw → ℕ → ℕ → ℕ), (∀ i < Q.X + Q.Y, ∀ k < Q.X + Q.Y, volume.real (cell mc_c i k ∩ turn ⁻¹' S 128) ≤ (↑mc_Z / 2 ^ 50 / 0.99 * fl fun x => walk x i k) * mc_c ^ 2) → volume.real (S 0) ≤ mc_known + 2e-15 + ∑ c ∈ range st_groups, (st_cost (pl_hubs + c) (μ (pl_hubs + c) fun x => st_start x (pl_hubs + c)) + st_extra c (fl (st_probe c))) + mc_total * (↑mc_Z / 2 ^ 50 / 0.99) * fl (Q.trial walk)
  replace main := main (fun _ _ _ => _) fun i hi k hk => cell_le Walk.world.Ok W0 (hi.trans_le size) (hk.trans_le size) scale fun w X h =>
    V.sound (s := fresh mc_V pl_start mc_Z w) L (Hub.hookOK hub roots L _) rfl (by simpa only [Atlas.L_eq]) rfl rfl hZ
  --> main : volume.real (S 0) ≤ … + mc_total * (↑mc_Z / 2 ^ 50 / 0.99) * fl (Q.trial fun x x_1 x_2 => miss (Walk.world.Ok (part x 0) (fresh mc_V pl_start mc_Z fun j => word 274877906944 8192 (if j % 2 = 0 then x_1 else x_2) (randint x 0 274877906944) j)))
  let u b := st_cost b (μ b (st_start · b))
  let x c := st_extra c (fl (st_probe c))
  let v (g : ℕ) := if g < mc_runs then if g < pl_hubs then Hub.cr g * volume.real (K ∩ Hub.H g) else u g
    else if g < mc_runs + st_groups then x (g - mc_runs) else volume.real (S 0) - (mc_known + 2e-15 + ∑ c ∈ range st_groups, (u (pl_hubs + c) + x c))
  have key := Test.total (v := v) (jobs few) fields bets step (need.trans_lt (pass.trans_le (Pr_mono fun _ h => h.1))) fun g p hp => by
    --> g : ℕ;  p : ℝ;  hp : (harm fun d => Test.burden (mc_begin d g) (trial g d)) ≤ p  ⊢ v g ≤ mc_cost g p
    unfold v mc_cost
    --> ⊢ (if g < mc_runs then if g < pl_hubs then ↑(Hub.cr g) * volume.real (K ∩ Hub.H g) else u g else if g < mc_runs + st_groups then x (g - mc_runs) else volume.real (S 0) - (mc_known + 2e-15 + ∑ c ∈ range st_groups, (u (pl_hubs + c) + x c))) ≤ if g < mc_runs then st_cost g (↑(hb_Z g) / 2 ^ 50 / 0.99 * p) else if g < mc_runs + st_groups then st_extra (g - mc_runs) p else mc_total * (↑mc_Z / 2 ^ 50 / 0.99) * p
    split <;> rename_i c
    --> c : g < mc_runs  ⊢ (if g < pl_hubs then … else u g) ≤ …
    · replace hp := mul_le_mul_of_nonneg_left ((blame_le c).trans hp) (zero_le_one.trans (W1 (Hub.le_Z g)))
      --> hp : (↑(hb_Z g) / 2 ^ 50 / 0.99 * harm fun d => have r := st_start (part d 0) g; Hub.blame r (Walk.world.Ok (part d 1) (Hub.state r g))) ≤ ↑(hb_Z g) / 2 ^ 50 / 0.99 * p
      split <;> rename_i b
      --> b : g < pl_hubs
      --> ⊢ ↑(Hub.cr g) * volume.real (K ∩ Hub.H g) ≤ st_cost g (↑(hb_Z g) / 2 ^ 50 / 0.99 * p)
      · simp only [st_cost, st_start, if_pos b] at hp ⊢
        --> hp : (↑(hb_Z g) / 2 ^ 50 / 0.99 * harm fun d => Hub.blame (hb_start (part d 0) g) (Walk.world.Ok (part d 1) (Hub.state (hb_start (part d 0) g) g))) ≤ ↑(hb_Z g) / 2 ^ 50 / 0.99 * p
        --> ⊢ ↑(Hub.cr g) * volume.real (K ∩ Hub.H g) ≤ hb_price g * (↑(hb_Z g) / 2 ^ 50 / 0.99 * p) ^ 2
        exact Hub.price push hub b (walks _) hp
      --> b : ¬g < pl_hubs  ⊢ u g ≤ st_cost g (↑(hb_Z g) / 2 ^ 50 / 0.99 * p)
      simp only [u, st_cost, if_neg b]
      --> ⊢ (st_price (g - pl_hubs) * μ g fun x => st_start x g) ≤ st_price (g - pl_hubs) * (↑(hb_Z g) / 2 ^ 50 / 0.99 * p)
      exact mul_le_mul_of_nonneg_left hp (by unfold st_price st_alpha; /-> ⊢ 0 ≤ ↑(st_group (g - pl_hubs) 2) * (↑(st_group (g - pl_hubs) 4) / 1048576) / 2 ^ 64 -/ positivity)
    --> c : ¬g < mc_runs  ⊢ (if g < mc_runs + st_groups then x (g - mc_runs) else …) ≤ …
    replace hp := (fl_le c).trans hp
    --> hp : (fl fun x => trial g x) ≤ p
    split <;> rename_i b <;> simp only [trial, not_lt.1 c, b, true_and, mc_key, c, reduceIte] at hp
    --> b : g < mc_runs + st_groups;  hp : (fl fun x => st_probe (g - mc_runs) x) ≤ p
    --> ⊢ x (g - mc_runs) ≤ st_extra (g - mc_runs) p
    · unfold x st_extra; /-> ⊢ ↑(st_group (g - mc_runs) 2) * max (fl (st_probe (g - mc_runs)) - st_alpha (g - mc_runs)) 0 / 2 ^ 64 ≤ ↑(st_group (g - mc_runs) 2) * max (p - st_alpha (g - mc_runs)) 0 / 2 ^ 64 -/ gcongr
    --> b : ¬g < mc_runs + st_groups;  hp : (fl fun x => engine.trial x 0) ≤ p
    --> ⊢ volume.real (S 0) - (mc_known + 2e-15 + ∑ c ∈ range st_groups, (u (pl_hubs + c) + x c)) ≤ mc_total * (↑mc_Z / 2 ^ 50 / 0.99) * p
    grw [main, add_sub_cancel_left, mc_total, ← hp]
    --> ⊢ 128 * 654860691475170 * 261944276590070 * mc_c ^ 2 * (↑mc_Z / 2 ^ 50 / 0.99) * fl (Q.trial fun x x_1 x_2 => miss (Walk.world.Ok (part x 0) (fresh mc_V pl_start mc_Z fun j => word 274877906944 8192 (if j % 2 = 0 then x_1 else x_2) (randint x 0 274877906944) j))) ≤ 128 * 654860691475170 * 261944276590070 * mc_c ^ 2 * (↑mc_Z / 2 ^ 50 / 0.99) * fl fun x => engine.trial x 0
    simp only [fl, Engine.trial, miss_eq, reduceIte]
    --> ⊢ … * (1 - Pr fun x => Q.trial (fun x x_1 x_2 => …) x = 0) ≤ … * (1 - Pr fun x => mc_sample x = 0 ∨ Walk.world.Ok (part (part x 0) 0) (fresh mc_V pl_start mc_Z (mc_word x)))
    refine mul_le_mul_of_nonneg_left (sub_le_sub_left (Pr_mono fun d h => Nat.mul_eq_zero.2 (h.imp_right miss_eq.2)) _) (by positivity)
  --> key : ∑ g ∈ range mc_groups, (v g - mc_pitch) ≤ 3060 * mc_pitch
  rw [sum_sub_distrib, show ∑ g ∈ range mc_groups, v g = _ from sum_range_succ v (mc_runs + st_groups), sum_range_add,
    show ∑ g ∈ range mc_runs, v g = _ from sum_range_add v pl_hubs st_groups] at key
  --> key : ∑ x ∈ range pl_hubs, v x + ∑ x ∈ range st_groups, v (pl_hubs + x) + ∑ x ∈ range st_groups, v (mc_runs + x) + v (mc_runs + st_groups) - ∑ x ∈ range mc_groups, mc_pitch ≤ 3060 * mc_pitch
  have a {g} (h : g ∈ range pl_hubs) : v g = _ := (if_pos (Nat.lt_add_right _ (mem_range.1 h))).trans (if_pos (mem_range.1 h))
  --> a : ∀ {g : ℕ}, g ∈ range pl_hubs → v g = ↑(Hub.cr g) * volume.real (K ∩ Hub.H g)
  have b {c} (h : c ∈ range st_groups) : v (pl_hubs + c) = _ := (if_pos (Nat.add_lt_add_left (mem_range.1 h) _)).trans (if_neg (Nat.le_add_right ..).not_gt)
  --> b : ∀ {c : ℕ}, c ∈ range st_groups → v (pl_hubs + c) = u (pl_hubs + c)
  have c {c} (h : c ∈ range st_groups) : v (mc_runs + c) = x c := by simp [v, mem_range.1 h]
  rw [sum_congr rfl @a, sum_congr rfl @b, sum_congr rfl @c] at key
  --> key : ∑ x ∈ range pl_hubs, ↑(Hub.cr x) * volume.real (K ∩ Hub.H x) + ∑ x ∈ range st_groups, u (pl_hubs + x) + (range st_groups).sum x + v (mc_runs + st_groups) - ∑ x ∈ range mc_groups, mc_pitch ≤ 3060 * mc_pitch
  simp only [v, (Nat.le_add_right ..).not_gt, lt_irrefl, reduceIte, sum_add_distrib, sum_const, card_range, nsmul_eq_mul] at key
  --> key : … + (volume.real (S 0) - (mc_known + 2e-15 + (∑ x ∈ range st_groups, u (pl_hubs + x) + ∑ x_1 ∈ range st_groups, x x_1))) - ↑mc_groups * mc_pitch ≤ 3060 * mc_pitch
  have split := measureReal_union_le (μ := volume) (K \ S 0) (S 0)
  --> split : volume.real (K \ S 0 ∪ S 0) ≤ volume.real (K \ S 0) + volume.real (S 0)
  rw [Set.sdiff_union_of_subset (L.sub 0)] at split
  --> split : volume.real K ≤ volume.real (K \ S 0) + volume.real (S 0)
  rw [Upper, value_eq]
  --> ⊢ 25 / 4 * volume.real K ≤ mc_bound
  linarith only [last, key, split, hS]

#pause
end Hn.Top


end

section -- 2.U.Top.Main
theorem main : Facts → Upper (0.74939115411608) := Hn.Top.upper

#pause

end
```
